# Ground-state energy of a mean-field spin glass in a transverse field: bounds proved in Lean

## Problem

There are n quantum spins with Pauli matrices X(i) and Z(i), and independent couplings J(i,j) that are +1 or −1 with equal probability. Let H = Σ over i < j of J(i,j) Z(i) Z(j) / √n + Σ over i of X(i) (the Sherrington–Kirkpatrick model in a transverse field of strength 1). The number is the expected largest eigenvalue of H, divided by n, as n goes to infinity.

## Result

The exact value is between 1.17071426355 and 1.17071430126. The gap is 3.2e-8 of its size.

## The claim in Lean 4

```lean
import Mathlib

namespace Problem

noncomputable section

open scoped BigOperators

def sign (b : Bool) : ℝ := if b then 1 else -1

abbrev Spins (n : ℕ) := Fin n → Bool

def interaction {n : ℕ} (J : Fin n → Fin n → Bool) (σ : Spins n) : ℝ :=
  (∑ j, ∑ i ∈ Finset.Iio j, sign (J i j) * sign (σ i) * sign (σ j)) / Real.sqrt n

/-- The expectation of `H` in the real state `ψ`. -/
def energy {n : ℕ} (J : Fin n → Fin n → Bool) (ψ : Spins n → ℝ) : ℝ :=
  ∑ σ, ψ σ * (interaction J σ * ψ σ + ∑ i, ψ (Function.update σ i (!σ i)))

def best {n : ℕ} (J : Fin n → Fin n → Bool) : ℝ := sSup (energy J '' {ψ | ∑ σ, ψ σ ^ 2 = 1})

def meanBest (n : ℕ) : ℝ := 𝔼 J : Fin n → Fin n → Bool, best J

end

end Problem

noncomputable def value : ℝ :=
  Filter.limsup (fun n : ℕ => Problem.meanBest n / (n : ℝ)) Filter.atTop

def Lower (b : ℝ) : Prop := b ≤ value

def Upper (b : ℝ) : Prop := value ≤ b
```

## Numerical facts

The proof assumes some finite numerical facts, as the proposition `Facts`, with their definitions in the namespace `Numerics`. They were checked in ball arithmetic by a generated program, which isn't shown.

## Proof

These are the proof's source modules, each compiled separately. Generated modules, and some other modules and declarations, are left out, often including the final theorem. Some of these lemmas weren't needed in the end, and some belong to baselines or tests with numerical facts of their own. Only the facts behind the result above were checked. Comments that start with `-->` or `/->` are Lean's own output: what is new in the first goal and its hypotheses before the next tactic, apart from very long entries. In them, … is a subterm that hasn't changed since that goal or hypothesis was last shown.

```lean
section -- Q.Pr
noncomputable section
open Finset Real Filter Topology
set_option autoImplicit false
set_option maxHeartbeats 800000
namespace Q
/-- A finitely supported probability law, given by its expectation. -/
structure Pr (α : Type) where
  E : (α → ℝ) → ℝ
  rep : ∃ (ι : Type) (_ : Fintype ι) (w : ι → ℝ) (x : ι → α), (∀ i, 0 ≤ w i) ∧ ∑ i, w i = 1 ∧
    ∀ f, E f = ∑ i, w i * f (x i)
attribute [coe] Pr.E
variable {α β ι : Type}
instance : CoeFun (Pr α) (fun _ => (α → ℝ) → ℝ) := ⟨Pr.E⟩
macro "pos" : term => `(by positivity)
macro "lin" : term => `(by linarith)
namespace Pr
variable (μ : Pr α) {f g : α → ℝ} {c : ℝ}
@[ext] lemma ext' {μ ν : Pr α} (h : ∀ f, μ f = ν f) : μ = ν := by
  cases μ; cases ν; congr; /-> E✝¹ : (α → ℝ) → ℝ;  rep✝¹ : ∃ ι x w x_1, (∀ (i : ι), 0 ≤ w i) ∧ ∑ i, w i = 1 ∧ ∀ (f : α → ℝ), E✝¹ f = ∑ i, w i * f (x_1 i);  E✝ : (α → ℝ) → ℝ;  rep✝ : ∃ ι x w x_1, (∀ (i : ι), 0 ≤ w i) ∧ ∑ i, w i = 1 ∧ ∀ (f : α → ℝ), E✝ f = ∑ i, w i * f (x_1 i);  h : ∀ (f : α → ℝ), ↑{ E := E✝¹, rep := rep✝¹ } f = ↑{ E := E✝, rep := rep✝ } f  ⊢ E✝¹ = E✝ -/ exact funext h
@[simp] lemma const (c : ℝ) : μ (fun _ => c) = c := by
  obtain ⟨_, _, w, x, _, h, e⟩ := μ.rep; /-> w✝ : Fintype w✝¹;  w : w✝¹ → ℝ;  x : w✝¹ → α;  left✝ : ∀ (i : w✝¹), 0 ≤ w i;  h : ∑ i, w i = 1;  e : ∀ (f : α → ℝ), ↑μ f = ∑ i, w i * f (x i) -/ simp [e, ← sum_mul, h]
@[simp] lemma add (f g : α → ℝ) : μ (fun x => f x + g x) = μ f + μ g := by
  obtain ⟨_, _, w, x, _, _, e⟩ := μ.rep; /-> w✝ : Fintype w✝¹;  w : w✝¹ → ℝ;  x : w✝¹ → α;  left✝¹ : ∀ (i : w✝¹), 0 ≤ w i;  left✝ : ∑ i, w i = 1;  e : ∀ (f : α → ℝ), ↑μ f = ∑ i, w i * f (x i) -/ simp [e, mul_add, sum_add_distrib]
@[simp] lemma cmul (c : ℝ) (f : α → ℝ) : μ (fun x => c * f x) = c * μ f := by
  obtain ⟨_, _, w, x, _, _, e⟩ := μ.rep; simp [e, mul_sum, mul_left_comm]
@[gcongr] lemma mono (h : ∀ x, f x ≤ g x) : μ f ≤ μ g := by
  obtain ⟨_, _, w, x, p, _, e⟩ := μ.rep; rw [e, e]; gcongr; /-> w✝ : Fintype w✝¹;  w : w✝¹ → ℝ;  x : w✝¹ → α;  p : ∀ (i : w✝¹), 0 ≤ w i;  left✝ : ∑ i, w i = 1;  e : ∀ (f : α → ℝ), ↑μ f = ∑ i, w i * f (x i);  i : w✝¹;  a✝ : i ∈ univ  ⊢ 0 ≤ w i -/ exacts [p _, h _]
@[simp] lemma mulc (c : ℝ) (f : α → ℝ) : μ (fun x => f x * c) = μ f * c := by simp [mul_comm _ c]
@[simp] lemma divc (c : ℝ) (f : α → ℝ) : μ (fun x => f x / c) = μ f / c := μ.mulc _ _
@[simp] lemma neg (f : α → ℝ) : μ (fun x => -f x) = -μ f := by simpa using μ.cmul (-1) f
@[simp] lemma sub (f g : α → ℝ) : μ (fun x => f x - g x) = μ f - μ g := by simp [sub_eq_add_neg]
@[simp] lemma sum (s : Finset ι) (f : ι → α → ℝ) : μ (fun x => ∑ i ∈ s, f i x) = ∑ i ∈ s, μ (f i) := by
  induction s using Finset.cons_induction <;> simp [*]
lemma comm (ν : Pr β) (f : α → β → ℝ) : μ (fun x => ν (f x)) = ν (fun y => μ (f · y)) := by
  obtain ⟨_, _, w, x, _, _, e⟩ := μ.rep; simp [e]
lemma cg (h : ∀ x, f x = g x) : μ f = μ g := congrArg _ (funext h)
lemma le (h : ∀ x, f x ≤ c) : μ f ≤ c := by simpa using μ.mono h
lemma ge (h : ∀ x, c ≤ f x) : c ≤ μ f := by simpa using μ.mono h
lemma nn (h : ∀ x, 0 ≤ f x) : 0 ≤ μ f := μ.ge h
instance (priority := high) {V} [AddCommMonoid V] [Module ℝ V] : Module.IsTorsionFree ℝ V := DivisionSemiring.to_moduleIsTorsionFree
lemma exp_le (f : α → ℝ) : exp (μ f) ≤ μ fun x => exp (f x) := by simpa [exp_sub, one_le_div, exp_pos] using μ.mono fun x => add_one_le_exp (f x - μ f)
lemma abs_le' (f : α → ℝ) : |μ f| ≤ μ fun x => |f x| := _root_.abs_le'.2 ⟨μ.mono fun _ => le_abs_self _, μ.neg f ▸ μ.mono fun _ => neg_le_abs _⟩
lemma sq_le (f : α → ℝ) : μ f ^ 2 ≤ μ fun x => f x ^ 2 := by have := μ.nn fun x => sq_nonneg (f x - μ f); simp [sub_sq] at this; /-> this : 0 ≤ (↑μ fun x => f x ^ 2) - 2 * ↑μ f * ↑μ f + ↑μ f ^ 2 -/ linarith
lemma bd (h : ∀ x, |f x| ≤ c) : |μ f| ≤ c := (μ.abs_le' f).trans (μ.le h)
lemma ps (h : ∀ x, 0 < f x) : 0 < μ f := by
  simpa [exp_log (h _)] using (exp_pos _).trans_le (μ.exp_le fun x => log (f x))
lemma cs (f g : α → ℝ) : μ (fun x => f x * g x) ^ 2 ≤ μ (f · ^ 2) * μ (g · ^ 2) := by
  obtain ⟨_, _, w, x, p, _, e⟩ := μ.rep; simp only [e]
  --> w✝ : Fintype w✝¹;  w : w✝¹ → ℝ;  x : w✝¹ → α;  p : ∀ (i : w✝¹), 0 ≤ w i;  left✝ : ∑ i, w i = 1
  --> e : ∀ (f : α → ℝ), ↑μ f = ∑ i, w i * f (x i)
  --> ⊢ (∑ i, w i * (f (x i) * g (x i))) ^ 2 ≤ (∑ i, w i * f (x i) ^ 2) * ∑ i, w i * g (x i) ^ 2
  exact sum_sq_le_sum_mul_sum_of_sq_eq_mul _ (fun i _ => mul_nonneg (p i) pos)
    (fun i _ => mul_nonneg (p i) pos) fun i _ => by ring
open Lean Meta Qq Mathlib.Meta.Positivity in
@[positivity Pr.E _ _] def evalE : PositivityExt where eval {u α} zα pα? e :=
  match pα? with | none => pure .none | some pα => do
  let .app (.app _ μ) f := e | throwError ""
  withLocalDeclD `i (← whnf (← inferType f)).bindingDomain! fun i => do
    have b : Q($α) := f.beta #[i]
    match ← core zα (some pα) b with
    | .positive p => return .positive (← mkAppOptM ``Pr.ps #[none, μ, f, ← mkLambdaFVars #[i] p])
    | .nonnegative p => return .nonnegative (← mkAppOptM ``Pr.nn #[none, μ, f, ← mkLambdaFVars #[i] p])
    | _ => return .none
def pt (a : α) : Pr α := ⟨fun f => f a, Unit, inferInstance, 1, fun _ => a, by simp⟩
def bind (κ : α → Pr β) : Pr β := ⟨fun f => μ fun a => κ a f, by
  --> ⊢ ∃ ι x w x_1, (∀ (i : ι), 0 ≤ w i) ∧ ∑ i, w i = 1 ∧ ∀ (f : β → ℝ), (↑μ fun a => ↑(κ a) f) = ∑ i, w i * f (x_1 i)
  obtain ⟨ι, _, w, x, p, s, e⟩ := μ.rep
  --> w✝ : Fintype ι;  w : ι → ℝ;  x : ι → α;  p : ∀ (i : ι), 0 ≤ w i;  s : ∑ i, w i = 1
  --> e : ∀ (f : α → ℝ), ↑μ f = ∑ i, w i * f (x i)
  choose I _ w' x' p' s' e' using fun i => (κ (x i)).rep
  --> I : ι → Type;  x✝ : (i : ι) → Fintype (I i);  w' : (i : ι) → I i → ℝ;  x' : (i : ι) → I i → β
  --> p' : ∀ (i : ι) (i_1 : I i), 0 ≤ w' i i_1;  s' : ∀ (i : ι), ∑ i_1, w' i i_1 = 1
  --> e' : ∀ (i : ι) (f : β → ℝ), ↑(κ (x i)) f = ∑ i_1, w' i i_1 * f (x' i i_1)
  exact ⟨Σ i, I i, inferInstance, fun k => w k.1 * w' _ k.2, fun k => x' _ k.2,
    fun k => mul_nonneg (p _) (p' _ _), by simp [Fintype.sum_sigma, mul_assoc, ← mul_sum, *]⟩⟩
def map (φ : α → β) : Pr β := μ.bind fun a => pt (φ a)
@[simp] lemma pt_E (a : α) : pt a f = f a := rfl
@[simp] lemma bind_E (κ : α → Pr β) (f) : μ.bind κ f = μ fun a => κ a f := rfl
@[simp] lemma map_E (φ : α → β) (f) : μ.map φ f = μ fun a => f (φ a) := rfl
def wt (W : α → ℝ) (h : ∀ x, 0 ≤ W x) (h' : 0 < μ W) : Pr α := ⟨fun f => μ (fun x => W x * f x) / μ W, by
  --> ⊢ ∃ ι x w x_1, (∀ (i : ι), 0 ≤ w i) ∧ ∑ i, w i = 1 ∧ ∀ (f : α → ℝ), (↑μ fun x => W x * f x) / ↑μ W = ∑ i, w i * f (x_1 i)
  obtain ⟨ι, _, w, x, p, s, e⟩ := μ.rep
  --> w✝ : Fintype ι;  w : ι → ℝ;  x : ι → α;  p : ∀ (i : ι), 0 ≤ w i;  s : ∑ i, w i = 1
  --> e : ∀ (f : α → ℝ), ↑μ f = ∑ i, w i * f (x i)
  refine ⟨ι, ‹_›, fun i => w i * W (x i) / μ W, x, fun i => div_nonneg (mul_nonneg (p _) (h _)) h'.le, ?_, fun f => ?_⟩
  --> ⊢ ∑ i, (fun i => w i * W (x i) / ↑μ W) i = 1
  · rw [← sum_div, ← e, div_self h'.ne']
  --> ⊢ (↑μ fun x => W x * f x) / ↑μ W = ∑ i, (fun i => w i * W (x i) / ↑μ W) i * f (x i)
  · simp only [div_mul_eq_mul_div, ← sum_div, e, mul_assoc]⟩
def tilt (H : α → ℝ) : Pr α := μ.wt (fun x => exp (H x)) (fun _ => pos) pos
lemma tilt_E (H f : α → ℝ) : μ.tilt H f = μ (fun x => exp (H x) * f x) / μ fun x => exp (H x) := rfl
lemma tilt_tilt (H K : α → ℝ) : (μ.tilt H).tilt K = μ.tilt fun x => H x + K x := by
  ext f; simp only [tilt_E, exp_add, mul_assoc]; /-> f : α → ℝ  ⊢ ((↑μ fun x => rexp (H x) * (rexp (K x) * f x)) / ↑μ fun x => rexp (H x)) / ((↑μ fun x => rexp (H x) * rexp (K x)) / ↑μ fun x => rexp (H x)) = (↑μ fun x => rexp (H x) * (rexp (K x) * f x)) / ↑μ fun x => rexp (H x) * rexp (K x) -/ rw [div_div_div_cancel_right₀ pos]
@[simp] lemma tilt_zero : μ.tilt (fun _ => 0) = μ := by ext; /-> f✝ : α → ℝ  ⊢ ↑(μ.tilt fun x => 0) f✝ = ↑μ f✝ -/ simp [tilt_E]
def unif (α : Type) [Fintype α] [Nonempty α] : Pr α := ⟨fun f => (∑ a, f a) / Fintype.card α,
  α, ‹_›, fun _ => (Fintype.card α : ℝ)⁻¹, id, by simp [← mul_sum, div_eq_inv_mul]⟩
lemma unif_E [Fintype α] [Nonempty α] : unif α f = (∑ a, f a) / Fintype.card α := rfl
def cov (f g : α → ℝ) := μ (fun x => f x * g x) - μ f * μ g
def var (f : α → ℝ) := μ (f · ^ 2) - μ f ^ 2
lemma cov_eq (f g : α → ℝ) : μ.cov f g = μ fun x => (f x - μ f) * (g x - μ g) := by
  simp [cov, sub_mul, mul_sub]
lemma sq_sub (f : α → ℝ) (c : ℝ) : μ (fun x => (f x - c) ^ 2) = μ.var f + (μ f - c) ^ 2 := by
  simp [var, sub_sq]; /-> ⊢ (↑μ fun x => f x ^ 2) - 2 * ↑μ f * c + c ^ 2 = (↑μ fun x => f x ^ 2) - ↑μ f ^ 2 + (↑μ f ^ 2 - 2 * ↑μ f * c + c ^ 2) -/ ring
lemma var_eq (f : α → ℝ) : μ.var f = μ fun x => (f x - μ f) ^ 2 := by simp [sq_sub]
lemma var_nn (f : α → ℝ) : 0 ≤ μ.var f := by rw [var_eq]; /-> ⊢ 0 ≤ ↑μ fun x => (f x - ↑μ f) ^ 2 -/ positivity
lemma var_le {b : ℝ} (h : ∀ x, |f x - c| ≤ b) : μ.var f ≤ b ^ 2 := by
  have := μ.le fun x => sq_le_sq' (abs_le.1 (h x)).1 (abs_le.1 (h x)).2
  --> this : (↑μ fun x => (f x - c) ^ 2) ≤ b ^ 2
  rw [sq_sub] at this; /-> this : μ.var f + (↑μ f - c) ^ 2 ≤ b ^ 2 -/ linarith [sq_nonneg (μ f - c)]
lemma var_bind (κ : α → Pr β) (f) : (μ.bind κ).var f = μ (fun a => (κ a).var f) + μ.var (κ · f) := by
  simp [var]
/-- Log-mean-exp. -/
def lme (f : α → ℝ) := log (μ fun x => exp (f x))
@[simp] lemma exp_lme (f : α → ℝ) : exp (μ.lme f) = μ fun x => exp (f x) := exp_log pos
@[gcongr] lemma lme_mono (h : ∀ x, f x ≤ g x) : μ.lme f ≤ μ.lme g := log_le_log pos (μ.mono fun x => exp_le_exp.2 (h x))
@[simp] lemma lme_addc (f : α → ℝ) (c) : μ.lme (f · + c) = μ.lme f + c := exp_injective (by simp [exp_add])
@[simp] lemma lme_const (c) : μ.lme (fun _ => c) = c := by simp [lme]
lemma le_lme (f : α → ℝ) : μ f ≤ μ.lme f := exp_le_exp.1 (by simpa using μ.exp_le f)
lemma lme_add (f g : α → ℝ) : μ.lme (fun x => f x + g x) = μ.lme f + (μ.tilt f).lme g :=
  exp_injective (by simp only [exp_add, exp_lme, tilt_E]; /-> ⊢ (↑μ fun x => rexp (f x) * rexp (g x)) = (↑μ fun x => rexp (f x)) * ((↑μ fun x => rexp (f x) * rexp (g x)) / ↑μ fun x => rexp (f x)) -/ rw [mul_div_cancel₀ _ pos])
lemma lme_tan (f g : α → ℝ) : μ.lme f + μ.tilt f (fun x => g x - f x) ≤ μ.lme g := by
  grw [le_lme, ← lme_add]; /-> ⊢ (μ.lme fun x => f x + (g x - f x)) ≤ μ.lme g -/ simp
/-- Certainty equivalent. -/
def ce (γ : ℝ) (f : α → ℝ) := if γ = 0 then μ f else μ.lme (γ * f ·) / γ
variable {γ b : ℝ}
@[simp] lemma ce_zero : μ.ce 0 f = μ f := if_pos rfl
@[simp] lemma ce_one : μ.ce 1 = μ.lme := by ext; /-> x✝ : α → ℝ  ⊢ μ.ce 1 x✝ = μ.lme x✝ -/ simp [ce]
@[simp] lemma cmul' (μ : Pr ℝ) : μ (HMul.hMul c) = c * μ (·) := μ.cmul c _
@[simp] lemma cadd' (μ : Pr ℝ) : μ (HAdd.hAdd c) = c + μ (·) := (μ.add _ _).trans (by simp)
lemma ce_mono (hγ : 0 ≤ γ) (h : ∀ x, f x ≤ g x) : μ.ce γ f ≤ μ.ce γ g := by
  unfold ce; /-> ⊢ (if γ = 0 then ↑μ f else (μ.lme fun x => γ * f x) / γ) ≤ if γ = 0 then ↑μ g else (μ.lme fun x => γ * g x) / γ -/ split_ifs <;> gcongr <;> apply h
@[simp] lemma ce_addc (f : α → ℝ) (c) : μ.ce γ (f · + c) = μ.ce γ f + c := by
  unfold ce; /-> ⊢ (if γ = 0 then ↑μ fun x => f x + c else (μ.lme fun x => γ * (fun x => f x + c) x) / γ) = (if γ = 0 then ↑μ f else (μ.lme fun x => γ * f x) / γ) + c -/ split_ifs <;> simp [mul_add, add_div, *]
@[simp] lemma ce_cadd (f : α → ℝ) (c) : μ.ce γ (c + f ·) = c + μ.ce γ f := by simp [add_comm c]
@[simp] lemma ce_pt (a : α) : (pt a).ce γ f = f a := by simp +contextual [ce, lme]
@[simp] lemma ce_bind (κ : α → Pr β) (f) : (μ.bind κ).ce γ f = μ.ce γ fun a => (κ a).ce γ f := by
  unfold ce; split_ifs with h; /-> h : γ = 0  ⊢ ↑(μ.bind κ) f = ↑μ fun a => ↑(κ a) f -/ rfl
  --> h : ¬γ = 0
  --> ⊢ ((μ.bind κ).lme fun x => γ * f x) / γ = (μ.lme fun x => γ * (fun a => ((κ a).lme fun x => γ * f x) / γ) x) / γ
  simp only [mul_div_cancel₀ _ h]; congr 1; /-> ⊢ ((μ.bind κ).lme fun x => γ * f x) = μ.lme fun x => (κ x).lme fun x => γ * f x -/ exact exp_injective (by simp)
@[simp] lemma ce_map (φ : α → β) (f) : (μ.map φ).ce γ f = μ.ce γ fun a => f (φ a) := rfl
lemma ce_lip (hγ : 0 ≤ γ) (h : ∀ x, |f x - g x| ≤ c) : |μ.ce γ f - μ.ce γ g| ≤ c := by
  simp only [abs_sub_le_iff, sub_le_iff_le_add, ← ce_cadd] at *
  --> h : ∀ (x : α), f x ≤ c + g x ∧ g x ≤ c + f x
  --> ⊢ (μ.ce γ f ≤ μ.ce γ fun x => c + g x) ∧ μ.ce γ g ≤ μ.ce γ fun x => c + f x
  exact ⟨μ.ce_mono hγ fun x => (h x).1, μ.ce_mono hγ fun x => (h x).2⟩
lemma lme_lip (h : ∀ x, |f x - g x| ≤ c) : |μ.lme f - μ.lme g| ≤ c := by simpa using μ.ce_lip zero_le_one h
variable {F G : ℝ → α → ℝ} {t : ℝ}
lemma hd (h : ∀ x, HasDerivAt (F · x) (f x) t) : HasDerivAt (fun t => μ (F t)) (μ f) t := by
  obtain ⟨_, _, w, x, _, _, e⟩ := μ.rep; simp only [e]; /-> w✝ : Fintype w✝¹;  w : w✝¹ → ℝ;  x : w✝¹ → α;  left✝¹ : ∀ (i : w✝¹), 0 ≤ w i;  left✝ : ∑ i, w i = 1;  e : ∀ (f : α → ℝ), ↑μ f = ∑ i, w i * f (x i)  ⊢ HasDerivAt (fun t => ∑ i, w i * F t (x i)) (∑ i, w i * f (x i)) t -/ exact .fun_sum fun i _ => (h _).const_mul _
@[fun_prop] lemma cont {X : Type} [TopologicalSpace X] {F : X → α → ℝ} (h : ∀ x, Continuous (F · x)) :
    Continuous fun t => μ (F t) := by
  obtain ⟨_, _, w, x, _, _, e⟩ := μ.rep; simp only [e]; /-> w✝ : Fintype w✝¹;  w : w✝¹ → ℝ;  x : w✝¹ → α;  left✝¹ : ∀ (i : w✝¹), 0 ≤ w i;  left✝ : ∑ i, w i = 1;  e : ∀ (f : α → ℝ), ↑μ f = ∑ i, w i * f (x i)  ⊢ Continuous[inst✝, _] fun t => ∑ i, w i * F t (x i) -/ fun_prop
@[fun_prop] lemma cdiff {X : Type} [NormedAddCommGroup X] [NormedSpace ℝ X] {F : X → α → ℝ} (h : ∀ x, ContDiff ℝ 1 (F · x)) :
    ContDiff ℝ 1 fun t => μ (F t) := by
  obtain ⟨_, _, w, x, _, _, e⟩ := μ.rep; simp only [e]; /-> w✝ : Fintype w✝¹;  w : w✝¹ → ℝ;  x : w✝¹ → α;  left✝¹ : ∀ (i : w✝¹), 0 ≤ w i;  left✝ : ∑ i, w i = 1;  e : ∀ (f : α → ℝ), ↑μ f = ∑ i, w i * f (x i)  ⊢ ContDiff ℝ 1 fun t => ∑ i, w i * F t (x i) -/ fun_prop
lemma hd_lme (h : ∀ x, HasDerivAt (F · x) (f x) t) : HasDerivAt (fun t => μ.lme (F t)) (μ.tilt (F t) f) t :=
  (μ.hd fun x => (h x).exp).log pos
lemma hd_tilt (h : ∀ x, HasDerivAt (F · x) (f x) t) (k : ∀ x, HasDerivAt (G · x) (g x) t) :
    HasDerivAt (fun t => μ.tilt (F t) (G t)) (μ.tilt (F t) g + (μ.tilt (F t)).cov f (G t)) t := by
  refine ((μ.hd fun x => (h x).exp.fun_mul (k x)).fun_div (μ.hd fun x => (h x).exp) pos).congr_deriv ?_
  --> ⊢ (((↑μ fun x => rexp (F t x) * f x * G t x + rexp (F t x) * g x) * ↑μ fun x => rexp (F t x)) - (↑μ fun x => rexp (F t x) * G t x) * ↑μ fun x => rexp (F t x) * f x) / (↑μ fun x => rexp (F t x)) ^ 2 = ↑(μ.tilt (F t)) g + (μ.tilt (F t)).cov f (G t)
  simp only [cov, tilt_E, add, mul_assoc]
  --> ⊢ ((((↑μ fun x => rexp (F t x) * (f x * G t x)) + ↑μ fun x => rexp (F t x) * g x) * ↑μ fun x => rexp (F t x)) - …) / (↑μ fun x => rexp (F t x)) ^ 2 = ((↑μ fun x => rexp (F t x) * g x) / ↑μ fun x => rexp (F t x)) + (((↑μ fun x => rexp (F t x) * (f x * G t x)) / ↑μ fun x => rexp (F t x)) - ((↑μ fun x => rexp (F t x) * f x) / ↑μ fun x => rexp (F t x)) * ((↑μ fun x => rexp (F t x) * G t x) / ↑μ fun x => rexp (F t x)))
  have : μ (fun x => exp (F t x)) ≠ 0 := pos
  grind
end Pr
lemma mvt {f f' : ℝ → ℝ} {a b C : ℝ} (h : ∀ x ∈ Set.uIcc a b, HasDerivAt f (f' x) x)
    (k : ∀ x ∈ Set.uIcc a b, |f' x| ≤ C) : |f b - f a| ≤ C * |b - a| :=
  (convex_uIcc a b).norm_image_sub_le_of_norm_hasDerivWithin_le (fun x hx => (h x hx).hasDerivWithinAt) k
    (by simp) (by simp)
lemma mvt_pow {f f' : ℝ → ℝ} {C : ℝ} (p : ℕ) (h : ∀ x, HasDerivAt f (f' x) x)
    (k : ∀ x, |f' x| ≤ C * |x| ^ p) (x : ℝ) : |f x - f 0| ≤ C * |x| ^ (p + 1) := by
  have : 0 ≤ C := by simpa using (abs_nonneg _).trans (k 1)
  refine (mvt (C := C * |x| ^ p) (fun x _ => h x) fun y hy => ?_).trans (by simp [pow_succ, mul_assoc])
  --> y : ℝ;  hy : y ∈ Set.uIcc 0 x  ⊢ |f' y| ≤ C * |x| ^ p
  grw [k]; gcongr 2; /-> ⊢ |y| ≤ |x| -/ simpa using Set.abs_sub_left_of_mem_uIcc hy
lemma amul {x y a b : ℝ} (h : |x| ≤ a) (k : |y| ≤ b) : |x * y| ≤ a * b := norm_mul_le_of_le (α := ℝ) h k
lemma aadd {x y a b : ℝ} (h : |x| ≤ a) (k : |y| ≤ b) : |x + y| ≤ a + b := by grw [abs_add_le, h, k]
lemma asub {x y a b : ℝ} (h : |x| ≤ a) (k : |y| ≤ b) : |x - y| ≤ a + b := by grw [abs_sub, h, k]
lemma apow {x a : ℝ} (h : |x| ≤ a) (p : ℕ) : |x ^ p| ≤ a ^ p := by grw [abs_pow, h]
lemma asq {x a : ℝ} (h : |x| ≤ a) : x ^ 2 ≤ a ^ 2 := le_of_abs_le (apow h 2)
lemma asum [Fintype ι] {x : ι → ℝ} {a : ℝ} (h : ∀ i, |x i| ≤ a) : |∑ i, x i| ≤ Fintype.card ι * a := by
  grw [abs_sum_le_sum_abs, sum_le_sum fun i _ => h i]; simp
lemma acg {x y a b : ℝ} (h : |x| ≤ a) (e : y = x := by ring) (k : a ≤ b := by linarith) : |y| ≤ b := e ▸ h.trans k
lemma ann {x a : ℝ} (h : |x| ≤ a) : 0 ≤ a := (abs_nonneg _).trans h
namespace Pr
variable (μ : Pr α) {f g : α → ℝ} {γ b c : ℝ}
lemma cov_bd (h : ∀ x, |f x| ≤ b) (k : ∀ x, |g x| ≤ c) : |μ.cov f g| ≤ 2 * b * c :=
  (asub (μ.bd fun x => amul (h x) (k x)) (amul (μ.bd h) (μ.bd k))).trans lin
lemma hd_ray (f g : α → ℝ) (t : ℝ) : HasDerivAt (fun t => μ.tilt (t * f ·) g) ((μ.tilt (t * f ·)).cov f g) t := by
  simpa using μ.hd_tilt (fun x => hasDerivAt_mul_const (f x)) fun x => hasDerivAt_const t (g x)
lemma lme_taylor (h : ∀ x, |f x| ≤ b) (t : ℝ) :
    |μ.lme (t * f ·) - t * μ f - t ^ 2 / 2 * μ.var f| ≤ 6 * b ^ 3 * |t| ^ 3 := by
  have h1 := mvt_pow (C := 6 * b ^ 3) 0 (fun t => (μ.hd_ray f (f · ^ 2) t).fun_sub ((μ.hd_ray f f t).fun_pow 2))
    fun t => let ν := μ.tilt (t * f ·)
      acg (asub (ν.cov_bd h fun x => apow (h x) 2) (amul abs_two.le (amul (ν.bd h) (ν.cov_bd h h))))
  --> h1 : ∀ (x : ℝ), |(↑(μ.tilt fun x_1 => x * f x_1) fun x => f x ^ 2) - ↑(μ.tilt fun x_1 => x * f x_1) f ^ 2 - ((↑(μ.tilt fun x => 0 * f x) fun x => f x ^ 2) - ↑(μ.tilt fun x => 0 * f x) f ^ 2)| ≤ 6 * b ^ 3 * |x| ^ (0 + 1)
  have h2 := mvt_pow (C := 6 * b ^ 3) 1 (fun t => (μ.hd_ray f f t).fun_sub (hasDerivAt_mul_const (μ.var f)))
    fun t => by simpa [cov, var, sq] using h1 t
  --> h2 : ∀ (x : ℝ), |↑(μ.tilt fun x_1 => x * f x_1) f - x * μ.var f - (↑(μ.tilt fun x => 0 * f x) f - 0 * μ.var f)| ≤ 6 * b ^ 3 * |x| ^ (1 + 1)
  simpa using mvt_pow 2 (fun t => ((μ.hd_lme fun x => hasDerivAt_mul_const (f x)).fun_sub (hasDerivAt_mul_const (μ f))).fun_sub
    (((hasDerivAt_pow 2 t).div_const 2).mul_const (μ.var f))) (fun t => acg (h2 t) (by simp; ring) le_rfl) t
lemma ce_taylor (hγ : 0 ≤ γ) (h : ∀ x, |f x| ≤ b) : |μ.ce γ f - μ f - γ / 2 * μ.var f| ≤ 6 * γ ^ 2 * b ^ 3 := by
  rcases hγ.eq_or_lt with rfl | p; /-> hγ : 0 ≤ 0  ⊢ |μ.ce 0 f - ↑μ f - 0 / 2 * μ.var f| ≤ 6 * 0 ^ 2 * b ^ 3 -/ simp
  --> p : 0 < γ
  refine acg (amul (μ.lme_taylor h γ) (abs_of_pos (inv_pos.2 p)).le) ?_ (le_of_eq ?_) <;>
    simp only [ce, if_neg p.ne', abs_of_pos p] <;> field_simp
end Pr
end Q
end
end

section -- Q.Noise
noncomputable section
open Finset Real Filter Topology
set_option autoImplicit false
set_option maxHeartbeats 800000
namespace Q
open Pr
variable {α ι V A : Type}
def sg (b : Bool) : ℝ := if b then 1 else -1
@[simp] lemma sg_t : sg true = 1 := rfl
@[simp] lemma sg_f : sg false = -1 := rfl
@[simp] lemma sg_abs (b) : |sg b| = 1 := by cases b <;> simp
@[simp] lemma sg_sq (b) : sg b ^ 2 = 1 := by cases b <;> simp
@[simp] lemma sg_mul (b) : sg b * sg b = 1 := by cases b <;> simp
@[simp] lemma sg_not (b) : sg (!b) = -sg b := by cases b <;> simp
lemma sg_le {b} : |sg b| ≤ 1 := by simp
notation "av" => Pr.E (unif _)
section
variable [Fintype α] [Nonempty α] [Fintype ι] [DecidableEq ι]
@[simp] lemma av_bool (f : Bool → ℝ) : av f = (f true + f false) / 2 := by simp [unif_E]
lemma av_equiv [Fintype A] [Nonempty A] (e : α ≃ A) (f : A → ℝ) : av (fun a => f (e a)) = av f := by
  simp [unif_E, e.sum_comp, Fintype.card_congr e]
lemma sum_av (f : α → ℝ) : ∑ a, f a = Fintype.card α * av f := (mul_div_cancel₀ _ pos).symm
lemma le_av {f : α → ℝ} (h : ∀ a, 0 ≤ f a) (a) : f a ≤ Fintype.card α * av f :=
  sum_av f ▸ single_le_sum (fun a _ => h a) (mem_univ a)
lemma av_prod (f : ι → α → ℝ) : av (fun g : ι → α => ∏ i, f i (g i)) = ∏ i, av (f i) := by
  simp [unif_E, Fintype.prod_sum]
def flp (i : ι) (g : ι → Bool) := Function.update g i (!g i)
lemma flp_inv (i : ι) : (flp i).Involutive := fun g => by simp [flp]
lemma av_flp (i : ι) (f : (ι → Bool) → ℝ) : av (fun g => f (flp i g)) = av f := av_equiv (flp_inv i).toPerm f
lemma av_odd (i : ι) {f : (ι → Bool) → ℝ} (h : ∀ g, f (flp i g) = -f g) : av f = 0 := by
  have := av_flp i f; simp [h] at this; /-> this : -↑(unif (ι → Bool)) f = ↑(unif (ι → Bool)) f -/ linarith
@[simp] lemma av_sg (i : ι) : av (fun g : ι → Bool => sg (g i)) = 0 := av_odd i (by simp [flp])
lemma av_sg2 (x y : ι → ℝ) : av (fun g : ι → Bool => (∑ i, sg (g i) * x i) * ∑ i, sg (g i) * y i) = ∑ i, x i * y i := by
  simp only [sum_mul_sum, Pr.sum]; congr! with i
  --> i : ι;  a✝ : i ∈ univ
  --> ⊢ (∑ i_1, ↑(unif (ι → Bool)) fun x_1 => sg (x_1 i) * x i * (sg (x_1 i_1) * y i_1)) = x i * y i
  rw [Fintype.sum_eq_single i fun j h => av_odd i (by simp [flp, h])]; /-> ⊢ (↑(unif (ι → Bool)) fun x_1 => sg (x_1 i) * x i * (sg (x_1 i) * y i)) = x i * y i -/ simp [mul_mul_mul_comm _ (x i)]
end
section
variable [AddCommMonoid V]
instance : CommMonoid (Pr V) where
  mul μ ν := μ.bind fun a => ν.map (a + ·)
  one := pt 0
  mul_assoc a b c := ext' fun f => a.cg fun _ => b.cg fun _ => c.cg fun _ => congrArg f (add_assoc ..)
  one_mul a := ext' fun f => a.cg fun _ => congrArg f (zero_add _)
  mul_one a := ext' fun f => a.cg fun _ => congrArg f (add_zero _)
  mul_comm a b := ext' fun f => (a.comm b fun x y => f (x + y)).trans <| b.cg fun _ => a.cg fun _ => congrArg f (add_comm ..)
lemma mul_eq (μ ν : Pr V) : μ * ν = μ.bind fun a => ν.map (a + ·) := rfl
lemma one_eq : (1 : Pr V) = pt 0 := rfl
@[simp] lemma mul_E (μ ν : Pr V) (f) : (μ * ν) f = μ fun a => ν fun b => f (a + b) := rfl
@[simp] lemma one_E (f) : (1 : Pr V) f = f 0 := rfl
lemma prod_unif [Fintype α] [Nonempty α] [Fintype ι] [DecidableEq ι] (φ : ι → α → V) :
    ∏ i, (unif α).map (φ i) = (unif (ι → α)).map fun g => ∑ i, φ i (g i) := by
  have (n) (φ : Fin n → α → V) : ∏ i, (unif α).map (φ i) = (unif (Fin n → α)).map fun g => ∑ i, φ i (g i) := by
    induction' n with n ih <;> ext f; /-> φ : Fin 0 → α → V;  f : V → ℝ  ⊢ ↑(∏ i, (unif α).map (φ i)) f = ↑((unif (Fin 0 → α)).map fun g => ∑ i, φ i (g i)) f -/ simp
    --> ih : ∀ (φ : Fin n → α → V), ∏ i, (unif α).map (φ i) = (unif (Fin n → α)).map fun g => ∑ i, φ i (g i)
    --> φ : Fin (n + 1) → α → V;  f : V → ℝ
    --> ⊢ ↑(∏ i, (unif α).map (φ i)) f = ↑((unif (Fin (n + 1) → α)).map fun g => ∑ i, φ i (g i)) f
    rw [Fin.prod_univ_succ, ih, map_E, ← av_equiv (Fin.consEquiv _)]
    --> ⊢ ↑((unif α).map (φ 0) * (unif (Fin n → α)).map fun g => ∑ i, φ i.succ (g i)) f = ↑(unif (α × (Fin n → α))) fun a => f (∑ i, φ i ((Fin.consEquiv fun a => α) a i))
    simp [unif_E, Fin.sum_univ_succ, Fintype.sum_prod_type, ← sum_div]; /-> ⊢ (∑ i, ∑ a, f (φ 0 i + ∑ i, φ i.succ (a i))) / ↑(Fintype.card α) ^ n / ↑(Fintype.card α) = (∑ x, ∑ x_1, f (φ 0 x + ∑ x, φ x.succ (x_1 x))) / (↑(Fintype.card α) * ↑(Fintype.card α) ^ n) -/ ring
  let e := (Fintype.equivFin ι).symm
  ext f; rw [← e.prod_comp, this, map_E, map_E, ← av_equiv (e.arrowCongr (.refl α))]; /-> f : V → ℝ  ⊢ (↑(unif (Fin (Fintype.card ι) → α)) fun a => f (∑ i, φ (e i) (a i))) = ↑(unif (Fin (Fintype.card ι) → α)) fun a => f (∑ i, φ i ((e.arrowCongr (Equiv.refl α)) a i)) -/ simp [← e.sum_comp]
lemma var_prod (s : Finset ι) (μ : ι → Pr V) (F : V → ℝ) (c : ι → ℝ) (h : ∀ i x, (μ i).var (fun v => F (x + v)) ≤ c i) (x) :
    (∏ i ∈ s, μ i).var (fun v => F (x + v)) ≤ ∑ i ∈ s, c i := by
  induction' s using Finset.cons_induction with i s _ ih generalizing x; /-> ⊢ ((∏ i ∈ ∅, μ i).var fun v => F (x + v)) ≤ ∑ i ∈ ∅, c i -/ simp [var]
  --> i : ι;  h✝ : i ∉ s;  ih : ∀ (x : V), ((∏ i ∈ s, μ i).var fun v => F (x + v)) ≤ ∑ i ∈ s, c i
  --> ⊢ ((∏ i ∈ cons i s h✝, μ i).var fun v => F (x + v)) ≤ ∑ i ∈ cons i s h✝, c i
  rw [prod_cons, sum_cons, mul_eq, var_bind, add_comm]
  --> ⊢ (((μ i).var fun x_1 => ↑((∏ x ∈ s, μ x).map fun x => x_1 + x) fun v => F (x + v)) + ↑(μ i) fun a => ((∏ x ∈ s, μ x).map fun x => a + x).var fun v => F (x + v)) ≤ c i + ∑ x ∈ s, c x
  refine add_le_add (le_trans ?_ ((∏ i ∈ s, μ i).le fun y => h i (x + y))) (Pr.le _ fun a => by simpa [var, add_assoc] using ih (x + a))
  --> ⊢ … ≤ ↑(∏ i ∈ s, μ i) fun y => (μ i).var fun v => F (x + y + v)
  simp only [var_eq, map_E]; rw [Pr.comm (∏ i ∈ s, _), Pr.comm (μ i)]
  --> ⊢ (↑(μ i) fun x_1 => ((↑(∏ x ∈ s, μ x) fun a => F (x + (x_1 + a))) - ↑(∏ x ∈ s, μ x) fun y => ↑(μ i) fun x_2 => F (x + (x_2 + y))) ^ 2) ≤ ↑(μ i) fun y => ↑(∏ i ∈ s, μ i) fun x_1 => (F (x + x_1 + y) - ↑(μ i) fun v => F (x + x_1 + v)) ^ 2
  exact Pr.mono _ fun a => le_trans (by simp [add_assoc, add_comm (G := V), add_left_comm]) (Pr.sq_le _ _)
end
variable [AddCommGroup V] [Module ℝ V]
def rad (u : V) : Pr V := (unif Bool).map (sg · • u)
@[simp] lemma rad_E (u : V) (f) : rad u f = (f u + f (-u)) / 2 := by simp [rad]
def Sm (ν : Pr V) (δ γ : ℝ) (F : V → ℝ) (x : V) := ν.ce γ fun v => F (x + δ • v)
variable {δ γ b c L : ℝ}
lemma Sm_mul (μ ν : Pr V) (F) : Sm (μ * ν) δ γ F = Sm μ δ γ (Sm ν δ γ F) := by
  ext; /-> x✝ : V  ⊢ Sm (μ * ν) δ γ F x✝ = Sm μ δ γ (Sm ν δ γ F) x✝ -/ simp [Sm, mul_eq, add_assoc]
@[simp] lemma Sm_one (F : V → ℝ) : Sm 1 δ γ F = F := by ext; /-> x✝ : V  ⊢ Sm 1 δ γ F x✝ = F x✝ -/ simp [Sm, one_eq]
lemma Sm_comm (μ ν : Pr V) (F) : Sm μ δ γ (Sm ν δ γ F) = Sm ν δ γ (Sm μ δ γ F) := by
  rw [← Sm_mul, mul_comm, Sm_mul]
@[simp] lemma Sm_addc (μ : Pr V) (F : V → ℝ) (x) : Sm μ δ γ (F · + c) x = Sm μ δ γ F x + c := ce_addc ..
lemma Sm_le (μ : Pr V) (δ) (hγ : 0 ≤ γ) {F G : V → ℝ} (h : ∀ x, F x ≤ G x + c) (x) : Sm μ δ γ F x ≤ Sm μ δ γ G x + c :=
  Sm_addc μ G x ▸ μ.ce_mono hγ fun _ => h _
lemma Sm_iter {μ : Pr V} (F : ℕ → V → ℝ) (h : ∀ r x, Sm μ δ 0 (F r) x ≤ F (r + 1) x + c) (N : ℕ) (x) :
    Sm (μ ^ N) δ 0 (F 0) x ≤ F N x + N * c := by
  induction' N with N ih generalizing x; /-> ⊢ Sm (μ ^ 0) δ 0 (F 0) x ≤ F 0 x + ↑0 * c -/ simp
  --> ih : ∀ (x : V), Sm (μ ^ N) δ 0 (F 0) x ≤ F N x + ↑N * c
  --> ⊢ Sm (μ ^ (N + 1)) δ 0 (F 0) x ≤ F (N + 1) x + ↑(N + 1) * c
  grw [pow_succ', Sm_mul, Sm_le μ δ le_rfl ih, h]; push_cast; /-> ⊢ F (N + 1) x + c + ↑N * c ≤ F (N + 1) x + (↑N + 1) * c -/ linarith
def dl (N : ℕ) : ℝ := (√N)⁻¹
lemma dl_nn (N) : 0 ≤ dl N := by unfold dl; /-> ⊢ 0 ≤ (√↑N)⁻¹ -/ positivity
lemma dl_sq (N : ℕ) : dl N ^ 2 = (N : ℝ)⁻¹ := by simp [dl]
lemma dl_le (N) : dl N ≤ 1 := (sq_le_one_iff₀ (dl_nn N)).1 (dl_sq N ▸ N.cast_inv_le_one)
lemma dl_N {N : ℕ} (h : N ≠ 0) : N * dl N ^ 2 = 1 := by simp [dl_sq, h]
lemma dl_lim : Tendsto dl atTop (𝓝 0) := (tendsto_sqrt_atTop.comp tendsto_natCast_atTop_atTop).inv_tendsto_atTop
lemma le_of_dl {x y : ℝ} (C : ℝ) (h : ∀ N ≠ 0, x ≤ y + C * dl N) : x ≤ y := by
  simpa using ge_of_tendsto ((dl_lim.const_mul C).const_add y) ((eventually_ne_atTop 0).mono h)
lemma Pr.ce_add (μ : Pr A) (f g : A → ℝ) : μ.ce γ (f + g) = μ.ce γ f + (μ.tilt (γ * f ·)).ce γ g := by
  unfold ce; /-> ⊢ (if γ = 0 then ↑μ (f + g) else (μ.lme fun x => γ * (f + g) x) / γ) = (if γ = 0 then ↑μ f else (μ.lme fun x => γ * f x) / γ) + if γ = 0 then ↑(μ.tilt fun x => γ * f x) g else ((μ.tilt fun x => γ * f x).lme fun x => γ * g x) / γ -/ split_ifs <;> simp [*, Pi.add_def, mul_add, lme_add, add_div]
lemma Pr.ce_t3 (μ : Pr A) (hγ : 0 ≤ γ) (x) {v : A → ℝ} (h : ∀ a, |v a| ≤ b) (t : ℝ) :
    |μ.ce γ (x + t • v) - μ.ce γ x - t * μ.tilt (γ * x ·) v - t ^ 2 * (γ / 2 * (μ.tilt (γ * x ·)).var v)| ≤ 6 * γ ^ 2 * b ^ 3 * |t| ^ 3 :=
  acg ((μ.tilt (γ * x ·)).ce_taylor hγ fun a => amul (le_refl |t|) (h a)) (by simp [ce_add, var, mul_pow, Pi.smul_def]; /-> ⊢ t ^ 2 * (γ / 2 * ((↑(μ.tilt fun x_1 => γ * x x_1) fun x => v x ^ 2) - ↑(μ.tilt fun x_1 => γ * x x_1) v ^ 2)) = γ / 2 * ((t ^ 2 * ↑(μ.tilt fun x_1 => γ * x x_1) fun x => v x ^ 2) - t ^ 2 * ↑(μ.tilt fun x_1 => γ * x x_1) v ^ 2) -/ ring)
lemma Pr.ce_t2 (μ : Pr A) (hγ : 0 ≤ γ) (x) {v : A → ℝ} (h : ∀ a, |v a| ≤ b) :
    |μ.ce γ (x + v) - μ.ce γ x - μ.tilt (γ * x ·) v| ≤ 2 * γ * b ^ 2 := by
  rw [ce_add]; generalize μ.tilt _ = ν
  --> ν : Pr A  ⊢ |μ.ce γ x + ν.ce γ v - μ.ce γ x - ↑ν v| ≤ 2 * γ * b ^ 2
  rcases hγ.eq_or_lt with rfl | p; /-> hγ : 0 ≤ 0  ⊢ |μ.ce 0 x + ν.ce 0 v - μ.ce 0 x - ↑ν v| ≤ 2 * 0 * b ^ 2 -/ simp
  --> p : 0 < γ
  have h1 := mvt_pow (C := 2 * b * b) 0 (ν.hd_ray v v) fun t => acg (cov_bd _ h h) rfl
  --> h1 : ∀ (x : ℝ), |↑(ν.tilt fun x_1 => x * v x_1) v - ↑(ν.tilt fun x => 0 * v x) v| ≤ 2 * b * b * |x| ^ (0 + 1)
  have := mvt_pow (C := 2 * b * b) 1 (fun t => (ν.hd_lme fun x => hasDerivAt_mul_const (v x)).fun_sub (hasDerivAt_mul_const (ν v))) (by simpa using h1) γ
  --> this : |(ν.lme fun x => γ * v x) - γ * ↑ν v - ((ν.lme fun x => 0 * v x) - 0 * ↑ν v)| ≤ 2 * b * b * |γ| ^ (1 + 1)
  refine acg (amul this (abs_of_pos (inv_pos.2 p)).le) ?_ (le_of_eq ?_) <;> simp [ce, p.ne'] <;> field_simp
lemma lindeberg [Fintype ι] (μ : Pr A) (hL : 0 ≤ L) {u : ι → A → ℝ} {b : ι → ℝ} (h : ∀ i a, |u i a| ≤ b i) {N} (hN : N ≠ 0) (x) :
    |Sm (∏ i, rad (u i)) 1 0 (μ.ce L) x - Sm ((∏ i, rad (u i)) ^ N) (dl N) 0 (μ.ce L) x| ≤ 24 * L ^ 2 * ∑ i, b i ^ 3 := by
  have k {N} (hN : N ≠ 0) (i x) : |Sm (rad (u i) ^ N) (dl N) 0 (μ.ce L) x - μ.ce L x - L / 2 * (μ.tilt (L * x ·)).var (u i)| ≤ 6 * L ^ 2 * |b i| ^ 3 * 2 := by
    obtain ⟨ν, e, m1, m2, m4⟩ : ∃ ν : Pr ℝ, rad (u i) ^ N = ν.map (· • u i) ∧ ν (·) = 0 ∧ ν (· ^ 2) = N ∧ ν (· ^ 4) ≤ 3 * N ^ 2 := by
      clear hN; induction' N with N ih; /-> ⊢ ∃ ν, (rad (u i) ^ 0 = ν.map fun x => x • u i) ∧ (↑ν fun x => x) = 0 ∧ (↑ν fun x => x ^ 2) = ↑0 ∧ (↑ν fun x => x ^ 4) ≤ 3 * ↑0 ^ 2 -/ exact ⟨1, by ext; simp, by simp⟩
      --> hN : N✝ ≠ 0
      --> ih : ∃ ν, (rad (u i) ^ N = ν.map fun x => x • u i) ∧ (↑ν fun x => x) = 0 ∧ (↑ν fun x => x ^ 2) = ↑N ∧ (↑ν fun x => x ^ 4) ≤ 3 * ↑N ^ 2
      --> ⊢ ∃ ν, (rad (u i) ^ (N + 1) = ν.map fun x => x • u i) ∧ (↑ν fun x => x) = 0 ∧ (↑ν fun x => x ^ 2) = ↑(N + 1) ∧ (↑ν fun x => x ^ 4) ≤ 3 * ↑(N + 1) ^ 2
      obtain ⟨ν, e, m1, m2, m4⟩ := ih
      --> ν : Pr ℝ;  e : rad (u i) ^ N = ν.map fun x => x • u i;  m1 : (↑ν fun x => x) = 0
      --> m2 : (↑ν fun x => x ^ 2) = ↑N;  m4 : (↑ν fun x => x ^ 4) ≤ 3 * ↑N ^ 2
      have (a : ℝ) : (a + 1) ^ 2 + (a + -1) ^ 2 = 2 * a ^ 2 + 2 ∧ (a + 1) ^ 4 + (a + -1) ^ 4 = 2 * a ^ 4 + 12 * a ^ 2 + 2 := by grind
      refine ⟨ν * rad 1, by ext; simp [pow_succ, e, add_smul], ?_⟩
      --> ⊢ (↑(ν * rad 1) fun x => x) = 0 ∧ (↑(ν * rad 1) fun x => x ^ 2) = ↑(N + 1) ∧ (↑(ν * rad 1) fun x => x ^ 4) ≤ 3 * ↑(N + 1) ^ 2
      simp only [mul_E, rad_E, this]; simp [m1, m2]; /-> ⊢ (2 * ↑N + 2) / 2 = ↑N + 1 ∧ ((2 * ↑ν fun x => x ^ 4) + 12 * ↑N + 2) / 2 ≤ 3 * (↑N + 1) ^ 2 -/ constructor <;> linarith
    refine acg ((ν.abs_le' _).trans (ν.mono fun t => μ.ce_t3 hL x (fun a => (h i a).trans (le_abs_self _)) (dl N * t))) (by simp [Sm, e, mul_pow, m1, m2, dl_sq, hN, mul_smul]) ?_
    --> ⊢ (↑ν fun t => 6 * L ^ 2 * |b i| ^ 3 * |dl N * t| ^ 3) ≤ 6 * L ^ 2 * |b i| ^ 3 * 2
    rw [cmul]; gcongr
    --> ⊢ (↑ν fun t => |dl N * t| ^ 3) ≤ 2
    have (t : ℝ) : |t| ^ 3 ≤ (t ^ 2 + (t ^ 2) ^ 2) / 2 := by rw [← sq_abs]; /-> ⊢ |t| ^ 3 ≤ (|t| ^ 2 + (|t| ^ 2) ^ 2) / 2 -/ linarith [sq_nonneg (|t| - |t| ^ 2)]
    grw [ν.mono fun t => this _]; simp [mul_pow, dl_sq, ← pow_mul, m2]; grw [m4]; field_simp; /-> ⊢ 1 + 3 ≤ 2 ^ 2 -/ norm_num
  have hb (i) : |b i| = b i := abs_of_nonneg (ann (μ.bd (h i)))
  induction' (univ : Finset ι) using Finset.cons_induction with i s _ ih generalizing x; /-> ⊢ |Sm (∏ i ∈ ∅, rad (u i)) 1 0 (μ.ce L) x - Sm ((∏ i ∈ ∅, rad (u i)) ^ N) (dl N) 0 (μ.ce L) x| ≤ 24 * L ^ 2 * ∑ i ∈ ∅, b i ^ 3 -/ simp
  --> i : ι;  s : Finset ι;  h✝ : i ∉ s
  --> ih : ∀ (x : A → ℝ), |Sm (∏ i ∈ s, rad (u i)) 1 0 (μ.ce L) x - Sm ((∏ i ∈ s, rad (u i)) ^ N) (dl N) 0 (μ.ce L) x| ≤ 24 * L ^ 2 * ∑ i ∈ s, b i ^ 3
  --> ⊢ |Sm (∏ i ∈ cons i s h✝, rad (u i)) 1 0 (μ.ce L) x - Sm ((∏ i ∈ cons i s h✝, rad (u i)) ^ N) (dl N) 0 (μ.ce L) x| ≤ 24 * L ^ 2 * ∑ i ∈ cons i s h✝, b i ^ 3
  have k2 (x) := asub (k one_ne_zero i x) (k hN i x)
  --> k2 : ∀ (x : A → ℝ), |Sm (rad (u i) ^ 1) (dl 1) 0 (μ.ce L) x - μ.ce L x - L / 2 * (μ.tilt fun x_1 => L * x x_1).var (u i) - (Sm (rad (u i) ^ N) (dl N) 0 (μ.ce L) x - μ.ce L x - L / 2 * (μ.tilt fun x_1 => L * x x_1).var (u i))| ≤ 6 * L ^ 2 * |b i| ^ 3 * 2 + 6 * L ^ 2 * |b i| ^ 3 * 2
  simp only [hb] at k2
  --> k2 : ∀ (x : A → ℝ), … ≤ 6 * L ^ 2 * b i ^ 3 * 2 + 6 * L ^ 2 * b i ^ 3 * 2
  refine acg (aadd ((rad (u i)).bd fun v => ih (x + v)) (((∏ i ∈ s, rad (u i)) ^ N).bd fun v => k2 (x + dl N • v))) ?_ (by simp; /-> ⊢ 24 * L ^ 2 * ∑ i ∈ s, b i ^ 3 + (6 * L ^ 2 * b i ^ 3 * 2 + 6 * L ^ 2 * b i ^ 3 * 2) ≤ 24 * L ^ 2 * (b i ^ 3 + ∑ i ∈ s, b i ^ 3) -/ linarith)
  simp only [Sm, prod_cons, mul_pow, ce_zero, mul_E, Pr.sub, show dl 1 = 1 by simp [dl], pow_one, one_smul, smul_add, ← add_assoc]
  rw [(rad (u i)).comm (_ ^ N), (rad (u i) ^ N).comm]; simp only [add_right_comm x]; ring
/-- A centred noise with bound `b` and covariance `K`. -/
def Noi (ν : Pr (A → ℝ)) (K : A → A → ℝ) := (∃ (Ω : Type) (μ : Pr Ω) (X : Ω → A → ℝ) (b : ℝ), ν = μ.map X ∧ ∀ ω a, |X ω a| ≤ b) ∧
  (∀ a, ν (· a) = 0) ∧ ∀ a a', ν (fun v => v a * v a') = K a a'
variable {ν ξ : Pr (A → ℝ)} {K K' : A → A → ℝ}
lemma Noi.mul (h : Noi ν K) (k : Noi ξ K') : Noi (ν * ξ) fun a b => K a b + K' a b := by
  refine ⟨?_, by simp [mul_add, add_mul, h.2, k.2]⟩
  --> ⊢ ∃ Ω μ X b, ν * ξ = μ.map X ∧ ∀ (ω : Ω) (a : A), |X ω a| ≤ b
  obtain ⟨_, μ, X, b, rfl, h'⟩ := h.1
  --> μ : Pr w✝;  X : w✝ → A → ℝ;  b : ℝ;  h' : ∀ (ω : w✝) (a : A), |X ω a| ≤ b;  h : Noi (μ.map X) K
  --> ⊢ ∃ Ω μ_1 X_1 b, μ.map X * ξ = μ_1.map X_1 ∧ ∀ (ω : Ω) (a : A), |X_1 ω a| ≤ b
  obtain ⟨_, μ', X', b', rfl, k'⟩ := k.1
  --> μ : Pr w✝¹;  X : w✝¹ → A → ℝ;  h' : ∀ (ω : w✝¹) (a : A), |X ω a| ≤ b;  μ' : Pr w✝;  X' : w✝ → A → ℝ
  --> b' : ℝ;  k' : ∀ (ω : w✝) (a : A), |X' ω a| ≤ b';  k : Noi (μ'.map X') K'
  --> ⊢ ∃ Ω μ_1 X_1 b, μ.map X * μ'.map X' = μ_1.map X_1 ∧ ∀ (ω : Ω) (a : A), |X_1 ω a| ≤ b
  exact ⟨_, μ.bind fun a => μ'.map (a, ·), fun p => X p.1 + X' p.2, _, rfl, fun _ _ => aadd (h' _ _) (k' _ _)⟩
lemma Noi.one : Noi (A := A) 1 fun _ _ => 0 := ⟨⟨_, pt (), 0, 0, rfl, by simp⟩, by simp⟩
lemma Noi.prod [Fintype A] (s : Finset ι) (u : ι → A → ℝ) : Noi (∏ i ∈ s, rad (u i)) fun a b => ∑ i ∈ s, u i a * u i b := by
  induction' s using Finset.cons_induction with i s _ ih; /-> ⊢ Noi (∏ i ∈ ∅, rad (u i)) fun a b => ∑ i ∈ ∅, u i a * u i b -/ exact .one
  --> i : ι;  h✝ : i ∉ s;  ih : Noi (∏ i ∈ s, rad (u i)) fun a b => ∑ i ∈ s, u i a * u i b
  --> ⊢ Noi (∏ i ∈ cons i s h✝, rad (u i)) fun a b => ∑ i ∈ cons i s h✝, u i a * u i b
  simp only [prod_cons, sum_cons]
  --> ⊢ Noi (rad (u i) * ∏ i ∈ s, rad (u i)) fun a b => u i a * u i b + ∑ i ∈ s, u i a * u i b
  exact .mul ⟨⟨_, _, _, _, rfl, fun _ a => amul sg_le (norm_le_pi_norm (u i) a)⟩, by simp⟩ ih
lemma Noi.mom (h : Noi ν K) (p : Pr A) : ν (p ·) = 0 ∧ ν (p · ^ 2) = p (fun a => p (K a)) ∧ ν (fun v => p (v · ^ 2)) = p fun a => K a a := by
  refine ⟨by rw [Pr.comm]; simp [h.2], ?_, by rw [Pr.comm]; /-> ⊢ (↑p fun y => ↑ν fun x => x y ^ 2) = ↑p fun a => K a a -/ simp [sq, h.2]⟩
  --> ⊢ (↑ν fun x => ↑p x ^ 2) = ↑p fun a => ↑p (K a)
  trans ν fun v => p fun a => p fun b => v a * v b; /-> ⊢ (↑ν fun x => ↑p x ^ 2) = ↑ν fun v => ↑p fun a => ↑p fun b => v a * v b -/ simp [sq]
  --> ⊢ (↑ν fun v => ↑p fun a => ↑p fun b => v a * v b) = ↑p fun a => ↑p (K a)
  simp only [ν.comm, h.2]
lemma Noi.t3 (h : Noi ν K) (μ : Pr A) : ∃ C, ∀ N x, |Sm ν (dl N) 0 (μ.ce 1) x - μ.ce 1 x -
    dl N ^ 2 / 2 * μ.tilt x fun a => μ.tilt x fun b => K a a - K a b| ≤ C * dl N ^ 3 := by
  obtain ⟨_, ρ, X, b, rfl, k⟩ := h.1
  --> ρ : Pr w✝;  X : w✝ → A → ℝ;  b : ℝ;  k : ∀ (ω : w✝) (a : A), |X ω a| ≤ b;  h : Noi (ρ.map X) K
  --> ⊢ ∃ C, ∀ (N : ℕ) (x : A → ℝ), |Sm (ρ.map X) (dl N) 0 (μ.ce 1) x - μ.ce 1 x - …| ≤ C * dl N ^ 3
  refine ⟨_, fun N x => acg (ρ.bd fun ω => μ.ce_t3 zero_le_one x (k ω) (dl N)) ?_ (by rw [abs_of_nonneg (dl_nn N)])⟩
  --> N : ℕ;  x : A → ℝ
  --> ⊢ (… - …) = ↑ρ fun ω => μ.ce 1 (x + dl N • X ω) - μ.ce 1 x - dl N * ↑(μ.tilt fun x_1 => 1 * x x_1) (X ω) - dl N ^ 2 * (1 / 2 * (μ.tilt fun x_1 => 1 * x x_1).var (X ω))
  have := h.mom (μ.tilt x); simp at this; simp [Sm, var, this]; /-> this : (↑ρ fun a => ↑(μ.tilt x) (X a)) = 0 ∧ ((↑ρ fun a => ↑(μ.tilt x) (X a) ^ 2) = ↑(μ.tilt x) fun a => ↑(μ.tilt x) (K a)) ∧ (↑ρ fun a => ↑(μ.tilt x) fun x => X a x ^ 2) = ↑(μ.tilt x) fun a => K a a  ⊢ dl N ^ 2 / 2 * ((↑(μ.tilt x) fun x => K x x) - ↑(μ.tilt x) fun x_1 => ↑(μ.tilt x) (K x_1)) = dl N ^ 2 * (2⁻¹ * ((↑(μ.tilt x) fun x => K x x) - ↑(μ.tilt x) fun x_1 => ↑(μ.tilt x) (K x_1))) -/ ring
/-- Sudakov-Fernique for sums of signs. -/
lemma sudakov [Fintype A] [Fintype ι] [Fintype α] (μ : Pr A) {u : ι → A → ℝ} {w : α → A → ℝ} {b : ι → ℝ} {b' : α → ℝ}
    (hu : ∀ i a, |u i a| ≤ b i) (hw : ∀ i a, |w i a| ≤ b' i) (D : A → ℝ)
    (h : ∀ a b, ∑ i, (u i a - u i b) ^ 2 ≤ ∑ i, (w i a - w i b) ^ 2 + 2 * (D a + D b)) (x : A → ℝ) :
    Sm (∏ i, rad (u i)) 1 0 (μ.ce 1) (x - D) ≤ Sm (∏ i, rad (w i)) 1 0 (μ.ce 1) x + 24 * (∑ i, b i ^ 3 + ∑ i, b' i ^ 3) := by
  obtain ⟨C, h1⟩ := (Noi.prod univ u).t3 μ
  --> C : ℝ
  --> h1 : ∀ (N : ℕ) (x : A → ℝ), |Sm (∏ i, rad (u i)) (dl N) 0 (μ.ce 1) x - μ.ce 1 x - dl N ^ 2 / 2 * ↑(μ.tilt x) fun a => ↑(μ.tilt x) fun b => ∑ i, u i a * u i a - ∑ i, u i a * u i b| ≤ C * dl N ^ 3
  obtain ⟨C', h2⟩ := (Noi.prod univ w).t3 μ
  --> C' : ℝ
  --> h2 : ∀ (N : ℕ) (x : A → ℝ), |Sm (∏ i, rad (w i)) (dl N) 0 (μ.ce 1) x - μ.ce 1 x - dl N ^ 2 / 2 * ↑(μ.tilt x) fun a => ↑(μ.tilt x) fun b => ∑ i, w i a * w i a - ∑ i, w i a * w i b| ≤ C' * dl N ^ 3
  obtain ⟨_, ρ, X, B, e, hX⟩ := (Noi.prod univ w).1
  --> ρ : Pr w✝;  X : w✝ → A → ℝ;  B : ℝ;  e : ∏ i, rad (w i) = ρ.map X
  --> hX : ∀ (ω : w✝) (a : A), |X ω a| ≤ B
  have hD (a) : |D a| ≤ ‖D‖ := norm_le_pi_norm D a
  refine le_of_dl (C + C' + 2 * B * ‖D‖) fun N hN => ?_
  --> N : ℕ;  hN : N ≠ 0  ⊢ … ≤ … + (C + C' + 2 * B * ‖D‖) * dl N
  have k (x) : Sm (∏ i, rad (u i)) (dl N) 0 (μ.ce 1) x ≤ Sm (∏ i, rad (w i)) (dl N) 0 (μ.ce 1) (x + dl N ^ 2 • D) + (C + C' + 2 * B * ‖D‖) * dl N ^ 3 := by
    have h3 := (μ.tilt x).mono fun a => (μ.tilt x).mono (h a)
    --> h3 : (↑(μ.tilt x) fun a => ↑(μ.tilt x) fun x => ∑ i, (u i a - u i x) ^ 2) ≤ ↑(μ.tilt x) fun a => ↑(μ.tilt x) fun x => ∑ i, (w i a - w i x) ^ 2 + 2 * (D a + D x)
    have h4 (ω) : μ.lme (x + dl N • X ω) + dl N ^ 2 * (μ.tilt x D - 2 * B * ‖D‖ * dl N) ≤ μ.lme (x + dl N ^ 2 • D + dl N • X ω) := by
      refine le_trans ?_ (μ.lme_tan (x + dl N • X ω) _)
      --> ⊢ … ≤ μ.lme (x + dl N • X ω) + ↑(μ.tilt (x + dl N • X ω)) fun x_1 => (x + dl N ^ 2 • D + dl N • X ω) x_1 - (x + dl N • X ω) x_1
      have := mvt (a := 0) (b := dl N) (fun t _ => (μ.tilt x).hd_ray (X ω) D t) fun t _ => cov_bd _ (hX ω) hD
      --> this : |↑((μ.tilt x).tilt fun x => dl N * X ω x) D - ↑((μ.tilt x).tilt fun x => 0 * X ω x) D| ≤ 2 * B * ‖D‖ * |dl N - 0|
      simp [tilt_tilt, abs_le, abs_of_nonneg (dl_nn N), Pi.add_def] at this ⊢; gcongr; /-> this : ↑(μ.tilt x) D ≤ ↑(μ.tilt fun x_1 => x x_1 + dl N * X ω x_1) D + 2 * B * ‖D‖ * dl N ∧ ↑(μ.tilt fun x_1 => x x_1 + dl N * X ω x_1) D ≤ 2 * B * ‖D‖ * dl N + ↑(μ.tilt x) D  ⊢ ↑(μ.tilt x) D - 2 * B * ‖D‖ * dl N ≤ ↑(μ.tilt fun i => x i + dl N * X ω i) D -/ linarith
    have h4 := ρ.mono h4
    --> h4 : (↑ρ fun x_1 => μ.lme (x + dl N • X x_1) + …) ≤ ↑ρ fun x_1 => μ.lme (x + dl N ^ 2 • D + dl N • X x_1)
    have h1 := (abs_le.1 (h1 N x)).2; have h2 := (abs_le.1 (h2 N x)).1
    --> h1 : (… - …) ≤ C * dl N ^ 3;  h2 : -(C' * dl N ^ 3) ≤ …
    simp [Sm, e, sub_sq, ← sq, sum_add_distrib, mul_assoc, ← mul_sum, -tsub_le_iff_right] at h1 h2 h3 h4 ⊢
    --> h1 : (↑(∏ i, rad (u i)) fun v => μ.lme (x + dl N • v)) - μ.lme x - dl N ^ 2 / 2 * ((∑ i, ↑(μ.tilt x) fun x => u i x ^ 2) - ∑ x_1, ↑(μ.tilt x) (u x_1) ^ 2) ≤ C * dl N ^ 3
    --> h2 : dl N ^ 2 / 2 * ((∑ i, ↑(μ.tilt x) fun x => w i x ^ 2) - ∑ x_1, ↑(μ.tilt x) (w x_1) ^ 2) ≤ (↑ρ fun a => μ.lme (x + dl N • X a)) - μ.lme x + C' * dl N ^ 3
    --> h3 : ((∑ i, ↑(μ.tilt x) fun x => u i x ^ 2) - 2 * ∑ x_1, ↑(μ.tilt x) (u x_1) ^ 2 + ∑ i, ↑(μ.tilt x) fun x => u i x ^ 2) ≤ ((∑ i, ↑(μ.tilt x) fun x => w i x ^ 2) - 2 * ∑ x_1, ↑(μ.tilt x) (w x_1) ^ 2 + ∑ i, ↑(μ.tilt x) fun x => w i x ^ 2) + 2 * (↑(μ.tilt x) D + ↑(μ.tilt x) D)
    --> h4 : (↑ρ fun x_1 => μ.lme (x + dl N • X x_1)) + dl N ^ 2 * (↑(μ.tilt x) D - 2 * (B * (‖D‖ * dl N))) ≤ …
    --> ⊢ (↑(∏ i, rad (u i)) fun v => μ.lme (x + dl N • v)) ≤ (↑ρ fun a => μ.lme (x + dl N ^ 2 • D + dl N • X a)) + (C + C' + 2 * (B * ‖D‖)) * dl N ^ 3
    linear_combination h1 + h2 + dl N ^ 2 / 4 * h3 + h4
  have l1 := (abs_le.1 (lindeberg μ zero_le_one hu hN (x - D))).2
  --> l1 : Sm (∏ i, rad (u i)) 1 0 (μ.ce 1) (x - D) - Sm ((∏ i, rad (u i)) ^ N) (dl N) 0 (μ.ce 1) (x - D) ≤ 24 * 1 ^ 2 * ∑ i, b i ^ 3
  have l2 := (abs_le.1 (lindeberg μ zero_le_one hw hN x)).1
  --> l2 : -(24 * 1 ^ 2 * ∑ i, b' i ^ 3) ≤ Sm (∏ i, rad (w i)) 1 0 (μ.ce 1) x - Sm ((∏ i, rad (w i)) ^ N) (dl N) 0 (μ.ce 1) x
  generalize ∏ i, rad (u i) = ξ, ∏ i, rad (w i) = ν, C + C' + 2 * B * ‖D‖ = C at *
  --> ξ ν : Pr (A → ℝ)
  --> h1 : ∀ (N : ℕ) (x : A → ℝ), |Sm ξ (dl N) 0 (μ.ce 1) x - μ.ce 1 x - …| ≤ C✝ * dl N ^ 3
  --> h2 : ∀ (N : ℕ) (x : A → ℝ), |Sm ν (dl N) 0 (μ.ce 1) x - μ.ce 1 x - …| ≤ C' * dl N ^ 3
  --> e : ν = ρ.map X
  --> k : ∀ (x : A → ℝ), Sm ξ (dl N) 0 (μ.ce 1) x ≤ Sm ν (dl N) 0 (μ.ce 1) (x + dl N ^ 2 • D) + C * dl N ^ 3
  --> l1 : Sm ξ 1 0 (μ.ce 1) (x - D) - Sm (ξ ^ N) (dl N) 0 (μ.ce 1) (x - D) ≤ 24 * 1 ^ 2 * ∑ i, b i ^ 3
  --> l2 : -(24 * 1 ^ 2 * ∑ i, b' i ^ 3) ≤ Sm ν 1 0 (μ.ce 1) x - Sm (ν ^ N) (dl N) 0 (μ.ce 1) x
  --> ⊢ Sm ξ 1 0 (μ.ce 1) (x - D) ≤ Sm ν 1 0 (μ.ce 1) x + 24 * (∑ i, b i ^ 3 + ∑ i, b' i ^ 3) + C * dl N
  have := Sm_iter (μ := ξ) (δ := dl N) (c := C * dl N ^ 3) (fun r x => Sm (ν ^ r) (dl N) 0 (μ.ce 1) (x + (r * dl N ^ 2) • D)) (fun r x => by
    --> l1 : Sm ξ 1 0 (μ.ce 1) (x✝ - D) - Sm (ξ ^ N) (dl N) 0 (μ.ce 1) (x✝ - D) ≤ 24 * 1 ^ 2 * ∑ i, b i ^ 3
    --> l2 : -(24 * 1 ^ 2 * ∑ i, b' i ^ 3) ≤ Sm ν 1 0 (μ.ce 1) x✝ - Sm (ν ^ N) (dl N) 0 (μ.ce 1) x✝;  r : ℕ
    --> ⊢ Sm ξ (dl N) 0 (fun x => Sm (ν ^ r) (dl N) 0 (μ.ce 1) (x + (↑r * dl N ^ 2) • D)) x ≤ Sm (ν ^ (r + 1)) (dl N) 0 (μ.ce 1) (x + (↑(r + 1) * dl N ^ 2) • D) + C * dl N ^ 3
    have := Sm_le (ν ^ r) (dl N) le_rfl k (x + (r * dl N ^ 2) • D)
    --> this : Sm (ν ^ r) (dl N) 0 (Sm ξ (dl N) 0 (μ.ce 1)) (x + (↑r * dl N ^ 2) • D) ≤ Sm (ν ^ r) (dl N) 0 (fun x => Sm ν (dl N) 0 (μ.ce 1) (x + dl N ^ 2 • D)) (x + (↑r * dl N ^ 2) • D) + C * dl N ^ 3
    rw [Sm_comm] at this; rw [pow_succ ν, Sm_mul]; unfold Sm at *
    --> h1 : ∀ (N : ℕ) (x : A → ℝ), |(ξ.ce 0 fun v => μ.ce 1 (x + dl N • v)) - μ.ce 1 x - …| ≤ C✝ * dl N ^ 3
    --> h2 : ∀ (N : ℕ) (x : A → ℝ), |(ν.ce 0 fun v => μ.ce 1 (x + dl N • v)) - μ.ce 1 x - …| ≤ C' * dl N ^ 3
    --> k : ∀ (x : A → ℝ), (ξ.ce 0 fun v => μ.ce 1 (x + dl N • v)) ≤ (ν.ce 0 fun v => μ.ce 1 (x + dl N ^ 2 • D + dl N • v)) + C * dl N ^ 3
    --> l1 : ((ξ.ce 0 fun v => μ.ce 1 (x✝ - D + 1 • v)) - (ξ ^ N).ce 0 fun v => μ.ce 1 (x✝ - D + dl N • v)) ≤ 24 * 1 ^ 2 * ∑ i, b i ^ 3
    --> l2 : -(24 * 1 ^ 2 * ∑ i, b' i ^ 3) ≤ (ν.ce 0 fun v => μ.ce 1 (x✝ + 1 • v)) - (ν ^ N).ce 0 fun v => μ.ce 1 (x✝ + dl N • v)
    --> this : (ξ.ce 0 fun v => (ν ^ r).ce 0 fun v_1 => μ.ce 1 (x + (↑r * dl N ^ 2) • D + dl N • v + dl N • v_1)) ≤ ((ν ^ r).ce 0 fun v => (fun x => ν.ce 0 fun v => μ.ce 1 (x + dl N ^ 2 • D + dl N • v)) (x + (↑r * dl N ^ 2) • D + dl N • v)) + C * dl N ^ 3
    --> ⊢ (ξ.ce 0 fun v => (fun x => (ν ^ r).ce 0 fun v => μ.ce 1 (x + (↑r * dl N ^ 2) • D + dl N • v)) (x + dl N • v)) ≤ ((ν ^ r).ce 0 fun v => ν.ce 0 fun v_1 => μ.ce 1 (x + (↑(r + 1) * dl N ^ 2) • D + dl N • v + dl N • v_1)) + C * dl N ^ 3
    convert this using 6; module; congr 1; push_cast; module) N (x - D)
  --> this : Sm (ξ ^ N) (dl N) 0 (fun x => Sm (ν ^ 0) (dl N) 0 (μ.ce 1) (x + (↑0 * dl N ^ 2) • D)) (x - D) ≤ Sm (ν ^ N) (dl N) 0 (μ.ce 1) (x - D + (↑N * dl N ^ 2) • D) + ↑N * (C * dl N ^ 3)
  simp [dl_N hN] at this l1 l2 ⊢
  --> this : Sm (ξ ^ N) (dl N) 0 (fun x => μ.lme x) (x - D) ≤ Sm (ν ^ N) (dl N) 0 μ.lme x + ↑N * (C * dl N ^ 3)
  --> l1 : Sm ξ 1 0 μ.lme (x - D) ≤ 24 * ∑ i, b i ^ 3 + Sm (ξ ^ N) (dl N) 0 μ.lme (x - D)
  --> l2 : Sm (ν ^ N) (dl N) 0 μ.lme x ≤ Sm ν 1 0 μ.lme x + 24 * ∑ i, b' i ^ 3
  --> ⊢ Sm ξ 1 0 μ.lme (x - D) ≤ Sm ν 1 0 μ.lme x + 24 * (∑ i, b i ^ 3 + ∑ i, b' i ^ 3) + C * dl N
  linear_combination l1 + l2 + this + C * dl N * dl_N hN
end Q
end
end

section -- Q.Chain
noncomputable section
open Finset Real Filter Topology
set_option autoImplicit false
set_option maxHeartbeats 800000
namespace Q
open Pr
lemma aexp {x a : ℝ} (h : |x| ≤ a) : |exp x| ≤ exp a := by simpa using le_of_abs_le h
lemma adiv {x a c : ℝ} (h : |x| ≤ a) : |x / c| ≤ a / |c| := by grw [abs_div, h]
lemma aneg {x a : ℝ} (h : |x| ≤ a) : |-x| ≤ a := by simpa
lemma aabs {x a : ℝ} (h : |x| ≤ a) : |(|x|)| ≤ a := by simpa
lemma aite {x y a b : ℝ} {p} [Decidable p] (h : |x| ≤ a) (k : |y| ≤ b) : |if p then x else y| ≤ a + b := by grind
lemma amax {x y a b : ℝ} (h : |x| ≤ a) (k : |y| ≤ b) : |max x y| ≤ a + b := by grind
/-- Finds a bound for `|e| ≤ ?C`. -/
macro "bd" "[" t:term,* "]" : tactic => `(tactic| repeat' ((try intros); (try beta_reduce); with_reducible first
  | exact le_refl _ $[| apply $t]* | apply sg_le | apply Pr.bd | apply aadd | apply asub | apply amul | apply apow | apply asum
  | apply adiv | apply aneg | apply aabs | apply aexp | apply aite | apply amax | apply Pr.cov_bd))
attribute [simp] Function.Involutive.toPerm
lemma av_mix {X : Type} [Fintype X] [Nonempty X] (m : X → X → X) (h : ∀ a b, m (m a b) (m b a) = a) (f : X → ℝ) :
    av (fun a => av fun b => f (m a b)) = av f := by
  have := av_equiv (Function.Involutive.toPerm (fun p : X × X => (m p.1 p.2, m p.2 p.1)) fun _ => by simp [h]) (f ·.1)
  --> this : (↑(unif (X × X)) fun a => f ((Function.Involutive.toPerm (fun p => (m p.1 p.2, m p.2 p.1)) ⋯) a).1) = ↑(unif (X × X)) fun x => f x.1
  simp [unif_E, Fintype.sum_prod_type, ← sum_div, ← mul_sum] at this ⊢; rw [this]; /-> this : ∑ x, ∑ x_1, f (m x x_1) = ↑(Fintype.card X) * ∑ i, f i  ⊢ (↑(Fintype.card X) * ∑ i, f i) / ↑(Fintype.card X) = ∑ a, f a -/ simp
/-- A discretised circle of imaginary time. -/
class Ch where
  L : ℕ
  ε : ℝ
  hL : 1 ≤ L
  hε : 0 < ε
  hε1 : ε ≤ 1 / 1000
export Ch (ε hε)
variable [Ch]
abbrev T := ZMod (2 * Ch.L + 1)
abbrev P := T → Bool
def β : ℝ := ε * (2 * Ch.L + 1)
lemma hβ : 0 < β := mul_pos hε pos
def ms (Λ : T → ℝ) := β * av Λ
lemma ms_eq (Λ : T → ℝ) : ms Λ = ε * ∑ t, Λ t := by simp [sum_av Λ, ms, β, mul_assoc]
def qf (Λ x : T → ℝ) := av fun t => av fun s => Λ (t - s) * (x t * x s)
def en0 (s : P) := log ε / 2 * ∑ t, (1 - sg (s t) * sg (s (t + 1)))
def en (Λ : T → ℝ) (h : ℝ) (s : P) := en0 s + β ^ 2 / 2 * qf Λ (fun t => sg (s t)) + β * h * av fun t => sg (s t)
def imp (Λ : T → ℝ) (h : ℝ) := (unif P).tilt (en Λ h)
def e0 (Λ : T → ℝ) (h : ℝ) := ((unif P).lme (en Λ h) + log (Fintype.card P)) / β
def mg (Λ : T → ℝ) (h : ℝ) := imp Λ h fun s => sg (s 0)
def Cv (Λ : T → ℝ) (h : ℝ) (t : T) := imp Λ h (fun s => sg (s t) * sg (s 0)) - mg Λ h ^ 2
def χ₀ (Λ : T → ℝ) (h : ℝ) := ms (Cv Λ h)
def Γ (Λ : T → ℝ) (h : ℝ) := e0 Λ h - h * mg Λ h - ms Λ * mg Λ h ^ 2 / 2
variable {Λ Λ' : T → ℝ} {h : ℝ}
lemma av_sh (a : T) (f : T → ℝ) : av (fun t => f (t + a)) = av f := av_equiv (.addRight a) f
@[simp] lemma av_sub (a : T) (f : T → ℝ) : av (fun t => f (t - a)) = av f := av_equiv (.subRight a) f
@[simp] lemma av_sub' (a : T) (f : T → ℝ) : av (fun t => f (a - t)) = av f := av_equiv (.subLeft a) f
lemma qf_eq (Λ x : T → ℝ) : qf Λ x = av fun t => Λ t * av fun s => x (t + s) * x s := by
  simp only [qf, ← cmul]; rw [Pr.comm]; symm; rw [Pr.comm]; /-> ⊢ (↑(unif T) fun y => ↑(unif T) fun x_1 => Λ x_1 * (x (x_1 + y) * x y)) = ↑(unif T) fun y => ↑(unif T) fun x_1 => Λ (x_1 - y) * (x x_1 * x y) -/ exact cg _ fun s => Eq.trans (by simp) (av_sh s _)
def sh (a : T) : P ≃ P := ⟨fun s t => s (t + a), fun s t => s (t - a), fun _ => by simp, fun _ => by simp⟩
@[simp] lemma sh_app (a s t) : sh a s t = s (t + a) := rfl
@[simp] lemma en_sh (a s) : en Λ h (sh a s) = en Λ h s := by
  simp only [en, en0, qf_eq, sh_app, av_sh a fun t => sg (s t), sum_av, add_right_comm _ 1 a, av_sh a fun t => 1 - sg (s t) * sg (s (t + 1))]
  congr! 6 with t; /-> t : T  ⊢ (↑(unif T) fun s_1 => sg (s (t + s_1 + a)) * sg (s (s_1 + a))) = ↑(unif T) fun s_1 => sg (s (t + s_1)) * sg (s s_1) -/ simpa only [add_assoc] using av_sh a fun u => sg (s (t + u)) * sg (s u)
lemma tilt_equiv {X : Type} [Fintype X] [Nonempty X] (e : X ≃ X) {H : X → ℝ} (h : ∀ x, H (e x) = H x) (f : X → ℝ) :
    (unif X).tilt H (fun x => f (e x)) = (unif X).tilt H f := by
  simp [tilt_E, ← av_equiv e fun x => exp (H x) * f x, h]
@[simp] lemma imp_1 (t) : imp Λ h (fun s => sg (s t)) = mg Λ h := by
  simpa [imp, mg] using tilt_equiv (sh t) (en_sh t) fun s => sg (s 0)
@[simp] lemma imp_2 (t u) : imp Λ h (fun s => sg (s t) * sg (s u)) = Cv Λ h (t - u) + mg Λ h ^ 2 := by
  simpa [imp, Cv] using tilt_equiv (sh u) (en_sh u) fun s => sg (s (t - u)) * sg (s 0)
@[simp] lemma Cv_neg (t) : Cv Λ h (-t) = Cv Λ h t := by
  have := @imp_2 _ Λ h 0 t; simp only [mul_comm] at this; /-> this : (↑(imp Λ h) fun s => sg (s t) * sg (s 0)) = Cv Λ h (0 - t) + mg Λ h ^ 2 -/ simpa using this.symm
lemma mg_bd : |mg Λ h| ≤ 1 := Pr.bd _ fun _ => sg_le
lemma Cv_bd {t} : |Cv Λ h t| ≤ 2 := acg (asub (Pr.bd _ fun _ => amul sg_le sg_le) (apow mg_bd 2)) rfl
def sb (s : P) := av fun t => sg (s t)
lemma sb_bd (s) : |sb s| ≤ 1 := Pr.bd _ fun _ => sg_le
@[simp] lemma imp_sb : imp Λ h sb = mg Λ h := by unfold sb; /-> ⊢ (↑(imp Λ h) fun s => ↑(unif T) fun t => sg (s t)) = mg Λ h -/ simp [(imp ..).comm]
@[simp] lemma imp_sb1 (t) : imp Λ h (fun s => sb s * sg (s t)) = av (Cv Λ h) + mg Λ h ^ 2 := by
  simp only [sb, ← mulc, (imp ..).comm]; /-> ⊢ (↑(unif T) fun y => ↑(imp Λ h) fun x => sg (x y) * sg (x t)) = ↑(unif T) (Cv Λ h) + mg Λ h ^ 2 -/ simp
lemma χ₀_var : χ₀ Λ h = β * (imp Λ h).var sb := by
  have e s : sb s ^ 2 = av fun t => sb s * sg (s t) := by simp [sb, sq]
  simp only [var, e, (imp ..).comm]; /-> ⊢ χ₀ Λ h = β * ((↑(unif T) fun y => ↑(imp Λ h) fun x => sb x * sg (x y)) - ↑(imp Λ h) sb ^ 2) -/ simp [χ₀, ms]
lemma χ₀_pos : 0 < χ₀ Λ h := by
  rw [χ₀_var, var_eq]
  --> ⊢ 0 < β * ↑(imp Λ h) fun x => (sb x - ↑(imp Λ h) sb) ^ 2
  exact mul_pos hβ (div_pos (div_pos (sum_pos' (fun _ _ => pos) ⟨fun _ => mg Λ h < 0, mem_univ _,
    mul_pos pos (sq_pos_iff.2 (by simp [sb, sg]; grind))⟩) pos) pos)
lemma χ₀_bd : |χ₀ Λ h| ≤ |β| * 2 := amul le_rfl (Pr.bd _ fun _ => Cv_bd)
omit [Ch]
lemma asum' {ι : Type} {s : Finset ι} {x a : ι → ℝ} (h : ∀ i, |x i| ≤ a i) : |∑ i ∈ s, x i| ≤ ∑ i ∈ s, a i :=
  norm_sum_le_of_le (E := ℝ) _ fun i _ => h i
variable {α γ X : Type}
lemma Pr.bd' (μ : Pr α) {f g : α → ℝ} (h : ∀ x, |f x| ≤ g x) : |μ f| ≤ μ g := (μ.abs_le' f).trans (μ.mono h)
lemma Pr.mulE (μ : Pr α) (ν : Pr γ) (f g) : μ f * ν g = μ fun a => ν fun b => f a * g b := by simp
@[fun_prop] lemma Pr.cont_tilt [TopologicalSpace X] (μ : Pr α) {F G : X → α → ℝ} (h : ∀ x, Continuous (F · x)) (k : ∀ x, Continuous (G · x)) :
    Continuous fun t => μ.tilt (F t) (G t) := Continuous.div (by fun_prop) (by fun_prop) fun _ => pos
variable [Ch] [TopologicalSpace X] {Λ : X → T → ℝ} {h : X → ℝ}
@[fun_prop] lemma mg_cont (a : Continuous Λ) (b : Continuous h) : Continuous fun x => mg (Λ x) (h x) := by unfold mg imp en qf; /-> ⊢ Continuous[inst✝, _] fun x => ↑((unif P).tilt fun s => (en0 s + β ^ 2 / 2 * ↑(unif T) fun t => ↑(unif T) fun s_1 => Λ x (t - s_1) * ((fun t => sg (s t)) t * (fun t => sg (s t)) s_1)) + β * h x * ↑(unif T) fun t => sg (s t)) fun s => sg (s 0) -/ fun_prop
@[fun_prop] lemma Cv_cont (a : Continuous Λ) (b : Continuous h) (t) : Continuous fun x => Cv (Λ x) (h x) t := by unfold Cv imp en qf; /-> ⊢ Continuous[inst✝, _] fun x => (↑((unif P).tilt fun s => (en0 s + β ^ 2 / 2 * ↑(unif T) fun t => ↑(unif T) fun s_1 => Λ x (t - s_1) * ((fun t => sg (s t)) t * (fun t => sg (s t)) s_1)) + β * h x * ↑(unif T) fun t => sg (s t)) fun s => sg (s t) * sg (s 0)) - mg (Λ x) (h x) ^ 2 -/ fun_prop
@[fun_prop] lemma ms_cont (a : Continuous Λ) : Continuous fun x => ms (Λ x) := by unfold ms; /-> ⊢ Continuous[inst✝, _] fun x => β * ↑(unif T) (Λ x) -/ fun_prop
@[fun_prop] lemma χ₀_cont (a : Continuous Λ) (b : Continuous h) : Continuous fun x => χ₀ (Λ x) (h x) := ms_cont (continuous_pi (Cv_cont a b))
@[fun_prop] lemma e0_cont (a : Continuous Λ) (b : Continuous h) : Continuous fun x => e0 (Λ x) (h x) := by
  unfold e0 lme en qf; /-> ⊢ Continuous[inst✝, _] fun x => (log (↑(unif P) fun x_1 => rexp ((en0 x_1 + β ^ 2 / 2 * ↑(unif T) fun t => ↑(unif T) fun s => Λ x (t - s) * ((fun t => sg (x_1 t)) t * (fun t => sg (x_1 t)) s)) + β * h x * ↑(unif T) fun t => sg (x_1 t))) + log ↑(Fintype.card P)) / β -/ fun_prop (disch := intros; /-> x✝ : X  ⊢ (↑(unif P) fun x => rexp ((en0 x + β ^ 2 / 2 * ↑(unif T) fun t => ↑(unif T) fun s => Λ x✝ (t - s) * ((fun t => sg (x t)) t * (fun t => sg (x t)) s)) + β * h x✝ * ↑(unif T) fun t => sg (x t))) ≠ 0 -/ positivity)
end Q
end
end

section -- Q.Ising
noncomputable section
open Finset Real Filter Topology
set_option autoImplicit false
set_option maxHeartbeats 400000
namespace Q
open Pr
namespace Is
variable {X : Type} [Fintype X] [DecidableEq X] {J J' : X × X → ℝ} {h h' c : ℝ}
abbrev D (X : Type) := X → Bool × Bool
def tt (x : X) (ω : D X) := (sg (ω x).1 + sg (ω x).2) / 2
def dd (x : X) (ω : D X) := (sg (ω x).1 - sg (ω x).2) / 2
def Gin (f : D X → ℝ) := ∀ a b : X → ℕ, 0 ≤ av fun ω => f ω * ∏ x, tt x ω ^ a x * dd x ω ^ b x
def Mu (f : D X → ℝ) := ∀ g, Gin g → Gin fun ω => f ω * g ω
variable {f g : D X → ℝ}
namespace Mu
lemma cg (h : Mu f) (e : ∀ ω, g ω = f ω) : Mu g := funext e ▸ h
lemma const (h : 0 ≤ c) : Mu fun _ : D X => c := fun g k a b => by simpa [mul_assoc] using mul_nonneg h (k a b)
lemma add (h : Mu f) (k : Mu g) : Mu fun ω => f ω + g ω := fun _ p a b => by simpa [add_mul] using add_nonneg (h _ p a b) (k _ p a b)
lemma mul (h : Mu f) (k : Mu g) : Mu fun ω => f ω * g ω := fun _ p => by simpa [mul_assoc] using h _ (k _ p)
lemma t (x : X) : Mu (tt x) := fun g k a b => (k (a + Pi.single x 1) b).trans_eq (Pr.cg _ fun _ => by
  --> ⊢ g x✝ * ∏ x_1, tt x_1 x✝ ^ (a + Pi.single x 1) x_1 * dd x_1 x✝ ^ b x_1 = (fun ω => tt x ω * g ω) x✝ * ∏ x, tt x x✝ ^ a x * dd x x✝ ^ b x
  simp only [Pi.add_apply, pow_add, prod_mul_distrib]; simp [Pi.single_apply]; /-> ⊢ g x✝ * ((∏ x, tt x x✝ ^ a x) * tt x x✝ * ∏ x, dd x x✝ ^ b x) = tt x x✝ * g x✝ * ((∏ x, tt x x✝ ^ a x) * ∏ x, dd x x✝ ^ b x) -/ ring)
lemma d (x : X) : Mu (dd x) := fun g k a b => (k a (b + Pi.single x 1)).trans_eq (Pr.cg _ fun _ => by
  --> ⊢ g x✝ * ∏ x_1, tt x_1 x✝ ^ a x_1 * dd x_1 x✝ ^ (b + Pi.single x 1) x_1 = (fun ω => dd x ω * g ω) x✝ * ∏ x, tt x x✝ ^ a x * dd x x✝ ^ b x
  simp only [Pi.add_apply, pow_add, prod_mul_distrib]; simp [Pi.single_apply]; /-> ⊢ g x✝ * ((∏ x, tt x x✝ ^ a x) * ((∏ x, dd x x✝ ^ b x) * dd x x✝)) = dd x x✝ * g x✝ * ((∏ x, tt x x✝ ^ a x) * ∏ x, dd x x✝ ^ b x) -/ ring)
lemma prod {ι} [Fintype ι] {f : ι → D X → ℝ} (h : ∀ i, Mu (f i)) : Mu fun ω => ∏ i, f i ω :=
  (univ.prod_induction f Mu (fun _ _ => mul) (const zero_le_one) fun i _ => h i).cg (by simp)
lemma nn (h : Mu f) : 0 ≤ av f := by
  simpa using h 1 (fun a b => by
    --> a b : X → ℕ  ⊢ 0 ≤ ↑(unif (D X)) fun ω => 1 ω * ∏ x, tt x ω ^ a x * dd x ω ^ b x
    simp only [tt, dd, Pi.one_apply, one_mul, av_prod fun x (p : _ × _) => ((sg p.1 + sg p.2) / 2) ^ a x * ((sg p.1 - sg p.2) / 2) ^ b x]
    --> ⊢ 0 ≤ ∏ i, ↑(unif (Bool × Bool)) fun p => ((sg p.1 + sg p.2) / 2) ^ a i * ((sg p.1 - sg p.2) / 2) ^ b i
    refine prod_nonneg fun x _ => div_nonneg ?_ pos
    --> x : X;  x✝ : x ∈ univ
    --> ⊢ 0 ≤ ∑ a_1, (fun p => ((sg p.1 + sg p.2) / 2) ^ a x * ((sg p.1 - sg p.2) / 2) ^ b x) a_1
    have (k : ℕ) : (0 : ℝ) ≤ 1 + (-1) ^ k := by rcases neg_one_pow_eq_or ℝ k with h | h <;> simp [h]
    norm_num [Fintype.sum_prod_type]; linear_combination 0 ^ b x * this (a x) + 0 ^ a x * this (b x)) 0 0
lemma ex (h : Mu f) (p : 0 ≤ c) : Mu fun ω => f ω * (sinh c + (cosh c - 1) * f ω) :=
  h.mul ((const (by grw [sinh_eq, neg_le_self p]; simp)).add ((const (sub_nonneg.2 (one_le_cosh c))).mul h))
end Mu
lemma exp3 {z : ℝ} (h : z ^ 3 = z) : exp (c * z) = 1 + z * (sinh c + (cosh c - 1) * z) := by
  obtain rfl | rfl | rfl : z = 0 ∨ z = 1 ∨ z = -1 := by grind
  --> ⊢ rexp (c * 0) = 1 + 0 * (sinh c + (cosh c - 1) * 0)
  all_goals simp [sinh_eq, cosh_eq] <;> ring
lemma cub (x : X) (ω) : tt x ω ^ 3 = tt x ω ∧ dd x ω ^ 3 = dd x ω ∧ dd x ω * tt x ω = 0 := by unfold tt dd sg; grind
def H (J : X × X → ℝ) (h : ℝ) (σ : X → Bool) := ∑ e, J e * (sg (σ e.1) * sg (σ e.2)) + ∑ x, h * sg (σ x)
def G (J : X × X → ℝ) (h : ℝ) := (unif _).tilt (H J h)
def W (J J' : X × X → ℝ) (h h' : ℝ) (ω : D X) := exp (H J h (ω · |>.1) + H J' h' (ω · |>.2))
lemma two : 0 ≤ av (fun ω => W J J' h h' ω * f ω) ↔ 0 ≤ G J h fun σ => G J' h' fun τ => f fun x => (σ x, τ x) := by
  simp only [G, tilt_E, ← mul_div_assoc, divc]; rw [div_div, le_div_iff₀ pos, ← av_equiv (Equiv.arrowProdEquivProdArrow ..).symm]
  simp [W, exp_add, unif_E, Fintype.sum_prod_type, mul_assoc, ← mul_sum, ← mul_div_assoc, ← sum_div, div_div, Equiv.arrowProdEquivProdArrow]
lemma Mu.gin (k : Mu f) (a : ∀ e, |J' e| ≤ J e) (b : |h'| ≤ h) : 0 ≤ G J h fun σ => G J' h' fun τ => f fun x => (σ x, τ x) := by
  have e {a b : ℝ} (p : |b| ≤ a) (u : (X → Bool) → ℝ) (s : ∀ σ, u σ ^ 2 = 1) (h : Mu fun ω => (u (ω · |>.1) + u (ω · |>.2)) / 2)
      (k : Mu fun ω => (u (ω · |>.1) - u (ω · |>.2)) / 2) : Mu fun ω => exp (a * u (ω · |>.1) + b * u (ω · |>.2)) :=
    (((const zero_le_one).add (h.ex (c := a + b) (by grind))).mul ((const zero_le_one).add (k.ex (c := a - b) (by grind)))).cg fun ω => by
      --> b✝ : |h'| ≤ h✝;  a b : ℝ;  p : |b| ≤ a;  u : (X → Bool) → ℝ;  s : ∀ (σ : X → Bool), u σ ^ 2 = 1
      --> h : Mu fun ω => ((u fun x => (ω x).1) + u fun x => (ω x).2) / 2
      --> k : Mu fun ω => ((u fun x => (ω x).1) - u fun x => (ω x).2) / 2;  ω : D X
      --> ⊢ rexp ((a * u fun x => (ω x).1) + b * u fun x => (ω x).2) = (1 + ((u fun x => (ω x).1) + u fun x => (ω x).2) / 2 * (sinh (a + b) + (cosh (a + b) - 1) * (((u fun x => (ω x).1) + u fun x => (ω x).2) / 2))) * (1 + ((u fun x => (ω x).1) - u fun x => (ω x).2) / 2 * (sinh (a - b) + (cosh (a - b) - 1) * (((u fun x => (ω x).1) - u fun x => (ω x).2) / 2)))
      rw [← exp3, ← exp3, ← exp_add]; congr 1; ring; /-> ⊢ (((u fun x => (ω x).1) - u fun x => (ω x).2) / 2) ^ 3 = ((u fun x => (ω x).1) - u fun x => (ω x).2) / 2 -/ all_goals grind
  exact two.1 ((((prod fun x => e (a x) (fun σ => sg (σ x.1) * sg (σ x.2)) (by simp [mul_pow])
    ((((t x.1).mul (t x.2)).add ((d x.1).mul (d x.2))).cg (by grind [tt, dd])) ((((t x.1).mul (d x.2)).add ((d x.1).mul (t x.2))).cg (by grind [tt, dd]))).mul
    (prod fun x => e b (fun σ => sg (σ x)) (by simp) (t x) (d x))).cg (by simp [W, H, ← exp_sum, ← exp_add, sum_add_distrib, add_add_add_comm])).mul k).nn
lemma cluster (p : 0 ≤ J) (F : (X → ℝ) → ℝ) (a b : X) (k : ∀ J', 0 ≤ J' → J' ≤ J → ∀ K : Finset X, 0 ≤ av fun ω => W J' J' h h ω * F fun x => if x ∈ K then 0 else tt x ω) :
    0 ≤ av fun ω => W J J h h ω * (dd a ω * dd b ω * F (tt · ω)) := by
  let I (s : Finset _) e := if e ∈ s then J e else 0
  suffices ∀ s (K : Finset X) P, Mu P → (∀ ω, ∀ x ∈ K, P ω * tt x ω = 0) → (∀ ω ω', (∀ x ∈ K, ω x = ω' x) → P ω = P ω') →
      0 ≤ av fun ω => W (I s) (I s) h h ω * (P ω * F (tt · ω)) by
    --> this : ∀ (s : Finset (X × X)) (K : Finset X) (P : D X → ℝ), Mu P → (∀ (ω : D X), ∀ x ∈ K, P ω * tt x ω = 0) → (∀ (ω ω' : D X), (∀ x ∈ K, ω x = ω' x) → P ω = P ω') → 0 ≤ ↑(unif (D X)) fun ω => W (I s) (I s) h h ω * (P ω * F fun x => tt x ω)
    simpa [I] using this univ {a, b} _ ((Mu.d a).mul (.d b)) (by grind [cub]) (by simp +contextual [dd])
  intro s; induction' s using Finset.strongInduction with s ih; intro K P m z c
  --> s : Finset (X × X)
  --> ih : ∀ t ⊂ s, ∀ (K : Finset X) (P : D X → ℝ), Mu P → (∀ (ω : D X), ∀ x ∈ K, P ω * tt x ω = 0) → (∀ (ω ω' : D X), (∀ x ∈ K, ω x = ω' x) → P ω = P ω') → 0 ≤ ↑(unif (D X)) fun ω => W (I t) (I t) h h ω * (P ω * F fun x => tt x ω)
  --> K : Finset X;  P : D X → ℝ;  m : Mu P;  z : ∀ (ω : D X), ∀ x ∈ K, P ω * tt x ω = 0
  --> c : ∀ (ω ω' : D X), (∀ x ∈ K, ω x = ω' x) → P ω = P ω'
  by_cases! t : ∃ e ∈ s, e.1 ∈ K ∨ e.2 ∈ K
  --> t : ∃ e ∈ s, e.1 ∈ K ∨ e.2 ∈ K
  · obtain ⟨e, i, t⟩ := t; have ih := ih _ (erase_ssubset i)
    --> e : X × X;  i : e ∈ s;  t : e.1 ∈ K ∨ e.2 ∈ K
    --> ih : ∀ (K : Finset X) (P : D X → ℝ), Mu P → … → … → 0 ≤ ↑(unif (D X)) fun ω => W (I (s.erase e)) (I (s.erase e)) h h ω * (P ω * F fun x => tt x ω)
    refine (add_nonneg (ih K P m z c) (ih (K ∪ {e.1, e.2}) _ (m.mul (((Mu.d e.1).mul (.d e.2)).ex (mul_nonneg zero_le_two (p e))))
      (fun ω x => by have := z ω x; have := (cub x ω).2.2; simp at *; grind only) fun ω ω' h => by simp [c ω ω' (by grind), dd, h])).trans_eq ?_
    --> ⊢ ((↑(unif (D X)) fun ω => W (I (s.erase e)) (I (s.erase e)) h h ω * (P ω * F fun x => tt x ω)) + ↑(unif (D X)) fun ω => W (I (s.erase e)) (I (s.erase e)) h h ω * (P ω * (dd e.1 ω * dd e.2 ω * (sinh (2 * J e) + (cosh (2 * J e) - 1) * (dd e.1 ω * dd e.2 ω))) * F fun x => tt x ω)) = …
    rw [← Pr.add]; refine cg _ fun ω => ?_; by_cases o : P ω = 0; /-> ω : D X;  o : P ω = 0  ⊢ W (I (s.erase e)) (I (s.erase e)) h h ω * (P ω * F fun x => tt x ω) + W (I (s.erase e)) (I (s.erase e)) h h ω * (P ω * (dd e.1 ω * dd e.2 ω * (sinh (2 * J e) + (cosh (2 * J e) - 1) * (dd e.1 ω * dd e.2 ω))) * F fun x => tt x ω) = W (I s) (I s) h h ω * (P ω * F fun x => tt x ω) -/ simp [o]
    --> ω : D X;  o : ¬P ω = 0
    --> ⊢ W (I (s.erase e)) (I (s.erase e)) h h ω * (P ω * F fun x => tt x ω) + W (I (s.erase e)) (I (s.erase e)) h h ω * (P ω * (dd e.1 ω * dd e.2 ω * (sinh (2 * J e) + (cosh (2 * J e) - 1) * (dd e.1 ω * dd e.2 ω))) * F fun x => tt x ω) = W (I s) (I s) h h ω * (P ω * F fun x => tt x ω)
    have : W (I s) (I s) h h ω = W (I (s.erase e)) (I (s.erase e)) h h ω * exp (2 * J e * (dd e.1 ω * dd e.2 ω)) := by
      have : tt e.1 ω * tt e.2 ω = 0 := by grind
      simp only [W, ← exp_add, H, I, ite_mul, zero_mul, sum_ite_mem, univ_inter, sum_erase_eq_sub i, tt, dd] at this ⊢; congr 1; /-> this : (sg (ω e.1).1 + sg (ω e.1).2) / 2 * ((sg (ω e.2).1 + sg (ω e.2).2) / 2) = 0  ⊢ (long) -/ linear_combination 2 * J e * this
    rw [this, exp3 (by simp [mul_pow, cub])]; /-> ⊢ … = W (I (s.erase e)) (I (s.erase e)) h h ω * (1 + dd e.1 ω * dd e.2 ω * (sinh (2 * J e) + (cosh (2 * J e) - 1) * (dd e.1 ω * dd e.2 ω))) * (P ω * F fun x => tt x ω) -/ ring
  --> t : ∀ e ∈ s, e.1 ∉ K ∧ e.2 ∉ K
  have k := k (I s) (fun e => ite_nonneg (p e) le_rfl) (fun e => by have := p e; simp at this; grind) K
  --> k : 0 ≤ ↑(unif (D X)) fun ω => W (I s) (I s) h h ω * F fun x => if x ∈ K then 0 else tt x ω
  let Q (ω : D X) := W (I s) (I s) h h (fun x => if x ∈ K then (true, false) else ω x) * F fun x => if x ∈ K then 0 else tt x ω
  have fac (P : D X → ℝ) (c : ∀ ω ω', (∀ x ∈ K, ω x = ω' x) → P ω = P ω') : av (fun ω => P ω * Q ω) = av P * av Q := by
    rw [mulE, ← av_mix (fun a b x => if x ∈ K then a x else b x) (by grind)]; congr! 5; exact c _ _ (by grind); /-> x✝¹ x✝ : D X  ⊢ (Q fun x => if x ∈ K then x✝¹ x else x✝ x) = Q x✝ -/ simp +contextual [Q, tt]
  have e ω : W (I s) (I s) h h ω = exp (∑ x ∈ K, 2 * h * tt x ω) * W (I s) (I s) h h fun x => if x ∈ K then (true, false) else ω x := by
    rw [← Fintype.sum_ite_mem]; simp only [W, H, ← exp_add, add_add_add_comm (∑ _ : _ × _, _) (∑ _ : X, _), add_left_comm (∑ _ : X, _), ← sum_add_distrib, I, tt]
    congr! 3 with e; grind; split_ifs <;> simp; /-> a✝ : x✝ ∈ univ;  h✝ : x✝ ∈ K  ⊢ h * sg (ω x✝).1 + h * sg (ω x✝).2 = 2 * h * ((sg (ω x✝).1 + sg (ω x✝).2) / 2) -/ ring
  rw [funext e] at k; simp only [mul_assoc (exp _)] at k; rw [fac (fun ω => exp (∑ x ∈ K, 2 * h * tt x ω)) (by simp +contextual [tt])] at k
  --> k : 0 ≤ (↑(unif (D X)) fun ω => rexp (∑ x ∈ K, 2 * h * tt x ω)) * ↑(unif (D X)) Q
  refine (mul_nonneg m.nn (nonneg_of_mul_nonneg_right k pos)).trans_eq ((fac P c).symm.trans (cg _ fun ω => ?_))
  --> ω : D X  ⊢ P ω * Q ω = W (I s) (I s) h h ω * (P ω * F fun x => tt x ω)
  by_cases o : P ω = 0; /-> o : P ω = 0 -/ simp [o]
  --> o : ¬P ω = 0
  rw [e, sum_eq_zero (by grind), show (tt · ω) = fun x => if x ∈ K then 0 else tt x ω by grind]; simp [Q]; /-> ⊢ P ω * ((W (I s) (I s) h h fun x => if x ∈ K then (true, false) else ω x) * F fun x => if x ∈ K then 0 else tt x ω) = (W (I s) (I s) h h fun x => if x ∈ K then (true, false) else ω x) * (P ω * F fun x => if x ∈ K then 0 else tt x ω) -/ ring
def m (J : X × X → ℝ) (h : ℝ) (x : X) := G J h fun σ => sg (σ x)
lemma m_le (a : ∀ e, |J' e| ≤ J e) (b : |h'| ≤ h) (x) : |m J' h' x| ≤ m J h x := by
  have := (Mu.t x).gin a b; have := (Mu.d x).gin a b; simp only [tt, dd, m, divc, Pr.add, Pr.sub, const] at *; /-> this✝ : 0 ≤ ((↑(G J h) fun x_1 => sg (x_1 x)) + ↑(G J' h') fun x_1 => sg (x_1 x)) / 2;  this : 0 ≤ ((↑(G J h) fun x_1 => sg (x_1 x)) - ↑(G J' h') fun x_1 => sg (x_1 x)) / 2  ⊢ |↑(G J' h') fun σ => sg (σ x)| ≤ ↑(G J h) fun σ => sg (σ x) -/ grind
lemma gks (p : 0 ≤ J) (q : 0 ≤ h) (x y) : m J h x * m J h y ≤ G J h fun σ => sg (σ x) * sg (σ y) := by
  have := ((Mu.d x).mul (.d y)).gin (fun e => (abs_of_nonneg (p e)).le) (abs_of_nonneg q).le
  --> this : 0 ≤ ↑(G J h) fun σ => ↑(G J h) fun τ => (dd x fun x => (σ x, τ x)) * dd y fun x => (σ x, τ x)
  simp [dd, m, div_mul_div_comm, mul_sub, sub_mul] at *; /-> this : 0 ≤ (((↑(G J h) fun x_1 => sg (x_1 x) * sg (x_1 y)) - (↑(G J h) fun x_1 => sg (x_1 x)) * ↑(G J h) fun x => sg (x y)) - (((↑(G J h) fun x_1 => sg (x_1 x)) * ↑(G J h) fun x => sg (x y)) - ↑(G J h) fun x_1 => sg (x_1 x) * sg (x_1 y))) / (2 * 2)  ⊢ ((↑(G J h) fun σ => sg (σ x)) * ↑(G J h) fun σ => sg (σ y)) ≤ ↑(G J h) fun σ => sg (σ x) * sg (σ y) -/ linarith
lemma two_le (a : ∀ e, |J' e| ≤ J e) (b : |h'| ≤ h) (x y) : G J' h' (fun σ => sg (σ x) * sg (σ y)) ≤ G J h fun σ => sg (σ x) * sg (σ y) := by
  have g := (((Mu.t x).mul (.d y)).add ((Mu.d x).mul (.t y))).gin a b
  --> g : 0 ≤ ↑(G J h) fun σ => ↑(G J' h') fun τ => ((tt x fun x => (σ x, τ x)) * dd y fun x => (σ x, τ x)) + (dd x fun x => (σ x, τ x)) * tt y fun x => (σ x, τ x)
  simp only [Is.tt, Is.dd, show ∀ a b c d : ℝ, (a + b) / 2 * ((c - d) / 2) + (a - b) / 2 * ((c + d) / 2) = (a * c - b * d) / 2 by grind] at g; simp at g; /-> g : 0 ≤ ((↑(G J h) fun x_1 => sg (x_1 x) * sg (x_1 y)) - ↑(G J' h') fun x_1 => sg (x_1 x) * sg (x_1 y)) / 2 -/ linarith
lemma ghs (p : 0 ≤ J) (q : 0 ≤ h) (a b c d : X) (A B C : ℝ)
    (k : ∀ x y z, 0 ≤ x → x ≤ m J h c → 0 ≤ y → y ≤ m J h d → x * y ≤ z → 2 * z ≤ G J h (fun σ => sg (σ c) * sg (σ d)) + x * y → 0 ≤ A + B * (x - m J h c) + C * (z - x * y + (m J h c - x) * (m J h d - y))) :
    let s x (σ : X → Bool) := sg (σ x) - m J h x; let K x y := G J h fun σ => s x σ * s y σ
    0 ≤ 4 * A * K a b + 2 * B * G J h (fun σ => s a σ * s b σ * s c σ) +
      C * (G J h (fun σ => s a σ * s b σ * (s c σ * s d σ)) + K a b * K c d - K a c * K b d - K a d * K b c) := by
  intro s K; have := gks p q c d; have := mul_nonneg (ann (m_le (fun e => (abs_of_nonneg (p e)).le) (abs_of_nonneg q).le c)) (ann (m_le (fun e => (abs_of_nonneg (p e)).le) (abs_of_nonneg q).le d))
  --> s : X → (X → Bool) → ℝ;  K : X → X → ℝ
  --> this✝ : m J h c * m J h d ≤ ↑(G J h) fun σ => sg (σ c) * sg (σ d);  this : 0 ≤ m J h c * m J h d
  --> ⊢ 0 ≤ (4 * A * K a b + 2 * B * ↑(G J h) fun σ => s a σ * s b σ * s c σ) + C * ((↑(G J h) fun σ => s a σ * s b σ * (s c σ * s d σ)) + K a b * K c d - K a c * K b d - K a d * K b c)
  have := two.1 <| cluster (h := h) p (fun t => A + B * (t c - m J h c) + C * ((t c - m J h c) * (t d - m J h d))) a b fun J' p l K => two.2 <| by
    --> J' : X × X → ℝ;  p : 0 ≤ J';  l : J' ≤ J;  K : Finset X
    --> ⊢ 0 ≤ ↑(G J' h) fun σ => ↑(G J' h) fun τ => A + B * ((fun x => if x ∈ K then 0 else tt x fun x => (σ x, τ x)) c - m J h c) + C * (((fun x => if x ∈ K then 0 else tt x fun x => (σ x, τ x)) c - m J h c) * ((fun x => if x ∈ K then 0 else tt x fun x => (σ x, τ x)) d - m J h d))
    have u {J} (l : J' ≤ J) x := abs_le.1 (m_le (fun e => (abs_of_nonneg (p e)).trans_le (l e)) (abs_of_nonneg q).le x)
    --> u : ∀ {J : X × X → ℝ}, J' ≤ J → ∀ (x : X), -m J h x ≤ m J' h x ∧ m J' h x ≤ m J h x
    have := u l c; have := u l d; have := u le_rfl c; have := u le_rfl d; have := gks p q c d
    --> this✝³ : -m J h c ≤ m J' h c ∧ m J' h c ≤ m J h c;  this✝² : -m J h d ≤ m J' h d ∧ m J' h d ≤ m J h d
    --> this✝¹ : -m J' h c ≤ m J' h c ∧ m J' h c ≤ m J' h c
    --> this✝ : -m J' h d ≤ m J' h d ∧ m J' h d ≤ m J' h d
    --> this : m J' h c * m J' h d ≤ ↑(G J' h) fun σ => sg (σ c) * sg (σ d)
    have := two_le (fun e => (abs_of_nonneg (p e)).trans_le (l e)) (abs_of_nonneg q).le c d
    --> this : (↑(G J' h) fun σ => sg (σ c) * sg (σ d)) ≤ ↑(G J h) fun σ => sg (σ c) * sg (σ d)
    refine (k (if c ∈ K then 0 else m J' h c) (if d ∈ K then 0 else m J' h d) (if c ∈ K ∨ d ∈ K then 0 else (G J' h (fun σ => sg (σ c) * sg (σ d)) + m J' h c * m J' h d) / 2)
      ?_ ?_ ?_ ?_ ?_ ?_).trans_eq (by by_cases i : c ∈ K <;> by_cases j : d ∈ K <;> simp [i, j, tt, m, mul_sub, sub_mul, div_mul_div_comm, mul_add, add_mul] <;> ring) <;> clear k u <;> by_cases i : c ∈ K <;> by_cases j : d ∈ K <;> simp [i, j] <;> linarith
  --> this : 0 ≤ ↑(G J h) fun σ => ↑(G J h) fun τ => ((dd a fun x => (σ x, τ x)) * dd b fun x => (σ x, τ x)) * (A + B * ((fun x => tt x fun x => (σ x, τ x)) c - m J h c) + C * (((fun x => tt x fun x => (σ x, τ x)) c - m J h c) * ((fun x => tt x fun x => (σ x, τ x)) d - m J h d)))
  have z x : G J h (s x) = 0 := by simp [s, m]
  let F σ τ := 4 * A * (s a σ * s b σ - s a σ * s b τ) + 2 * B * (s a σ * s b σ * s c σ + s a σ * s b σ * s c τ - s a σ * s c σ * s b τ - s b σ * s c σ * s a τ) +
    C * (s a σ * s b σ * (s c σ * s d σ) + s a σ * s b σ * (s c τ * s d τ) - s a σ * s c σ * (s b τ * s d τ) - s a σ * s d σ * (s b τ * s c τ) +
      s a σ * s b σ * s c σ * s d τ + s a σ * s b σ * s d σ * s c τ - s a σ * s c σ * s d σ * s b τ - s b σ * s c σ * s d σ * s a τ)
  have : 0 ≤ G J h fun σ => G J h fun τ => (F σ τ + F τ σ) / 16 := this.trans_eq (cg _ fun _ => cg _ fun _ => by simp only [F, s, tt, dd]; /-> x✝¹ x✝ : X → Bool  ⊢ (long) -/ ring)
  simp only [F, K, divc, Pr.add, Pr.sub, cmul, mulc, const, z] at this ⊢; /-> ⊢ 0 ≤ ((4 * A * ↑(G J h) fun σ => s a σ * s b σ) + …) + C * (((… + (↑(G J h) fun σ => s a σ * s b σ) * ↑(G J h) fun σ => s c σ * s d σ) - (↑(G J h) fun σ => s a σ * s c σ) * ↑(G J h) fun σ => s b σ * s d σ) - (↑(G J h) fun σ => s a σ * s d σ) * ↑(G J h) fun σ => s b σ * s c σ) -/ linarith
end Is
variable [Ch] {Λ Λ' : T → ℝ} {h h' : ℝ}
def Jm (Λ : T → ℝ) (e : T × T) := (if e.1 + 1 = e.2 then -log ε / 2 else 0) + ε ^ 2 / 2 * Λ (e.1 - e.2)
lemma Jm_nn (p : 0 ≤ Λ) : 0 ≤ Jm Λ := fun _ =>
  add_nonneg (ite_nonneg (by linarith [log_nonpos hε.le (by linarith [Ch.hε1])]) le_rfl) (mul_nonneg pos (p _))
lemma av_T (f : T → ℝ) : av f = ε / β * ∑ t, f t := by have := ms_eq f; have := hβ; unfold ms at *; /-> this✝ : β * ↑(unif T) f = ε * ∑ t, f t;  this : 0 < β -/ grind
lemma imp_G : imp Λ h = Is.G (Jm Λ) (ε * h) := by
  have e s : en Λ h s = log ε / 2 * (2 * Ch.L + 1) + Is.H (Jm Λ) (ε * h) s := by
    simp [en, en0, qf, Is.H, Jm, av_T, add_mul, sum_add_distrib, Fintype.sum_prod_type, mul_assoc, ← mul_sum]; have := hβ; field_simp; /-> this : 0 < β  ⊢ log ε * (2 * ↑Ch.L + 1 - ∑ x, sg (s x) * sg (s (x + 1))) + ε ^ 2 * ∑ x, ∑ x_1, Λ (x - x_1) * sg (s x) * sg (s x_1) + 2 * ε * h * ∑ t, sg (s t) = log ε * (2 * ↑Ch.L + 1) + (-(log ε * ∑ x, sg (s x) * sg (s (x + 1))) + ε ^ 2 * ∑ x, ∑ x_1, Λ (x - x_1) * sg (s x) * sg (s x_1) + 2 * ε * h * ∑ t, sg (s t)) -/ ring
  ext; /-> f✝ : P → ℝ  ⊢ ↑(imp Λ h) f✝ = ↑(Is.G (Jm Λ) (ε * h)) f✝ -/ simp [imp, Is.G, tilt_E, e, exp_add, mul_assoc, mul_div_mul_left]
lemma m_G (t) : Is.m (Jm Λ) (ε * h) t = mg Λ h := by simp [Is.m, ← imp_G]
lemma mg_gks (p : 0 ≤ Λ') (l : Λ' ≤ Λ) (k : |h'| ≤ h) : |mg Λ' h'| ≤ mg Λ h := by
  simp only [← m_G 0]; /-> ⊢ |Is.m (Jm Λ') (ε * h') 0| ≤ Is.m (Jm Λ) (ε * h) 0 -/ exact Is.m_le (fun e => (abs_of_nonneg (Jm_nn p e)).trans_le (by unfold Jm; grw [l _])) (amul (abs_of_pos hε).le k) 0
lemma mg_nn (p : 0 ≤ Λ) (k : 0 ≤ h) : 0 ≤ mg Λ h := ann (mg_gks p le_rfl (abs_of_nonneg k).le)
lemma Cv_nn (p : 0 ≤ Λ) (k : 0 ≤ h) (t) : 0 ≤ Cv Λ h t := by
  simpa [m_G, ← imp_G, sq] using Is.gks (Jm_nn p) (mul_nonneg hε.le k) t 0
def fs (Λ : T → ℝ) (h : ℝ) (s : P) (t) := sg (s t) - mg Λ h
@[simp] lemma fs_2 (t u) : imp Λ h (fun s => fs Λ h s t * fs Λ h s u) = Cv Λ h (t - u) := by simp [fs, mul_sub, sub_mul, sq]
lemma ghs (p : 0 ≤ Λ) (k : 0 ≤ h) (a b c d : T) :
    imp Λ h (fun s => fs Λ h s a * fs Λ h s b * fs Λ h s c) ∈ Set.Icc (-2 * mg Λ h * Cv Λ h (a - c)) 0 ∧
    (imp Λ h).cov (fun s => fs Λ h s a * fs Λ h s b) (fun s => fs Λ h s c * fs Λ h s d) ∈ Set.Icc 0 (3 * (Cv Λ h (a - c) + Cv Λ h (a - d))) := by
  have g := Is.ghs (Jm_nn p) (mul_nonneg hε.le k) a
  simp only [m_G, ← imp_G, ← fs.eq_1, fs_2] at g
  have m1 := le_of_abs_le (@mg_bd _ Λ h)
  --> m1 : mg Λ h ≤ 1
  have g1 := g c b b 0 (-1) 0 (by intros; linarith); have g2 := g c b b (mg Λ h) 1 0 (by intros; linarith)
  --> g1 : 0 ≤ (4 * 0 * Cv Λ h (a - c) + 2 * -1 * ↑(imp Λ h) fun σ => fs Λ h σ a * fs Λ h σ c * fs Λ h σ b) + 0 * ((↑(imp Λ h) fun σ => fs Λ h σ a * fs Λ h σ c * (fs Λ h σ b * fs Λ h σ b)) + Cv Λ h (a - c) * Cv Λ h (b - b) - Cv Λ h (a - b) * Cv Λ h (c - b) - Cv Λ h (a - b) * Cv Λ h (c - b))
  --> g2 : 0 ≤ (4 * mg Λ h * Cv Λ h (a - c) + 2 * 1 * ↑(imp Λ h) fun σ => fs Λ h σ a * fs Λ h σ c * fs Λ h σ b) + 0 * ((↑(imp Λ h) fun σ => fs Λ h σ a * fs Λ h σ c * (fs Λ h σ b * fs Λ h σ b)) + Cv Λ h (a - c) * Cv Λ h (b - b) - Cv Λ h (a - b) * Cv Λ h (c - b) - Cv Λ h (a - b) * Cv Λ h (c - b))
  have g3 c d := g c b d 0 0 1 (by intros; nlinarith)
  --> g3 : ∀ (c d : T), 0 ≤ (4 * 0 * Cv Λ h (a - c) + 2 * 0 * ↑(imp Λ h) fun σ => fs Λ h σ a * fs Λ h σ c * fs Λ h σ b) + 1 * ((↑(imp Λ h) fun σ => fs Λ h σ a * fs Λ h σ c * (fs Λ h σ b * fs Λ h σ d)) + Cv Λ h (a - c) * Cv Λ h (b - d) - Cv Λ h (a - b) * Cv Λ h (c - d) - Cv Λ h (a - d) * Cv Λ h (c - b))
  have g4 c d := g c b d (3 / 2) 0 (-1) (by intros; have := le_of_abs_le ((imp Λ h).bd fun σ => amul (@sg_le (σ b)) (@sg_le (σ d))); nlinarith)
  --> g4 : ∀ (c d : T), 0 ≤ (4 * (3 / 2) * Cv Λ h (a - c) + 2 * 0 * ↑(imp Λ h) fun σ => fs Λ h σ a * fs Λ h σ c * fs Λ h σ b) + -1 * ((↑(imp Λ h) fun σ => fs Λ h σ a * fs Λ h σ c * (fs Λ h σ b * fs Λ h σ d)) + Cv Λ h (a - c) * Cv Λ h (b - d) - Cv Λ h (a - b) * Cv Λ h (c - d) - Cv Λ h (a - d) * Cv Λ h (c - b))
  have g3 := add_le_add (g3 c d) (g3 d c); have g4 := add_le_add (g4 c d) (g4 d c)
  --> g3 : 0 + 0 ≤ … + ((4 * 0 * Cv Λ h (a - d) + 2 * 0 * ↑(imp Λ h) fun σ => fs Λ h σ a * fs Λ h σ d * fs Λ h σ b) + 1 * ((↑(imp Λ h) fun σ => fs Λ h σ a * fs Λ h σ d * (fs Λ h σ b * fs Λ h σ c)) + Cv Λ h (a - d) * Cv Λ h (b - c) - Cv Λ h (a - b) * Cv Λ h (d - c) - Cv Λ h (a - c) * Cv Λ h (d - b)))
  --> g4 : 0 + 0 ≤ … + ((4 * (3 / 2) * Cv Λ h (a - d) + 2 * 0 * ↑(imp Λ h) fun σ => fs Λ h σ a * fs Λ h σ d * fs Λ h σ b) + -1 * ((↑(imp Λ h) fun σ => fs Λ h σ a * fs Λ h σ d * (fs Λ h σ b * fs Λ h σ c)) + Cv Λ h (a - d) * Cv Λ h (b - c) - Cv Λ h (a - b) * Cv Λ h (d - c) - Cv Λ h (a - c) * Cv Λ h (d - b)))
  have e (t) : Cv Λ h (b - t) = Cv Λ h (t - b) := by rw [← Cv_neg, neg_sub]
  simp only [cov, fs_2]; rw [e c, e d, ← neg_sub c d, Cv_neg] at g3 g4
  --> g3 : 0 + 0 ≤ … + 1 * (… + Cv Λ h (a - c) * Cv Λ h (d - b) - Cv Λ h (a - b) * Cv Λ h (c - d) - Cv Λ h (a - d) * Cv Λ h (c - b)) + (… + 1 * (… + Cv Λ h (a - d) * Cv Λ h (c - b) - Cv Λ h (a - b) * Cv Λ h (c - d) - Cv Λ h (a - c) * Cv Λ h (d - b)))
  --> g4 : 0 + 0 ≤ … + -1 * (… + Cv Λ h (a - c) * Cv Λ h (d - b) - Cv Λ h (a - b) * Cv Λ h (c - d) - Cv Λ h (a - d) * Cv Λ h (c - b)) + (… + -1 * (… + Cv Λ h (a - d) * Cv Λ h (c - b) - Cv Λ h (a - b) * Cv Λ h (c - d) - Cv Λ h (a - c) * Cv Λ h (d - b)))
  --> ⊢ … ∧ (↑(imp Λ h) fun x => fs Λ h x a * fs Λ h x b * (fs Λ h x c * fs Λ h x d)) - Cv Λ h (a - b) * Cv Λ h (c - d) ∈ …
  simp only [mul_comm, mul_left_comm, mul_assoc] at g1 g2 g3 g4 ⊢; exact ⟨⟨lin, lin⟩, lin, lin⟩
lemma imp_neg (Λ : T → ℝ) (h) : mg Λ (-h) = -mg Λ h ∧ Cv Λ (-h) = Cv Λ h ∧ e0 Λ (-h) = e0 Λ h := by
  have e (f : P → ℝ) : av (fun s => exp (en Λ (-h) s) * f s) = av fun s => exp (en Λ h s) * f (!s ·) := by
    rw [← av_equiv (Function.Involutive.toPerm (fun (s : P) t => !s t) fun _ => by simp)]; /-> ⊢ (↑(unif P) fun a => rexp (en Λ (-h) ((Function.Involutive.toPerm (fun s t => !s t) ⋯) a)) * f ((Function.Involutive.toPerm (fun s t => !s t) ⋯) a)) = … -/ simp [en, en0, qf]
  have e' := e 1; simp at e'
  --> e' : (↑(unif P) fun s => rexp (en Λ (-h) s)) = ↑(unif P) fun s => rexp (en Λ h s)
  simp [mg, Cv, e0, imp, lme, tilt_E, e, e', neg_div, funext_iff]
@[simp] lemma mg_zero : mg Λ 0 = 0 := by have := (imp_neg Λ 0).1; simp at this; /-> this : mg Λ 0 = -mg Λ 0 -/ linarith
instance : Fact (1 < 2 * Ch.L + 1) := ⟨by have := Ch.hL; /-> this : 1 ≤ Ch.L  ⊢ 1 < 2 * Ch.L + 1 -/ omega⟩
lemma Cv_one (p : 0 ≤ Λ) (k : 0 ≤ h) : 1 - ε ≤ (1 + ε) * (Cv Λ h 1 + mg Λ h ^ 2) := by
  have e := hε; have e1 := Ch.hε1
  --> e : 0 < ε;  e1 : ε ≤ 1 / 1000
  let J (e : T × T) := if e = (0, 1) then -log ε / 2 else 0
  have l := log_nonpos e.le lin
  --> l : log ε ≤ 0
  have z : Is.G J 0 (fun s => (1 + ε) * (sg (s 0) * sg (s 1)) - (1 - ε)) = 0 := div_eq_zero_iff.2 <| .inl <| av_odd 0 fun s => by
    --> s : T → Bool
    --> ⊢ (fun x => rexp (Is.H J 0 x)) (flp 0 s) * (fun s => (1 + ε) * (sg (s 0) * sg (s 1)) - (1 - ε)) (flp 0 s) = -((fun x => rexp (Is.H J 0 x)) s * (fun s => (1 + ε) * (sg (s 0) * sg (s 1)) - (1 - ε)) s)
    have : exp (log ε / 2) ^ 2 = ε := by rw [sq, ← exp_add, add_halves, exp_log e]
    simp [Is.H, J, flp]; /-> ⊢ rexp (-(-log ε / 2 * (sg (s 0) * sg (s 1)))) * (-((1 + ε) * (sg (s 0) * sg (s 1))) - (1 - ε)) = -(rexp (-log ε / 2 * (sg (s 0) * sg (s 1))) * ((1 + ε) * (sg (s 0) * sg (s 1)) - (1 - ε))) -/ cases s 0 <;> cases s 1 <;> simp [neg_div, exp_neg] <;> grind
  have g := Is.two_le (J := Jm Λ) (J' := J) (fun x => by have := mul_nonneg (a := ε ^ 2 / 2) pos (p (x.1 - x.2)); unfold J Jm; by_cases q : x = (0, 1); rw [if_pos q, if_pos (by simp [q]), abs_of_nonneg lin]; linarith; rw [if_neg q, abs_zero]; split_ifs <;> linarith) (abs_zero.trans_le (mul_nonneg e.le k)) 0 1
  --> g : (↑(Is.G J 0) fun σ => sg (σ 0) * sg (σ 1)) ≤ ↑(Is.G (Jm Λ) (ε * h)) fun σ => sg (σ 0) * sg (σ 1)
  rw [← imp_G] at g; simp at g z; /-> g : (↑(Is.G J 0) fun σ => sg (σ 0) * sg (σ 1)) ≤ Cv Λ h 1 + mg Λ h ^ 2;  z : ((1 + ε) * ↑(Is.G J 0) fun x => sg (x 0) * sg (x 1)) - (1 - ε) = 0 -/ linear_combination (1 + ε) * g - z
lemma Cv_free (t) : 2 * (1 + ε ^ 2) * Cv 0 0 t - (1 - ε ^ 2) * (Cv 0 0 (t - 1) + Cv 0 0 (t + 1)) ≤ if t = 0 then 4 * ε else 0 := by
  have e := hε; have e1 := Ch.hε1
  --> e : 0 < ε;  e1 : ε ≤ 1 / 1000
  have k t : imp 0 0 (fun s => sg (s 0) * (2 * (1 + ε ^ 2) * sg (s t) - (1 - ε ^ 2) * (sg (s (t - 1)) + sg (s (t + 1))))) ≤ if t = 0 then 4 * ε else 0 := by
    split_ifs with o
    --> o : t = 0
    --> ⊢ (↑(imp 0 0) fun s => sg (s 0) * (2 * (1 + ε ^ 2) * sg (s t) - (1 - ε ^ 2) * (sg (s (t - 1)) + sg (s (t + 1))))) ≤ 4 * ε
    · have g := Cv_one le_rfl le_rfl; simp [o, mul_sub, mul_add, mul_left_comm (sg _)] at g ⊢; have : 0 ≤ 1 - ε := lin
      --> g : 1 ≤ (1 + ε) * Cv 0 0 1 + ε
      --> ⊢ 2 + 2 * ε ^ 2 ≤ 4 * ε + ((1 - ε ^ 2) * Cv 0 0 1 + (1 - ε ^ 2) * Cv 0 0 1)
      linear_combination 2 * (1 - ε) * g
    --> o : ¬t = 0
    --> ⊢ (↑(imp 0 0) fun s => sg (s 0) * (2 * (1 + ε ^ 2) * sg (s t) - (1 - ε ^ 2) * (sg (s (t - 1)) + sg (s (t + 1))))) ≤ 0
    refine (div_eq_zero_iff.2 <| .inl <| av_odd t fun s => ?_).le
    --> s : T → Bool
    --> ⊢ (fun x => rexp (en 0 0 x)) (flp t s) * (fun s => …) (flp t s) = -((fun x => rexp (en 0 0 x)) s * (fun s => sg (s 0) * (2 * (1 + ε ^ 2) * sg (s t) - (1 - ε ^ 2) * (sg (s (t - 1)) + sg (s (t + 1))))) s)
    have : en0 (flp t s) - en0 s = log ε * (sg (s t) * (sg (s (t - 1)) + sg (s (t + 1)))) := by
      rw [en0, en0, ← mul_sub, ← sum_sub_distrib, Fintype.sum_eq_add (t - 1) t (by simp) (by simp +contextual [flp, eq_sub_iff_add_eq])]; simp [flp]; /-> ⊢ log ε / 2 * (sg (s (t - 1)) * sg (s t) + sg (s (t - 1)) * sg (s t) + (sg (s t) * sg (s (t + 1)) + sg (s t) * sg (s (t + 1)))) = … -/ ring
    simp [en, qf, eq_add_of_sub_eq this]; simp [flp, Ne.symm o]
    --> ⊢ rexp (log ε * (sg (s t) * (sg (s (t - 1)) + sg (s (t + 1)))) + en0 s) * (sg (s 0) * (-(2 * (1 + ε ^ 2) * sg (s t)) - …)) = -(rexp (en0 s) * (sg (s 0) * …))
    cases s t <;> cases s (t - 1) <;> cases s (t + 1) <;> simp [mul_add, exp_add, exp_neg, exp_log e] <;> field_simp <;> ring
  simpa [mul_sub, mul_add _ (sg _), mul_add (sg _), mul_add _ (Cv ..), mul_left_comm (sg _), -neg_sub, -neg_add_rev] using k t
lemma χ₀_free : χ₀ 0 0 ≤ 1 := by
  have k := (unif _).mono Cv_free; simp [av_sh] at k
  --> k : 2 * (1 + ε ^ 2) * ↑(unif T) (Cv 0 0) ≤ (↑(unif T) fun x => if x = 0 then 4 * ε else 0) + (1 - ε ^ 2) * (↑(unif T) (Cv 0 0) + ↑(unif T) (Cv 0 0))
  simp [χ₀, ms_eq, av_T] at k ⊢; have := hβ; have := hε; field_simp at k; /-> this✝ : 0 < β;  this : 0 < ε;  k : 2 * (1 + ε ^ 2) * ∑ t, Cv 0 0 t ≤ ε * 4 + (∑ t, Cv 0 0 t) * (1 - ε ^ 2) * (1 + 1)  ⊢ ε * ∑ t, Cv 0 0 t ≤ 1 -/ nlinarith
end Q
end
end

section -- Q.Whp
noncomputable section
open Finset Real Filter Topology
set_option autoImplicit false
set_option maxHeartbeats 400000
namespace Q
open Pr
variable {ι Ω I : Type} {V : Filter Ω} {X Y : Ω → ℝ} {C : ℝ}
def Zr (V : Filter Ω) (X : Ω → ℝ) := Tendsto X V (𝓝 0)
def Le (V : Filter Ω) (X : Ω → ℝ) := ∀ η > 0, ∀ᶠ ω in V, X ω ≤ η
namespace Zr
lemma zero : Zr V fun _ => 0 := tendsto_const_nhds
lemma cg (h : Zr V X) (e : ∀ ω, Y ω = X ω := by intro; ring) : Zr V Y := funext e ▸ h
lemma add (h : Zr V X) (k : Zr V Y) : Zr V fun ω => X ω + Y ω := by simpa [Zr] using Tendsto.add h k
lemma sub (h : Zr V X) (k : Zr V Y) : Zr V fun ω => X ω - Y ω := by simpa [Zr] using Tendsto.sub h k
lemma fn (h : Zr V X) (f : ℝ → ℝ) (e : f 0 = 0 := by simp) (c : Continuous f := by fun_prop) : Zr V fun ω => f (X ω) := (c.tendsto' 0 0 e).comp h
lemma ab (h : Zr V X) : Zr V fun ω => |X ω| := h.fn (|·|)
lemma cm (h : Zr V X) (c : ℝ) : Zr V fun ω => c * X ω := h.fn (c * ·)
lemma sqz (h : Zr V X) (e : ∀ ω, |Y ω| ≤ X ω) : Zr V Y := squeeze_zero_norm e h
lemma sq (h : Zr V X) (e : ∀ ω, Y ω ^ 2 ≤ X ω) : Zr V Y := (h.fn (√·)).sqz fun _ => abs_le_sqrt (e _)
lemma mul (h : Zr V X) (k : ∀ ω, |Y ω| ≤ C) : Zr V fun ω => Y ω * X ω := (h.ab.cm C).sqz fun _ => amul (k _) le_rfl
lemma mul' (h : Zr V X) (Y : Ω → ℝ) (k : ∃ C, ∀ ω, |Y ω| ≤ C) : Zr V fun ω => Y ω * X ω := h.mul k.choose_spec
lemma sum [Fintype I] {X : I → Ω → ℝ} (h : ∀ i, Zr V (X i)) : Zr V fun ω => ∑ i, X i ω := by
  simpa [Zr] using tendsto_finset_sum univ fun i _ => h i
lemma le_sum [Fintype I] (x : I → ℝ) (i) : |x i| ≤ ∑ i, |x i| := single_le_sum (fun i _ => abs_nonneg (x i)) (mem_univ i)
lemma pr [Fintype I] {X : I → Ω → ℝ} (μ : Ω → Pr I) (h : ∀ i, Zr V (X i)) : Zr V fun ω => μ ω (X · ω) :=
  (sum fun i => (h i).ab).sqz fun ω => Pr.bd _ (le_sum _)
lemma avg [Fintype I] [Nonempty I] {X : I → Ω → ℝ} (h : ∀ i, Zr V (X i)) : Zr V fun ω => av (X · ω) := pr _ h
lemma le (h : Zr V X) : Le V X := fun _ p => Tendsto.eventually_le_const p h
lemma mono {U} (h : Zr V X) (k : U ≤ V) : Zr U X := Tendsto.mono_left h k
lemma tilt [Fintype I] (μ : Pr I) {A B f : Ω → I → ℝ} (c : Ω → ℝ) (h : ∀ i, Zr V fun ω => A ω i - B ω i - c ω) (k : ∀ ω i, |f ω i| ≤ C) :
    Zr V fun ω => μ.tilt (A ω) (f ω) - μ.tilt (B ω) (f ω) := by
  refine ((sum fun i => (h i).ab).cm (2 * C)).sqz fun ω => acg (mvt (a := 0) (b := 1)
    (fun t _ => (μ.tilt (B ω)).hd_ray (fun i => A ω i - B ω i - c ω) _ t) fun _ _ => cov_bd _ (le_sum _) (k ω)) ?_ (by simp; /-> ω : Ω  ⊢ (2 * ∑ i, |A ω i - B ω i - c ω|) * C ≤ 2 * C * ∑ i, |A ω i - B ω i - c ω| -/ linarith)
  --> ω : Ω
  --> ⊢ … = ↑((μ.tilt (B ω)).tilt fun x => 1 * (A ω x - B ω x - c ω)) (f ω) - ↑((μ.tilt (B ω)).tilt fun x => 0 * (A ω x - B ω x - c ω)) (f ω)
  simp [tilt_tilt, ← add_sub_assoc]; /-> ⊢ ↑(μ.tilt (A ω)) (f ω) = ↑(μ.tilt fun x => A ω x - c ω) (f ω) -/ simp [tilt_E, exp_sub, div_mul_eq_mul_div, div_div_div_cancel_right₀]
end Zr
lemma Le.ev (h : Le V X) (k : ∀ᶠ ω in V, Y ω ≤ X ω) : Le V Y := fun η p => (h η p).mp (k.mono fun _ => le_trans)
lemma Le.cg (h : Le V X) (k : ∀ ω, Y ω ≤ X ω := by intro; linarith) : Le V Y := h.ev (.of_forall k)
lemma Le.add (h : Le V X) (k : Le V Y) : Le V fun ω => X ω + Y ω := fun η p => by
  --> ⊢ ∀ᶠ (ω : Ω) in V, (fun ω => X ω + Y ω) ω ≤ η
  filter_upwards [h (η / 2) pos, k (η / 2) pos]; intros; /-> a✝² : Ω;  a✝¹ : X a✝² ≤ η / 2;  a✝ : Y a✝² ≤ η / 2  ⊢ X a✝² + Y a✝² ≤ η -/ linarith
lemma Le.cm (h : Le V X) (c : ℝ) (p : 0 ≤ c := by positivity) : Le V fun ω => c * X ω := fun η q =>
  (h (η / (c + 1)) pos).mono fun _ h => by beta_reduce; grw [h]; field_simp; /-> ⊢ c ≤ c + 1 -/ linarith
lemma Le.mono {U} (h : Le V X) (k : U ≤ V) : Le U X := fun η p => k (h η p)
lemma Le.zr (h : Le V X) : Zr V fun ω => max (X ω) 0 := Metric.tendsto_nhds.2 fun η p => (h (η / 2) pos).mono (by simp; /-> ⊢ ∀ (x : Ω), X x ≤ η / 2 → |max (X x) 0| < η -/ grind)
lemma Le.nn (h : Le V X) (k : ∀ ω, 0 ≤ X ω) : Zr V X := h.zr.cg (by simpa)
lemma Le.of (C : ℝ) (h : ∀ η > 0, η ≤ 1 → Le V (X · - C * η)) : Le V X := fun η p => by
  --> ⊢ ∀ᶠ (ω : Ω) in V, X ω ≤ η
  obtain ⟨δ, d, e⟩ := exists_pos_mul_lt p |C|
  --> δ : ℝ;  d : 0 < δ;  e : |C| * δ < η
  refine (h (min δ 1) pos (by simp) _ (sub_pos.2 e)).mono fun _ h => ?_
  --> x✝ : Ω;  h : (fun x => X x - C * min δ 1) x✝ ≤ η - |C| * δ  ⊢ X x✝ ≤ η
  have : C * min δ 1 ≤ |C| * δ := by gcongr <;> simp [le_abs_self]
  linarith
variable {U : Filter ι} {l : ι → Pr Ω} {p : Ω → Prop}
/-- The events that hold with high probability. -/
def whp (U : Filter ι) (l : ι → Pr Ω) : Filter Ω where
  sets := {s | ∀ η > 0, ∃ X : Ω → ℝ, (∀ ω, 0 ≤ X ω) ∧ (∀ᶠ n in U, l n X ≤ η) ∧ ∀ ω, X ω < 1 → ω ∈ s}
  univ_sets η p := ⟨fun _ => 0, by simp [p.le]⟩
  sets_of_superset h k η p := (h η p).imp (by grind)
  inter_sets h k η p := by
    --> ⊢ ∃ X, (∀ (ω : Ω), 0 ≤ X ω) ∧ (∀ᶠ (n : ι) in U, ↑(l n) X ≤ η) ∧ ∀ (ω : Ω), X ω < 1 → ω ∈ x✝ ∩ y✝
    obtain ⟨X, a, b, c⟩ := h (η / 2) pos; obtain ⟨Y, d, e, f⟩ := k (η / 2) pos
    --> a : ∀ (ω : Ω), 0 ≤ X ω;  b : ∀ᶠ (n : ι) in U, ↑(l n) X ≤ η / 2;  c : ∀ (ω : Ω), X ω < 1 → ω ∈ x✝
    --> d : ∀ (ω : Ω), 0 ≤ Y ω;  e : ∀ᶠ (n : ι) in U, ↑(l n) Y ≤ η / 2;  f : ∀ (ω : Ω), Y ω < 1 → ω ∈ y✝
    refine ⟨fun ω => X ω + Y ω, by grind, (b.and e).mono ?_, by grind⟩; simp only [Pr.add]; /-> ⊢ ∀ (x : ι), ↑(l x) X ≤ η / 2 ∧ ↑(l x) Y ≤ η / 2 → ↑(l x) X + ↑(l x) Y ≤ η -/ grind
lemma whp.of (h : ∀ η > 0, ∃ X : Ω → ℝ, (∀ ω, 0 ≤ X ω) ∧ (∀ᶠ n in U, l n X ≤ η) ∧ ∀ᶠ ω in whp U l, X ω < 1 → p ω) : ∀ᶠ ω in whp U l, p ω := fun η p => by
  --> ⊢ ∃ X, (∀ (ω : Ω), 0 ≤ X ω) ∧ (∀ᶠ (n : ι) in U, ↑(l n) X ≤ η) ∧ ∀ (ω : Ω), X ω < 1 → ω ∈ {x | (fun ω => p✝ ω) x}
  obtain ⟨X, a, b, c⟩ := h (η / 2) pos; obtain ⟨Y, d, e, f⟩ := c (η / 2) pos
  --> X : Ω → ℝ;  a : ∀ (ω : Ω), 0 ≤ X ω;  b : ∀ᶠ (n : ι) in U, ↑(l n) X ≤ η / 2
  --> c : ∀ᶠ (ω : Ω) in whp U l, X ω < 1 → p✝ ω;  Y : Ω → ℝ;  d : ∀ (ω : Ω), 0 ≤ Y ω
  --> e : ∀ᶠ (n : ι) in U, ↑(l n) Y ≤ η / 2;  f : ∀ (ω : Ω), Y ω < 1 → ω ∈ {x | (fun ω => X ω < 1 → p✝ ω) x}
  refine ⟨fun ω => X ω + Y ω, by grind, (b.and e).mono ?_, by grind⟩; simp only [Pr.add]; grind
lemma Zr.markov (h : Zr U fun n => l n fun ω => |X ω|) : Zr (whp U l) X := Metric.tendsto_nhds.2 fun δ d η p =>
  ⟨fun ω => |X ω| / δ, fun _ => pos, by simpa [div_le_iff₀ d] using h.le _ (mul_pos p d), by simp [div_lt_one d]⟩
lemma Le.ex (h : Le (whp U l) X) (k : ∀ ω, X ω ≤ C) : Le U (l · X) := .of (1 + |C|) fun η p _ => by
  --> ⊢ Le U fun x => ↑(l x) X - (1 + |C|) * η
  obtain ⟨Y, a, b, c⟩ := h η p η p
  --> Y : Ω → ℝ;  a : ∀ (ω : Ω), 0 ≤ Y ω;  b : ∀ᶠ (n : ι) in U, ↑(l n) Y ≤ η
  --> c : ∀ (ω : Ω), Y ω < 1 → ω ∈ {x | (fun ω => X ω ≤ η) x}
  refine Zr.zero.le.ev (b.mono fun n b => ?_)
  --> n : ι;  b : ↑(l n) Y ≤ η  ⊢ ↑(l n) X - (1 + |C|) * η ≤ 0
  have := (l n).mono (f := X) (g := fun ω => η + |C| * Y ω) fun ω => by
    --> ω : Ω  ⊢ X ω ≤ η + |C| * Y ω
    rcases lt_or_ge (Y ω) 1 with h | h; /-> h : Y ω < 1 -/ exact le_add_of_le_of_nonneg (c ω h) (mul_nonneg pos (a ω))
    --> h : 1 ≤ Y ω
    grw [← h]; /-> ⊢ X ω ≤ η + |C| * 1 -/ grind
  --> this : ↑(l n) X ≤ ↑(l n) fun ω => η + |C| * Y ω
  simp at this; /-> this : ↑(l n) X ≤ η + |C| * ↑(l n) Y -/ linear_combination this + |C| * b
lemma Zr.ex (h : Zr (whp U l) X) (k : ∀ ω, |X ω| ≤ C) : Zr U fun n => l n fun ω => |X ω| := (h.ab.le.ex k).nn fun _ => pos
lemma whp.tight (h : ∀ n, l n (fun ω => |X ω|) ≤ C) (k : ∀ B > 0, ∀ᶠ ω in whp U l, |X ω| ≤ B → p ω) : ∀ᶠ ω in whp U l, p ω := whp.of fun η p =>
  have q : 0 < (|C| + 1) / η := pos
  ⟨fun ω => |X ω| / _, fun _ => div_nonneg pos q.le, .of_forall fun n => by grw [divc, h]; field_simp; /-> ⊢ C ≤ |C| + 1 -/ grind,
    (k _ q).mono fun _ h k => h ((div_lt_one q).1 k).le⟩
lemma Zr.tight (k : Zr (whp U l) Y) (h : ∀ n, l n (fun ω => |X ω|) ≤ C) : Zr (whp U l) fun ω => X ω * Y ω :=
  (Le.nn (fun η p => whp.tight h fun B q => (k.ab.le (η / B) pos).mono fun _ a b => (amul b a).trans (by field_simp; /-> ⊢ 1 ≤ 1 -/ rfl))
    fun _ => abs_nonneg _).sqz fun _ => le_rfl
lemma Zr.ker (h : Zr (whp U l) X) {κ : Ω → Pr Ω} (e : ∀ n f, l n (κ · f) = l n f) (k : ∃ C, ∀ ω, |X ω| ≤ C) : Zr (whp U l) (κ · X) :=
  markov <| (h.ex k.choose_spec).sqz fun n => by grw [abs_of_nonneg pos, Pr.mono _ fun _ => abs_le' _ _, e]
lemma Zr.unker {κ : Ω → Pr Ω} (e : ∀ n f, l n (κ · f) = l n f) (k : ∃ C, ∀ ω, |X ω| ≤ C) (p : ∀ ω, 0 ≤ X ω) (h : Zr (whp U l) (κ · X)) : Zr (whp U l) X :=
  markov <| (h.ex fun _ => Pr.bd _ k.choose_spec).cg (by simp [abs_of_nonneg, p, Pr.nn, e])
end Q
end
end

section -- Q.Guerra
noncomputable section
open Finset Real Filter Topology
set_option autoImplicit false
set_option maxHeartbeats 800000
namespace Q
open Pr
variable {A : Type}
def Reg (C : ℝ) (F : (A → ℝ) → ℝ) := ∀ x, ∃ p : Pr A, ∀ v b, (∀ a, |v a| ≤ b) →
  |F (x + v) - F x| ≤ b ∧ |F (x + v) - F x - p v| ≤ C * b ^ 2
section
variable {C D γ γ' q q' : ℝ} {F : (A → ℝ) → ℝ} {ν ξ : Pr (A → ℝ)} {K K' : A → A → ℝ}
lemma Reg.ce (μ : Pr A) (h : 0 ≤ γ) : Reg (2 * γ) (μ.ce γ) := fun x =>
  ⟨_, fun v b k => ⟨μ.ce_lip h (by simpa), μ.ce_t2 h x k⟩⟩
lemma Reg.sm (h : Reg C F) (hγ : 0 ≤ γ) (ν δ) : Reg (C + 2 * γ) (Sm ν δ γ F) := fun x => by
  --> ⊢ ∃ p, ∀ (v : A → ℝ) (b : ℝ), (∀ (a : A), |v a| ≤ b) → |Sm ν δ γ F (x + v) - Sm ν δ γ F x| ≤ b ∧ |Sm ν δ γ F (x + v) - Sm ν δ γ F x - ↑p v| ≤ (C + 2 * γ) * b ^ 2
  choose p h using h
  --> p : (A → ℝ) → Pr A
  --> h : ∀ (x v : A → ℝ) (b : ℝ), (∀ (a : A), |v a| ≤ b) → |F (x + v) - F x| ≤ b ∧ |F (x + v) - F x - ↑(p x) v| ≤ C * b ^ 2
  refine ⟨(ν.tilt fun w => γ * F (x + δ • w)).bind fun w => p (x + δ • w), fun v b k => ?_⟩
  --> v : A → ℝ;  b : ℝ;  k : ∀ (a : A), |v a| ≤ b
  --> ⊢ … ∧ |Sm ν δ γ F (x + v) - Sm ν δ γ F x - ↑((ν.tilt fun w => γ * F (x + δ • w)).bind fun w => p (x + δ • w)) v| ≤ (C + 2 * γ) * b ^ 2
  have h (w) := h (x + δ • w) v b k
  --> h : ∀ (w : A → ℝ), |F (x + δ • w + v) - F (x + δ • w)| ≤ b ∧ |F (x + δ • w + v) - F (x + δ • w) - ↑(p (x + δ • w)) v| ≤ C * b ^ 2
  simp only [Sm, add_right_comm x v]
  --> ⊢ |(ν.ce γ fun v_1 => F (x + δ • v_1 + v)) - ν.ce γ fun v => F (x + δ • v)| ≤ b ∧ |((ν.ce γ fun v_1 => F (x + δ • v_1 + v)) - ν.ce γ fun v => F (x + δ • v)) - …| ≤ (C + 2 * γ) * b ^ 2
  exact ⟨ν.ce_lip hγ (h · |>.1), acg (aadd (ν.ce_t2 hγ (fun w => F (x + δ • w)) (h · |>.1))
    ((ν.tilt fun w => γ * F (x + δ • w)).bd (h · |>.2))) (by simp [Pi.add_def])⟩
lemma Noi.t2 (h : Noi ν K) (C D : ℝ) (hγ : 0 ≤ γ) : ∃ C₁ C₂, ∀ N (F G : (A → ℝ) → ℝ) x (p : Pr A),
    (∀ v b, (∀ a, |v a| ≤ b) → |F (x + v) - F x| ≤ b ∧ |F (x + v) - F x - p v| ≤ C * b ^ 2) →
    (∀ x, |G x - F x| ≤ D * dl N ^ 2) → |Sm ν (dl N) γ G x - F x| ≤ C₁ * dl N ^ 2 ∧
    |Sm ν (dl N) γ G x - Sm ν (dl N) 0 G x - γ / 2 * dl N ^ 2 * p fun a => p (K a)| ≤ C₂ * dl N ^ 3 := by
  obtain ⟨_, ρ, X, b, rfl, k⟩ := h.1
  --> ρ : Pr w✝;  X : w✝ → A → ℝ;  b : ℝ;  k : ∀ (ω : w✝) (a : A), |X ω a| ≤ b;  h : Noi (ρ.map X) K
  --> ⊢ ∃ C₁ C₂, ∀ (N : ℕ) (F G : (A → ℝ) → ℝ) (x : A → ℝ) (p : Pr A), … → … → |Sm (ρ.map X) (dl N) γ G x - F x| ≤ C₁ * dl N ^ 2 ∧ |Sm (ρ.map X) (dl N) γ G x - Sm (ρ.map X) (dl N) 0 G x - …| ≤ C₂ * dl N ^ 3
  refine ⟨6 * γ ^ 2 * (b + D) ^ 2 * 0 + 2 * γ * (b + D) ^ 2 + (C * b ^ 2 + D), 6 * γ ^ 2 * (b + D) ^ 3 + γ / 2 * (C * b ^ 2 + D) * (3 * b + 2 * D), fun N F G x p r s => ?_⟩
  --> N : ℕ;  F G : (A → ℝ) → ℝ;  x : A → ℝ;  p : Pr A
  --> r : ∀ (v : A → ℝ) (b : ℝ), (∀ (a : A), |v a| ≤ b) → |F (x + v) - F x| ≤ b ∧ |F (x + v) - F x - ↑p v| ≤ C * b ^ 2
  --> s : ∀ (x : A → ℝ), |G x - F x| ≤ D * dl N ^ 2
  --> ⊢ |Sm (ρ.map X) (dl N) γ G x - F x| ≤ (6 * γ ^ 2 * (b + D) ^ 2 * 0 + 2 * γ * (b + D) ^ 2 + (C * b ^ 2 + D)) * dl N ^ 2 ∧ … ≤ (6 * γ ^ 2 * (b + D) ^ 3 + γ / 2 * (C * b ^ 2 + D) * (3 * b + 2 * D)) * dl N ^ 3
  have d0 := dl_nn N; have d1 := dl_le N; generalize dl N = δ at *
  --> δ : ℝ;  s : ∀ (x : A → ℝ), |G x - F x| ≤ D * δ ^ 2;  d0 : 0 ≤ δ;  d1 : δ ≤ 1
  --> ⊢ |Sm (ρ.map X) δ γ G x - F x| ≤ … * δ ^ 2 ∧ |Sm (ρ.map X) δ γ G x - Sm (ρ.map X) δ 0 G x - γ / 2 * δ ^ 2 * ↑p fun a => ↑p (K a)| ≤ … * δ ^ 3
  have k (ω a) := amul (abs_of_nonneg d0).le (k ω a)
  --> k : ∀ (ω : w✝) (a : A), |δ * X ω a| ≤ δ * b
  have r (ω) := r (δ • X ω) _ (k ω)
  --> r : ∀ (ω : w✝), |F (x + δ • X ω) - F x| ≤ δ * b ∧ |F (x + δ • X ω) - F x - ↑p (δ • X ω)| ≤ C * (δ * b) ^ 2
  have : D * δ ^ 2 ≤ D * δ := by
    rcases d0.eq_or_lt with rfl | d; /-> s : ∀ (x : A → ℝ), |G x - F x| ≤ D * 0 ^ 2;  d0 : 0 ≤ 0;  d1 : 0 ≤ 1;  k : ∀ (ω : w✝) (a : A), |0 * X ω a| ≤ 0 * b;  r : ∀ (ω : w✝), |F (x + 0 • X ω) - F x| ≤ 0 * b ∧ |F (x + 0 • X ω) - F x - ↑p (0 • X ω)| ≤ C * (0 * b) ^ 2  ⊢ D * 0 ^ 2 ≤ D * 0 -/ simp
    --> d : 0 < δ
    have := nonneg_of_mul_nonneg_left (ann (s x)) pos; gcongr; /-> this : 0 ≤ D  ⊢ δ ^ 2 ≤ δ -/ nlinarith
  let f ω := G (x + δ • X ω) + -F x
  have f1 (ω) : |f ω| ≤ (b + D) * δ := acg (aadd (r ω).1 (s (x + δ • X ω)))
  have f2 (ω) : |f ω - δ * p (X ω)| ≤ (C * b ^ 2 + D) * δ ^ 2 := acg (aadd (r ω).2 (s (x + δ • X ω))) (by simp [f, Pi.smul_def]; /-> ω : w✝  ⊢ G (x + fun i => δ * X ω i) + -F x - δ * ↑p (X ω) = F (x + fun i => δ * X ω i) - F x - δ * ↑p (X ω) + (G (x + fun i => δ * X ω i) - F (x + fun i => δ * X ω i)) -/ ring)
  have m := h.mom p; simp only [map_E] at m
  --> m : (↑ρ fun a => ↑p (X a)) = 0 ∧ ((↑ρ fun a => ↑p (X a) ^ 2) = ↑p fun a => ↑p (K a)) ∧ (↑ρ fun a => ↑p fun x => X a x ^ 2) = ↑p fun a => K a a
  constructor; /-> ⊢ |Sm (ρ.map X) δ γ G x - F x| ≤ (6 * γ ^ 2 * (b + D) ^ 2 * 0 + 2 * γ * (b + D) ^ 2 + (C * b ^ 2 + D)) * δ ^ 2 -/ exact acg (aadd (ρ.ce_t2 hγ 0 f1) (ρ.bd f2)) (by simp [Sm, f, m, show ρ.ce γ 0 = 0 by simp [ce, Pi.zero_def]]; /-> ⊢ (ρ.ce γ fun a => G (x + δ • X a)) - F x = ((ρ.ce γ fun x_1 => G (x + δ • X x_1)) - ↑ρ fun x_1 => G (x + δ • X x_1)) + ((↑ρ fun x_1 => G (x + δ • X x_1)) + -F x) -/ ring)
  --> ⊢ |Sm (ρ.map X) δ γ G x - Sm (ρ.map X) δ 0 G x - γ / 2 * δ ^ 2 * ↑p fun a => ↑p (K a)| ≤ (6 * γ ^ 2 * (b + D) ^ 3 + γ / 2 * (C * b ^ 2 + D) * (3 * b + 2 * D)) * δ ^ 3
  refine acg (aadd (ρ.ce_taylor hγ f1) (amul (abs_of_nonneg (a := γ / 2) pos).le
    (asub (ρ.bd fun ω => amul (aadd (f1 ω) (p.bd (k ω))) (f2 ω)) (amul (ρ.bd f1) (ρ.bd f2))))) ?_
  --> ⊢ (… - …) = ρ.ce γ f - ↑ρ f - γ / 2 * ρ.var f + γ / 2 * ((↑ρ fun ω => (f ω + ↑p fun x => δ * X ω x) * (f ω - δ * ↑p (X ω))) - ↑ρ f * ↑ρ fun x => f x - δ * ↑p (X x))
  simp [← sq_sub_sq, mul_pow, m, var]; simp [Sm, f]; ring
def Inv' (ξ : Pr (A → ℝ)) (K : A → A → ℝ) (c : ℝ → ℝ) (q γ : ℝ) (F : ℕ → ℕ → (A → ℝ) → ℝ) :=
  (∃ C, ∀ N r, Reg C (F N r)) ∧ (∃ C, ∀ N r x, |F N (r + 1) x - F N r x| ≤ C * dl N ^ 2) ∧
  ∀ ν, Noi ν (q * K · ·) → ∃ C, ∀ N r x,
    Sm ξ (dl N) γ (F N r) x ≤ Sm ν (dl N) γ (F N (r + 1)) x + (C * dl N ^ 3 - γ / 2 * dl N ^ 2 * c q)
variable {c : ℝ → ℝ} {F : ℕ → ℕ → (A → ℝ) → ℝ}
lemma Inv'.low (h : Inv' ξ K c q γ F) (hξ : Noi ξ K') (hc : ∀ a b, q * K a b ≤ K' a b + c q) (h0 : 0 ≤ γ') (h1 : γ' ≤ γ) :
    Inv' ξ K c q γ' F := by
  refine ⟨h.1, h.2.1, fun ν hν => ?_⟩
  --> ν : Pr (A → ℝ);  hν : Noi ν fun x1 x2 => q * K x1 x2
  --> ⊢ ∃ C, ∀ (N r : ℕ) (x : A → ℝ), Sm ξ (dl N) γ' (F N r) x ≤ Sm ν (dl N) γ' (F N (r + 1)) x + (C * dl N ^ 3 - γ' / 2 * dl N ^ 2 * c q)
  obtain ⟨⟨C, hC⟩, ⟨D, hD⟩, h⟩ := h
  --> C : ℝ;  hC : ∀ (N r : ℕ), Reg C (F N r)
  --> h : ∀ (ν : Pr (A → ℝ)), (Noi ν fun x1 x2 => q * K x1 x2) → ∃ C, ∀ (N r : ℕ) (x : A → ℝ), Sm ξ (dl N) γ (F N r) x ≤ Sm ν (dl N) γ (F N (r + 1)) x + (C * dl N ^ 3 - γ / 2 * dl N ^ 2 * c q)
  --> D : ℝ;  hD : ∀ (N r : ℕ) (x : A → ℝ), |F N (r + 1) x - F N r x| ≤ D * dl N ^ 2
  obtain ⟨E, h⟩ := h ν hν
  --> E : ℝ
  --> h : ∀ (N r : ℕ) (x : A → ℝ), Sm ξ (dl N) γ (F N r) x ≤ Sm ν (dl N) γ (F N (r + 1)) x + (E * dl N ^ 3 - γ / 2 * dl N ^ 2 * c q)
  choose! _ X hX using fun γ => hξ.t2 (γ := γ) C D
  --> X : ℝ → ℝ
  --> hX : ∀ (γ : ℝ), 0 ≤ γ → ∀ (N : ℕ) (F G : (A → ℝ) → ℝ) (x : A → ℝ) (p : Pr A), (∀ (v : A → ℝ) (b : ℝ), (∀ (a : A), |v a| ≤ b) → |F (x + v) - F x| ≤ b ∧ |F (x + v) - F x - ↑p v| ≤ C * b ^ 2) → (∀ (x : A → ℝ), |G x - F x| ≤ D * dl N ^ 2) → |Sm ξ (dl N) γ G x - F x| ≤ C₁✝ γ * dl N ^ 2 ∧ |Sm ξ (dl N) γ G x - Sm ξ (dl N) 0 G x - γ / 2 * dl N ^ 2 * ↑p fun a => ↑p (K' a)| ≤ X γ * dl N ^ 3
  choose! _ Y hY using fun γ => hν.t2 (γ := γ) C D
  --> hX : ∀ (γ : ℝ), 0 ≤ γ → ∀ (N : ℕ) (F G : (A → ℝ) → ℝ) (x : A → ℝ) (p : Pr A), … → … → |Sm ξ (dl N) γ G x - F x| ≤ C₁✝¹ γ * dl N ^ 2 ∧ …
  --> Y : ℝ → ℝ
  --> hY : ∀ (γ : ℝ), 0 ≤ γ → ∀ (N : ℕ) (F G : (A → ℝ) → ℝ) (x : A → ℝ) (p : Pr A), (∀ (v : A → ℝ) (b : ℝ), (∀ (a : A), |v a| ≤ b) → |F (x + v) - F x| ≤ b ∧ |F (x + v) - F x - ↑p v| ≤ C * b ^ 2) → (∀ (x : A → ℝ), |G x - F x| ≤ D * dl N ^ 2) → |Sm ν (dl N) γ G x - F x| ≤ C₁✝ γ * dl N ^ 2 ∧ |Sm ν (dl N) γ G x - Sm ν (dl N) 0 G x - γ / 2 * dl N ^ 2 * ↑p fun a => ↑p fun x2 => q * K a x2| ≤ Y γ * dl N ^ 3
  refine ⟨E + X γ + X γ' + Y γ + Y γ', fun N r x => ?_⟩
  --> N r : ℕ;  x : A → ℝ
  --> ⊢ Sm ξ (dl N) γ' (F N r) x ≤ Sm ν (dl N) γ' (F N (r + 1)) x + ((E + X γ + X γ' + Y γ + Y γ') * dl N ^ 3 - γ' / 2 * dl N ^ 2 * c q)
  obtain ⟨p, hp⟩ := hC N r x
  --> p : Pr A
  --> hp : ∀ (v : A → ℝ) (b : ℝ), (∀ (a : A), |v a| ≤ b) → |F N r (x + v) - F N r x| ≤ b ∧ |F N r (x + v) - F N r x - ↑p v| ≤ C * b ^ 2
  have a (γ h) := abs_le.1 (hX γ h N _ (F N r) x p hp fun _ => by simpa using ann (hD N r x)).2
  --> a : ∀ (γ : ℝ), 0 ≤ γ → (-(X γ * dl N ^ 3) ≤ Sm ξ (dl N) γ (F N r) x - Sm ξ (dl N) 0 (F N r) x - γ / 2 * dl N ^ 2 * ↑p fun a => ↑p (K' a)) ∧ (Sm ξ (dl N) γ (F N r) x - Sm ξ (dl N) 0 (F N r) x - γ / 2 * dl N ^ 2 * ↑p fun a => ↑p (K' a)) ≤ X γ * dl N ^ 3
  have b (γ h) := abs_le.1 (hY γ h N _ _ x p hp (hD N r)).2
  --> b : ∀ (γ : ℝ), 0 ≤ γ → (-(Y γ * dl N ^ 3) ≤ Sm ν (dl N) γ (F N (r + 1)) x - Sm ν (dl N) 0 (F N (r + 1)) x - γ / 2 * dl N ^ 2 * ↑p fun a => ↑p fun x2 => q * K a x2) ∧ (Sm ν (dl N) γ (F N (r + 1)) x - Sm ν (dl N) 0 (F N (r + 1)) x - γ / 2 * dl N ^ 2 * ↑p fun a => ↑p fun x2 => q * K a x2) ≤ Y γ * dl N ^ 3
  have := p.mono fun a => p.mono (hc a); simp only [Pr.add, const] at this
  --> this : (↑p fun a => ↑p fun x => q * K a x) ≤ (↑p fun x => ↑p (K' x)) + c q
  have h2 := sub_nonneg.2 h1
  --> h2 : 0 ≤ γ - γ'
  linear_combination h N r x + (a γ lin).1 + (a γ' h0).2 + (b γ lin).2 + (b γ' h0).1 + (γ - γ') / 2 * dl N ^ 2 * this
lemma Inv'.step (h : Inv' ξ K c q γ F) (hν : Noi ν ((q - q') * K · ·)) (h0 : 0 ≤ γ) :
    Inv' ξ K c q' γ fun N r x => Sm (ν ^ r) (dl N) γ (F N r) x + r * dl N ^ 2 * (γ / 2 * (c q' - c q)) := by
  obtain ⟨⟨C, hC⟩, ⟨D, hD⟩, h⟩ := h
  --> C : ℝ;  hC : ∀ (N r : ℕ), Reg C (F N r)
  --> h : ∀ (ν : Pr (A → ℝ)), (Noi ν fun x1 x2 => q * K x1 x2) → ∃ C, ∀ (N r : ℕ) (x : A → ℝ), Sm ξ (dl N) γ (F N r) x ≤ Sm ν (dl N) γ (F N (r + 1)) x + (C * dl N ^ 3 - γ / 2 * dl N ^ 2 * c q)
  --> D : ℝ;  hD : ∀ (N r : ℕ) (x : A → ℝ), |F N (r + 1) x - F N r x| ≤ D * dl N ^ 2
  have R (N r) := (hC N r).sm h0 (ν ^ r) (dl N)
  --> R : ∀ (N r : ℕ), Reg (C + 2 * γ) (Sm (ν ^ r) (dl N) γ (F N r))
  refine ⟨⟨C + 2 * γ, by simpa [Reg] using R⟩, ?_, fun ρ hρ => ?_⟩
  --> ⊢ ∃ C, ∀ (N r : ℕ) (x : A → ℝ), |(fun N r x => …) N (r + 1) x - (fun N r x => Sm (ν ^ r) (dl N) γ (F N r) x + ↑r * dl N ^ 2 * (γ / 2 * (c q' - c q))) N r x| ≤ C * dl N ^ 2
  · obtain ⟨X, _, hX⟩ := hν.t2 (C + 2 * γ) D h0
    --> X : ℝ
    --> hX : ∀ (N : ℕ) (F G : (A → ℝ) → ℝ) (x : A → ℝ) (p : Pr A), (∀ (v : A → ℝ) (b : ℝ), (∀ (a : A), |v a| ≤ b) → |F (x + v) - F x| ≤ b ∧ |F (x + v) - F x - ↑p v| ≤ (C + 2 * γ) * b ^ 2) → (∀ (x : A → ℝ), |G x - F x| ≤ D * dl N ^ 2) → |Sm ν (dl N) γ G x - F x| ≤ X * dl N ^ 2 ∧ |Sm ν (dl N) γ G x - Sm ν (dl N) 0 G x - γ / 2 * dl N ^ 2 * ↑p fun a => ↑p fun x2 => (q - q') * K a x2| ≤ w✝ * dl N ^ 3
    refine ⟨X + |γ / 2 * (c q' - c q)|, fun N r x => ?_⟩
    --> N r : ℕ;  x : A → ℝ  ⊢ … ≤ (X + |γ / 2 * (c q' - c q)|) * dl N ^ 2
    obtain ⟨p, hp⟩ := R N r x
    --> p : Pr A
    --> hp : ∀ (v : A → ℝ) (b : ℝ), (∀ (a : A), |v a| ≤ b) → |Sm (ν ^ r) (dl N) γ (F N r) (x + v) - Sm (ν ^ r) (dl N) γ (F N r) x| ≤ b ∧ |Sm (ν ^ r) (dl N) γ (F N r) (x + v) - Sm (ν ^ r) (dl N) γ (F N r) x - ↑p v| ≤ (C + 2 * γ) * b ^ 2
    exact acg (aadd (hX N _ (Sm (ν ^ r) (dl N) γ (F N (r + 1))) x p hp fun x => ce_lip _ h0 fun _ => hD ..).1
      (amul (abs_sq (dl N)).le (le_refl |γ / 2 * (c q' - c q)|))) (by simp [pow_succ' ν, Sm_mul]; /-> ⊢ Sm ν (dl N) γ (Sm (ν ^ r) (dl N) γ (F N (r + 1))) x + (↑r + 1) * dl N ^ 2 * (γ / 2 * (c q' - c q)) - (Sm (ν ^ r) (dl N) γ (F N r) x + …) = Sm ν (dl N) γ (Sm (ν ^ r) (dl N) γ (F N (r + 1))) x - Sm (ν ^ r) (dl N) γ (F N r) x + dl N ^ 2 * (γ / 2 * (c q' - c q)) -/ ring)
  --> ρ : Pr (A → ℝ);  hρ : Noi ρ fun x1 x2 => q' * K x1 x2
  --> ⊢ ∃ C, ∀ (N r : ℕ) (x : A → ℝ), Sm ξ (dl N) γ ((fun N r x => …) N r) x ≤ Sm ρ (dl N) γ ((fun N r x => Sm (ν ^ r) (dl N) γ (F N r) x + ↑r * dl N ^ 2 * (γ / 2 * (c q' - c q))) N (r + 1)) x + (C * dl N ^ 3 - γ / 2 * dl N ^ 2 * c q')
  obtain ⟨E, h⟩ := h (ρ * ν) (by convert hρ.mul hν using 3; /-> x✝¹ x✝ : A  ⊢ q * K x✝¹ x✝ = q' * K x✝¹ x✝ + (q - q') * K x✝¹ x✝ -/ ring)
  --> E : ℝ
  --> h : ∀ (N r : ℕ) (x : A → ℝ), Sm ξ (dl N) γ (F N r) x ≤ Sm (ρ * ν) (dl N) γ (F N (r + 1)) x + (E * dl N ^ 3 - γ / 2 * dl N ^ 2 * c q)
  refine ⟨E, fun N r x => ?_⟩
  --> N r : ℕ;  x : A → ℝ  ⊢ … ≤ … + (E * dl N ^ 3 - γ / 2 * dl N ^ 2 * c q')
  have := Sm_le (ν ^ r) (dl N) h0 (h N r) x
  --> this : Sm (ν ^ r) (dl N) γ (Sm ξ (dl N) γ (F N r)) x ≤ Sm (ν ^ r) (dl N) γ (Sm (ρ * ν) (dl N) γ (F N (r + 1))) x + (E * dl N ^ 3 - γ / 2 * dl N ^ 2 * c q)
  simp only [Sm_addc, ← Sm_mul, mul_comm (ν ^ r), pow_succ' ν, mul_assoc ρ] at this ⊢; push_cast; /-> this : Sm (ξ * ν ^ r) (dl N) γ (F N r) x ≤ Sm (ρ * (ν * ν ^ r)) (dl N) γ (F N (r + 1)) x + …  ⊢ Sm (ξ * ν ^ r) (dl N) γ (F N r) x + … ≤ Sm (ρ * (ν * ν ^ r)) (dl N) γ (F N (r + 1)) x + (↑r + 1) * dl N ^ 2 * (γ / 2 * (c q' - c q)) + … -/ linarith
lemma Inv'.base [Fintype A] (hξ : Noi ξ K') (μ : Pr A) (h0 : 0 < γ) :
    Inv' ξ K c q γ fun N r x => μ.ce γ (x + (r * dl N ^ 2 - 1) • fun a => γ / 2 * (K' a a - q * K a a + c q)) := by
  have k {ν K} (h : Noi ν K) : ∃ C, ∀ N (x y : A → ℝ), |Sm ν (dl N) γ (fun x => μ.ce γ (x + y)) x -
      μ.ce γ fun a => x a + y a + γ / 2 * dl N ^ 2 * K a a| ≤ C * dl N ^ 3 := by
    obtain ⟨⟨_, ρ, X, b, rfl, k⟩, h⟩ := h
    --> ρ : Pr w✝;  X : w✝ → A → ℝ;  b : ℝ;  k : ∀ (ω : w✝) (a : A), |X ω a| ≤ b
    --> h : (∀ (a : A), (↑(ρ.map X) fun x => x a) = 0) ∧ ∀ (a a' : A), (↑(ρ.map X) fun v => v a * v a') = K a a'
    --> ⊢ ∃ C, ∀ (N : ℕ) (x y : A → ℝ), |Sm (ρ.map X) (dl N) γ (fun x => μ.ce γ (x + y)) x - …| ≤ C * dl N ^ 3
    refine ⟨6 * γ ^ 2 * b ^ 3, fun N x y => ?_⟩
    --> N : ℕ;  x y : A → ℝ  ⊢ … ≤ 6 * γ ^ 2 * b ^ 3 * dl N ^ 3
    have : Sm (ρ.map X) (dl N) γ (fun x => μ.ce γ (x + y)) x = μ.ce γ fun a => ρ.ce γ fun ω => x a + dl N * X ω a + y a := by
      simp only [Sm, ce, if_neg h0.ne', mul_div_cancel₀ _ h0.ne']; congr 1; /-> ⊢ ((ρ.map X).lme fun x_1 => μ.lme fun x_2 => γ * (x + dl N • x_1 + y) x_2) = μ.lme fun x_1 => ρ.lme fun x_2 => γ * (x x_1 + dl N * X x_2 x_1 + y x_1) -/ exact exp_injective (by simp; /-> ⊢ (↑ρ fun a => ↑μ fun x_1 => rexp (γ * (x x_1 + dl N * X a x_1 + y x_1))) = ↑μ fun x_1 => ↑ρ fun x_2 => rexp (γ * (x x_1 + dl N * X x_2 x_1 + y x_1)) -/ rw [Pr.comm])
    rw [this]; simp only [map_E] at h
    --> h : (∀ (a : A), (↑ρ fun a_1 => X a_1 a) = 0) ∧ ∀ (a a' : A), (↑ρ fun a_1 => X a_1 a * X a_1 a') = K a a'
    --> ⊢ |(μ.ce γ fun a => ρ.ce γ fun ω => x a + dl N * X ω a + y a) - …| ≤ 6 * γ ^ 2 * b ^ 3 * dl N ^ 3
    exact μ.ce_lip h0.le fun a => acg (ρ.ce_taylor h0.le fun ω => amul (abs_of_nonneg (dl_nn N)).le (k ω a))
      (by simp [var, mul_pow, sq (X _ _), h]; /-> a : A  ⊢ (x a + ρ.ce γ fun x => dl N * X x a) + y a - (x a + y a + γ / 2 * dl N ^ 2 * K a a) = (ρ.ce γ fun x => dl N * X x a) - γ / 2 * (dl N ^ 2 * K a a) -/ ring)
  generalize e : (fun a => γ / 2 * (K' a a - q * K a a + c q)) = D
  --> D : A → ℝ;  e : (fun a => γ / 2 * (K' a a - q * K a a + c q)) = D
  --> ⊢ Inv' ξ K c q γ fun N r x => μ.ce γ (x + (↑r * dl N ^ 2 - 1) • D)
  refine ⟨⟨2 * γ, fun N r x => by simpa only [add_right_comm x _ (_ • D)] using Reg.ce μ h0.le _⟩,
    ⟨‖D‖, fun N r x => μ.ce_lip h0.le fun a => acg (amul (norm_le_pi_norm D a) (abs_sq (dl N)).le) (by simp; ring)⟩, fun ν hν => ?_⟩
  --> ν : Pr (A → ℝ);  hν : Noi ν fun x1 x2 => q * K x1 x2
  --> ⊢ ∃ C, ∀ (N r : ℕ) (x : A → ℝ), Sm ξ (dl N) γ ((fun N r x => …) N r) x ≤ Sm ν (dl N) γ ((fun N r x => μ.ce γ (x + (↑r * dl N ^ 2 - 1) • D)) N (r + 1)) x + (C * dl N ^ 3 - γ / 2 * dl N ^ 2 * c q)
  obtain ⟨X, hX⟩ := k hξ; obtain ⟨Y, hY⟩ := k hν
  --> X : ℝ
  --> hX : ∀ (N : ℕ) (x y : A → ℝ), |Sm ξ (dl N) γ (fun x => μ.ce γ (x + y)) x - μ.ce γ fun a => x a + y a + γ / 2 * dl N ^ 2 * K' a a| ≤ X * dl N ^ 3
  --> Y : ℝ
  --> hY : ∀ (N : ℕ) (x y : A → ℝ), |Sm ν (dl N) γ (fun x => μ.ce γ (x + y)) x - μ.ce γ fun a => x a + y a + γ / 2 * dl N ^ 2 * (q * K a a)| ≤ Y * dl N ^ 3
  refine ⟨X + Y, fun N r x => ?_⟩
  --> N r : ℕ;  x : A → ℝ  ⊢ … ≤ … + ((X + Y) * dl N ^ 3 - γ / 2 * dl N ^ 2 * c q)
  have a := (abs_le.1 (hX N x ((r * dl N ^ 2 - 1) • D))).2
  --> a : (Sm ξ (dl N) γ (fun x => μ.ce γ (x + (↑r * dl N ^ 2 - 1) • D)) x - μ.ce γ fun a => x a + ((↑r * dl N ^ 2 - 1) • D) a + γ / 2 * dl N ^ 2 * K' a a) ≤ X * dl N ^ 3
  have b := (abs_le.1 (hY N x ((↑(r + 1) * dl N ^ 2 - 1) • D))).1
  --> b : -(Y * dl N ^ 3) ≤ Sm ν (dl N) γ (fun x => μ.ce γ (x + (↑(r + 1) * dl N ^ 2 - 1) • D)) x - μ.ce γ fun a => x a + ((↑(r + 1) * dl N ^ 2 - 1) • D) a + γ / 2 * dl N ^ 2 * (q * K a a)
  have := μ.ce_addc (γ := γ) (fun a => x a + ((r * dl N ^ 2 - 1) • D) a + γ / 2 * dl N ^ 2 * K' a a) (γ / 2 * dl N ^ 2 * c q)
  --> this : (μ.ce γ fun x_1 => x x_1 + ((↑r * dl N ^ 2 - 1) • D) x_1 + γ / 2 * dl N ^ 2 * K' x_1 x_1 + γ / 2 * dl N ^ 2 * c q) = (μ.ce γ fun a => x a + ((↑r * dl N ^ 2 - 1) • D) a + γ / 2 * dl N ^ 2 * K' a a) + γ / 2 * dl N ^ 2 * c q
  rw [Eq.trans (a := μ.ce γ fun a => _ + _ + _) (by congr! 2; simp [← e]; ring) this] at b; /-> b : -(Y * dl N ^ 3) ≤ … - ((μ.ce γ fun a => x a + ((↑r * dl N ^ 2 - 1) • D) a + γ / 2 * dl N ^ 2 * K' a a) + γ / 2 * dl N ^ 2 * c q) -/ linarith
end
variable {n : ℕ+}
abbrev JJ (n : ℕ+) := Fin n × Fin n → Bool
def ft (e : Fin n × Fin n) (x : Fin n → ℝ) := if e.1 < e.2 then x e.1 * x e.2 * dl n else 0
def Hq (J : JJ n) (x : Fin n → ℝ) := ∑ e, sg (J e) * ft e x
lemma sum_n (f : Fin n → ℝ) : ∑ i, f i = n * av f := by simp [sum_av f]
lemma dl_n : n * dl n ^ 2 = 1 := dl_N n.ne_zero
lemma ft_ker (x y : Fin n → ℝ) : ∑ e, ft e x * ft e y = n / 2 * av (fun i => x i * y i) ^ 2 - av (fun i => (x i * y i) ^ 2) / 2 := by
  have : ∑ i, ∑ j, (ft (i, j) x * ft (i, j) y + ft (j, i) x * ft (j, i) y + if i = j then (x i * y i) ^ 2 * dl n ^ 2 else 0) =
      ∑ i, ∑ j, x i * y i * (x j * y j) * dl n ^ 2 := by congr! 2; unfold ft; /-> x✝¹ : Fin ↑n;  a✝¹ : x✝¹ ∈ univ;  x✝ : Fin ↑n;  a✝ : x✝ ∈ univ  ⊢ (long) -/ grind
  simp [sum_add_distrib, ← sum_mul, ← mul_sum, dl_sq] at this
  --> this : ∑ x_1, ∑ x_2, ft (x_1, x_2) x * ft (x_1, x_2) y + ∑ x_1, ∑ x_2, ft (x_2, x_1) x * ft (x_2, x_1) y + (∑ i, (x i * y i) ^ 2) * (↑↑n)⁻¹ = ((∑ i, x i * y i) * ∑ i, x i * y i) * (↑↑n)⁻¹
  rw [sum_comm] at this; rw [Fintype.sum_prod_type_right]; simp [unif_E]; field_simp at this ⊢; /-> this : (∑ x_1, …) * (1 + 1) * ↑↑n + ∑ x_1, x x_1 ^ 2 * y x_1 ^ 2 = (∑ x_1, x x_1 * y x_1) ^ 2  ⊢ (∑ x_1, ∑ x_2, ft (x_2, x_1) x * ft (x_2, x_1) y) * ↑↑n * 2 = (∑ x_1, x x_1 * y x_1) ^ 2 - ∑ x_1, x x_1 ^ 2 * y x_1 ^ 2 -/ linarith
lemma ft_bd {x : Fin n → ℝ} {b} (h : ∀ i, |x i| ≤ b) (e) : |ft e x| ≤ b ^ 2 * dl n := by
  have := amul (amul (h e.1) (h e.2)) (abs_of_nonneg (dl_nn n)).le
  --> this : |x e.1 * x e.2 * dl ↑n| ≤ b * b * dl ↑n
  unfold ft; /-> ⊢ |if e.1 < e.2 then x e.1 * x e.2 * dl ↑n else 0| ≤ b ^ 2 * dl ↑n -/ grind
lemma Sm_J {ι : Type} [Fintype ι] [DecidableEq ι] (u : ι → A → ℝ) (F x) :
    Sm (∏ i, rad (u i)) 1 0 F x = av fun J : ι → Bool => F fun a => x a + ∑ i, sg (J i) * u i a := by
  simp [Sm, rad, prod_unif, Pi.add_def]
/-- The single-site Parisi recursion, from the top level down. -/
def Rec (q γ : ℕ → ℝ) (N : ℕ) (e : ℝ → ℝ) : ℕ → ℝ → ℝ
  | 0 => e
  | l + 1 => Sm (rad √(q l - q (l + 1)) ^ N) (dl N) (γ (l + 1)) (Rec q γ N e l)
theorem guerra [Fintype A] [Nonempty A] (x f : Fin n → A → ℝ) (hx : ∀ i a, |x i a| ≤ 2) {q γ : ℕ → ℝ} (hq : Antitone q) (hγ : Antitone γ)
    (h0 : ∀ l, 0 ≤ γ l) (hL : 0 < γ 0) {k} (hk : q k = 0) : ∃ C, ∀ N ≠ 0,
    av (fun J : JJ n => (unif (Fin n → A)).ce (γ 0) fun a => ∑ i, f i (a i) -
      γ 0 * (n / 4 * (av (fun i => x i (a i) ^ 2) - q 0) ^ 2 + 4) + Hq J fun i => x i (a i)) ≤
    ∑ i, Rec q γ N (fun H => (unif A).ce (γ 0) fun a => f i a + H * x i a) k 0 -
      n / 4 * ∑ l ∈ range k, γ (l + 1) * (q l ^ 2 - q (l + 1) ^ 2) + 1536 * γ 0 ^ 2 * n * dl n + C * dl N := by
  let X i (a : Fin n → A) := x i (a i)
  let K a b := ∑ i, X i a * X i b
  let c (q : ℝ) := n / 2 * q ^ 2 + 8
  let u e a := ft e (X · a)
  let D a := γ 0 / 2 * (∑ e, u e a * u e a - q 0 * K a a + c (q 0))
  let y (H : Fin n → ℝ) (a : Fin n → A) := ∑ i, (f i (a i) + H i * X i a)
  have hξ := Noi.prod univ u
  --> hξ : Noi (∏ i, rad (u i)) fun a b => ∑ i, u i a * u i b
  have hc (q a b) : q * K a b ≤ ∑ e, u e a * u e b + c q := by
    have := (unif _).le fun i => asq (amul (hx i (a i)) (hx i (b i)))
    --> this : (↑(unif (Fin ↑n)) fun i => (x i (a i) * x i (b i)) ^ 2) ≤ (2 * 2) ^ 2
    simp only [u, ft_ker, K, sum_n, c, X]
    --> ⊢ q * (↑↑n * ↑(unif (Fin ↑n)) fun i => x i (a i) * x i (b i)) ≤ ↑↑n / 2 * (↑(unif (Fin ↑n)) fun i => x i (a i) * x i (b i)) ^ 2 - (↑(unif (Fin ↑n)) fun i => (x i (a i) * x i (b i)) ^ 2) / 2 + (↑↑n / 2 * q ^ 2 + 8)
    linear_combination this / 2 + (n : ℝ) / 2 * sq_nonneg (av (fun i => x i (a i) * x i (b i)) - q)
  have S {δ γ d C} {F} {e : Fin n → ℝ → ℝ} (h : ∀ H, F (y H) = ∑ i, e i (H i) + C) (r : ℕ) :
      ∀ H, Sm ((∏ i, rad (d • X i)) ^ r) δ γ F (y H) = ∑ i, Sm (rad d ^ r) δ γ (e i) (H i) + C := by
    induction' r with r ih generalizing F e; /-> ⊢ ∀ (H : Fin ↑n → ℝ), Sm ((∏ i, rad (d • X i)) ^ 0) δ γ F (y H) = ∑ i, Sm (rad d ^ 0) δ γ (e i) (H i) + C -/ simpa
    --> ih : ∀ {F : ((Fin ↑n → A) → ℝ) → ℝ} {e : Fin ↑n → ℝ → ℝ}, (∀ (H : Fin ↑n → ℝ), F (y H) = ∑ i, e i (H i) + C) → ∀ (H : Fin ↑n → ℝ), Sm ((∏ i, rad (d • X i)) ^ r) δ γ F (y H) = ∑ i, Sm (rad d ^ r) δ γ (e i) (H i) + C
    --> ⊢ ∀ (H : Fin ↑n → ℝ), Sm ((∏ i, rad (d • X i)) ^ (r + 1)) δ γ F (y H) = ∑ i, Sm (rad d ^ (r + 1)) δ γ (e i) (H i) + C
    simp only [pow_succ, Sm_mul]; apply ih
    --> ⊢ ∀ (H : Fin ↑n → ℝ), Sm (∏ i, rad (d • X i)) δ γ F (y H) = ∑ i, Sm (rad d) δ γ (e i) (H i) + C
    suffices ∀ s H, Sm (∏ i ∈ s, rad (d • X i)) δ γ F (y H) = ∑ i, (if i ∈ s then Sm (rad d) δ γ (e i) else e i) (H i) + C by simpa using this univ
    intro s; induction' s using Finset.cons_induction with i s hi ih; /-> ⊢ ∀ (H : Fin ↑n → ℝ), Sm (∏ i ∈ ∅, rad (d • X i)) δ γ F (y H) = ∑ i, (if i ∈ ∅ then Sm (rad d) δ γ (e i) else e i) (H i) + C -/ simpa
    --> i : Fin ↑n;  s : Finset (Fin ↑n);  hi : i ∉ s
    --> ih : ∀ (H : Fin ↑n → ℝ), Sm (∏ i ∈ s, rad (d • X i)) δ γ F (y H) = ∑ i, (if i ∈ s then Sm (rad d) δ γ (e i) else e i) (H i) + C
    --> ⊢ ∀ (H : Fin ↑n → ℝ), Sm (∏ i ∈ cons i s hi, rad (d • X i)) δ γ F (y H) = ∑ i_1, (if i_1 ∈ cons i s hi then Sm (rad d) δ γ (e i_1) else e i_1) (H i_1) + C
    intro H
    --> H : Fin ↑n → ℝ
    have (t : ℝ) : y H + δ • t • d • X i = y (H + Pi.single i (δ * (t * d))) := by
      ext; simp [y, add_mul, sum_add_distrib, Pi.single_apply]; /-> x✝ : Fin ↑n → A  ⊢ ∑ x, f x (x✝ x) + ∑ x, H x * X x x✝ + δ * (t * (d * X i x✝)) = ∑ x, f x (x✝ x) + (∑ x, H x * X x x✝ + δ * (t * d) * X i x✝) -/ ring
    rw [prod_cons, Sm_mul, Sm, rad, ce_map]; simp only [this, ih, Fintype.sum_eq_add_sum_subtype_ne _ i]
    --> ⊢ ((unif Bool).ce γ fun a => (if i ∈ s then Sm (rad d) δ γ (e i) else e i) ((H + Pi.single i (δ * (sg a * d))) i) + ∑ i_1, (if ↑i_1 ∈ s then Sm (rad d) δ γ (e ↑i_1) else e ↑i_1) ((H + Pi.single i (δ * (sg a * d))) ↑i_1) + C) = (if i ∈ cons i s hi then Sm (rad d) δ γ (e i) else e i) (H i) + ∑ i_1, (if ↑i_1 ∈ cons i s hi then Sm (rad d) δ γ (e ↑i_1) else e ↑i_1) (H ↑i_1) + C
    simp [fun j : {j // j ≠ i} => j.2, hi, Sm, rad]
  have T k : ∃ F, Inv' (∏ e, rad (u e)) K c (q k) (γ k) F ∧ ∀ N ≠ 0, F N 0 = (fun x => (unif _).ce (γ 0) (x + -D)) ∧ ∀ H, F N N (y H) =
      ∑ i, Rec q γ N (fun H => (unif A).ce (γ 0) fun a => f i a + H * x i a) k (H i) + -(n / 4 * ∑ l ∈ range k, γ (l + 1) * (q l ^ 2 - q (l + 1) ^ 2)) := by
    induction' k with k ih
    --> hk : q k = 0
    --> ⊢ ∃ F, Inv' (∏ e, rad (u e)) K c (q 0) (γ 0) F ∧ ∀ (N : ℕ), N ≠ 0 → … ∧ ∀ (H : Fin ↑n → ℝ), F N N (y H) = ∑ i, Rec q γ N … 0 (H i) + -(↑↑n / 4 * ∑ l ∈ range 0, …)
    · refine ⟨_, .base hξ (unif _) hL, fun N hN => ⟨by simp [D], fun H => ?_⟩⟩
      --> N : ℕ;  hN : N ≠ 0;  H : Fin ↑n → ℝ
      --> ⊢ (unif (Fin ↑n → A)).ce (γ 0) (y H + (↑N * dl N ^ 2 - 1) • fun a => γ 0 / 2 * (∑ i, u i a * u i a - q 0 * K a a + c (q 0))) = …
      simp [dl_N hN, Rec, ce, hL.ne', ← sum_div]
      --> ⊢ ((unif (Fin ↑n → A)).lme fun x => γ 0 * y H x) = ∑ i, (unif A).lme fun x_1 => γ 0 * (f i x_1 + H i * x i x_1)
      exact exp_injective (by simp only [y, X, mul_sum, exp_sum, exp_lme, ← av_prod])
    --> ih : ∃ F, Inv' (∏ e, rad (u e)) K c (q k) (γ k) F ∧ ∀ (N : ℕ), N ≠ 0 → (F N 0 = fun x => (unif (Fin ↑n → A)).ce (γ 0) (x + -D)) ∧ ∀ (H : Fin ↑n → ℝ), F N N (y H) = ∑ i, Rec q γ N (fun H => (unif A).ce (γ 0) fun a => f i a + H * x i a) k (H i) + -(↑↑n / 4 * ∑ l ∈ range k, γ (l + 1) * (q l ^ 2 - q (l + 1) ^ 2))
    --> ⊢ ∃ F, Inv' (∏ e, rad (u e)) K c (q (k + 1)) (γ (k + 1)) F ∧ ∀ (N : ℕ), N ≠ 0 → … ∧ ∀ (H : Fin ↑n → ℝ), F N N (y H) = ∑ i, Rec q γ N … (k + 1) (H i) + -(↑↑n / 4 * ∑ l ∈ range (k + 1), …)
    obtain ⟨F, h, e⟩ := ih
    --> F : ℕ → ℕ → ((Fin ↑n → A) → ℝ) → ℝ;  h : Inv' (∏ e, rad (u e)) K c (q k) (γ k) F
    --> e : ∀ (N : ℕ), N ≠ 0 → (F N 0 = fun x => (unif (Fin ↑n → A)).ce (γ 0) (x + -D)) ∧ ∀ (H : Fin ↑n → ℝ), F N N (y H) = ∑ i, Rec q γ N (fun H => (unif A).ce (γ 0) fun a => f i a + H * x i a) k (H i) + -(↑↑n / 4 * ∑ l ∈ range k, γ (l + 1) * (q l ^ 2 - q (l + 1) ^ 2))
    have := Noi.prod univ fun i => √(q k - q (k + 1)) • X i
    --> this : Noi (∏ i, rad (√(q k - q (k + 1)) • X i)) fun a b => ∑ i, (√(q k - q (k + 1)) • X i) a * (√(q k - q (k + 1)) • X i) b
    simp [mul_mul_mul_comm _ (X _ _), hq k.le_succ, ← mul_sum] at this
    --> this : Noi (∏ i, rad (√(q k - q (k + 1)) • X i)) fun a b => (q k - q (k + 1)) * ∑ i, X i a * X i b
    refine ⟨_, (h.low hξ (hc _) (h0 _) (hγ k.le_succ)).step this (h0 _), fun N hN => ⟨by simp [(e N hN).1], fun H => ?_⟩⟩
    --> N : ℕ;  hN : N ≠ 0;  H : Fin ↑n → ℝ
    --> ⊢ Sm ((∏ i, rad (√(q k - q (k + 1)) • X i)) ^ N) (dl N) (γ k.succ) (F N N) (y H) + ↑N * dl N ^ 2 * (γ k.succ / 2 * (c (q (k + 1)) - c (q k))) = …
    simp only [S (e N hN).2, dl_N hN, Rec, sum_range_succ, c]; ring
  --> T : ∀ (k : ℕ), ∃ F, Inv' (∏ e, rad (u e)) K c (q k) (γ k) F ∧ ∀ (N : ℕ), N ≠ 0 → (F N 0 = fun x => (unif (Fin ↑n → A)).ce (γ 0) (x + -D)) ∧ ∀ (H : Fin ↑n → ℝ), F N N (y H) = ∑ i, Rec q γ N (fun H => (unif A).ce (γ 0) fun a => f i a + H * x i a) k (H i) + -(↑↑n / 4 * ∑ l ∈ range k, γ (l + 1) * (q l ^ 2 - q (l + 1) ^ 2))
  obtain ⟨F, h, e⟩ := T k
  --> F : ℕ → ℕ → ((Fin ↑n → A) → ℝ) → ℝ;  h : Inv' (∏ e, rad (u e)) K c (q k) (γ k) F
  --> e : ∀ (N : ℕ), N ≠ 0 → (F N 0 = fun x => (unif (Fin ↑n → A)).ce (γ 0) (x + -D)) ∧ ∀ (H : Fin ↑n → ℝ), F N N (y H) = ∑ i, Rec q γ N (fun H => (unif A).ce (γ 0) fun a => f i a + H * x i a) k (H i) + -(↑↑n / 4 * ∑ l ∈ range k, γ (l + 1) * (q l ^ 2 - q (l + 1) ^ 2))
  obtain ⟨C, h⟩ := (h.low hξ (hc _) le_rfl (h0 _)).2.2 1 (by simpa [hk] using Noi.one)
  --> C : ℝ
  --> h : ∀ (N r : ℕ) (x : (Fin ↑n → A) → ℝ), Sm (∏ e, rad (u e)) (dl N) 0 (F N r) x ≤ Sm 1 (dl N) 0 (F N (r + 1)) x + (C * dl N ^ 3 - 0 / 2 * dl N ^ 2 * c (q k))
  refine ⟨C, fun N hN => ?_⟩
  --> N : ℕ;  hN : N ≠ 0
  have h := Sm_iter (F N) (by simpa using h N) N (y 0)
  --> h : Sm ((∏ e, rad (u e)) ^ N) (dl N) 0 (F N 0) (y 0) ≤ F N N (y 0) + ↑N * (C * dl N ^ 3)
  rw [(e N hN).1, (e N hN).2] at h
  --> h : Sm ((∏ e, rad (u e)) ^ N) (dl N) 0 (fun x => (unif (Fin ↑n → A)).ce (γ 0) (x + -D)) (y 0) ≤ ∑ i, Rec q γ N (fun H => (unif A).ce (γ 0) fun a => f i a + H * x i a) k (0 i) + -(↑↑n / 4 * ∑ l ∈ range k, γ (l + 1) * (q l ^ 2 - q (l + 1) ^ 2)) + ↑N * (C * dl N ^ 3)
  have l := (abs_le.1 (lindeberg (u := u) (unif _) hL.le (fun e a => ft_bd (fun _ => hx _ _) e) hN (y 0 + -D))).2
  --> l : Sm (∏ i, rad (u i)) 1 0 ((unif (Fin ↑n → A)).ce (γ 0)) (y 0 + -D) - Sm ((∏ i, rad (u i)) ^ N) (dl N) 0 ((unif (Fin ↑n → A)).ce (γ 0)) (y 0 + -D) ≤ 24 * γ 0 ^ 2 * ∑ i, (2 ^ 2 * dl ↑n) ^ 3
  rw [Sm_J] at l
  --> l : (↑(unif (Fin ↑n × Fin ↑n → Bool)) fun J => (unif (Fin ↑n → A)).ce (γ 0) fun a => (y 0 + -D) a + ∑ i, sg (J i) * u i a) - … ≤ …
  refine le_trans (Pr.mono _ fun J => ce_mono _ hL.le fun a => ?_) ((sub_le_iff_le_add.1 l).trans ?_)
  --> J : JJ n;  a : Fin ↑n → A  ⊢ (… + Hq J fun i => x i (a i)) ≤ (y 0 + -D) a + ∑ i, sg (J i) * u i a
  · simp only [D, u, ft_ker, K, sum_n fun i => X i _ * _]; simp [y, Hq, X, c, ← sq]
    --> ⊢ … + γ 0 / 2 * (↑↑n / 2 * (↑(unif (Fin ↑n)) fun i => x i (a i) ^ 2) ^ 2 - (↑(unif (Fin ↑n)) fun i => (x i (a i) ^ 2) ^ 2) / 2 - q 0 * (↑↑n * ↑(unif (Fin ↑n)) fun i => x i (a i) ^ 2) + (↑↑n / 2 * q 0 ^ 2 + 8)) ≤ ∑ i, f i (a i)
    linear_combination γ 0 / 4 * (unif _).nn fun i => sq_nonneg (x i (a i) ^ 2)
  --> ⊢ 24 * γ 0 ^ 2 * ∑ i, (2 ^ 2 * dl ↑n) ^ 3 + Sm ((∏ i, rad (u i)) ^ N) (dl N) 0 ((unif (Fin ↑n → A)).ce (γ 0)) (y 0 + -D) ≤ …
  simp [Sm, add_right_comm _ (-D)] at h ⊢
  --> h : (↑((∏ e, rad (u e)) ^ N) fun v => (unif (Fin ↑n → A)).ce (γ 0) (y 0 + dl N • v + -D)) ≤ ∑ x_1, Rec q γ N (fun H => (unif A).ce (γ 0) fun a => f x_1 a + H * x x_1 a) k 0 + … + ↑N * (C * dl N ^ 3)
  --> ⊢ (24 * γ 0 ^ 2 * (↑↑n * ↑↑n * (2 ^ 2 * dl ↑n) ^ 3) + ↑((∏ i, rad (u i)) ^ N) fun v => (unif (Fin ↑n → A)).ce (γ 0) (y 0 + dl N • v + -D)) ≤ …
  linear_combination h + C * dl N * dl_N hN + 1536 * γ 0 ^ 2 * n * dl n * dl_n (n := n)
end Q
end
end

section -- Q.Pin
noncomputable section
open Finset Real Filter Topology
set_option autoImplicit false
set_option maxHeartbeats 400000
namespace Q
open Pr
variable [Ch] {n : ℕ+}
abbrev Cf (n : ℕ+) := Fin n → P
variable (H : Cf n → ℝ) (U : Finset (Fin n))
def cnd (σ : Cf n) := ((unif (Cf n)).map fun τ i => if i ∈ U then σ i else τ i).tilt H
abbrev gb := (unif (Cf n)).tilt H
variable {H U} {σ τ : Cf n} {U' : Finset (Fin n)} {f g : Cf n → ℝ}
lemma cnd_meas (h : ∀ τ, (∀ i ∈ U, τ i = σ i) → f τ = g τ) : cnd H U σ f = cnd H U σ g := by
  simp only [cnd, tilt_E, map_E]; congr! 4; /-> ⊢ (f fun i => if i ∈ U then σ i else x✝ i) = g fun i => if i ∈ U then σ i else x✝ i -/ exact h _ (by grind)
lemma cnd_cg (h : ∀ i ∈ U, τ i = σ i) : cnd H U τ = cnd H U σ := by simp +contextual [cnd, h]
lemma tower (h : U ⊆ U') (f) : cnd H U σ (cnd H U' · f) = cnd H U σ f := by
  have m := av_mix (fun (σ τ : Cf n) i => if i ∈ U' then σ i else τ i) (by grind)
  --> m : ∀ (f : Cf n → ℝ), (↑(unif (Cf n)) fun a => ↑(unif (Cf n)) fun b => f fun i => if i ∈ U' then a i else b i) = ↑(unif (Cf n)) f
  have e (a b c : P) (i) : (if i ∈ U then a else if i ∈ U' then b else c) = if i ∈ U' then (if i ∈ U then a else b) else c := by grind
  simp only [cnd, tilt_E, map_E]; congr 1; rw [← m]; symm; rw [← m]; simp only [e]
  congr! 2; simp +contextual; rw [mul_div_cancel₀ _ pos]
lemma tower0 (f) : gb H (cnd H U · f) = gb H f := by
  have : cnd H ∅ 0 = gb H := rfl
  exact this ▸ tower (by simp) f
lemma cnd_meas' (F : Pr (Cf n) → Cf n → ℝ) : cnd H U σ (fun τ => F (cnd H U τ) τ) = cnd H U σ (F (cnd H U σ)) :=
  cnd_meas fun _ h => by rw [cnd_cg h]
lemma cnd_swap (F : Cf n → Cf n → ℝ) : gb H (fun σ => cnd H U σ (F · σ)) = gb H fun σ => cnd H U σ (F σ) := by
  rw [← tower0 (U := U)]; symm; rw [← tower0 (U := U)]
  --> ⊢ (↑(gb H) fun x => ↑(cnd H U x) fun σ => ↑(cnd H U σ) (F σ)) = ↑(gb H) fun x => ↑(cnd H U x) …
  exact cg _ fun σ => by rw [cnd_meas' fun μ σ => μ (F σ), cnd_meas' fun μ σ => μ (F · σ), Pr.comm]
lemma cnd_dom (H : Cf n → ℝ) (U) : ∃ R : Cf n → ℝ, (∀ σ, 0 < R σ) ∧ gb H R ≤ Fintype.card P ^ U.card ∧
    ∀ σ (F : Cf n → ℝ), (∀ τ, 0 ≤ F τ) → cnd H U σ F ≤ R σ * gb H F := by
  let p (y : U → P) := gb H fun τ => if U.restrict τ = y then 1 else 0
  have (σ : _) : 0 < p (U.restrict σ) := div_pos (div_pos (sum_pos' (fun _ _ => pos) ⟨σ, by simp [exp_pos]⟩) pos) pos
  refine ⟨fun σ => (p (U.restrict σ))⁻¹, by simpa, ?_, fun σ F h => ?_⟩
  --> ⊢ (↑(gb H) fun σ => (p (U.restrict σ))⁻¹) ≤ ↑(Fintype.card P) ^ #U
  · trans gb H fun σ => ∑ y, (if U.restrict σ = y then 1 else 0) * (p y)⁻¹; /-> ⊢ (↑(gb H) fun σ => (p (U.restrict σ))⁻¹) ≤ ↑(gb H) fun σ => ∑ y, (if U.restrict σ = y then 1 else 0) * (p y)⁻¹ -/ simp
    --> ⊢ (↑(gb H) fun σ => ∑ y, (if U.restrict σ = y then 1 else 0) * (p y)⁻¹) ≤ ↑(Fintype.card P) ^ #U
    simp only [Pr.sum, mulc]; grw [sum_le_sum fun y _ => mul_inv_le_one (a := p y)]; /-> ⊢ ∑ i, 1 ≤ ↑(Fintype.card P) ^ #U -/ simp
  --> σ : Cf n;  F : Cf n → ℝ;  h : ∀ (τ : Cf n), 0 ≤ F τ
  --> ⊢ ↑(cnd H U σ) F ≤ (fun σ => (p (U.restrict σ))⁻¹) σ * ↑(gb H) F
  rw [le_inv_mul_iff₀ (this σ), ← mulc, ← tower0 (U := U) F]; gcongr with τ
  --> τ : Cf n  ⊢ (if U.restrict τ = U.restrict σ then 1 else 0) * ↑(cnd H U σ) F ≤ ↑(cnd H U τ) F
  split_ifs with e; simp [cnd_cg fun i h => congrFun e ⟨i, h⟩]; /-> e : ¬U.restrict τ = U.restrict σ  ⊢ 0 * ↑(cnd H U σ) F ≤ ↑(cnd H U τ) F -/ simpa using Pr.nn _ h
def ind (j : Fin n) (s : P) (τ : Cf n) : ℝ := if τ j = s then 1 else 0
lemma ind_bd (j : Fin n) (s τ) : |ind j s τ| ≤ 1 := by unfold ind; /-> ⊢ |if τ j = s then 1 else 0| ≤ 1 -/ grind
lemma ind_sum (f : P → ℝ) (τ : Cf n) (j) : f (τ j) = Fintype.card P * av fun s => f s * ind j s τ := by rw [← sum_av]; /-> ⊢ f (τ j) = ∑ a, f a * ind j a τ -/ simp [ind]
def dep (μ : Pr (Cf n)) := av fun k => av fun r => av fun j => av fun s => μ.cov (ind k r) (ind j s) ^ 2
lemma dep_bd (μ : Pr (Cf n)) : |dep μ| ≤ (2 * 1 * 1) ^ 2 := by unfold dep; /-> ⊢ |↑(unif (Fin ↑n)) fun k => ↑(unif P) fun r => ↑(unif (Fin ↑n)) fun j => ↑(unif P) fun s => μ.cov (ind k r) (ind j s) ^ 2| ≤ (2 * 1 * 1) ^ 2 -/ bd [ind_bd]
lemma Pr.sq_bd {α : Type} (μ : Pr α) {f g : α → ℝ} {C : ℝ} (h : ∀ x, f x ^ 2 ≤ C * g x) : μ f ^ 2 ≤ C * μ g := by
  grw [sq_le, μ.mono h, cmul]
lemma dep_le (μ : Pr (Cf n)) {f : Fin n → P → ℝ} {C} (h : ∀ j s, |f j s| ≤ C) :
    μ (fun τ => av (fun j => f j (τ j) - μ fun τ => f j (τ j)) ^ 2) ^ 2 ≤ (Fintype.card P * C * (Fintype.card P * C)) ^ 2 * dep μ := by
  have h (j s) := amul (Nat.abs_cast (Fintype.card P)).le (h j s)
  --> h : ∀ (j : Fin ↑n) (s : P), |↑(Fintype.card P) * f j s| ≤ ↑(Fintype.card P) * C
  refine le_trans (le_of_eq ?_) (sq_bd _ fun k => sq_bd _ fun r => sq_bd _ fun j => sq_bd _ fun s =>
    (mul_pow ..).trans_le (mul_le_mul_of_nonneg_right (asq (amul (h k r) (h j s))) pos))
  --> ⊢ … = (↑(unif (Fin ↑n)) fun k => ↑(unif P) fun r => ↑(unif (Fin ↑n)) fun j => ↑(unif P) fun s => ↑(Fintype.card P) * f k r * (↑(Fintype.card P) * f j s) * μ.cov (ind k r) (ind j s)) ^ 2
  have e (τ : Cf n) j : f j (τ j) - μ (fun τ => f j (τ j)) = av fun s => Fintype.card P * f j s * (ind j s τ - μ (ind j s)) := by
    conv_lhs => rw [ind_sum (f j), funext (ind_sum (f j) · j)]
    --> ⊢ ((↑(Fintype.card P) * ↑(unif P) fun s => f j s * ind j s τ) - ↑μ fun x => ↑(Fintype.card P) * ↑(unif P) fun s => f j s * ind j s x) = …
    simp [μ.comm, mul_sub, mul_assoc]
  simp only [e, cov_eq, ← μ.cmul, ← μ.comm, mul_mul_mul_comm _ _ (_ - _) (_ - _ : ℝ), (unif _).cmul, mulc, sq]
def Phi (H : Cf n → ℝ) (U) := av fun j => av fun s => gb H fun σ => cnd H U σ (ind j s) ^ 2
lemma Phi_inc (h : U ⊆ U') : Phi H U' - Phi H U = gb H fun σ => av fun j => av fun s =>
    cnd H U σ fun τ => (cnd H U' τ (ind j s) - cnd H U σ (ind j s)) ^ 2 := by
  simp [sq_sub, var, tower h, Phi, (gb H).comm, tower0]
lemma Phi_dep : gb H (fun σ => dep (cnd H U σ)) ≤ av fun k => Phi H (insert k U) - Phi H U := by
  simp only [Phi_inc (subset_insert _ _), ← (gb H).comm]
  --> ⊢ (↑(gb H) fun σ => dep (cnd H U σ)) ≤ ↑(gb H) fun x => ↑(unif (Fin ↑n)) fun y => ↑(unif (Fin ↑n)) fun j => ↑(unif P) fun s => ↑(cnd H U x) fun τ => (↑(cnd H (insert y U) τ) (ind j s) - ↑(cnd H U x) (ind j s)) ^ 2
  refine mono _ fun σ => mono _ fun k => Pr.le _ fun r => mono _ fun j => mono _ fun s => ?_
  --> σ : Cf n;  k : Fin ↑n;  r : P;  j : Fin ↑n;  s : P
  --> ⊢ (cnd H U σ).cov (ind k r) (ind j s) ^ 2 ≤ ↑(cnd H U σ) fun τ => (↑(cnd H (insert k U) τ) (ind j s) - ↑(cnd H U σ) (ind j s)) ^ 2
  refine le_trans (le_of_eq ?_) ((sq_bd _ fun τ => (mul_pow ..).trans_le (mul_le_mul_of_nonneg_right (asq (ind_bd k r τ)) (sq_nonneg _))).trans_eq (by rw [one_pow, one_mul]))
  --> ⊢ … = (↑(cnd H U σ) fun τ => ind k r τ * …) ^ 2
  simp only [cov, mul_sub, Pr.sub, mulc]; rw [← tower (subset_insert k U)]; congr! 4
  --> x✝ : Fin ↑n → P
  --> ⊢ (↑(cnd H (insert k U) x✝) fun x => ind k r x * ind j s x) = ind k r x✝ * ↑(cnd H (insert k U) x✝) (ind j s)
  rw [← cmul]; /-> ⊢ … = ↑(cnd H (insert k U) x✝) fun x => ind k r x✝ * ind j s x -/ exact cnd_meas fun _ h => by simp [ind, h]
def dn (U : Finset (Fin n)) := av fun i => if i ∈ U then 1 else 0
omit [Ch]
lemma dn_eq (U : Finset (Fin n)) : dn U = U.card * dl n ^ 2 := by simp [dn, unif_E, dl_sq, div_eq_mul_inv]
lemma dn_mono (h : U ⊆ U') : dn U ≤ dn U' := mono _ (by grind)
lemma dn_nn : 0 ≤ dn U := Pr.nn _ fun _ => pos
lemma select (V : Ultrafilter ℕ+) (hV : Zr V fun n : ℕ+ => dl n) (Φ : ∀ n : ℕ+, Finset (Fin n) → ℝ) (b : ∀ n U, |Φ n U| ≤ 1) (m : ∀ n, Monotone (Φ n)) :
    ∃ U : ∀ n : ℕ+, Finset (Fin n), Zr V (fun n => dn (U n)) ∧ (∀ n, av (fun k => Φ n (insert k (U n))) ≤ Φ n (U n) + dl n) ∧
    ∀ η > 0, ∃ τ > 0, ∃ U' : ∀ n : ℕ+, Finset (Fin n), (∀ n, U n ⊆ U' n) ∧ (∀ n, av (fun k => Φ n (insert k (U' n))) ≤ Φ n (U' n) + dl n) ∧
    ∀ᶠ n in V, τ ≤ dn (U' n) ∧ dn (U' n) ≤ η ∧ Φ n (U' n) ≤ Φ n (U n) + η := by
  simp only [abs_le] at b
  --> b : ∀ (n : ℕ+) (U : Finset (Fin ↑n)), -1 ≤ Φ n U ∧ Φ n U ≤ 1
  have p (n : ℕ+) U : ∃ U' ⊇ U, dn U' ≤ dn U + 2 * dl n ∧ av (fun k => Φ n (insert k U')) ≤ Φ n U' + dl n := by
    obtain ⟨U', s, h⟩ := exists_max_image (Ici U) (fun U => Φ n U - U.card * dl n) (by simp)
    --> U' : Finset (Fin ↑n);  s : U' ∈ Ici U
    --> h : ∀ x' ∈ Ici U, Φ n x' - ↑(#x') * dl ↑n ≤ Φ n U' - ↑(#U') * dl ↑n
    simp at s h; have := dl_nn n
    --> s : U ⊆ U';  h : ∀ (x' : Finset (Fin ↑n)), U ⊆ x' → Φ n x' ≤ Φ n U' - ↑(#U') * dl ↑n + ↑(#x') * dl ↑n
    --> this : 0 ≤ dl ↑n
    refine ⟨U', s, ?_, Pr.le _ fun k => ?_⟩
    --> ⊢ dn U' ≤ dn U + 2 * dl ↑n
    · simp only [dn_eq]; /-> ⊢ ↑(#U') * dl ↑n ^ 2 ≤ ↑(#U) * dl ↑n ^ 2 + 2 * dl ↑n -/ linear_combination dl n * (h U le_rfl + (b n U).1 + (b n U').2)
    --> k : Fin ↑n  ⊢ Φ n (insert k U') ≤ Φ n U' + dl ↑n
    grw [h _ (s.trans (subset_insert k _)), card_insert_le]; push_cast; /-> ⊢ Φ n U' - ↑(#U') * dl ↑n + (↑(#U') + 1) * dl ↑n ≤ Φ n U' + dl ↑n -/ linarith
  choose R s d i using p
  --> R : (n : ℕ+) → Finset (Fin ↑n) → Finset (Fin ↑n);  s : ∀ (n : ℕ+) (U : Finset (Fin ↑n)), R n U ⊇ U
  --> d : ∀ (n : ℕ+) (U : Finset (Fin ↑n)), dn (R n U) ≤ dn U + 2 * dl ↑n
  --> i : ∀ (n : ℕ+) (U : Finset (Fin ↑n)), (↑(unif (Fin ↑n)) fun k => Φ n (insert k (R n U))) ≤ Φ n (R n U) + dl ↑n
  let S := {x | ∃ τ > 0, ∀ᶠ n in V, ∀ U, dn U ≤ τ → Φ n U ≤ x}
  have bS : BddBelow S := ⟨-1, fun x ⟨τ, p, h⟩ => let ⟨n, h⟩ := h.exists; (b n ∅).1.trans (h _ (by simp [dn, p.le]))⟩
  choose U u using fun n => Finite.exists_min fun U => max (dn U) (sInf S - Φ n U)
  --> U : (n : ℕ+) → Finset (Fin ↑n)
  --> u : ∀ (n : ℕ+) (x : Finset (Fin ↑n)), max (dn (U n)) (sInf S - Φ n (U n)) ≤ max (dn x) (sInf S - Φ n x)
  have z : Le V fun n => max (dn (U n)) (sInf S - Φ n (U n)) := fun η p => by
    --> η : ℝ;  p : η > 0  ⊢ ∀ᶠ (ω : ℕ+) in ↑V, (fun n => max (dn (U n)) (sInf S - Φ n (U n))) ω ≤ η
    have : sInf S - η ∉ S := notMem_of_lt_csInf lin bS
    refine (V.eventually_not.2 fun h => this ⟨η, p, h⟩).mono fun n h => ?_
    --> n : ℕ+;  h : ¬∀ (U : Finset (Fin ↑n)), dn U ≤ η → Φ n U ≤ sInf S - η
    --> ⊢ (fun n => max (dn (U n)) (sInf S - Φ n (U n))) n ≤ η
    push Not at h; obtain ⟨X, a, b⟩ := h; /-> X : Finset (Fin ↑n);  a : dn X ≤ η;  b : sInf S - η < Φ n X -/ exact (u n X).trans (max_le a lin)
  have z2 : Zr V fun n => dn (R n (U n)) := ((z.add (hV.cm 2).le).cg fun n => by grw [d]; simp).nn fun _ => dn_nn
  refine ⟨_, z2, fun _ => i _ _, fun η p => ?_⟩
  --> η : ℝ;  p : η > 0
  --> ⊢ ∃ τ > 0, ∃ U', (∀ (n : ℕ+), R n (U n) ⊆ U' n) ∧ … ∧ ∀ᶠ (n : ℕ+) in ↑V, τ ≤ dn (U' n) ∧ dn (U' n) ≤ η ∧ Φ n (U' n) ≤ Φ n (R n (U n)) + η
  obtain ⟨x, ⟨τ, t, h⟩, e⟩ := lt_sInf_add_pos (s := S) ⟨1, 1, by simp [b]⟩ (half_pos p)
  --> x : ℝ;  e : x < sInf S + η / 2;  τ : ℝ;  t : τ > 0
  --> h : ∀ᶠ (n : ℕ+) in ↑V, ∀ (U : Finset (Fin ↑n)), dn U ≤ τ → Φ n U ≤ x
  obtain ⟨c, c0, c1⟩ := exists_between (show 0 < min (min τ η) 1 / 6 from pos)
  --> c : ℝ;  c0 : 0 < c;  c1 : c < min (min τ η) 1 / 6
  choose B _ hB using fun n : ℕ+ => exists_subset_card_eq (s := (univ : Finset (Fin n))) (n := ⌈c * n⌉₊) (by simp; /-> n : ℕ+  ⊢ c ≤ 1 -/ grind)
  --> B : (n : ℕ+) → Finset (Fin ↑n);  h✝ : ∀ (n : ℕ+), B n ⊆ univ;  hB : ∀ (n : ℕ+), #(B n) = ⌈c * ↑↑n⌉₊
  refine ⟨c, c0, fun n => R n (R n (U n) ∪ B n), fun n => subset_union_left.trans (s _ _), fun _ => i _ _, ?_⟩
  --> ⊢ ∀ᶠ (n : ℕ+) in ↑V, c ≤ dn ((fun n => R n (R n (U n) ∪ B n)) n) ∧ dn ((fun n => R n (R n (U n) ∪ B n)) n) ≤ η ∧ Φ n ((fun n => R n (R n (U n) ∪ B n)) n) ≤ Φ n (R n (U n)) + η
  filter_upwards [h, z _ (half_pos p), z2.le c c0, hV.le c c0] with n h z z2 v
  --> n : ℕ+;  h : ∀ (U : Finset (Fin ↑n)), dn U ≤ τ → Φ n U ≤ x
  --> z : max (dn (U n)) (sInf S - Φ n (U n)) ≤ η / 2;  z2 : dn (R n (U n)) ≤ c;  v : dl ↑n ≤ c
  --> ⊢ c ≤ dn (R n (R n (U n) ∪ B n)) ∧ dn (R n (R n (U n) ∪ B n)) ≤ η ∧ Φ n (R n (R n (U n) ∪ B n)) ≤ Φ n (R n (U n)) + η
  have b1 : c ≤ dn (B n) := by grw [dn_eq, hB, ← Nat.le_ceil, mul_assoc, dl_n, mul_one]
  have b2 : dn (B n) ≤ c + dl n := by grw [dn_eq, hB, Nat.ceil_lt_add_one pos]; /-> ⊢ (c * ↑↑n + 1) * dl ↑n ^ 2 ≤ c + dl ↑n -/ nlinarith [@dl_n n, dl_nn n, dl_le n]
  have : dn (R n (U n) ∪ B n) ≤ dn (R n (U n)) + dn (B n) := (mono _ (by grind)).trans_eq (Pr.add ..)
  have : dn (R n (R n (U n) ∪ B n)) ≤ min (min τ η) 1 := by grw [d]; /-> ⊢ dn (R n (U n) ∪ B n) + 2 * dl ↑n ≤ min (min τ η) 1 -/ linarith
  simp only [le_min_iff, max_le_iff] at this z
  --> this : (dn (R n (R n (U n) ∪ B n)) ≤ τ ∧ dn (R n (R n (U n) ∪ B n)) ≤ η) ∧ dn (R n (R n (U n) ∪ B n)) ≤ 1
  --> z : dn (U n) ≤ η / 2 ∧ sInf S - Φ n (U n) ≤ η / 2
  exact ⟨b1.trans (dn_mono (subset_union_right.trans (s _ _))), this.1.2, by linarith [h _ this.1.1, m n (s n (U n))]⟩
section
variable {Ω I : Type} {V : Filter Ω} {X Y X' Y' : Ω → ℝ}
lemma ulim (U : Ultrafilter Ω) (X : Ω → ℝ) : (∃ C, ∀ ω, |X ω| ≤ C) → ∃ x, Tendsto X U (𝓝 x)
  | ⟨C, h⟩ => (isCompact_Icc.ultrafilter_le_nhds (U.map X) (tendsto_principal.2 (.of_forall fun ω => abs_le.1 (h ω)))).imp fun _ => And.right
/-- Bounded and asymptotically equal. -/
def Ap (V : Filter Ω) (X Y : Ω → ℝ) := ∀ U : Ultrafilter Ω, U ≤ V → ∃ x, Tendsto X U (𝓝 x) ∧ Tendsto Y U (𝓝 x)
lemma Zr.ap (h : Zr V fun ω => X ω - Y ω) (b : ∃ C, ∀ ω, |Y ω| ≤ C) : Ap V X Y := fun U l =>
  (ulim U Y b).imp fun _ k => ⟨by simpa using Tendsto.add (h.mono l) k, k⟩
namespace Ap
lemma zr (h : Ap V X Y) : Zr V fun ω => X ω - Y ω := (tendsto_iff_ultrafilter ..).2 fun U l => let ⟨_, a, b⟩ := h U l; by simpa using a.sub b
lemma rf (X : Ω → ℝ) (b : ∃ C, ∀ ω, |X ω| ≤ C) : Ap V X X := Zr.ap Zr.zero.cg b
lemma fn2 (h : Ap V X Y) (k : Ap V X' Y') (f : ℝ → ℝ → ℝ) (c : Continuous fun p : ℝ × ℝ => f p.1 p.2 := by fun_prop) :
    Ap V (fun ω => f (X ω) (X' ω)) fun ω => f (Y ω) (Y' ω) := fun U l =>
  let ⟨_, a, b⟩ := h U l; let ⟨_, d, e⟩ := k U l; ⟨_, ((c.tendsto _).comp (a.prodMk_nhds d) :), ((c.tendsto _).comp (b.prodMk_nhds e) :)⟩
lemma fn (h : Ap V X Y) (f : ℝ → ℝ) (c : Continuous f := by fun_prop) : Ap V (fun ω => f (X ω)) fun ω => f (Y ω) := h.fn2 h fun x _ => f x
lemma avg [Fintype I] [Nonempty I] {X Y : I → Ω → ℝ} (h : ∀ i, Ap V (X i) (Y i)) : Ap V (fun ω => av (X · ω)) fun ω => av (Y · ω) := fun U l => by
  --> ⊢ ∃ x, Tendsto (fun ω => ↑(unif I) fun x => X x ω) (↑U) (𝓝 x) ∧ Tendsto (fun ω => ↑(unif I) fun x => Y x ω) (↑U) (𝓝 x)
  choose x a b using fun i => h i U l
  --> x : I → ℝ;  a : ∀ (i : I), Tendsto (X i) (↑U) (𝓝 (x i));  b : ∀ (i : I), Tendsto (Y i) (↑U) (𝓝 (x i))
  exact ⟨_, (tendsto_finset_sum _ fun i _ => a i).div_const _, (tendsto_finset_sum _ fun i _ => b i).div_const _⟩
lemma symm (h : Ap V X Y) : Ap V Y X := fun U l => (h U l).imp fun _ => And.symm
lemma trans (h : Ap V X Y) (k : Ap V Y Y') : Ap V X Y' := fun U l => let ⟨_, a, b⟩ := h U l; let ⟨_, d, e⟩ := k U l; ⟨_, a, tendsto_nhds_unique d b ▸ e⟩
lemma mono {U} (h : Ap V X Y) (k : U ≤ V) : Ap U X Y := fun U l => h U (l.trans k)
end Ap
end
lemma exp_lip {x y b : ℝ} (h : |x| ≤ b) (k : |y| ≤ b) : |exp x - exp y| ≤ exp b * |x - y| :=
  mvt (fun _ _ => hasDerivAt_exp _) fun z m => aexp (by grind [Set.mem_uIcc])
lemma exp_t2 {x b : ℝ} (h : |x| ≤ b) : |exp x - 1 - x| ≤ exp b * x ^ 2 :=
  acg (mvt (a := 0) (b := x) (C := exp b * |x|) (fun _ _ => (hasDerivAt_exp _).fun_sub (hasDerivAt_id' _)) fun z m => by
    --> ⊢ |rexp z - 1| ≤ rexp b * |x|
    have := Set.abs_sub_left_of_mem_uIcc m
    --> this : |z - 0| ≤ |x - 0|
    grw [← exp_zero, exp_lip (b := b) (by grind) (by grind), this, sub_zero]) (by simp; ring) (by simp [mul_assoc, sq])
end Q
end
end

section -- Q.Psd
noncomputable section
open Finset Real Filter Topology
set_option autoImplicit false
set_option maxHeartbeats 800000
namespace Q
open Pr
variable {X Y I : Type} {k k' : X → X → ℝ}
def PSD (k : X → X → ℝ) := ∃ (ι : Type) (_ : Fintype ι) (f : ι → X → ℝ), ∀ x y, k x y = ∑ i, f i x * f i y
namespace PSD
lemma cg (h : PSD k) (e : ∀ x y, k' x y = k x y) : PSD k' := by simpa only [PSD, e] using h
lemma one (f : X → ℝ) : PSD fun x y => f x * f y := ⟨Unit, inferInstance, fun _ => f, by simp⟩
lemma const {c : ℝ} (h : 0 ≤ c) : PSD fun _ _ : X => c := (one fun _ => √c).cg (by simp [h])
lemma add : PSD k → PSD k' → PSD fun x y => k x y + k' x y
  | ⟨_, _, f, e⟩, ⟨_, _, g, e'⟩ => ⟨_, inferInstance, Sum.elim f g, by simp [e, e']⟩
lemma mul : PSD k → PSD k' → PSD fun x y => k x y * k' x y
  | ⟨a, _, f, e⟩, ⟨b, _, g, e'⟩ => ⟨a × b, inferInstance, fun i => f i.1 * g i.2,
    by simp [e, e', Fintype.sum_prod_type, sum_mul_sum, mul_mul_mul_comm (f _ _) (g _ _)]⟩
lemma comp (φ : Y → X) : PSD k → PSD fun x y => k (φ x) (φ y)
  | ⟨_, _, f, e⟩ => ⟨_, _, fun i x => f i (φ x), fun _ _ => e _ _⟩
lemma sum (s : Finset I) {k : I → X → X → ℝ} (h : ∀ i, PSD (k i)) : PSD fun x y => ∑ i ∈ s, k i x y :=
  (s.sum_induction k PSD (fun _ _ => add) (const le_rfl) fun i _ => h i).cg (by simp)
lemma prod (s : Finset I) {k : I → X → X → ℝ} (h : ∀ i, PSD (k i)) : PSD fun x y => ∏ i ∈ s, k i x y :=
  (s.prod_induction k PSD (fun _ _ => mul) (const zero_le_one) fun i _ => h i).cg (by simp)
lemma quad [Fintype I] (u : I → ℝ) (φ : Y → I → X) : PSD k → PSD fun x y => ∑ a, ∑ b, u a * u b * k (φ x a) (φ y b)
  | ⟨_, _, f, e⟩ => ⟨_, ‹_›, fun i x => ∑ a, u a * f i (φ x a), fun _ _ => by
    --> ⊢ (fun x y => ∑ a, ∑ b, u a * u b * k (φ x a) (φ y b)) x✝¹ x✝ = ∑ i, (fun i x => ∑ a, u a * f i (φ x a)) i x✝¹ * (fun i x => ∑ a, u a * f i (φ x a)) i x✝
    simp only [e, sum_mul_sum]; simp only [mul_sum]; rw [sum_comm_cycle]; congr! 3; /-> x✝² : w✝¹;  a✝² : x✝² ∈ univ;  x✝¹ : I;  a✝¹ : x✝¹ ∈ univ;  x✝ : I;  a✝ : x✝ ∈ univ  ⊢ u x✝¹ * u x✝ * (f x✝² (φ x✝⁴ x✝¹) * f x✝² (φ x✝³ x✝)) = u x✝¹ * f x✝² (φ x✝⁴ x✝¹) * (u x✝ * f x✝² (φ x✝³ x✝)) -/ ring⟩
lemma diag (x) : PSD k → 0 ≤ k x x
  | ⟨_, _, _, e⟩ => e x x ▸ sum_nonneg fun _ _ => mul_self_nonneg _
lemma symm (x y) : PSD k → k x y = k y x
  | ⟨_, _, _, e⟩ => by simp [e, mul_comm]
variable [Fintype X]
def Q (k : X → X → ℝ) (u v : X → ℝ) := ∑ a, ∑ b, u a * v b * k a b
lemma nn (h : PSD k) (u) : 0 ≤ Q k u u := (h.quad u fun _ => id).diag ()
lemma of (s : ∀ x y, k x y = k y x) (h : ∀ u, 0 ≤ Q k u u) : PSD k := by
  obtain ⟨m, f, e⟩ := Matrix.posSemidef_iff_eq_sum_vecMulVec.1 (.of_dotProduct_mulVec_nonneg (M := .of k) (by ext; /-> i✝ j✝ : X  ⊢ (Matrix.of k).conjTranspose i✝ j✝ = Matrix.of k i✝ j✝ -/ apply s)
    fun u => (h u).trans_eq (by simp [Q, dotProduct, Matrix.mulVec, mul_sum]; congr! 2; /-> u : X → ℝ;  x✝¹ : X;  a✝¹ : x✝¹ ∈ univ;  x✝ : X;  a✝ : x✝ ∈ univ  ⊢ u x✝¹ * u x✝ * k x✝¹ x✝ = u x✝¹ * (k x✝¹ x✝ * u x✝) -/ ring))
  --> m : ℕ;  f : Fin m → X → ℝ;  e : Matrix.of k = ∑ i, Matrix.vecMulVec (f i) (star (f i))
  exact ⟨_, inferInstance, f, fun x y => by simpa [Matrix.sum_apply, Matrix.vecMulVec] using congr($e x y)⟩
lemma ser (k : X → X → ℝ) (u) : HasSum (fun j : ℕ => Q (k · · ^ j) u u / j.factorial) (Q (fun x y => exp (k x y)) u u) := by
  simp only [Q, sum_div, mul_div_assoc, exp_eq_exp_ℝ]
  --> ⊢ HasSum (fun j => ∑ x, ∑ x_1, u x * u x_1 * (k x x_1 ^ j / ↑j.factorial)) (∑ x, ∑ x_1, u x * u x_1 * NormedSpace.exp (k x x_1))
  exact hasSum_sum fun _ _ => hasSum_sum fun _ _ => (NormedSpace.expSeries_div_hasSum_exp (k _ _)).mul_left _
lemma ex (h : PSD k) : PSD fun x y => exp (k x y) := of (fun _ _ => by rw [h.symm]) fun u =>
  (ser k u).nonneg fun j => div_nonneg (((prod (range j) fun _ => h).cg (by simp)).nn u) pos
lemma strict {φ : X → ℝ} (h : φ.Injective) : ∃ C, ∀ u : X → ℝ, ∑ x, |u x| ≤ C * √(Q (fun x y => exp (φ x * φ y)) u u) := by
  classical
  let p (x) := Lagrange.interpolate univ φ (Pi.single x 1)
  refine ⟨∑ x, ∑ j ∈ (p x).support, |(p x).coeff j| * √j.factorial, fun u => ?_⟩
  --> u : X → ℝ  ⊢ ∑ x, |u x| ≤ (∑ x, ∑ j ∈ (p x).support, |(p x).coeff j| * √↑j.factorial) * …
  simp only [sum_mul]; gcongr with x
  --> x : X;  a✝ : x ∈ univ
  --> ⊢ |u x| ≤ ∑ i ∈ (p x).support, |(p x).coeff i| * √↑i.factorial * √(Q (fun x y => rexp (φ x * φ y)) u u)
  have : u x = ∑ y, (p x).eval (φ y) * u y := by simp only [p, Lagrange.eval_interpolate_at_node _ h.injOn (mem_univ _)]; /-> ⊢ u x = ∑ x_1, Pi.single x 1 x_1 * u x_1 -/ simp [Pi.single_apply]
  simp only [Polynomial.eval_eq_sum, Polynomial.sum, sum_mul, mul_assoc] at this
  --> this : u x = ∑ x_1, ∑ x_2 ∈ (p x).support, (p x).coeff x_2 * (φ x_1 ^ x_2 * u x_1)
  grw [this, sum_comm, abs_sum_le_sum_abs]; gcongr with j
  --> j : ℕ;  a✝ : j ∈ (p x).support
  --> ⊢ |∑ x_1, (p x).coeff j * (φ x_1 ^ j * u x_1)| ≤ |(p x).coeff j| * √↑j.factorial * …
  rw [← mul_sum, mul_assoc, ← sqrt_mul pos]; refine amul le_rfl (abs_le_sqrt ((div_le_iff₀' pos).1 ?_))
  --> ⊢ (∑ i, φ i ^ j * u i) ^ 2 / ↑j.factorial ≤ Q (fun x y => rexp (φ x * φ y)) u u
  have e (j : ℕ) : Q (fun x y => (φ x * φ y) ^ j) u u = (∑ y, φ y ^ j * u y) ^ 2 := by rw [sq, sum_mul_sum, Q]; congr! 2; /-> a✝¹ : x✝¹ ∈ univ;  a✝ : x✝ ∈ univ  ⊢ u x✝¹ * u x✝ * (φ x✝¹ * φ x✝) ^ j = φ x✝¹ ^ j * u x✝¹ * (φ x✝ ^ j * u x✝) -/ ring
  exact e j ▸ le_hasSum (ser _ u) j fun j _ => by rw [e]; /-> a✝ : j✝ ∈ (p x).support;  x✝ : j ≠ j✝  ⊢ 0 ≤ (∑ y, φ y ^ j * u y) ^ 2 / ↑j.factorial -/ positivity
/-- Gaussian domination. -/
lemma block (h : PSD k) {C B l : ℝ} (hC : ∀ u : X → ℝ, ∑ x, |u x| ≤ C * √(Q k u u)) {g : X → X → ℝ} (hg : ∀ u, 0 ≤ Q g u u)
    (hB : ∀ x y, |g x y| ≤ B) (h0 : 0 ≤ B) (hl : 0 ≤ l) : PSD fun x y : Bool × X =>
    if x.1 = y.1 then (1 + (l * B * C ^ 2) ^ 2) * k x.2 y.2 else k x.2 y.2 - l * if x.1 then g x.2 y.2 else g y.2 x.2 := by
  refine of (fun x y => by rw [h.symm]; cases x.1 <;> cases y.1 <;> simp) fun w => ?_
  --> w : Bool × X → ℝ  ⊢ 0 ≤ Q (fun x y => …) w w
  let u x := w (true, x); let v x := u x + w (false, x)
  have : |Q g u v| ≤ C * √(Q k u u) * (C * √(Q k v v)) * B := by
    refine le_trans ?_ (mul_le_mul_of_nonneg_right (mul_le_mul (hC u) (hC v) pos (le_trans pos (hC u))) h0)
    --> ⊢ |Q g u v| ≤ ((∑ x, |u x|) * ∑ x, |v x|) * B
    rw [sum_mul_sum]; simp only [sum_mul]
    --> ⊢ |Q g u v| ≤ ∑ x, ∑ i, |u x| * |v i| * B
    exact norm_sum_le_of_le (E := ℝ) _ fun _ _ => norm_sum_le_of_le _ fun _ _ => amul (abs_mul ..).le (hB _ _)
  have a : 0 ≤ (l * B * C ^ 2) ^ 2 * (√(Q k u u) ^ 2 + Q k (w ⟨false, ·⟩) (w ⟨false, ·⟩)) + √(Q k v v) ^ 2 + l * (Q g u u - Q g u v + (Q g u u - Q g u v)) := by
    linear_combination 2 * l * le_of_abs_le this + (l * B * C ^ 2) ^ 2 * h.nn (w ⟨false, ·⟩) + 2 * l * hg u + sq_nonneg (l * B * C ^ 2 * √(Q k u u) - √(Q k v v))
  rw [sq_sqrt (h.nn u), sq_sqrt (h.nn v)] at a
  --> a : 0 ≤ (l * B * C ^ 2) ^ 2 * (Q k u u + …) + Q k v v + …
  conv at a => enter [2, 2, 2, 2]; congr <;> rw [Q, sum_comm]
  --> a : 0 ≤ … + l * (Q g u u - Q g u v + (∑ y, ∑ x, u x * u y * g x y - ∑ y, ∑ x, u x * v y * g x y))
  simp [Q, Fintype.sum_prod_type, ← sum_add_distrib, ← sum_sub_distrib, mul_sum, u, v] at a ⊢
  --> a : 0 ≤ ∑ x, ∑ x_1, ((l * B * C ^ 2) ^ 2 * (w (true, x) * w (true, x_1) * k x x_1 + w (false, x) * w (false, x_1) * k x x_1) + (w (true, x) + w (false, x)) * (w (true, x_1) + w (false, x_1)) * k x x_1 + l * (w (true, x) * w (true, x_1) * g x x_1 - w (true, x) * (w (true, x_1) + w (false, x_1)) * g x x_1 + (w (true, x_1) * w (true, x) * g x_1 x - w (true, x_1) * (w (true, x) + w (false, x)) * g x_1 x)))
  --> ⊢ 0 ≤ ∑ x, ∑ x_1, (w (true, x) * w (true, x_1) * ((1 + (l * B * C ^ 2) ^ 2) * k x x_1) + w (true, x) * w (false, x_1) * (k x x_1 - l * g x x_1) + (w (false, x) * w (true, x_1) * (k x x_1 - l * g x_1 x) + w (false, x) * w (false, x_1) * ((1 + (l * B * C ^ 2) ^ 2) * k x x_1)))
  convert a using 3; /-> x✝¹ : X;  a✝¹ : x✝¹ ∈ univ;  x✝ : X;  a✝ : x✝ ∈ univ  ⊢ (long) -/ ring
end PSD
variable [Ch]
abbrev Hf := Fin (Ch.L + 1)
def hx (s : P) (a : Hf) := s (a : ℕ)
def hy (s : P) (a : Hf) := s (-(a : ℕ))
lemma T_zero : (2 * Ch.L + 1 : T) = 0 := by exact_mod_cast ZMod.natCast_self _
lemma sum_T (f : T → ℝ) : ∑ t, f t = ∑ a : Hf, (f (a : ℕ) + f (-(a : ℕ))) - f 0 := by
  trans ∑ a ∈ range (Ch.L + 1 + Ch.L), f a
  --> ⊢ ∑ t, f t = ∑ a ∈ range (Ch.L + 1 + Ch.L), f ↑a
  · exact sum_bij' (fun t _ => t.val) (fun a _ => a) (fun t _ => by have := t.val_lt; simp; omega) (by simp) (by simp)
      (fun a h => ZMod.val_cast_of_lt (by grind)) (by simp)
  --> ⊢ ∑ a ∈ range (Ch.L + 1 + Ch.L), f ↑a = ∑ a, (f ↑↑a + f (-↑↑a)) - f 0
  rw [← sum_range fun a => f a + f (-a), sum_range_add, sum_add_distrib, sum_range_succ' fun a => f (-a), ← sum_range_reflect _ Ch.L]
  --> ⊢ ∑ x ∈ range (Ch.L + 1), f ↑x + ∑ j ∈ range Ch.L, f ↑(Ch.L + 1 + (Ch.L - 1 - j)) = ∑ x ∈ range (Ch.L + 1), f ↑x + (∑ k ∈ range Ch.L, f (-↑(k + 1)) + f (-↑0)) - f 0
  simp [add_sub_assoc]; refine sum_congr rfl fun a h => congrArg f ?_
  --> a : ℕ;  h : a ∈ range Ch.L  ⊢ ↑Ch.L + 1 + ↑(Ch.L - 1 - a) = -1 + -↑a
  rw [Nat.sub_sub, Nat.cast_sub (by grind)]; push_cast; /-> ⊢ ↑Ch.L + 1 + (↑Ch.L - (1 + ↑a)) = -1 + -↑a -/ linear_combination T_zero
lemma PSD.rp [Fintype I] [DecidableEq I] {k : (I → Hf → Bool) → _} (h : PSD k) : 0 ≤ av fun σ : I → P => k (hx ∘ σ) (hy ∘ σ) := by
  obtain ⟨_, _, f, e⟩ := h
  --> w✝ : Fintype w✝¹;  f : w✝¹ → (I → Hf → Bool) → ℝ
  --> e : ∀ (x y : I → Hf → Bool), k x y = ∑ i, f i x * f i y
  rw [← av_mix (fun σ τ i t => if t = 0 then σ i t else τ i t) (by intros; ext; /-> a✝ b✝ : I → P;  x✝¹ : I;  x✝ : T  ⊢ (if x✝ = 0 then (fun i t => if t = 0 then a✝ i t else b✝ i t) x✝¹ x✝ else (fun i t => if t = 0 then b✝ i t else a✝ i t) x✝¹ x✝) = a✝ x✝¹ x✝ -/ grind)]
  --> ⊢ 0 ≤ ↑(unif (I → P)) fun a => ↑(unif (I → P)) fun b => k (hx ∘ fun i t => if t = 0 then a i t else b i t) (hy ∘ fun i t => if t = 0 then a i t else b i t)
  refine Pr.nn _ fun σ => ?_
  --> σ : I → P
  --> ⊢ 0 ≤ ↑(unif (I → P)) fun b => k (hx ∘ fun i t => if t = 0 then σ i t else b i t) (hy ∘ fun i t => if t = 0 then σ i t else b i t)
  rw [← av_mix (fun σ τ i t => if t.val ≤ Ch.L then σ i t else τ i t) (by intros; ext; /-> x✝¹ : I;  x✝ : T  ⊢ (if ZMod.val x✝ ≤ Ch.L then (fun i t => if ZMod.val t ≤ Ch.L then a✝ i t else b✝ i t) x✝¹ x✝ else (fun i t => if ZMod.val t ≤ Ch.L then b✝ i t else a✝ i t) x✝¹ x✝) = a✝ x✝¹ x✝ -/ grind)]
  --> ⊢ 0 ≤ ↑(unif (I → P)) fun a => ↑(unif (I → P)) fun b => k (hx ∘ fun i t => if t = 0 then σ i t else if ZMod.val t ≤ Ch.L then a i t else b i t) (hy ∘ fun i t => if t = 0 then σ i t else if ZMod.val t ≤ Ch.L then a i t else b i t)
  simp only [e, Pr.sum]; refine sum_nonneg fun j _ => ?_
  --> j : w✝¹;  x✝ : j ∈ univ
  --> ⊢ 0 ≤ ↑(unif (I → P)) fun x => ↑(unif (I → P)) fun x_1 => f j (hx ∘ fun i t => if t = 0 then σ i t else if ZMod.val t ≤ Ch.L then x i t else x_1 i t) * f j (hy ∘ fun i t => if t = 0 then σ i t else if ZMod.val t ≤ Ch.L then x i t else x_1 i t)
  let F (τ : I → P) := f j fun i => hx fun t => if t = 0 then σ i t else τ i t
  have := av_equiv (Function.Involutive.toPerm (fun (τ : I → P) i t => τ i (-t)) fun _ => by simp) F
  --> this : (↑(unif (I → P)) fun a => F ((Function.Involutive.toPerm (fun τ i t => τ i (-t)) ⋯) a)) = ↑(unif (I → P)) F
  refine (mul_self_nonneg (av F)).trans_eq ?_
  --> ⊢ ↑(unif (I → P)) F * ↑(unif (I → P)) F = …
  nth_rw 2 [← this]; rw [← mulc]; simp only [← cmul, F]
  --> ⊢ (↑(unif (I → P)) fun x => ↑(unif (I → P)) fun x_1 => (f j fun i => hx fun t => if t = 0 then σ i t else x i t) * f j fun i => hx fun t => if t = 0 then σ i t else (Function.Involutive.toPerm (fun τ i t => τ i (-t)) ⋯) x_1 i t) = …
  have v (a : Hf) : ((a : ℕ) : T).val = a := ZMod.val_cast_of_lt (by omega)
  congr! 6 <;> ext i a <;> simp only [hx, hy, Function.comp, ZMod.neg_val, v, neg_eq_zero, Function.Involutive.toPerm, Equiv.coe_fn_mk] <;> grind
def RP (Λ : T → ℝ) := (∀ t, Λ (-t) = Λ t) ∧ PSD fun a b : Hf => Λ ((a : ℕ) + (b : ℕ))
def SRP (Λ : T → ℝ) := (∀ t, Λ (-t) = Λ t) ∧ ∃ δ > 0, PSD fun a b : Hf => Λ ((a : ℕ) + (b : ℕ)) - δ ^ 2 * (2 ^ a.1 * 2 ^ b.1)
variable {Λ Λ' : T → ℝ}
lemma SRP.rp : SRP Λ → RP Λ
  | ⟨e, δ, _, h⟩ => ⟨e, (h.add (.one fun a => δ * 2 ^ a.1)).cg fun _ _ => by ring⟩
lemma SRP.add (k : RP Λ') (u : ℝ) : SRP Λ → SRP fun t => Λ t + u ^ 2 * Λ' t
  | ⟨e, δ, p, h⟩ => ⟨by simp [e, k.1], δ, p, (h.add (k.2.mul (.const (sq_nonneg u)))).cg fun _ _ => by ring⟩
lemma SRP.ex {η : ℝ} (h : 0 < η) : ∃ Λ, SRP Λ ∧ ∀ t, Λ t ∈ Set.Icc 0 η := by
  let M := 2 * Ch.L + 1; let c := η / 2 / 2 ^ M
  have : 0 < c := pos
  refine ⟨fun t => c * (2 ^ t.val + 2 ^ (M - t.val)), ⟨fun t => ?_, √c, pos, ?_⟩, fun t => ⟨pos, ?_⟩⟩
  --> t : T
  --> ⊢ (fun t => c * (2 ^ ZMod.val t + 2 ^ (M - ZMod.val t))) (-t) = (fun t => c * (2 ^ ZMod.val t + 2 ^ (M - ZMod.val t))) t
  · by_cases h : t = 0 <;> simp [ZMod.neg_val, h, M, Nat.sub_sub_self t.val_le, add_comm (G := ℝ)]
  --> ⊢ PSD fun a b => (fun t => c * (2 ^ ZMod.val t + 2 ^ (M - ZMod.val t))) (↑↑a + ↑↑b) - √c ^ 2 * (2 ^ ↑a * 2 ^ ↑b)
  · refine ((PSD.const (c := 2 * c) pos).mul (.one fun a => 2 ^ (Ch.L - a.1))).cg fun a b => ?_
    --> a b : Hf  ⊢ … = 2 * c * (2 ^ (Ch.L - ↑a) * 2 ^ (Ch.L - ↑b))
    beta_reduce; rw [← Nat.cast_add, ZMod.val_cast_of_lt (by omega), sq_sqrt this.le, show M - (a + b) = Ch.L - a + (Ch.L - b) + 1 by omega]; /-> ⊢ c * (2 ^ (↑a + ↑b) + 2 ^ (Ch.L - ↑a + (Ch.L - ↑b) + 1)) - c * (2 ^ ↑a * 2 ^ ↑b) = … -/ ring
  --> t : T  ⊢ (fun t => c * (2 ^ ZMod.val t + 2 ^ (M - ZMod.val t))) t ≤ η
  beta_reduce; grw [Nat.sub_le, t.val_le]; simp only [c, M]; field_simp; /-> ⊢ 1 + 1 ≤ 2 -/ all_goals norm_num
def bond (x y : Hf → Bool) := if x (.last _) = y (.last _) then 1 else ε
lemma bond_psd : PSD bond := ((PSD.const (c := (1 + ε) / 2) (by linarith [hε])).add ((PSD.const (c := (1 - ε) / 2)
  (by linarith [Ch.hε1])).mul (.one fun x => sg (x (.last _))))).cg fun x y => by unfold bond; /-> ⊢ (if x (Fin.last Ch.L) = y (Fin.last Ch.L) then 1 else ε) = (1 + ε) / 2 + (1 - ε) / 2 * (sg (x (Fin.last Ch.L)) * sg (y (Fin.last Ch.L))) -/ cases x _ <;> cases y _ <;> simp <;> ring
lemma en_split (e : ∀ t, Λ (-t) = Λ t) (h) : ∃ F : _ → ℝ, ∀ s, exp (en Λ h s) = F (hx s) * F (hy s) * bond (hx s) (hy s) *
    exp (∑ a : Hf, ∑ b : Hf, ε * sg (hx s a) * (ε * sg (hy s b)) * Λ ((a : ℕ) + (b : ℕ))) := by
  refine ⟨fun x => exp (log ε / 2 * ∑ a : Fin Ch.L, (1 - sg (x a.castSucc) * sg (x a.succ)) + (ε ^ 2 / 4 * Λ 0 - ε * h * sg (x 0) / 2) +
    ∑ a : Hf, (ε * h * sg (x a) - ε ^ 2 * sg (x 0) * (Λ (a : ℕ) * sg (x a))) + ε ^ 2 / 2 * ∑ a : Hf, ∑ b : Hf, Λ ((a : ℕ) - (b : ℕ)) * (sg (x a) * sg (x b))), fun s => ?_⟩
  --> s : P  ⊢ (long)
  have b (x y) : bond x y = exp (log ε / 2 * (1 - sg (x (.last _)) * sg (y (.last _)))) := by
    unfold bond; /-> ⊢ (if x (Fin.last Ch.L) = y (Fin.last Ch.L) then 1 else ε) = … -/ cases x _ <;> cases y _ <;> norm_num [exp_log hε]
  --> b : ∀ (x y : Hf → Bool), bond x y = rexp (log ε / 2 * (1 - sg (x (Fin.last Ch.L)) * sg (y (Fin.last Ch.L))))
  --> ⊢ (long)
  have a (f : T → ℝ) : av f = ε / β * ∑ t, f t := by have := ms_eq f; have := hβ; unfold ms at *; grind
  have e1 (a b) : Λ (-a - b) = Λ (a + b) ∧ Λ (-a + b) = Λ (a - b) := by constructor <;> rw [← e] <;> congr 1 <;> ring
  have e2 : (Ch.L + 1 : T) = -Ch.L := by linear_combination T_zero
  simp only [b, ← exp_add, exp_eq_exp, en, en0, qf, a, ← mul_sum]
  rw [sum_T, sum_add_distrib, Fin.sum_univ_castSucc, Fin.sum_univ_succ]
  have e3 (a b : ℝ) : a * (sg (s 0) * b) = sg (s 0) • (a * b) ∧ a * (b * sg (s 0)) = sg (s 0) • (a * b) := by simp; /-> ⊢ a * (sg (s 0) * b) = sg (s 0) * (a * b) ∧ a * (b * sg (s 0)) = sg (s 0) * (a * b) -/ grind
  have e4 : ∑ a : Hf, ∑ b : Hf, Λ ((a : ℕ) + (b : ℕ)) * (sg (hy s a) * sg (hx s b)) = ∑ a : Hf, ∑ b : Hf, Λ ((a : ℕ) + (b : ℕ)) * (sg (hx s a) * sg (hy s b)) := by
    rw [sum_comm]; /-> ⊢ ∑ y, ∑ x, Λ (↑↑x + ↑↑y) * (sg (hy s x) * sg (hx s y)) = ∑ a, ∑ b, Λ (↑↑a + ↑↑b) * (sg (hx s a) * sg (hy s b)) -/ simp [add_comm, mul_comm]
  simp only [sum_T, hx, hy, e, e1, e3, sum_add_distrib, sum_sub_distrib, sub_neg_eq_add, ← smul_sum, ← mul_sum] at e4 ⊢
  --> e4 : ∑ a, ∑ b, Λ (↑↑a + ↑↑b) * (sg (s (-↑↑a)) * sg (s ↑↑b)) = ∑ a, ∑ b, Λ (↑↑a + ↑↑b) * (sg (s ↑↑a) * sg (s (-↑↑b)))
  --> ⊢ (long)
  simp [e, e2, e4, show ∀ a b c, ε * a * (ε * b) * c = ε ^ 2 * (c * (a * b)) by grind, ← mul_sum, mul_comm (sg (s (-1 + _)))]; have := hβ; field_simp; ring_nf; simp; /-> this : 0 < β  ⊢ (long) -/ ring
lemma RP.cv (k : RP Λ) (h) : RP (Cv Λ h) := ⟨Cv_neg, .of (by simp [add_comm]) fun u => by
  --> ⊢ 0 ≤ PSD.Q (fun a b => Cv Λ h (↑↑a + ↑↑b)) u u
  obtain ⟨F, e⟩ := en_split k.1 h
  --> F : (Hf → Bool) → ℝ
  --> e : ∀ (s : P), rexp (en Λ h s) = F (hx s) * F (hy s) * bond (hx s) (hy s) * rexp (∑ a, ∑ b, ε * sg (hx s a) * (ε * sg (hy s b)) * Λ (↑↑a + ↑↑b))
  let f (x : Hf → Bool) := ∑ a, u a * (sg (x a) - mg Λ h)
  have := ((((PSD.one F).mul bond_psd).mul (((PSD.one fun p : Hf × Bool => ε * sg p.2).mul (k.2.comp (·.1))).quad 1 fun x a => (a, x a)).ex).mul
    (.one f)).comp (fun x : Unit → _ => x ()) |>.rp
  --> this : 0 ≤ ↑(unif (Unit → P)) fun σ => F ((hx ∘ σ) ()) * F ((hy ∘ σ) ()) * bond ((hx ∘ σ) ()) ((hy ∘ σ) ()) * rexp (∑ a, ∑ b, 1 a * 1 b * (ε * sg (a, (hx ∘ σ) () a).2 * (ε * sg (b, (hy ∘ σ) () b).2) * Λ (↑↑(a, (hx ∘ σ) () a).1 + ↑↑(b, (hy ∘ σ) () b).1))) * (f ((hx ∘ σ) ()) * f ((hy ∘ σ) ()))
  rw [← av_equiv (Equiv.funUnique _ _).symm] at this
  have : 0 ≤ imp Λ h fun s => f (hx s) * f (hy s) := div_nonneg (by simpa [e] using this) pos
  simp only [f, sum_mul_sum, mul_mul_mul_comm (u _) (_ - _), Pr.sum, cmul] at this
  --> this : 0 ≤ ∑ x, ∑ x_1, u x * u x_1 * ↑(imp Λ h) fun x_2 => (sg (hx x_2 x) - mg Λ h) * (sg (hy x_2 x_1) - mg Λ h)
  simpa [PSD.Q, hx, hy, sub_mul, mul_sub, sq] using this⟩
def Test (g : (Hf → Bool) → (Hf → Bool) → ℝ) := ∀ u, 0 ≤ PSD.Q (fun x y => bond x y * g x y) u u
theorem SRP.dom (k : SRP Λ) (B : ℝ) (hB : 0 ≤ B) : ∃ C, ∀ (n : ℕ) (h : Fin n → ℝ) (G : (Fin n → Bool) → ℝ) (g : Fin n → _) (l : ℝ),
    (∀ i, Test (g i)) → (∀ i x y, |g i x y| ≤ B) → 0 ≤ l → l * B ≤ 1 / 2 →
    (unif (Fin n → P)).tilt (fun σ => ∑ t, G (σ · t) + ∑ i, en Λ (h i) (σ i)) (fun σ => exp (∑ i, -(l * g i (hx (σ i)) (hy (σ i))))) ≤ 2 * exp (C * l ^ 2) ^ n := by
  obtain ⟨e, δ, d, k⟩ := k
  --> e : ∀ (t : T), Λ (-t) = Λ t;  δ : ℝ;  d : δ > 0
  --> k : PSD fun a b => Λ (↑↑a + ↑↑b) - δ ^ 2 * (2 ^ ↑a * 2 ^ ↑b)
  choose F e using en_split e
  --> F : ℝ → (Hf → Bool) → ℝ
  --> e : ∀ (h : ℝ) (s : P), rexp (en Λ h s) = F h (hx s) * F h (hy s) * bond (hx s) (hy s) * rexp (∑ a, ∑ b, ε * sg (hx s a) * (ε * sg (hy s b)) * Λ (↑↑a + ↑↑b))
  let φ (x : Hf → Bool) := ∑ a, ε * sg (x a) * (δ * 2 ^ a.1)
  have e0 := hε; have e1 := Ch.hε1
  --> e0 : 0 < ε;  e1 : ε ≤ 1 / 1000
  have : φ.Injective := fun x y h => (finFunctionFinEquiv.injective.comp finTwoEquiv.symm.injective.comp_left) <| by
    --> x y : Hf → Bool;  h : φ x = φ y
    --> ⊢ (⇑finFunctionFinEquiv ∘ fun x => ⇑finTwoEquiv.symm ∘ x) x = (⇑finFunctionFinEquiv ∘ fun x => ⇑finTwoEquiv.symm ∘ x) y
    have (x : _) : φ x = ∑ a, (((finTwoEquiv.symm (x a) * 2 ^ a.1 : ℕ) : ℝ) * 2 - 2 ^ a.1) * (ε * δ) :=
      sum_congr rfl fun a _ => by cases x a <;> simp [finTwoEquiv] <;> ring
    simp only [this, ← sum_mul, sum_sub_distrib, ← Nat.cast_sum] at h
    --> h : (↑(∑ x_1, ↑(finTwoEquiv.symm (x x_1)) * 2 ^ ↑x_1) * 2 - ∑ x, 2 ^ ↑x) * (ε * δ) = (↑(∑ x, ↑(finTwoEquiv.symm (y x)) * 2 ^ ↑x) * 2 - ∑ x, 2 ^ ↑x) * (ε * δ)
    ext; /-> ⊢ ↑((⇑finFunctionFinEquiv ∘ fun x => ⇑finTwoEquiv.symm ∘ x) x) = ↑((⇑finFunctionFinEquiv ∘ fun x => ⇑finTwoEquiv.symm ∘ x) y) -/ simpa [e0.ne', d.ne', -Nat.cast_sum] using h
  obtain ⟨C, hC⟩ := PSD.strict this
  --> C : ℝ;  hC : ∀ (u : (Hf → Bool) → ℝ), ∑ x, |u x| ≤ C * √(PSD.Q (fun x y => rexp (φ x * φ y)) u u)
  have p := (PSD.one φ).ex
  --> p : PSD fun x y => rexp (φ x * φ y)
  let K x y := exp (φ x * φ y) * bond x y
  have pK : PSD K := p.mul bond_psd
  have hK (u : _ → ℝ) : ∑ x, |u x| ≤ |C| / √ε * √(PSD.Q K u u) := by
    have := (p.mul (((PSD.const zero_le_one).add (.one fun x => sg (x (.last _)))).mul (.const (c := (1 - ε) / 2) lin))).nn u
    --> this : 0 ≤ PSD.Q (fun x y => rexp (φ x * φ y) * ((1 + sg (x (Fin.last Ch.L)) * sg (y (Fin.last Ch.L))) * ((1 - ε) / 2))) u u
    grw [hC, div_mul_eq_mul_div, mul_div_assoc, ← sqrt_div' _ e0.le]; gcongr; /-> ⊢ C ≤ |C| -/ apply le_abs_self
    --> ⊢ PSD.Q (fun x y => rexp (φ x * φ y)) u u ≤ PSD.Q K u u / ε
    rw [le_div_iff₀ e0, ← sub_nonneg]; simp only [PSD.Q, sum_mul, ← sum_sub_distrib, K, bond] at this ⊢
    --> this : 0 ≤ ∑ x, ∑ x_1, u x * u x_1 * (rexp (φ x * φ x_1) * ((1 + sg (x (Fin.last Ch.L)) * sg (x_1 (Fin.last Ch.L))) * ((1 - ε) / 2)))
    --> ⊢ 0 ≤ ∑ x, ∑ x_1, (u x * u x_1 * (rexp (φ x * φ x_1) * if x (Fin.last Ch.L) = x_1 (Fin.last Ch.L) then 1 else ε) - u x * u x_1 * rexp (φ x * φ x_1) * ε)
    apply this.trans_eq; congr! 2 with x _ y; /-> x : Hf → Bool;  a✝¹ : x ∈ univ;  y : Hf → Bool;  a✝ : y ∈ univ  ⊢ u x * u y * (rexp (φ x * φ y) * ((1 + sg (x (Fin.last Ch.L)) * sg (y (Fin.last Ch.L))) * ((1 - ε) / 2))) = u x * u y * (rexp (φ x * φ y) * if x (Fin.last Ch.L) = y (Fin.last Ch.L) then 1 else ε) - u x * u y * rexp (φ x * φ y) * ε -/ cases x (.last _) <;> cases y (.last _) <;> simp <;> ring
  obtain ⟨D, hD⟩ : ∃ D, ∀ x y, |K x y| ≤ D := ⟨_, by simp only [K, φ, bond]; bd [
    show ∀ a : Hf, |δ * 2 ^ a.1| ≤ _ from norm_le_pi_norm fun a : Hf => δ * 2 ^ a.1]⟩
  generalize |C| / √ε = C at hK
  --> hC : ∀ (u : (Hf → Bool) → ℝ), ∑ x, |u x| ≤ C✝ * √(PSD.Q (fun x y => rexp (φ x * φ y)) u u)
  --> hK : ∀ (u : (Hf → Bool) → ℝ), ∑ x, |u x| ≤ C * √(PSD.Q K u u)
  refine ⟨(D * B * C ^ 2) ^ 2 + 2 * B ^ 2, fun n h G g l tg bg l0 l1 => ?_⟩
  --> n : ℕ;  h : Fin n → ℝ;  G : (Fin n → Bool) → ℝ;  g : Fin n → (Hf → Bool) → (Hf → Bool) → ℝ;  l : ℝ
  --> tg : ∀ (i : Fin n), Test (g i);  bg : ∀ (i : Fin n) (x y : Hf → Bool), |g i x y| ≤ B;  l0 : 0 ≤ l
  --> l1 : l * B ≤ 1 / 2  ⊢ … ≤ 2 * rexp (((D * B * C ^ 2) ^ 2 + 2 * B ^ 2) * l ^ 2) ^ n
  have b (i) := pK.block hK (g := fun x y => K x y * g i x y) (fun u => by
    --> i : Fin n;  u : (Hf → Bool) → ℝ  ⊢ 0 ≤ PSD.Q (fun x y => K x y * g i x y) u u
    obtain ⟨_, _, f, e⟩ := p
    --> w✝¹ : Type;  w✝ : Fintype w✝¹;  f : w✝¹ → (Hf → Bool) → ℝ
    --> e : ∀ (x y : Hf → Bool), (fun x y => rexp (φ x * φ y)) x y = ∑ i, f i x * f i y
    refine (sum_nonneg (s := univ) fun j _ => tg i (u * f j)).trans_eq (symm ?_)
    --> ⊢ PSD.Q (fun x y => K x y * g i x y) u u = ∑ i_1, PSD.Q (fun x y => bond x y * g i x y) (u * f i_1) (u * f i_1)
    simp only [PSD.Q, K, e, sum_mul, mul_sum, Pi.mul_apply]; rw [sum_comm_cycle]; congr! 3; /-> x✝² : w✝¹;  a✝² : x✝² ∈ univ;  x✝¹ : Hf → Bool;  a✝¹ : x✝¹ ∈ univ;  x✝ : Hf → Bool;  a✝ : x✝ ∈ univ  ⊢ u x✝¹ * u x✝ * (f x✝² x✝¹ * f x✝² x✝ * bond x✝¹ x✝ * g i x✝¹ x✝) = u x✝¹ * f x✝² x✝¹ * (u x✝ * f x✝² x✝) * (bond x✝¹ x✝ * g i x✝¹ x✝) -/ ring)
    (fun x y => amul (hD x y) (bg i x y)) (mul_nonneg (ann (hD 0 0)) hB) l0
  --> b : ∀ (i : Fin n), PSD fun x y => if x.1 = y.1 then (1 + (l * (D * B) * C ^ 2) ^ 2) * K x.2 y.2 else K x.2 y.2 - l * if x.1 = true then K x.2 y.2 * g i x.2 y.2 else K y.2 x.2 * g i y.2 x.2
  have b := (PSD.prod univ fun i => (b i).comp fun x : Bool × (Fin n → _) => (x.1, x.2 i)).quad sg fun x b => (b, x)
  have p2 := (((PSD.one fun p : Hf × Bool => ε * sg p.2).mul (k.comp (·.1))).quad 1 fun (x : Hf → Bool) a => (a, x a)).ex
  --> p2 : PSD fun x y => rexp (∑ a, ∑ b, 1 a * 1 b * (ε * sg (a, x a).2 * (ε * sg (b, y b).2) * (Λ (↑↑(a, x a).1 + ↑↑(b, y b).1) - δ ^ 2 * (2 ^ ↑(a, x a).1 * 2 ^ ↑(b, y b).1))))
  obtain ⟨R, r, eR⟩ : ∃ R, PSD R ∧ ∀ σ : Fin n → P, exp (∑ t, G (σ · t) + ∑ i, en Λ (h i) (σ i)) = R (hx ∘ σ) (hy ∘ σ) * ∏ i, K (hx (σ i)) (hy (σ i)) := by
    refine ⟨_, (PSD.one fun x : Fin n → Hf → _ => exp (∑ a, G (x · a) - G (x · 0) / 2)).mul (.prod univ fun i => ((PSD.one (F (h i))).mul p2).comp (· i)), fun σ => ?_⟩
    --> σ : Fin n → P  ⊢ (long)
    rw [exp_add, exp_sum _ fun i => en .., mul_assoc, ← prod_mul_distrib, ← exp_add]; congr! 2 with i
    --> ⊢ (∑ t, G fun x => σ x t) = (∑ a, G fun x => (hx ∘ σ) x a) - (G fun x => (hx ∘ σ) x 0) / 2 + ((∑ a, G fun x => (hy ∘ σ) x a) - (G fun x => (hy ∘ σ) x 0) / 2)
    · simp [sum_T, hx, hy, sum_add_distrib]; /-> ⊢ (((∑ x, G fun x_1 => σ x_1 ↑↑x) + ∑ x, G fun x_1 => σ x_1 (-↑↑x)) - G fun x => σ x 0) = (∑ x, G fun x_1 => σ x_1 ↑↑x) - (G fun x => σ x 0) / 2 + ((∑ x, G fun x_1 => σ x_1 (-↑↑x)) - (G fun x => σ x 0) / 2) -/ ring
    --> i : Fin n;  a✝ : i ∈ univ
    --> ⊢ rexp (en Λ (h i) (σ i)) = F (h i) ((hx ∘ σ) i) * F (h i) ((hy ∘ σ) i) * rexp (∑ a, ∑ b, 1 a * 1 b * (ε * sg (a, (hx ∘ σ) i a).2 * (ε * sg (b, (hy ∘ σ) i b).2) * (Λ (↑↑(a, (hx ∘ σ) i a).1 + ↑↑(b, (hy ∘ σ) i b).1) - δ ^ 2 * (2 ^ ↑(a, (hx ∘ σ) i a).1 * 2 ^ ↑(b, (hy ∘ σ) i b).1)))) * K (hx (σ i)) (hy (σ i))
    rw [e, mul_right_comm]; simp only [K, ← mul_assoc]; rw [mul_assoc _ (exp _) (exp _), ← exp_add]
    --> ⊢ F (h i) (hx (σ i)) * F (h i) (hy (σ i)) * rexp (∑ x, ∑ x_1, ε * sg (hx (σ i) x) * ε * sg (hy (σ i) x_1) * Λ (↑↑x + ↑↑x_1)) * bond (hx (σ i)) (hy (σ i)) = … * rexp (∑ x, ∑ x_1, 1 x * 1 x_1 * ε * sg ((hx ∘ σ) i x) * ε * sg ((hy ∘ σ) i x_1) * (Λ (↑↑x + ↑↑x_1) - δ ^ 2 * 2 ^ ↑x * 2 ^ ↑x_1) + φ (hx (σ i)) * φ (hy (σ i))) * bond (hx (σ i)) (hy (σ i))
    simp only [φ, sum_mul_sum, ← sum_add_distrib]; congr! 5; simp; /-> x✝¹ : Hf;  a✝¹ : x✝¹ ∈ univ;  x✝ : Hf;  a✝ : x✝ ∈ univ  ⊢ ε * sg (hx (σ i) x✝¹) * ε * sg (hy (σ i) x✝) * Λ (↑↑x✝¹ + ↑↑x✝) = ε * sg (hx (σ i) x✝¹) * ε * sg (hy (σ i) x✝) * (Λ (↑↑x✝¹ + ↑↑x✝) - δ ^ 2 * 2 ^ ↑x✝¹ * 2 ^ ↑x✝) + ε * sg (hx (σ i) x✝¹) * (δ * 2 ^ ↑x✝¹) * (ε * sg (hy (σ i) x✝) * (δ * 2 ^ ↑x✝)) -/ ring
  have b := (r.mul b).rp
  let μ := (unif (Fin n → P)).tilt fun σ => ∑ t, G (σ · t) + ∑ i, en Λ (h i) (σ i)
  have : 0 ≤ μ fun σ => 2 * (1 + (l * (D * B) * C ^ 2) ^ 2) ^ n - ∏ i, (1 - l * g i (hx (σ i)) (hy (σ i))) - ∏ i, (1 - l * g i (hy (σ i)) (hx (σ i))) := by
    refine div_nonneg (b.trans_eq (cg _ fun σ => ?_)) pos
    --> σ : Fin n → P  ⊢ (long)
    have (a b : ℝ) : a - l * (a * b) = a * (1 - l * b) := by ring
    simp [eR, pK.symm (hy _), this, prod_mul_distrib]; ring
  have s (i x y) := amul (abs_of_nonneg l0).le (bg i x y)
  --> s : ∀ (i : Fin n) (x y : Hf → Bool), |l * g i x y| ≤ l * B
  have := μ.nn fun σ => prod_nonneg (s := univ) fun i _ => sub_nonneg.2 (le_of_abs_le (acg (b := 1) (s i (hy (σ i)) (hx (σ i))) rfl))
  --> this : 0 ≤ ↑μ fun σ => ∏ i, (1 - l * g i (hy (σ i)) (hx (σ i)))
  have ex {x} (s : |x| ≤ l * B) : exp (-x) ≤ (1 - x) * exp (2 * (l * B) ^ 2) := by
    have := le_of_abs_le (abs_exp_sub_one_sub_id_le (acg (aneg s) rfl)); have := le_of_abs_le s
    --> this✝ : rexp (-x) - 1 - -x ≤ (-x) ^ 2;  this : x ≤ l * B
    have : 0 ≤ 1 - x := lin
    grw [← add_one_le_exp (2 * _), ← asq s]; /-> ⊢ rexp (-x) ≤ (1 - x) * (2 * x ^ 2 + 1) -/ nlinarith [sq_nonneg x]
  refine (μ.mono fun σ => (exp_sum ..).trans_le (prod_le_prod (fun _ _ => pos) fun i _ => ex (s ..))).trans ?_
  --> ⊢ (↑μ fun σ => ∏ i, (1 - l * g i (hx (σ i)) (hy (σ i))) * rexp (2 * (l * B) ^ 2)) ≤ …
  simp only [prod_mul_distrib, mulc, Pr.sub, const, prod_const, card_fin] at *
  --> b✝ : PSD fun x y => ∑ x_1, ∑ x_2, sg x_1 * sg x_2 * ∏ x_3, if x_1 = x_2 then (1 + (l * (D * B) * C ^ 2) ^ 2) * K (x x_3) (y x_3) else K (x x_3) (y x_3) - l * if x_1 = true then K (x x_3) (y x_3) * g x_3 (x x_3) (y x_3) else K (y x_3) (x x_3) * g x_3 (y x_3) (x x_3)
  --> p2 : PSD fun x y => rexp (∑ x_1, ∑ x_2, 1 x_1 * 1 x_2 * (ε * sg (x x_1) * (ε * sg (y x_2)) * (Λ (↑↑x_1 + ↑↑x_2) - δ ^ 2 * (2 ^ ↑x_1 * 2 ^ ↑x_2))))
  --> b : 0 ≤ ↑(unif (Fin n → P)) fun σ => R (hx ∘ σ) (hy ∘ σ) * ∑ x, ∑ x_1, sg x * sg x_1 * ∏ x_2, if x = x_1 then (1 + (l * (D * B) * C ^ 2) ^ 2) * K ((hx ∘ σ) x_2) ((hy ∘ σ) x_2) else K ((hx ∘ σ) x_2) ((hy ∘ σ) x_2) - l * if x = true then K ((hx ∘ σ) x_2) ((hy ∘ σ) x_2) * g x_2 ((hx ∘ σ) x_2) ((hy ∘ σ) x_2) else K ((hy ∘ σ) x_2) ((hx ∘ σ) x_2) * g x_2 ((hy ∘ σ) x_2) ((hx ∘ σ) x_2)
  --> this : 0 ≤ (2 * (1 + (l * (D * B) * C ^ 2) ^ 2) ^ n - ↑μ fun x => ∏ i, (1 - l * g i (hx (x i)) (hy (x i)))) - ↑μ fun x => ∏ i, (1 - l * g i (hy (x i)) (hx (x i)))
  --> ⊢ (↑μ fun x => ∏ x_1, (1 - l * g x_1 (hx (x x_1)) (hy (x x_1)))) * rexp (2 * (l * B) ^ 2) ^ n ≤ …
  trans 2 * exp ((l * (D * B) * C ^ 2) ^ 2) ^ n * exp (2 * (l * B) ^ 2) ^ n
  --> ⊢ … ≤ 2 * rexp ((l * (D * B) * C ^ 2) ^ 2) ^ n * rexp (2 * (l * B) ^ 2) ^ n
  · gcongr; grw [← add_one_le_exp, add_comm]; /-> ⊢ (↑μ fun x => ∏ x_1, (1 - l * g x_1 (hx (x x_1)) (hy (x x_1)))) ≤ 2 * (1 + (l * (D * B) * C ^ 2) ^ 2) ^ n -/ linarith
  --> ⊢ 2 * rexp ((l * (D * B) * C ^ 2) ^ 2) ^ n * rexp (2 * (l * B) ^ 2) ^ n ≤ …
  rw [mul_assoc, ← mul_pow, ← exp_add]; gcongr; /-> ⊢ (l * (D * B) * C ^ 2) ^ 2 + 2 * (l * B) ^ 2 ≤ ((D * B * C ^ 2) ^ 2 + 2 * B ^ 2) * l ^ 2 -/ linarith
end Q
end
end

section -- Q.Model
noncomputable section
open Finset Real Filter Topology
set_option autoImplicit false
set_option maxHeartbeats 400000
namespace Q
open Pr
variable [Ch] {n : ℕ+}
def ham (u : ℝ) (Λ : T → ℝ) (c h : Fin n → ℝ) (J : JJ n) (σ : Cf n) :=
  u * β * av (fun t => Hq J fun i => sg (σ i t) - c i) + ∑ i, en Λ (h i) (σ i)
class Md where
  u : ℝ
  Λ : T → ℝ
  rp : SRP Λ
  c : ∀ {n : ℕ+}, Fin n → ℝ
  h : ∀ {n : ℕ+}, Fin n → ℝ
  B : ℝ
  hc {n : ℕ+} (i : Fin n) : |c i| ≤ 1
  hh {n : ℕ+} (i : Fin n) : |h i| ≤ B
  V : Ultrafilter ℕ+
  hV : Zr V fun n : ℕ+ => dl n
structure W where
  n : ℕ+
  J : JJ n
  (σ τ : Cf n)
  (i j : Fin n)
omit [Ch] in def redW : Lean.Meta.Simp.DSimproc := fun e => do
  let r := (← Lean.Core.betaReduce (← Lean.instantiateMVars e)).replace fun x =>
    if x.getAppNumArgs == 2 && x.appArg!.isAppOfArity ``W.mk 7 then
      ([``W.n, ``W.J, ``W.σ, ``W.τ, ``W.i, ``W.j].findIdx? x.isAppOf).map (x.appArg!.getArg! <| · + 1) else none
  return if r == e then .continue else .visit r
dsimproc ↓ redW1 (unif _) := redW
dsimproc redW2 (Pr.E _ _) := redW
variable [M : Md]
def Ham : JJ n → Cf n → ℝ := ham M.u M.Λ M.c M.h
abbrev Lv := ∀ n : ℕ+, Finset (Fin n)
def Ph (n : ℕ+) (U : Finset (Fin n)) := av fun J => Phi (Ham J) U
def Pur (U : Lv) := ∀ n, av (fun k => Ph n (insert k (U n))) ≤ Ph n (U n) + dl n
lemma selM : ∃ U : Lv, Zr M.V (fun n => dn (U n)) ∧ Pur U ∧ ∀ η > 0, ∃ τ > 0, ∃ U' : Lv, U ≤ U' ∧ Pur U' ∧
    ∀ᶠ n in M.V, τ ≤ dn (U' n) ∧ dn (U' n) ≤ η ∧ Ph n (U' n) ≤ Ph n (U n) + η :=
  select M.V M.hV Ph (fun _ _ => le_trans (by unfold Ph Phi; bd [ind_bd]) (one_pow 2).le)
    fun n _ _ h => mono _ fun J => by rw [← sub_nonneg, Phi_inc h]; /-> ⊢ 0 ≤ ↑(gb (Ham J)) fun σ => ↑(unif (Fin ↑n)) fun j => ↑(unif P) fun s => ↑(cnd (Ham J) x✝¹ σ) fun τ => (↑(cnd (Ham J) x✝ τ) (ind j s) - ↑(cnd (Ham J) x✝¹ σ) (ind j s)) ^ 2 -/ positivity
def U0 : Lv := selM.choose
def mu (U : Lv) (ω : W) := cnd (Ham ω.J) (U ω.n) ω.σ
def law (n : ℕ+) : Pr W := (unif _).bind fun J => (gb (Ham J)).bind fun σ => (cnd (Ham J) (U0 n) σ).bind fun τ =>
  (unif _).bind fun i => (unif _).map (W.mk n J σ τ i)
def FF := whp M.V law
lemma U0p : Pur U0 := selM.choose_spec.2.1
lemma Kj (n f) : law n (fun ω => (unif _).map ({ω with j := ·}) f) = law n f := by simp [law]
lemma Ki (n f) : law n (fun ω => (unif _).map ({ω with i := ·}) f) = law n f := by simp [law]; congr! 6; /-> x✝² : JJ n;  x✝¹ : Cf n;  x✝ : Fin ↑n → P  ⊢ (↑(unif (Fin ↑n)) fun a => ↑(unif (Fin ↑n)) fun a_1 => f { n := n, J := x✝², σ := x✝¹, τ := x✝, i := a_1, j := a }) = ↑(unif (Fin ↑n)) fun a => ↑(unif (Fin ↑n)) fun a_1 => f { n := n, J := x✝², σ := x✝¹, τ := x✝, i := a, j := a_1 } -/ exact Pr.comm ..
lemma Kt (n f) : law n (fun ω => (mu U0 ω).map ({ω with τ := ·}) f) = law n f := by simp [law, mu, (cnd ..).comm]
abbrev sw (ω : W) : W := {ω with σ := ω.τ, τ := ω.σ}
lemma Ks (n f) : law n (fun ω => pt (sw ω) f) = law n f := (unif (JJ n)).cg fun J => cnd_swap fun σ τ => av fun i => av fun j => f ⟨n, J, σ, τ, i, j⟩
lemma FFn : Tendsto W.n FF M.V := fun s h η p => ⟨fun ω => sᶜ.indicator 1 ω.n, fun _ => Set.indicator_nonneg (by simp) _,
  mem_of_superset h (by intro; simp +contextual [law, p.le]), fun ω => by by_cases ω.n ∈ s <;> simp [*]⟩
lemma Zdl : Zr FF fun ω => dl ω.n := (Tendsto.comp M.hV FFn :)
lemma Zdn : Zr M.V fun n => dn (U0 n) := selM.choose_spec.1
lemma FFi : ∀ᶠ ω in FF, ω.i ∉ U0 ω.n := by
  have : Zr FF fun ω => if ω.i ∈ U0 ω.n then 1 else 0 := .markov (Zdn.cg (by simp  [law, dn, apply_ite abs]))
  exact (this.le (1 / 2) pos).mono (by grind)
variable {U : Lv}
lemma Pur.conc (h : Pur U) (f : ∀ ω : W, Fin ω.n → P → ℝ) (b : ∃ C, ∀ ω j s, |f ω j s| ≤ C) :
    Zr FF fun ω => mu U ω fun τ => av (fun j => f ω j (τ j) - mu U ω fun τ => f ω j (τ j)) ^ 2 := by
  refine (Zr.cm (.markov (M.hV.sqz fun n => ?_)) _).sq fun ω => dep_le _ (b.choose_spec ω)
  --> n : ℕ+  ⊢ |↑(law n) fun ω => |dep (mu U ω)|| ≤ dl ↑n
  have p {n} (μ : Pr (Cf n)) : 0 ≤ dep μ := by unfold dep; /-> ⊢ 0 ≤ ↑(unif (Fin ↑n)) fun k => ↑(unif P) fun r => ↑(unif (Fin ↑n)) fun j => ↑(unif P) fun s => μ.cov (ind k r) (ind j s) ^ 2 -/ positivity
  rw [abs_of_nonneg pos]; simp [abs_of_nonneg, p, Pr.nn, law, mu]; grw [mono _ fun _ => Phi_dep, Pr.comm]; /-> ⊢ (↑(unif (Fin ↑n)) fun y => ↑(unif (JJ n)) fun x => Phi (Ham x) (insert y (U n)) - Phi (Ham x) (U n)) ≤ dl ↑n -/ simpa [Ph, add_comm] using h n
lemma Zexp {η : ℝ} (p : 0 < η) : Zr M.V fun n : ℕ+ => exp (-(η * n)) := (M.hV.fn (· ^ 2 / η)).sqz fun n => by
  --> ⊢ |rexp (-(η * ↑↑n))| ≤ dl ↑n ^ 2 / η
  grw [abs_exp, exp_neg, ← add_one_le_exp, dl_sq]; field_simp; /-> ⊢ η * ↑↑n ≤ η * ↑↑n + 1 -/ linarith
lemma FFexp {η : ℝ} (p : 0 < η) (X : W → ℝ) (b : ℕ+ → ℝ) (h0 : ∀ ω, 0 ≤ X ω) (h : ∀ n, law n X ≤ exp (b n * n)) : ∀ᶠ ω in FF, X ω ≤ exp ((b ω.n + η) * ω.n) := by
  have : Zr FF fun ω => X ω / exp ((b ω.n + η) * ω.n) := .markov <| (Zexp p).sqz fun n => by
    --> n : ℕ+  ⊢ |↑(law n) fun ω => |X ω / rexp ((b ω.n + η) * ↑↑ω.n)|| ≤ rexp (-(η * ↑↑n))
    have h := h n; rw [abs_of_nonneg pos]; simp [abs_div, abs_of_nonneg (h0 _), law] at h ⊢; grw [h, ← exp_sub]; gcongr; /-> h : (↑(unif (JJ n)) fun a => ↑(gb (Ham a)) fun a_1 => ↑(cnd (Ham a) (U0 n) a_1) fun a_2 => ↑(unif (Fin ↑n)) fun a_3 => ↑(unif (Fin ↑n)) fun a_4 => X { n := n, J := a, σ := a_1, τ := a_2, i := a_3, j := a_4 }) ≤ rexp (b n * ↑↑n)  ⊢ b n * ↑↑n - (b n + η) * ↑↑n ≤ -(η * ↑↑n) -/ linarith
  exact (this.le 1 pos).mono fun _ => (div_le_one pos).1
lemma FFdom {η : ℝ} (p : 0 < η) : ∀ᶠ ω in FF, ∀ F, mu U0 ω F ≤ η * ω.n + (gb (Ham ω.J)).lme F := by
  choose R a b c using fun n J => cnd_dom (Ham J) (U0 n)
  --> R : (n : ℕ+) → JJ n → Cf n → ℝ;  a : ∀ (n : ℕ+) (J : JJ n) (σ : Cf n), 0 < R n J σ
  --> b : ∀ (n : ℕ+) (J : JJ n), ↑(gb (Ham J)) (R n J) ≤ ↑(Fintype.card P) ^ #(U0 n)
  --> c : ∀ (n : ℕ+) (J : JJ n) (σ : Cf n) (F : Cf n → ℝ), (∀ (τ : Cf n), 0 ≤ F τ) → ↑(cnd (Ham J) (U0 n) σ) F ≤ R n J σ * ↑(gb (Ham J)) F
  filter_upwards [FFexp (half_pos p) (fun ω => R _ ω.J ω.σ) (fun n => log (Fintype.card P) * dn (U0 n)) (fun _ => (a ..).le) fun n => by
    --> n : ℕ+  ⊢ (↑(law n) fun ω => R ω.n ω.J ω.σ) ≤ rexp (log ↑(Fintype.card P) * dn (U0 n) * ↑↑n)
    rw [dn_eq, mul_assoc, mul_assoc, mul_comm (_ ^ 2), dl_n, exp_mul, exp_log pos]; /-> ⊢ (↑(law n) fun ω => R ω.n ω.J ω.σ) ≤ ↑(Fintype.card P) ^ (↑(#(U0 n)) * 1) -/ simpa [law] using Pr.le _ (b n),
    FFn.eventually ((Zdn.cm (log (Fintype.card P))).le _ (half_pos p))] with ω h k F
  --> ω : W;  h : R ω.n ω.J ω.σ ≤ rexp ((log ↑(Fintype.card P) * dn (U0 ω.n) + η / 2) * ↑↑ω.n)
  --> k : log ↑(Fintype.card P) * dn (U0 ω.n) ≤ η / 2;  F : (Fin ↑ω.n → P) → ℝ
  grw [← exp_le_exp, exp_le, mu, c _ _ _ _ fun _ => pos, h, k, exp_add]; /-> ⊢ (rexp ((η / 2 + η / 2) * ↑↑ω.n) * ↑(gb (Ham ω.J)) fun x => rexp (F x)) ≤ rexp (η * ↑↑ω.n) * rexp ((gb (Ham ω.J)).lme F) -/ simp
lemma rpt (a : T) (g : ∀ ω : W, Fin ω.n → _) (t : ∀ ω j, Test (g ω j)) (b : ∃ B, ∀ ω j x y, |g ω j x y| ≤ B) :
    Le FF fun ω => -av fun j => mu U0 ω fun τ => g ω j (hx (sh a (τ j))) (hy (sh a (τ j))) := by
  obtain ⟨B, b⟩ := b
  --> B : ℝ;  b : ∀ (ω : W) (j : Fin ↑ω.n) (x y : Hf → Bool), |g ω j x y| ≤ B
  obtain ⟨C, h⟩ := M.rp.dom (|B| + 1) pos
  --> C : ℝ
  --> h : ∀ (n : ℕ) (h : Fin n → ℝ) (G : (Fin n → Bool) → ℝ) (g : Fin n → (Hf → Bool) → (Hf → Bool) → ℝ) (l : ℝ), (∀ (i : Fin n), Test (g i)) → (∀ (i : Fin n) (x y : Hf → Bool), |g i x y| ≤ |B| + 1) → 0 ≤ l → l * (|B| + 1) ≤ 1 / 2 → (↑((unif (Fin n → P)).tilt fun σ => (∑ t, G fun x => σ x t) + ∑ i, en Md.Λ (h i) (σ i)) fun σ => rexp (∑ i, -(l * g i (hx (σ i)) (hy (σ i))))) ≤ 2 * rexp (C * l ^ 2) ^ n
  refine .of ((C + 1) / (2 * (|B| + 1))) fun η p p1 => ?_
  --> η : ℝ;  p : η > 0;  p1 : η ≤ 1
  --> ⊢ Le FF fun x => (-↑(unif (Fin ↑x.n)) fun j => ↑(mu U0 x) fun τ => g x j (hx ((sh a) (τ j))) (hy ((sh a) (τ j)))) - (C + 1) / (2 * (|B| + 1)) * η
  rw [div_mul_comm]; set l := η / _ with e; have l0 : 0 < l := pos
  --> ⊢ Le FF fun x => … - l * (C + 1)
  refine (Zdl.fn (log 2 * · ^ 2 / l)).le.ev ((FFdom (pow_pos l0 2)).mono fun ω k => ?_)
  --> ω : W;  k : ∀ (F : (Fin ↑ω.n → P) → ℝ), ↑(mu U0 ω) F ≤ l ^ 2 * ↑↑ω.n + (gb (Ham ω.J)).lme F
  --> ⊢ (-↑(unif (Fin ↑ω.n)) fun j => ↑(mu U0 ω) fun τ => g ω j (hx ((sh a) (τ j))) (hy ((sh a) (τ j)))) - l * (C + 1) ≤ log 2 * dl ↑ω.n ^ 2 / l
  have h := h ω.n M.h (fun x => M.u * ε * Hq ω.J fun i => sg (x i) - M.c i) _ l (t ω) (fun _ _ _ => by grw [b]; grind) l0.le (by rw [e]; field_simp; /-> ⊢ η ≤ 1 -/ linarith)
  --> h : (↑((unif (Fin ↑ω.n → P)).tilt fun σ => (∑ t, Md.u * ε * Hq ω.J fun i => sg ((fun x => σ x t) i) - Md.c i) + ∑ i, en Md.Λ (Md.h i) (σ i)) fun σ => rexp (∑ i, -(l * g ω i (hx (σ i)) (hy (σ i))))) ≤ 2 * rexp (C * l ^ 2) ^ ↑ω.n
  simp only [← mul_sum, mul_assoc, ← ms_eq, ms] at h; simp only [← mul_assoc] at h
  --> h : (↑((unif (Fin ↑ω.n → P)).tilt fun σ => (Md.u * β * ↑(unif T) fun i => Hq ω.J fun i_1 => sg (σ i_1 i) - Md.c i_1) + ∑ i, en Md.Λ (Md.h i) (σ i)) …) ≤ 2 * rexp (C * l ^ 2) ^ ↑ω.n
  change gb (Ham ω.J) _ ≤ _ at h
  --> h : (↑(gb (Ham ω.J)) fun σ => rexp (∑ i, -(l * g ω i (hx (σ i)) (hy (σ i))))) ≤ 2 * rexp (C * l ^ 2) ^ ↑ω.n
  rw [← tilt_equiv (.piCongrRight fun _ => sh a) fun σ => by simp [Ham, ham, av_sh a fun t => Hq ω.J fun i => sg (σ i t) - M.c i]] at h
  --> h : (↑((unif (Fin ↑ω.n → P)).tilt (Ham ω.J)) fun x => rexp (∑ i, -(l * g ω i (hx ((Equiv.piCongrRight fun x => sh a) x i)) (hy ((Equiv.piCongrRight fun x => sh a) x i))))) ≤ 2 * rexp (C * l ^ 2) ^ ↑ω.n
  have := (k _).trans (add_le_add le_rfl (log_le_log pos h))
  --> this : (↑(mu U0 ω) fun x => ∑ i, -(l * g ω i (hx ((Equiv.piCongrRight fun x => sh a) x i)) (hy ((Equiv.piCongrRight fun x => sh a) x i)))) ≤ l ^ 2 * ↑↑ω.n + log (2 * rexp (C * l ^ 2) ^ ↑ω.n)
  simp [log_mul, sum_n, (mu _ _).comm] at this; clear_value l; beta_reduce; rw [dl_sq]; field_simp; /-> this : -(↑↑ω.n * (l * ↑(unif (Fin ↑ω.n)) fun y => ↑(mu U0 ω) fun x => g ω y (hx ((sh a) (x y))) (hy ((sh a) (x y))))) ≤ l ^ 2 * ↑↑ω.n + (log 2 + ↑↑ω.n * (C * l ^ 2))  ⊢ l * (… - l * (C + 1)) * ↑↑ω.n ≤ log 2 -/ linarith
lemma refl (a : T) (f : ∀ ω : W, Fin ω.n → _ → ℝ) (b : ∃ B, ∀ ω j x, |f ω j x| ≤ B) :
    Zr FF fun ω => av fun j => mu U0 ω fun τ => f ω j (hx (sh a (τ j))) - f ω j (hy (sh a (τ j))) := by
  obtain ⟨B, b⟩ := b
  --> B : ℝ;  b : ∀ (ω : W) (j : Fin ↑ω.n) (x : Hf → Bool), |f ω j x| ≤ B
  have (c : _) := (rpt a (fun ω j x y => c * (f ω j x - f ω j y)) (fun ω j u => by
    --> c : ℝ;  ω : W;  j : Fin ↑ω.n;  u : (Hf → Bool) → ℝ
    --> ⊢ 0 ≤ PSD.Q (fun x y => bond x y * (fun x y => c * (f ω j x - f ω j y)) x y) u u
    simp only [PSD.Q, mul_sub, sum_sub_distrib]; rw [sum_comm]; simp [bond_psd.symm, mul_comm]) ⟨_, by bd [b]⟩).zr
  --> this : ∀ (c : ℝ), Zr FF fun ω => max (-↑(unif (Fin ↑ω.n)) fun j => ↑(mu U0 ω) fun τ => c * (f ω j (hx ((sh a) (τ j))) - f ω j (hy ((sh a) (τ j))))) 0
  exact ((this (-1)).sub (this 1)).cg fun ω => by simp only [cmul]; /-> ω : W  ⊢ (↑(unif (Fin ↑ω.n)) …) = max (-(-1 * ↑(unif (Fin ↑ω.n)) fun j => ↑(mu U0 ω) fun τ => f ω j (hx ((sh a) (τ j))) - f ω j (hy ((sh a) (τ j))))) 0 - max (-(1 * ↑(unif (Fin ↑ω.n)) fun j => ↑(mu U0 ω) fun τ => f ω j (hx ((sh a) (τ j))) - f ω j (hy ((sh a) (τ j))))) 0 -/ grind
def mn (μ : Pr (Cf n)) (t : T) (j : Fin n) := μ fun τ => sg (τ j t)
@[simp] lemma mn_eq (μ : Pr (Cf n)) (t j) : μ (fun τ => sg (τ j t)) = mn μ t j := rfl
lemma mn_bd (μ : Pr (Cf n)) (t j) : |mn μ t j| ≤ 1 := μ.bd fun _ => sg_le
def mm (ω : W) := mn (mu U0 ω) 0
def RR (ω : W) (t s : T) := av fun j => mu U0 ω fun τ => sg (τ j t) * sg (τ j s)
def qq (ω : W) := av (mm ω · ^ 2)
def La (ω : W) (t : T) := RR ω t 0 - qq ω
lemma La_bd (ω t) : |La ω t| ≤ 1 * 1 + 1 ^ 2 := by unfold La RR qq mm; /-> ⊢ |(↑(unif (Fin ↑ω.n)) fun j => ↑(mu U0 ω) fun τ => sg (τ j t) * sg (τ j 0)) - ↑(unif (Fin ↑ω.n)) fun x => mn (mu U0 ω) 0 x ^ 2| ≤ 1 * 1 + 1 ^ 2 -/ bd [mn_bd]
macro "bdd" "[" t:term,* "]" : term => `(⟨_, by bd [mn_bd, La_bd, Md.hc, Md.hh, mg_bd, Cv_bd, $t,*]⟩)
lemma Zj (X : ∀ ω : W, Fin ω.n → ℝ) (b : ∃ C, ∀ ω j, |X ω j| ≤ C) (h : Zr FF fun ω => av fun j => X {ω with j} j ^ 2) : Zr FF fun ω => X ω ω.j :=
  (Zr.unker (X := fun ω => X ω ω.j ^ 2) Kj ⟨_, fun _ => apow (b.choose_spec ..) 2⟩ (fun _ => pos) h).sq fun _ => le_rfl
lemma static (t : T) : Zr FF fun ω => mn (mu U0 ω) t ω.j - mn (mu U0 ω) 0 ω.j := by
  have k (a : T) := Zj (fun ω j => mn (mu U0 ω) (1 + a) j - mn (mu U0 ω) (-1 + a) j) bdd[] <|
    (refl a (fun ω j x => (mn (mu U0 ω) (1 + a) j - mn (mu U0 ω) (-1 + a) j) * sg (x ⟨1, Nat.succ_lt_succ Ch.hL⟩)) bdd[]).cg
      fun ω => cg _ fun j => by simp [hx, hy, mu]; /-> a : T;  ω : W;  j : Fin ↑ω.n  ⊢ (mn (cnd (Ham ω.J) (U0 ω.n) ω.σ) (1 + a) j - mn (cnd (Ham ω.J) (U0 ω.n) ω.σ) (-1 + a) j) ^ 2 = (mn (cnd (Ham ω.J) (U0 ω.n) ω.σ) (1 + a) j - mn (cnd (Ham ω.J) (U0 ω.n) ω.σ) (-1 + a) j) * mn (cnd (Ham ω.J) (U0 ω.n) ω.σ) (1 + a) j - (mn (cnd (Ham ω.J) (U0 ω.n) ω.σ) (1 + a) j - mn (cnd (Ham ω.J) (U0 ω.n) ω.σ) (-1 + a) j) * mn (cnd (Ham ω.J) (U0 ω.n) ω.σ) (-1 + a) j -/ ring
  --> k : ∀ (a : T), Zr FF fun ω => mn (mu U0 ω) (1 + a) ω.j - mn (mu U0 ω) (-1 + a) ω.j
  obtain ⟨m, rfl⟩ : ∃ m : ℕ, t = 2 * m := ⟨(-Ch.L * t).val, by rw [ZMod.natCast_zmod_val]; /-> ⊢ t = 2 * (-↑Ch.L * t) -/ linear_combination t * T_zero⟩
  --> ⊢ Zr FF fun ω => mn (mu U0 ω) (2 * ↑m) ω.j - mn (mu U0 ω) 0 ω.j
  induction' m with m ih; /-> ⊢ Zr FF fun ω => mn (mu U0 ω) (2 * ↑0) ω.j - mn (mu U0 ω) 0 ω.j -/ simpa using .zero
  --> ih : Zr FF fun ω => mn (mu U0 ω) (2 * ↑m) ω.j - mn (mu U0 ω) 0 ω.j
  --> ⊢ Zr FF fun ω => mn (mu U0 ω) (2 * ↑(m + 1)) ω.j - mn (mu U0 ω) 0 ω.j
  exact (ih.add (k (2 * m + 1))).cg fun ω => by push_cast; /-> ω : W  ⊢ mn (mu U0 ω) (2 * (↑m + 1)) ω.j - mn (mu U0 ω) 0 ω.j = mn (mu U0 ω) (2 * ↑m) ω.j - mn (mu U0 ω) 0 ω.j + (mn (mu U0 ω) (1 + (2 * ↑m + 1)) ω.j - mn (mu U0 ω) (-1 + (2 * ↑m + 1)) ω.j) -/ ring_nf
lemma RR_symm (ω t s) : RR ω t s = RR ω s t := by simp [RR, mul_comm]
lemma TI (t s : T) : Zr FF fun ω => RR ω t s - RR ω (t - s) 0 := by
  have k (a : T) (b c : ℕ) (hb : b ≤ Ch.L) (hc : c ≤ Ch.L) : Zr FF fun ω => RR ω (b + a) (c + a) - RR ω (-c + a) (-b + a) :=
    (refl a (fun ω j x => sg (x ⟨b, by omega⟩) * sg (x ⟨c, by omega⟩)) bdd[]).cg (by simp [RR, hx, hy, mul_comm])
  have k (d : ℕ) (h : d ≤ Ch.L) (a : T) : Zr FF fun ω => RR ω (d + (a + 1)) (a + 1) - RR ω (d + a) a := by
    let S : AddSubgroup T := .ofSub {p | ∀ a, Zr FF fun ω => RR ω (d + (a + p)) (a + p) - RR ω (d + a) a} ⟨0, by simpa using .zero⟩
      fun x p y q a => ((p (a - y)).sub (q (a - y))).cg fun _ => by ring_nf
    have (c : ℕ) (h : d + c ≤ Ch.L) : (d + 2 * c : T) ∈ S := fun a => (k (a + d + c) _ c h (by omega)).cg fun _ => by push_cast; /-> c : ℕ;  h : d + c ≤ Ch.L;  x✝ : W  ⊢ RR x✝ (↑d + (a + (↑d + 2 * ↑c))) (a + (↑d + 2 * ↑c)) - RR x✝ (↑d + a) a = RR x✝ (↑d + ↑c + (a + ↑d + ↑c)) (↑c + (a + ↑d + ↑c)) - RR x✝ (-↑c + (a + ↑d + ↑c)) (-(↑d + ↑c) + (a + ↑d + ↑c)) -/ ring_nf
    revert a; change 1 ∈ S; rw [eq_neg_of_add_eq_zero_right T_zero, S.neg_mem_iff]
    --> ⊢ 2 * ↑Ch.L ∈ S
    rcases h.eq_or_lt with e | e
    --> e : d = Ch.L
    · simpa [e] using S.nsmul_mem (this 0 h) 2
    --> e : d < Ch.L
    simpa [mul_comm] using S.nsmul_mem (S.sub_mem (this 1 e) (this 0 h)) Ch.L
  have k (d a : T) : Zr FF fun ω => RR ω (d + (a + 1)) (a + 1) - RR ω (d + a) a := by
    by_cases h : d.val ≤ Ch.L; /-> h : ZMod.val d ≤ Ch.L -/ simpa using k _ h a
    --> h : ¬ZMod.val d ≤ Ch.L
    exact (k (-d).val (by rw [ZMod.neg_val]; grind) (d + a)).cg (by simp [add_assoc, RR_symm])
  suffices ∀ (m : ℕ) d, Zr FF fun ω => RR ω (d + m) m - RR ω d 0 by simpa using this s.val (t - s)
  intro m d; induction' m with m ih; /-> d : T  ⊢ Zr FF fun ω => RR ω (d + ↑0) ↑0 - RR ω d 0 -/ simpa using .zero
  --> d : T;  m : ℕ;  ih : Zr FF fun ω => RR ω (d + ↑m) ↑m - RR ω d 0
  --> ⊢ Zr FF fun ω => RR ω (d + ↑(m + 1)) ↑(m + 1) - RR ω d 0
  exact (ih.add (k d m)).cg (by simp)
lemma La_rp {V} [NeBot V] (hV : V ≤ FF) {Λ : T → ℝ} (h : ∀ t, Tendsto (La · t) V (𝓝 (Λ t))) : RP Λ ∧ Λ 0 - Λ 1 ≤ ε * (1 + Λ 0) := by
  have r (t s) : Tendsto (fun ω => RR ω t s - qq ω) V (𝓝 (Λ (t - s))) := by simpa [La] using Tendsto.add ((TI t s).mono hV) (h (t - s))
  have l {X : W → ℝ} {x} (h : Le FF (-X ·)) (k : Tendsto X V (𝓝 x)) : 0 ≤ x :=
    neg_nonpos.1 (le_of_forall_gt_imp_ge_of_dense fun η p => le_of_tendsto k.neg (hV (h η p)))
  refine ⟨⟨fun t => tendsto_nhds_unique (by simpa [La, RR_symm] using r 0 t) (h t), .of (by simp [add_comm]) fun u => ?_⟩, ?_⟩
  --> u : Hf → ℝ  ⊢ 0 ≤ PSD.Q (fun a b => Λ (↑↑a + ↑↑b)) u u
  · let f (ω j) (x : Hf → _) := ∑ a, u a * (sg (x a) - mn (mu U0 ω) 0 j)
    refine l (rpt 0 (fun ω j x y => f ω j x * f ω j y) (fun ω j => (bond_psd.mul (.one _)).nn) ⟨_, by unfold f; bd [Zr.le_sum u, mn_bd]⟩) ?_
    --> ⊢ Tendsto (fun x => ↑(unif (Fin ↑x.n)) fun j => ↑(mu U0 x) fun τ => f x j (hx ((sh 0) (τ j))) * f x j (hy ((sh 0) (τ j)))) V (𝓝 (PSD.Q (fun a b => Λ (↑↑a + ↑↑b)) u u))
    simp only [f, sum_mul_sum, mul_mul_mul_comm (u _) (_ - _), Pr.sum, cmul]
    --> ⊢ Tendsto (fun x => ∑ x_1, ∑ x_2, u x_1 * u x_2 * ↑(unif (Fin ↑x.n)) fun x_3 => ↑(mu U0 x) fun x_4 => (sg (hx ((sh 0) (x_4 x_3)) x_1) - mn (mu U0 x) 0 x_3) * (sg (hy ((sh 0) (x_4 x_3)) x_2) - mn (mu U0 x) 0 x_3)) V …
    refine tendsto_finset_sum _ fun a _ => tendsto_finset_sum _ fun b _ => .const_mul _ ?_
    --> a : Hf;  x✝¹ : a ∈ univ;  b : Hf;  x✝ : b ∈ univ
    --> ⊢ Tendsto (fun x => ↑(unif (Fin ↑x.n)) fun x_1 => ↑(mu U0 x) fun x_2 => (sg (hx ((sh 0) (x_2 x_1)) a) - mn (mu U0 x) 0 x_1) * (sg (hy ((sh 0) (x_2 x_1)) b) - mn (mu U0 x) 0 x_1)) V (𝓝 ((fun a b => Λ (↑↑a + ↑↑b)) a b))
    have := (r (a : ℕ) (-(b : ℕ))).sub (((((static (a : ℕ)).add (static (-(b : ℕ)))).mul fun ω => mn_bd (mu U0 ω) 0 ω.j).ker Kj bdd[]).mono hV)
    --> this : Tendsto (fun x => RR x (↑↑a) (-↑↑b) - qq x - ↑((unif (Fin ↑x.n)).map fun x_1 => { n := x.n, J := x.J, σ := x.σ, τ := x.τ, i := x.i, j := x_1 }) fun ω => mn (mu U0 ω) 0 ω.j * (mn (mu U0 ω) (↑↑a) ω.j - mn (mu U0 ω) 0 ω.j + (mn (mu U0 ω) (-↑↑b) ω.j - mn (mu U0 ω) 0 ω.j))) V (𝓝 (Λ (↑↑a - -↑↑b) - 0))
    simp at this; refine this.congr fun ω => ?_; simp [RR, qq, mm, hx, hy, mu, mul_sub, sub_mul, mul_add, sq, mul_comm]; /-> ω : W  ⊢ (long) -/ ring
  --> ⊢ Λ 0 - Λ 1 ≤ ε * (1 + Λ 0)
  have e := hε
  --> e : 0 < ε
  have k := (((h 0).const_add 1).div_const 2 |>.sub (((h 0).sub (r (-Ch.L) Ch.L)).div_const (2 * ε))).sub
    (Tendsto.div_const (((((static Ch.L).add (static (-Ch.L))).mul fun ω => mn_bd (mu U0 ω) 0 ω.j).ker Kj bdd[]).mono hV) 2)
  --> k : Tendsto (fun x => (1 + La x 0) / 2 - (La x 0 - (RR x (-↑Ch.L) ↑Ch.L - qq x)) / (2 * ε) - (↑((unif (Fin ↑x.n)).map fun x_1 => { n := x.n, J := x.J, σ := x.σ, τ := x.τ, i := x.i, j := x_1 }) fun ω => mn (mu U0 ω) 0 ω.j * (mn (mu U0 ω) (↑Ch.L) ω.j - mn (mu U0 ω) 0 ω.j + (mn (mu U0 ω) (-↑Ch.L) ω.j - mn (mu U0 ω) 0 ω.j))) / 2) V (𝓝 ((1 + Λ 0) / 2 - (Λ 0 - Λ (-↑Ch.L - ↑Ch.L)) / (2 * ε) - 0 / 2))
  rw [show (-Ch.L - Ch.L : T) = 1 by linear_combination -T_zero] at k
  --> k : Tendsto … V (𝓝 ((1 + Λ 0) / 2 - (Λ 0 - Λ 1) / (2 * ε) - 0 / 2))
  let g (m x y : ℝ) := 1 + m ^ 2 / 2 - m * (x + y) / 2 - (1 - y * x) / (2 * ε)
  have t := rpt 0 (fun ω j x y => g (mm ω j) (sg (x (.last _))) (sg (y (.last _))) - if x (.last _) = y (.last _) then 0 else 1 + mm ω j ^ 2 / 2)
    (fun ω j => PSD.nn <| ((PSD.one fun x : Hf → _ => sg (x (.last _)) - mm ω j / 2).add (.one fun x => sg (x (.last _)) * mm ω j / 2)).cg
      fun x y => by simp only [bond, g]; cases x _ <;> cases y _ <;> simp <;> grind) ⟨_, by simp only [g, mm]; /-> ⊢ ∀ (ω : W) (j : Fin ↑ω.n) (x y : Hf → Bool), |1 + mn (mu U0 ω) 0 j ^ 2 / 2 - mn (mu U0 ω) 0 j * (sg (x (Fin.last Ch.L)) + sg (y (Fin.last Ch.L))) / 2 - (1 - sg (y (Fin.last Ch.L)) * sg (x (Fin.last Ch.L))) / (2 * ε) - if x (Fin.last Ch.L) = y (Fin.last Ch.L) then 0 else 1 + mn (mu U0 ω) 0 j ^ 2 / 2| ≤ ?m.933 -/ bd [mn_bd]⟩
  --> t : Le FF fun ω => -↑(unif (Fin ↑ω.n)) fun j => ↑(mu U0 ω) fun τ => g (mm ω j) (sg (hx ((sh 0) (τ j)) (Fin.last Ch.L))) (sg (hy ((sh 0) (τ j)) (Fin.last Ch.L))) - if hx ((sh 0) (τ j)) (Fin.last Ch.L) = hy ((sh 0) (τ j)) (Fin.last Ch.L) then 0 else 1 + mm ω j ^ 2 / 2
  have := l (t.cg fun ω => neg_le_neg <| (mono _ fun _ => mono _ fun _ => sub_le_self _ pos).trans_eq <| by
    --> ω : W  ⊢ (long)
    simp [g, La, RR, qq, mm, hx, hy, mu, mul_sub, mul_add, sq]; ring) k
  --> this : 0 ≤ (1 + Λ 0) / 2 - (Λ 0 - Λ 1) / (2 * ε) - 0 / 2
  field_simp at this; /-> this : 0 * 2 * ε ≤ (1 + Λ 0) * ε - (Λ 0 - Λ 1) - 0 * ε -/ linarith
end Q
end
end

section -- Q.Cavity
noncomputable section
open Finset Real Filter Topology
set_option autoImplicit false
set_option maxHeartbeats 400000
namespace Q
open Pr
variable {n : ℕ+} (i : Fin n) (J g : JJ n) (x y : Fin n → ℝ)
def row : JJ n := fun e => if e.1 = i ∨ e.2 = i then g e else J e
def mk (e : Fin n × Fin n) := (if e.1 < e.2 ∧ (e.1 = i ∨ e.2 = i) then dl n else 0) * x (if e.1 = i then e.2 else e.1)
def dot := ∑ e, sg (J e) * mk i x e
lemma Hq_cut : Hq J x = Hq J (fun j => if j = i then 0 else x j) + x i * dot i J x := by
  simp only [Hq, dot, mul_sum, ← sum_add_distrib, ft, mk]; congr! 1; /-> x✝ : Fin ↑n × Fin ↑n;  a✝ : x✝ ∈ univ  ⊢ (sg (J x✝) * if x✝.1 < x✝.2 then x x✝.1 * x x✝.2 * dl ↑n else 0) = (sg (J x✝) * if x✝.1 < x✝.2 then ((if x✝.1 = i then 0 else x x✝.1) * if x✝.2 = i then 0 else x x✝.2) * dl ↑n else 0) + x i * (sg (J x✝) * ((if x✝.1 < x✝.2 ∧ (x✝.1 = i ∨ x✝.2 = i) then dl ↑n else 0) * x (if x✝.1 = i then x✝.2 else x✝.1))) -/ grind
@[simp] lemma Hq_row : Hq (row i J g) (fun j => if j = i then 0 else x j) = Hq J fun j => if j = i then 0 else x j :=
  sum_congr rfl (by simp only [ft, row]; /-> ⊢ ∀ x_1 ∈ univ, (sg (if x_1.1 = i ∨ x_1.2 = i then g x_1 else J x_1) * if x_1.1 < x_1.2 then ((if x_1.1 = i then 0 else x x_1.1) * if x_1.2 = i then 0 else x x_1.2) * dl ↑n else 0) = sg (J x_1) * if x_1.1 < x_1.2 then ((if x_1.1 = i then 0 else x x_1.1) * if x_1.2 = i then 0 else x x_1.2) * dl ↑n else 0 -/ grind)
@[simp] lemma dot_row : dot i (row i J g) x = dot i g x := sum_congr rfl (by simp only [mk, row]; /-> ⊢ ∀ x_1 ∈ univ, sg (if x_1.1 = i ∨ x_1.2 = i then g x_1 else J x_1) * ((if x_1.1 < x_1.2 ∧ (x_1.1 = i ∨ x_1.2 = i) then dl ↑n else 0) * x (if x_1.1 = i then x_1.2 else x_1.1)) = sg (g x_1) * ((if x_1.1 < x_1.2 ∧ (x_1.1 = i ∨ x_1.2 = i) then dl ↑n else 0) * x (if x_1.1 = i then x_1.2 else x_1.1)) -/ grind)
lemma dot_cg {x y} (h : ∀ j ≠ i, x j = y j) : dot i J x = dot i J y := sum_congr rfl (by simp only [mk]; /-> ⊢ ∀ x_1 ∈ univ, sg (J x_1) * ((if x_1.1 < x_1.2 ∧ (x_1.1 = i ∨ x_1.2 = i) then dl ↑n else 0) * x (if x_1.1 = i then x_1.2 else x_1.1)) = sg (J x_1) * ((if x_1.1 < x_1.2 ∧ (x_1.1 = i ∨ x_1.2 = i) then dl ↑n else 0) * y (if x_1.1 = i then x_1.2 else x_1.1)) -/ grind)
lemma dot_add : dot i J (fun j => x j + y j) = dot i J x + dot i J y := by simp only [dot, mk, mul_add, sum_add_distrib]
lemma dot_sub : dot i J (fun j => x j - y j) = dot i J x - dot i J y := by simp only [dot, mk, mul_sub, sum_sub_distrib]
lemma dot_mul (c : ℝ) : dot i J (c * x ·) = c * dot i J x := by simp only [dot, mk, mul_sum, mul_left_comm c]
lemma dot_pr {α} (μ : Pr α) (x : α → Fin n → ℝ) : dot i J (fun j => μ (x · j)) = μ fun a => dot i J (x a) := by simp only [dot, mk, Pr.sum, cmul]
lemma sum_mk (f : ℝ → ℝ) (h : f 0 = 0) : ∑ e, f (mk i x e) = n * av (fun j => f (dl n * x j)) - f (dl n * x i) := by
  rw [← sum_n, ← sum_erase_eq_sub (mem_univ i)]
  --> ⊢ ∑ e, f (mk i x e) = ∑ x_1 ∈ univ.erase i, f (dl ↑n * x x_1)
  refine (sum_of_injOn (fun j => (min i j, max i j)) (fun _ => by grind) (by simp) (fun ⟨a, b⟩ _ k => ?_) (by simp only [mk]; grind)).symm
  --> x✝¹ : Fin ↑n × Fin ↑n;  a b : Fin ↑n;  x✝ : (a, b) ∈ univ
  --> k : (a, b) ∉ (fun j => (min i j, max i j)) '' ↑(univ.erase i)  ⊢ f (mk i x (a, b)) = 0
  simp at k; have := k a; have := k b; simp only [mk]; /-> k : ∀ (x : Fin ↑n), ¬x = i → min i x = a → ¬max i x = b;  this✝ : ¬a = i → min i a = a → ¬max i a = b;  this : ¬b = i → min i b = a → ¬max i b = b  ⊢ f ((if a < b ∧ (a = i ∨ b = i) then dl ↑n else 0) * x (if a = i then b else a)) = 0 -/ grind
lemma sum_mk2 : ∑ e, mk i x e ^ 2 = av (x · ^ 2) - (dl n * x i) ^ 2 := by simp [sum_mk i x (· ^ 2), mul_pow, ← mul_assoc, dl_n]
lemma dot_sq : av (dot i · x ^ 2) ≤ av (x · ^ 2) := by simp only [dot, sq, av_sg2]; /-> ⊢ ∑ i_1, mk i x i_1 * mk i x i_1 ≤ ↑(unif (Fin ↑n)) fun x_1 => x x_1 * x x_1 -/ simp [← sq, sum_mk2, sq_nonneg]
lemma lme_sg {ι} [Fintype ι] [DecidableEq ι] (x : ι → ℝ) : (unif (ι → Bool)).lme (fun J => ∑ e, sg (J e) * x e) = ∑ e, (unif _).lme (x e * sg ·) :=
  exp_injective (by simp only [exp_sum, exp_lme, ← av_prod, mul_comm])
lemma exp_sg {ι} [Fintype ι] [DecidableEq ι] (x : ι → ℝ) : av (fun J : ι → Bool => exp (∑ e, sg (J e) * x e)) ≤ exp ((∑ e, x e ^ 2) / 2) := by
  rw [← exp_lme, lme_sg, sum_div]; gcongr; /-> e : ι;  a✝ : e ∈ univ  ⊢ ((unif Bool).lme fun x_1 => x e * sg x_1) ≤ x e ^ 2 / 2 -/ exact exp_le_exp.1 (by simpa [cosh_eq] using cosh_le_exp_half_sq _)
lemma dot_exp {x B} (h : ∀ j, |x j| ≤ B) : av (fun J => exp (dot i J x) ^ 2) ≤ exp (2 * B ^ 2) := by
  simp only [← exp_nat_mul, ← dot_mul]; refine (exp_sg _).trans ?_
  --> ⊢ rexp ((∑ e, mk i (fun x_1 => ↑2 * x x_1) e ^ 2) / 2) ≤ rexp (2 * B ^ 2)
  grw [sum_mk2, sub_le_self _ pos, Pr.le _ fun j => asq (amul le_rfl (h j))]; simp; /-> ⊢ (2 * B) ^ 2 / 2 ≤ 2 * B ^ 2 -/ linarith
lemma clt (B : ℝ) : ∃ C, ∀ {n} (i : Fin (n : ℕ+)) {α} (ν : Pr α) (x : α → Fin n → ℝ) (F : α → ℝ) D, (∀ a j, |x a j| ≤ B) → (∀ a, |F a| ≤ D) →
    av (fun J => ν (fun a => F a * (exp (dot i J (x a)) - exp (av (x a · ^ 2) / 2))) ^ 2) ≤
    ν fun a => ν fun b => D * D * (C * (dl n + |av fun j => x a j * x b j|)) := by
  let b := 2 * |B|; let c := 6 * b ^ 3 + b ^ 2 / 2; let E := exp (c + b ^ 2)
  have b0 : 0 ≤ b := pos; have c0 : 0 ≤ c := pos; have b2 := sq_nonneg b
  --> b2 : 0 ≤ b ^ 2
  refine ⟨E * (c * (1 + 2 * E) + 1), fun {n} i α ν x F D hx hF => ?_⟩
  --> n : ℕ+;  i : Fin ↑n;  α : Type;  ν : Pr α;  x : α → Fin ↑n → ℝ;  F : α → ℝ;  D : ℝ
  --> hx : ∀ (a : α) (j : Fin ↑n), |x a j| ≤ B;  hF : ∀ (a : α), |F a| ≤ D
  --> ⊢ … ≤ ↑ν fun a => ↑ν fun b => D * D * (E * (c * (1 + 2 * E) + 1) * …)
  have d0 := dl_nn n; have d1 := dl_le n
  --> d0 : 0 ≤ dl ↑n;  d1 : dl ↑n ≤ 1
  have q {x : Fin n → ℝ} (h : ∀ j, |x j| ≤ b) : |av (x · ^ 2) / 2| ≤ b ^ 2 := acg (adiv (Pr.bd _ fun j => apow (h j) 2)) rfl (by simpa)
  have k {x} (h : ∀ j, |x j| ≤ b) : |av (fun J => exp (dot i J x)) - exp (av (x · ^ 2) / 2)| ≤ E * (c * dl n) := by
    have h' (j) := amul (abs_of_nonneg d0).le (h j)
    --> h' : ∀ (j : Fin ↑n), |dl ↑n * x j| ≤ dl ↑n * b
    have : |(unif _).lme (dot i · x) - av (x · ^ 2) / 2| ≤ c * dl n := by
      refine acg (asub (asum' (s := univ) fun e => (unif _).lme_taylor @sg_le (mk i x e)) (adiv (c := 2) (apow (h' i) 2)))
        (by simp [dot, lme_sg, var, ← sum_div, sum_mk2]; ring) ?_
      --> ⊢ ∑ i_1, 6 * 1 ^ 3 * |mk i x i_1| ^ 3 + (dl ↑n * b) ^ 2 / |2| ≤ c * dl ↑n
      grw [← mul_sum, sum_mk i x (|·| ^ 3) (by simp), sub_le_self _ pos, Pr.le _ fun j => pow_le_pow_left₀ pos (h' j) 3, abs_two]
      --> ⊢ 6 * 1 ^ 3 * (↑↑n * (dl ↑n * b) ^ 3) + (dl ↑n * b) ^ 2 / 2 ≤ c * dl ↑n
      simp only [c]; /-> ⊢ 6 * 1 ^ 3 * (↑↑n * (dl ↑n * b) ^ 3) + (dl ↑n * b) ^ 2 / 2 ≤ (6 * b ^ 3 + b ^ 2 / 2) * dl ↑n -/ linear_combination 6 * b ^ 3 * dl n * @dl_n n + b ^ 2 / 2 * dl n * d1
    --> this : |((unif (JJ n)).lme fun x_1 => dot i x_1 x) - (↑(unif (Fin ↑n)) fun x_1 => x x_1 ^ 2) / 2| ≤ c * dl ↑n
    grw [← exp_lme, exp_lip (b := c + b ^ 2) (acg (aadd this (q h)) (by ring) (by nlinarith)) (acg (q h)), this]
  simp only [sq (ν _), mulE, (unif _).comm ν]
  --> ⊢ (↑ν fun y => ↑ν fun y_1 => ↑(unif (JJ n)) fun x_1 => F y * (rexp (dot i x_1 (x y)) - rexp ((↑(unif (Fin ↑n)) fun x_2 => x y x_2 ^ 2) / 2)) * (F y_1 * (rexp (dot i x_1 (x y_1)) - rexp ((↑(unif (Fin ↑n)) fun x_2 => x y_1 x_2 ^ 2) / 2)))) ≤ …
  refine mono _ fun a => mono _ fun a' => ?_
  --> a a' : α
  --> ⊢ (↑(unif (JJ n)) fun x_1 => F a * (rexp (dot i x_1 (x a)) - rexp ((↑(unif (Fin ↑n)) fun x_2 => x a x_2 ^ 2) / 2)) * (F a' * (rexp (dot i x_1 (x a')) - rexp ((↑(unif (Fin ↑n)) fun x_2 => x a' x_2 ^ 2) / 2)))) ≤ D * D * (E * (c * (1 + 2 * E) + 1) * (dl ↑n + |↑(unif (Fin ↑n)) fun j => x a j * x a' j|))
  simp only [mul_mul_mul_comm (F a) (_ - _), cmul]; refine le_of_abs_le (amul (amul (hF a) (hF a')) ?_)
  --> ⊢ |↑(unif (JJ n)) fun x_1 => … * …| ≤ E * (c * (1 + 2 * E) + 1) * …
  have h1 (a j) : |x a j| ≤ b := by grind
  have h2 j : |x a j + x a' j| ≤ b := by grind
  have h3 (a) := (unif _).bd fun j => apow (h1 a j) 2
  --> h3 : ∀ (a : α), |↑(unif (Fin ↑n)) fun j => x a j ^ 2| ≤ b ^ 2
  have q' {x} (h) := le_add_of_nonneg_of_le c0 (@q x h)
  --> q' : ∀ {x : Fin ↑n → ℝ}, (∀ (j : Fin ↑n), |x j| ≤ b) → |(↑(unif (Fin ↑n)) fun x_1 => x x_1 ^ 2) / 2| ≤ c + b ^ 2
  refine acg (aadd (asub (asub (k h2) (amul (k (h1 a)) (aexp (q' (h1 a'))))) (amul (k (h1 a')) (aexp (q' (h1 a)))))
    (exp_lip (b := c + b ^ 2) (y := av (x a · ^ 2) / 2 + av (x a' · ^ 2) / 2) (q' h2) (acg (y := _ + _) (adiv (c := 2) (aadd (h3 a) (h3 a'))) (by ring) (by simpa))))
    (by simp [dot_add, exp_add, mul_sub, sub_mul]; ring) ?_
  --> ⊢ E * (c * dl ↑n) + E * (c * dl ↑n) * rexp (c + b ^ 2) + E * (c * dl ↑n) * rexp (c + b ^ 2) + rexp (c + b ^ 2) * |(↑(unif (Fin ↑n)) fun x_1 => (x a x_1 + x a' x_1) ^ 2) / 2 - ((↑(unif (Fin ↑n)) fun x_1 => x a x_1 ^ 2) / 2 + (↑(unif (Fin ↑n)) fun x_1 => x a' x_1 ^ 2) / 2)| ≤ …
  rw [show _ / 2 - _ = av fun j => x a j * x a' j by simp [add_sq, mul_assoc]; /-> ⊢ ((… + 2 * ↑(unif (Fin ↑n)) fun x_1 => x a x_1 * x a' x_1) + ↑(unif (Fin ↑n)) fun x_1 => x a' x_1 ^ 2) / 2 - ((↑(unif (Fin ↑n)) fun x_1 => x a x_1 ^ 2) / 2 + …) = … -/ ring]
  --> ⊢ … + rexp (c + b ^ 2) * … ≤ E * (c * (1 + 2 * E) + 1) * (dl ↑n + |↑(unif (Fin ↑n)) fun j => x a j * x a' j|)
  linear_combination E * d0 + E * c * (1 + 2 * E) * abs_nonneg (av fun j => x a j * x a' j) - (2 * E * c * dl n + |av fun j => x a j * x a' j|) * (rfl : E = exp (c + b ^ 2))
variable [Ch] [M : Md] {U : Lv}
def Hc (σ : Cf n) := M.u * β * av (fun t => Hq J fun j => if j = i then 0 else sg (σ j t) - M.c j) + ∑ j, en M.Λ (M.h j) (σ j)
@[simp] lemma Hc_row : Hc i (row i J g) = Hc i J := by ext; /-> x✝ : Cf n  ⊢ Hc i (row i J g) x✝ = Hc i J x✝ -/ simp [Hc]
def cpl (s : P) (a : T → ℝ) := M.u * β * av fun t => (sg (s t) - M.c i) * a t
def XX (σ : Cf n) (j) := cpl i (σ i) fun t => sg (σ j t) - M.c j
lemma cpl_bd {s a B} (h : ∀ t, |a t| ≤ B) : |cpl i s a| ≤ |M.u * β| * ((1 + 1) * B) := by unfold cpl; /-> ⊢ |Md.u * β * ↑(unif T) fun t => (sg (s t) - Md.c i) * a t| ≤ |Md.u * β| * ((1 + 1) * B) -/ bd [h, M.hc]
lemma XX_bd (σ j) : |XX i σ j| ≤ |M.u * β| * ((1 + 1) * (1 + 1)) := by unfold XX; /-> ⊢ |cpl i (σ i) fun t => sg (σ j t) - Md.c j| ≤ |Md.u * β| * ((1 + 1) * (1 + 1)) -/ bd [cpl_bd, M.hc]
lemma dot_cpl (s) (x : T → Fin n → ℝ) : dot i J (fun j => cpl i s (x · j)) = cpl i s fun t => dot i J (x t) := by simp only [cpl, dot_mul, dot_pr]
lemma Ham_eq (σ) : Ham J σ = Hc i J σ + dot i J (XX i σ) := by
  unfold XX; rw [dot_cpl, Ham, ham, funext fun t => Hq_cut i J _]; simp [Hc, cpl]; /-> ⊢ Md.u * β * ((↑(unif T) fun x => Hq J fun j => if j = i then 0 else sg (σ j x) - Md.c j) + ↑(unif T) fun x => (sg (σ i x) - Md.c i) * dot i J fun i => sg (σ i x) - Md.c i) + ∑ i, en Md.Λ (Md.h i) (σ i) = (Md.u * β * ↑(unif T) fun x => Hq J fun j => if j = i then 0 else sg (σ j x) - Md.c j) + ∑ i, en Md.Λ (Md.h i) (σ i) + Md.u * β * ↑(unif T) fun x => (sg (σ i x) - Md.c i) * dot i J fun i => sg (σ i x) - Md.c i -/ ring
def ZZ (ν : Pr (Cf n)) (l : ℝ) (σ) := exp (dot i J fun j => l * (XX i σ j - ν (XX i · j)))
lemma ZZ_sq (l) : ∃ C, ∀ {n} (i : Fin (n : ℕ+)) ν σ, av (ZZ i · ν l σ ^ 2) ≤ C := ⟨_, by unfold ZZ; /-> ⊢ ∀ {n : ℕ+} (i : Fin ↑n) (ν : Pr (Cf n)) (σ : Cf n), (↑(unif (JJ n)) fun x => rexp (dot i x fun j => l * (XX i σ j - ↑ν fun x => XX i x j)) ^ 2) ≤ ?m.46 -/ bd [dot_exp, XX_bd]⟩
lemma Ham_tilt (ρ : Pr (Cf n)) {ν} (e : ν = ρ.tilt (Hc i J)) : 1 ≤ ν (ZZ i J ν 1) ∧ ∀ f, ν (fun σ => ZZ i J ν 1 σ * f σ) = ν (ZZ i J ν 1) * ρ.tilt (Ham J) f := by
  refine ⟨le_trans (by simp [dot_sub, dot_pr]) (ν.exp_le _), fun f => ?_⟩
  --> f : Cf n → ℝ
  rw [funext (Ham_eq i J), ← tilt_tilt, ← e]; unfold ZZ; simp [tilt_E, dot_sub, exp_sub, div_mul_eq_mul_div]; /-> ⊢ (↑ν fun x => rexp (dot i J (XX i x)) * f x) = (↑ν fun x => rexp (dot i J (XX i x))) * ((↑ν fun x => rexp (dot i J (XX i x)) * f x) / ↑ν fun x => rexp (dot i J (XX i x))) -/ field_simp
abbrev rs (ω : W) (g : JJ ω.n) (τ : Cf ω.n) (j : Fin ω.n) : W := {ω with J := row ω.i ω.J g, τ, j}
lemma cav {X : W → ℝ} {C} (h : ∀ ω, ∃ Y : _ → ℝ, (∀ g τ j, X (rs ω g τ j) ^ 2 ≤ Y g) ∧ av Y ≤ C) : ∃ C, ∀ n, law n (fun ω => |X ω|) ≤ C := by
  choose Y e h using h; obtain ⟨D, z⟩ := ZZ_sq 1
  --> Y : (ω : W) → JJ ω.n → ℝ
  --> e : ∀ (ω : W) (g : JJ ω.n) (τ : Cf ω.n) (j : Fin ↑ω.n), X (rs ω g τ j) ^ 2 ≤ Y ω g
  --> h : ∀ (ω : W), ↑(unif (JJ ω.n)) (Y ω) ≤ C;  D : ℝ
  --> z : ∀ {n : ℕ+} (i : Fin ↑n) (ν : Pr (Cf n)) (σ : Cf n), (↑(unif (JJ n)) fun x => ZZ i x ν 1 σ ^ 2) ≤ D
  refine ⟨D + C, fun n => ?_⟩
  --> n : ℕ+  ⊢ (↑(law n) fun ω => |X ω|) ≤ D + C
  simp only [law, bind_E, map_E, (cnd ..).comm, (gb _).comm]; rw [Pr.comm]; refine Pr.le _ fun i => ?_
  --> i : Fin ↑n
  --> ⊢ (↑(unif (JJ n)) fun x => ↑(unif (Fin ↑n)) fun y => ↑(gb (Ham x)) fun x_1 => ↑(cnd (Ham x) (U0 n) x_1) fun x_2 => |X { n := n, J := x, σ := x_1, τ := x_2, i := i, j := y }|) ≤ D + C
  rw [← av_mix (row i) (by unfold row; grind)]; refine Pr.le _ fun J => ?_
  --> J : JJ n
  --> ⊢ (↑(unif (JJ n)) fun b => ↑(unif (Fin ↑n)) fun y => ↑(gb (Ham (row i J b))) fun x => ↑(cnd (Ham (row i J b)) (U0 n) x) fun x_1 => |X { n := n, J := row i J b, σ := x, τ := x_1, i := i, j := y }|) ≤ D + C
  let ν := gb (Hc i J)
  trans av fun g => ν fun σ => ZZ i g ν 1 σ ^ 2 + Y ⟨n, J, σ, σ, i, i⟩ g
  --> ⊢ … ≤ ↑(unif (JJ n)) fun g => ↑ν fun σ => ZZ i g ν 1 σ ^ 2 + Y { n := n, J := J, σ := σ, τ := σ, i := i, j := i } g
  · refine mono _ fun g => Pr.le _ fun j => ?_
    --> g : JJ n;  j : Fin ↑n
    --> ⊢ (↑(gb (Ham (row i J g))) fun x => ↑(cnd (Ham (row i J g)) (U0 n) x) fun x_1 => |X { n := n, J := row i J g, σ := x, τ := x_1, i := i, j := j }|) ≤ …
    have ⟨a, b⟩ := Ham_tilt i (row i J g) (unif _) (ν := ν) (by simp [ν])
    --> a : 1 ≤ ↑ν (ZZ i (row i J g) ν 1)
    --> b : ∀ (f : Cf n → ℝ), (↑ν fun σ => ZZ i (row i J g) ν 1 σ * f σ) = ↑ν (ZZ i (row i J g) ν 1) * ↑((unif (Cf n)).tilt (Ham (row i J g))) f
    refine (le_mul_of_one_le_left pos a).trans ((b _).ge.trans (mono _ fun σ => ?_))
    --> σ : Cf n
    --> ⊢ (ZZ i (row i J g) ν 1 σ * ↑(cnd (Ham (row i J g)) (U0 n) σ) fun x => |X { n := n, J := row i J g, σ := σ, τ := x, i := i, j := j }|) ≤ …
    rw [← cmul]; refine Pr.le _ fun τ => ?_
    --> τ : Fin ↑n → P
    --> ⊢ ZZ i (row i J g) ν 1 σ * |X { n := n, J := row i J g, σ := σ, τ := τ, i := i, j := j }| ≤ …
    grw [← e ⟨n, J, σ, σ, i, i⟩ g τ j, ← sq_abs (X _), ← two_mul_le_add_sq]; simp only [ZZ, dot_row]; gcongr; /-> ⊢ rexp (dot i g fun j => 1 * (XX i σ j - ↑ν fun x => XX i x j)) ≤ 2 * rexp (dot i g fun j => 1 * (XX i σ j - ↑ν fun x => XX i x j)) -/ simp [exp_pos]
  --> ⊢ (↑(unif (JJ n)) fun g => ↑ν fun σ => ZZ i g ν 1 σ ^ 2 + Y { n := n, J := J, σ := σ, τ := σ, i := i, j := i } g) ≤ D + C
  rw [Pr.comm]; /-> ⊢ (↑ν fun y => ↑(unif (JJ n)) fun x => ZZ i x ν 1 y ^ 2 + Y { n := n, J := J, σ := y, τ := y, i := i, j := i } x) ≤ D + C -/ exact ν.le fun σ => by grw [Pr.add, z, ← h ⟨n, J, σ, σ, i, i⟩]
def nu (U : Lv) (ω : W) := cnd (Hc ω.i ω.J) (U ω.n) ω.σ
lemma Zr.zz {X} (h : Zr FF X) (U l) : Zr FF fun ω => nu U ω (ZZ ω.i ω.J (nu U ω) l) * X ω :=
  h.tight (cav fun ω => ⟨fun g => nu U ω (ZZ ω.i g (nu U ω) l · ^ 2), fun _ _ _ => (Pr.sq_le ..).trans (by simp [nu, ZZ]),
    (Pr.comm ..).trans_le (Pr.le _ fun _ => (ZZ_sq l).choose_spec ..)⟩).choose_spec
lemma Zr.cav {X d : W → ℝ} (z : Zr FF d) (h : ∀ ω, ∃ Y : _ → ℝ, av Y ≤ d ω ∧ ∀ g τ j, X (rs ω g τ j) ^ 2 = Y g ∧ d (rs ω g τ j) = d ω) : Zr FF X := by
  have p ω : 0 < |d ω| + dl ω.n := by unfold dl; /-> ⊢ 0 < |d ω| + (√↑↑ω.n)⁻¹ -/ positivity
  refine (((z.ab.add Zdl).fn (√·)).tight (Q.cav (X := fun ω => X ω / √(|d ω| + dl ω.n)) (C := 1) fun ω => ?_).choose_spec).cg fun ω => by have := p ω; /-> ω : W;  this : 0 < |d ω| + dl ↑ω.n  ⊢ X ω = X ω / √(|d ω| + dl ↑ω.n) * √(|d ω| + dl ↑ω.n) -/ field_simp
  --> ω : W
  --> ⊢ ∃ Y, (∀ (g : JJ ω.n) (τ : Cf ω.n) (j : Fin ↑ω.n), (X (rs ω g τ j) / √(|d (rs ω g τ j)| + dl ↑(rs ω g τ j).n)) ^ 2 ≤ Y g) ∧ ↑(unif (JJ ω.n)) Y ≤ 1
  obtain ⟨Y, b, e⟩ := h ω
  --> Y : JJ ω.n → ℝ;  b : ↑(unif (JJ ω.n)) Y ≤ d ω
  --> e : ∀ (g : JJ ω.n) (τ : Cf ω.n) (j : Fin ↑ω.n), X (rs ω g τ j) ^ 2 = Y g ∧ d (rs ω g τ j) = d ω
  exact ⟨(Y · / (|d ω| + dl ω.n)), by simp [div_pow, e, (p ω).le], by rw [divc, div_le_one (p ω)]; /-> ⊢ ↑(unif (JJ ω.n)) Y ≤ |d ω| + dl ↑ω.n -/ grind [dl_nn]⟩
lemma Zr.tonu {D : ∀ ω : W, Cf ω.n → ℝ} (h : Zr FF fun ω => mu U ω (D ω · ^ 2)) : Zr FF fun ω => nu U ω (D ω) :=
  ((h.zz U 1).zz U (-1)).sq fun ω => by
    --> ⊢ ↑(nu U ω) (D ω) ^ 2 ≤ ↑(nu U ω) (ZZ ω.i ω.J (nu U ω) (-1)) * (↑(nu U ω) (ZZ ω.i ω.J (nu U ω) 1) * ↑(mu U ω) fun x => D ω x ^ 2)
    refine le_trans (le_of_eq ?_) (((nu U ω).cs (ZZ ω.i ω.J (nu U ω) (-1 / 2)) fun σ => ZZ ω.i ω.J (nu U ω) (1 / 2) σ * D ω σ).trans_eq ?_)
    on_goal 2 => erw [← (Ham_tilt ω.i ω.J _ (ν := nu U ω) rfl).2]
    --> ⊢ ↑(nu U ω) (D ω) ^ 2 = (↑(nu U ω) fun x => ZZ ω.i ω.J (nu U ω) (-1 / 2) x * (ZZ ω.i ω.J (nu U ω) (1 / 2) x * D ω x)) ^ 2
    all_goals unfold ZZ; simp only [dot_mul, mul_pow, ← exp_nat_mul, ← mul_assoc, ← exp_add]; norm_num
lemma Zr.an {X : W → ℝ} (h : Zr FF X) (b : ∃ C, ∀ ω, |X ω| ≤ C) : Zr FF fun ω => nu U0 ω fun τ => X {ω with τ} :=
  tonu ((h.fn (· ^ 2)).ker Kt ⟨_, fun ω => apow (b.choose_spec ω) 2⟩)
lemma Pur.lc (p : Pur U) (t) {y : ∀ ω : W, Fin ω.n → ℝ} (b : ∃ C, ∀ ω j, |y ω j| ≤ C) :
    Zr FF fun ω => mu U ω fun τ => av (fun j => y ω j * (sg (τ j t) - mn (mu U ω) t j)) ^ 2 :=
  let ⟨_, b⟩ := b; (p.conc (fun ω j s => y ω j * sg (s t)) bdd[b]).cg (by simp [mul_sub])
lemma Pur.mean (p : Pur U) (t) : Ap FF (fun ω => mn (nu U ω) t ω.j) fun ω => mn (mu U ω) t ω.j :=
  let d ω j := mn (nu U ω) t j - mn (mu U ω) t j
  have b : ∃ C, ∀ ω j, |d ω j| ≤ C := ⟨_, fun _ _ => asub (mn_bd ..) (mn_bd ..)⟩
  (Zj d b <| (p.lc t b).tonu.cg fun ω => by rw [Pr.comm]; simp [sq]; rfl).ap bdd[]
def fl (ω : W) (τ : Cf ω.n) (t j) := sg (τ j t) - mn (nu U0 ω) t j
lemma fl_bd (ω τ t j) : |fl ω τ t j| ≤ 1 + 1 := asub sg_le (mn_bd ..)
def Null (x : ∀ ω : W, Cf ω.n → Fin ω.n → ℝ) := ∀ y : ∀ ω : W, Fin ω.n → ℝ, (∃ C, ∀ ω j, |y ω j| ≤ C) →
  Zr FF fun ω => nu U0 ω fun τ => |av fun j => y ω j * x ω τ j|
lemma fl_null (t) : Null (fl · · t) := fun y ⟨C, b⟩ => by
  --> ⊢ Zr FF fun ω => ↑(nu U0 ω) fun τ => |↑(unif (Fin ↑ω.n)) fun j => y ω j * (fun x1 x2 => fl x1 x2 t) ω τ j|
  have := U0p.lc t ⟨C, b⟩; simp only [← sq_abs (av _)] at this
  --> this : Zr FF fun ω => ↑(mu U0 ω) fun τ => |↑(unif (Fin ↑ω.n)) fun j => y ω j * (sg (τ j t) - mn (mu U0 ω) t j)| ^ 2
  refine (this.tonu.add (((U0p.mean t).zr.ab.cm C).ker Kj bdd[])).sqz fun ω => ?_
  --> ω : W
  --> ⊢ |…| ≤ (↑(nu U0 ω) fun τ => |↑(unif (Fin ↑ω.n)) fun j => y ω j * (sg (τ j t) - mn (mu U0 ω) t j)|) + ↑((unif (Fin ↑ω.n)).map fun x => { n := ω.n, J := ω.J, σ := ω.σ, τ := ω.τ, i := ω.i, j := x }) fun ω => C * |mn (nu U0 ω) t ω.j - mn (mu U0 ω) t ω.j|
  have := (nu U0 ω).bd' fun τ => aabs (asub (le_refl |av fun j => y ω j * (sg (τ j t) - mn (mu U0 ω) t j)|) ((unif _).bd' fun j =>
    amul (b ω j) (le_refl |mn (nu U0 ω) t j - mn (mu U0 ω) t j|))) 
  --> this : |↑(nu U0 ω) fun τ => |(↑(unif (Fin ↑ω.n)) …) - ↑(unif (Fin ↑ω.n)) fun j => y ω j * (mn (nu U0 ω) t j - mn (mu U0 ω) t j)|| ≤ ↑(nu U0 ω) fun τ => |↑(unif (Fin ↑ω.n)) fun j => y ω j * (sg (τ j t) - mn (mu U0 ω) t j)| + ↑(unif (Fin ↑ω.n)) fun j => C * |mn (nu U0 ω) t j - mn (mu U0 ω) t j|
  simpa [fl, mul_sub, nu, mu] using this
lemma Null.sup {x} (h : Null x) (b : ∃ C, ∀ ω τ j, |x ω τ j| ≤ C) :
    Zr FF fun ω => nu U0 ω fun σ => nu U0 ω fun τ => |av fun j => x ω σ j * x ω τ j| := by
  choose σ m using fun ω => Finite.exists_max fun σ => nu U0 ω fun τ => |av fun j => x ω σ j * x ω τ j|
  --> σ : (ω : W) → Cf ω.n
  --> m : ∀ (ω : W) (x_1 : Cf ω.n), (↑(nu U0 ω) fun τ => |↑(unif (Fin ↑ω.n)) fun j => x ω x_1 j * x ω τ j|) ≤ ↑(nu U0 ω) fun τ => |↑(unif (Fin ↑ω.n)) fun j => x ω (σ ω) j * x ω τ j|
  exact ((h _ (b.imp fun _ b ω => b ω (σ ω))).le.cg fun ω => Pr.le _ (m ω)).nn fun _ => pos
lemma Null.add {x z} (h : Null x) (k : Null z) : Null fun ω τ j => x ω τ j + z ω τ j := fun y b =>
  ((h y b).add (k y b)).sqz fun ω => by rw [abs_of_nonneg pos, ← Pr.add]; gcongr; /-> τ : Fin ↑ω.n → P  ⊢ |↑(unif (Fin ↑ω.n)) fun j => y ω j * (fun ω τ j => x ω τ j + z ω τ j) ω τ j| ≤ |↑(unif (Fin ↑ω.n)) fun j => y ω j * x ω τ j| + |↑(unif (Fin ↑ω.n)) fun j => y ω j * z ω τ j| -/ simp [mul_add, abs_add_le]
lemma Null.mul {x} (h : Null x) (a : W → ℝ) (k : ∃ C, ∀ ω, |a ω| ≤ C) : Null fun ω τ j => a ω * x ω τ j := fun y b =>
  ((h y b).mul fun ω => aabs (k.choose_spec ω)).cg (by simp [mul_left_comm _ (a _)])
lemma Null.avg {x : T → _} (h : ∀ t, Null (x t)) : Null fun ω τ j => av (x · ω τ j) := fun y b =>
  (Zr.avg (h · y b)).sqz fun ω => by rw [abs_of_nonneg pos, Pr.comm]; gcongr; grw [← abs_le', Pr.comm]; /-> τ : Fin ↑ω.n → P  ⊢ |↑(unif (Fin ↑ω.n)) fun j => y ω j * (fun ω τ j => ↑(unif T) fun x_1 => x x_1 ω τ j) ω τ j| ≤ |↑(unif (Fin ↑ω.n)) fun y_1 => ↑(unif T) fun x_1 => y ω y_1 * x x_1 ω τ y_1| -/ simp
def Cav {α : ℕ+ → Type} (x : ∀ ω : W, α ω.n) := ∀ ω g τ j, x (rs ω g τ j) = x ω
lemma Null.clt {x} (h : Null x) (F : ∀ ω : W, Cf ω.n → ℝ) (c : ∀ ω g τ j, x (rs ω g τ j) = x ω ∧ F (rs ω g τ j) = F ω)
    (b : ∃ C, ∀ ω τ j, |x ω τ j| ≤ C) (f : ∃ C, ∀ ω τ, |F ω τ| ≤ C) :
    Ap FF (fun ω => nu U0 ω fun τ => F ω τ * exp (dot ω.i ω.J (x ω τ))) fun ω => nu U0 ω fun τ => F ω τ * exp (av (x ω τ · ^ 2) / 2) := by
  have h := h.sup b; obtain ⟨B, b⟩ := b; obtain ⟨D, f⟩ := f; obtain ⟨C, k⟩ := Q.clt B
  --> h : Zr FF fun ω => ↑(nu U0 ω) fun σ => ↑(nu U0 ω) fun τ => |↑(unif (Fin ↑ω.n)) fun j => x ω σ j * x ω τ j|
  --> B : ℝ;  b : ∀ (ω : W) (τ : Cf ω.n) (j : Fin ↑ω.n), |x ω τ j| ≤ B;  D : ℝ
  --> f : ∀ (ω : W) (τ : Cf ω.n), |F ω τ| ≤ D;  C : ℝ
  --> k : ∀ {n : ℕ+} (i : Fin ↑n) {α : Type} (ν : Pr α) (x : α → Fin ↑n → ℝ) (F : α → ℝ) (D : ℝ), (∀ (a : α) (j : Fin ↑n), |x a j| ≤ B) → (∀ (a : α), |F a| ≤ D) → (↑(unif (JJ n)) fun J => (↑ν fun a => F a * (rexp (dot i J (x a)) - rexp ((↑(unif (Fin ↑n)) fun x_1 => x a x_1 ^ 2) / 2))) ^ 2) ≤ ↑ν fun a => ↑ν fun b => D * D * (C * (dl ↑n + |↑(unif (Fin ↑n)) fun j => x a j * x b j|))
  refine Zr.ap ((((Zdl.add h).cm C).cm (D * D)).cav fun ω => ⟨_, (k ω.i (nu U0 ω) _ _ D (b ω) (f ω)).trans ?_, ?_⟩) bdd[b, f] <;> simp [c, nu, mul_sub]
lemma Ap.aj {X Y} (h : Ap FF X Y) (a : ∃ C, ∀ ω, |X ω| ≤ C) (b : ∃ C, ∀ ω, |Y ω| ≤ C) :
    Ap FF (fun ω => av fun j => X {ω with j}) fun ω => av fun j => Y {ω with j} :=
  let ⟨_, a⟩ := a; let ⟨_, b⟩ := b; Zr.ap ((h.zr.ker Kj bdd[a, b]).cg (by simp)) bdd[b]
lemma Ap.am {X Y} (h : Ap FF X Y) (a : ∃ C, ∀ ω, |X ω| ≤ C) (b : ∃ C, ∀ ω, |Y ω| ≤ C) :
    Ap FF (fun ω => mu U0 ω fun τ => X {ω with τ}) fun ω => mu U0 ω fun τ => Y {ω with τ} :=
  let ⟨_, a⟩ := a; let ⟨_, b⟩ := b; Zr.ap ((h.zr.ker Kt bdd[a, b]).cg (by simp)) bdd[b]
lemma Pur.pt (p : Pur U) (l : U0 ≤ U) (f : ∀ ω : W, Fin ω.n → P → ℝ) (b : ∃ C, ∀ ω j s, |f ω j s| ≤ C)
    (m : ∀ (ω : W) (τ : Cf ω.n), (∀ i ∈ U ω.n, τ i = ω.τ i) → f {ω with τ} = f ω) :
    Zr FF fun ω => av fun j => f ω j (ω.τ j) - mu U (sw ω) fun τ => f ω j (τ j) := by
  obtain ⟨C, b⟩ := b
  --> C : ℝ;  b : ∀ (ω : W) (j : Fin ↑ω.n) (s : P), |f ω j s| ≤ C
  refine Zr.sq (.unker (κ := fun ω => (mu U (sw ω)).map ({ω with τ := ·})) (by simp [law, mu, (cnd ..).comm (unif _), tower (l _)]) bdd[b] (fun _ => pos) ?_) fun _ => le_rfl
  --> ⊢ Zr (whp (↑Md.V) law) fun x => ↑((mu U (sw x)).map fun x_1 => { n := x.n, J := x.J, σ := x.σ, τ := x_1, i := x.i, j := x.j }) fun x => (↑(unif (Fin ↑x.n)) fun j => f x j (x.τ j) - ↑(mu U (sw x)) fun τ => f x j (τ j)) ^ 2
  exact ((p.conc (fun ω => f (sw ω)) ⟨C, fun ω => b (sw ω)⟩).ker Ks bdd[b]).cg fun ω => (map_E ..).trans <| cnd_meas fun τ h => by simp [m ω τ h, mu, cnd_cg h, sw]
lemma fl_ap (t) : Ap FF (fun ω => fl ω ω.τ t ω.j) fun ω => sg (ω.τ ω.j t) - mn (mu U0 ω) 0 ω.j :=
  Zr.ap ((((U0p.mean t).zr.add (static t)).cm (-1)).cg fun _ => by unfold fl; ring) bdd[]
lemma fl_fl (t s) : Ap FF (fun ω => av fun j => fl ω ω.τ t j * fl ω ω.τ s j) (La · (t - s)) :=
  Zr.ap (((((((fl_ap t).fn2 (fl_ap s) (· * ·)).aj bdd[fl_bd] bdd[]).zr.add
    (U0p.pt le_rfl (fun ω j x => (sg (x t) - mn (mu U0 ω) 0 j) * (sg (x s) - mn (mu U0 ω) 0 j)) bdd[] fun _ _ _ => rfl)).add (TI t s)).sub
    ((((static t).add (static s)).mul fun ω => mn_bd (mu U0 ω) 0 ω.j).ker Kj bdd[])).congr' fun η p =>
    ⟨fun ω => if ∀ i ∈ U0 ω.n, ω.τ i = ω.σ i then 0 else 1, fun _ => pos, .of_forall fun n => (unif (JJ n)).le fun J => (gb _).le fun σ =>
      (cnd_meas (g := fun _ => 0) (by simp +contextual)).trans_le (by simp [p.le]), fun ω h => by
      simp [mu, cnd_cg (U := U0 ω.n) (τ := ω.τ) (σ := ω.σ) (by grind), fl, nu, La, RR, qq, mm, mul_sub, mul_add, sq, mul_comm]; ring⟩) bdd[]
def HH (ω : W) := M.h ω.i + M.u * dot ω.i ω.J (fun j => mn (nu U0 ω) 0 j - M.c j) - M.u ^ 2 * M.c ω.i * ms (La ω)
def Lt (Λ : T → ℝ) (t) := M.Λ t + M.u ^ 2 * Λ t
lemma mu_eq (ω : W) (h : ω.i ∉ U0 ω.n) (f : P → ℝ) (F : Cf ω.n → ℝ) (e : ∀ τ s, F (Function.update τ ω.i s) = F τ) :
    let N (f : P → ℝ) (F : _ → ℝ) := av fun s => exp (en M.Λ (M.h ω.i) s + cpl ω.i s fun t => dot ω.i ω.J fun j => mn (nu U0 ω) t j - M.c j) *
      (f s * nu U0 ω fun τ => F τ * exp (dot ω.i ω.J fun j => cpl ω.i s (fl ω τ · j)))
    mu U0 ω (fun τ => f (τ ω.i) * F τ) = N f F / N 1 1 := by
  intro N; let i := ω.i; let ρ := (unif (Cf ω.n)).map fun τ i => if i ∈ U0 ω.n then ω.σ i else τ i
  --> N : (P → ℝ) → ((Fin ↑ω.n → P) → ℝ) → ℝ  ⊢ (↑(mu U0 ω) fun τ => f (τ ω.i) * F τ) = N f F / N 1 1
  have a (G : _ → ℝ) : ρ G = av fun s => ρ fun τ => G (Function.update τ i s) := by
    have (G : P → ℝ) : av (fun τ : Cf ω.n => G (τ i)) = av G := by simpa [ite_apply, apply_ite (unif P).E] using av_prod fun j => if j = i then G else fun _ => 1
    rw [← this, Pr.comm, map_E, ← av_mix (fun σ τ => Function.update σ i (τ i)) (by simp), map_E]; congr! 5; /-> x✝¹ x✝ : Fin ↑ω.n → P  ⊢ (fun i_1 => if i_1 ∈ U0 ω.n then ω.σ i_1 else Function.update x✝¹ i (x✝ i) i_1) = Function.update (fun i => if i ∈ U0 ω.n then ω.σ i else x✝¹ i) i (x✝ i) -/ grind
  let K τ := Hc i ω.J τ - en M.Λ (M.h i) (τ i)
  have b τ s : Hc i ω.J (Function.update τ i s) = en M.Λ (M.h i) s + K τ := by
    simp +contextual [K, Hc, Fintype.sum_eq_add_sum_subtype_ne _ i, fun j : {j // j ≠ i} => j.2]; /-> ⊢ (Md.u * β * ↑(unif T) fun t => Hq ω.J fun j => if j = i then 0 else sg (τ j t) - Md.c j) + (en Md.Λ (Md.h i) s + ∑ x, en Md.Λ (Md.h ↑x) (τ ↑x)) = en Md.Λ (Md.h i) s + ((Md.u * β * ↑(unif T) fun t => Hq ω.J fun j => if j = i then 0 else sg (τ j t) - Md.c j) + (en Md.Λ (Md.h i) (τ i) + ∑ x, en Md.Λ (Md.h ↑x) (τ ↑x)) - en Md.Λ (Md.h i) (τ i)) -/ ring
  have c (F : _ → ℝ) (e : ∀ τ s, F (Function.update τ i s) = F τ) : nu U0 ω F = ρ.tilt K F := by
    change ρ.tilt (Hc i _) _ = _; rw [tilt_E, a, a fun _ => exp _]; simp [b, e, exp_add, mul_assoc, tilt_E]; /-> ⊢ ((↑(unif P) fun x => rexp (en Md.Λ (Md.h i) x)) * ↑ρ fun x => rexp (K x) * F x) / ((↑(unif P) fun x => rexp (en Md.Λ (Md.h i) x)) * ↑ρ fun x => rexp (K x)) = (↑ρ fun x => rexp (K x) * F x) / ↑ρ fun x => rexp (K x) -/ field_simp
  have d (f : P → ℝ) (F : _ → ℝ) (e : ∀ τ s, F (Function.update τ i s) = F τ) : N f F = ρ (fun τ => exp (Ham ω.J τ) * (f (τ i) * F τ)) / ρ fun τ => exp (K τ) := by
    rw [a, ← divc]; refine cg _ fun s => ?_
    --> s : P
    --> ⊢ rexp (en Md.Λ (Md.h ω.i) s + cpl ω.i s fun t => dot ω.i ω.J fun j => mn (nu U0 ω) t j - Md.c j) * (f s * ↑(nu U0 ω) fun τ => F τ * rexp (dot ω.i ω.J fun j => cpl ω.i s fun x => fl ω τ x j)) = (↑ρ fun τ => rexp (Ham ω.J (Function.update τ i s)) * (f (Function.update τ i s i) * F (Function.update τ i s))) / ↑ρ fun τ => rexp (K τ)
    rw [c _ fun τ s => by rw [e]; congr 2; exact dot_cg _ _ (by simp +contextual [fl, i]), tilt_E]; simp only [← mul_div_assoc, ← cmul]; congr! 3 with τ
    --> τ : Fin ↑ω.n → P  ⊢ … * (f s * (rexp (K τ) * (F τ * …))) = …
    rw [Ham_eq i, b, e, ← dot_cpl, dot_cg i _ (x := XX i _) (y := fun j => cpl i s (mn (nu U0 ω) · j - M.c j) + cpl i s (fl ω τ · j)), dot_add]
    --> ⊢ rexp (en Md.Λ (Md.h ω.i) s + dot ω.i ω.J fun j => cpl ω.i s fun x => mn (nu U0 ω) x j - Md.c j) * … = rexp (en Md.Λ (Md.h i) s + K τ + ((dot i ω.J fun j => cpl i s fun x => mn (nu U0 ω) x j - Md.c j) + dot i ω.J fun j => cpl i s fun x => fl ω τ x j)) * (f (Function.update τ i s i) * F τ)
    simp [exp_add, i]; ring; /-> ⊢ ∀ (j : Fin ↑ω.n), j ≠ i → XX i (Function.update τ i s) j = (cpl i s fun x => mn (nu U0 ω) x j - Md.c j) + cpl i s fun x => fl ω τ x j -/ simp +contextual [XX, cpl, fl, mul_sub]
  rw [d f F e, d 1 1 (by simp), div_div_div_cancel_right₀ pos]; simp only [Pi.one_apply, mul_one]; /-> ⊢ … = (↑ρ fun τ => rexp (Ham ω.J τ) * (f (τ i) * F τ)) / ↑ρ fun τ => rexp (Ham ω.J τ) -/ rfl
theorem mgf {V} (hV : V ≤ FF) {Λ : W → T → ℝ} (hΛ : ∀ t, Zr V fun ω => La ω t - Λ ω t) {v} (h : Null v) (F : ∀ ω : W, Cf ω.n → ℝ) (f : W → P → ℝ)
    (a : ∀ ω : W, Cf ω.n → T → ℝ) (ha : ∀ t, Ap FF (fun ω => av fun j => fl ω ω.τ t j * v ω ω.τ j) fun ω => a ω ω.τ t)
    (c : (∀ ω τ, v {ω with τ} = v ω ∧ F {ω with τ} = F ω ∧ a {ω with τ} = a ω) ∧ ∀ ω g τ j, v (rs ω g τ j) = v ω ∧ F (rs ω g τ j) = F ω)
    (e : ∀ᶠ ω in V, ∀ τ s, v ω (Function.update τ ω.i s) = v ω τ ∧ F ω (Function.update τ ω.i s) = F ω τ) :
    (∃ C, ∀ ω τ j, |v ω τ j| ≤ C) → (∃ C, ∀ ω τ, |F ω τ| ≤ C) → (∃ C, ∀ ω s, |f ω s| ≤ C) → (∃ C, ∀ ω τ t, |a ω τ t| ≤ C) →
    Ap V (fun ω => mu U0 ω fun τ => f ω (τ ω.i) * (F ω τ * exp (dot ω.i ω.J (v ω τ))))
      fun ω => imp (Lt (Λ ω)) (HH ω) fun s => f ω s * nu U0 ω fun τ => F ω τ * exp (cpl ω.i s (a ω τ) + av (v ω τ · ^ 2) / 2) := by
  rintro ⟨_, bv⟩ ⟨_, bF⟩ ⟨_, bf⟩ ⟨_, ba⟩
  --> w✝³ : ℝ;  bv : ∀ (ω : W) (τ : Cf ω.n) (j : Fin ↑ω.n), |v ω τ j| ≤ w✝³;  w✝² : ℝ
  --> bF : ∀ (ω : W) (τ : Cf ω.n), |F ω τ| ≤ w✝²;  w✝¹ : ℝ;  bf : ∀ (ω : W) (s : P), |f ω s| ≤ w✝¹;  w✝ : ℝ
  --> ba : ∀ (ω : W) (τ : Cf ω.n) (t : T), |a ω τ t| ≤ w✝
  let Q (ω : W) s := cpl ω.i s (fun t => cpl ω.i s fun r => La ω (t - r)) / 2
  let p (ω : W) := (unif P).tilt fun s => en M.Λ (M.h ω.i) s + cpl ω.i s (fun t => dot ω.i ω.J fun j => mn (nu U0 ω) t j - M.c j) + Q ω s
  have cp (s) {X Y : T → W → ℝ} (h : ∀ t, Ap FF (X t) (Y t)) : Ap FF (fun ω => cpl ω.i s (X · ω)) fun ω => cpl ω.i s (Y · ω) :=
    (Ap.avg fun t => (Ap.rf (fun ω : W => sg (s t) - M.c ω.i) bdd[]).fn2 (h t) (· * ·)).fn (_ * ·)
  have k {v} (h : Null v) (F : ∀ ω : W, Cf ω.n → ℝ) (f : W → P → ℝ) (a : ∀ ω : W, Cf ω.n → T → ℝ)
      (ha : ∀ t, Ap FF (fun ω => av fun j => fl ω ω.τ t j * v ω ω.τ j) fun ω => a ω ω.τ t) (c : (∀ ω τ, v {ω with τ} = v ω ∧ F {ω with τ} = F ω ∧ a {ω with τ} = a ω) ∧ ∀ ω g τ j, v (rs ω g τ j) = v ω ∧ F (rs ω g τ j) = F ω)
      {A B C D} (bv : ∀ ω τ j, |v ω τ j| ≤ A) (bF : ∀ ω τ, |F ω τ| ≤ B) (bf : ∀ ω s, |f ω s| ≤ C) (ba : ∀ ω τ t, |a ω τ t| ≤ D) :
      Ap FF (fun ω => p ω fun s => exp (-Q ω s) * (f ω s * nu U0 ω fun τ => F ω τ * exp (dot ω.i ω.J fun j => v ω τ j + cpl ω.i s (fl ω τ · j))))
      fun ω => p ω fun s => f ω s * nu U0 ω fun τ => F ω τ * exp (cpl ω.i s (a ω τ) + av (v ω τ · ^ 2) / 2) := by
    refine Zr.ap ?_ bdd[bv, bF, bf, ba, cpl_bd]; simp only [← Pr.sub]; refine .pr p fun s => ?_
    --> s : P  ⊢ Zr FF fun ω => … - …
    have h1 := Null.clt (x := fun ω τ j => v ω τ j + cpl ω.i s (fl ω τ · j)) (h.add ((Null.avg fun t => (fl_null t).mul (fun ω => sg (s t) - M.c ω.i) bdd[]).mul (fun _ => M.u * β) bdd[]))
      F (by simp [c, fl, nu]) bdd[bv, cpl_bd, fl_bd] ⟨_, bF⟩
    --> h1 : Ap FF (fun ω => ↑(nu U0 ω) fun τ => F ω τ * rexp (dot ω.i ω.J fun j => v ω τ j + cpl ω.i s fun x => fl ω τ x j)) fun ω => ↑(nu U0 ω) fun τ => F ω τ * rexp ((↑(unif (Fin ↑ω.n)) fun x => (v ω τ x + cpl ω.i s fun x_1 => fl ω τ x_1 x) ^ 2) / 2)
    have h2 := (Ap.rf (fun ω => F ω ω.τ * exp (av (v ω ω.τ · ^ 2) / 2)) bdd[bF, bv]).fn2
      ((cp s ha).fn2 (cp s fun t => cp s (fl_fl t)) (· + · / 2)) (· * exp ·) |>.zr.an bdd[bv, bF, ba, cpl_bd, fl_bd]
    refine ((h1.zr.add h2).mul' (fun ω => exp (-Q ω s) * f ω s) ⟨_, by unfold Q; bd [bf, cpl_bd, La_bd]⟩).cg fun ω => ?_
    --> ω : W  ⊢ (long)
    have q τ : av (fun j => (v ω τ j + cpl ω.i s (fl ω τ · j)) ^ 2) / 2 = av (v ω τ · ^ 2) / 2 + (cpl ω.i s (fun t => av fun j => fl ω τ t j * v ω τ j) +
        cpl ω.i s (fun t => cpl ω.i s fun r => av fun j => fl ω τ t j * fl ω τ r j) / 2) := by
      have a (x : T → Fin ω.n → ℝ) : cpl ω.i s (fun t => av (x t)) = av fun j => cpl ω.i s (x · j) := by simp [cpl, ← (unif T).comm]
      have b (x : T → ℝ) (c) : cpl ω.i s (x · * c) = cpl ω.i s x * c := by simp [cpl, ← mul_assoc]
      have c (x : T → ℝ) (c) : cpl ω.i s (c * x ·) = c * cpl ω.i s x := by simp [mul_comm c, b]
      simp only [a, c, b]; simp [sq, mul_add, mul_comm]; ring
    simp only [q, c, show ∀ τ, La {ω with τ} = La ω from fun _ => rfl, exp_add, ← mul_assoc, mulc, Pr.sub, exp_neg, Q]; simp only [mul_right_comm (F _ _) (exp (cpl ..)), fl, nu]; field_simp; ring
  have k1 := k h F f a ha c bv bF bf ba
  --> k1 : Ap FF (fun ω => ↑(p ω) fun s => rexp (-Q ω s) * (f ω s * ↑(nu U0 ω) fun τ => F ω τ * rexp (dot ω.i ω.J fun j => v ω τ j + cpl ω.i s fun x => fl ω τ x j))) fun ω => ↑(p ω) fun s => f ω s * ↑(nu U0 ω) fun τ => F ω τ * rexp (cpl ω.i s (a ω τ) + (↑(unif (Fin ↑ω.n)) fun x => v ω τ x ^ 2) / 2)
  have k2 := k (v := 0) (by simp [Null, Zr.zero]) 1 1 0 (by simpa using .rf _ bdd[]) (by simp) (fun _ _ _ => le_refl |0|) (fun _ _ => le_refl |1|) (fun _ _ => le_refl |1|) fun _ _ _ => le_refl |0|
  --> k2 : Ap FF (fun ω => ↑(p ω) fun s => rexp (-Q ω s) * (1 ω s * ↑(nu U0 ω) fun τ => 1 ω τ * rexp (dot ω.i ω.J fun j => 0 ω τ j + cpl ω.i s fun x => fl ω τ x j))) fun ω => ↑(p ω) fun s => 1 ω s * ↑(nu U0 ω) fun τ => 1 ω τ * rexp (cpl ω.i s (0 ω τ) + (↑(unif (Fin ↑ω.n)) fun x => 0 ω τ x ^ 2) / 2)
  refine .trans (fun U l => ?_) (Zr.ap (.tilt (unif P) (A := fun ω s => en M.Λ (M.h ω.i) s + cpl ω.i s (fun t => dot ω.i ω.J fun j => mn (nu U0 ω) t j - M.c j) + Q ω s)
    (fun ω => M.u * β * M.c ω.i * (M.u * M.c ω.i * ms (La ω) / 2 - dot ω.i ω.J fun j => mn (nu U0 ω) 0 j - M.c j)) (fun s => ?_) (by bd [bv, bF, bf, ba, cpl_bd])) bdd[bv, bF, bf, ba, cpl_bd])
  --> U : Ultrafilter W;  l : ↑U ≤ V
  --> ⊢ ∃ x, Tendsto … (↑U) (𝓝 x) ∧ Tendsto (fun ω => ↑((unif P).tilt fun s => (en Md.Λ (Md.h ω.i) s + cpl ω.i s fun t => dot ω.i ω.J fun j => mn (nu U0 ω) t j - Md.c j) + Q ω s) …) (↑U) (𝓝 x)
  · obtain ⟨x, a1, a2⟩ := k1 U (l.trans hV); obtain ⟨y, b1, b2⟩ := k2 U (l.trans hV)
    --> x : ℝ
    --> a1 : Tendsto (fun ω => ↑(p ω) fun s => rexp (-Q ω s) * (f ω s * ↑(nu U0 ω) fun τ => F ω τ * rexp (dot ω.i ω.J fun j => v ω τ j + cpl ω.i s fun x => fl ω τ x j))) (↑U) (𝓝 x)
    --> a2 : Tendsto (fun ω => ↑(p ω) fun s => f ω s * ↑(nu U0 ω) fun τ => F ω τ * rexp (cpl ω.i s (a ω τ) + (↑(unif (Fin ↑ω.n)) fun x => v ω τ x ^ 2) / 2)) (↑U) (𝓝 x)
    --> y : ℝ
    --> b1 : Tendsto (fun ω => ↑(p ω) fun s => rexp (-Q ω s) * (1 ω s * ↑(nu U0 ω) fun τ => 1 ω τ * rexp (dot ω.i ω.J fun j => 0 ω τ j + cpl ω.i s fun x => fl ω τ x j))) (↑U) (𝓝 y)
    --> b2 : Tendsto (fun ω => ↑(p ω) fun s => 1 ω s * ↑(nu U0 ω) fun τ => 1 ω τ * rexp (cpl ω.i s (0 ω τ) + (↑(unif (Fin ↑ω.n)) fun x => 0 ω τ x ^ 2) / 2)) (↑U) (𝓝 y)
    obtain rfl : 1 = y := by simpa [cpl] using b2
    refine ⟨x, div_one x ▸ (a1.div b1 one_ne_zero).congr' ?_, a2⟩
    --> ⊢ ((fun ω => ↑(p ω) fun s => rexp (-Q ω s) * (f ω s * ↑(nu U0 ω) fun τ => F ω τ * rexp (dot ω.i ω.J fun j => v ω τ j + cpl ω.i s fun x => fl ω τ x j))) / fun ω => ↑(p ω) fun s => rexp (-Q ω s) * (1 ω s * ↑(nu U0 ω) fun τ => 1 ω τ * rexp (dot ω.i ω.J fun j => 0 ω τ j + cpl ω.i s fun x => fl ω τ x j))) =ᶠ[↑U] fun ω => …
    filter_upwards [l e, l (hV FFi)] with ω e i
    --> ω : W
    --> e : ∀ (τ : Fin ↑ω.n → P) (s : P), v ω (Function.update τ ω.i s) = v ω τ ∧ F ω (Function.update τ ω.i s) = F ω τ
    --> i : ω.i ∉ U0 ω.n
    --> ⊢ ((fun ω => ↑(p ω) fun s => rexp (-Q ω s) * (f ω s * ↑(nu U0 ω) fun τ => F ω τ * rexp (dot ω.i ω.J fun j => v ω τ j + cpl ω.i s fun x => fl ω τ x j))) / fun ω => ↑(p ω) fun s => rexp (-Q ω s) * (1 ω s * ↑(nu U0 ω) fun τ => 1 ω τ * rexp (dot ω.i ω.J fun j => 0 ω τ j + cpl ω.i s fun x => fl ω τ x j))) ω = ↑(mu U0 ω) fun τ => f ω (τ ω.i) * (F ω τ * rexp (dot ω.i ω.J (v ω τ)))
    rw [mu_eq ω i (f ω) _ (by simp [e])]
    simp [p, tilt_E, exp_add, dot_add, exp_neg, mul_assoc]; rw [div_div_div_cancel_right₀ pos]
  --> s : P
  --> ⊢ Zr V fun ω => (en Md.Λ (Md.h ω.i) s + cpl ω.i s fun t => dot ω.i ω.J fun j => mn (nu U0 ω) t j - Md.c j) + Q ω s - en (Lt (Λ ω)) (HH ω) s - Md.u * β * Md.c ω.i * (Md.u * Md.c ω.i * ms (La ω) / 2 - dot ω.i ω.J fun j => mn (nu U0 ω) 0 j - Md.c j)
  have z t : Zr FF fun ω => dot ω.i ω.J fun j => mn (nu U0 ω) t j - mn (nu U0 ω) 0 j :=
    (((((U0p.mean t).trans ((static t).ap bdd[])).trans (U0p.mean 0).symm).zr.fn (· ^ 2)).ker Kj bdd[]).cav fun ω => ⟨_, dot_sq ω.i _, by simp [nu]⟩
  refine ((((Zr.avg fun t => (z t).mul' (fun ω => sg (s t) - M.c ω.i) bdd[]).cm (M.u * β)).mono hV).add
    ((Zr.avg fun t => .avg fun r => (hΛ (t - r)).fn (· * (sg (s t) * sg (s r)))).cm (M.u ^ 2 * β ^ 2 / 2))).cg fun ω => ?_
  --> ω : W
  --> ⊢ … = (Md.u * β * ↑(unif T) fun x => (sg (s x) - Md.c ω.i) * dot ω.i ω.J fun j => mn (nu U0 ω) x j - mn (nu U0 ω) 0 j) + Md.u ^ 2 * β ^ 2 / 2 * ↑(unif T) fun x => ↑(unif T) fun x_1 => (La ω (x - x_1) - Λ ω (x - x_1)) * (sg (s x) * sg (s x_1))
  have : Q ω s = (M.u * β) ^ 2 / 2 * av fun t => av fun r => La ω (t - r) * (sg (s t) * sg (s r)) - M.c ω.i * (La ω (t - r) * (sg (s t) - M.c ω.i) + La ω (t - r) * sg (s r)) := by
    simp only [Q, cpl, ← cmul, ← divc]; congr! 4; /-> x✝¹ x✝ : T  ⊢ Md.u * β * ((sg (s x✝¹) - Md.c ω.i) * (Md.u * β * ((sg (s x✝) - Md.c ω.i) * La ω (x✝¹ - x✝)))) / 2 = (Md.u * β) ^ 2 / 2 * (La ω (x✝¹ - x✝) * (sg (s x✝¹) * sg (s x✝)) - Md.c ω.i * (La ω (x✝¹ - x✝) * (sg (s x✝¹) - Md.c ω.i) + La ω (x✝¹ - x✝) * sg (s x✝))) -/ ring
  simp [(unif T).comm _ fun t r => La ω (t - r) * sg (s r)] at this
  --> this : Q ω s = (Md.u * β) ^ 2 / 2 * ((↑(unif T) fun x => ↑(unif T) fun x_1 => La ω (x - x_1) * (sg (s x) * sg (s x_1))) - Md.c ω.i * (↑(unif T) (La ω) * ((↑(unif T) fun x => sg (s x)) - Md.c ω.i) + ↑(unif T) (La ω) * ↑(unif T) fun x => sg (s x)))
  simp [this, en, qf, Lt, HH, cpl, dot_sub, mul_sub, add_mul, sub_mul, mul_assoc, ms]; ring
end Q
end
end

section -- Q.Plefka
noncomputable section
open Finset Real Filter Topology
set_option autoImplicit false
set_option maxHeartbeats 400000
namespace Q
open Pr
variable [Ch] [M : Md] {U : Lv} {V : Filter W} {Λ : W → T → ℝ} {n : ℕ+}
lemma loc (hV : V ≤ FF) (hΛ : ∀ t, Zr V fun ω => La ω t - Λ ω t) (f : W → P → ℝ) (b : ∃ C, ∀ ω s, |f ω s| ≤ C) :
    Ap V (fun ω => mu U0 ω fun τ => f ω (τ ω.i)) fun ω => imp (Lt (Λ ω)) (HH ω) (f ω) := by
  simpa [cpl, dot, mk] using mgf hV hΛ (v := 0) (by simp [Null, Zr.zero]) 1 f 0 (by simpa using .rf _ bdd[]) (by simp) (by simp)
    ⟨0, by simp⟩ ⟨1, by simp⟩ b ⟨0, by simp⟩
def vr (ω : W) (i : Fin ω.n) := (mu U0 ω).var fun τ => sb (τ i)
lemma vr_bd (ω i) : |vr ω i| ≤ 1 ^ 2 + 1 ^ 2 := by unfold vr var; /-> ⊢ |(↑(mu U0 ω) fun x => (fun τ => sb (τ i)) x ^ 2) - (↑(mu U0 ω) fun τ => sb (τ i)) ^ 2| ≤ 1 ^ 2 + 1 ^ 2 -/ bd [sb_bd]
lemma vr_ap (hV : V ≤ FF) (hΛ : ∀ t, Zr V fun ω => La ω t - Λ ω t) : Ap V (fun ω => β * vr ω ω.i) fun ω => χ₀ (Lt (Λ ω)) (HH ω) := by
  simp only [χ₀_var]
  --> ⊢ Ap V (fun ω => β * vr ω ω.i) fun ω => β * (imp (Lt (Λ ω)) (HH ω)).var sb
  exact (loc hV hΛ (fun _ s => sb s ^ 2) bdd[sb_bd]).fn2 (loc hV hΛ (fun _ => sb) bdd[sb_bd]) fun x y => β * (x - y ^ 2)
lemma ssi : ∃ C, ∀ {n} (i : Fin (n : ℕ+)) Λ h (a : T → ℝ) (b δ : ℝ), av a = b → 0 ≤ b → b ≤ δ → δ ≤ 1 → av (a · ^ 2) ≤ δ * b →
    let k := M.u * χ₀ Λ h; (k ^ 2 - |C| * δ) * b ≤ imp Λ h fun s => 2 * k * (sb s - mg Λ h + k) * exp (cpl i s a + b / 2) -
      k ^ 2 * exp (2 * cpl i s a + 2 ^ 2 * b / 2) - (2 * k * (sb s - mg Λ h) + k ^ 2) := by
  obtain ⟨A, hA⟩ : ∃ A, ∀ Λ h s, |2 * (M.u * χ₀ Λ h) * (sb s - mg Λ h + M.u * χ₀ Λ h)| ≤ A := bdd[sb_bd, χ₀_bd]
  let B := 32 * (M.u * β) ^ 2 + 8
  refine ⟨(A + (|M.u| * (|β| * 2)) ^ 2) * exp √B * B, fun i Λ h a b δ e b0 b1 d1 a2 => ?_⟩
  --> n✝ : ℕ+;  i : Fin ↑n✝;  Λ : T → ℝ;  h : ℝ;  a : T → ℝ;  b δ : ℝ;  e : ↑(unif T) a = b;  b0 : 0 ≤ b
  --> b1 : b ≤ δ;  d1 : δ ≤ 1;  a2 : (↑(unif T) fun x => a x ^ 2) ≤ δ * b
  --> ⊢ let k := Md.u * χ₀ Λ h; (k ^ 2 - |(A + (|Md.u| * (|β| * 2)) ^ 2) * rexp √B * B| * δ) * b ≤ …
  have d0 := b0.trans b1
  --> d0 : 0 ≤ δ
  have z s : cpl i s a ^ 2 ≤ (M.u * β) ^ 2 * ((1 + 1) ^ 2 * (δ * b)) := by
    grw [cpl, mul_pow, cs, a2, Pr.le _ fun t => asq (asub sg_le (M.hc i))]; /-> ⊢ 0 ≤ ↑(unif T) fun x => (sg (s x) - Md.c i) ^ 2 -/ positivity
  have t x (h : x ^ 2 ≤ B * (δ * b)) : |exp x - 1 - x| ≤ exp √B * (B * (δ * b)) := by
    grw [exp_t2 (b := √B) (abs_le_sqrt (by grw [h, b1, d1, d1]; simp)), h]
  have b2 := mul_le_mul_of_nonneg_right b1 b0
  --> b2 : b * b ≤ δ * b
  have := (abs_le.1 ((imp Λ h).bd' fun s => asub (amul (hA Λ h s) (t (cpl i s a + b / 2) (by linarith [z s, sq_nonneg (cpl i s a - b / 2), sq_nonneg b, sq_nonneg (cpl i s a)])))
    (amul (apow (amul (le_refl |M.u|) (@χ₀_bd _ Λ h)) 2) (t (2 * cpl i s a + 2 ^ 2 * b / 2) (by linarith [z s, sq_nonneg (cpl i s a - b)]))))).1
  --> this : (-↑(imp Λ h) fun s => A * (rexp √B * (B * (δ * b))) + (|Md.u| * (|β| * 2)) ^ 2 * (rexp √B * (B * (δ * b)))) ≤ ↑(imp Λ h) fun s => 2 * (Md.u * χ₀ Λ h) * (sb s - mg Λ h + Md.u * χ₀ Λ h) * (rexp (cpl i s a + b / 2) - 1 - (cpl i s a + b / 2)) - (Md.u * χ₀ Λ h) ^ 2 * (rexp (2 * cpl i s a + 2 ^ 2 * b / 2) - 1 - (2 * cpl i s a + 2 ^ 2 * b / 2))
  have c : imp Λ h (fun s => (sb s - mg Λ h) * cpl i s a) = M.u * χ₀ Λ h * b := by
    trans M.u * β * av fun t => imp Λ h fun s => (sb s - mg Λ h) * (sg (s t) - M.c i) * a t
    --> ⊢ … = Md.u * β * ↑(unif T) fun t => ↑(imp Λ h) fun s => (sb s - mg Λ h) * (sg (s t) - Md.c i) * a t
    · simp only [cpl, ← cmul, (imp ..).comm]; congr! 4; /-> x✝¹ : T;  x✝ : P  ⊢ (sb x✝ - mg Λ h) * (Md.u * β * ((sg (x✝ x✝¹) - Md.c i) * a x✝¹)) = Md.u * β * ((sb x✝ - mg Λ h) * (sg (x✝ x✝¹) - Md.c i) * a x✝¹) -/ ring
    --> ⊢ (Md.u * β * ↑(unif T) fun t => ↑(imp Λ h) fun s => (sb s - mg Λ h) * (sg (s t) - Md.c i) * a t) = Md.u * χ₀ Λ h * b
    simp only [mulc, cmul, e]; simp [mul_sub, sub_mul, χ₀, ms, mul_assoc, e]; /-> ⊢ Md.u * (β * ((↑(unif T) (Cv Λ h) + mg Λ h ^ 2) * b)) - Md.u * (β * (mg Λ h * (mg Λ h * b))) = Md.u * (β * (↑(unif T) (Cv Λ h) * b)) -/ ring
  simp only [mul_sub (_ * _), mul_sub (_ ^ 2), mul_add (_ * (_ + _)), Pr.sub, Pr.add, mul_assoc _ (_ + _) (cpl ..), add_mul _ _ (cpl ..), cmul, mulc, c, const, imp_sb] at this ⊢
  --> ⊢ ((Md.u * χ₀ Λ h) ^ 2 - …) * b ≤ ((↑(imp Λ h) fun x => 2 * (Md.u * χ₀ Λ h) * (sb x - mg Λ h + Md.u * χ₀ Λ h) * rexp (cpl i x a + b / 2)) - (Md.u * χ₀ Λ h) ^ 2 * ↑(imp Λ h) fun x => rexp (2 * cpl i x a + 2 ^ 2 * b / 2)) - (2 * (Md.u * χ₀ Λ h) * mg Λ h - 2 * (Md.u * χ₀ Λ h) * mg Λ h + (Md.u * χ₀ Λ h) ^ 2)
  linear_combination this + δ * b * le_abs_self ((A + (|M.u| * (|β| * 2)) ^ 2) * exp √B * B)
def DD (U : Lv) (H : Cf n → ℝ) (σ τ t j) := mn (cnd H (U n) τ) t j - mn (cnd H (U0 n) σ) t j
lemma DD_bd (H : Cf n → ℝ) (σ τ t j) : |DD U H σ τ t j| ≤ 1 + 1 := asub (mn_bd ..) (mn_bd ..)
def BB (d : T → Fin n → ℝ) := av fun t => av (d t · ^ 2)
def bb (d : T → Fin n → ℝ) := av fun j => av (d · j) ^ 2
lemma BB_bd (H : Cf n → ℝ) (σ τ) : |BB (DD U H σ τ)| ≤ (1 + 1) ^ 2 := by unfold BB; /-> ⊢ |↑(unif T) fun t => ↑(unif (Fin ↑n)) fun x => DD U H σ τ t x ^ 2| ≤ (1 + 1) ^ 2 -/ bd [DD_bd]
lemma bb_bd (H : Cf n → ℝ) (σ τ) : |bb (DD U H σ τ)| ≤ (1 + 1) ^ 2 := by unfold bb; /-> ⊢ |↑(unif (Fin ↑n)) fun j => (↑(unif T) fun x => DD U H σ τ x j) ^ 2| ≤ (1 + 1) ^ 2 -/ bd [DD_bd]
lemma DD_av (H : Cf n → ℝ) (σ τ j) : av (DD U H σ τ · j) = cnd H (U n) τ (fun τ => sb (τ j)) - cnd H (U0 n) σ fun τ => sb (τ j) := by
  simp [DD, sb, (cnd ..).comm]
def Zw (U : Lv) (δ : ℝ) (ω : W) (F : _ → ℝ) := mu U0 ω fun τ => max (δ - BB (DD U (Ham ω.J) ω.σ τ)) 0 * F (DD U (Ham ω.J) ω.σ τ)
macro "bdp" : term => `(bdd[DD_bd, BB_bd, bb_bd, sb_bd, χ₀_bd, vr_bd])
lemma plefka1 (p : Pur U) (l : U0 ≤ U) {δ : ℝ} (d1 : δ ≤ 1) (hV : V ≤ FF) (hi : ∀ᶠ ω in V, ω.i ∉ U ω.n) :
    Le V fun ω => ((M.u * (β * vr ω ω.i)) ^ 2 - |ssi.choose| * δ) * Zw U δ ω bb - Zw U δ ω fun d => av (d · ω.i) ^ 2 := by
  have hC := @ssi.choose_spec; generalize ssi.choose = C at *
  --> C : ℝ
  --> hC : ∀ {n : ℕ+} (i : Fin ↑n) (Λ : T → ℝ) (h : ℝ) (a : T → ℝ) (b δ : ℝ), ↑(unif T) a = b → 0 ≤ b → b ≤ δ → δ ≤ 1 → (↑(unif T) fun x => a x ^ 2) ≤ δ * b → have k := Md.u * χ₀ Λ h; (k ^ 2 - |C| * δ) * b ≤ ↑(imp Λ h) fun s => 2 * k * (sb s - mg Λ h + k) * rexp (cpl i s a + b / 2) - k ^ 2 * rexp (2 * cpl i s a + 2 ^ 2 * b / 2) - (2 * k * (sb s - mg Λ h) + k ^ 2)
  --> ⊢ Le V fun ω => ((Md.u * (β * vr ω ω.i)) ^ 2 - |C| * δ) * Zw U δ ω bb - …
  have hΛ t : Zr FF fun ω => La ω t - La ω t := Zr.zero.cg
  let d (ω : W) := DD U (Hc ω.i ω.J) ω.σ
  let w ω τ := max (δ - BB (d ω τ)) 0
  have ad t : Ap FF (fun ω => DD U (Hc ω.i ω.J) ω.σ ω.τ t ω.j) fun ω => DD U (Ham ω.J) ω.σ ω.τ t ω.j :=
    Zr.ap ((((p.mean t).zr.ker Ks bdp).sub (U0p.mean t).zr).cg fun _ => by simp [DD, mu, nu]; ring) bdp
  have aw := (Ap.avg fun t => ((ad t).fn (· ^ 2)).aj bdp bdp).fn fun x => max (δ - x) 0
  have ab := ((Ap.avg ad).fn (· ^ 2)).aj bdp bdp
  have aa t : Ap FF (fun ω => av fun j => fl ω ω.τ t j * av (d ω ω.τ · j)) fun ω => av fun j => d ω ω.τ t j * av (d ω ω.τ · j) := by
    refine Zr.ap (((((((p.mean t).zr.ker Ks bdp).ap (Y := fun ω => mn (mu U (sw ω)) t ω.j) bdp).fn2 (.rf (fun ω => sg (ω.τ ω.j t)) bdp) (-· + ·)).fn2 (.avg ad) (· * ·)
      |>.aj bdp bdp).zr.add (p.pt l (fun ω j s => sg (s t) * av (DD U (Ham ω.J) ω.σ ω.τ · j)) bdp fun ω τ h => by simp [DD, cnd_cg h])).cg fun ω => ?_) bdp
    --> ω : W  ⊢ (long)
    simp only [d, DD.eq_1 _ _ _ _ t]; simp [fl, nu, mu, sub_mul, add_mul]; ring
  have k (F : ∀ {n : ℕ+}, (T → Fin n → ℝ) → ℝ) (c : ℝ) (f) (bF bf) := mgf hV (fun t => (hΛ t).mono hV)
    ((Null.avg (x := fun t ω τ => d ω τ t) fun t y b => (fl_null t y b).sqz fun ω => by
      --> F : {n : ℕ+} → (T → Fin ↑n → ℝ) → ℝ;  c : ℝ;  f : W → P → ℝ
      --> bF : ∃ C, ∀ (ω : W) (τ : Cf ω.n), |F (d ω τ)| ≤ C;  bf : ∃ C, ∀ (ω : W) (s : P), |f ω s| ≤ C;  t : T
      --> y : (ω : W) → Fin ↑ω.n → ℝ;  b : ∃ C, ∀ (ω : W) (j : Fin ↑ω.n), |y ω j| ≤ C;  ω : W
      --> ⊢ |↑(nu U0 ω) fun τ => |↑(unif (Fin ↑ω.n)) fun j => y ω j * (fun ω τ => d ω τ t) ω τ j|| ≤ ↑(nu U0 ω) fun τ => |↑(unif (Fin ↑ω.n)) fun j => y ω j * (fun x1 x2 => fl x1 x2 t) ω τ j|
      rw [abs_of_nonneg pos]; refine (mono _ fun τ => ?_).trans_eq (tower (l _) _)
      --> τ : Fin ↑ω.n → P  ⊢ … ≤ ↑(cnd (Hc ω.i ω.J) (U ω.n) τ) …
      grw [← abs_le', Pr.comm]; simp [d, DD, fl, nu]).mul (fun _ => c) bdp) (fun ω τ => F (d ω τ)) f
    (fun ω τ t => c * av fun j => d ω τ t j * av (d ω τ · j)) (fun t => by simpa [mul_left_comm _ c] using (aa t).fn (c * ·)) (by simp [d])
    (hi.mono fun ω h τ s => by simp only [d]; unfold DD; simp [cnd_cg (U := U _) (σ := τ) (τ := Function.update τ ω.i s) (by grind)]) bdp bF bf bdp
  have k1 := fun c f => k (fun d => max (δ - BB d) 0) c f bdp
  let K ω := M.u * χ₀ (Lt (La ω)) (HH ω); let m ω := mg (Lt (La ω)) (HH ω)
  have z1 := ((k1 1 (fun ω s => 2 * K ω * (sb s - m ω + K ω)) bdp).fn2 (k1 2 (fun ω _ => K ω ^ 2) bdp) (· - ·)).fn2
    (k1 0 (fun ω s => 2 * K ω * (sb s - m ω) + K ω ^ 2) bdp) (· - ·)
  have z2 := k (fun d => max (δ - BB d) 0 * bb d) 0 (fun _ _ => 1) bdp bdp
  have cm {n} (i : Fin (n : ℕ+)) s c (a : T → ℝ) : cpl i s (c * a ·) = c * cpl i s a := by simp [cpl, mul_left_comm _ c]
  simp only [dot_mul, cm, mul_pow (_ : ℝ) (av _), cmul] at z1 z2; simp at z1 z2
  --> z2 : Ap V (fun ω => ↑(mu U0 ω) fun x => max (δ - BB (d ω x)) 0 * bb (d ω x)) fun ω => ↑(nu U0 ω) fun τ => max (δ - BB (d ω τ)) 0 * bb (d ω τ)
  have z2 := (((aw.fn2 ab (· * ·)).am bdp bdp).symm.zr.mono hV).add z2.zr |>.mul' (fun ω => (M.u * (β * vr ω ω.i)) ^ 2 - |C| * δ) bdp
  have z4 := (((vr_ap le_rfl hΛ).mono hV).fn2 (.rf (fun ω => nu U0 ω fun τ => w ω τ * bb (d ω τ)) bdp) fun x y => (M.u * x) ^ 2 * y).zr
  --> z4 : Zr V fun ω => ((Md.u * (β * vr ω ω.i)) ^ 2 * ↑(nu U0 ω) fun τ => w ω τ * bb (d ω τ)) - (Md.u * χ₀ (Lt (La ω)) (HH ω)) ^ 2 * ↑(nu U0 ω) fun τ => w ω τ * bb (d ω τ)
  have z3 := (aw.fn2 ((Ap.rf (fun ω => mu U (sw ω) fun τ => sb (τ ω.i)) bdp).fn2 (loc le_rfl hΛ (fun _ => sb) bdp).symm (· - ·)) (· * · ^ 2)).am bdp bdp
  refine ((z1.symm.zr.add (z4.add z2)).add (z3.zr.mono hV)).le.cg fun ω => ?_
  --> ω : W  ⊢ (long)
  clear z1 z2 z3 z4 k k1 aa ab aw
  let ξ τ := dot ω.i ω.J fun j => av (d ω τ · j)
  have a : mu U0 ω (fun τ => 2 * K ω * (sb (τ ω.i) - m ω + K ω) * (w ω τ * exp (ξ τ)) - K ω ^ 2 * (w ω τ * exp (2 * ξ τ)) -
      (2 * K ω * (sb (τ ω.i) - m ω) + K ω ^ 2) * w ω τ) ≤ mu U0 ω fun τ => w ω τ * (cnd (Ham ω.J) (U _) τ (fun τ => sb (τ ω.i)) - m ω) ^ 2 := by
    rw [mu, ← tower (l _)]; refine mono _ fun τ => ?_
    --> τ : Fin ↑ω.n → P  ⊢ (↑(cnd (Ham ω.J) (U ω.n) τ) …) ≤ …
    rw [cnd_meas (f := fun τ => _ - _) (g := fun σ => 2 * K ω * (sb (σ ω.i) - m ω + K ω) * (w ω τ * exp (ξ τ)) - K ω ^ 2 * (w ω τ * exp (2 * ξ τ)) -
      (2 * K ω * (sb (σ ω.i) - m ω) + K ω ^ 2) * w ω τ) fun σ h => by simp only [w, ξ, show d ω σ = d ω τ by ext; /-> σ : Cf ω.n;  h : ∀ i ∈ U ω.n, σ i = τ i;  x✝¹ : T;  x✝ : Fin ↑ω.n  ⊢ d ω σ x✝¹ x✝ = d ω τ x✝¹ x✝ -/ simp [d, DD, cnd_cg h]]]
    --> ⊢ (↑(cnd (Ham ω.J) (U ω.n) τ) fun σ => 2 * K ω * (sb (σ ω.i) - m ω + K ω) * (w ω τ * rexp (ξ τ)) - K ω ^ 2 * (w ω τ * rexp (2 * ξ τ)) - (2 * K ω * (sb (σ ω.i) - m ω) + K ω ^ 2) * w ω τ) ≤ …
    simp [w, two_mul (ξ _), exp_add]; /-> ⊢ 2 * K ω * ((↑(cnd (Ham ω.J) (U ω.n) τ) fun x => sb (x ω.i)) - m ω + K ω) * (max (δ - BB (d ω τ)) 0 * rexp (ξ τ)) ≤ max (δ - BB (d ω τ)) 0 * ((↑(cnd (Ham ω.J) (U ω.n) τ) fun x => sb (x ω.i)) - m ω) ^ 2 + (2 * K ω * ((↑(cnd (Ham ω.J) (U ω.n) τ) fun x => sb (x ω.i)) - m ω) + K ω ^ 2) * max (δ - BB (d ω τ)) 0 + K ω ^ 2 * (max (δ - BB (d ω τ)) 0 * (rexp (ξ τ) * rexp (ξ τ))) -/ linear_combination w ω τ * sq_nonneg (cnd (Ham ω.J) (U _) τ (fun τ => sb (τ ω.i)) - m ω - K ω * (exp (ξ τ) - 1))
  --> a : (↑(mu U0 ω) fun τ => 2 * K ω * (sb (τ ω.i) - m ω + K ω) * (w ω τ * rexp (ξ τ)) - K ω ^ 2 * (w ω τ * rexp (2 * ξ τ)) - (2 * K ω * (sb (τ ω.i) - m ω) + K ω ^ 2) * w ω τ) ≤ ↑(mu U0 ω) fun τ => w ω τ * ((↑(cnd (Ham ω.J) (U ω.n) τ) fun τ => sb (τ ω.i)) - m ω) ^ 2
  --> ⊢ (long)
  have b τ (h : BB (d ω τ) ≤ δ) := hC ω.i (Lt (La ω)) (HH ω) (fun t => av fun j => d ω τ t j * av (d ω τ · j)) (bb (d ω τ)) δ
    (by rw [Pr.comm]; simp [bb, sq]) (Pr.nn _ fun _ => pos) (by grw [← h, BB, Pr.comm]; exact mono _ fun _ => Pr.sq_le ..) d1
    (by grw [mono _ fun _ => cs .., mulc]; /-> τ : Cf ω.n;  h : BB (d ω τ) ≤ δ  ⊢ ((↑(unif T) fun x => ↑(unif (Fin ↑ω.n)) fun x_1 => d ω τ x x_1 ^ 2) * ↑(unif (Fin ↑ω.n)) fun x => (↑(unif T) fun x_1 => d ω τ x_1 x) ^ 2) ≤ δ * bb (d ω τ) -/ exact mul_le_mul_of_nonneg_right h pos)
  have c {B x y : ℝ} (h : B ≤ δ → x ≤ y) : x * max (δ - B) 0 ≤ y * max (δ - B) 0 := by
    rcases le_total B δ with k | k; grw [h k]; /-> k : δ ≤ B -/ simp [k]
  have b := (nu U0 ω).mono fun τ => c (b τ)
  simp only [← (imp ..).mulc, (nu ..).comm, sub_mul _ _ (max ..), mul_assoc _ _ (max ..), mul_comm (exp _), mul_comm (bb _)] at b
  simp only [Pr.sub, cmul, mulc, Pr.add, imp_sb, const, m] at a b
  --> a : (((↑(mu U0 ω) fun x => 2 * K ω * (sb (x ω.i) - mg (Lt (La ω)) (HH ω) + K ω) * (w ω x * rexp (ξ x))) - K ω ^ 2 * ↑(mu U0 ω) fun x => w ω x * rexp (2 * ξ x)) - ↑(mu U0 ω) fun x => (2 * K ω * (sb (x ω.i) - mg (Lt (La ω)) (HH ω)) + K ω ^ 2) * w ω x) ≤ ↑(mu U0 ω) fun τ => w ω τ * (… - mg (Lt (La ω)) (HH ω)) ^ 2
  --> ⊢ (long)
  have this τ : La {ω with τ} = La ω ∧ HH {ω with τ} = HH ω := ⟨rfl, rfl⟩
  simp [this, Zw, DD_av (Ham _), BB, bb, mu, w, ξ, d, K, m, -tsub_le_iff_right] at a b ⊢; linear_combination a + b
lemma χ₀_cancel {X} (h : Zr FF fun ω => X ω * χ₀ (Lt (La ω)) (HH ω)) : Zr FF X := by
  refine (Le.nn (fun η p => whp.tight (cav (X := fun ω => dot ω.i ω.J fun j => mn (nu U0 ω) 0 j - M.c j) fun ω =>
    ⟨_, by simp [nu], (dot_sq ω.i _).trans (Pr.le _ fun j => asq (asub (mn_bd (nu U0 ω) 0 j) (M.hc j)))⟩).choose_spec fun B _ => ?_) fun _ => abs_nonneg _).sqz fun _ => le_rfl
  --> η : ℝ;  p : η > 0;  B : ℝ;  x✝ : B > 0
  --> ⊢ ∀ᶠ (ω : W) in whp (↑Md.V) law, |dot ω.i ω.J fun j => mn (nu U0 ω) 0 j - Md.c j| ≤ B → |X ω| ≤ η
  obtain ⟨C, b⟩ : ∃ C, ∀ ω : W, |dot ω.i ω.J fun j => mn (nu U0 ω) 0 j - M.c j| ≤ B → |HH ω| ≤ C := ⟨_, fun ω h => by unfold HH ms; /-> ω : W;  h : |dot ω.i ω.J fun j => mn (nu U0 ω) 0 j - Md.c j| ≤ B  ⊢ |(Md.h ω.i + Md.u * …) - Md.u ^ 2 * Md.c ω.i * (β * ↑(unif T) (La ω))| ≤ ?m.174 -/ bd [h, M.hc, M.hh, La_bd]⟩
  obtain ⟨c, c0, k⟩ := ((isCompact_closedBall (0 : T → ℝ) 2).prod (isCompact_Icc (a := -C) (b := C))).exists_forall_le'
    (f := fun p => χ₀ (Lt p.1) p.2) (by unfold Lt; fun_prop) fun _ _ => χ₀_pos
  --> c : ℝ;  c0 : 0 < c;  k : ∀ b ∈ Metric.closedBall 0 2 ×ˢ Set.Icc (-C) C, c ≤ χ₀ (Lt b.1) b.2
  refine (h.ab.le (η * c) pos).mono fun ω h l => le_of_mul_le_mul_right (le_trans ?_ h) c0
  --> ω : W;  h : |X ω * χ₀ (Lt (La ω)) (HH ω)| ≤ η * c
  --> l : |dot ω.i ω.J fun j => mn (nu U0 ω) 0 j - Md.c j| ≤ B  ⊢ |X ω| * c ≤ |X ω * χ₀ (Lt (La ω)) (HH ω)|
  grw [k (La ω, HH ω) ⟨by simpa [pi_norm_le_iff_of_nonneg] using fun t => acg (La_bd ω t), abs_le.1 (b ω l)⟩]; /-> ⊢ |X ω| * χ₀ (Lt (La ω, HH ω).1) (La ω, HH ω).2 ≤ |X ω * χ₀ (Lt (La ω)) (HH ω)| -/ simp [abs_of_pos χ₀_pos]
theorem plefka : Le FF fun ω => av (fun i => (M.u * (β * vr ω i)) ^ 2) - 1 := by
  obtain ⟨K, hK⟩ : ∃ K, ∀ ω i, |M.u * (β * vr ω i)| ≤ K := bdp
  have P1 := @plefka1 _ _; have C0 := abs_nonneg ssi.choose; generalize |ssi.choose| = C at P1 C0
  --> C : ℝ
  --> P1 : ∀ {U : Lv} {V : Filter W}, Pur U → U0 ≤ U → ∀ {δ : ℝ}, δ ≤ 1 → V ≤ FF → (∀ᶠ (ω : W) in V, ω.i ∉ U ω.n) → Le V fun ω => ((Md.u * (β * vr ω ω.i)) ^ 2 - C * δ) * Zw U δ ω bb - Zw U δ ω fun d => (↑(unif T) fun x => d x ω.i) ^ 2
  --> C0 : 0 ≤ C
  refine .of (C + K ^ 2 + 1) fun δ d0 d1 => Zr.zero.le.ev <| whp.of fun η e0 => ?_
  --> δ : ℝ;  d0 : δ > 0;  d1 : δ ≤ 1;  η : ℝ;  e0 : η > 0
  --> ⊢ ∃ X, (∀ (ω : W), 0 ≤ X ω) ∧ (∀ᶠ (n : ℕ+) in ↑Md.V, ↑(law n) X ≤ η) ∧ ∀ᶠ (ω : W) in whp (↑Md.V) law, X ω < 1 → … - (C + K ^ 2 + 1) * δ ≤ 0
  let N : ℝ := Fintype.card P
  obtain ⟨τ, t0, U, l, p, ev⟩ := selM.choose_spec.2.2 (min δ (η * δ / 2 / N ^ 2)) pos
  --> τ : ℝ;  t0 : τ > 0;  U : Lv;  l : ⋯.choose ≤ U;  p : Pur U
  --> ev : ∀ᶠ (n : ℕ+) in ↑Md.V, τ ≤ dn (U n) ∧ dn (U n) ≤ min δ (η * δ / 2 / N ^ 2) ∧ Ph n (U n) ≤ Ph n (⋯.choose n) + min δ (η * δ / 2 / N ^ 2)
  let I {n} (i) : ℝ := if i ∈ U n then 1 else 0
  let S ω := av (fun i => (M.u * (β * vr ω i)) ^ 2) - C * δ - K ^ 2 * av (@I ω.n) - 1
  let B ω := mu U0 ω fun τ => BB (DD U (Ham ω.J) ω.σ τ)
  have z0 ω : 0 ≤ Zw U δ ω bb := by unfold Zw bb; /-> ⊢ 0 ≤ ↑(mu U0 ω) fun τ => max (δ - BB (DD U (Ham ω.J) ω.σ τ)) 0 * ↑(unif (Fin ↑ω.n)) fun j => (↑(unif T) fun x => DD U (Ham ω.J) ω.σ τ x j) ^ 2 -/ positivity
  have h1 : Le FF fun ω => ((M.u * (β * vr ω ω.i)) ^ 2 - C * δ - K ^ 2 * I ω.i) * Zw U δ ω bb - Zw U δ ω fun d => av (d · ω.i) ^ 2 := fun η e =>
    (eventually_inf_principal.1 (P1 p l d1 inf_le_left (mem_inf_of_right (mem_principal_self _)) η e)).mono fun ω h => by
      --> e0 : η✝ > 0
      --> ev : ∀ᶠ (n : ℕ+) in ↑Md.V, τ ≤ dn (U n) ∧ dn (U n) ≤ min δ (η✝ * δ / 2 / N ^ 2) ∧ Ph n (U n) ≤ Ph n (⋯.choose n) + min δ (η✝ * δ / 2 / N ^ 2)
      --> e : η > 0;  ω : W
      --> h : ω ∈ {x | (fun ω => ω.i ∉ U ω.n) x} → (fun ω => ((Md.u * (β * vr ω ω.i)) ^ 2 - C * δ) * Zw U δ ω bb - Zw U δ ω fun d => (↑(unif T) fun x => d x ω.i) ^ 2) ω ≤ η
      --> ⊢ (fun ω => ((Md.u * (β * vr ω ω.i)) ^ 2 - C * δ - K ^ 2 * I ω.i) * Zw U δ ω bb - Zw U δ ω fun d => (↑(unif T) fun x => d x ω.i) ^ 2) ω ≤ η
      by_cases i : ω.i ∈ U ω.n; swap; /-> i : ω.i ∉ U ω.n -/ simpa [I, i] using h i
      --> i : ω.i ∈ U ω.n
      have a : 0 ≤ Zw U δ ω fun d => av (d · ω.i) ^ 2 := by unfold Zw; /-> ⊢ 0 ≤ ↑(mu U0 ω) fun τ => max (δ - BB (DD U (Ham ω.J) ω.σ τ)) 0 * (fun d => (↑(unif T) fun x => d x ω.i) ^ 2) (DD U (Ham ω.J) ω.σ τ) -/ positivity
      simp only [I, if_pos i]; have := z0 ω; /-> this : 0 ≤ Zw U δ ω bb  ⊢ (((Md.u * (β * vr ω ω.i)) ^ 2 - C * δ - K ^ 2 * 1) * Zw U δ ω bb - …) ≤ η -/ linear_combination a + e + Zw U δ ω bb * (asq (hK ω ω.i) + δ * C0)
  have h1 : Zr FF fun ω => max (S ω) 0 * Zw U δ ω bb := ((h1.zr.ker Ki (by unfold Zw I; exact bdp)).le.cg (Y := fun ω => S ω * Zw U δ ω bb) fun ω => by
    --> ω : W
    --> ⊢ S ω * Zw U δ ω bb ≤ ↑((unif (Fin ↑ω.n)).map fun x => { n := ω.n, J := ω.J, σ := ω.σ, τ := ω.τ, i := x, j := ω.j }) fun ω => max (((Md.u * (β * vr ω ω.i)) ^ 2 - C * δ - K ^ 2 * I ω.i) * Zw U δ ω bb - Zw U δ ω fun d => (↑(unif T) fun x => d x ω.i) ^ 2) 0
    refine le_trans (le_of_eq ?_) (mono _ fun _ => le_max_left ..)
    --> ⊢ S ω * Zw U δ ω bb = … fun x => ((Md.u * (β * vr x x.i)) ^ 2 - C * δ - K ^ 2 * I x.i) * Zw U δ x bb - Zw U δ x fun d => (↑(unif T) fun x_1 => d x_1 x.i) ^ 2
    simp [S, Zw, vr, mu, bb, (unif _).comm (cnd ..)]; ring).zr.cg (by simp [max_mul_of_nonneg, z0])
  have h2 := (U0p.conc (fun ω j s => I j * (sb s - mu U0 ω fun τ => sb (τ j)) ^ 2) bdp).cm _ |>.sq fun ω => sq_bd _ fun τ =>
    (mul_pow ..).trans_le (mul_le_mul_of_nonneg_right (asq (amax (asub (le_refl |δ|) (BB_bd (U := U) (Ham ω.J) ω.σ τ)) (le_refl |0|))) (sq_nonneg _))
  --> h2 : Zr FF fun ω => ↑(mu U0 ω) fun τ => max (δ - BB (DD U (Ham ω.J) ω.σ τ)) 0 * ↑(unif (Fin ↑ω.n)) fun j => I j * (sb (τ j) - ↑(mu U0 ω) fun τ => sb (τ j)) ^ 2 - ↑(mu U0 ω) fun τ => I j * (sb (τ j) - ↑(mu U0 ω) fun τ => sb (τ j)) ^ 2
  have v0 ω i : 0 ≤ vr ω i := var_nn ..
  let Y ω := max (S ω) 0 * max (δ - B ω) 0
  have h3 : Zr FF fun ω => Y ω * (I ω.i * vr ω ω.i) := by
    have p ω : 0 ≤ Y ω * (I ω.i * vr ω ω.i) := by have := v0 ω ω.i; /-> this : 0 ≤ vr ω ω.i -/ positivity
    refine .unker Ki bdp p <| ((h1.sub (h2.mul' (fun ω => max (S ω) 0) bdp)).le.cg fun ω => ?_).nn fun _ => Pr.nn _ p
    --> ω : W
    --> ⊢ (↑((unif (Fin ↑ω.n)).map fun x => { n := ω.n, J := ω.J, σ := ω.σ, τ := ω.τ, i := x, j := ω.j }) fun ω => Y ω * (I ω.i * vr ω ω.i)) ≤ max (S ω) 0 * Zw U δ ω bb - max (S ω) 0 * ↑(mu U0 ω) fun τ => max (δ - BB (DD U (Ham ω.J) ω.σ τ)) 0 * ↑(unif (Fin ↑ω.n)) fun j => I j * (sb (τ j) - ↑(mu U0 ω) fun τ => sb (τ j)) ^ 2 - ↑(mu U0 ω) fun τ => I j * (sb (τ j) - ↑(mu U0 ω) fun τ => sb (τ j)) ^ 2
    refine ((unif _).cmul (Y ω) fun i => I i * vr ω i).trans_le ?_
    --> ⊢ (Y ω * ↑(unif (Fin ↑ω.n)) fun i => I i * vr ω i) ≤ …
    simp only [Y, ← mul_sub, mul_assoc]; gcongr
    --> ⊢ (max (δ - B ω) 0 * …) ≤ Zw U δ ω bb - …
    have a : max (δ - B ω) 0 ≤ Zw U δ ω 1 := max_le (le_trans (by simp [B]) (mono _ fun _ => (le_max_left ..).trans (mul_one _).ge)) (Pr.nn _ (by simp))
    grw [a]; swap; /-> ⊢ 0 ≤ ↑(unif (Fin ↑ω.n)) fun i => I i * vr ω i -/ exact Pr.nn _ fun _ => mul_nonneg pos (v0 ..)
    --> ⊢ (Zw U δ ω 1 * …) ≤ …
    rw [Zw, Zw, ← mulc, ← Pr.sub]; gcongr 1 with τ; rw [← mul_sub, Pi.one_apply, mul_one]; gcongr
    --> t0 : τ✝ > 0;  ev : ∀ᶠ (n : ℕ+) in ↑Md.V, τ✝ ≤ dn (U n) ∧ …;  τ : Fin ↑ω.n → P
    --> ⊢ (↑(unif (Fin ↑ω.n)) fun i => I i * vr ω i) ≤ bb (DD U (Ham ω.J) ω.σ τ) - …
    simp only [Pr.sub, cmul, ← var_eq, vr, ← sub_add, le_add_iff_nonneg_left, sub_nonneg]; refine mono _ fun j => ?_
    --> j : Fin ↑ω.n
    --> ⊢ I j * (sb (τ j) - ↑(mu U0 ω) fun τ => sb (τ j)) ^ 2 ≤ (↑(unif T) fun x => DD U (Ham ω.J) ω.σ τ x j) ^ 2
    by_cases h : j ∈ U _ <;> simp [I, h, sq_nonneg]
    --> h : j ∈ U ω.n
    --> ⊢ (sb (τ j) - ↑(mu U0 ω) fun τ => sb (τ j)) ^ 2 ≤ (↑(unif T) fun x => DD U (Ham ω.J) ω.σ τ x j) ^ 2
    rw [DD_av, cnd_meas (U := U _) (g := fun _ => sb (τ j)) (by grind), const, mu]
  have h4 := (χ₀_cancel (X := fun ω => Y ω * I ω.i) ((h3.cm β).sub ((vr_ap (Λ := La) le_rfl fun _ => Zr.zero.cg).zr.mul' (fun ω => Y ω * I ω.i) bdp)).cg).ker Ki bdp
  --> h4 : Zr (whp (↑Md.V) law) fun x => ↑((unif (Fin ↑x.n)).map fun x_1 => { n := x.n, J := x.J, σ := x.σ, τ := x.τ, i := x_1, j := x.j }) fun ω => Y ω * I ω.i
  refine ⟨fun ω => B ω / (δ / 2), fun _ => by simp only [B, BB]; positivity, ev.mono fun n h => ?_, ?_⟩
  --> n : ℕ+
  --> h : τ ≤ dn (U n) ∧ dn (U n) ≤ min δ (η * δ / 2 / N ^ 2) ∧ Ph n (U n) ≤ Ph n (⋯.choose n) + min δ (η * δ / 2 / N ^ 2)
  --> ⊢ (↑(law n) fun ω => B ω / (δ / 2)) ≤ η
  · have : law n B ≤ N ^ 2 * (Ph n (U n) - Ph n (U0 n)) := by
      simp only [Ph, ← Pr.sub, Phi_inc (U := U0 n) (l n), ← (cnd ..).comm, ← cmul]
      --> ⊢ ↑(law n) B ≤ ↑(unif (JJ n)) fun x => ↑(gb (Ham x)) fun x_1 => ↑(cnd (Ham x) (U0 n) x_1) fun x_2 => ↑(unif (Fin ↑n)) fun x_3 => ↑(unif P) fun x_4 => N ^ 2 * (↑(cnd (Ham x) (U n) x_2) (ind x_3 x_4) - ↑(cnd (Ham x) (U0 n) x_1) (ind x_3 x_4)) ^ 2
      refine (unif (JJ n)).mono fun J => (gb _).mono fun σ => ?_
      --> J : JJ n;  σ : Cf n
      --> ⊢ ↑((fun σ => (cnd (Ham J) (U0 n) σ).bind fun τ => (unif (Fin ↑n)).bind fun i => (unif (Fin ↑n)).map (W.mk n J σ τ i)) σ) B ≤ ↑(cnd (Ham J) (U0 n) σ) fun x => ↑(unif (Fin ↑n)) fun x_1 => ↑(unif P) fun x_2 => N ^ 2 * (↑(cnd (Ham J) (U n) x) (ind x_1 x_2) - ↑(cnd (Ham J) (U0 n) σ) (ind x_1 x_2)) ^ 2
      simp [B, mu]; rw [← cmul]; refine mono _ fun τ => Pr.le _ fun t => ?_
      --> t0 : τ✝ > 0;  ev : ∀ᶠ (n : ℕ+) in ↑Md.V, τ✝ ≤ dn (U n) ∧ …;  h : τ✝ ≤ dn (U n) ∧ …;  τ : Fin ↑n → P
      --> t : T
      --> ⊢ (↑(unif (Fin ↑n)) fun x => DD U (Ham J) σ τ t x ^ 2) ≤ N ^ 2 * ↑(unif (Fin ↑n)) fun x => ↑(unif P) fun x_1 => (↑(cnd (Ham J) (U n) τ) (ind x x_1) - ↑(cnd (Ham J) (U0 n) σ) (ind x x_1)) ^ 2
      rw [← cmul]; refine mono _ fun j => le_trans (le_of_eq ?_) (sq_bd _ fun s => (mul_pow (N * sg (s t)) _ 2).trans_le (mul_le_mul_of_nonneg_right (by simp [mul_pow]) (sq_nonneg _)))
      --> j : Fin ↑n
      --> ⊢ DD U (Ham J) σ τ t j ^ 2 = (↑(unif P) fun s => N * sg (s t) * (↑(cnd (Ham J) (U n) τ) (ind j s) - ↑(cnd (Ham J) (U0 n) σ) (ind j s))) ^ 2
      rw [DD, mn, mn, funext (ind_sum (fun s => sg (s t)) · j)]; /-> ⊢ ((↑(cnd (Ham J) (U n) τ) fun x => ↑(Fintype.card P) * ↑(unif P) fun s => sg (s t) * ind j s x) - ↑(cnd (Ham J) (U0 n) σ) fun x => ↑(Fintype.card P) * ↑(unif P) fun s => sg (s t) * ind j s x) ^ 2 = … -/ simp [(cnd ..).comm, mul_sub, mul_assoc, N]
    grw [divc, this, h.2.2, min_le_right, U0]; ring_nf; field_simp; /-> ⊢ N / N ≤ 1 -/ apply div_self_le_one
  --> ⊢ ∀ᶠ (ω : W) in whp (↑Md.V) law, (fun ω => B ω / (δ / 2)) ω < 1 → …
  filter_upwards [FFn.eventually ev, h4.le (δ * (δ / 2) * τ) pos] with ω ev h b
  --> ω : W
  --> ev : τ ≤ dn (U ω.n) ∧ dn (U ω.n) ≤ min δ (η * δ / 2 / N ^ 2) ∧ Ph ω.n (U ω.n) ≤ Ph ω.n (⋯.choose ω.n) + min δ (η * δ / 2 / N ^ 2)
  --> h : (↑((unif (Fin ↑ω.n)).map fun x => { n := ω.n, J := ω.J, σ := ω.σ, τ := ω.τ, i := x, j := ω.j }) fun ω => Y ω * I ω.i) ≤ δ * (δ / 2) * τ
  --> b : B ω / (δ / 2) < 1
  have h := ((unif _).cmul (Y ω) (@I ω.n)).ge.trans h
  --> h : Y ω * ↑(unif (Fin ↑ω.n)) I ≤ δ * (δ / 2) * τ
  have : S ω ≤ δ := le_of_not_gt fun k => h.not_gt (by
    --> k : δ < S ω  ⊢ δ * (δ / 2) * τ < Y ω * ↑(unif (Fin ↑ω.n)) I
    rw [div_lt_one pos] at b; simp only [Y]; refine mul_lt_mul (mul_lt_mul ?_ ?_ pos pos) ev.1 t0 pos; simp [k]; /-> b : B ω < δ / 2  ⊢ δ / 2 ≤ max (δ - B ω) 0 -/ exact le_max_of_le_left lin)
  have e : av (@I ω.n) ≤ δ := ev.2.1.trans (min_le_left ..)
  linear_combination this + K ^ 2 * e
end Q
end
end

section -- Q.Tap
noncomputable section
open Finset Real Filter Topology
set_option autoImplicit false
set_option maxHeartbeats 400000
namespace Q
open Pr
variable {n : ℕ+} (J : JJ n) (x y : Fin n → ℝ)
def Hb := ∑ e, sg (J e) * if e.1 < e.2 then (x e.1 * y e.2 + y e.1 * x e.2) * dl n else 0
lemma Hb_comm : Hb J x y = Hb J y x := by simp only [Hb, add_comm]
lemma Hq_sub : Hq J x = Hq J y + Hb J y (fun i => x i - y i) + Hq J fun i => x i - y i := by
  simp only [Hq, Hb, ft, ← sum_add_distrib]; congr! 1; /-> x✝ : Fin ↑n × Fin ↑n;  a✝ : x✝ ∈ univ  ⊢ (sg (J x✝) * if x✝.1 < x✝.2 then x x✝.1 * x x✝.2 * dl ↑n else 0) = ((sg (J x✝) * if x✝.1 < x✝.2 then y x✝.1 * y x✝.2 * dl ↑n else 0) + sg (J x✝) * if x✝.1 < x✝.2 then (y x✝.1 * (x x✝.2 - y x✝.2) + (x x✝.1 - y x✝.1) * y x✝.2) * dl ↑n else 0) + sg (J x✝) * if x✝.1 < x✝.2 then (x x✝.1 - y x✝.1) * (x x✝.2 - y x✝.2) * dl ↑n else 0 -/ grind
lemma Hb_self : Hb J x x = 2 * Hq J x := by simp only [Hq, Hb, ft, mul_sum]; congr! 1; /-> x✝ : Fin ↑n × Fin ↑n;  a✝ : x✝ ∈ univ  ⊢ (sg (J x✝) * if x✝.1 < x✝.2 then (x x✝.1 * x x✝.2 + x x✝.1 * x x✝.2) * dl ↑n else 0) = 2 * (sg (J x✝) * if x✝.1 < x✝.2 then x x✝.1 * x x✝.2 * dl ↑n else 0) -/ grind
lemma Hb_lin : ∃ f : Fin n → ℝ, ∀ y, Hb J x y = ∑ j, y j * f j :=
  ⟨_, LinearMap.pi_apply_eq_sum_univ ⟨⟨Hb J x, fun _ _ => by simp only [Hb, ← sum_add_distrib, Pi.add_apply]; congr! 1; /-> x✝ : Fin ↑n × Fin ↑n;  a✝ : x✝ ∈ univ  ⊢ (sg (J x✝) * if x✝.1 < x✝.2 then (x x✝.1 * (x✝² x✝.2 + x✝¹ x✝.2) + (x✝² x✝.1 + x✝¹ x✝.1) * x x✝.2) * dl ↑n else 0) = (sg (J x✝) * if x✝.1 < x✝.2 then (x x✝.1 * x✝² x✝.2 + x✝² x✝.1 * x x✝.2) * dl ↑n else 0) + sg (J x✝) * if x✝.1 < x✝.2 then (x x✝.1 * x✝¹ x✝.2 + x✝¹ x✝.1 * x x✝.2) * dl ↑n else 0 -/ grind⟩,
    fun _ _ => by simp [Hb, mul_sum]; congr! 2; /-> x✝ : Fin ↑n × Fin ↑n;  a✝¹ : x✝ ∈ univ;  a✝ : x✝.1 < x✝.2  ⊢ sg (J x✝) * ((x x✝.1 * (x✝² * x✝¹ x✝.2) + x✝² * x✝¹ x✝.1 * x x✝.2) * dl ↑n) = x✝² * (sg (J x✝) * ((x x✝.1 * x✝¹ x✝.2 + x✝¹ x✝.1 * x x✝.2) * dl ↑n)) -/ ring⟩⟩
lemma opn (n : ℕ+) {l : ℝ} (p : 0 < l) : ∃ R : JJ n → ℝ, av (fun J => exp (l / 2 * R J)) ≤ exp (log 8 * n) ∧
    ∀ J x y, (∀ i, |x i| ≤ 1) → (∀ i, |y i| ≤ 1) → Hb J x y ≤ R J + l * ∑ i, |y i| := by
  let Y (a : Bool × Bool) := (sg a.1 + sg a.2) / 2
  let F J (a : (Fin n → Bool) × (Fin n → _)) := exp (l / 2 * (Hb J (fun i => sg (a.1 i)) (fun i => Y (a.2 i)) - l * ∑ i, Y (a.2 i) ^ 2))
  refine ⟨fun J => log (∑ a, F J a) / (l / 2), ?_, fun J x y hx hy => ?_⟩
  --> ⊢ (↑(unif (JJ n)) fun J => rexp (l / 2 * (fun J => log (∑ a, F J a) / (l / 2)) J)) ≤ rexp (log 8 * ↑↑n)
  · simp (disch := positivity) only [mul_div_cancel₀, exp_log, Pr.sum, exp_mul (log 8)]
    --> ⊢ (∑ i, ↑(unif (JJ n)) fun x => F x i) ≤ 8 ^ ↑↑n
    refine (sum_le_sum (g := 1) fun a _ => ?_).trans (by simp [← mul_pow])
    --> a : (Fin ↑n → Bool) × (Fin ↑n → Bool × Bool);  x✝ : a ∈ univ  ⊢ (↑(unif (JJ n)) fun x => F x a) ≤ 1 a
    simp only [F, mul_sub, exp_sub, divc]; simp only [Hb, mul_sum (ι := _ × _), mul_left_comm _ (sg _)]
    --> ⊢ (↑(unif (JJ n)) fun x => rexp (∑ x_1, sg (x x_1) * (l / 2 * if x_1.1 < x_1.2 then (sg (a.1 x_1.1) * Y (a.2 x_1.2) + Y (a.2 x_1.1) * sg (a.1 x_1.2)) * dl ↑n else 0))) / rexp (l / 2 * (l * ∑ i, Y (a.2 i) ^ 2)) ≤ 1 a
    refine (div_le_one pos).2 ((exp_sg _).trans (exp_le_exp.2 ?_))
    --> ⊢ (∑ e, (l / 2 * if e.1 < e.2 then (sg (a.1 e.1) * Y (a.2 e.2) + Y (a.2 e.1) * sg (a.1 e.2)) * dl ↑n else 0) ^ 2) / 2 ≤ l / 2 * (l * ∑ i, Y (a.2 i) ^ 2)
    grw [sum_le_sum (g := fun e => (l / 2) ^ 2 * (2 * (Y (a.2 e.2) ^ 2 + Y (a.2 e.1) ^ 2) * dl n ^ 2)) fun e _ => by
      --> e : Fin ↑n × Fin ↑n;  x✝ : e ∈ univ
      --> ⊢ … ≤ (l / 2) ^ 2 * (2 * (Y (a.2 e.2) ^ 2 + Y (a.2 e.1) ^ 2) * dl ↑n ^ 2)
      split_ifs; grw [mul_pow, mul_pow, add_sq_le]; simp [mul_pow]; simp; /-> h✝ : ¬e.1 < e.2  ⊢ 0 ≤ (l / 2) ^ 2 * (2 * (Y (a.2 e.2) ^ 2 + Y (a.2 e.1) ^ 2) * dl ↑n ^ 2) -/ positivity]
    --> ⊢ (∑ i, (l / 2) ^ 2 * (2 * (Y (a.2 i.2) ^ 2 + Y (a.2 i.1) ^ 2) * dl ↑n ^ 2)) / 2 ≤ l / 2 * (l * ∑ i, Y (a.2 i) ^ 2)
    simp [Fintype.sum_prod_type, sum_n, dl_sq]; field_simp; /-> ⊢ (↑(unif (Fin ↑n)) fun x => Y (a.2 x) ^ 2) * (1 + 1) ≤ 2 * ↑(unif (Fin ↑n)) fun x => Y (a.2 x) ^ 2 -/ linarith
  --> J : JJ n;  x y : Fin ↑n → ℝ;  hx : ∀ (i : Fin ↑n), |x i| ≤ 1;  hy : ∀ (i : Fin ↑n), |y i| ≤ 1
  --> ⊢ Hb J x y ≤ (fun J => log (∑ a, F J a) / (l / 2)) J + l * ∑ i, |y i|
  obtain ⟨f, e⟩ := Hb_lin J x
  --> f : Fin ↑n → ℝ;  e : ∀ (y : Fin ↑n → ℝ), Hb J x y = ∑ j, y j * f j
  have k i : ∃ a, y i * f i - l * |y i| ≤ Y a * f i - l * Y a ^ 2 := ⟨(l < f i, -l < f i), by
    --> i : Fin ↑n
    --> ⊢ y i * f i - l * |y i| ≤ Y (decide (l < f i), decide (-l < f i)) * f i - l * Y (decide (l < f i), decide (-l < f i)) ^ 2
    have := hy i; simp only [Y, sg, decide_eq_true_eq]; /-> this : |y i| ≤ 1  ⊢ y i * f i - l * |y i| ≤ ((if l < f i then 1 else -1) + if -l < f i then 1 else -1) / 2 * f i - l * (((if l < f i then 1 else -1) + if -l < f i then 1 else -1) / 2) ^ 2 -/ split_ifs <;> rcases abs_cases (y i) with h | h <;> nlinarith⟩
  choose a k using k; obtain ⟨g, e'⟩ := Hb_lin J fun i => Y (a i)
  --> a : Fin ↑n → Bool × Bool;  k : ∀ (i : Fin ↑n), y i * f i - l * |y i| ≤ Y (a i) * f i - l * Y (a i) ^ 2
  --> g : Fin ↑n → ℝ;  e' : ∀ (y : Fin ↑n → ℝ), Hb J (fun i => Y (a i)) y = ∑ j, y j * g j
  have k := sum_le_sum fun i (_ : i ∈ univ) => k i
  --> k : ∑ i, (y i * f i - l * |y i|) ≤ ∑ i, (Y (a i) * f i - l * Y (a i) ^ 2)
  simp only [sum_sub_distrib, ← e, ← mul_sum] at k
  --> k : Hb J x y - l * ∑ i, |y i| ≤ (Hb J x fun j => Y (a j)) - l * ∑ i, Y (a i) ^ 2
  grw [← sub_le_iff_le_add, k, le_div_iff₀' pos, le_log_iff_exp_le pos, ← single_le_sum (f := F J) (fun _ _ => pos) (mem_univ (fun i => decide (0 ≤ g i), a))]
  --> ⊢ rexp (l / 2 * ((Hb J x fun j => Y (a j)) - l * ∑ i, Y (a i) ^ 2)) ≤ F J (fun i => decide (0 ≤ g i), a)
  simp only [F, ← Hb_comm J fun i => Y _, e']; gcongr 4 with i
  --> i : Fin ↑n;  a✝ : i ∈ univ  ⊢ x i * g i ≤ sg (decide (0 ≤ g i)) * g i
  have := abs_le.1 (hx i); simp [sg]; /-> this : -1 ≤ x i ∧ x i ≤ 1  ⊢ x i * g i ≤ if 0 ≤ g i then g i else -g i -/ split_ifs <;> nlinarith
lemma anneal {E : Type} [Fintype E] [DecidableEq E] (p : Pr (E → ℝ)) (k : ℕ) : ∃ X : (E → Bool) → ℝ, av (fun J => exp (X J)) ≤ 1 ∧
    ∀ J (μ : Pr _) D, (∀ f, μ f ≤ D + p.lme f) →
    k * (μ (fun A => ∑ e, sg (J e) * A e) - μ (fun A => ∑ e, A e * A e) / 2 - k / 2 * μ (fun A => μ fun B => ∑ e, A e * B e) - D) ≤ X J := by
  refine ⟨fun J => (p ^ k).lme fun A => ∑ e, sg (J e) * A e - (∑ e, A e ^ 2) / 2, ?_, fun J μ D h => ?_⟩
  --> ⊢ (↑(unif (E → Bool)) fun J => rexp ((fun J => (p ^ k).lme fun A => ∑ e, sg (J e) * A e - (∑ e, A e ^ 2) / 2) J)) ≤ 1
  · simp only [exp_lme, (unif _).comm, exp_sub, divc]; /-> ⊢ (↑(p ^ k) fun y => (↑(unif (E → Bool)) fun x => rexp (∑ e, sg (x e) * y e)) / rexp ((∑ e, y e ^ 2) / 2)) ≤ 1 -/ exact Pr.le _ fun _ => (div_le_one pos).2 (exp_sg _)
  --> J : E → Bool;  μ : Pr (E → ℝ);  D : ℝ;  h : ∀ (f : (E → ℝ) → ℝ), ↑μ f ≤ D + p.lme f
  --> ⊢ … ≤ (fun J => (p ^ k).lme fun A => ∑ e, sg (J e) * A e - (∑ e, A e ^ 2) / 2) J
  have a f : (μ ^ k) f - k * D ≤ (p ^ k).lme f := by
    induction' k with k ih generalizing f; /-> ⊢ ↑(μ ^ 0) f - ↑0 * D ≤ (p ^ 0).lme f -/ simp [lme]
    --> ih : ∀ (f : (E → ℝ) → ℝ), ↑(μ ^ k) f - ↑k * D ≤ (p ^ k).lme f
    --> ⊢ ↑(μ ^ (k + 1)) f - ↑(k + 1) * D ≤ (p ^ (k + 1)).lme f
    have := (h _).trans (add_le_add le_rfl (p.lme_mono fun a => ih fun b => f (a + b)))
    --> this : (↑μ fun a => (↑(μ ^ k) fun b => f (a + b)) - ↑k * D) ≤ D + p.lme fun a => (p ^ k).lme fun b => f (a + b)
    simp [pow_succ', ← ce_one, mul_eq] at this ⊢; /-> this : (↑μ fun x => ↑(μ ^ k) fun b => f (x + b)) ≤ (D + p.ce 1 fun a => (p ^ k).ce 1 fun b => f (a + b)) + ↑k * D  ⊢ (↑μ fun a => ↑(μ ^ k) fun a_1 => f (a + a_1)) ≤ (p.ce 1 fun a => (p ^ k).ce 1 fun a_1 => f (a + a_1)) + (↑k + 1) * D -/ linarith
  have b e : (μ ^ k) (· e) = k * μ (· e) ∧ (μ ^ k) (· e ^ 2) ≤ k * μ (· e ^ 2) + k ^ 2 * μ (· e) ^ 2 := by
    clear a; induction' k with k ih; /-> ⊢ ((↑(μ ^ 0) fun x => x e) = ↑0 * ↑μ fun x => x e) ∧ (↑(μ ^ 0) fun x => x e ^ 2) ≤ (↑0 * ↑μ fun x => x e ^ 2) + ↑0 ^ 2 * (↑μ fun x => x e) ^ 2 -/ simp
    --> ih : ((↑(μ ^ k) fun x => x e) = ↑k * ↑μ fun x => x e) ∧ (↑(μ ^ k) fun x => x e ^ 2) ≤ (↑k * ↑μ fun x => x e ^ 2) + ↑k ^ 2 * (↑μ fun x => x e) ^ 2
    --> ⊢ ((↑(μ ^ (k + 1)) fun x => x e) = ↑(k + 1) * ↑μ fun x => x e) ∧ (↑(μ ^ (k + 1)) fun x => x e ^ 2) ≤ (↑(k + 1) * ↑μ fun x => x e ^ 2) + ↑(k + 1) ^ 2 * (↑μ fun x => x e) ^ 2
    simp [pow_succ μ, add_sq, ih]; /-> ⊢ (((↑k * ↑μ fun x => x e) + ↑μ fun x => x e) = (↑k + 1) * ↑μ fun x => x e) ∧ (((↑(μ ^ k) fun x => x e ^ 2) + 2 * (↑k * ↑μ fun x => x e) * ↑μ fun x => x e) + ↑μ fun x => x e ^ 2) ≤ ((↑k + 1) * ↑μ fun x => x e ^ 2) + (↑k ^ 2 + 2 * ↑k + 1) * (↑μ fun x => x e) ^ 2 -/ constructor <;> linarith [sq_nonneg (μ (· e))]
  beta_reduce; grw [← a]; simp [b, mul_left_comm _ (k : ℝ), ← mul_sum, ← sq]
  --> ⊢ ↑k * ((∑ x, sg (J x) * ↑μ fun x_1 => x_1 x) - (∑ i, ↑μ fun x => x i ^ 2) / 2 - ↑k / 2 * ∑ x, (↑μ fun x_1 => x_1 x) ^ 2 - D) ≤ (↑k * ∑ i, sg (J i) * ↑μ fun x => x i) - (∑ i, ↑(μ ^ k) fun x => x i ^ 2) / 2 - ↑k * D
  grw [sum_le_sum fun e _ => (b e).2]; simp [sum_add_distrib, ← mul_sum]; /-> ⊢ … ≤ … - ((↑k * ∑ i, ↑μ fun x => x i ^ 2) + ↑k ^ 2 * ∑ x, (↑μ fun x_1 => x_1 x) ^ 2) / 2 - ↑k * D -/ linarith
lemma Zr.sup {Ω} {V : Filter Ω} {S : Ω → Type} [∀ ω, Finite (S ω)] [∀ ω, Nonempty (S ω)] (μ : ∀ ω, Pr (S ω)) (X : ∀ ω, S ω → ℝ)
    (h : ∀ σ : ∀ ω, S ω, Zr V fun ω => X ω (σ ω)) : Zr V fun ω => μ ω (X ω) := by
  choose σ m using fun ω => Finite.exists_max fun σ => |X ω σ|
  --> σ : (ω : Ω) → S ω;  m : ∀ (ω : Ω) (x : S ω), |X ω x| ≤ |X ω (σ ω)|
  exact (h σ).ab.sqz fun ω => Pr.bd _ (m ω)
lemma Le.nat {Ω} {V : Filter Ω} {X : Ω → ℝ} (f : ℝ → ℝ) (h : ∀ N : ℕ, 0 < N → Le V (X · - f (1 / N))) (c : Continuous f := by fun_prop) (e : f 0 = 0 := by simp) : Le V X :=
  .of 1 fun η p _ => let ⟨N, a, b⟩ := ((eventually_gt_atTop 0).and ((Zr.fn tendsto_one_div_atTop_nhds_zero_nat f e c).le η p)).exists; (h N a).cg
variable [Ch]
def fre (H : Cf n → ℝ) := ((unif _).lme H / n + log (Fintype.card P)) / β
def ovl (μ : Pr (Cf n)) (y : Fin n → ℝ) := av fun t => av fun s => μ fun σ => μ fun τ => av (fun j => (sg (σ j t) - y j) * (sg (τ j s) - y j)) ^ 2
def slf (μ : Pr (Cf n)) (y : Fin n → ℝ) := av fun t => av fun s => μ fun σ => av (fun j => (sg (σ j t) - y j) * (sg (σ j s) - y j)) ^ 2
def AA (y : Fin n → ℝ) (e) (σ : Cf n) := β * av fun t => ft e fun j => sg (σ j t) - y j
lemma AA_J (σ) : ∑ e, sg (J e) * AA y e σ = β * av fun t => Hq J fun j => sg (σ j t) - y j := by simp [AA, Hq, mul_sum, mul_left_comm]
lemma AA_ker {y : Fin n → ℝ} {B} (h : ∀ j, |y j| ≤ B) (σ τ) : |∑ e, AA y e σ * AA y e τ -
    β ^ 2 * n / 2 * av fun t => av fun s => av (fun j => (sg (σ j t) - y j) * (sg (τ j s) - y j)) ^ 2| ≤ β ^ 2 / 2 * ((1 + B) * (1 + B)) ^ 2 := by
  simp only [AA, mul_mul_mul_comm β (av _), mulE, ← mul_sum, ← Pr.sum, ft_ker]
  --> ⊢ |(β * β * ↑(unif T) fun x => ↑(unif T) fun x_1 => ↑↑n / 2 * (↑(unif (Fin ↑n)) fun i => (sg (σ i x) - y i) * (sg (τ i x_1) - y i)) ^ 2 - (↑(unif (Fin ↑n)) fun i => ((sg (σ i x) - y i) * (sg (τ i x_1) - y i)) ^ 2) / 2) - …| ≤ β ^ 2 / 2 * ((1 + B) * (1 + B)) ^ 2
  exact acg (aneg (amul (abs_of_nonneg (a := β ^ 2 / 2) pos).le ((unif _).bd fun t => (unif _).bd fun s => (unif _).bd fun j =>
    apow (amul (asub (@sg_le (σ j t)) (h j)) (asub (@sg_le (τ j s)) (h j))) 2))) (by simp; /-> ⊢ (β * β * ((↑↑n / 2 * ↑(unif T) fun x => ↑(unif T) fun x_1 => …) - (↑(unif T) fun x => ↑(unif T) fun x_1 => ↑(unif (Fin ↑n)) …) / 2) - …) = -(β ^ 2 / 2 * ↑(unif T) fun t => ↑(unif T) fun s => ↑(unif (Fin ↑n)) fun j => ((sg (σ j t) - y j) * (sg (τ j s) - y j)) ^ 2) -/ ring)
lemma imp_en (Λ Λ' : T → ℝ) (h h') : imp Λ h (en Λ' h') = imp Λ h en0 + β * (ms (fun t => Λ' t * Cv Λ h t) / 2 + ms Λ' * mg Λ h ^ 2 / 2 + h' * mg Λ h) := by
  unfold en; simp [qf_eq, (imp ..).comm, mul_add, ms]; /-> ⊢ ↑(imp Λ h) en0 + ((β ^ 2 / 2 * ↑(unif T) fun x => Λ' x * Cv Λ h x) + β ^ 2 / 2 * (↑(unif T) Λ' * mg Λ h ^ 2)) + β * h' * mg Λ h = ↑(imp Λ h) en0 + (β * ((β * ↑(unif T) fun x => Λ' x * Cv Λ h x) / 2) + β * (β * ↑(unif T) Λ' * mg Λ h ^ 2 / 2) + β * (h' * mg Λ h)) -/ ring
variable [M : Md] {V : Filter W}
lemma FFop {η} (p : 0 < η) : ∃ l > 0, ∀ᶠ ω in FF, ∀ x y, (∀ i, |x i| ≤ 4) → (∀ i, |y i| ≤ 4) → Hb ω.J x y ≤ ω.n * (η + l * av fun i => |y i|) := by
  obtain ⟨l, l0, e⟩ : ∃ l > 0, log 8 + 1 = l / 2 * (η / 16) := ⟨32 * (log 8 + 1) / η, pos, by grind⟩
  choose R a b using fun n => opn n l0
  --> R : (n : ℕ+) → JJ n → ℝ
  --> a : ∀ (n : ℕ+), (↑(unif (JJ n)) fun J => rexp (l / 2 * R n J)) ≤ rexp (log 8 * ↑↑n)
  --> b : ∀ (n : ℕ+) (J : JJ n) (x y : Fin ↑n → ℝ), (∀ (i : Fin ↑n), |x i| ≤ 1) → (∀ (i : Fin ↑n), |y i| ≤ 1) → Hb J x y ≤ R n J + l * ∑ i, |y i|
  refine ⟨4 * l, pos, (FFexp one_pos (fun ω => exp (l / 2 * R _ ω.J)) (fun _ => log 8) (fun _ => pos) (by simpa [law] using a)).mono fun ω h x y hx hy => ?_⟩
  --> ω : W;  h : rexp (l / 2 * R ω.n ω.J) ≤ rexp ((log 8 + 1) * ↑↑ω.n);  x y : Fin ↑ω.n → ℝ
  --> hx : ∀ (i : Fin ↑ω.n), |x i| ≤ 4;  hy : ∀ (i : Fin ↑ω.n), |y i| ≤ 4
  --> ⊢ Hb ω.J x y ≤ ↑↑ω.n * (η + 4 * l * ↑(unif (Fin ↑ω.n)) fun i => |y i|)
  have := b _ ω.J (x · / 4) (y · / 4) (by grind) (by grind)
  --> this : (Hb ω.J (fun x_1 => x x_1 / 4) fun x => y x / 4) ≤ R ω.n ω.J + l * ∑ i, |y i / 4|
  rw [show Hb ω.J x y = 16 * Hb ω.J (x · / 4) (y · / 4) by simp only [Hb, mul_sum]; congr! 1; /-> x✝ : Fin ↑ω.n × Fin ↑ω.n;  a✝ : x✝ ∈ univ  ⊢ (sg (ω.J x✝) * if x✝.1 < x✝.2 then (x x✝.1 * y x✝.2 + y x✝.1 * x x✝.2) * dl ↑ω.n else 0) = 16 * (sg (ω.J x✝) * if x✝.1 < x✝.2 then (x x✝.1 / 4 * (y x✝.2 / 4) + y x✝.1 / 4 * (x x✝.2 / 4)) * dl ↑ω.n else 0) -/ grind]
  --> ⊢ (16 * Hb ω.J (fun x_1 => x x_1 / 4) fun x => y x / 4) ≤ …
  simp [e, mul_assoc, l0, abs_div, sum_n] at h this; /-> h : R ω.n ω.J ≤ η / 16 * ↑↑ω.n;  this : … ≤ R ω.n ω.J + l * (↑↑ω.n * ((↑(unif (Fin ↑ω.n)) fun x => |y x|) / 4)) -/ linarith
lemma sqconc (f : ∀ ω : W, Fin ω.n → P → ℝ) (b : ∃ C, ∀ ω j s, |f ω j s| ≤ C) :
    Ap FF (fun ω => mu U0 ω fun τ => av (fun j => f ω j (τ j)) ^ 2) fun ω => av (fun j => mu U0 ω fun τ => f ω j (τ j)) ^ 2 :=
  let ⟨_, k⟩ := b; Zr.ap ((U0p.conc f b).cg (by simp [sq_sub, var, (mu ..).comm])) bdd[k]
def VV (V : Filter W) := whp V fun ω => (unif _).map ({ω with i := ·})
lemma VV_le (h : V ≤ FF) : VV V ≤ FF := fun s k η p => by
  --> ⊢ ∃ X, (∀ (ω : W), 0 ≤ X ω) ∧ (∀ᶠ (n : W) in V, ↑((fun ω => (unif (Fin ↑ω.n)).map fun x => { n := ω.n, J := ω.J, σ := ω.σ, τ := ω.τ, i := x, j := ω.j }) n) X ≤ η) ∧ ∀ (ω : W), X ω < 1 → ω ∈ s
  classical
  have : Zr FF fun ω => if ω ∈ s then 0 else 1 := Zr.zero.congr' (mem_of_superset k (by intro; /-> a✝ : W  ⊢ a✝ ∈ s → a✝ ∈ {x | (fun x => 0 = (fun ω => if ω ∈ s then 0 else 1) x) x} -/ simp))
  exact ⟨_, fun _ => by positivity, ((this.ker Ki bdp).mono h).le η p, by grind⟩
lemma Zr.ai {X} (h : Zr (VV V) X) (b : ∃ C, ∀ ω, |X ω| ≤ C) : Zr V fun ω => av fun i => X {ω with i} :=
  (h.ex b.choose_spec).sqz fun _ => abs_le' _ _
theorem tap (V : Ultrafilter W) (hV : V ≤ FF) : ∃ (Λ : T → ℝ) (H : ∀ ω : W, Fin ω.n → ℝ), RP Λ ∧ Λ 0 - Λ 1 ≤ ε * (1 + Λ 0) ∧
    (∀ t, Ap V (fun ω => av fun i => Cv (Lt Λ) (H ω i) t) fun _ => Λ t) ∧ Le V (fun ω => av (fun i => (M.u * χ₀ (Lt Λ) (H ω i)) ^ 2) - 1) ∧
    Ap V (fun ω => ovl (mu U0 ω) M.c) (fun ω => av (fun i => (mg (Lt Λ) (H ω i) - M.c i) ^ 2) ^ 2) ∧
    Le V fun ω : W => fre (Ham ω.J) + M.u ^ 2 * ms (Λ · ^ 2) / 4 - M.u * Hq ω.J (fun i => mg (Lt Λ) (H ω i) - M.c i) / ω.n -
      av fun i => Γ (Lt Λ) (H ω i) + M.h i * mg (Lt Λ) (H ω i) + ms M.Λ * mg (Lt Λ) (H ω i) ^ 2 / 2 := by
  choose Λ hΛ using fun t => ulim V (La · t) bdp
  --> Λ : T → ℝ;  hΛ : ∀ (t : T), Tendsto (fun x => La x t) (↑V) (𝓝 (Λ t))
  have ⟨r1, r2⟩ := La_rp hV hΛ
  --> r1 : RP Λ;  r2 : Λ 0 - Λ 1 ≤ ε * (1 + Λ 0)
  have hΛ t : Zr V (La · t - Λ t) := tendsto_sub_nhds_zero_iff.2 (hΛ t)
  have hΛ' t : Zr (VV V) (La · t - Λ t) := .markov ((hΛ t).ab.cg fun ω => (unif _).const |La ω t - Λ t|)
  have L0 := loc (VV_le hV) hΛ'
  --> L0 : ∀ (f : W → P → ℝ), (∃ C, ∀ (ω : W) (s : P), |f ω s| ≤ C) → Ap (VV ↑V) (fun ω => ↑(mu U0 ω) fun τ => f ω (τ ω.i)) fun ω => ↑(imp (Lt Λ) (HH ω)) (f ω)
  let H (ω : W) i := HH {ω with i}; let m ω i := mg (Lt Λ) (H ω i)
  have L (f : ∀ ω : W, Fin ω.n → P → ℝ) : (∃ C, ∀ ω j s, |f ω j s| ≤ C) → Zr V fun ω => av fun j => |mu U0 ω (fun τ => f ω j (τ j)) - imp (Lt Λ) (H ω j) (f ω j)| := by
    refine fun ⟨C, b⟩ => ((Zr.sum fun s : P => (L0 (fun _ x => if x = s then 1 else 0) bdp).zr.ab.cm C).ai bdp).sqz fun ω => bd' _ fun j => aabs ?_
    --> x✝ : ∃ C, ∀ (ω : W) (j : Fin ↑ω.n) (s : P), |f ω j s| ≤ C;  C : ℝ
    --> b : ∀ (ω : W) (j : Fin ↑ω.n) (s : P), |f ω j s| ≤ C;  ω : W;  j : Fin ↑ω.n
    --> ⊢ … ≤ ∑ i, C * |(↑(mu U0 { n := ω.n, J := ω.J, σ := ω.σ, τ := ω.τ, i := j, j := ω.j }) fun τ => if τ { n := ω.n, J := ω.J, σ := ω.σ, τ := ω.τ, i := j, j := ω.j }.i = i then 1 else 0) - ↑(imp (Lt Λ) (HH { n := ω.n, J := ω.J, σ := ω.σ, τ := ω.τ, i := j, j := ω.j })) fun x => if x = i then 1 else 0|
    refine acg (asum' (s := univ) fun s => amul (b ω j s) le_rfl) ?_ le_rfl
    --> ⊢ … = ∑ i, f ω j i * (… - …)
    simp only [mul_sub, sum_sub_distrib, ← cmul, ← Pr.sum]; /-> ⊢ … = (… fun x => ∑ i, f ω j i * if x j = i then 1 else 0) - … fun x => ∑ i, f ω j i * if x = i then 1 else 0 -/ simp [mu, H]
  have L' (f) (b) : Ap V (fun ω => av fun j => mu U0 ω fun τ => (f : ∀ ω : W, Fin ω.n → P → ℝ) ω j (τ j)) fun ω => av fun j => imp (Lt Λ) (H ω j) (f ω j) :=
    Zr.ap ((L f b).sqz fun _ => by grw [← Pr.sub, abs_le']) (let ⟨_, b⟩ := b; bdd[b])
  have O (y : ∀ ω : W, Fin ω.n → ℝ) (b : ∀ ω j, |y ω j| ≤ 1) : Ap V (fun ω => ovl (mu U0 ω) (y ω)) fun ω => av (fun i => (m ω i - y ω i) ^ 2) ^ 2 := by
    have k (x : ∀ ω : W, Fin ω.n → ℝ) (h : ∀ ω j, |x ω j| ≤ 1) t := (((sqconc (fun ω j s => (x ω j - y ω j) * (sg (s t) - y ω j)) bdd[b, h]).mono hV).trans
      ((L' (fun ω j s => (x ω j - y ω j) * (sg (s t) - y ω j)) bdd[b, h]).fn (· ^ 2))).zr
    --> k : ∀ (x : (ω : W) → Fin ↑ω.n → ℝ), (∀ (ω : W) (j : Fin ↑ω.n), |x ω j| ≤ 1) → ∀ (t : T), Zr ↑V fun ω => (↑(mu U0 ω) fun τ => (↑(unif (Fin ↑ω.n)) fun j => (x ω j - y ω j) * (sg (τ j t) - y ω j)) ^ 2) - (↑(unif (Fin ↑ω.n)) fun j => ↑(imp (Lt Λ) (H ω j)) fun s => (x ω j - y ω j) * (sg (s t) - y ω j)) ^ 2
    simp at k
    --> k : ∀ (x : (ω : W) → Fin ↑ω.n → ℝ), … → ∀ (t : T), Zr ↑V fun ω => … - (↑(unif (Fin ↑ω.n)) fun j => (x ω j - y ω j) * (mg (Lt Λ) (H ω j) - y ω j)) ^ 2
    exact Zr.ap ((Zr.avg fun t => .avg fun s => (k m (fun _ _ => mg_bd) t).add (.sup (mu U0) (fun ω σ => mu U0 ω (fun τ => av (fun j => (sg (σ j t) - y ω j) * (sg (τ j s) - y ω j)) ^ 2) -
      av (fun j => (sg (σ j t) - y ω j) * (m ω j - y ω j)) ^ 2) fun σ => k _ (fun _ _ => sg_le) s)).cg fun ω => by simp [ovl, m, mul_comm, sq]) bdd[b]
  have c1 t : Ap V (fun ω => av fun i => Cv (Lt Λ) (H ω i) t) fun _ => Λ t :=
    Zr.ap (((((L0 (fun _ s => sg (s t) * sg (s 0)) bdp).fn2 (L0 (fun _ s => sg (s 0)) bdp) (· - · ^ 2)).symm.zr.ai bdp).add (hΛ t)).cg (by simp [La, RR, qq, mm, mu, H])) bdp
  --> c1 : ∀ (t : T), Ap (↑V) (fun ω => ↑(unif (Fin ↑ω.n)) fun i => Cv (Lt Λ) (H ω i) t) fun x => Λ t
  refine ⟨Λ, H, r1, r2, c1, ((plefka.mono hV).add ((((vr_ap (VV_le hV) hΛ').fn fun x => (M.u * x) ^ 2).symm.zr).ai bdp).le).cg (by simp [vr, mu, H]), O _ fun _ => M.hc, ?_⟩
  --> ⊢ Le ↑V fun ω => fre (Ham ω.J) + (Md.u ^ 2 * ms fun x => Λ x ^ 2) / 4 - (Md.u * Hq ω.J fun i => mg (Lt Λ) (H ω i) - Md.c i) / ↑↑ω.n - ↑(unif (Fin ↑ω.n)) fun i => Γ (Lt Λ) (H ω i) + Md.h i * mg (Lt Λ) (H ω i) + ms Md.Λ * mg (Lt Λ) (H ω i) ^ 2 / 2
  clear_value H
  refine .of (3 * |M.u| + 1 / β) fun η η0 _ => ?_
  --> η : ℝ;  η0 : η > 0;  x✝ : η ≤ 1
  --> ⊢ Le ↑V fun x => (fre (Ham x.J) + … - (Md.u * Hq x.J fun i => mg (Lt Λ) (H x i) - Md.c i) / ↑↑x.n - ↑(unif (Fin ↑x.n)) fun i => Γ (Lt Λ) (H x i) + Md.h i * mg (Lt Λ) (H x i) + ms Md.Λ * mg (Lt Λ) (H x i) ^ 2 / 2) - (3 * |Md.u| + 1 / β) * η
  obtain ⟨l, l0, op⟩ := FFop η0
  --> l : ℝ;  l0 : l > 0
  --> op : ∀ᶠ (ω : W) in FF, ∀ (x y : Fin ↑ω.n → ℝ), (∀ (i : Fin ↑ω.n), |x i| ≤ 4) → (∀ (i : Fin ↑ω.n), |y i| ≤ 4) → Hb ω.J x y ≤ ↑↑ω.n * (η + l * ↑(unif (Fin ↑ω.n)) fun i => |y i|)
  let K := Fintype.card P; have b0 := hβ
  --> b0 : 0 < β
  refine .nat (fun x => 3 * |M.u| * l * (K * x) + (2 * K * x + x ^ 2) / β + M.u ^ 2 * β / 4 * (av (fun t => (|Λ t| + (K * x) ^ 2) ^ 2 - Λ t ^ 2) + K ^ 4 * x ^ 2)) fun N N0 => ?_
  --> N : ℕ;  N0 : 0 < N
  --> ⊢ Le ↑V fun x => … - (3 * |Md.u| * l * (↑K * (1 / ↑N)) + (2 * ↑K * (1 / ↑N) + (1 / ↑N) ^ 2) / β + Md.u ^ 2 * β / 4 * ((↑(unif T) fun t => (|Λ t| + (↑K * (1 / ↑N)) ^ 2) ^ 2 - Λ t ^ 2) + ↑K ^ 4 * (1 / ↑N) ^ 2))
  let p ω i s := imp (Lt Λ) (H ω i) fun x => if x = s then 1 else 0
  have ps ω i f : imp (Lt Λ) (H ω i) f = ∑ s, p ω i s * f s := by simp only [p, ← mulc, ← Pr.sum]; /-> ⊢ ↑(imp (Lt Λ) (H ω i)) f = ↑(imp (Lt Λ) (H ω i)) fun x => ∑ i, (if x = i then 1 else 0) * f i -/ simp
  have p1 ω i : ∑ s, p ω i s = 1 := by simpa using (ps ω i fun _ => 1).symm
  have R ω i s : ∃ a : Fin (N + 1), a / N ≤ p ω i s ∧ p ω i s ≤ a / N + 1 / N :=
    ⟨⟨⌊p ω i s * N⌋₊, Nat.lt_succ_of_le (Nat.floor_le_of_le (mul_le_of_le_one_left pos (Pr.le _ (by grind))))⟩,
      (div_le_iff₀ pos).2 (Nat.floor_le (mul_nonneg (Pr.nn _ fun _ => pos) pos)), by rw [← add_div, le_div_iff₀ pos]; /-> ω : W;  i : Fin ↑ω.n;  s : P  ⊢ p ω i s * ↑N ≤ ↑↑⟨⌊p ω i s * ↑N⌋₊, ⋯⟩ + 1 -/ exact (Nat.lt_floor_add_one _).le⟩
  choose a a1 a2 using R
  --> a : (ω : W) → Fin ↑ω.n → P → Fin (N + 1)
  --> a1 : ∀ (ω : W) (i : Fin ↑ω.n) (s : P), ↑↑(a ω i s) / ↑N ≤ p ω i s
  --> a2 : ∀ (ω : W) (i : Fin ↑ω.n) (s : P), p ω i s ≤ ↑↑(a ω i s) / ↑N + 1 / ↑N
  let Y (a : P → Fin (N + 1)) := ∑ s, a s / N * sg (s 0); let w (a : P → Fin (N + 1)) s := log (a s / N + 1 / N)
  have y1 ω i : |Y (a ω i)| ≤ 1 := (asum' fun s => amul ((abs_of_nonneg pos).trans_le (a1 ω i s)) sg_le).trans (by simp [p1])
  have y2 ω i : |m ω i - Y (a ω i)| ≤ K * (1 / N) := acg (asum fun s => amul (a := 1 / N) (x := p ω i s - a ω i s / N)
    (abs_le.2 (by constructor <;> linarith [a1 ω i s, a2 ω i s])) (@sg_le (s 0))) (by simp [sub_mul, ← ps, m, Y])
  clear ps
  have w1 ω i : (unif _).lme (w (a ω i)) ≤ K * (1 / N) - log K := by
    rw [← exp_le_exp]; simp (disch := positivity) only [exp_lme, exp_sub, w, exp_log, unif_E]; gcongr
    --> ⊢ ∑ x, (↑↑(a ω i x) / ↑N + 1 / ↑N) ≤ rexp (↑K * (1 / ↑N))
    grw [sum_add_distrib, sum_le_sum fun s _ => a1 ω i s, p1, ← add_one_le_exp]; /-> ⊢ 1 + ∑ x, 1 / ↑N ≤ ↑K * (1 / ↑N) + 1 -/ simp [K, add_comm]
  --> w1 : ∀ (ω : W) (i : Fin ↑ω.n), (unif P).lme (w (a ω i)) ≤ ↑K * (1 / ↑N) - log ↑K
  have w2 ω i := (imp (Lt Λ) (H ω i)).mono (f := fun s => en (Lt Λ) (H ω i) s - β * e0 (Lt Λ) (H ω i)) (g := w (a ω i)) fun s => by
    --> ω : W;  i : Fin ↑ω.n;  s : P  ⊢ en (Lt Λ) (H ω i) s - β * e0 (Lt Λ) (H ω i) ≤ w (a ω i) s
    grw [le_log_iff_exp_le pos, ← a2, e0, mul_div_cancel₀ _ b0.ne', exp_sub, exp_add, exp_log pos]; simp [p, imp, tilt_E, unif_E]; field_simp; rfl
  --> w2 : ∀ (ω : W) (i : Fin ↑ω.n), (↑(imp (Lt Λ) (H ω i)) fun s => en (Lt Λ) (H ω i) s - β * e0 (Lt Λ) (H ω i)) ≤ ↑(imp (Lt Λ) (H ω i)) (w (a ω i))
  choose X X1 X2 using fun (n : ℕ+) (a : Fin n → _) => anneal ((gb fun σ => ∑ i, w (a i) (σ i)).map fun σ e => M.u * AA (fun i => Y (a i)) e σ) (N ^ 2)
  --> X : (n : ℕ+) → (Fin ↑n → P → Fin (N + 1)) → (Fin ↑n × Fin ↑n → Bool) → ℝ
  --> X1 : ∀ (n : ℕ+) (a : Fin ↑n → P → Fin (N + 1)), (↑(unif (Fin ↑n × Fin ↑n → Bool)) fun J => rexp (X n a J)) ≤ 1
  --> X2 : ∀ (n : ℕ+) (a : Fin ↑n → P → Fin (N + 1)) (J : Fin ↑n × Fin ↑n → Bool) (μ : Pr (Fin ↑n × Fin ↑n → ℝ)) (D : ℝ), (∀ (f : (Fin ↑n × Fin ↑n → ℝ) → ℝ), ↑μ f ≤ D + ((gb fun σ => ∑ i, w (a i) (σ i)).map fun σ e => Md.u * AA (fun i => Y (a i)) e σ).lme f) → ↑(N ^ 2) * (((↑μ fun A => ∑ e, sg (J e) * A e) - (↑μ fun A => ∑ e, A e * A e) / 2 - ↑(N ^ 2) / 2 * ↑μ fun A => ↑μ fun B => ∑ e, A e * B e) - D) ≤ X n a J
  have z1 := Zr.avg fun t => .avg fun r => (((sqconc (fun ω j s => (sg (s t) - Y (a ω j)) * (sg (s r) - Y (a ω j))) bdd[y1]).mono hV).trans
    ((L' (fun ω j s => (sg (s t) - Y (a ω j)) * (sg (s r) - Y (a ω j))) bdd[y1]).fn (· ^ 2))).zr
  --> z1 : Zr ↑V fun ω => ↑(unif T) fun x => ↑(unif T) fun x_1 => (↑(mu U0 ω) fun τ => (↑(unif (Fin ↑ω.n)) fun j => (sg (τ j x) - Y (a ω j)) * (sg (τ j x_1) - Y (a ω j))) ^ 2) - (↑(unif (Fin ↑ω.n)) fun j => ↑(imp (Lt Λ) (H ω j)) fun s => (sg (s x) - Y (a ω j)) * (sg (s x_1) - Y (a ω j))) ^ 2
  have z1 := (z1.add (.avg fun t => .avg fun r => ((c1 (t - r)).fn2 (.rf (fun ω => av fun i => (m ω i - Y (a ω i)) ^ 2) bdd[y1]) fun x y => (x + y) ^ 2).zr)).cg
    (Y := fun ω => slf (mu U0 ω) (fun i => Y (a ω i)) - av fun t => (Λ t + av fun i => (m ω i - Y (a ω i)) ^ 2) ^ 2) fun ω => by
      --> ω : W  ⊢ (long)
      have this (t r j) (y : ℝ) : imp (Lt Λ) (H ω j) (fun s => (sg (s t) - y) * (sg (s r) - y)) = Cv (Lt Λ) (H ω j) (t - r) + (m ω j - y) ^ 2 := by
        simp [m, mul_sub, sub_mul]; /-> ⊢ Cv (Lt Λ) (H ω j) (t - r) + mg (Lt Λ) (H ω j) ^ 2 - y * mg (Lt Λ) (H ω j) - (mg (Lt Λ) (H ω j) * y - y * y) = Cv (Lt Λ) (H ω j) (t - r) + (mg (Lt Λ) (H ω j) - y) ^ 2 -/ ring
      simp [this, slf, fun a c => av_sub' a fun t => (Λ t + c) ^ 2]
  --> z1 : Zr ↑V fun ω => (slf (mu U0 ω) fun i => Y (a ω i)) - ↑(unif T) fun t => (Λ t + ↑(unif (Fin ↑ω.n)) fun i => (m ω i - Y (a ω i)) ^ 2) ^ 2
  have z2 := (L' (fun ω j s => en M.Λ (M.h j) s - w (a ω j) s) (by have k a s := Zr.le_sum (fun p : _ × _ => w p.1 p.2) (a, s); clear_value w; unfold en en0 qf; exact bdd[Zr.le_sum M.Λ, k])).zr
  --> z2 : Zr ↑V fun ω => (↑(unif (Fin ↑ω.n)) fun j => ↑(mu U0 ω) fun τ => en Md.Λ (Md.h j) (τ j) - w (a ω j) (τ j)) - ↑(unif (Fin ↑ω.n)) fun j => ↑(imp (Lt Λ) (H ω j)) fun s => en Md.Λ (Md.h j) s - w (a ω j) s
  refine (((((z1.add ((O _ y1).zr.cm (N ^ 2))).add ((Zdl.fn (· ^ 2 * (16 * (1 + N ^ 2)))).mono hV)).cm (M.u ^ 2 * β / 4)).add (z2.fn (· / β))).add
    ((Zr.avg fun t => L (fun _ _ s => sg (s t)) bdp).cm (|M.u| * l) |>.sub ((Zr.avg fun t => (c1 t).zr.cm (Λ t)).cm (M.u ^ 2 * β / 2)))).le.ev (hV ?_)
  filter_upwards [op, FFdom η0, FFexp one_pos (fun ω => ∑ a, exp (X _ a ω.J)) (fun _ => N * K) (fun _ => pos) fun n => by
    --> n : ℕ+  ⊢ (↑(law n) fun ω => ∑ a, rexp (X ω.n a ω.J)) ≤ rexp (↑N * ↑K * ↑↑n)
    simp [law]; grw [sum_le_sum fun a _ => X1 n a, exp_mul, exp_mul, ← add_one_le_exp]; norm_cast; simp [K]] with ω op dom hX
  --> ω : W
  --> op : ∀ (x y : Fin ↑ω.n → ℝ), (∀ (i : Fin ↑ω.n), |x i| ≤ 4) → (∀ (i : Fin ↑ω.n), |y i| ≤ 4) → Hb ω.J x y ≤ ↑↑ω.n * (η + l * ↑(unif (Fin ↑ω.n)) fun i => |y i|)
  --> dom : ∀ (F : (Fin ↑ω.n → P) → ℝ), ↑(mu U0 ω) F ≤ η * ↑↑ω.n + (gb (Ham ω.J)).lme F
  --> hX : ∑ a, rexp (X ω.n a ω.J) ≤ rexp ((↑N * ↑K + 1) * ↑↑ω.n)  ⊢ (long)
  clear z1 z2 O L L'
  --> z1 : Zr ↑V fun ω => ↑(unif T) fun x => ↑(unif T) fun x_1 => (↑(mu U0 ω) fun τ => (↑(unif (Fin ↑ω.n)) fun j => (sg (τ j x) - Y (a ω j)) * (sg (τ j x_1) - Y (a ω j))) ^ 2) - (↑(unif (Fin ↑ω.n)) fun j => ↑(imp (Lt Λ) (H ω j)) fun s => (sg (s x) - Y (a ω j)) * (sg (s x_1) - Y (a ω j))) ^ 2
  --> ⊢ (long)
  let y i := Y (a ω i); let μ := mu U0 ω; let Wt (σ : Cf ω.n) := ∑ i, w (a ω i) (σ i)
  have h := (X2 _ (a ω) ω.J (μ.map fun σ e => M.u * AA y e σ) (η * ω.n + ∑ i, (unif _).lme (w (a ω i)) - (unif _).lme (Ham ω.J) + μ (Ham ω.J) - μ Wt) fun f => by
    --> f : (Fin ↑ω.n × Fin ↑ω.n → ℝ) → ℝ
    --> ⊢ ↑(μ.map fun σ e => Md.u * AA y e σ) f ≤ η * ↑↑ω.n + ∑ i, (unif P).lme (w (a ω i)) - (unif (Cf ω.n)).lme (Ham ω.J) + ↑μ (Ham ω.J) - ↑μ Wt + ((gb fun σ => ∑ i, w (a ω i) (σ i)).map fun σ e => Md.u * AA (fun i => Y (a ω i)) e σ).lme f
    have h1 := dom fun σ => Wt σ + f (M.u * AA y · σ) - Ham ω.J σ
    --> h1 : (↑(mu U0 ω) fun σ => (Wt σ + f fun x => Md.u * AA y x σ) - Ham ω.J σ) ≤ η * ↑↑ω.n + (gb (Ham ω.J)).lme fun σ => (Wt σ + f fun x => Md.u * AA y x σ) - Ham ω.J σ
    have h2 := (unif _).lme_add (Ham ω.J) fun σ => Wt σ + f (M.u * AA y · σ) - Ham ω.J σ
    --> h2 : ((unif (Cf ω.n)).lme fun x => Ham ω.J x + ((Wt x + f fun x_1 => Md.u * AA y x_1 x) - Ham ω.J x)) = (unif (Cf ω.n)).lme (Ham ω.J) + ((unif (Cf ω.n)).tilt (Ham ω.J)).lme fun σ => (Wt σ + f fun x => Md.u * AA y x σ) - Ham ω.J σ
    have : (unif _).lme Wt = ∑ i, (unif _).lme (w (a ω i)) := exp_injective (by simp only [Wt, exp_sum, exp_lme, ← av_prod])
    --> this : (unif (Cf ω.n)).lme Wt = ∑ i, (unif P).lme (w (a ω i))
    simp only [add_sub_cancel, Pr.sub, Pr.add] at h1 h2; rw [lme_add] at h2; simp only [lme, map_E] at h1 h2 this ⊢; linarith).trans
    (exp_le_exp.1 ((single_le_sum (f := fun a => exp (X _ a ω.J)) (fun _ _ => pos) (mem_univ _)).trans hX))
  --> h : ↑(N ^ 2) * (((↑(μ.map fun σ e => Md.u * AA y e σ) fun A => ∑ e, sg (ω.J e) * A e) - (↑(μ.map fun σ e => Md.u * AA y e σ) fun A => ∑ e, A e * A e) / 2 - ↑(N ^ 2) / 2 * ↑(μ.map fun σ e => Md.u * AA y e σ) fun A => ↑(μ.map fun σ e => Md.u * AA y e σ) fun B => ∑ e, A e * B e) - (η * ↑↑ω.n + ∑ i, (unif P).lme (w (a ω i)) - (unif (Cf ω.n)).lme (Ham ω.J) + ↑μ (Ham ω.J) - ↑μ Wt)) ≤ (↑N * ↑K + 1) * ↑↑ω.n
  --> ⊢ (long)
  simp only [map_E, mul_left_comm _ M.u, mul_assoc, ← mul_sum, cmul, AA_J] at h
  --> h : ↑(N ^ 2) * (Md.u * (β * ↑μ fun x => ↑(unif T) fun t => Hq ω.J fun j => sg (x j t) - y j) - Md.u * (Md.u * ↑μ fun x => ∑ i, AA y i x * AA y i x) / 2 - Md.u * (Md.u * (↑(N ^ 2) / 2 * ↑μ fun x => ↑μ fun x_1 => ∑ i, AA y i x * AA y i x_1)) - …) ≤ (↑N * ↑K + 1) * ↑↑ω.n
  --> ⊢ (long)
  have k σ τ := le_of_abs_le (AA_ker (y1 ω) σ τ)
  --> k : ∀ (σ τ : Cf ω.n), (∑ e, AA (fun j => Y (a ω j)) e σ * AA (fun j => Y (a ω j)) e τ - β ^ 2 * ↑↑ω.n / 2 * ↑(unif T) fun t => ↑(unif T) fun s => (↑(unif (Fin ↑ω.n)) fun j => (sg (σ j t) - Y (a ω j)) * (sg (τ j s) - Y (a ω j))) ^ 2) ≤ β ^ 2 / 2 * ((1 + 1) * (1 + 1)) ^ 2
  --> ⊢ (long)
  have k1 := μ.le fun σ => k σ σ; have k2 := μ.le fun σ => μ.le (k σ)
  --> k1 : (↑μ fun σ => ∑ e, AA (fun j => Y (a ω j)) e σ * AA (fun j => Y (a ω j)) e σ - β ^ 2 * ↑↑ω.n / 2 * ↑(unif T) fun t => ↑(unif T) fun s => (↑(unif (Fin ↑ω.n)) fun j => (sg (σ j t) - Y (a ω j)) * (sg (σ j s) - Y (a ω j))) ^ 2) ≤ β ^ 2 / 2 * ((1 + 1) * (1 + 1)) ^ 2
  --> k2 : (↑μ fun σ => ↑μ fun x => ∑ e, AA (fun j => Y (a ω j)) e σ * AA (fun j => Y (a ω j)) e x - β ^ 2 * ↑↑ω.n / 2 * ↑(unif T) fun t => ↑(unif T) fun s => (↑(unif (Fin ↑ω.n)) fun j => (sg (σ j t) - Y (a ω j)) * (sg (x j s) - Y (a ω j))) ^ 2) ≤ β ^ 2 / 2 * ((1 + 1) * (1 + 1)) ^ 2
  --> ⊢ (long)
  simp only [Pr.sub, cmul, μ.comm (unif _)] at k1 k2
  --> k1 : ((↑μ fun x => ∑ e, AA (fun j => Y (a ω j)) e x * AA (fun j => Y (a ω j)) e x) - β ^ 2 * ↑↑ω.n / 2 * ↑(unif T) fun y => ↑(unif T) fun y_1 => ↑μ fun x => (↑(unif (Fin ↑ω.n)) fun j => (sg (x j y) - Y (a ω j)) * (sg (x j y_1) - Y (a ω j))) ^ 2) ≤ β ^ 2 / 2 * ((1 + 1) * (1 + 1)) ^ 2
  --> k2 : ((↑μ fun x => ↑μ fun x_1 => ∑ e, AA (fun j => Y (a ω j)) e x * AA (fun j => Y (a ω j)) e x_1) - β ^ 2 * ↑↑ω.n / 2 * ↑(unif T) fun y => ↑(unif T) fun y_1 => ↑μ fun x => ↑μ fun x_1 => (↑(unif (Fin ↑ω.n)) fun j => (sg (x j y) - Y (a ω j)) * (sg (x_1 j y_1) - Y (a ω j))) ^ 2) ≤ β ^ 2 / 2 * ((1 + 1) * (1 + 1)) ^ 2
  --> ⊢ (long)
  have d := (unif _).bd fun i => apow (y2 ω i) 2
  --> d : |↑(unif (Fin ↑ω.n)) fun i => (m ω i - Y (a ω i)) ^ 2| ≤ (↑K * (1 / ↑N)) ^ 2  ⊢ (long)
  have k3 := (unif _).mono fun t => asq (aadd (le_refl |Λ t|) d)
  --> k3 : (↑(unif T) fun t => (Λ t + ↑(unif (Fin ↑ω.n)) fun i => (m ω i - Y (a ω i)) ^ 2) ^ 2) ≤ ↑(unif T) fun t => (|Λ t| + (↑K * (1 / ↑N)) ^ 2) ^ 2
  --> ⊢ (long)
  have op x y (a : ∀ i, |x i| ≤ 1 + 1) (b : ∀ i, |y i| ≤ 1 + 1) : |Hb ω.J x y| ≤ ω.n * (η + l * av fun i => |y i|) := by
    have a i := acg (b := 4) (a i) rfl; have b i := acg (b := 4) (b i) rfl; obtain ⟨f, e⟩ := Hb_lin ω.J x
    --> a1 : ∀ (ω : W) (i : Fin ↑ω.n) (s : P), ↑↑(a✝¹ ω i s) / ↑N ≤ p ω i s
    --> a2 : ∀ (ω : W) (i : Fin ↑ω.n) (s : P), p ω i s ≤ ↑↑(a✝¹ ω i s) / ↑N + 1 / ↑N
    --> y1 : ∀ (ω : W) (i : Fin ↑ω.n), |Y (a✝¹ ω i)| ≤ 1
    --> y2 : ∀ (ω : W) (i : Fin ↑ω.n), |m ω i - Y (a✝¹ ω i)| ≤ ↑K * (1 / ↑N)
    --> w1 : ∀ (ω : W) (i : Fin ↑ω.n), (unif P).lme (w (a✝¹ ω i)) ≤ ↑K * (1 / ↑N) - log ↑K
    --> w2 : ∀ (ω : W) (i : Fin ↑ω.n), … ≤ ↑(imp (Lt Λ) (H ω i)) (w (a✝¹ ω i))
    --> z1 : Zr ↑V fun ω => ↑(unif T) fun x => ↑(unif T) fun x_1 => (↑(mu U0 ω) fun τ => (↑(unif (Fin ↑ω.n)) fun j => (sg (τ j x) - Y (a✝¹ ω j)) * (sg (τ j x_1) - Y (a✝¹ ω j))) ^ 2) - (↑(unif (Fin ↑ω.n)) fun j => ↑(imp (Lt Λ) (H ω j)) fun s => (sg (s x) - Y (a✝¹ ω j)) * (sg (s x_1) - Y (a✝¹ ω j))) ^ 2
    --> h : ↑(N ^ 2) * (… - (η * ↑↑ω.n + ∑ i, (unif P).lme (w (a✝¹ ω i)) - (unif (Cf ω.n)).lme (Ham ω.J) + ↑μ (Ham ω.J) - ↑μ Wt)) ≤ (↑N * ↑K + 1) * ↑↑ω.n
    --> k : ∀ (σ τ : Cf ω.n), (∑ e, AA (fun j => Y (a✝¹ ω j)) e σ * AA (fun j => Y (a✝¹ ω j)) e τ - β ^ 2 * ↑↑ω.n / 2 * ↑(unif T) fun t => ↑(unif T) fun s => (↑(unif (Fin ↑ω.n)) fun j => (sg (σ j t) - Y (a✝¹ ω j)) * (sg (τ j s) - Y (a✝¹ ω j))) ^ 2) ≤ β ^ 2 / 2 * ((1 + 1) * (1 + 1)) ^ 2
    --> k1 : ((↑μ fun x => ∑ e, AA (fun j => Y (a✝¹ ω j)) e x * AA (fun j => Y (a✝¹ ω j)) e x) - β ^ 2 * ↑↑ω.n / 2 * ↑(unif T) fun y => ↑(unif T) fun y_1 => ↑μ fun x => (↑(unif (Fin ↑ω.n)) fun j => (sg (x j y) - Y (a✝¹ ω j)) * (sg (x j y_1) - Y (a✝¹ ω j))) ^ 2) ≤ β ^ 2 / 2 * ((1 + 1) * (1 + 1)) ^ 2
    --> k2 : ((↑μ fun x => ↑μ fun x_1 => ∑ e, AA (fun j => Y (a✝¹ ω j)) e x * AA (fun j => Y (a✝¹ ω j)) e x_1) - β ^ 2 * ↑↑ω.n / 2 * ↑(unif T) fun y => ↑(unif T) fun y_1 => ↑μ fun x => ↑μ fun x_1 => (↑(unif (Fin ↑ω.n)) fun j => (sg (x j y) - Y (a✝¹ ω j)) * (sg (x_1 j y_1) - Y (a✝¹ ω j))) ^ 2) ≤ β ^ 2 / 2 * ((1 + 1) * (1 + 1)) ^ 2
    --> d : |↑(unif (Fin ↑ω.n)) fun i => (m ω i - Y (a✝¹ ω i)) ^ 2| ≤ (↑K * (1 / ↑N)) ^ 2
    --> k3 : (↑(unif T) fun t => (Λ t + ↑(unif (Fin ↑ω.n)) fun i => (m ω i - Y (a✝¹ ω i)) ^ 2) ^ 2) ≤ …
    --> a : ∀ (i : Fin ↑ω.n), |x i| ≤ 4;  b : ∀ (i : Fin ↑ω.n), |y i| ≤ 4;  f : Fin ↑ω.n → ℝ
    --> e : ∀ (y : Fin ↑ω.n → ℝ), Hb ω.J x y = ∑ j, y j * f j
    exact _root_.abs_le'.2 ⟨op x y a b, by simpa [e] using op x (-y) a fun i => aneg (b i)⟩
  have k4 := le_of_abs_le (amul (le_refl |M.u|) (asub ((unif _).bd' fun t => op _ _ (fun i => asub (y1 ω i) (M.hc i)) fun i => asub (mn_bd μ t i) (@mg_bd _ (Lt Λ) (H ω i)))
    (adiv (c := 2) (have a i := asub (@mg_bd _ (Lt Λ) (H ω i)) (y1 ω i); op _ _ a a))))
  --> k4 : Md.u * ((↑(unif T) fun t => Hb ω.J (fun i => Y (a ω i) - Md.c i) fun i => mn μ t i - mg (Lt Λ) (H ω i)) - (Hb ω.J (fun i => mg (Lt Λ) (H ω i) - Y (a ω i)) fun i => mg (Lt Λ) (H ω i) - Y (a ω i)) / 2) ≤ |Md.u| * ((↑(unif T) fun t => ↑↑ω.n * (η + l * ↑(unif (Fin ↑ω.n)) fun i => |mn μ t i - mg (Lt Λ) (H ω i)|)) + ↑↑ω.n * (η + l * ↑(unif (Fin ↑ω.n)) fun i => |mg (Lt Λ) (H ω i) - Y (a ω i)|) / |2|)
  --> ⊢ (long)
  have k5 : μ (Ham ω.J) = M.u * β * (μ (fun σ => av fun t => Hq ω.J fun j => sg (σ j t) - y j) + Hq ω.J (fun i => m ω i - M.c i) +
      av (fun t => Hb ω.J (fun i => y i - M.c i) fun i => mn μ t i - m ω i) - Hq ω.J fun i => m ω i - y i) + ω.n * av fun j => μ fun σ => en M.Λ (M.h j) (σ j) := by
    obtain ⟨f, e⟩ := Hb_lin ω.J fun i => y i - M.c i
    --> f : Fin ↑ω.n → ℝ;  e : ∀ (y_1 : Fin ↑ω.n → ℝ), Hb ω.J (fun i => y i - Md.c i) y_1 = ∑ j, y_1 j * f j
    obtain ⟨Q, q⟩ : ∃ Q, ∀ x : _ → ℝ, Hq ω.J (fun i => x i - M.c i) = Q + Hb ω.J (fun i => y i - M.c i) (fun i => x i - y i) + Hq ω.J fun i => x i - y i := ⟨_, fun x => by simpa using Hq_sub ω.J (fun i => x i - M.c i) fun i => y i - M.c i⟩
    --> Q : ℝ
    --> q : ∀ (x : Fin ↑ω.n → ℝ), (Hq ω.J fun i => x i - Md.c i) = (Q + Hb ω.J (fun i => y i - Md.c i) fun i => x i - y i) + Hq ω.J fun i => x i - y i
    unfold Ham ham; simp [q, e, sum_n, μ.comm, sub_mul]; grind only
  have k6 := (unif _).mono (f := fun i => imp (Lt Λ) (H ω i) (en M.Λ (M.h i)) - imp (Lt Λ) (H ω i) (w (a ω i))) (g := fun i =>
    β * (Γ (Lt Λ) (H ω i) + M.h i * m ω i + ms M.Λ * m ω i ^ 2 / 2 - M.u ^ 2 / 2 * ms fun t => Λ t * Cv (Lt Λ) (H ω i) t)) fun i => by
    --> i : Fin ↑ω.n
    --> ⊢ ↑(imp (Lt Λ) (H ω i)) (en Md.Λ (Md.h i)) - ↑(imp (Lt Λ) (H ω i)) (w (a ω i)) ≤ β * (Γ (Lt Λ) (H ω i) + Md.h i * m ω i + ms Md.Λ * m ω i ^ 2 / 2 - Md.u ^ 2 / 2 * ms fun t => Λ t * Cv (Lt Λ) (H ω i) t)
    grw [← w2]; simp [imp_en, Γ, Lt, ms, add_mul, mul_assoc, m]; linarith
  --> k6 : (↑(unif (Fin ↑ω.n)) fun i => ↑(imp (Lt Λ) (H ω i)) (en Md.Λ (Md.h i)) - ↑(imp (Lt Λ) (H ω i)) (w (a ω i))) ≤ ↑(unif (Fin ↑ω.n)) fun i => β * (Γ (Lt Λ) (H ω i) + Md.h i * m ω i + ms Md.Λ * m ω i ^ 2 / 2 - Md.u ^ 2 / 2 * ms fun t => Λ t * Cv (Lt Λ) (H ω i) t)
  --> ⊢ (long)
  simp only [ms, cmul, Pr.sub, (unif (Fin _)).comm (unif T)] at k6
  --> k6 : ((↑(unif (Fin ↑ω.n)) fun x => ↑(imp (Lt Λ) (H ω x)) (en Md.Λ (Md.h x))) - ↑(unif (Fin ↑ω.n)) fun x => ↑(imp (Lt Λ) (H ω x)) (w (a ω x))) ≤ β * ((↑(unif (Fin ↑ω.n)) fun x => Γ (Lt Λ) (H ω x) + Md.h x * m ω x + β * ↑(unif T) Md.Λ * m ω x ^ 2 / 2) - Md.u ^ 2 / 2 * (β * ↑(unif T) fun y => Λ y * ↑(unif (Fin ↑ω.n)) fun x => Cv (Lt Λ) (H ω x) y))
  --> ⊢ (long)
  have k7 := le_of_abs_le ((unif _).bd fun i => aabs (y2 ω i))
  --> k7 : (↑(unif (Fin ↑ω.n)) fun i => |m ω i - Y (a ω i)|) ≤ ↑K * (1 / ↑N)  ⊢ (long)
  have k8 := sum_le_sum fun i (_ : i ∈ univ) => w1 ω i
  --> k8 : ∑ i, (unif P).lme (w (a ω i)) ≤ ∑ i, (↑K * (1 / ↑N) - log ↑K)  ⊢ (long)
  have k9 : μ Wt = ω.n * av fun j => μ fun σ => w (a ω j) (σ j) := by simp only [Wt, Pr.sum, ← sum_n]
  rw [← le_div_iff₀' pos, k5, k9] at h; rw [← mul_le_mul_iff_right₀ (a := β * ω.n) pos]
  --> h : … - (… + (Md.u * β * ((((↑μ fun σ => ↑(unif T) fun t => Hq ω.J fun j => sg (σ j t) - y j) + Hq ω.J fun i => m ω i - Md.c i) + ↑(unif T) fun t => Hb ω.J (fun i => y i - Md.c i) fun i => mn μ t i - m ω i) - Hq ω.J fun i => m ω i - y i) + ↑↑ω.n * ↑(unif (Fin ↑ω.n)) fun j => ↑μ fun σ => en Md.Λ (Md.h j) (σ j)) - ↑↑ω.n * ↑(unif (Fin ↑ω.n)) fun j => ↑μ fun σ => w (a ω j) (σ j)) ≤ (↑N * ↑K + 1) * ↑↑ω.n / ↑(N ^ 2)
  --> ⊢ (long)
  have k0 : 0 ≤ |M.u| * β * ω.n * (η + l * K / N * 5 / 3) := pos
  have k10 := asq d
  --> k10 : (↑(unif (Fin ↑ω.n)) fun i => (m ω i - Y (a ω i)) ^ 2) ^ 2 ≤ ((↑K * (1 / ↑N)) ^ 2) ^ 2  ⊢ (long)
  linear_combination (norm := skip) h + M.u ^ 2 / 2 * (k1 + (N : ℝ) ^ 2 * k2 + β ^ 2 * (ω.n : ℝ) / 2 * (k3 + (N : ℝ) ^ 2 * k10)) + β * k4 + (ω.n : ℝ) * k6 + |M.u| * β * (ω.n : ℝ) * l / 2 * k7 + k8 + 3 / 2 * k0
  apply le_of_eq; simp [slf, ovl, ms, Hb_self, dl_sq, μ, y, m, mul_sub, ← sq, fre, add_sq, K]; field_simp; ring
end Q
end
end

section -- Q.Imp
noncomputable section
open Finset Real Filter Topology
set_option autoImplicit false
set_option maxHeartbeats 400000
namespace Q
open Pr
notation "HD" => HasDerivAt
lemma _root_.HasDerivAt.cg {f : ℝ → ℝ} {a b x : ℝ} (h : HD f a x) (e : a = b := by ring) : HD f b x := e ▸ h
/-- Differentiates. -/
macro "hd" "[" t:term,* "]" : tactic => `(tactic| repeat' ((try intros); (try beta_reduce); first $[| exact $t]* | with_reducible first
  | exact hasDerivAt_const _ _ | exact hasDerivAt_id' _ | apply HasDerivAt.fun_add | apply HasDerivAt.fun_sub | apply HasDerivAt.const_mul
  | apply HasDerivAt.mul_const | apply HasDerivAt.fun_mul | apply HasDerivAt.div_const | apply HasDerivAt.fun_pow | apply HasDerivAt.fun_neg
  | apply HasDerivAt.exp | apply HasDerivAt.fun_sum | apply Pr.hd))
section
variable {f f' : ℝ → ℝ} {x y C : ℝ}
lemma mvt_ex (x y) (h : ∀ z ∈ Set.uIcc x y, HD f (f' z) z) : ∃ z ∈ Set.uIcc x y, f y - f x = f' z * (y - x) := by
  wlog l : x ≤ y; obtain ⟨z, a, b⟩ := this y x (Set.uIcc_comm x y ▸ h) lin; /-> this : ∀ {f f' : ℝ → ℝ} (x y : ℝ), (∀ z ∈ Set.uIcc x y, HD f (f' z) z) → x ≤ y → ∃ z ∈ Set.uIcc x y, f y - f x = f' z * (y - x);  l : ¬x ≤ y;  z : ℝ;  a : z ∈ Set.uIcc y x;  b : f x - f y = f' z * (x - y) -/ exact ⟨z, Set.uIcc_comm x y ▸ a, lin⟩
  --> l : x ≤ y
  rw [Set.uIcc_of_le l] at *; rcases l.eq_or_lt with rfl | l; /-> h : ∀ z ∈ Set.Icc x x, HD f (f' z) z;  l : x ≤ x  ⊢ ∃ z ∈ Set.Icc x x, f x - f x = f' z * (x - x) -/ simp
  --> h : ∀ z ∈ Set.Icc x y, HD f (f' z) z;  l : x < y  ⊢ ∃ z ∈ Set.Icc x y, f y - f x = f' z * (y - x)
  obtain ⟨z, a, b⟩ := exists_hasDerivAt_eq_slope f f' l (HasDerivAt.continuousOn h) fun z a => h z (by grind)
  --> z : ℝ;  a : z ∈ Set.Ioo x y;  b : f' z = (f y - f x) / (y - x)
  exact ⟨z, by grind⟩
lemma mvt_le (l : x ≤ y) (h : ∀ z, x ≤ z → z ≤ y → ∃ d, HD f d z ∧ d ≤ C) : f y - f x ≤ C * (y - x) := by
  choose! d h k using h
  --> d : ℝ → ℝ;  h : ∀ (z : ℝ), x ≤ z → z ≤ y → HD f (d z) z;  k : ∀ (z : ℝ), x ≤ z → z ≤ y → d z ≤ C
  obtain ⟨z, a, b⟩ := mvt_ex (f := f) (f' := d) x y (by simpa [l]); simp [l] at a; grw [b, k z a.1 a.2]; /-> z : ℝ;  b : f y - f x = d z * (y - x);  a : x ≤ z ∧ z ≤ y  ⊢ 0 ≤ y - x -/ linarith
lemma tan_le (x y) (h : ∀ z, HD f (f' z) z) (k : AntitoneOn f' (.Ici (min x y))) : f y ≤ f x + f' x * (y - x) := by
  obtain ⟨z, a, b⟩ := mvt_ex x y fun z _ => h z
  --> z : ℝ;  a : z ∈ Set.uIcc x y;  b : f y - f x = f' z * (y - x)
  rcases Set.mem_uIcc.1 a with c | c
  --> c : x ≤ z ∧ z ≤ y
  nlinarith [k (min_le_left x y) a.1 c.1]; /-> c : y ≤ z ∧ z ≤ x -/ nlinarith [k a.1 (min_le_left x y) c.2]
lemma barrier (h : ∀ z, HD f (f' z) z) (a : f 0 ≤ 0) (k : ∀ z, 0 ≤ z → z ≤ 1 → 0 < f z → f' z ≤ 0) : f 1 ≤ 0 :=
  le_of_forall_pos_le_add fun e p => (image_le_of_deriv_right_lt_deriv_boundary (a := 0) (b := 1) (x := 1) (HasDerivAt.continuousOn fun z _ => h z)
    (fun z _ => (h z).hasDerivWithinAt) (B := fun z => (1 + z) * (e / 2)) lin (by hd []) (fun z m q => (k z m.1 m.2.le (by rw [q]; have := m.1; positivity)).trans_lt pos) (by simp)).trans lin
end
variable [Ch] {Λ Λ' δ f g : T → ℝ} {h h' η x : ℝ}
@[simp] lemma ms_add : ms (fun t => f t + g t) = ms f + ms g := by simp [ms, mul_add]
@[simp] lemma ms_sub : ms (fun t => f t - g t) = ms f - ms g := by simp [ms, mul_sub]
@[simp] lemma ms_cmul : ms (x * f ·) = x * ms f := by simp [ms, mul_left_comm]
@[simp] lemma ms_mulc : ms (f · * x) = ms f * x := by simp [ms, mul_assoc]
@[simp] lemma ms_divc : ms (f · / x) = ms f / x := ms_mulc
@[simp] lemma ms_neg : ms (-f ·) = -ms f := by simp [ms]
@[simp] lemma ms_const : ms (fun _ => x) = β * x := by simp [ms]
@[simp] lemma ms_zero : ms 0 = 0 := ms_const.trans (mul_zero _)
@[gcongr] lemma ms_mono (h : ∀ t, f t ≤ g t) : ms f ≤ ms g := mul_le_mul_of_nonneg_left (mono _ h) hβ.le
lemma ms_nn (h : ∀ t, 0 ≤ f t) : 0 ≤ ms f := mul_nonneg hβ.le (Pr.nn _ h)
lemma ms_bd (h : ∀ t, |f t| ≤ g t) : |ms f| ≤ ms g := amul (abs_of_pos hβ).le (bd' _ h)
lemma ms_comm (f : T → T → ℝ) : ms (fun t => ms (f t)) = ms fun r => ms (f · r) := by simp only [ms, cmul]; /-> ⊢ β * (β * ↑(unif T) fun x => ↑(unif T) (f x)) = β * (β * ↑(unif T) fun x => ↑(unif T) fun x_1 => f x_1 x) -/ rw [Pr.comm]
lemma ms_hd {F : ℝ → T → ℝ} (h : ∀ t, HD (F · t) (f t) x) : HD (fun x => ms (F x)) (ms f) x := (Pr.hd _ h).const_mul _
def Rt (Λ : T → ℝ) (h : ℝ) (t : T) (s : P) := av fun u => fs Λ h s (t + u) * fs Λ h s u
def K1 (Λ : T → ℝ) (h t) := β * imp Λ h fun s => Rt Λ h t s * (sb s - mg Λ h)
def K2 (Λ : T → ℝ) (h t r) := β * (imp Λ h).cov (Rt Λ h r) (Rt Λ h t)
lemma sb_sh (s : P) (t) : av (fun u => sg (s (t + u))) = sb s := av_equiv (.addLeft t) fun u => sg (s u)
lemma Rt_eq (t s) : Rt Λ h t s = av (fun u => sg (s (t + u)) * sg (s u)) - 2 * sb s * mg Λ h + mg Λ h ^ 2 := by
  simp [Rt, fs, mul_sub, sub_mul, sb_sh, sb]; /-> ⊢ ((↑(unif T) fun x => sg (s (t + x)) * sg (s x)) - mg Λ h * ↑(unif T) fun x => sg (s x)) - ((↑(unif T) fun x => sg (s x)) * mg Λ h - mg Λ h * mg Λ h) = … - (2 * ↑(unif T) fun x => sg (s x)) * mg Λ h + mg Λ h ^ 2 -/ ring
@[simp] lemma imp_Rt (t) : imp Λ h (Rt Λ h t) = Cv Λ h t := by unfold Rt; /-> ⊢ (↑(imp Λ h) fun s => ↑(unif T) fun u => fs Λ h s (t + u) * fs Λ h s u) = Cv Λ h t -/ simp [(imp ..).comm]
lemma K_bd (p : 0 ≤ Λ) (k : 0 ≤ h) (t r) : K1 Λ h t ∈ Set.Icc (-2 * mg Λ h * χ₀ Λ h) 0 ∧ K2 Λ h t r ∈ Set.Icc 0 (6 * χ₀ Λ h) := by
  have a : K1 Λ h t = av fun u => ms fun c => imp Λ h fun s => fs Λ h s (t + u) * fs Λ h s u * fs Λ h s c := by
    simp [K1, ms, ← (imp ..).comm, Rt, fs, sb]
  have b : K2 Λ h t r = av fun u => ms fun c => (imp Λ h).cov (fun s => fs Λ h s (r + u) * fs Λ h s u) fun s => fs Λ h s (t + c) * fs Λ h s c := by
    simp only [K2, cov, imp_Rt]; /-> ⊢ β * ((↑(imp Λ h) fun x => Rt Λ h r x * Rt Λ h t x) - Cv Λ h r * Cv Λ h t) = ↑(unif T) fun u => ms fun c => (↑(imp Λ h) fun x => fs Λ h x (r + u) * fs Λ h x u * (fs Λ h x (t + c) * fs Λ h x c)) - (↑(imp Λ h) fun s => fs Λ h s (r + u) * fs Λ h s u) * ↑(imp Λ h) … -/ simp [ms, ← (imp ..).comm, Rt]
  have g := ghs p k; rw [a, b]
  --> g : ∀ (a b c d : T), (↑(imp Λ h) fun s => fs Λ h s a * fs Λ h s b * fs Λ h s c) ∈ Set.Icc (-2 * mg Λ h * Cv Λ h (a - c)) 0 ∧ ((imp Λ h).cov (fun s => fs Λ h s a * fs Λ h s b) fun s => fs Λ h s c * fs Λ h s d) ∈ Set.Icc 0 (3 * (Cv Λ h (a - c) + Cv Λ h (a - d)))
  --> ⊢ (↑(unif T) fun u => ms fun c => ↑(imp Λ h) fun s => fs Λ h s (t + u) * fs Λ h s u * fs Λ h s c) ∈ Set.Icc (-2 * mg Λ h * χ₀ Λ h) 0 ∧ (↑(unif T) fun u => ms fun c => (imp Λ h).cov (fun s => fs Λ h s (r + u) * fs Λ h s u) fun s => fs Λ h s (t + c) * fs Λ h s c) ∈ Set.Icc 0 (6 * χ₀ Λ h)
  exact ⟨⟨Pr.ge _ fun _ => le_trans (by simp [χ₀, ms]; linarith) (ms_mono fun _ => (g _ _ _ 0).1.1), Pr.le _ fun _ => (ms_mono fun _ => (g _ _ _ 0).1.2).trans (by simp)⟩,
    Pr.nn _ fun _ => ms_nn fun _ => (g ..).2.1, Pr.le _ fun _ => (ms_mono fun _ => (g ..).2.2).trans (by simp [χ₀, ms, ← sub_sub]; /-> ⊢ β * (3 * (↑(unif T) (Cv Λ h) + ↑(unif T) (Cv Λ h))) ≤ 6 * (β * ↑(unif T) (Cv Λ h)) -/ linarith)⟩
lemma K2_symm (t r) : K2 Λ h t r = K2 Λ h r t := by simp [K2, cov, mul_comm]
def Dir (L : ℝ → T → ℝ) (g : ℝ → ℝ) (δ : T → ℝ) (η x : ℝ) := (∀ t, HD (L · t) (δ t) x) ∧ HD g (η - ms δ * mg (L x) (g x)) x
variable {L : ℝ → T → ℝ} {g : ℝ → ℝ}
lemma Dir.en' (d : Dir L g δ η x) (s) : HD (fun x => en (L x) (g x) s) (β * (ms (fun t => δ t * Rt (L x) (g x) t s) / 2 + η * sb s - ms δ * mg (L x) (g x) ^ 2 / 2)) x := by
  simp only [en, qf_eq]; refine .cg (by hd [d.1 _, d.2]) ?_; simp [Rt_eq, mul_add, mul_sub, ms, sb]; ring
lemma Dir.im (d : Dir L g δ η x) {G : ℝ → P → ℝ} {G'} (k : ∀ s, HD (G · s) (G' s) x) : HD (fun x => imp (L x) (g x) (G x))
    (imp (L x) (g x) G' + ms (fun t => δ t * (β * (imp (L x) (g x)).cov (Rt (L x) (g x) t) (G x))) / 2 + η * (β * (imp (L x) (g x)).cov (G x) sb)) x := by
  refine (hd_tilt _ d.en' k).cg ?_
  --> ⊢ ↑((unif P).tilt (en (L x) (g x))) G' + ((unif P).tilt (en (L x) (g x))).cov (fun x_1 => β * ((ms fun t => δ t * Rt (L x) (g x) t x_1) / 2 + η * sb x_1 - ms δ * mg (L x) (g x) ^ 2 / 2)) (G x) = … + …
  have e (f : T → ℝ) s : av f * G x s = av (f · * G x s) := by simp
  simp only [← imp.eq_1, cov, ms, mul_assoc, sub_mul, add_mul, div_mul_eq_mul_div, e]
  simp [(imp ..).comm, mul_left_comm (δ _) β, mul_sub, mul_comm (G _ _), ← mul_assoc (δ _) (Cv ..)]; ring
lemma K1_eq (t) : β * (imp Λ h).cov (Rt Λ h t) sb = K1 Λ h t := by simp [K1, cov, mul_sub]
lemma Dir.m (d : Dir L g δ η x) : HD (fun x => mg (L x) (g x)) (ms (fun t => δ t * K1 (L x) (g x) t) / 2 + η * χ₀ (L x) (g x)) x := by
  have := d.im fun s => hasDerivAt_const x (sb s); simp only [K1_eq] at this; /-> this : HD (fun x => ↑(imp (L x) (g x)) sb) ((↑(imp (L x) (g x)) fun s => 0) + (ms fun t => δ t * K1 (L x) (g x) t) / 2 + η * (β * (imp (L x) (g x)).cov sb sb)) x -/ simpa [χ₀_var, var, cov, sq] using this
lemma Dir.R (d : Dir L g δ η x) (t s) : HD (fun x => Rt (L x) (g x) t s) (-2 * (ms (fun t => δ t * K1 (L x) (g x) t) / 2 + η * χ₀ (L x) (g x)) * (sb s - mg (L x) (g x))) x := by
  simp only [Rt_eq]; /-> ⊢ HD (fun x => (↑(unif T) fun u => sg (s (t + u)) * sg (s u)) - 2 * sb s * mg (L x) (g x) + mg (L x) (g x) ^ 2) … x -/ exact .cg (by hd [d.m])
lemma Dir.C (d : Dir L g δ η x) (t) : HD (fun x => Cv (L x) (g x) t) (ms (fun r => δ r * K2 (L x) (g x) t r) / 2 + η * K1 (L x) (g x) t) x := by
  simpa [K1_eq, K2] using d.im (d.R t)
lemma Dir.e (d : Dir L g δ η x) : HD (fun x => e0 (L x) (g x)) (ms (fun t => δ t * Cv (L x) (g x) t) / 2 + η * mg (L x) (g x) - ms δ * mg (L x) (g x) ^ 2 / 2) x :=
  (((hd_lme _ d.en').add_const _).div_const _).cg (by simp [← imp.eq_1, ms, (imp ..).comm, hβ.ne'])
lemma dirh (Λ : T → ℝ) (h) : Dir (fun _ => Λ) (·) 0 1 h := ⟨fun _ => hasDerivAt_const .., by simpa using hasDerivAt_id' h⟩
lemma mg_hd (Λ : T → ℝ) (h) : HD (mg Λ) (χ₀ Λ h) h := (dirh Λ h).m.cg (by simp)
lemma K1_hd (Λ : T → ℝ) (t h) : HD (K1 Λ · t) (ms (K2 Λ h t) - 2 * χ₀ Λ h ^ 2) h := by
  have d := dirh Λ h
  --> d : Dir (fun x => Λ) (fun x => x) 0 1 h
  refine ((d.im fun s => (d.R t s).fun_mul (d.m.const_sub (sb s))).const_mul β).cg ?_
  --> ⊢ β * ((↑(imp Λ h) fun s => -2 * ((ms fun t => 0 t * K1 Λ h t) / 2 + 1 * χ₀ Λ h) * (sb s - mg Λ h) * (sb s - mg Λ h) + Rt Λ h t s * -((ms fun t => 0 t * K1 Λ h t) / 2 + 1 * χ₀ Λ h)) + (ms fun t_1 => 0 t_1 * (β * (imp Λ h).cov (Rt Λ h t_1) fun s => Rt Λ h t s * (sb s - mg Λ h))) / 2 + 1 * (β * (imp Λ h).cov (fun s => Rt Λ h t s * (sb s - mg Λ h)) sb)) = ms (K2 Λ h t) - 2 * χ₀ Λ h ^ 2
  have a s : av (Rt Λ h · s) = (sb s - mg Λ h) ^ 2 := by unfold Rt; rw [Pr.comm]; simp [av_sh _ (fs Λ h s)]; unfold fs; /-> ⊢ ((↑(unif T) fun t => sg (s t) - mg Λ h) * ↑(unif T) fun t => sg (s t) - mg Λ h) = (sb s - mg Λ h) ^ 2 -/ simp [sb, sq]
  have b : ms (K2 Λ h t) = β ^ 2 * imp Λ h (fun s => Rt Λ h t s * (sb s - mg Λ h) ^ 2) - β * χ₀ Λ h * Cv Λ h t := by
    rw [funext (K2_symm t)]; simp [K2, χ₀, ms, cov, ← (imp ..).comm, a]; /-> ⊢ β * (β * ((↑(imp Λ h) fun x => Rt Λ h t x * (sb x - mg Λ h) ^ 2) - Cv Λ h t * ↑(unif T) (Cv Λ h))) = (β ^ 2 * ↑(imp Λ h) fun x => Rt Λ h t x * (sb x - mg Λ h) ^ 2) - β * (β * ↑(unif T) (Cv Λ h)) * Cv Λ h t -/ ring
  have c G : (imp Λ h).cov G sb = imp Λ h fun s => G s * (sb s - mg Λ h) := by simp [cov, mul_sub]
  simp [b, c, mul_assoc, ← sq, χ₀_var, var_eq]; /-> ⊢ β * (-(2 * (β * (↑(imp Λ h) fun x => (sb x - mg Λ h) ^ 2) ^ 2)) + -(Cv Λ h t * (β * ↑(imp Λ h) fun x => (sb x - mg Λ h) ^ 2)) + β * ↑(imp Λ h) fun s => Rt Λ h t s * (sb s - mg Λ h) ^ 2) = (β ^ 2 * ↑(imp Λ h) fun s => Rt Λ h t s * (sb s - mg Λ h) ^ 2) - β * (β * ((↑(imp Λ h) fun x => (sb x - mg Λ h) ^ 2) * Cv Λ h t)) - 2 * (β * ↑(imp Λ h) fun x => (sb x - mg Λ h) ^ 2) ^ 2 -/ ring
lemma χ₀_anti (p : 0 ≤ Λ) (k : 0 ≤ h) (l : h ≤ h') : χ₀ Λ h' ≤ χ₀ Λ h := by
  simpa using mvt_le (f := χ₀ Λ) l fun z a _ => ⟨_, ms_hd (dirh Λ z).C, ms_mono (g := 0) fun t => by simpa using (K_bd p (k.trans a) t 0).1.2⟩
lemma mg_tan (p : 0 ≤ Λ) (k : 0 ≤ h) (l : 0 ≤ h') : mg Λ h' ≤ mg Λ h + χ₀ Λ h * (h' - h) :=
  tan_le _ _ (mg_hd Λ) fun _ a _ _ => χ₀_anti p (by grind)
/-- The mass of `Λ` above `Λ'`. -/
def ov (Λ Λ' : T → ℝ) := ms fun t => max (Λ t - Λ' t) 0
lemma ov_nn : 0 ≤ ov Λ Λ' := ms_nn fun _ => pos
lemma mg_bar (p : 0 ≤ Λ) (p' : 0 ≤ Λ') (k : 0 ≤ h) (l : h + ov Λ Λ' * mg Λ h ≤ h') : mg Λ h ≤ mg Λ' h' := by
  let L x t := Λ t - x * max (Λ t - Λ' t) 0; let g x := h + x * (ov Λ Λ' * mg Λ h)
  have m0 := mg_nn p k; have w0 := @ov_nn _ Λ Λ'
  --> m0 : 0 ≤ mg Λ h;  w0 : 0 ≤ ov Λ Λ'
  have q z (a : z ≤ 1) : 0 ≤ L z := fun t => by have := p t; have := p' t; simp only [L]; grw [a]; /-> z : ℝ;  a : z ≤ 1;  t : T;  this✝ : 0 t ≤ Λ t;  this : 0 t ≤ Λ' t  ⊢ 0 t ≤ Λ t - 1 * max (Λ t - Λ' t) 0 -/ grind
  have d x : Dir L g (fun t => -max (Λ t - Λ' t) 0) (ov Λ Λ' * (mg Λ h - mg (L x) (g x))) x :=
    ⟨fun t => .cg (by unfold L; hd []), .cg (by unfold g; hd []) (by simp [ov]; /-> x : ℝ  ⊢ (ms fun t => max (Λ t - Λ' t) 0) * mg Λ h = (ms fun t => max (Λ t - Λ' t) 0) * (mg Λ h - mg (L x) (g x)) + (ms fun t => max (Λ t - Λ' t) 0) * mg (L x) (g x) -/ ring)⟩
  refine le_trans (b := mg (L 1) (g 1)) (sub_nonpos.1 ((barrier fun x => (d x).m.const_sub (mg Λ h) :) (by simp [L, g]) fun z a b c => ?_))
    (le_of_abs_le (mg_gks (q 1 le_rfl) (fun t => by grind) (by rw [abs_of_nonneg pos]; /-> ⊢ g 1 ≤ h' -/ grind)))
  --> z : ℝ;  a : 0 ≤ z;  b : z ≤ 1;  c : 0 < mg Λ h - mg (L z) (g z)
  --> ⊢ -((ms fun t => -max (Λ t - Λ' t) 0 * K1 (L z) (g z) t) / 2 + ov Λ Λ' * (mg Λ h - mg (L z) (g z)) * χ₀ (L z) (g z)) ≤ 0
  exact neg_nonpos.2 (add_nonneg (div_nonneg (ms_nn fun t => mul_nonneg_of_nonpos_of_nonpos (by simp) (K_bd (q z b) pos t 0).1.2) pos) (mul_nonneg pos χ₀_pos.le))
lemma χ₀_max (p : 0 ≤ Λ) (h) : χ₀ Λ h ≤ χ₀ Λ 0 := by
  rcases le_total 0 h with k | k; /-> k : 0 ≤ h -/ exact χ₀_anti p le_rfl k
  --> k : h ≤ 0
  simpa [χ₀, imp_neg] using χ₀_anti p le_rfl (neg_nonneg.2 k)
lemma χ₀_bar (p : 0 ≤ Λ) (p' : 0 ≤ Λ') (k : χ₀ Λ' 0 ≤ x) (h) : (1 - ov Λ Λ' * x) * χ₀ Λ h ≤ x := by
  rcases le_total (1 - ov Λ Λ' * x) 0 with a | a; grw [a, zero_mul, ← k]; /-> a : 1 - ov Λ Λ' * x ≤ 0  ⊢ 0 ≤ χ₀ Λ' 0 -/ iterate 2 exact χ₀_pos.le
  --> a : 0 ≤ 1 - ov Λ Λ' * x
  grw [χ₀_max p h]
  --> ⊢ (1 - ov Λ Λ' * x) * χ₀ Λ 0 ≤ x
  refine le_of_tendsto (f := fun h => _ * χ₀ Λ h) (x := 𝓝[>] 0) (Continuous.continuousWithinAt (by fun_prop)) (eventually_nhdsWithin_of_forall fun h (q : 0 < h) => ?_)
  --> q : 0 < h  ⊢ (1 - ov Λ Λ' * x) * χ₀ Λ h ≤ x
  have m0 := mg_nn p q.le; have w0 := @ov_nn _ Λ Λ'
  --> m0 : 0 ≤ mg Λ h;  w0 : 0 ≤ ov Λ Λ'
  have b := (mg_bar p p' q.le le_rfl).trans (mg_tan p' le_rfl pos); have c := mg_tan p q.le le_rfl
  --> b : mg Λ h ≤ mg Λ' 0 + χ₀ Λ' 0 * (h + ov Λ Λ' * mg Λ h - 0);  c : mg Λ 0 ≤ mg Λ h + χ₀ Λ h * (0 - h)
  rw [mg_zero] at b c; grw [sub_zero, k] at b
  --> b : mg Λ h ≤ 0 + x * (h + ov Λ Λ' * mg Λ h);  c : 0 ≤ mg Λ h + χ₀ Λ h * (0 - h)
  exact le_of_mul_le_mul_right (by linear_combination b + (1 - ov Λ Λ' * x) * c) q
structure Pa where
  Λ : T → ℝ
  a : ℝ
namespace Pa
variable (p : Pa) (t r : T) (H : ℝ)
def θ := p.a - ms p.Λ
lemma exh : ∃ m, m = mg p.Λ (H + p.θ * m) :=
  intermediate_value_univ₂ (a := -1) (b := 1) continuous_id (by fun_prop) (abs_le.1 mg_bd).1 (abs_le.1 mg_bd).2
def hs := H + p.θ * (p.exh H).choose
def m := mg p.Λ (p.hs H)
def C := Cv p.Λ (p.hs H) t
def y := χ₀ p.Λ (p.hs H)
def i := (1 - p.θ * p.y H)⁻¹
def χ := p.y H * p.i H
def e := e0 p.Λ (p.hs H) - p.θ * p.m H ^ 2 / 2
def K := K1 p.Λ (p.hs H) t * p.i H
def N := K2 p.Λ (p.hs H) t r + K1 p.Λ (p.hs H) r * (p.θ * p.K t H)
def K' := p.i H ^ 2 * ms (p.N · t H) - 2 * p.χ H ^ 2
def χ' := p.i H ^ 2 * ms (p.K · H)
lemma hs_eq : p.hs H = H + p.θ * p.m H := congrArg (H + p.θ * ·) (p.exh H).choose_spec
lemma N_symm : p.N t r H = p.N r t H := by simp only [N, K, K2_symm t]; /-> ⊢ K2 p.Λ (p.hs H) r t + K1 p.Λ (p.hs H) r * (p.θ * (K1 p.Λ (p.hs H) t * p.i H)) = K2 p.Λ (p.hs H) r t + K1 p.Λ (p.hs H) t * (p.θ * (K1 p.Λ (p.hs H) r * p.i H)) -/ ring
def Rg := 0 ≤ p.Λ ∧ p.a ≤ 1 - 1e-9
end Pa
/-- Pairing in time. -/
def ip (δ : T → ℝ) (F : T → ℝ → ℝ) (H : ℝ) := ms fun t => δ t * F t H
namespace Pa.Rg
variable {p p' : Pa} {H H' a' : ℝ} (R : p.Rg)
include R
lemma j (h) : 1e-9 ≤ 1 - p.θ * χ₀ p.Λ h := by
  have a := χ₀_bar R.1 le_rfl χ₀_free h; have b := @χ₀_pos _ p.Λ h
  --> a : (1 - ov p.Λ 0 * 1) * χ₀ p.Λ h ≤ 1;  b : 0 < χ₀ p.Λ h
  simp [ov, show ∀ t, 0 ≤ p.Λ t from R.1] at a; have := mul_nonneg (ms_nn R.1) b.le
  --> a : (1 - ms fun t => p.Λ t) * χ₀ p.Λ h ≤ 1;  this : 0 ≤ ms p.Λ * χ₀ p.Λ h
  grw [θ, R.2]; /-> ⊢ 1e-9 ≤ 1 - (1 - 1e-9 - ms p.Λ) * χ₀ p.Λ h -/ linarith
lemma jp (h) : 0 < 1 - p.θ * χ₀ p.Λ h := lt_of_lt_of_le pos (R.j h)
lemma i0 (H) : 0 < p.i H := inv_pos.2 (R.jp _)
lemma i1 (H) : p.i H * (1 - p.θ * p.y H) = 1 := inv_mul_cancel₀ (R.jp _).ne'
lemma χ0 (H) : 0 < p.χ H := mul_pos χ₀_pos (R.i0 H)
lemma sub (H x) : ∃ j > 0, x - mg p.Λ (H + p.θ * x) = j * (x - p.m H) :=
  let ⟨z, _, e⟩ := mvt_ex (p.hs H) (H + p.θ * x) fun z _ => mg_hd p.Λ z
  ⟨_, R.jp z, by rw [← m, hs_eq] at e; /-> e : mg p.Λ (H + p.θ * x) - p.m H = χ₀ p.Λ z * (H + p.θ * x - (H + p.θ * p.m H))  ⊢ x - mg p.Λ (H + p.θ * x) = (1 - p.θ * χ₀ p.Λ z) * (x - p.m H) -/ linarith⟩
lemma uniq (e : x = mg p.Λ (H + p.θ * x)) : p.m H = x := by obtain ⟨j, a, b⟩ := R.sub H x; /-> j : ℝ;  a : j > 0;  b : x - mg p.Λ (H + p.θ * x) = j * (x - p.m H) -/ nlinarith
lemma surj (h) : ∃ H, p.hs H = h := ⟨h - p.θ * mg p.Λ h, by rw [hs_eq, R.uniq (x := mg p.Λ h)] <;> simp⟩
lemma neg (H) : p.m (-H) = -p.m H ∧ p.e (-H) = p.e H ∧ ∀ t, p.C t (-H) = p.C t H := by
  have : p.hs (-H) = -p.hs H := by
    rw [hs_eq, hs_eq, R.uniq (x := -p.m H)]; ring; rw [mul_neg, ← neg_add, ← hs_eq]; /-> ⊢ -p.m H = mg p.Λ (-p.hs H) -/ simp [m, imp_neg]
  simp [m, e, C, this, imp_neg]
lemma m0 : p.m 0 = 0 := R.uniq (by simp)
lemma cont {X : Type} {l : Filter X} {q : X → Pa} {g : X → ℝ} (a : Tendsto (q · |>.Λ) l (𝓝 p.Λ)) (b : Tendsto (q · |>.a) l (𝓝 p.a)) (c : Tendsto g l (𝓝 H)) :
    Tendsto (fun x => (q x).hs (g x)) l (𝓝 (p.hs H)) := (tendsto_iff_ultrafilter ..).2 fun U u => by
  --> ⊢ Tendsto (fun x => (q x).hs (g x)) (↑U) (𝓝 (p.hs H))
  obtain ⟨x, k⟩ := ulim U (fun x => (q x).m (g x)) ⟨_, fun _ => mg_bd⟩
  --> x : ℝ;  k : Tendsto (fun x => (q x).m (g x)) (↑U) (𝓝 x)
  have := ((c.mono_left u).add (((b.sub (((ms_cont continuous_id).tendsto _).comp a)).mono_left u).mul k)).congr fun _ => (hs_eq ..).symm
  --> this : Tendsto (fun x => (q x).hs (g x)) (↑U) (𝓝 (H + (p.a - ms (id p.Λ)) * x))
  rwa [hs_eq, R.uniq (tendsto_nhds_unique k (((mg_cont continuous_fst continuous_snd).tendsto _).comp ((a.mono_left u).prodMk_nhds this) :))]
end Pa.Rg
open Pa
structure Vel (q : ℝ → Pa) (g : ℝ → ℝ) (δ : T → ℝ) (a' H' x : ℝ) : Prop where
  R : (q x).Rg
  Λ t : HD (q · |>.Λ t) (δ t) x
  a : HD (q · |>.a) a' x
  g : HD g H' x
namespace Vel
variable {q : ℝ → Pa} {a' H' : ℝ} (v : Vel q g δ a' H' x)
include v
lemma θ : HD (q · |>.θ) (a' - ms δ) x := v.a.sub (ms_hd v.Λ)
lemma dir : Dir (q · |>.Λ) (fun x => (q x).hs (g x)) δ ((H' + a' * (q x).m (g x) + (q x).θ * (ms (fun t => δ t * K1 (q x).Λ ((q x).hs (g x)) t) / 2)) * (q x).i (g x)) x := by
  have a := tendsto_pi_nhds.2 fun t => (v.Λ t).continuousAt.tendsto
  --> a : Tendsto (fun i => (q i).Λ) (𝓝 x) (𝓝 (q x).Λ)
  have c := v.R.cont a v.a.continuousAt v.g.continuousAt
  --> c : Tendsto (fun x => (q x).hs (g x)) (𝓝 x) (𝓝 ((q x).hs (g x)))
  choose z i e using fun y => mvt_ex ((q x).hs (g x)) ((q y).hs (g y)) fun z _ => mg_hd (q y).Λ z
  --> z : ℝ → ℝ;  i : ∀ (y : ℝ), z y ∈ Set.uIcc ((q x).hs (g x)) ((q y).hs (g y))
  --> e : ∀ (y : ℝ), mg (q y).Λ ((q y).hs (g y)) - mg (q y).Λ ((q x).hs (g x)) = χ₀ (q y).Λ (z y) * ((q y).hs (g y) - (q x).hs (g x))
  have z := Tendsto.squeeze (by simpa using tendsto_const_nhds (x := (q x).hs (g x)) |>.min c) (by simpa using tendsto_const_nhds (x := (q x).hs (g x)) |>.max c) (i · |>.1) (i · |>.2)
  --> i : ∀ (y : ℝ), z✝ y ∈ Set.uIcc ((q x).hs (g x)) ((q y).hs (g y))
  --> e : ∀ (y : ℝ), … = χ₀ (q y).Λ (z✝ y) * ((q y).hs (g y) - (q x).hs (g x))
  --> z : Tendsto z✝ (𝓝 x) (𝓝 ((q x).hs (g x)))
  have j := (v.θ.continuousAt.tendsto.mul (((χ₀_cont continuous_fst continuous_snd).tendsto _).comp (a.prodMk_nhds z))).const_sub 1 |>.mono_left (nhdsWithin_le_nhds (s := {x}ᶜ))
  --> j : Tendsto (fun x => 1 - (q x).θ * ((fun x => χ₀ x.1 x.2) ∘ fun c => ((q c).Λ, z✝ c)) x) (𝓝[≠] x) (𝓝 (1 - (q x).θ * χ₀ ((q x).Λ, (q x).hs (g x)).1 ((q x).Λ, (q x).hs (g x)).2))
  have G := v.g.fun_add (v.θ.fun_mul (Dir.m (g := fun _ => (q x).hs (g x)) ⟨v.Λ, (hasDerivAt_const ..).cg (sub_self _).symm⟩))
  --> G : HD (fun i => g i + (q i).θ * mg (q i).Λ ((q x).hs (g x))) (H' + ((a' - ms δ) * mg (q x).Λ ((q x).hs (g x)) + (q x).θ * ((ms fun t => δ t * K1 (q x).Λ ((q x).hs (g x)) t) / 2 + ms δ * mg (q x).Λ ((fun x_1 => (q x).hs (g x)) x) * χ₀ (q x).Λ ((q x).hs (g x))))) x
  refine ⟨v.Λ, .cg (hasDerivAt_iff_tendsto_slope.2 ((G.tendsto_slope.div j (v.R.jp _).ne').congr' ((j.eventually_ne (v.R.jp _).ne').mono fun y n => ?_))) ?_⟩
  --> y : ℝ;  n : 1 - (q y).θ * ((fun x => χ₀ x.1 x.2) ∘ fun c => ((q c).Λ, z✝ c)) y ≠ 0
  --> ⊢ (slope (fun i => g i + (q i).θ * mg (q i).Λ ((q x).hs (g x))) x / fun x => 1 - (q x).θ * ((fun x => χ₀ x.1 x.2) ∘ fun c => ((q c).Λ, z✝ c)) x) y = slope (fun x => (q x).hs (g x)) x y
  · refine (div_eq_iff n).2 ?_; have a := (q x).hs_eq (g x); have b := (q y).hs_eq (g y)
    --> a : (q x).hs (g x) = g x + (q x).θ * (q x).m (g x)
    --> b : (q y).hs (g y) = g y + (q y).θ * (q y).m (g y)
    --> ⊢ slope … x y = slope (fun x => (q x).hs (g x)) x y * (1 - (q y).θ * … y)
    simp only [slope_def_field, Function.comp, m] at a b ⊢; /-> a : (q x).hs (g x) = g x + (q x).θ * mg (q x).Λ ((q x).hs (g x));  b : (q y).hs (g y) = g y + (q y).θ * mg (q y).Λ ((q y).hs (g y))  ⊢ (g y + (q y).θ * mg (q y).Λ ((q x).hs (g x)) - (g x + (q x).θ * mg (q x).Λ ((q x).hs (g x)))) / (y - x) = ((q y).hs (g y) - (q x).hs (g x)) / (y - x) * (1 - (q y).θ * χ₀ (q y).Λ (z✝ y)) -/ linear_combination (a - b - (q y).θ * e y) / (y - x)
  --> ⊢ (H' + ((a' - ms δ) * mg (q x).Λ ((q x).hs (g x)) + (q x).θ * (… / 2 + ms δ * mg (q x).Λ ((fun x_1 => (q x).hs (g x)) x) * χ₀ (q x).Λ ((q x).hs (g x))))) / (1 - (q x).θ * χ₀ ((q x).Λ, (q x).hs (g x)).1 ((q x).Λ, (q x).hs (g x)).2) = (H' + a' * (q x).m (g x) + (q x).θ * ((ms fun t => δ t * K1 (q x).Λ ((q x).hs (g x)) t) / 2)) * (q x).i (g x) - ms δ * mg ((fun x => (q x).Λ) x) ((fun x => (q x).hs (g x)) x)
  have := v.R.jp ((q x).hs (g x)); simp only [Pa.i, m, y]; field_simp; /-> this : 0 < 1 - (q x).θ * χ₀ (q x).Λ ((q x).hs (g x))  ⊢ H' * 2 + (… * 2 + (q x).θ * (… + ms δ * mg (q x).Λ ((q x).hs (g x)) * 2 * χ₀ (q x).Λ ((q x).hs (g x)))) = (2 * (H' + a' * mg (q x).Λ ((q x).hs (g x))) + (q x).θ * ms …) - ms δ * mg (q x).Λ ((q x).hs (g x)) * 2 * (1 - (q x).θ * χ₀ (q x).Λ ((q x).hs (g x))) -/ ring
lemma m : HD (fun x => (q x).m (g x)) (ip δ (q x).K (g x) / 2 + (H' + a' * (q x).m (g x)) * (q x).χ (g x)) x :=
  v.dir.m.cg (by have := v.R.i1 (g x); simp only [ip, K, ← mul_assoc, ms_mulc, χ, y] at *; grobner)
lemma C (t) : HD (fun x => (q x).C t (g x)) (ip δ ((q x).N t) (g x) / 2 + (H' + a' * (q x).m (g x)) * (q x).K t (g x)) x :=
  (v.dir.C t).cg (by simp [ip, N, K, mul_add, ← mul_assoc]; ring)
lemma e : HD (fun x => (q x).e (g x)) (ip δ (q x).C (g x) / 2 + H' * (q x).m (g x) + a' * (q x).m (g x) ^ 2 / 2) x :=
  .cg (by unfold Pa.e; hd [v.dir.e, v.θ, v.m]) (by have := v.R.i1 (g x); simp [ip, K, ← mul_assoc, χ, Pa.C, Pa.m]; /-> this : (q x).i (g x) * (1 - (q x).θ * (q x).y (g x)) = 1  ⊢ (long) -/ grobner)
lemma y : HD (fun x => (q x).y (g x)) (ms (fun t => δ t * ms ((q x).N · t (g x))) / 2 + (H' + a' * (q x).m (g x)) * ms ((q x).K · (g x))) x :=
  (ms_hd v.C).cg (by simp [ip]; rw [ms_comm]; /-> ⊢ (ms fun r => ms fun x_1 => δ r * (q x).N x_1 r (g x)) = ms fun t => δ t * ms fun x_1 => (q x).N x_1 t (g x) -/ simp)
lemma χ : HD (fun x => (q x).χ (g x)) (ip δ (q x).K' (g x) / 2 + (H' + a' * (q x).m (g x)) * (q x).χ' (g x) + a' * (q x).χ (g x) ^ 2) x :=
  (v.y.mul (((v.θ.mul v.y).const_sub 1).inv (v.R.jp _).ne')).cg (by
    have := v.R.i1 (g x); simp [ip, K', mul_sub, mul_left_comm (δ _), χ', Pa.χ, div_eq_mul_inv _ (_ ^ 2), ← inv_pow, ← i.eq_1]; grobner)
end Vel
namespace Pa.Rg
variable {p p' : Pa} {H H' : ℝ} (R : p.Rg)
include R
lemma vel (H) : Vel (fun _ => p) (·) 0 0 1 H := ⟨R, fun _ => hasDerivAt_const .., hasDerivAt_const .., hasDerivAt_id' H⟩
lemma de (H) : HD p.e (p.m H) H := (R.vel H).e.cg (by simp [ip])
lemma dm (H) : HD p.m (p.χ H) H := (R.vel H).m.cg (by simp [ip])
lemma dχ (H) : HD p.χ (p.χ' H) H := (R.vel H).χ.cg (by simp [ip])
lemma dy (H) : HD p.y (ms (p.K · H)) H := (R.vel H).y.cg (by simp)
lemma dC (t H) : HD (p.C t) (p.K t H) H := ((R.vel H).C t).cg (by simp [ip])
lemma dh (H) : HD p.hs (p.i H) H := (R.vel H).dir.2.cg (by simp)
lemma i_eq : p.i = fun H => 1 + p.θ * p.χ H := funext fun H => by unfold χ; /-> ⊢ p.i H = 1 + p.θ * (p.y H * p.i H) -/ linarith [R.i1 H]
lemma dK (t H) : HD (p.K t) (p.K' t H) H := (((K1_hd p.Λ t _).comp H (R.dh H)).mul (d := p.i) (R.i_eq ▸ ((R.dχ H).const_mul p.θ).const_add 1)).cg
  (by simp only [K', N_symm _ _ t]; simp [N, K, χ', χ, y]; /-> ⊢ (ms (K2 p.Λ (p.hs H) t) - 2 * χ₀ p.Λ (p.hs H) ^ 2) * p.i H * p.i H + K1 p.Λ (p.hs H) t * (p.θ * (p.i H ^ 2 * (ms (K1 p.Λ (p.hs H)) * p.i H))) = p.i H ^ 2 * (ms (K2 p.Λ (p.hs H) t) + ms (K1 p.Λ (p.hs H)) * (p.θ * (K1 p.Λ (p.hs H) t * p.i H))) - 2 * (χ₀ p.Λ (p.hs H) * p.i H) ^ 2 -/ ring)
lemma h0 (k : 0 ≤ H) : 0 ≤ p.hs H := le_trans (by simp [hs_eq, R.m0]) (monotone_of_hasDerivAt_nonneg R.dh (R.i0 · |>.le) k)
lemma mnn (k : 0 ≤ H) : 0 ≤ p.m H := mg_nn R.1 (R.h0 k)
lemma mm : StrictMono p.m := strictMono_of_hasDerivAt_pos R.dm R.χ0
lemma C0 (t H) : 0 ≤ p.C t H := by
  rcases le_total 0 H with k | k; swap; rw [← (R.neg H).2.2]
  --> k : H ≤ 0  ⊢ 0 ≤ p.C t (-H)
  all_goals exact Cv_nn R.1 (R.h0 lin) t
lemma K0 (k : 0 ≤ H) (t) : p.K t H ≤ 0 := mul_nonpos_of_nonpos_of_nonneg (K_bd R.1 (R.h0 k) t 0).1.2 (R.i0 H).le
lemma Klo (k : 0 ≤ H) (t) : -2 * p.m H * p.χ H ≤ p.K t H := (mul_assoc ..).ge.trans (mul_le_mul_of_nonneg_right (K_bd R.1 (R.h0 k) t 0).1.1 (R.i0 H).le)
lemma y'0 (k : 0 ≤ H) : ms (p.K · H) ≤ 0 := (ms_mono (R.K0 k)).trans ms_zero.le
lemma χ'0 (k : 0 ≤ H) : p.χ' H ≤ 0 := mul_nonpos_of_nonneg_of_nonpos pos (R.y'0 k)
lemma χa (k : 0 ≤ H) (l : H ≤ H') : p.χ H' ≤ p.χ H := by simpa using mvt_le l fun z a _ => ⟨_, R.dχ z, R.χ'0 lin⟩
lemma m_tan (k : 0 ≤ H) (l : 0 ≤ H') : p.m H' ≤ p.m H + p.χ H * (H' - H) := tan_le _ _ R.dm fun _ a _ _ => R.χa (by grind)
lemma cmp (R' : p'.Rg) (k : 0 ≤ H) (x0 : 0 ≤ x) (l : p'.a - p.a + ov p.Λ p'.Λ ≤ x) : p'.m H ≤ p.m H + x * p.χ H * p'.m H := by
  have m0 := R'.mnn k
  --> m0 : 0 ≤ p'.m H
  have : ms (fun t => max (p'.Λ t - p.Λ t) 0 + p.Λ t) ≤ ms fun t => max (p.Λ t - p'.Λ t) 0 + p'.Λ t := ms_mono (by grind)
  simp only [ms_add, ← ov.eq_1] at this
  --> this : ov p'.Λ p.Λ + ms p.Λ ≤ ov p.Λ p'.Λ + ms p'.Λ
  have : p'.m H ≤ _ := mg_bar (h' := H + x * p'.m H + p.θ * p'.m H) R'.1 R.1 (R'.h0 k) (by rw [← m, hs_eq, θ, θ]; /-> ⊢ H + (p'.a - ms p'.Λ) * p'.m H + ov p'.Λ p.Λ * p'.m H ≤ H + x * p'.m H + (p.a - ms p.Λ) * p'.m H -/ linear_combination p'.m H * (l + this))
  --> this : p'.m H ≤ mg p.Λ (H + x * p'.m H + p.θ * p'.m H)
  obtain ⟨j, a, b⟩ := R.sub (H + x * p'.m H) (p'.m H)
  --> j : ℝ;  a : j > 0
  --> b : p'.m H - mg p.Λ (H + x * p'.m H + p.θ * p'.m H) = j * (p'.m H - p.m (H + x * p'.m H))
  exact le_trans (by nlinarith) ((R.m_tan (H' := H + x * p'.m H) k pos).trans lin)
lemma e_tan (p' : Pa) (H H') : p'.e H' + (H - H') * p'.m H' + (p.a - p'.a) * p'.m H' ^ 2 / 2 + ip (p.Λ - p'.Λ) p'.C H' / 2 ≤ p.e H := by
  obtain ⟨h, k⟩ : ∃ h, e0 p.Λ h - (h - H) * p'.m H' + p.θ * p'.m H' ^ 2 / 2 ≤ p.e H := by
    rcases le_total p.θ 0 with t | t
    --> t : p.θ ≤ 0
    · exact ⟨p.hs H, by unfold e; /-> ⊢ e0 p.Λ (p.hs H) - (p.hs H - H) * p'.m H' + p.θ * p'.m H' ^ 2 / 2 ≤ e0 p.Λ (p.hs H) - p.θ * p.m H ^ 2 / 2 -/ linear_combination (p.m H - p'.m H') ^ 2 / 2 * t - p'.m H' * p.hs_eq H⟩
    --> t : 0 ≤ p.θ
    have d x := (hasDerivAt_const_mul (x := x) p.θ).const_add H
    --> d : ∀ (x : ℝ), HD (fun x => H + p.θ * x) p.θ x
    have := tan_le (f' := fun x => p.θ * (mg p.Λ (H + p.θ * x) - x)) (p.m H) (p'.m H') (fun x => (((dirh p.Λ _).e.comp x (d x)).sub ((hasDerivAt_pow 2 x).const_mul (p.θ / 2))).cg (by simp; /-> x : ℝ  ⊢ mg p.Λ (H + p.θ * x) * p.θ - p.θ / 2 * (2 * x) = p.θ * (mg p.Λ (H + p.θ * x) - x) -/ ring))
      ((antitone_of_hasDerivAt_nonpos (fun x => (((mg_hd p.Λ _).comp x (d x)).sub (hasDerivAt_id x)).const_mul p.θ) fun x =>
        mul_nonpos_of_nonneg_of_nonpos t (by linarith [R.jp (H + p.θ * x)])).antitoneOn _)
    --> this : (((fun x => e0 p.Λ x) ∘ fun x => H + p.θ * x) - fun y => p.θ / 2 * y ^ 2) (p'.m H') ≤ (((fun x => e0 p.Λ x) ∘ fun x => H + p.θ * x) - fun y => p.θ / 2 * y ^ 2) (p.m H) + p.θ * (mg p.Λ (H + p.θ * p.m H) - p.m H) * (p'.m H' - p.m H)
    simp [← hs_eq, ← m.eq_1] at this; /-> this : e0 p.Λ (H + p.θ * p'.m H') ≤ e0 p.Λ (p.hs H) - p.θ / 2 * p.m H ^ 2 + p.θ / 2 * p'.m H' ^ 2 -/ exact ⟨H + p.θ * p'.m H', by unfold e; /-> ⊢ e0 p.Λ (H + p.θ * p'.m H') - (H + p.θ * p'.m H' - H) * p'.m H' + p.θ * p'.m H' ^ 2 / 2 ≤ e0 p.Λ (p.hs H) - p.θ * p.m H ^ 2 / 2 -/ linarith⟩
  have := (unif _).lme_tan (en p'.Λ (p'.hs H')) (en p.Λ h); have b := hβ
  --> this : ((unif P).lme (en p'.Λ (p'.hs H')) + ↑((unif P).tilt (en p'.Λ (p'.hs H'))) fun x => en p.Λ h x - en p'.Λ (p'.hs H') x) ≤ (unif P).lme (en p.Λ h)
  --> b : 0 < β
  simp only [← imp.eq_1, Pr.sub, imp_en] at this
  --> this : (unif P).lme (en p'.Λ (p'.hs H')) + (↑(imp p'.Λ (p'.hs H')) en0 + β * ((ms fun t => p.Λ t * Cv p'.Λ (p'.hs H') t) / 2 + ms p.Λ * mg p'.Λ (p'.hs H') ^ 2 / 2 + h * mg p'.Λ (p'.hs H')) - (↑(imp p'.Λ (p'.hs H')) en0 + β * ((ms fun t => p'.Λ t * Cv p'.Λ (p'.hs H') t) / 2 + ms p'.Λ * mg p'.Λ (p'.hs H') ^ 2 / 2 + p'.hs H' * mg p'.Λ (p'.hs H')))) ≤ (unif P).lme (en p.Λ h)
  grw [← k]; simp only [e, e0, θ, ip, m, C, Pi.sub_apply, sub_mul, ms_sub]; linear_combination (norm := skip) this / β + mg p'.Λ (p'.hs H') * p'.hs_eq H'
  apply le_of_eq; simp only [θ, m]; field_simp; ring
end Pa.Rg
end Q
end
end

section -- Q.Ex
noncomputable section
open Finset Real Filter Topology
set_option autoImplicit false
set_option maxHeartbeats 400000
namespace Q
open MeasureTheory
variable {X Y : Type} {l : Filter X} {F G : X → ℝ → ℝ} {f g f' g' φ φ' : ℝ → ℝ} {a b c s : ℝ}
/-- Measurable and of polynomial growth on the half line, uniformly along `l`. -/
def Tm (l : Filter X) (F : X → ℝ → ℝ) := ∃ k : ℕ, ∀ᶠ x in l, Measurable (F x) ∧ ∀ H ≥ 0, |F x H| ≤ (2 + H) ^ k
abbrev T1 (f : ℝ → ℝ) := Tm (pure ()) fun _ => f
namespace Tm
lemma of (C : ℝ) (k : ℕ) (h : ∀ᶠ x in l, Measurable (F x) ∧ ∀ H ≥ 0, |F x H| ≤ C * (2 + H) ^ k) : Tm l F :=
  let ⟨j, e⟩ := pow_unbounded_of_one_lt C one_lt_two
  ⟨j + k, h.mono fun _ h => ⟨h.1, fun H p => by grw [h.2 H p, e, pow_add]; gcongr; /-> ⊢ 2 ≤ 2 + H -/ linarith⟩⟩
lemma const : Tm l fun _ _ => c := of |c| 0 (by simp)
lemma id : Tm l fun _ H => H := ⟨1, .of_forall fun _ => ⟨measurable_id, by grind⟩⟩
lemma mul : Tm l F → Tm l G → Tm l fun x H => F x H * G x H
  | ⟨j, a⟩, ⟨k, b⟩ => ⟨j + k, (a.and b).mono fun _ ⟨a, b⟩ => ⟨a.1.mul b.1, fun H p => pow_add (2 + H) j k ▸ amul (a.2 H p) (b.2 H p)⟩⟩
lemma add : Tm l F → Tm l G → Tm l fun x H => F x H + G x H
  | ⟨j, a⟩, ⟨k, b⟩ => of 2 (j + k) ((a.and b).mono fun _ ⟨a, b⟩ => ⟨a.1.add b.1, fun H p => (aadd (a.2 H p) (b.2 H p)).trans (by rw [two_mul]; /-> ⊢ (2 + H) ^ j + (2 + H) ^ k ≤ (2 + H) ^ (j + k) + (2 + H) ^ (j + k) -/ gcongr <;> linarith)⟩)
lemma neg (h : Tm l F) : Tm l fun x H => -F x H := by simpa using h.mul (const (c := -1))
lemma sub (h : Tm l F) (k : Tm l G) : Tm l fun x H => F x H - G x H := h.add k.neg
lemma div (h : Tm l F) : Tm l fun x H => F x H / c := h.mul const
lemma pow {n : ℕ} (h : Tm l F) : Tm l fun x H => F x H ^ n := n.rec const fun _ k => k.mul h
lemma ab (h : Tm l F) : Tm l fun x H => |F x H| := h.imp fun _ h => h.mono fun _ h => ⟨h.1.abs, by simpa using h.2⟩
lemma mx (h : Tm l F) (k : Tm l G) : Tm l fun x H => max (F x H) (G x H) := by convert ((h.add k).add (h.sub k).ab).div (c := 2); /-> x✝¹ : X;  x✝ : ℝ  ⊢ max (F x✝¹ x✝) (G x✝¹ x✝) = (F x✝¹ x✝ + G x✝¹ x✝ + |F x✝¹ x✝ - G x✝¹ x✝|) / 2 -/ grind
lemma sum {s : Finset Y} {F : Y → X → ℝ → ℝ} (h : ∀ i, Tm l (F i)) : Tm l fun x H => ∑ i ∈ s, F i x H := by
  induction' s using Finset.cons_induction with i s _ k; exact const; /-> i : Y;  h✝ : i ∉ s;  k : Tm l fun x H => ∑ i ∈ s, F i x H  ⊢ Tm l fun x H => ∑ i ∈ cons i s h✝, F i x H -/ simpa using (h i).add k
lemma ms' [Ch] {F : T → X → ℝ → ℝ} (h : ∀ i, Tm l (F i)) : Tm l fun x H => ms (F · x H) := const.mul (sum h).div
lemma ip' [Ch] {δ} {F : T → X → ℝ → ℝ} (h : ∀ i, Tm l (F i)) : Tm l fun x H => ip δ (F · x) H := ms' fun i => const.mul (h i)
lemma comp {u : Filter Y} {φ : Y → X} (h : Tm l F) (k : Tendsto φ u l) : Tm u fun y => F (φ y) := h.imp fun _ => k.eventually
lemma up (h : T1 f) : Tm l fun _ => f := h.comp tendsto_const_pure
lemma pt {S x} (h : Tm (𝓟 S) F) (k : x ∈ S) : T1 (F x) := h.imp fun _ h => h k
lemma cont (h : ContinuousOn f (.Icc a b)) : Tm (𝓟 (.Icc a b)) fun x _ => f x :=
  let ⟨C, h⟩ := isCompact_Icc.exists_bound_of_continuousOn h; of C 0 (by simp at h ⊢; /-> h : ∀ (x : ℝ), a ≤ x → x ≤ b → |f x| ≤ C  ⊢ ∀ (x : ℝ), a ≤ x → x ≤ b → ∀ (H : ℝ), 0 ≤ H → |f x| ≤ C -/ grind)
end Tm
syntax "tm1" : tactic
macro_rules | `(tactic| tm1) => `(tactic| exact Tm.up (by assumption))
macro "tm" "[" t:term,* "]" : tactic => `(tactic| repeat' ((try intros); (try beta_reduce); with_reducible first
  | exact Tm.const | assumption | exact Tm.id
  | apply Tm.mul | apply Tm.add | apply Tm.sub | apply Tm.div | apply Tm.pow | apply Tm.neg | apply Tm.ab | apply Tm.mx | apply Tm.sum | apply Tm.ms' | apply Tm.ip' $[| apply $t]* | tm1))
macro "tme" : term => `(by tm [])
lemma exII : ∃ I : (ℝ → ℝ) →ₗ[ℝ] ℝ, ∀ f, IntegrableOn f (.Ioi 0) → I f = ∫ H in .Ioi 0, f H :=
  let p : Submodule ℝ (ℝ → ℝ) := ⟨⟨⟨{f | IntegrableOn f (.Ioi 0) volume}, fun h => Integrable.add h⟩, integrableOn_zero⟩, fun c _ => Integrable.smul c⟩
  (LinearMap.exists_extend (p := p) (V' := ℝ) ⟨⟨fun f => ∫ H in .Ioi 0, f.1 H, fun f g => integral_add f.2 g.2⟩, fun c f => integral_smul c f.1⟩).elim fun I e => ⟨I, fun f h => by exact LinearMap.congr_fun e ⟨f, h⟩⟩
def II := exII.choose
def Dom (l : Filter X) (F : X → ℝ → ℝ) := ∃ C, ∀ᶠ x in l, Measurable (F x) ∧ ∀ H ≥ 0, |F x H| ≤ C * exp (-1 / 2 * H)
lemma aeI {p : ℝ → Prop} (h : ∀ H ≥ 0, p H) : ∀ᵐ H ∂volume.restrict (.Ioi 0), p H := ae_restrict_of_forall_mem measurableSet_Ioi fun H k => h H (le_of_lt k)
lemma intI (C : ℝ) : IntegrableOn (fun H => C * exp (-1 / 2 * H)) (.Ioi 0) := (neg_div 2 (1 : ℝ) ▸ exp_neg_integrableOn_Ioi 0 one_half_pos :).const_mul C
lemma Dom.int : Dom l F → ∀ᶠ x in l, IntegrableOn (F x) (.Ioi 0)
  | ⟨C, h⟩ => h.mono fun _ h => (intI C).mono' h.1.aestronglyMeasurable (aeI h.2)
lemma Dom.lim [l.IsCountablyGenerated] (h : Dom l F) (i : IntegrableOn f (.Ioi 0)) (k : ∀ H ≥ 0, Tendsto (F · H) l (𝓝 (f H))) : Tendsto (fun x => II (F x)) l (𝓝 (II f)) := by
  have ⟨C, b⟩ := h; rw [II, exII.choose_spec f i]
  --> C : ℝ;  b : ∀ᶠ (x : X) in l, Measurable (F x) ∧ ∀ H ≥ 0, |F x H| ≤ C * rexp (-1 / 2 * H)
  --> ⊢ Tendsto (fun x => exII.choose (F x)) l (𝓝 (∫ (H : ℝ) in Set.Ioi 0, f H))
  exact (tendsto_integral_filter_of_dominated_convergence _ (b.mono fun _ h => h.1.aestronglyMeasurable) (b.mono fun _ h => aeI h.2) (intI C) (aeI k)).congr'
    (h.int.mono fun _ h => (exII.choose_spec _ h).symm)
lemma Dom.dv {F G : ℝ → ℝ → ℝ} (h : Dom (𝓟 (.Icc a b)) F) (k : Dom (𝓟 (.Icc a b)) G) (d : ∀ x ∈ Set.Icc a b, ∀ H ≥ 0, HD (F · H) (G x H) x) (i : s ∈ Set.Icc a b) :
    HasDerivWithinAt (fun x => II (F x)) (II (G s)) (.Icc a b) s := by
  have ⟨C, u⟩ := k; have ⟨_, h⟩ := h
  --> C : ℝ;  u : ∀ᶠ (x : ℝ) in 𝓟 (Set.Icc a b), Measurable (G x) ∧ ∀ H ≥ 0, |G x H| ≤ C * rexp (-1 / 2 * H)
  --> h : ∀ᶠ (x : ℝ) in 𝓟 (Set.Icc a b), Measurable (F x) ∧ ∀ H ≥ 0, |F x H| ≤ w✝ * rexp (-1 / 2 * H)
  refine hasDerivWithinAt_iff_tendsto_slope.2 ((Dom.lim (F := slope F s) ⟨C, eventually_nhdsWithin_of_forall fun x j => ⟨((h j.1).1.sub (h i).1).const_mul _, fun H p => ?_⟩⟩ (k.int i)
    fun H p => hasDerivWithinAt_iff_tendsto_slope.1 (d s i H p).hasDerivWithinAt).congr (by simp [slope]))
  --> x : ℝ;  j : x ∈ Set.Icc a b \ {s};  H : ℝ;  p : H ≥ 0  ⊢ |slope F s x H| ≤ C * rexp (-1 / 2 * H)
  have v := Set.uIcc_subset_Icc i j.1
  --> v : Set.uIcc s x ⊆ Set.Icc a b
  exact (amul (abs_inv _).le (mvt (fun z m => d z (v m) H p) fun z m => (u (v m)).2 H p)).trans (by have := sub_ne_zero.2 j.2; field_simp; /-> this : x - s ≠ 0  ⊢ C ≤ C -/ rfl)
lemma ftc (p : 0 ≤ b) (c : ∀ H ≥ 0, ContinuousAt f H) (d : ∀ᶠ H in cocountable, 0 ≤ H → HD f (f' H) H) (i : IntegrableOn f' (.Ioc 0 b)) : ∫ H in 0..b, f' H = f b - f 0 :=
  integral_eq_of_hasDerivAt_off_countable_of_le f f' p (mem_cocountable.1 d) (fun H k => (c H k.1).continuousWithinAt) (fun H k => not_not.1 k.2 k.1.1.le)
    ((intervalIntegrable_iff_integrableOn_Ioc_of_le p).2 i)
structure Lp (f f' : ℝ → ℝ) : Prop where
  m : Measurable f
  m' : Measurable f'
  c : ∀ H ≥ 0, ContinuousAt f H
  b : ∀ H ≥ 0, |f' H| ≤ 2
  d : ∀ᶠ H in cocountable, 0 ≤ H → HD f (f' H) H
lemma Lp.gr (h : Lp f f') (p : 0 ≤ s) : |f s - f 0| ≤ 2 * s := by
  rw [← ftc p h.c h.d (Measure.integrableOn_of_bounded (by simp) h.m'.aestronglyMeasurable (ae_restrict_of_forall_mem measurableSet_Ioc fun H k => h.b H k.1.le))]
  --> ⊢ |∫ (H : ℝ) in 0..s, f' H| ≤ 2 * s
  exact (intervalIntegral.norm_integral_le_of_norm_le_const (f := f') fun H k => h.b H (by grind [Set.mem_uIoc])).trans (by grind)
lemma Lp.t (h : Lp f f') : T1 f := .of (|f 0| + 2) 1 ⟨h.m, fun H p => by nlinarith [h.gr p, abs_sub_abs_le_abs_sub (f H) (f 0), abs_nonneg (f 0)]⟩
lemma Lp.t' (h : Lp f f') : T1 f' := .of 2 0 ⟨h.m', by simpa using h.b⟩
lemma Tm.me (h : T1 f) : Measurable f := h.choose_spec.1
lemma Lp.of (m : Measurable f) (m' : Measurable f') (d : ∀ H ≥ 0, HD f (f' H) H) (b : ∀ H ≥ 0, |f' H| ≤ 2) : Lp f f' := ⟨m, m', fun H p => (d H p).continuousAt, b, .of_forall d⟩
lemma Lp.cst (c : ℝ) : Lp (fun _ => c) fun _ => 0 := .of (by simp) (by simp) (by hd []) (by simp)
def Jt (f : ℕ → ℝ → ℝ) := ∀ d, T1 (f d) ∧ ∀ H ≥ 0, HD (f d) (f (d + 1) H) H
lemma Jt.t {f d} (h : Jt f) : Tm l fun _ => f d := (h d).1.up
lemma Jt.d {f} (h : Jt f) {d H} (p : 0 ≤ H := by assumption) : HD (f d) (f (d + 1) H) H := (h d).2 H p
macro_rules | `(tactic| tm1) => `(tactic| first | exact Jt.t (by assumption) | exact Tm.up (Lp.t (by assumption)) | exact Tm.up (Lp.t' (by assumption)))
@[ext] structure Env where
  U : ℕ → ℝ → ℝ
  (γ a α : ℝ)
namespace Env
variable (v : Env) (f g φ : ℝ → ℝ)
def Z := II fun H => exp (v.γ * f H - v.U 0 H) * g H
def E := if v.Z f (fun _ => 1) = 0 then g 0 else v.Z f g / v.Z f fun _ => 1
def cov := v.E f (fun H => g H * φ H) - v.E f g * v.E f φ
def Ψ := if v.γ = 0 then v.E f f else log (v.Z f fun _ => 1) / v.γ
structure Ok' (s b : ℝ) : Prop where
  j : Jt v.U
  z : v.U 1 0 = 0
  γ : 0 ≤ v.γ
  s0 : 0 < s
  g : ∀ H ≥ 0, (H - b) / s ≤ v.U 1 H - 2 * v.γ
def Ok := ∃ s b, v.Ok' s b
variable {v f g φ}
@[simp] lemma const : v.E f (fun _ => c) = c := by
  have : v.Z f (fun _ => c) = c * v.Z f fun _ => 1 := (congrArg II (by ext; simp [mul_comm])).trans (II.map_smul ..)
  --> this : (v.Z f fun x => c) = c * v.Z f fun x => 1
  unfold E; /-> ⊢ (if (v.Z f fun x => 1) = 0 then (fun x => c) 0 else (v.Z f fun x => c) / v.Z f fun x => 1) = c -/ grind
@[simp] lemma add : v.E f (fun H => g H + φ H) = v.E f g + v.E f φ := by
  have : v.Z f (fun H => g H + φ H) = v.Z f g + v.Z f φ := (congrArg II (by ext; simp [mul_add])).trans (II.map_add ..)
  unfold E; /-> ⊢ (if (v.Z f fun x => 1) = 0 then (fun H => g H + φ H) 0 else (v.Z f fun H => g H + φ H) / v.Z f fun x => 1) = (if (v.Z f fun x => 1) = 0 then g 0 else v.Z f g / v.Z f fun x => 1) + if (v.Z f fun x => 1) = 0 then φ 0 else v.Z f φ / v.Z f fun x => 1 -/ grind
@[simp] lemma cmul : v.E f (c * g ·) = c * v.E f g := by
  have : v.Z f (c * g ·) = c * v.Z f g := (congrArg II (by ext; simp; ring)).trans (II.map_smul ..)
  unfold E; /-> ⊢ (if (v.Z f fun x => 1) = 0 then (fun x => c * g x) 0 else (v.Z f fun x => c * g x) / v.Z f fun x => 1) = c * if (v.Z f fun x => 1) = 0 then g 0 else v.Z f g / v.Z f fun x => 1 -/ grind
@[simp] lemma cmul' : v.E f (HMul.hMul c) = c * v.E f (·) := cmul
@[simp] lemma cadd' : v.E f (HAdd.hAdd c) = c + v.E f (·) := add.trans (by simp)
@[simp] lemma mulc : v.E f (g · * c) = v.E f g * c := by simp [mul_comm _ c]
@[simp] lemma divc : v.E f (g · / c) = v.E f g / c := mulc
@[simp] lemma neg : v.E f (-g ·) = -v.E f g := by simpa using cmul (c := -1)
@[simp] lemma sub : v.E f (fun H => g H - φ H) = v.E f g - v.E f φ := by simp [sub_eq_add_neg]
@[simp] lemma sum {s : Finset X} : v.E f (∑ i ∈ s, F i ·) = ∑ i ∈ s, v.E f (F i) := by induction s using Finset.cons_induction <;> simp [*]
@[simp] lemma ms' [Ch] {F : T → ℝ → ℝ} : v.E f (fun H => ms (F · H)) = ms fun t => v.E f (F t) := by simp only [ms, Pr.unif_E, cmul, divc, sum]
@[simp] lemma ip' [Ch] {δ F} : v.E f (ip δ F) = ms fun t => δ t * v.E f (F t) := by unfold ip; /-> ⊢ (v.E f fun H => ms fun t => δ t * F t H) = ms fun t => δ t * v.E f (F t) -/ simp
lemma cg (h : ∀ H, g H = φ H := by intro; (try dsimp) <;> ring) : v.E f g = v.E f φ := congrArg _ (funext h)
lemma E0 (h : v.γ = 0) (f g) : v.E f = v.E g := by unfold E Z; /-> ⊢ (fun g => if (II fun H => rexp (v.γ * f H - v.U 0 H) * (fun x => 1) H) = 0 then g 0 else (II fun H => rexp (v.γ * f H - v.U 0 H) * g H) / II fun H => rexp (v.γ * f H - v.U 0 H) * (fun x => 1) H) = fun g_1 => if (II fun H => rexp (v.γ * g H - v.U 0 H) * (fun x => 1) H) = 0 then g_1 0 else (II fun H => rexp (v.γ * g H - v.U 0 H) * g_1 H) / II fun H => rexp (v.γ * g H - v.U 0 H) * (fun x => 1) H -/ simp [h]
lemma Ok.j : v.Ok → Jt v.U | ⟨_, _, h⟩ => h.j
lemma Ok.z : v.Ok → v.U 1 0 = 0 | ⟨_, _, h⟩ => h.z
lemma Ok.γ : v.Ok → 0 ≤ v.γ | ⟨_, _, h⟩ => h.γ
end Env
def Gl (l : Filter X) (v : X → Env) (f : X → ℝ → ℝ) := Tm l (fun x H => (v x).γ * f x H - (v x).U 0 H) ∧ ∃ s b, ∀ᶠ x in l, (v x).Ok' s b ∧ ∃ f', Lp (f x) f'
lemma Gl.dom {v f} : Gl l v f → Tm l F → Dom l fun x H => exp ((v x).γ * f x H - (v x).U 0 H) * F x H
  | ⟨⟨j, w⟩, s, b, o⟩, ⟨k, h⟩ => ⟨exp (2 ^ j + (b + s) ^ 2 / 2 / s + 1) * (2 ^ k * k.factorial), by
    --> ⊢ ∀ᶠ (x : X) in l, Measurable ((fun x H => rexp ((v x).γ * f x H - (v x).U 0 H) * F x H) x) ∧ ∀ H ≥ 0, |(fun x H => rexp ((v x).γ * f x H - (v x).U 0 H) * F x H) x H| ≤ rexp (2 ^ j + (b + s) ^ 2 / 2 / s + 1) * (2 ^ k * ↑k.factorial) * rexp (-1 / 2 * H)
    filter_upwards [w, o, h] with x w ⟨o, _, L⟩ h; refine ⟨w.1.exp.mul h.1, fun H p => ?_⟩
    --> x : X
    --> w : (Measurable fun H => (v x).γ * f x H - (v x).U 0 H) ∧ ∀ H ≥ 0, |(v x).γ * f x H - (v x).U 0 H| ≤ (2 + H) ^ j
    --> o : (v x).Ok' s b;  w✝ : ℝ → ℝ;  L : Lp (f x) w✝
    --> h : Measurable (F x) ∧ ∀ H ≥ 0, |F x H| ≤ (2 + H) ^ k;  H : ℝ;  p : H ≥ 0
    --> ⊢ |rexp ((v x).γ * f x H - (v x).U 0 H) * F x H| ≤ rexp (2 ^ j + (b + s) ^ 2 / 2 / s + 1) * (2 ^ k * ↑k.factorial) * rexp (-1 / 2 * H)
    have a := mvt_le (f := fun H => (H - b - s) ^ 2 / 2 / s + 2 * (v x).γ * H - (v x).U 0 H) (C := -1) p fun z p _ => ⟨_, by hd [o.j.d],
      by linear_combination o.g z p - div_self o.s0.ne'⟩
    --> a : (H - b - s) ^ 2 / 2 / s + 2 * (v x).γ * H - (v x).U 0 H - ((0 - b - s) ^ 2 / 2 / s + 2 * (v x).γ * 0 - (v x).U 0 0) ≤ -1 * (H - 0)
    have c : 0 ≤ (H - b - s) ^ 2 / 2 / s := div_nonneg pos o.s0.le
    have d := pow_div_factorial_le_exp ((2 + H) / 2) pos k
    --> d : ((2 + H) / 2) ^ k / ↑k.factorial ≤ rexp ((2 + H) / 2)
    rw [div_pow, div_div, div_le_iff₀ pos] at d
    --> d : (2 + H) ^ k ≤ rexp ((2 + H) / 2) * (2 ^ k * ↑k.factorial)
    grw [abs_mul, abs_exp, h.2 H p, d, ← mul_assoc, mul_right_comm _ (_ * _), ← exp_add, ← exp_add]; gcongr 2
    --> ⊢ (v x).γ * f x H - (v x).U 0 H + (2 + H) / 2 ≤ 2 ^ j + (b + s) ^ 2 / 2 / s + 1 + -1 / 2 * H
    linear_combination a + c + le_of_abs_le (w.2 0 le_rfl) + mul_le_mul_of_nonneg_left (le_of_abs_le (L.gr p)) o.γ⟩
namespace Env.Ok
variable {v : Env} (o : v.Ok) (L : Lp f f')
include o L
lemma dom (t : T1 g) : Dom (pure ()) fun _ H => exp (v.γ * f H - v.U 0 H) * g H :=
  Gl.dom ⟨by tm [o.j.t], let ⟨s, b, o⟩ := o; ⟨s, b, o, _, L⟩⟩ t
lemma Z_eq (t : T1 g) : v.Z f g = ∫ H in .Ioi 0, exp (v.γ * f H - v.U 0 H) * g H := exII.choose_spec _ (o.dom L t).int
lemma Z0 : 0 < v.Z f fun _ => 1 := by
  have : NeZero (volume.restrict (.Ioi (0 : ℝ))) := ⟨by simp⟩
  simp only [o.Z_eq L .const, mul_one]; /-> ⊢ 0 < ∫ (H : ℝ) in Set.Ioi 0, rexp (v.γ * f H - v.U 0 H) -/ exact integral_exp_pos (by simpa [IntegrableOn] using (o.dom L (.const (c := 1))).int)
lemma E_eq (g) : v.E f g = v.Z f g / v.Z f fun _ => 1 := if_neg (o.Z0 L).ne'
lemma mono (h : ∀ H ≥ 0, g H ≤ φ H) (t : T1 fun H => φ H - g H := by tm []) : v.E f g ≤ v.E f φ := by
  rw [← sub_nonneg, ← sub, o.E_eq L, o.Z_eq L t]
  --> ⊢ 0 ≤ (∫ (H : ℝ) in Set.Ioi 0, rexp (v.γ * f H - v.U 0 H) * (φ H - g H)) / v.Z f fun x => 1
  exact div_nonneg (integral_nonneg_of_ae (aeI fun H p => mul_nonneg pos (sub_nonneg.2 (h H p)))) (o.Z0 L).le
lemma le (h : ∀ H ≥ 0, g H ≤ c) (t : T1 g := by tm []) : v.E f g ≤ c := by simpa using o.mono L h
lemma ge (h : ∀ H ≥ 0, c ≤ g H) (t : T1 g := by tm []) : c ≤ v.E f g := by simpa using o.mono L h
lemma ab (h : ∀ H ≥ 0, |g H| ≤ φ H) (t : T1 g := by tm []) (u : T1 φ := by tm []) : |v.E f g| ≤ v.E f φ :=
  abs_le.2 ⟨neg ▸ o.mono L (by grind), o.mono L (by grind)⟩
lemma stein' (K : Lp φ φ') (d : ∀ H ≥ 0, HD g (g' H) H) (z : g 0 = 0) (t : T1 g := by tm []) (t' : T1 g' := by tm []) :
    v.E f (fun H => (g H * (v.U 1 H - v.γ * f' H) - g' H) * φ H) = v.E f fun H => g H * φ' H := by
  have j := o.j; symm
  --> j : Jt v.U
  --> ⊢ (v.E f fun H => g H * φ' H) = v.E f fun H => (g H * (v.U 1 H - v.γ * f' H) - g' H) * φ H
  rw [← sub_eq_zero, ← sub, o.E_eq L]; generalize e : (fun H => _ - _ * φ H) = G
  --> G : ℝ → ℝ;  e : (fun H => g H * φ' H - (g H * (v.U 1 H - v.γ * f' H) - g' H) * φ H) = G
  --> ⊢ (v.Z f G / v.Z f fun x => 1) = 0
  have u : T1 G := by rw [← e]; /-> ⊢ T1 fun H => g H * φ' H - (g H * (v.U 1 H - v.γ * f' H) - g' H) * φ H -/ tm []
  have i : IntegrableOn _ _ _ := (o.dom L u).int; obtain ⟨C, _, b⟩ := o.dom L (g := fun H => g H * φ H) tme
  --> i : IntegrableOn (fun H => rexp (v.γ * f H - v.U 0 H) * G H) (Set.Ioi 0) volume;  C : ℝ
  --> left✝ : Measurable ((fun x H => rexp (v.γ * f H - v.U 0 H) * (g H * φ H)) ())
  --> b : ∀ H ≥ 0, |(fun x H => rexp (v.γ * f H - v.U 0 H) * (g H * φ H)) () H| ≤ C * rexp (-1 / 2 * H)
  rw [o.Z_eq L u, tendsto_nhds_unique (intervalIntegral_tendsto_integral_Ioi 0 i tendsto_id) (b := 0), zero_div]
  --> ⊢ Tendsto (fun i => ∫ (x : ℝ) in 0..id i, rexp (v.γ * f x - v.U 0 x) * G x) atTop (𝓝 0)
  refine squeeze_zero_norm' ((eventually_ge_atTop 0).mono fun H p => acg (b H p) ?_ le_rfl) (Zr.cm (tendsto_exp_atBot.comp (tendsto_id.const_mul_atTop_of_neg lin)) C)
  --> H : ℝ;  p : 0 ≤ H
  --> ⊢ ∫ (x : ℝ) in 0..id H, rexp (v.γ * f x - v.U 0 x) * G x = (fun x H => rexp (v.γ * f H - v.U 0 H) * (g H * φ H)) () H
  refine (ftc (f := fun H => exp (v.γ * f H - v.U 0 H) * (g H * φ H)) p (fun H p => (((L.c H p).const_mul _).sub j.d.continuousAt).rexp.mul ((d H p).continuousAt.mul (K.c H p)))
    ((L.d.and K.d).mono fun H k p => .cg (by hd [k.1 p, k.2 p, d H p, j.d]) (by rw [← e]; ring)) (i.mono_set Set.Ioc_subset_Ioi_self)).trans (by simp [z])
lemma stein (d : ∀ H ≥ 0, HD g (g' H) H) (z : g 0 = 0) (t : T1 g := by tm []) (t' : T1 g' := by tm []) :
    v.E f (fun H => g H * (v.U 1 H - v.γ * f' H)) = v.E f g' := by simpa [sub_eq_zero] using o.stein' L (.cst 1) d z
lemma cheb (d : ∀ H ≥ 0, ∃ d, HD g d H ∧ d ≤ 0) (e : ∀ H ≥ 0, ∃ d, HD φ d H ∧ d ≤ 0) (t : T1 g := by tm []) (t' : T1 φ := by tm []) : 0 ≤ v.cov f g φ := by
  have k x (p : 0 ≤ x) := o.ge L (c := 0) (g := fun y => (g x - g y) * (φ x - φ y)) fun y q => by
    --> x : ℝ;  p : 0 ≤ x;  y : ℝ;  q : y ≥ 0  ⊢ 0 ≤ (g x - g y) * (φ x - φ y)
    have k {x y} (p : 0 ≤ x) (l : x ≤ y) := And.intro (mvt_le l fun z a _ => d z lin) (mvt_le l fun z a _ => e z lin)
    --> k : ∀ {x y : ℝ}, 0 ≤ x → x ≤ y → g y - g x ≤ 0 * (y - x) ∧ φ y - φ x ≤ 0 * (y - x)
    rcases le_total x y with l | l; nlinarith [k p l]; /-> l : y ≤ x -/ nlinarith [k q l]
  --> k : ∀ (x : ℝ), 0 ≤ x → 0 ≤ v.E f fun y => (g x - g y) * (φ x - φ y)
  simp only [mul_sub, sub_mul, sub, cmul, mulc, const] at k
  --> k : ∀ (x : ℝ), 0 ≤ x → 0 ≤ g x * φ x - v.E f g * φ x - (g x * v.E f φ - v.E f fun H => g H * φ H)
  have := o.ge L k; simp at this; unfold cov; /-> this : v.E f g * v.E f φ ≤ (v.E f fun H => g H * φ H) - v.E f g * v.E f φ + v.E f fun H => g H * φ H  ⊢ 0 ≤ (v.E f fun H => g H * φ H) - v.E f g * v.E f φ -/ linarith
lemma tan (K : Lp g g') : v.Ψ f + (v.E f g - v.E f f) ≤ v.Ψ g := by
  unfold Ψ; split_ifs with z; /-> z : v.γ = 0  ⊢ v.E f f + (v.E f g - v.E f f) ≤ v.E g g -/ simp [E0 z f g]
  --> z : ¬v.γ = 0  ⊢ log (v.Z f fun x => 1) / v.γ + (v.E f g - v.E f f) ≤ log (v.Z g fun x => 1) / v.γ
  have p := o.γ.lt_of_ne' z; have a := o.Z0 L; have b := o.Z0 K
  --> p : 0 < v.γ;  a : 0 < v.Z f fun x => 1;  b : 0 < v.Z g fun x => 1
  let c := log (v.Z f fun _ => 1) - log (v.Z g fun _ => 1)
  have t : T1 fun H => v.γ * (g H - f H) + c + 1 := tme
  have := integral_mono (o.dom L t).int (Integrable.const_mul (o.dom K (.const (c := 1))).int (exp c)) fun H => by
    --> H : ℝ
    --> ⊢ rexp (v.γ * f H - v.U 0 H) * (v.γ * (g H - f H) + c + 1) ≤ rexp c * (rexp (v.γ * g H - v.U 0 H) * 1)
    beta_reduce; grw [add_one_le_exp]; simp [← exp_add]; /-> ⊢ v.γ * f H - v.U 0 H + (v.γ * (g H - f H) + c) ≤ c + (v.γ * g H - v.U 0 H) -/ linarith
  --> this : ∫ (x : ℝ) in Set.Ioi 0, rexp (v.γ * f x - v.U 0 x) * (v.γ * (g x - f x) + c + 1) ∂volume ≤ ∫ (x : ℝ) in Set.Ioi 0, rexp c * (rexp (v.γ * g x - v.U 0 x) * 1) ∂volume
  rw [integral_const_mul, ← o.Z_eq L t, ← o.Z_eq K .const, exp_sub, exp_log a, exp_log b, div_mul_cancel₀ _ b.ne', ← div_le_one a, ← o.E_eq L] at this
  --> this : (v.E f fun H => v.γ * (g H - f H) + c + 1) ≤ 1
  simp [c] at this; field_simp; /-> this : v.γ * (v.E f g - v.E f f) + (log (v.Z f fun x => 1) - log (v.Z g fun x => 1)) ≤ 0  ⊢ log (v.Z f fun x => 1) + v.γ * (v.E f g - v.E f f) ≤ log (v.Z g fun x => 1) -/ linarith
lemma Ψ_le (K : Lp g g') (h : ∀ H ≥ 0, f H ≤ g H + c) : v.Ψ f ≤ v.Ψ g + c := by
  have := o.mono L h; simp at this; /-> this : v.E f f ≤ v.E f g + c -/ linarith [o.tan L K]
lemma var (t : T1 g := by tm []) : v.E f g ^ 2 ≤ v.E f (g · ^ 2) := by
  have := o.ge L fun H _ => sq_nonneg (g H - v.E f g); simp [sub_sq] at this; /-> this : 0 ≤ (v.E f fun H => g H ^ 2) - 2 * v.E f g * v.E f g + v.E f g ^ 2 -/ linarith
end Env.Ok
namespace Env.Ok'
variable {v : Env} (o : v.Ok' s b) (L : Lp f f')
include o
lemma ok : v.Ok := ⟨s, b, o⟩
include L
lemma mom (n : ℕ) : v.E f (· ^ (n + 2)) ≤ b * v.E f (· ^ (n + 1)) + s * (n + 1) * v.E f (· ^ n) := by
  have j := o.j
  --> j : Jt v.U
  have := o.ok.mono L (g := fun H => (H ^ (n + 2) - b * H ^ (n + 1)) / s) (φ := fun H => H ^ (n + 1) * (v.U 1 H - v.γ * f' H)) fun H p => by
    --> H : ℝ;  p : H ≥ 0  ⊢ (H ^ (n + 2) - b * H ^ (n + 1)) / s ≤ H ^ (n + 1) * (v.U 1 H - v.γ * f' H)
    have := o.γ; /-> this : 0 ≤ v.γ -/ linear_combination H ^ (n + 1) * (o.g H p + v.γ * le_of_abs_le (L.b H p))
  --> this : (v.E f fun H => (H ^ (n + 2) - b * H ^ (n + 1)) / s) ≤ v.E f fun H => H ^ (n + 1) * (v.U 1 H - v.γ * f' H)
  simp [o.ok.stein L (fun H _ => hasDerivAt_pow (n + 1) H) (by simp), div_le_iff₀ o.s0] at this; /-> this : (v.E f fun H => H ^ (n + 2)) ≤ ((↑n + 1) * v.E f fun x => x ^ n) * s + b * v.E f fun x => x ^ (n + 1) -/ linarith
lemma mean (p : 0 < c) (h : s + b * c ≤ c ^ 2) : v.E f (·) ≤ c := by
  have a := (o.ok.var L .id).trans (o.mom L 0); simp at a
  --> a : (v.E f fun H => H) ^ 2 ≤ (b * v.E f fun H => H) + s
  have : b < c := by nlinarith [o.s0]
  by_contra!; /-> this : c < v.E f fun x => x  ⊢ False -/ nlinarith
end Env.Ok'
lemma Gl.lim [l.IsCountablyGenerated] {v : X → Env} {w : Env} (h : Gl l v F) (t : Tm l G) (o : w.Ok) (L : Lp f f') (u : T1 g)
    (a : ∀ H ≥ 0, Tendsto (fun x => (v x).γ * F x H - (v x).U 0 H) l (𝓝 (w.γ * f H - w.U 0 H))) (b : ∀ H ≥ 0, Tendsto (G · H) l (𝓝 (g H))) :
    Tendsto (fun x => (v x).E (F x) (G x)) l (𝓝 (w.E f g)) := by
  have z := (h.dom (.const (c := 1))).lim (o.dom L .const).int fun H p => (a H p).rexp.mul_const 1
  --> z : Tendsto (fun x => II fun H => rexp ((v x).γ * F x H - (v x).U 0 H) * 1) l (𝓝 (II fun H => rexp (w.γ * f H - w.U 0 H) * 1))
  rw [o.E_eq L]
  --> ⊢ Tendsto (fun x => (v x).E (F x) (G x)) l (𝓝 (w.Z f g / w.Z f fun x => 1))
  exact (((h.dom t).lim (o.dom L u).int fun H p => (a H p).rexp.mul (b H p)).div z (o.Z0 L).ne').congr' ((z.eventually_ne (o.Z0 L).ne').mono fun _ h => (if_neg h).symm)
structure Gp (a b : ℝ) (v : ℝ → Env) (f W : ℝ → ℝ → ℝ) : Prop where
  g : Gl (𝓟 (.Icc a b)) v f
  t : Tm (𝓟 (.Icc a b)) W
  d : ∀ x ∈ Set.Icc a b, ∀ H ≥ 0, HD (fun x => (v x).γ * f x H - (v x).U 0 H) (W x H) x
variable {v : ℝ → Env} {f W F G : ℝ → ℝ → ℝ} (h : Gp a b v f W) (i : s ∈ Set.Icc a b) (d : ∀ x ∈ Set.Icc a b, ∀ H ≥ 0, HD (F · H) (G x H) x)
  (t : Tm (𝓟 (.Icc a b)) F) (u : Tm (𝓟 (.Icc a b)) G)
include h i d t u
lemma Gp.Z : HasDerivWithinAt (fun x => (v x).Z (f x) (F x)) ((v s).E (f s) (fun H => G s H + W s H * F s H) * (v s).Z (f s) fun _ => 1) (.Icc a b) s := by
  obtain ⟨_, _, k⟩ := h.g.2; obtain ⟨o, _, L⟩ := k i
  --> k : ∀ᶠ (x : ℝ) in 𝓟 (Set.Icc a b), (v x).Ok' w✝² w✝¹ ∧ ∃ f', Lp (f x) f';  o : (v s).Ok' w✝² w✝¹
  --> w✝ : ℝ → ℝ;  L : Lp (f s) w✝
  rw [o.ok.E_eq L, div_mul_cancel₀ _ (o.ok.Z0 L).ne']
  --> ⊢ HasDerivWithinAt (fun x => (v x).Z (f x) (F x)) ((v s).Z (f s) fun H => G s H + W s H * F s H) (Set.Icc a b) s
  exact (h.g.dom t).dv (h.g.dom (u.add (h.t.mul t))) (fun x i H p => ((h.d x i H p).exp.mul (d x i H p)).cg) i
lemma Gp.E : HasDerivWithinAt (fun x => (v x).E (f x) (F x)) ((v s).E (f s) (G s) + (v s).cov (f s) (W s) (F s)) (.Icc a b) s := by
  obtain ⟨_, _, k⟩ := h.g.2; obtain ⟨o, _, L⟩ := k i; have z := o.ok.Z0 L
  --> k : ∀ᶠ (x : ℝ) in 𝓟 (Set.Icc a b), (v x).Ok' w✝² w✝¹ ∧ ∃ f', Lp (f x) f';  o : (v s).Ok' w✝² w✝¹
  --> w✝ : ℝ → ℝ;  L : Lp (f s) w✝;  z : 0 < (v s).Z (f s) fun x => 1
  refine (((h.Z i d t u).div (h.Z i (fun x _ _ _ => hasDerivAt_const x 1) .const .const) z.ne').congr_of_mem (fun x i => (k i).1.ok.E_eq (k i).2.choose_spec _) i).congr_deriv ?_
  --> ⊢ (((((v s).E (f s) fun H => G s H + W s H * F s H) * (v s).Z (f s) fun x => 1) * (v s).Z (f s) fun x => 1) - (v s).Z (f s) (F s) * (((v s).E (f s) fun H => 0 + W s H * 1) * (v s).Z (f s) fun x => 1)) / ((v s).Z (f s) fun x => 1) ^ 2 = (v s).E (f s) (G s) + (v s).cov (f s) (W s) (F s)
  simp [Env.cov, o.ok.E_eq L (F s)]; field_simp; /-> ⊢ ((((v s).E (f s) (G s) + (v s).E (f s) fun H => W s H * F s H) * (v s).Z (f s) fun x => 1) - (v s).Z (f s) (F s) * (v s).E (f s) fun H => W s H) = ((v s).E (f s) (G s) * (v s).Z (f s) fun x => 1) + ((((v s).E (f s) fun H => W s H * F s H) * (v s).Z (f s) fun x => 1) - (v s).Z (f s) (F s) * (v s).E (f s) fun H => W s H) -/ ring
omit d t u in lemma Gp.E' (t : T1 g) : HasDerivWithinAt (fun x => (v x).E (f x) g) ((v s).cov (f s) (W s) g) (.Icc a b) s := by
  simpa using h.E (F := fun _ => g) i (fun x _ H _ => hasDerivAt_const x (g H)) t.up .const
end Q
end
end

section -- Q.Pat
noncomputable section
open Finset Real Filter Topology
set_option autoImplicit false
set_option maxHeartbeats 400000
namespace Q
variable {f g f' g' : ℝ → ℝ} {a b c s x y ρ C H : ℝ}
abbrev F2 := ℕ → ℝ → ℕ → ℝ → ℝ
def J2 (a b : ℝ) (F : F2) := ∀ i d, Tm (𝓟 (.Icc a b)) (F i · d) ∧ ∀ s ∈ Set.Icc a b, ∀ H ≥ 0, HD (F i s d) (F i s (d + 1) H) H ∧ HD (F i · d H) (F (i + 1) s d H) s
lemma J2.j {F} (h : J2 a b F) (m : s ∈ Set.Icc a b) (i) : Jt (F i s) := fun d => ⟨(h i d).1.pt m, fun H p => ((h i d).2 s m H p).1⟩
lemma J2.d {F i d} (h : J2 a b F) (m : s ∈ Set.Icc a b) (p : 0 ≤ H := by assumption) : HD (F i · d H) (F (i + 1) s d H) s := ((h i d).2 s m H p).2
lemma J2.t {F i d} (h : J2 a b F) : Tm (𝓟 (.Icc a b)) (F i · d) := (h i d).1
lemma Env.Ψ_eq (v : Env) (h : v.γ ≠ 0) : v.Ψ f = log (v.Z f fun _ => 1) / v.γ := if_neg h
structure Pat where
  (s₀ s₁ ε : ℝ)
  (U Φ : F2)
  α : ℕ → ℝ → ℝ
def Env.Sm (v : Env) (f : ℝ → ℝ) (ρ : ℝ) (g : ℝ → ℝ) := v.E f (fun H => |g H| * (1 + H)) ≤ ρ
lemma Env.Sm.bd {v : Env} {φ φ'} (h : v.Sm f ρ g) (o : v.Ok) (L : Lp f f') (K : Lp φ φ') (m : v.E f (·) ≤ 9) (t : T1 g) :
    |v.E f g| ≤ ρ ∧ |v.cov f g φ| ≤ 20 * ρ := by
  have a : |v.E f g| ≤ ρ := (o.ab L fun H p => le_mul_of_one_le_right (a := |g H|) (b := 1 + H) pos lin).trans h
  have b := o.ab L fun H p => amul (le_refl |g H|) (acg (b := (1 + H) * 2) (K.gr p) rfl)
  --> b : |v.E f fun H => g H * (φ H - φ 0)| ≤ v.E f fun H => |g H| * ((1 + H) * 2)
  unfold Sm at h
  --> h : (v.E f fun H => |g H| * (1 + H)) ≤ ρ
  exact ⟨a, acg (asub b (amul a (acg (b := 18) (o.ab L fun H p => K.gr p) rfl (by simp; linarith)))) (by simp [cov, mul_sub]) (by simp [← mul_assoc]; /-> ⊢ (v.E f fun x => |g x| * (1 + x)) * 2 + ρ * 18 ≤ 20 * ρ -/ linarith)⟩
namespace Pat
variable (P : Pat)
abbrev I := Set.Icc P.s₀ P.s₁
def v (s : ℝ) : Env := ⟨P.U 0 s, -P.α 2 s, P.α 1 s, P.α 0 s⟩
@[simp] lemma v_U : (P.v s).U = P.U 0 s := rfl
@[simp] lemma v_γ : (P.v s).γ = -P.α 2 s := rfl
@[simp] lemma v_a : (P.v s).a = P.α 1 s := rfl
@[simp] lemma v_α : (P.v s).α = P.α 0 s := rfl
def R (s H : ℝ) := -P.α 3 s * P.Φ 0 s 0 H - P.U 1 s 0 H - (P.U 0 s 1 H ^ 2 - P.U 0 s 2 H + s⁻¹) / 2
def r (s H : ℝ) := P.Φ 1 s 0 H + (P.Φ 0 s 2 H - P.α 2 s * P.Φ 0 s 1 H ^ 2) / 2
def k (s : ℝ) := 2 * P.ε * s - log ((P.v s).Z (P.Φ 0 s 0) fun _ => 1) / (P.v s).γ
structure Ok : Prop where
  U : J2 P.s₀ P.s₁ P.U
  Φ : J2 P.s₀ P.s₁ P.Φ
  α {d s : _} : HD (P.α d) (P.α (d + 1) s) s
  ok : ∃ c b, ∀ s ∈ P.I, (P.v s).Ok' c b
structure Res (s : ℝ) : Prop where
  b : ∀ H ≥ 0, |P.Φ 0 s 1 H| ≤ 2 ∧ |P.U 0 s 1 H| ≤ 1e50 * (1 + H)
  z : P.Φ 0 s 1 0 = 0
  γ : -P.α 2 s ≤ 1.1 ∧ P.α 3 s ≤ 0 ∧ 1e-50 ≤ P.ε ∧ 0.6 ≤ P.α 1 s ∧ P.α 1 s ≤ 1 - 1e-9
  m {f f' : _} : Lp f f' → (P.v s).E f (·) ≤ 9
  sm : ∃ ρ, 60 * ρ ≤ P.ε ∧ (P.α 2 = 0 ∨ 4 * ρ < P.ε * -P.α 2 s) ∧ ∀ {f f'}, Lp f f' → (P.v s).Sm f ρ (P.R s) ∧ (P.v s).Sm f ρ (P.r s)
namespace Ok
variable {P} (O : P.Ok)
include O
lemma o (m : s ∈ P.I) : (P.v s).Ok := let ⟨_, _, h⟩ := O.ok; (h s m).ok
lemma tα {d} : Tm (𝓟 P.I) fun s _ => P.α d s := .cont (HasDerivAt.continuousOn fun _ _ => O.α)
lemma gp {σ : ℝ → ℝ} {F G} (d : ∀ x, HD σ c x) (m : ∀ x ∈ Set.Icc a b, σ x ∈ P.I) (t : Tm (𝓟 (.Icc a b)) F) (u : Tm (𝓟 (.Icc a b)) G)
    (h : ∀ x ∈ Set.Icc a b, (∃ f', Lp (F x) f') ∧ ∀ H ≥ 0, HD (F · H) (G x H) x) :
    Gp a b (fun x => P.v (σ x)) F fun x H => c * (-P.α 3 (σ x) * F x H - P.U 1 (σ x) 0 H) - P.α 2 (σ x) * G x H := by
  have n := tendsto_principal_principal.2 m; obtain ⟨_, _, o⟩ := O.ok
  --> n : Tendsto σ (𝓟 (Set.Icc a b)) (𝓟 P.I);  o : ∀ s ∈ P.I, (P.v s).Ok' w✝¹ w✝
  refine ⟨⟨?_, _, _, fun x i => ⟨o _ (m x i), (h x i).1⟩⟩, ?_, fun x i H p => (((O.α.comp x (d x)).neg.mul ((h x i).2 H p)).sub ((O.U.d (m x i)).comp x (d x) :)).cg (by simp; /-> x : ℝ;  i : x ∈ Set.Icc a b;  H : ℝ;  p : H ≥ 0  ⊢ -(P.α 3 (σ x) * c * F x H) + -(P.α 2 (σ x) * G x H) - P.U 1 (σ x) 0 H * c = c * (-(P.α 3 (σ x) * F x H) - P.U 1 (σ x) 0 H) - P.α 2 (σ x) * G x H -/ ring)⟩
  --> ⊢ Tm (𝓟 (Set.Icc a b)) fun x H => ((fun x => P.v (σ x)) x).γ * F x H - ((fun x => P.v (σ x)) x).U 0 H
  dsimp; /-> ⊢ Tm (𝓟 (Set.Icc a b)) fun x H => -P.α 2 (σ x) * F x H - P.U 0 (σ x) 0 H -/ tm [O.tα.comp n, O.U.t.comp n]
lemma gp' {F G} (t : Tm (𝓟 P.I) F) (u : Tm (𝓟 P.I) G) (h : ∀ x ∈ P.I, (∃ f', Lp (F x) f') ∧ ∀ H ≥ 0, HD (F · H) (G x H) x) :
    Gp P.s₀ P.s₁ P.v F fun s H => P.R s H + s⁻¹ / 2 + (P.U 0 s 1 H ^ 2 - P.U 0 s 2 H) / 2 + P.α 3 s * (P.Φ 0 s 0 H - F s H) - P.α 2 s * G s H := by
  convert O.gp hasDerivAt_id' (fun _ => id) t u h using 4; unfold R; /-> x✝¹ x✝ : ℝ  ⊢ -P.α 3 x✝¹ * P.Φ 0 x✝¹ 0 x✝ - P.U 1 x✝¹ 0 x✝ - (P.U 0 x✝¹ 1 x✝ ^ 2 - P.U 0 x✝¹ 2 x✝ + x✝¹⁻¹) / 2 + x✝¹⁻¹ / 2 + (P.U 0 x✝¹ 1 x✝ ^ 2 - P.U 0 x✝¹ 2 x✝) / 2 + P.α 3 x✝¹ * (P.Φ 0 x✝¹ 0 x✝ - F x✝¹ x✝) = 1 * (-P.α 3 x✝¹ * F x✝¹ x✝ - P.U 1 x✝¹ 0 x✝) -/ ring
variable (Q : ∀ s ∈ P.I, P.Res s) (m : s ∈ P.I)
include Q m
lemma lp : Lp (P.Φ 0 s 0) (P.Φ 0 s 1) := have j := O.Φ.j m 0; .of (j _).1.me (j _).1.me (j _).2 ((Q s m).b · · |>.1)
lemma tR : T1 (P.R s) ∧ T1 (P.r s) := by unfold R r; constructor; /-> ⊢ T1 fun H => -P.α 3 s * P.Φ 0 s 0 H - P.U 1 s 0 H - (P.U 0 s 1 H ^ 2 - P.U 0 s 2 H + s⁻¹) / 2 -/ tm [(O.U.j m _).t, (O.Φ.j m _).t]
lemma star : ∃ W, Gp P.s₀ P.s₁ P.v (P.Φ 0 · 0) W ∧ ∀ {f f'}, Lp f f' → (P.v s).E (P.Φ 0 s 0) (fun H => W s H * f H) =
    (P.v s).E (P.Φ 0 s 0) fun H => (P.U 0 s 1 H - P.α 2 s * P.Φ 0 s 1 H) / 2 * f' H + (P.R s H * f H - P.α 2 s * (P.r s H * f H) + s⁻¹ / 2 * f H) := by
  refine ⟨_, O.gp' (O.Φ 0 0).1 (O.Φ 1 0).1 fun x m => ⟨⟨_, O.lp Q m⟩, fun H p => O.Φ.d m⟩, fun L => ?_⟩
  --> f✝ f'✝ : ℝ → ℝ;  L : Lp f✝ f'✝
  --> ⊢ ((P.v s).E (P.Φ 0 s 0) fun H => (P.R s H + s⁻¹ / 2 + (P.U 0 s 1 H ^ 2 - P.U 0 s 2 H) / 2 + P.α 3 s * (P.Φ 0 s 0 H - P.Φ 0 s 0 H) - P.α 2 s * P.Φ 1 s 0 H) * f✝ H) = (P.v s).E (P.Φ 0 s 0) fun H => … * f'✝ H + (P.R s H * f✝ H - P.α 2 s * (P.r s H * f✝ H) + s⁻¹ / 2 * f✝ H)
  have j := O.U.j m 0; have k := O.Φ.j m 0
  --> j : Jt (P.U 0 s);  k : Jt (P.Φ 0 s)
  rw [Env.add, ← (O.o m).stein' (O.lp Q m) L (by hd [j.d, k.d]) (by simpa [(Q s m).z] using (O.o m).z), ← Env.add]; unfold r; /-> ⊢ … = (P.v s).E (P.Φ 0 s 0) fun H => (… * ((P.v s).U 1 H - (P.v s).γ * P.Φ 0 s 1 H) - (P.U 0 s (1 + 1) H - P.α 2 s * P.Φ 0 s (1 + 1) H) / 2) * f✝ H + (P.R s H * f✝ H - P.α 2 s * ((P.Φ 1 s 0 H + (P.Φ 0 s 2 H - P.α 2 s * P.Φ 0 s 1 H ^ 2) / 2) * f✝ H) + s⁻¹ / 2 * f✝ H) -/ exact Env.cg
lemma dE (L : Lp f f') : ∃ d, HasDerivWithinAt (fun s => (P.v s).E (P.Φ 0 s 0) f) d P.I s ∧
    |d - (P.v s).E (P.Φ 0 s 0) fun H => (P.U 0 s 1 H - P.α 2 s * P.Φ 0 s 1 H) / 2 * f' H| ≤ P.ε := by
  obtain ⟨W, g, e⟩ := O.star Q m; have K := O.lp Q m; obtain ⟨-, -, γ, n, ρ, a, -, h⟩ := Q s m
  --> W : ℝ → ℝ → ℝ;  g : Gp P.s₀ P.s₁ P.v (fun x => P.Φ 0 x 0) W
  --> e : ∀ {f f' : ℝ → ℝ}, Lp f f' → ((P.v s).E (P.Φ 0 s 0) fun H => W s H * f H) = (P.v s).E (P.Φ 0 s 0) fun H => (P.U 0 s 1 H - P.α 2 s * P.Φ 0 s 1 H) / 2 * f' H + (P.R s H * f H - P.α 2 s * (P.r s H * f H) + s⁻¹ / 2 * f H)
  --> K : Lp (P.Φ 0 s 0) (P.Φ 0 s 1)
  --> γ : -P.α 2 s ≤ 1.1 ∧ P.α 3 s ≤ 0 ∧ 1e-50 ≤ P.ε ∧ 0.6 ≤ P.α 1 s ∧ P.α 1 s ≤ 1 - 1e-9
  --> n : ∀ {f f' : ℝ → ℝ}, Lp f f' → ((P.v s).E f fun x => x) ≤ 9;  ρ : ℝ;  a : 60 * ρ ≤ P.ε
  --> h : ∀ {f f' : ℝ → ℝ}, Lp f f' → (P.v s).Sm f ρ (P.R s) ∧ (P.v s).Sm f ρ (P.r s)
  have b := ((h K).1.bd (O.o m) K L (n K) (O.tR Q m).1).2; have := ann b; have := (O.o m).γ
  --> b : |(P.v s).cov (P.Φ 0 s 0) (P.R s) f| ≤ 20 * ρ;  this✝ : 0 ≤ 20 * ρ;  this : 0 ≤ (P.v s).γ
  exact ⟨_, g.E' m L.t, acg (asub b (amul (x := P.α 2 s) (a := 2) (by grind [v])
    ((h K).2.bd (O.o m) K L (n K) (O.tR Q m).2).2)) (by have := e (.cst 1); simp at this; simp [Env.cov, e L, this]; /-> this : ((P.v s).E (P.Φ 0 s 0) fun H => W s H) = (P.v s).E (P.Φ 0 s 0) (P.R s) - P.α 2 s * (P.v s).E (P.Φ 0 s 0) (P.r s) + s⁻¹ / 2  ⊢ (long) -/ ring)⟩
lemma gf (L : Lp f f') : ∃ W, Gp P.s₀ P.s₁ P.v (fun _ => f) W ∧ (P.v s).E f (W s) =
    (P.v s).E f fun H => P.R s H + s⁻¹ / 2 - P.α 2 s * (P.U 0 s 1 H * f' H) / 2 + P.α 3 s * (P.Φ 0 s 0 H - f H) := by
  refine ⟨_, O.gp' L.t.up .const fun x m => ⟨⟨_, L⟩, fun H p => hasDerivAt_const ..⟩, ?_⟩
  --> ⊢ ((P.v s).E f fun H => P.R s H + s⁻¹ / 2 + (P.U 0 s 1 H ^ 2 - P.U 0 s 2 H) / 2 + P.α 3 s * (P.Φ 0 s 0 H - f H) - P.α 2 s * 0) = …
  have j := O.U.j m 0
  --> j : Jt (P.U 0 s)
  rw [← add_left_inj ((P.v s).E f (P.U 0 s 2) / 2)]; nth_rw 2 [← (O.o m).stein L (j 1).2 (O.o m).z]; simp only [← Env.add, ← Env.divc]; dsimp; /-> ⊢ ((P.v s).E f fun H => … + P.U 0 s 2 H / 2) = (P.v s).E f fun H => … + P.U 0 s 1 H * (P.U 0 s 1 H - -P.α 2 s * f' H) / 2 -/ exact Env.cg
lemma dΨ (L : Lp f f') : ∃ d, HasDerivWithinAt (fun s => (P.v s).Ψ f + P.k s) ((P.v s).E f (fun H => P.U 0 s 1 H * f' H) / 2 + d) P.I s ∧
    P.ε ≤ d ∧ (P.α 3 s = 0 → d ≤ 3 * P.ε) := by
  obtain ⟨-, -, ⟨γ1, γ', e, -⟩, n, ρ, -, z | z, h⟩ := Q s m
  --> n : ∀ {f f' : ℝ → ℝ}, Lp f f' → ((P.v s).E f fun x => x) ≤ 9;  γ1 : -P.α 2 s ≤ 1.1;  γ' : P.α 3 s ≤ 0
  --> e : 1e-50 ≤ P.ε;  ρ : ℝ
  --> h : ∀ {f f' : ℝ → ℝ}, Lp f f' → (P.v s).Sm f ρ (P.R s) ∧ (P.v s).Sm f ρ (P.r s);  z : P.α 2 = 0
  · obtain ⟨d, a, b⟩ := O.dE Q m L
    --> d : ℝ;  a : HasDerivWithinAt (fun s => (P.v s).E (P.Φ 0 s 0) f) d P.I s
    --> b : |d - (P.v s).E (P.Φ 0 s 0) fun H => (P.U 0 s 1 H - P.α 2 s * P.Φ 0 s 1 H) / 2 * f' H| ≤ P.ε
    refine ⟨_, ((a.fun_add (hasDerivAt_const_mul (2 * P.ε)).hasDerivWithinAt).congr_deriv (add_sub_cancel ..).symm).congr_of_mem (fun s _ => ?_) m, ?_⟩
    --> m : s✝ ∈ P.I;  n : ∀ {f f' : ℝ → ℝ}, Lp f f' → ((P.v s✝).E f fun x => x) ≤ 9;  γ1 : -P.α 2 s✝ ≤ 1.1
    --> γ' : P.α 3 s✝ ≤ 0
    --> h : ∀ {f f' : ℝ → ℝ}, Lp f f' → (P.v s✝).Sm f ρ (P.R s✝) ∧ (P.v s✝).Sm f ρ (P.r s✝)
    --> a : HasDerivWithinAt (fun s => (P.v s).E (P.Φ 0 s 0) f) d P.I s✝
    --> b : |d - (P.v s✝).E (P.Φ 0 s✝ 0) fun H => (P.U 0 s✝ 1 H - P.α 2 s✝ * P.Φ 0 s✝ 1 H) / 2 * f' H| ≤ P.ε
    --> ⊢ (P.v s).Ψ f + P.k s = (P.v s).E (P.Φ 0 s 0) f + 2 * P.ε * s
    · simp [Env.Ψ, k, z, (P.v s).E0 (by simp [z]) (P.Φ 0 s 0) f]
    --> ⊢ P.ε ≤ d + 2 * P.ε - … ∧ (P.α 3 s = 0 → d + 2 * P.ε - ((P.v s).E f fun H => P.U 0 s 1 H * f' H) / 2 ≤ 3 * P.ε)
    simp [z, (P.v s).E0 (by simp [z]) (P.Φ 0 s 0) f, div_mul_eq_mul_div] at b; /-> b : |d - ((P.v s).E f fun x => P.U 0 s 1 x * f' x) / 2| ≤ P.ε -/ grind only [abs_le]
  --> n : ∀ {f f' : ℝ → ℝ}, Lp f f' → ((P.v s).E f fun x => x) ≤ 9;  γ1 : -P.α 2 s ≤ 1.1;  γ' : P.α 3 s ≤ 0
  --> e : 1e-50 ≤ P.ε;  ρ : ℝ
  --> h : ∀ {f f' : ℝ → ℝ}, Lp f f' → (P.v s).Sm f ρ (P.R s) ∧ (P.v s).Sm f ρ (P.r s)
  --> z : 4 * ρ < P.ε * -P.α 2 s
  have K := O.lp Q m; have o := O.o m; have t := O.tR Q m
  --> K : Lp (P.Φ 0 s 0) (P.Φ 0 s 1);  o : (P.v s).Ok;  t : T1 (P.R s) ∧ T1 (P.r s)
  have a1 := abs_le.1 ((h L).1.bd o L L (n L) t.1).1; have a2 := abs_le.1 ((h K).1.bd o K L (n K) t.1).1
  --> a1 : -ρ ≤ (P.v s).E f (P.R s) ∧ (P.v s).E f (P.R s) ≤ ρ
  --> a2 : -ρ ≤ (P.v s).E (P.Φ 0 s 0) (P.R s) ∧ (P.v s).E (P.Φ 0 s 0) (P.R s) ≤ ρ
  have p : 0 < -P.α 2 s := pos_of_mul_pos_right (a := P.ε) lin lin
  have a3 := abs_le.1 (amul ((abs_of_pos p).trans_le γ1) ((h K).2.bd o K L (n K) t.2).1)
  --> a3 : -(1.1 * ρ) ≤ -P.α 2 s * (P.v s).E (P.Φ 0 s 0) (P.r s) ∧ -P.α 2 s * (P.v s).E (P.Φ 0 s 0) (P.r s) ≤ 1.1 * ρ
  have D {F W f'} (g : Gp P.s₀ P.s₁ P.v F W) (L : Lp (F s) f') := ((g.Z m (fun x _ _ _ => hasDerivAt_const x 1) .const .const).log (o.Z0 L).ne').congr_deriv (mul_div_cancel_right₀ _ (o.Z0 L).ne')
  --> D : ∀ {F W : ℝ → ℝ → ℝ} {f' : ℝ → ℝ}, Gp P.s₀ P.s₁ P.v F W → Lp (F s) f' → HasDerivWithinAt (fun y => log ((P.v y).Z (F y) fun x => 1)) ((P.v s).E (F s) fun H => 0 + W s H * 1) (Set.Icc P.s₀ P.s₁) s
  obtain ⟨W, g, e⟩ := O.star Q m; obtain ⟨W', g', e'⟩ := O.gf Q m L
  --> W : ℝ → ℝ → ℝ;  g : Gp P.s₀ P.s₁ P.v (fun x => P.Φ 0 x 0) W
  --> e : ∀ {f f' : ℝ → ℝ}, Lp f f' → ((P.v s).E (P.Φ 0 s 0) fun H => W s H * f H) = (P.v s).E (P.Φ 0 s 0) fun H => (P.U 0 s 1 H - P.α 2 s * P.Φ 0 s 1 H) / 2 * f' H + (P.R s H * f H - P.α 2 s * (P.r s H * f H) + s⁻¹ / 2 * f H)
  --> W' : ℝ → ℝ → ℝ;  g' : Gp P.s₀ P.s₁ P.v (fun x => f) W'
  --> e' : (P.v s).E f (W' s) = (P.v s).E f fun H => P.R s H + s⁻¹ / 2 - P.α 2 s * (P.U 0 s 1 H * f' H) / 2 + P.α 3 s * (P.Φ 0 s 0 H - f H)
  have dγ := (@O.α 2 s).fun_neg.hasDerivWithinAt (s := P.I)
  --> dγ : HasDerivWithinAt (fun i => -P.α 2 i) (-P.α (2 + 1) s) P.I s
  refine ⟨_, (((((D g' L).fun_sub (D g K)).fun_div dγ p.ne').fun_add (hasDerivAt_const_mul (2 * P.ε)).hasDerivWithinAt).congr_deriv (add_sub_cancel ..).symm).congr_of_eventuallyEq_of_mem
    ((dγ.continuousWithinAt.eventually_ne p.ne').mono fun s h => by simp only [(P.v s).Ψ_eq h, k, v_γ]; ring) m, ?_⟩
  have e := e (.cst 1); have t := o.tan L K; simp only [(P.v s).Ψ_eq p.ne', v_γ] at t
  --> e : ((P.v s).E (P.Φ 0 s 0) fun H => W s H * 1) = (P.v s).E (P.Φ 0 s 0) fun H => … * 0 + (P.R s H * 1 - P.α 2 s * (P.r s H * 1) + s⁻¹ / 2 * 1)
  --> t : log ((P.v s).Z f fun x => 1) / -P.α 2 s + ((P.v s).E f (P.Φ 0 s 0) - (P.v s).E f f) ≤ log ((P.v s).Z (P.Φ 0 s 0) fun x => 1) / -P.α 2 s
  --> ⊢ (long)
  simp at e; simp [e, e', -tsub_le_iff_right]; rw [← neg_neg (P.α 2 s)]; generalize -P.α 2 s = γ at *
  --> e : ((P.v s).E (P.Φ 0 s 0) fun H => W s H) = (P.v s).E (P.Φ 0 s 0) (P.R s) - P.α 2 s * (P.v s).E (P.Φ 0 s 0) (P.r s) + s⁻¹ / 2
  --> γ : ℝ;  γ1 : γ ≤ 1.1;  z : 4 * ρ < P.ε * γ;  p : 0 < γ
  --> a3 : -(1.1 * ρ) ≤ γ * (P.v s).E (P.Φ 0 s 0) (P.r s) ∧ γ * (P.v s).E (P.Φ 0 s 0) (P.r s) ≤ 1.1 * ρ
  --> t : log ((P.v s).Z f fun x => 1) / γ + … ≤ … / γ  ⊢ (long)
  field_simp at t; refine ⟨?_, fun h => ?_⟩; field_simp
  --> t : log ((P.v s).Z f fun x => 1) + γ * … ≤ …
  --> ⊢ P.ε * 2 * γ ^ 2 ≤ γ * ((P.v s).E f (P.R s) * 2 + 1 / s - -(γ * (P.v s).E f fun x => P.U 0 s 1 x * f' x) + 2 * P.α 3 s * ((P.v s).E f (P.Φ 0 s 0) - (P.v s).E f f) - (2 * ((P.v s).E (P.Φ 0 s 0) (P.R s) - -(γ * (P.v s).E (P.Φ 0 s 0) (P.r s))) + 1 / s)) + 2 * P.α 3 s * (log ((P.v s).Z f fun x => 1) - log ((P.v s).Z (P.Φ 0 s 0) fun x => 1)) + P.ε * 2 ^ 2 * γ ^ 2 - γ ^ 2 * (P.v s).E f fun x => P.U 0 s 1 x * f' x
  linear_combination 2 * mul_le_mul_of_nonpos_left t γ' + 2 * γ * (a1.1 + a2.2 + a3.2 + z + 0.45 * (a1.1 + a1.2))
  --> t : log ((P.v s).Z f fun x => 1) + γ * … ≤ …;  h : P.α 3 s = 0
  --> ⊢ (-(((P.v s).E f (P.R s) + s⁻¹ / 2 - (-γ * (P.v s).E f fun x => P.U 0 s 1 x * f' x) / 2 + P.α 3 s * ((P.v s).E f (P.Φ 0 s 0) - (P.v s).E f f) - ((P.v s).E (P.Φ 0 s 0) (P.R s) - -γ * (P.v s).E (P.Φ 0 s 0) (P.r s) + s⁻¹ / 2)) * -γ) + (log ((P.v s).Z f fun x => 1) - log ((P.v s).Z (P.Φ 0 s 0) fun x => 1)) * P.α 3 s) / (-γ) ^ 2 + 2 * P.ε - ((P.v s).E f fun x => P.U 0 s 1 x * f' x) / 2 ≤ 3 * P.ε
  rw [h]; field_simp; /-> ⊢ (γ * ((P.v s).E f (P.R s) * 2 + 1 / s - -(γ * …) + 2 * 0 * … - (2 * ((P.v s).E (P.Φ 0 s 0) (P.R s) - -(γ * (P.v s).E (P.Φ 0 s 0) (P.r s))) + 1 / s)) + 2 * 0 * … + 2 ^ 2 * γ ^ 2 * P.ε - γ ^ 2 * (P.v s).E f fun x => P.U 0 s 1 x * f' x) ≤ 2 * γ ^ 2 * P.ε * 3 -/ linear_combination 2 * γ * (a1.2 + a2.1 + a3.1 + z + 0.45 * (a1.1 + a1.2))
end Pat.Ok
lemma rind {Q : ℝ → Prop} (l : x ≤ y) (h : Q x) (r : ∀ s ∈ Set.Ico x y, Q s → ∀ᶠ t in 𝓝[>] s, Q t) (k : ∀ s ∈ Set.Ioc x y, (∀ t ∈ Set.Ico x s, Q t) → Q s) : Q y := by
  by_contra n; obtain ⟨s, a, b⟩ := Real.exists_isGLB (s := {s | x ≤ s ∧ ¬Q s}) ⟨y, l, n⟩ ⟨x, fun _ => And.left⟩
  --> n : ¬Q y;  s : ℝ;  a : s ∈ lowerBounds {s | x ≤ s ∧ ¬Q s}
  --> b : s ∈ upperBounds (lowerBounds {s | x ≤ s ∧ ¬Q s})  ⊢ False
  simp only [mem_upperBounds, mem_lowerBounds, Set.mem_setOf] at a b
  --> a : ∀ (x_1 : ℝ), x ≤ x_1 ∧ ¬Q x_1 → s ≤ x_1
  --> b : ∀ (x_1 : ℝ), (∀ (x_2 : ℝ), x ≤ x_2 ∧ ¬Q x_2 → x_1 ≤ x_2) → x_1 ≤ s
  have := b x fun _ => And.left; have := a y; have q : Q s := by have := k s; /-> this✝¹ : x ≤ s;  this✝ : x ≤ y ∧ ¬Q y → s ≤ y;  this : s ∈ Set.Ioc x y → (∀ t ∈ Set.Ico x s, Q t) → Q s -/ grind
  --> this✝ : x ≤ s;  this : x ≤ y ∧ ¬Q y → s ≤ y
  obtain ⟨u, c, d⟩ := (nhdsGT_basis s).eventually_iff.1 (r s (by grind) q); have := b u; /-> u : ℝ;  c : s < u;  d : ∀ ⦃x : ℝ⦄, x ∈ Set.Ioo s u → Q x;  this : (∀ (x_1 : ℝ), x ≤ x_1 ∧ ¬Q x_1 → u ≤ x_1) → u ≤ s -/ grind
structure Fam where
  (a b : ℝ)
  v : ℝ → Env
  k : ℝ → ℝ
  S : Pat → Prop
  lt : a < b
  r : ∀ s ∈ Set.Ico a b, ∃ P, S P ∧ s ∈ Set.Ico P.s₀ P.s₁
  l : ∀ s ∈ Set.Ioc a b, ∃ P, S P ∧ s ∈ Set.Ioc P.s₀ P.s₁
  ok {P : _} : S P → P.Ok
  res {P : _} : S P → ∀ s ∈ P.I, P.Res s
  ev {P s : _} : S P → s ∈ P.I → v s = P.v s
  ek {P : _} : S P → ∃ c, ∀ s ∈ P.I, k s = P.k s + c
structure Flow (v : ℝ → Env) (k : ℝ → ℝ) (μ : ℝ → ℝ) (a b s : ℝ) : Prop where
  o : (v s).Ok
  γ : (v s).γ ≤ 2
  m {f f' : _} : Lp f f' → (v s).E f (fun H => |(v s).U 1 H|) ≤ 1e52
  l {f f' : _} : Lp f f' → a < s → ContinuousWithinAt (fun s => (v s).Ψ f + k s) (.Iio s) s
  r {f f' : _} : Lp f f' → s < b → (∀ g, T1 g → ContinuousWithinAt (fun s => (v s).E f g) (.Ioi s) s) ∧
    ∃ d, HasDerivWithinAt (fun s => (v s).Ψ f + k s) d (.Ioi s) s ∧ (v s).E f (fun H => ((v s).U 1 H / 2 + μ H) * f' H) ≤ d
namespace Fam
variable (F : Fam)
abbrev I := Set.Icc F.a F.b
lemma ex (m : s ∈ F.I) : ∃ P, F.S P ∧ s ∈ P.I := by have := F.r s; have := F.l s; have := F.lt; /-> this✝¹ : s ∈ Set.Ico F.a F.b → ∃ P, F.S P ∧ s ∈ Set.Ico P.s₀ P.s₁;  this✝ : s ∈ Set.Ioc F.a F.b → ∃ P, F.S P ∧ s ∈ Set.Ioc P.s₀ P.s₁;  this : F.a < F.b -/ grind
lemma o (m : s ∈ F.I) : (F.v s).Ok := let ⟨_, h, m⟩ := F.ex m; F.ev h m ▸ (F.ok h).o m
lemma bd (m : s ∈ F.I) : (F.v s).γ ≤ 1.1 ∧ 0.6 ≤ (F.v s).a ∧ (F.v s).a ≤ 1 - 1e-9 :=
  let ⟨_, h, m⟩ := F.ex m; F.ev h m ▸ (F.res h s m).γ.imp id (·.2.2)
lemma ind {Q : ℝ → Prop} (a : F.a ≤ x) (l : x ≤ y) (b : y ≤ F.b) (q : Q x)
    (h : ∀ P s t, F.S P → s ∈ P.I → t ∈ P.I → x ≤ s → s ≤ t → t ≤ y → Q s → Q t) : Q y := by
  refine rind l q (fun s m q => ?_) fun s m q => ?_
  --> s : ℝ;  m : s ∈ Set.Ico x y;  q : Q s  ⊢ ∀ᶠ (t : ℝ) in 𝓝[>] s, Q t
  · obtain ⟨P, k, n⟩ := F.r s (by grind)
    --> P : Pat;  k : F.S P;  n : s ∈ Set.Ico P.s₀ P.s₁
    filter_upwards [Icc_mem_nhdsGT m.2, Icc_mem_nhdsGT n.2] with t _ _; /-> t : ℝ;  a✝¹ : t ∈ Set.Icc s y;  a✝ : t ∈ Set.Icc s P.s₁ -/ apply h P s t k <;> grind only [= Set.mem_Icc, = Set.mem_Ico]
  --> s : ℝ;  m : s ∈ Set.Ioc x y;  q : ∀ t ∈ Set.Ico x s, Q t  ⊢ Q s
  obtain ⟨P, k, n⟩ := F.l s (by grind); /-> P : Pat;  k : F.S P;  n : s ∈ Set.Ioc P.s₀ P.s₁ -/ apply h P (max x P.s₀) s k <;> clear h <;> grind
lemma mv (g : Pat → ℝ → ℝ) (a : F.a ≤ x) (l : x ≤ y) (b : y ≤ F.b)
    (h : ∀ P s, F.S P → s ∈ P.I → x ≤ s → s ≤ y → f s = g P s ∧ ∃ d, HD (g P) d s ∧ d ≤ C) : f y - f x ≤ C * (y - x) :=
  F.ind (Q := fun y => f y - f x ≤ C * (y - x)) a l b lin fun P s t k m n a l b q => by
    --> ⊢ f t - f x ≤ C * (t - x)
    linarith [mvt_le l fun z _ _ => (h P z k ⟨m.1.trans ‹_›, le_trans ‹_› n.2⟩ lin lin).2, (h P s k m a lin).1, (h P t k n lin b).1]
lemma inc (a : F.a ≤ x) (l : x ≤ y) (b : y ≤ F.b) : (F.v x).γ ≤ (F.v y).γ ∧ (F.v x).a - (F.v y).a ∈ Set.Icc ((F.v x).γ * (y - x)) ((F.v y).γ * (y - x)) ∧
    (F.v y).α - (F.v x).α ≤ (F.v y).a * (y - x) + (F.v y).γ * (y - x) ^ 2 / 2 := by
  have k {x y C} (φ : ℝ → Env → ℝ) (a l b) (h : ∀ P s, P.Ok → P.α 3 s ≤ 0 → F.v s = P.v s → x ≤ s → s ≤ y → ∃ d, HD (fun s => φ s (Pat.v P s)) d s ∧ d ≤ C) :=
    F.mv (f := fun s => φ s (F.v s)) (fun P s => φ s (P.v s)) a l b fun P s k m a b => ⟨by rw [F.ev k m], h P s (F.ok k) (F.res k s m).γ.2.1 (F.ev k m) a b⟩
  --> k : ∀ {x y C : ℝ} (φ : ℝ → Env → ℝ), F.a ≤ x → x ≤ y → y ≤ F.b → (∀ (P : Pat) (s : ℝ), P.Ok → P.α 3 s ≤ 0 → F.v s = P.v s → x ≤ s → s ≤ y → ∃ d, HD (fun s => φ s (P.v s)) d s ∧ d ≤ C) → φ y (F.v y) - φ x (F.v x) ≤ C * (y - x)
  have g {x y} (a l b) := @k x y 0 (fun _ v => -v.γ) a l b fun P s O h _ _ _ => ⟨_, O.α.neg.neg, by simpa⟩
  --> g : ∀ {x y : ℝ}, F.a ≤ x → x ≤ y → y ≤ F.b → -(F.v y).γ - -(F.v x).γ ≤ 0 * (y - x)
  have u {x} (a l) := @k x y (F.v y).γ (fun _ v => -v.a) a l b fun P s O _ e c d => ⟨_, O.α.neg, by have := g (a.trans c) d b; simp [e] at this; /-> a✝ : F.a ≤ x✝¹;  l✝ : x✝¹ ≤ y;  P : Pat;  s : ℝ;  O : P.Ok;  x✝ : P.α 3 s ≤ 0;  e : F.v s = P.v s;  c : x ≤ s;  d : s ≤ y;  this : -(F.v y).γ ≤ P.α 2 s  ⊢ -P.α (1 + 1) s ≤ (F.v y).γ -/ linarith⟩
  --> u : ∀ {x : ℝ}, F.a ≤ x → x ≤ y → -(F.v y).a - -(F.v x).a ≤ (F.v y).γ * (y - x)
  have w := @k x y (-(F.v x).γ) (fun _ v => v.a) a l b fun P s O _ e c d => ⟨_, O.α, by have := g a c lin; simp [e] at this; /-> P : Pat;  s : ℝ;  O : P.Ok;  x✝ : P.α 3 s ≤ 0;  e : F.v s = P.v s;  c : x ≤ s;  d : s ≤ y;  this : P.α 2 s + (F.v x).γ ≤ 0  ⊢ P.α (1 + 1) s ≤ -(F.v x).γ -/ linarith⟩
  --> w : (F.v y).a - (F.v x).a ≤ -(F.v x).γ * (y - x)
  have z := @k x y (F.v y).a (fun s v => v.α + (F.v y).γ * (y - s) ^ 2 / 2) a l b fun P s O _ e c d => ⟨_, by hd [O.α], by have := u lin d; simp [e] at this ⊢; /-> P : Pat;  s : ℝ;  O : P.Ok;  x✝ : P.α 3 s ≤ 0;  e : F.v s = P.v s;  c : x ≤ s;  d : s ≤ y;  this : P.α 1 s ≤ (F.v y).a + (F.v y).γ * (y - s)  ⊢ P.α 1 s + -((F.v y).γ * (2 * (y - s))) / 2 ≤ (F.v y).a -/ linarith⟩
  --> z : (F.v y).α + (F.v y).γ * (y - y) ^ 2 / 2 - ((F.v x).α + (F.v y).γ * (y - x) ^ 2 / 2) ≤ (F.v y).a * (y - x)
  have := g a l b; have := u a l; /-> this✝ : -(F.v y).γ - -(F.v x).γ ≤ 0 * (y - x);  this : -(F.v y).a - -(F.v x).a ≤ (F.v y).γ * (y - x) -/ exact ⟨lin, ⟨lin, lin⟩, lin⟩
lemma dΨ {P} (h : F.S P) (m : s ∈ P.I) (L : Lp f f') : ∃ d, HasDerivWithinAt (fun s => (F.v s).Ψ f + F.k s) ((F.v s).E f (fun H => (F.v s).U 1 H * f' H) / 2 + d) P.I s ∧
    1e-50 ≤ d ∧ (P.α 3 s = 0 → d ≤ 3 * P.ε) := by
  obtain ⟨d, a, b, c⟩ := (F.ok h).dΨ (F.res h) m L; obtain ⟨k, e⟩ := F.ek h
  --> d : ℝ
  --> a : HasDerivWithinAt (fun s => (P.v s).Ψ f + P.k s) (((P.v s).E f fun H => P.U 0 s 1 H * f' H) / 2 + d) P.I s
  --> b : P.ε ≤ d;  c : P.α 3 s = 0 → d ≤ 3 * P.ε;  k : ℝ;  e : ∀ s ∈ P.I, F.k s = P.k s + k
  rw [F.ev h m]; /-> ⊢ ∃ d, HasDerivWithinAt (fun s => (F.v s).Ψ f + F.k s) (((P.v s).E f fun H => (P.v s).U 1 H * f' H) / 2 + d) P.I s ∧ … -/ exact ⟨d, (a.add_const k).congr_of_mem (fun s m => by rw [F.ev h m, e s m, add_assoc]) m, (F.res h s m).γ.2.2.1.trans b, c⟩
lemma ml (m : s ∈ F.I) (L : Lp f f') : (F.v s).E f (fun H => |(F.v s).U 1 H|) ≤ 1e51 := by
  obtain ⟨P, h, m⟩ := F.ex m; have Q := F.res h s m; have j := (F.ok h).U.j m 0
  --> P : Pat;  h : F.S P;  m : s ∈ P.I;  Q : P.Res s;  j : Jt (P.U 0 s)
  rw [F.ev h m]; /-> ⊢ ((P.v s).E f fun H => |(P.v s).U 1 H|) ≤ 1e51 -/ exact (((F.ok h).o m).mono L (Q.b · · |>.2)).trans (by simp; /-> ⊢ 1e50 * (1 + (P.v s).E f fun x => x) ≤ 1e51 -/ linarith [Q.m L])
lemma flow (m : s ∈ F.I) : Flow F.v (fun s => F.k s - 1e-50 * s) 0 F.a F.b s := by
  have c {S} := (hasDerivAt_const_mul (x := s) 1e-50).hasDerivWithinAt (s := S)
  --> c : ∀ {S : Set ℝ}, HasDerivWithinAt (fun y => 1e-50 * y) 1e-50 S s
  refine ⟨F.o m, (F.bd m).1.trans lin, fun L => (F.ml m L).trans lin, fun L l => ?_, fun L l => ?_⟩ <;> simp only [← add_sub_assoc]
  --> f✝ f'✝ : ℝ → ℝ;  L : Lp f✝ f'✝;  l : F.a < s
  --> ⊢ ContinuousWithinAt (fun s => (F.v s).Ψ f✝ + F.k s - 1e-50 * s) (Set.Iio s) s
  · obtain ⟨P, h, n⟩ := F.l s ⟨l, m.2⟩; obtain ⟨d, a, _⟩ := F.dΨ h ⟨n.1.le, n.2⟩ L
    --> P : Pat;  h : F.S P;  n : s ∈ Set.Ioc P.s₀ P.s₁;  d : ℝ
    --> a : HasDerivWithinAt (fun s => (F.v s).Ψ f✝ + F.k s) (((F.v s).E f✝ fun H => (F.v s).U 1 H * f'✝ H) / 2 + d) P.I s
    --> right✝ : 1e-50 ≤ d ∧ (P.α 3 s = 0 → d ≤ 3 * P.ε)
    exact ((a.sub c).mono_of_mem_nhdsWithin (Icc_mem_nhdsLT_of_mem n)).continuousWithinAt
  --> f✝ f'✝ : ℝ → ℝ;  L : Lp f✝ f'✝;  l : s < F.b
  --> ⊢ (∀ (g : ℝ → ℝ), T1 g → ContinuousWithinAt (fun s => (F.v s).E f✝ g) (Set.Ioi s) s) ∧ ∃ d, HasDerivWithinAt (fun s => (F.v s).Ψ f✝ + F.k s - 1e-50 * s) d (Set.Ioi s) s ∧ ((F.v s).E f✝ fun H => ((F.v s).U 1 H / 2 + 0 H) * f'✝ H) ≤ d
  obtain ⟨P, h, n⟩ := F.r s ⟨m.1, l⟩; have m : s ∈ P.I := ⟨n.1, n.2.le⟩; have n := Icc_mem_nhdsGT_of_mem n
  --> P : Pat;  h : F.S P;  n✝ : s ∈ Set.Ico P.s₀ P.s₁;  n : Set.Icc P.s₀ P.s₁ ∈ 𝓝[>] s
  obtain ⟨d, a, b, _⟩ := F.dΨ h m L; obtain ⟨W, g, _⟩ := (F.ok h).gf (F.res h) m L
  --> d : ℝ
  --> a : HasDerivWithinAt (fun s => (F.v s).Ψ f✝ + F.k s) (((F.v s).E f✝ fun H => (F.v s).U 1 H * f'✝ H) / 2 + d) P.I s
  --> b : 1e-50 ≤ d;  right✝¹ : P.α 3 s = 0 → d ≤ 3 * P.ε;  W : ℝ → ℝ → ℝ
  --> g : Gp P.s₀ P.s₁ P.v (fun x => f✝) W
  --> right✝ : (P.v s).E f✝ (W s) = (P.v s).E f✝ fun H => P.R s H + s⁻¹ / 2 - P.α 2 s * (P.U 0 s 1 H * f'✝ H) / 2 + P.α 3 s * (P.Φ 0 s 0 H - f✝ H)
  exact ⟨fun _ t => ((g.E' m t).continuousWithinAt.congr_of_mem (fun _ m => by rw [F.ev h m]) m).mono_of_mem_nhdsWithin n,
    _, (a.sub c).mono_of_mem_nhdsWithin n, by simp [div_mul_eq_mul_div]; /-> ⊢ ((F.v s).E f✝ fun x => (F.v s).U 1 x * f'✝ x) / 2 ≤ ((F.v s).E f✝ fun H => (F.v s).U 1 H * f'✝ H) / 2 + d - 1e-50 -/ linarith⟩
end Fam
theorem flow_mono {v k} {μ f f' : ℝ → ℝ → ℝ} (F : ∀ s ∈ Set.Icc a b, Flow v k (μ s) a b s) (ax : a ≤ x) (l : x ≤ y) (yb : y ≤ b) (L : ∀ s, x ≤ s → s ≤ y → Lp (f s) (f' s))
    (h : ∀ s t, x ≤ s → s < t → t ≤ y → ∀ H ≥ 0, f s H ≤ f t H + C * (t - s))
    (d : ∀ s, x ≤ s → s < y → ∃ g, T1 g ∧ 0 ≤ (v s).E (f s) (fun H => ((v s).U 1 H / 2 + μ s H) * f' s H + g H) ∧
      ∀ η > 0, ∀ᶠ t in 𝓝[>] s, ∀ H ≥ 0, (t - s) * (g H - η) ≤ f t H - f s H) : (v x).Ψ (f x) + k x ≤ (v y).Ψ (f y) + k y := by
  have F s (_ : x ≤ s) (_ : s ≤ y) := F s ⟨lin, lin⟩
  --> F : ∀ (s : ℝ), x ≤ s → s ≤ y → Flow v k (μ s) a b s
  refine le_of_dl (2 * (y - x)) fun N n => ?_
  --> N : ℕ;  n : N ≠ 0  ⊢ (v x).Ψ (f x) + k x ≤ (v y).Ψ (f y) + k y + 2 * (y - x) * dl N
  have p : 0 < dl N := by unfold dl; /-> ⊢ 0 < (√↑N)⁻¹ -/ positivity
  refine rind (Q := fun y => (v x).Ψ (f x) + k x ≤ (v y).Ψ (f y) + k y + 2 * (y - x) * dl N) l lin (fun s ⟨a, b⟩ q => ?_) fun s ⟨a, b⟩ q => ?_
  --> F✝ : ∀ s ∈ Set.Icc a✝ b✝, Flow v k (μ s) a✝ b✝ s;  ax : a✝ ≤ x;  yb : y ≤ b✝
  --> F : ∀ (s : ℝ), x ≤ s → s ≤ y → Flow v k (μ s) a✝ b✝ s;  s : ℝ;  x✝ : s ∈ Set.Ico x y
  --> q : (v x).Ψ (f x) + k x ≤ (v s).Ψ (f s) + k s + 2 * (s - x) * dl N;  a : x ≤ s;  b : s < y
  --> ⊢ ∀ᶠ (t : ℝ) in 𝓝[>] s, (v x).Ψ (f x) + k x ≤ (v t).Ψ (f t) + k t + 2 * (t - x) * dl N
  · obtain ⟨g, t, e, d⟩ := d s a b; have K := L s a b.le; obtain ⟨c, D, u, w⟩ := (F s a b.le).r K lin
    --> g : ℝ → ℝ;  t : T1 g;  e : 0 ≤ (v s).E (f s) fun H => ((v s).U 1 H / 2 + μ s H) * f' s H + g H
    --> d : ∀ η > 0, ∀ᶠ (t : ℝ) in 𝓝[>] s, ∀ H ≥ 0, (t - s) * (g H - η) ≤ f t H - f s H;  K : Lp (f s) (f' s)
    --> c : ∀ (g : ℝ → ℝ), T1 g → ContinuousWithinAt (fun s_1 => (v s_1).E (f s) g) (Set.Ioi s) s;  D : ℝ
    --> u : HasDerivWithinAt (fun s_1 => (v s_1).Ψ (f s) + k s_1) D (Set.Ioi s) s
    --> w : ((v s).E (f s) fun H => ((v s).U 1 H / 2 + μ s H) * f' s H) ≤ D
    rw [Env.add] at e
    --> e : 0 ≤ ((v s).E (f s) fun H => ((v s).U 1 H / 2 + μ s H) * f' s H) + (v s).E (f s) g
    filter_upwards [d _ p, Ioc_mem_nhdsGT b, (((hasDerivWithinAt_iff_tendsto_slope' (by simp)).1 u).add (c g t)).eventually_const_le (u := -dl N) lin] with t d ⟨m, n⟩ u
    --> t : ℝ;  d : ∀ H ≥ 0, (t - s) * (g H - dl N) ≤ f t H - f s H;  m : s < t;  n : t ≤ y
    --> u : -dl N ≤ slope (fun s_1 => (v s_1).Ψ (f s) + k s_1) s t + (v t).E (f s) g
    have o := (F t lin n).o; have L := L t lin n; have m := sub_pos.2 m
    --> o : (v t).Ok;  L : Lp (f t) (f' t);  m : 0 < t - s
    have d := o.mono K d; simp [slope_def_field] at d u; field_simp at u; /-> d : (t - s) * ((v t).E (f s) g - dl N) ≤ (v t).E (f s) (f t) - (v t).E (f s) (f s);  u : -(dl N * (t - s)) ≤ (v t).Ψ (f s) + k t - ((v s).Ψ (f s) + k s) + (t - s) * (v t).E (f s) g -/ linarith [o.tan K L]
  --> F✝ : ∀ s ∈ Set.Icc a✝ b✝, Flow v k (μ s) a✝ b✝ s;  ax : a✝ ≤ x;  yb : y ≤ b✝
  --> F : ∀ (s : ℝ), x ≤ s → s ≤ y → Flow v k (μ s) a✝ b✝ s;  s : ℝ;  x✝ : s ∈ Set.Ioc x y
  --> q : ∀ t ∈ Set.Ico x s, (v x).Ψ (f x) + k x ≤ (v t).Ψ (f t) + k t + 2 * (t - x) * dl N;  a : x < s
  --> b : s ≤ y  ⊢ (v x).Ψ (f x) + k x ≤ (v s).Ψ (f s) + k s + 2 * (s - x) * dl N
  have K := L s a.le b
  --> K : Lp (f s) (f' s)
  refine le_trans (ge_of_tendsto (((F s a.le b).l K lin).add (Continuous.continuousWithinAt (f := fun t => C * (s - t) + 2 * (t - x) * dl N) (by fun_prop))) ?_) (by simp)
  --> ⊢ ∀ᶠ (c : ℝ) in 𝓝[<] s, (v x).Ψ (f x) + k x ≤ ((fun s_1 => (v s_1).Ψ (f s) + k s_1) + fun t => C * (s - t) + 2 * (t - x) * dl N) c
  filter_upwards [Ico_mem_nhdsLT a] with t m; have := m.2
  --> t : ℝ;  m : t ∈ Set.Ico x s;  this : t < s
  --> ⊢ (v x).Ψ (f x) + k x ≤ ((fun s_1 => (v s_1).Ψ (f s) + k s_1) + fun t => C * (s - t) + 2 * (t - x) * dl N) t
  simp; /-> ⊢ (v x).Ψ (f x) + k x ≤ (v t).Ψ (f s) + k t + (C * (s - t) + 2 * (t - x) * dl N) -/ linarith [q t m, (F t m.1 lin).o.Ψ_le (L t m.1 lin) K (h t s m.1 m.2 b)]
end Q
end
end

section -- Q.Cmp
noncomputable section
open Finset Real Filter Topology
set_option autoImplicit false
set_option maxHeartbeats 400000
namespace Q
open Pr
open Lean Meta Elab Tactic in
/-- Generalises the real terms that have a binder as an argument. -/
elab "atom1" : tactic => liftMetaTactic fun g => do
  let r ← IO.mkRef none
  (← instantiateMVars (← g.getType)).forEach' fun e => do
    if !e.hasLooseBVars && e.getAppArgs.any (·.isLambda) then if (← whnfR (← inferType e)).isConstOf ``Real then r.set (some e); return false
    return true
  let some e ← r.get | failure
  return [(← g.generalize #[{expr := e}]).2]
macro "fld" : tactic => `(tactic| ((try apply le_of_eq); (try beta_reduce); (repeat atom1); (try field_simp) <;> ring1))
variable {f g p q : ℝ → ℝ} {a b s x v L C A K γ δ η : ℝ}
macro "lc " e:term : tactic => `(tactic| linear_combination (norm := ((try beta_reduce); first
  | ring1 | linarith | fld | ((first | apply le_of_sub_nonneg | apply lt_of_sub_pos | skip); ring_nf <;> first | positivity | skip))) $e:term)
def Ty (L C : ℝ) (f p : ℝ → ℝ) := ∀ x, |p x| ≤ L ∧ ∀ v, |f (x + v) - f x - p x * v| ≤ C * |v| ^ 2
namespace Ty
lemma C0 (h : Ty L C f p) : 0 ≤ C := by simpa using ann ((h 0).2 1)
lemma d (h : Ty L C f p) (x) : HD f (p x) x := hasDerivAt_iff_isLittleO_nhds_zero.2 <|
  (Asymptotics.IsBigO.of_bound C (.of_forall (by simpa [mul_comm] using (h x).2))).trans_isLittleO (Asymptotics.isLittleO_pow_id (𝕜 := ℝ) one_lt_two)
lemma bds (h : Ty L C f p) (x) (k : |v| ≤ b) : |f (x + v) - f x| ≤ L * b ∧ |f (x + v) - f x - p x * v| ≤ C * b ^ 2 ∧ |p (x + v) - p x| ≤ 2 * C * b := by
  have := h.C0; have := ann (h x).1
  --> this✝ : 0 ≤ C;  this : 0 ≤ L
  refine ⟨?_, ?_, ?_⟩ <;> grw [← k]; /-> ⊢ |f (x + v) - f x| ≤ L * |v| -/ simpa using mvt (a := x) (b := x + v) (fun z _ => h.d z) fun z _ => (h z).1
  --> ⊢ |f (x + v) - f x - p x * v| ≤ C * |v| ^ 2
  exact (h x).2 v; by_cases z : v = 0; /-> z : v = 0  ⊢ |p (x + v) - p x| ≤ 2 * C * |v| -/ simp [z]
  --> z : ¬v = 0  ⊢ |p (x + v) - p x| ≤ 2 * C * |v|
  exact le_of_mul_le_mul_right (abs_mul _ v ▸ acg (aadd ((h x).2 v) ((h (x + v)).2 (-v))) (by ring_nf) (by rw [abs_neg]; linarith)) (abs_pos.2 z)
lemma lp (h : Ty 2 C f p) : Lp f p := .of (Differentiable.continuous fun x => (h.d x).differentiableAt).measurable (deriv_eq h.d ▸ measurable_deriv f) (fun x _ => h.d x) fun x _ => (h x).1
lemma mono (h : Ty L C f p) (a : L ≤ A := by linarith) (b : C ≤ K := by linarith) : Ty A K f p := fun x => ⟨(h x).1.trans a, fun v => by grw [(h x).2, b]⟩
lemma of (d : ∀ x, HD f (p x) x) (b : ∀ x, |p x| ≤ L) (l : ∀ x y, |p x - p y| ≤ C * |x - y|) : Ty L C f p := fun x => ⟨b x, fun v =>
  acg (mvt_pow (C := C) 1 (fun v => ((d _).comp_const_add x v).fun_sub (hasDerivAt_const_mul (p x))) (fun v => by simpa using l (x + v) x) v) (by ring_nf) le_rfl⟩
lemma ce' {X} (ν : Pr X) {f p : X → ℝ → ℝ} (h : ∀ z, Ty L C (f z) (p z)) (k : 0 ≤ γ) : ∃ q, Ty L (C + 2 * γ * L ^ 2) (fun x => ν.ce γ (f · x)) q :=
  ⟨_, fun x => let μ := ν.tilt (γ * f · x); ⟨μ.bd fun z => (h z x).1, fun v =>
    acg (aadd (ν.ce_t2 k (f · x) fun z => ((h z).bds x (le_refl |v|)).1) (μ.bd fun z => (h z x).2 v)) (by simp [Pi.add_def, μ])⟩⟩
lemma comp (h : Ty L C f p) (k : Ty A K g q) : Ty (L * A) (C * A ^ 2 + L * K) (fun x => f (g x)) fun x => p (g x) * q x := fun x =>
  ⟨amul (h _).1 (k _).1, fun v => acg (aadd (h.bds (g x) (k.bds x (le_refl |v|)).1).2.1 (amul (h (g x)).1 ((k x).2 v))) (by ring_nf)⟩
end Ty
lemma prim (c : Continuous f) (e : f.Even) : ∃ G, (∀ x, HD G (f x) x) ∧ G.Odd :=
  ⟨_, fun x => (c.integral_hasStrictDerivAt 0 x).hasDerivAt, fun x => by
    --> ⊢ ∫ (x : ℝ) in 0..-x, f x = -∫ (x : ℝ) in 0..x, f x
    simpa [e _, intervalIntegral.integral_symm 0 x] using intervalIntegral.integral_comp_neg (a := 0) (b := -x) f⟩
def Lip (L : ℝ) (f : ℝ → ℝ) := ∀ x y, |f x - f y| ≤ L * |x - y|
lemma Lip.cont (h : Lip L f) : Continuous f := (LipschitzWith.of_dist_le' (f := f) h).continuous
lemma Lip.smooth (h : Lip L f) (e : f.Even) (p : 0 < η) : ∃ g q, Ty L (L / η) g q ∧ g.Even ∧ ∀ x, |g x - f x| ≤ L * η := by
  obtain ⟨G, d, o⟩ := prim h.cont e; have : 0 ≤ L := by simpa using ann (h 1 0)
  --> G : ℝ → ℝ;  d : ∀ (x : ℝ), HD G (f x) x;  o : Function.Odd G
  refine ⟨_, _, .of (fun x => (((d _).comp_add_const x η).fun_sub ((d _).comp_sub_const x η)).div_const (η + η)) (fun x => (adiv (h ..)).trans ?_)
    fun x y => acg (adiv (c := η + η) (asub (h (x + η) (y + η)) (h (x - η) (y - η)))) (by ring) ?_, fun x => by grind [Function.Odd.eq o (x + η), o (x - η)], fun x =>
    acg (adiv (c := η + η) (mvt (a := x - η) (b := x + η) (C := L * η) (fun z _ => (d z).fun_sub (hasDerivAt_const_mul (f x))) fun z m => by grw [h z x]; gcongr; /-> x z : ℝ;  m : z ∈ Set.uIcc (x - η) (x + η)  ⊢ |z - x| ≤ η -/ grind [Set.mem_uIcc]))
    (by field_simp; ring) ?_⟩ <;> simp [abs_of_pos (add_pos p p)] <;> field_simp <;> linarith
lemma Ty.zeta (h : Ty 2 C f p) (e : f.Even) (d0 : 0 < δ) : ∃ ζ, ζ 0 = 0 ∧ ∀ x, HD ζ ((f (x + δ) + f (x - δ) - 2 * f x) / δ ^ 2) x ∧ |ζ x - p x| ≤ 2 * C * δ := by
  obtain ⟨G, d, o⟩ := prim (Differentiable.continuous fun x => (h.d x).differentiableAt) e
  --> G : ℝ → ℝ;  d : ∀ (x : ℝ), HD G (f x) x;  o : Function.Odd G
  refine ⟨_, ?_, fun x => ⟨((((d _).comp_add_const x δ).fun_add ((d _).comp_sub_const x δ)).fun_sub ((d x).const_mul 2)).div_const _, ?_⟩⟩; /-> ⊢ (G (0 + δ) + G (0 - δ) - 2 * G 0) / δ ^ 2 = 0 -/ simp [o _, o.map_zero]
  --> x : ℝ  ⊢ |(G (x + δ) + G (x - δ) - 2 * G x) / δ ^ 2 - p x| ≤ 2 * C * δ
  refine acg (adiv (c := δ ^ 2) (mvt (a := 0) (b := δ) (C := 2 * C * δ ^ 2) (fun u _ => (((d _).comp_const_add x u).fun_add ((d _).comp_const_sub x u)).fun_sub
    ((hasDerivAt_pow 2 u).const_mul (p x))) fun u m => have m : |u| ≤ δ := by grind [Set.mem_uIcc]
    acg (asub (h.bds x m).2.1 (h.bds x (aneg m)).2.1) (by ring_nf))) ?_ ?_ <;> simp [abs_of_pos d0] <;> field_simp <;> linarith
def St (γ δ : ℝ) (μ f : ℝ → ℝ) (x : ℝ) := (unif Bool).ce γ fun z => f (x + (sg z * δ + δ ^ 2 * μ x))
variable {μ : ℝ → ℝ}
lemma St_even (e : f.Even) (o : μ.Odd) : (St γ δ μ f).Even := fun x => by
  --> ⊢ St γ δ μ f (-x) = St γ δ μ f x
  have k z : f (-x + (z + δ ^ 2 * μ (-x))) = f (x + (-z + δ ^ 2 * μ x)) := by rw [o, ← e]; /-> ⊢ f (-(-x + (z + δ ^ 2 * -μ x))) = f (x + (-z + δ ^ 2 * μ x)) -/ ring_nf
  simp only [St, k]; simp [ce, lme]; /-> ⊢ (if γ = 0 then (f (x + (-δ + δ ^ 2 * μ x)) + f (x + (δ + δ ^ 2 * μ x))) / 2 else log ((rexp (γ * f (x + (-δ + δ ^ 2 * μ x))) + rexp (γ * f (x + (δ + δ ^ 2 * μ x)))) / 2) / γ) = if γ = 0 then (f (x + (δ + δ ^ 2 * μ x)) + f (x + (-δ + δ ^ 2 * μ x))) / 2 else log ((rexp (γ * f (x + (δ + δ ^ 2 * μ x))) + rexp (γ * f (x + (-δ + δ ^ 2 * μ x)))) / 2) / γ -/ ring_nf
lemma Ty.st (h : Ty 2 C f p) (d0 : 0 < δ) (d2 : δ ≤ 2) (g0 : 0 ≤ γ) (g2 : γ ≤ 2) (m : |μ x| ≤ 4) : |St γ δ μ f x - f x| ≤ 2000 * (1 + C) * δ ^ 2 ∧
    St γ δ μ f x - f x ≤ (f (x + δ) + f (x - δ) - 2 * f x) / 2 + δ ^ 2 * (μ x * p x + γ / 2 * p x ^ 2 + 200000 * (1 + C) * δ) := by
  have d := (abs_of_pos d0).le; have c := h.C0
  --> d : |δ| ≤ δ;  c : 0 ≤ C
  have w := amul (apow d 2) m; have w' : |δ ^ 2 * μ x| ≤ 8 * δ := w.trans (by nlinarith)
  --> w : |δ ^ 2 * μ x| ≤ δ ^ 2 * 4
  have k z := h.bds x (aadd (amul (@sg_le z) d) w')
  --> k : ∀ (z : Bool), |f (x + (sg z * δ + δ ^ 2 * μ x)) - f x| ≤ 2 * (1 * δ + 8 * δ) ∧ |f (x + (sg z * δ + δ ^ 2 * μ x)) - f x - p x * (sg z * δ + δ ^ 2 * μ x)| ≤ C * (1 * δ + 8 * δ) ^ 2 ∧ |p (x + (sg z * δ + δ ^ 2 * μ x)) - p x| ≤ 2 * C * (1 * δ + 8 * δ)
  have e : St γ δ μ f x - f x = (unif Bool).ce γ fun z => f (x + (sg z * δ + δ ^ 2 * μ x)) - f x := (ce_addc ..).symm
  rw [e]; constructor
  --> ⊢ |(unif Bool).ce γ fun z => f (x + (sg z * δ + δ ^ 2 * μ x)) - f x| ≤ 2000 * (1 + C) * δ ^ 2
  · exact acg (aadd ((unif _).ce_t2 g0 0 (k · |>.1)) (aadd ((unif _).bd (k · |>.2.1)) (amul (h x).1 w))) (by simp [show (unif Bool).ce γ 0 = 0 by simp [ce, lme]]; /-> ⊢ ((unif Bool).ce γ …) = ((unif Bool).ce γ fun z => f (x + (sg z * δ + δ ^ 2 * μ x)) - f x) - (f (x + (δ + δ ^ 2 * μ x)) - f x + (f (x + (-δ + δ ^ 2 * μ x)) - f x)) / 2 + ((f (x + (δ + δ ^ 2 * μ x)) - f x - p x * (δ + δ ^ 2 * μ x) + (f (x + (-δ + δ ^ 2 * μ x)) - f x - p x * (-δ + δ ^ 2 * μ x))) / 2 + p x * (δ ^ 2 * μ x)) -/ ring)
      (by linear_combination δ ^ 2 * (648 * g2 + 1919 * c + 696 * zero_le_one (α := ℝ)))
  --> ⊢ ((unif Bool).ce γ fun z => f (x + (sg z * δ + δ ^ 2 * μ x)) - f x) ≤ …
  have a z := le_of_abs_le (aadd (h.bds (x + sg z * δ) (le_refl |δ ^ 2 * μ x|)).2.1 (amul (h.bds x (amul (@sg_le z) d)).2.2 w))
  --> a : ∀ (z : Bool), f (x + sg z * δ + δ ^ 2 * μ x) - f (x + sg z * δ) - p (x + sg z * δ) * (δ ^ 2 * μ x) + (p (x + sg z * δ) - p x) * (δ ^ 2 * μ x) ≤ C * |δ ^ 2 * μ x| ^ 2 + 2 * C * (1 * δ) * (δ ^ 2 * 4)
  have t := le_of_abs_le (aadd ((unif _).ce_taylor g0 (k · |>.1)) (adiv (c := 8) (amul ((abs_of_nonneg g0).trans_le g2)
    (amul (asub (k true).2.1 (k false).2.1) (aadd (asub (k true).1 (k false).1) (amul (h x).1 (aadd d d)))))))
  have a := add_le_add (a true) (a false); have u := le_of_abs_le (amul w w'); simp only [sq_abs, var, av_bool, sg_t, sg_f, Nat.abs_ofNat, add_assoc x, one_mul, neg_one_mul, sub_eq_add_neg x] at a t ⊢
  --> u : δ ^ 2 * μ x * (δ ^ 2 * μ x) ≤ δ ^ 2 * 4 * (8 * δ)
  --> a : f (x + (δ + δ ^ 2 * μ x)) - f (x + δ) - p (x + δ) * (δ ^ 2 * μ x) + (p (x + δ) - p x) * (δ ^ 2 * μ x) + (f (x + (-δ + δ ^ 2 * μ x)) - f (x + -δ) - p (x + -δ) * (δ ^ 2 * μ x) + (p (x + -δ) - p x) * (δ ^ 2 * μ x)) ≤ C * (δ ^ 2 * μ x) ^ 2 + 2 * C * δ * (δ ^ 2 * 4) + (C * (δ ^ 2 * μ x) ^ 2 + 2 * C * δ * (δ ^ 2 * 4))
  --> ⊢ … ≤ (f (x + δ) + f (x + -δ) - 2 * f x) / 2 + …
  linear_combination t + a / 2 + C * u + δ ^ 3 * (34992 * pow_le_pow_left₀ g0 g2 2 + 198340 * c + 60032 * zero_le_one (α := ℝ))
variable {v : ℝ → Env} {k : ℝ → ℝ} {μ : ℝ → ℝ → ℝ}
theorem flow_step (F : ∀ s ∈ Set.Icc a b, Flow v k (μ s) a b s) (C K : ℝ) : ∃ D, ∀ {s δ γ f p q}, Ty 2 C f p → Ty 2 C (St γ δ (μ s) f) q → f.Even →
    a ≤ s → s + δ ^ 2 ≤ b → 0 ≤ δ → δ ≤ 2 → 0 ≤ γ → (∀ t, s ≤ t → t ≤ s + δ ^ 2 → γ ≤ (v t).γ ∧ T1 (μ t) ∧ ∀ x, |μ t x| ≤ 4 ∧ |μ t x - μ s x| ≤ K * δ) →
    (v s).Ψ (St γ δ (μ s) f) + k s ≤ (v (s + δ ^ 2)).Ψ f + k (s + δ ^ 2) + D * δ ^ 3 := by
  let A := 4002 * (1 + C); let D := 200000 * (1 + C) + (1e52 + 8) * (A + 2 * C) + 2 * K
  refine ⟨D, fun {s δ γ f p q} h h' e sa sb d0 d2 g0 m => ?_⟩
  --> s δ γ : ℝ;  f p q : ℝ → ℝ;  h : Ty 2 C f p;  h' : Ty 2 C (St γ δ (μ s) f) q;  e : Function.Even f
  --> sa : a ≤ s;  sb : s + δ ^ 2 ≤ b;  d0 : 0 ≤ δ;  d2 : δ ≤ 2;  g0 : 0 ≤ γ
  --> m : ∀ (t : ℝ), s ≤ t → t ≤ s + δ ^ 2 → γ ≤ (v t).γ ∧ T1 (μ t) ∧ ∀ (x : ℝ), |μ t x| ≤ 4 ∧ |μ t x - μ s x| ≤ K * δ
  rcases d0.eq_or_lt with rfl | d0; unfold St; /-> h' : Ty 2 C (St γ 0 (μ s) f) q;  sb : s + 0 ^ 2 ≤ b;  d0 : 0 ≤ 0;  d2 : 0 ≤ 2;  m : ∀ (t : ℝ), s ≤ t → t ≤ s + 0 ^ 2 → γ ≤ (v t).γ ∧ T1 (μ t) ∧ ∀ (x : ℝ), |μ t x| ≤ 4 ∧ |μ t x - μ s x| ≤ K * 0  ⊢ ((v s).Ψ fun x => (unif Bool).ce γ fun z => f (x + (sg z * 0 + 0 ^ 2 * μ s x))) + k s ≤ (v (s + 0 ^ 2)).Ψ f + k (s + 0 ^ 2) + D * 0 ^ 3 -/ simp +contextual [ce]
  --> d0 : 0 < δ
  have l : s ≤ s + δ ^ 2 := by nlinarith
  have F' t (_ : s ≤ t) (_ : t ≤ s + δ ^ 2) := F t ⟨lin, lin⟩
  --> F' : ∀ (t : ℝ), s ≤ t → t ≤ s + δ ^ 2 → Flow v k (μ t) a b t
  have d := (abs_of_pos d0).le; have c := h.C0; obtain ⟨g2, -, m0⟩ := m s le_rfl l
  --> d : |δ| ≤ δ;  c : 0 ≤ C;  g2 : γ ≤ (v s).γ;  m0 : ∀ (x : ℝ), |μ s x| ≤ 4 ∧ |μ s x - μ s x| ≤ K * δ
  have S x := h.st d0 d2 g0 (g2.trans (F' s le_rfl l).γ) (m0 x).1
  --> S : ∀ (x : ℝ), |St γ δ (μ s) f x - f x| ≤ 2000 * (1 + C) * δ ^ 2 ∧ St γ δ (μ s) f x - f x ≤ (f (x + δ) + f (x - δ) - 2 * f x) / 2 + δ ^ 2 * (μ s x * p x + γ / 2 * p x ^ 2 + 200000 * (1 + C) * δ)
  generalize St γ δ (μ s) f = g at *; obtain ⟨ζ, z, dz⟩ := h.zeta e d0
  --> g : ℝ → ℝ;  h' : Ty 2 C g q;  S : ∀ (x : ℝ), |g x - f x| ≤ 2000 * (1 + C) * δ ^ 2 ∧ g x - f x ≤ …
  --> ζ : ℝ → ℝ;  z : ζ 0 = 0
  --> dz : ∀ (x : ℝ), HD ζ ((f (x + δ) + f (x - δ) - 2 * f x) / δ ^ 2) x ∧ |ζ x - p x| ≤ 2 * C * δ
  --> ⊢ (v s).Ψ g + k s ≤ (v (s + δ ^ 2)).Ψ f + k (s + δ ^ 2) + D * δ ^ 3
  have qp x : |q x - p x| ≤ A * δ := acg (adiv (c := δ) (aadd (asub (h.bds x d).2.1 (h'.bds x d).2.1) (asub (S (x + δ)).1 (S x).1))) (by field_simp; /-> x : ℝ  ⊢ (q x - p x) * δ = f (x + δ) - f x - p x * δ - (g (x + δ) - g x - q x * δ) + (g (x + δ) - f (x + δ) - (g x - f x)) -/ ring)
    (by rw [abs_of_pos d0]; unfold A; field_simp; /-> x : ℝ  ⊢ (1 + 1) * (C + 2000 * (1 + C)) ≤ (1 + C) * 4002 -/ linarith)
  let τ t := (t - s) / δ ^ 2
  have w t (a : s ≤ t) (b : t ≤ s + δ ^ 2) : |τ t| ≤ τ t ∧ |1 - τ t| ≤ 1 - τ t := ⟨(abs_of_nonneg (div_nonneg lin pos)).le, (abs_of_nonneg (sub_nonneg.2 ((div_le_one pos).2 lin))).le⟩
  have L t (a b) : Lp (fun x => τ t * f x + (1 - τ t) * g x + D * δ * (t - s)) fun x => τ t * p x + (1 - τ t) * q x := Ty.lp (C := C) fun x =>
    let ⟨a, b⟩ := w t a b; ⟨acg (aadd (amul a (h x).1) (amul b (h' x).1)), fun v => acg (aadd (amul a ((h x).2 v)) (amul b ((h' x).2 v)))⟩
  have L1 := h.lp; have L2 := h'.lp
  --> L1 : Lp f p;  L2 : Lp g q
  refine le_trans (by simp [τ]) <| (flow_mono (C := 2000 * (1 + C) - D * δ) F sa l sb L (fun x y _ l _ H _ => ?_) fun t a b => ⟨fun x => (f x - g x) / δ ^ 2 + D * δ, tme, ?_,
    fun η p => eventually_nhdsWithin_of_forall fun x (l : t < x) H _ => by linear_combination η * l⟩).trans ?_
  --> x y : ℝ;  x✝² : s ≤ x;  l : x < y;  x✝¹ : y ≤ s + δ ^ 2;  H : ℝ;  x✝ : H ≥ 0
  --> ⊢ τ x * f H + (1 - τ x) * g H + D * δ * (x - s) ≤ τ y * f H + (1 - τ y) * g H + D * δ * (y - s) + (2000 * (1 + C) - D * δ) * (y - x)
  · have l := sub_pos.2 l; have := (div_le_iff₀ pos).2 (le_of_abs_le (S H).1); /-> l : 0 < y - x;  this : (g H - f H) / δ ^ 2 ≤ 2000 * (1 + C) -/ linear_combination (y - x) * this
  swap; grw [(F' _ l le_rfl).o.Ψ_le (c := D * δ ^ 3) (L _ l le_rfl) L1 fun H _ => by simp [τ, d0.ne']; linarith]; /-> ⊢ (v (s + δ ^ 2)).Ψ f + D * δ ^ 3 + k (s + δ ^ 2) ≤ (v (s + δ ^ 2)).Ψ f + k (s + δ ^ 2) + D * δ ^ 3 -/ linarith
  --> F : ∀ s ∈ Set.Icc a✝ b✝, Flow v k (μ s) a✝ b✝ s;  sa : a✝ ≤ s;  sb : s + δ ^ 2 ≤ b✝
  --> F' : ∀ (t : ℝ), s ≤ t → t ≤ s + δ ^ 2 → Flow v k (μ t) a✝ b✝ t;  t : ℝ;  a : s ≤ t;  b : t < s + δ ^ 2
  --> ⊢ 0 ≤ (v t).E (fun x => τ t * f x + (1 - τ t) * g x + D * δ * (t - s)) fun H => ((v t).U 1 H / 2 + μ t H) * (τ t * p H + (1 - τ t) * q H) + (fun x => (f x - g x) / δ ^ 2 + D * δ) H
  have L := L t a b.le; obtain ⟨o, g2, ml, -⟩ := F' t a b.le; obtain ⟨g1, t1, m⟩ := m t a b.le; have j := o.j
  --> L : Lp (fun x => τ t * f x + (1 - τ t) * g x + D * δ * (t - s)) fun x => τ t * p x + (1 - τ t) * q x
  --> o : (v t).Ok;  g2 : (v t).γ ≤ 2
  --> ml : ∀ {f f' : ℝ → ℝ}, Lp f f' → ((v t).E f fun H => |(v t).U 1 H|) ≤ 1e52
  --> r✝ : ∀ {f f' : ℝ → ℝ}, Lp f f' → t < b✝ → (∀ (g : ℝ → ℝ), T1 g → ContinuousWithinAt (fun s => (v s).E f g) (Set.Ioi t) t) ∧ ∃ d, HasDerivWithinAt (fun s => (v s).Ψ f + k s) d (Set.Ioi t) t ∧ ((v t).E f fun H => ((v t).U 1 H / 2 + μ t H) * f' H) ≤ d
  --> g1 : γ ≤ (v t).γ;  t1 : T1 (μ t);  m : ∀ (x : ℝ), |μ t x| ≤ 4 ∧ |μ t x - μ s x| ≤ K * δ
  --> j : Jt (v t).U
  have t2 : T1 ζ := .of _ 0 ⟨(Differentiable.continuous fun x => (dz x).1.differentiableAt).measurable, fun x _ => by simpa using aadd (dz x).2 (h x).1⟩
  have t3 δ : T1 fun x => f (x + δ) := Ty.lp (C := C) (p := fun x => p (x + δ)) (fun x => by simpa only [add_right_comm x δ] using h (x + δ)) |>.t
  have t4 : T1 fun x => f (x - δ) := t3 _
  have t3 := t3 δ; have st := o.stein L (fun x _ => (dz x).1) z
  --> t3 : T1 fun x => f (x + δ)
  --> st : ((v t).E (fun x => τ t * f x + (1 - τ t) * g x + D * δ * (t - s)) fun H => ζ H * ((v t).U 1 H - (v t).γ * (τ t * p H + (1 - τ t) * q H))) = (v t).E (fun x => τ t * f x + (1 - τ t) * g x + D * δ * (t - s)) fun x => (f (x + δ) + f (x - δ) - 2 * f x) / δ ^ 2
  refine le_trans ?_ (o.mono L (g := fun H => (ζ H * ((v t).U 1 H - (v t).γ * (τ t * p H + (1 - τ t) * q H)) - (f (H + δ) + f (H - δ) - 2 * f H) / δ ^ 2) / 2 +
    (A + 2 * C) * δ * (1e52 - |(v t).U 1 H| / 2)) fun H _ => ?_)
  --> ⊢ 0 ≤ (v t).E … fun H => (ζ H * ((v t).U 1 H - (v t).γ * (τ t * p H + (1 - τ t) * q H)) - (f (H + δ) + f (H - δ) - 2 * f H) / δ ^ 2) / 2 + (A + 2 * C) * δ * (1e52 - |(v t).U 1 H| / 2)
  · rw [Env.add, Env.divc, Env.sub, st]; simp; /-> ⊢ 0 ≤ (A + 2 * C) * δ * (1e52 - ((v t).E … fun x => |(v t).U 1 x|) / 2) -/ exact mul_nonneg pos (by linarith [ml L])
  --> H : ℝ;  x✝ : H ≥ 0
  --> ⊢ (ζ H * ((v t).U 1 H - (v t).γ * (τ t * p H + (1 - τ t) * q H)) - (f (H + δ) + f (H - δ) - 2 * f H) / δ ^ 2) / 2 + (A + 2 * C) * δ * (1e52 - |(v t).U 1 H| / 2) ≤ …
  have u := amul (x := 1 - τ t) (a := 1) (by linarith [w t a b.le, abs_nonneg (τ t)]) (qp H); have b := L.b H ‹_›
  --> F : ∀ s ∈ Set.Icc a✝ b✝¹, Flow v k (μ s) a✝ b✝¹ s;  sb : s + δ ^ 2 ≤ b✝¹
  --> F' : ∀ (t : ℝ), s ≤ t → t ≤ s + δ ^ 2 → Flow v k (μ t) a✝ b✝¹ t
  --> r✝ : ∀ {f f' : ℝ → ℝ}, Lp f f' → t < b✝¹ → …;  u : |(1 - τ t) * (q H - p H)| ≤ 1 * (A * δ)
  --> b : |τ t * p H + (1 - τ t) * q H| ≤ 2
  have := (abs_le.1 (aadd (aadd (adiv (c := 2) (aadd (amul (le_refl |(v t).U 1 H|) (asub u (dz H).2)) (amul ((abs_of_nonneg o.γ).trans_le g2) (aadd (amul (dz H).2 b) (amul (h H).1 u)))))
    (amul (m H).2 b)) (amul (m0 H).1 u))).1
  --> this : -((|(v t).U 1 H| * (1 * (A * δ) + 2 * C * δ) + 2 * (2 * C * δ * 2 + 2 * (1 * (A * δ)))) / |2| + K * δ * 2 + 4 * (1 * (A * δ))) ≤ ((v t).U 1 H * ((1 - τ t) * (q H - p H) - (ζ H - p H)) + (v t).γ * ((ζ H - p H) * (τ t * p H + (1 - τ t) * q H) + p H * ((1 - τ t) * (q H - p H)))) / 2 + (μ t H - μ s H) * (τ t * p H + (1 - τ t) * q H) + μ s H * ((1 - τ t) * (q H - p H))
  rw [abs_two] at this; have A0 : 0 ≤ (2 * A + 12 * C) * δ := pos
  --> this : -(… / 2 + K * δ * 2 + 4 * (1 * (A * δ))) ≤ …
  linear_combination (norm := skip) this + (S H).2 / δ ^ 2 + p H ^ 2 / 2 * g1 + A0
  apply le_of_eq; unfold D; clear * - d0; field_simp; /-> a b : ℝ  ⊢ (long) -/ ring
lemma Fam.cmp (F : Fam) {Q γ : ℕ → ℝ} (h : Ty 2 C f p) (e : f.Even) (b : F.a + Q 0 ≤ F.b) (b4 : Q 0 ≤ 4) (m : Antitone Q)
    (k : ∀ l, 0 ≤ Q l ∧ Q l ^ 2 - Q (l + 1) ^ 2 ≤ η ∧ γ (l + 1) = (F.v (F.a + Q (l + 1))).γ) (l) :
    let X s f := (F.v s).Ψ f + (F.k s - 1e-50 * s) - ((F.v s).α - (s - F.a) * (F.v s).a) / 2 + (F.v s).γ * η / 4
    ∃ C K, ∀ N ≠ 0, (∃ p, Ty 2 C (Rec Q γ N f l) p) ∧ (Rec Q γ N f l).Even ∧
    X (F.a + Q l) (Rec Q γ N f l) - (∑ l ∈ range l, γ (l + 1) * (Q l ^ 2 - Q (l + 1) ^ 2)) / 4 ≤ X (F.a + Q 0) f + K * dl N := by
  induction' l with l ih; /-> ⊢ let X := …; ∃ C K, ∀ (N : ℕ), N ≠ 0 → (∃ p, Ty 2 C (Rec Q γ N f 0) p) ∧ Function.Even (Rec Q γ N f 0) ∧ X (F.a + Q 0) (Rec Q γ N f 0) - (∑ l ∈ range 0, …) / 4 ≤ X (F.a + Q 0) f + K * dl N -/ exact ⟨C, 0, fun _ _ => ⟨⟨p, h⟩, e, by simp [Rec]⟩⟩
  --> ih : let X := fun s f => (F.v s).Ψ f + (F.k s - 1e-50 * s) - ((F.v s).α - (s - F.a) * (F.v s).a) / 2 + (F.v s).γ * η / 4; ∃ C K, ∀ (N : ℕ), N ≠ 0 → (∃ p, Ty 2 C (Rec Q γ N f l) p) ∧ Function.Even (Rec Q γ N f l) ∧ X (F.a + Q l) (Rec Q γ N f l) - (∑ l ∈ range l, γ (l + 1) * (Q l ^ 2 - Q (l + 1) ^ 2)) / 4 ≤ X (F.a + Q 0) f + K * dl N
  --> ⊢ let X := …; ∃ C K, ∀ (N : ℕ), N ≠ 0 → (∃ p, Ty 2 C (Rec Q γ N f (l + 1)) p) ∧ Function.Even (Rec Q γ N f (l + 1)) ∧ X (F.a + Q (l + 1)) (Rec Q γ N f (l + 1)) - (∑ l ∈ range (l + 1), …) / 4 ≤ X (F.a + Q 0) f + K * dl N
  obtain ⟨C, K, ih⟩ := ih; obtain ⟨D, S⟩ := flow_step (fun _ => F.flow) (C + 2 * γ (l + 1) * 2 ^ 2) 0
  --> h : Ty 2 C✝ f p;  K : ℝ
  --> ih : ∀ (N : ℕ), N ≠ 0 → (∃ p, Ty 2 C (Rec Q γ N f l) p) ∧ Function.Even (Rec Q γ N f l) ∧ (fun s f => …) (F.a + Q l) (Rec Q γ N f l) - … ≤ (fun s f => (F.v s).Ψ f + (F.k s - 1e-50 * s) - ((F.v s).α - (s - F.a) * (F.v s).a) / 2 + (F.v s).γ * η / 4) (F.a + Q 0) f + K * dl N
  --> D : ℝ
  obtain ⟨-, k1, k2⟩ := k l; have k0 := (k (l + 1)).1; have m0 := m l.zero_le; have m1 := m l.le_succ
  --> k1 : Q l ^ 2 - Q (l + 1) ^ 2 ≤ η;  k2 : γ (l + 1) = (F.v (F.a + Q (l + 1))).γ;  k0 : 0 ≤ Q (l + 1)
  --> m0 : Q l ≤ Q 0;  m1 : Q l.succ ≤ Q l
  have g0 : 0 ≤ γ (l + 1) := k2 ▸ (F.o ⟨lin, lin⟩).γ
  simp only [Rec]; have d0 := sqrt_nonneg (Q l - Q (l + 1)); have d2 := sq_sqrt (sub_nonneg.2 m1); generalize √_ = d at *
  --> d : ℝ;  d0 : 0 ≤ d;  d2 : d ^ 2 = Q l - Q l.succ  ⊢ (long)
  refine ⟨C + 2 * γ (l + 1) * 2 ^ 2, K + D * d ^ 3, fun N n => ?_⟩
  --> N : ℕ;  n : N ≠ 0  ⊢ (long)
  obtain ⟨⟨p, h⟩, e, ih⟩ := ih N n; generalize Rec Q γ N f l = g at *
  --> h✝ : Ty 2 C✝ f p✝;  g : ℝ → ℝ;  h : Ty 2 C g p;  e : Function.Even g;  ih : … (F.a + Q l) g - … ≤ …
  --> ⊢ (long)
  let G (r : ℕ) := Sm (rad d ^ r) (dl N) (γ (l + 1)) g
  have T r : ∃ q, Ty 2 _ (G r) q := Ty.ce' _ (p := fun z x => p (x + dl N • z)) (fun z x => by simpa only [add_right_comm x (_ • z)] using h (x + dl N • z)) g0
  --> T : ∀ (r : ℕ), ∃ q, Ty 2 (C + 2 * γ (l + 1) * 2 ^ 2) (G r) q  ⊢ (long)
  have n0 := dl_nn N
  --> n0 : 0 ≤ dl N  ⊢ (long)
  have R r (l' : r ≤ N) : (G r).Even ∧ ∀ s, s + r * (d * dl N) ^ 2 = F.a + Q l →
      (F.v s).Ψ (G r) + (F.k s - 1e-50 * s) ≤ (F.v (F.a + Q l)).Ψ g + (F.k (F.a + Q l) - 1e-50 * (F.a + Q l)) + r * D * (d * dl N) ^ 3 := by
    induction' r with r ih; /-> l' : 0 ≤ N  ⊢ Function.Even (G 0) ∧ ∀ (s : ℝ), s + ↑0 * (d * dl N) ^ 2 = F.a + Q l → (F.v s).Ψ (G 0) + (F.k s - 1e-50 * s) ≤ … + ↑0 * D * (d * dl N) ^ 3 -/ simpa [G]
    --> ih : r ≤ N → Function.Even (G r) ∧ ∀ (s : ℝ), s + ↑r * (d * dl N) ^ 2 = F.a + Q l → (F.v s).Ψ (G r) + (F.k s - 1e-50 * s) ≤ (F.v (F.a + Q l)).Ψ g + (F.k (F.a + Q l) - 1e-50 * (F.a + Q l)) + ↑r * D * (d * dl N) ^ 3
    --> l' : r + 1 ≤ N
    --> ⊢ Function.Even (G (r + 1)) ∧ ∀ (s : ℝ), s + ↑(r + 1) * (d * dl N) ^ 2 = F.a + Q l → (F.v s).Ψ (G (r + 1)) + (F.k s - 1e-50 * s) ≤ … + ↑(r + 1) * D * (d * dl N) ^ 3
    obtain ⟨e, ih⟩ := ih (by omega); obtain ⟨_, h⟩ := T r; obtain ⟨_, h'⟩ := T (r + 1)
    --> e : Function.Even (G r)
    --> ih : ∀ (s : ℝ), s + ↑r * (d * dl N) ^ 2 = F.a + Q l → (F.v s).Ψ (G r) + (F.k s - 1e-50 * s) ≤ (F.v (F.a + Q l)).Ψ g + (F.k (F.a + Q l) - 1e-50 * (F.a + Q l)) + ↑r * D * (d * dl N) ^ 3
    --> h : Ty 2 (C + 2 * γ (l + 1) * 2 ^ 2) (G r) w✝¹;  h' : Ty 2 (C + 2 * γ (l + 1) * 2 ^ 2) (G (r + 1)) w✝
    rw [show G (r + 1) = St (γ (l + 1)) (d * dl N) 0 (G r) by ext; simp only [G, pow_succ', Sm_mul]; rw [Sm, rad, ce_map]; simp [St, mul_comm (dl N), mul_assoc]] at h' ⊢
    --> h' : Ty 2 (C + 2 * γ (l + 1) * 2 ^ 2) (St (γ (l + 1)) (d * dl N) 0 (G r)) w✝
    --> ⊢ Function.Even (St (γ (l + 1)) (d * dl N) 0 (G r)) ∧ ∀ (s : ℝ), … → (F.v s).Ψ (St (γ (l + 1)) (d * dl N) 0 (G r)) + (F.k s - 1e-50 * s) ≤ …
    refine ⟨St_even e .zero, fun s z => ?_⟩
    --> s : ℝ;  z : s + ↑(r + 1) * (d * dl N) ^ 2 = F.a + Q l
    have u : ↑(r + 1) * (d * dl N) ^ 2 ≤ d ^ 2 := by grw [l']; /-> ⊢ ↑N * (d * dl N) ^ 2 ≤ d ^ 2 -/ linear_combination d ^ 2 * dl_N n
    have : 0 ≤ r * (d * dl N) ^ 2 := pos
    push_cast at z u ⊢
    --> z : s + (↑r + 1) * (d * dl N) ^ 2 = F.a + Q l;  u : (↑r + 1) * (d * dl N) ^ 2 ≤ d ^ 2
    --> ⊢ … ≤ … + (↑r + 1) * D * (d * dl N) ^ 3
    linarith [ih (s + (d * dl N) ^ 2) lin, S (s := s) h h' e lin lin pos (by grw [dl_le]; nlinarith only [d2, k0, m0, b4]) g0 fun t _ _ => ⟨k2 ▸ (F.inc lin lin lin).1, .const, by simp⟩]
  refine ⟨T N, (R N le_rfl).1, ?_⟩
  obtain ⟨a, b, c⟩ := @Fam.inc (F.a + Q (l + 1)) (F.a + Q l) F lin lin lin; have a := sub_nonneg.2 a
  --> a✝ : (F.v (F.a + Q (l + 1))).γ ≤ (F.v (F.a + Q l)).γ
  --> b : (F.v (F.a + Q (l + 1))).a - (F.v (F.a + Q l)).a ∈ Set.Icc ((F.v (F.a + Q (l + 1))).γ * (F.a + Q l - (F.a + Q (l + 1)))) ((F.v (F.a + Q l)).γ * (F.a + Q l - (F.a + Q (l + 1))))
  --> c : (F.v (F.a + Q l)).α - (F.v (F.a + Q (l + 1))).α ≤ (F.v (F.a + Q l)).a * (F.a + Q l - (F.a + Q (l + 1))) + (F.v (F.a + Q l)).γ * (F.a + Q l - (F.a + Q (l + 1))) ^ 2 / 2
  --> a : 0 ≤ (F.v (F.a + Q l)).γ - (F.v (F.a + Q (l + 1))).γ  ⊢ (long)
  rw [sum_range_succ]; linear_combination ih + (R N le_rfl).2 (F.a + Q (l + 1)) (by linear_combination d ^ 2 * dl_N n + d2) + D * d ^ 3 * dl N * dl_N n +
    c / 2 + Q (l + 1) / 2 * b.2 + mul_le_mul_of_nonneg_left k1 a / 4 - (Q l ^ 2 - Q (l + 1) ^ 2) / 4 * k2
lemma net (N : ℕ) (p : 0 < N) (S : Set (ℝ × ℝ)) (n : S.Nonempty) (h : ∀ p ∈ S, |p.1| ≤ 2 ∧ p.2 ≤ C) :
    ∃ r : Fin (4 * N + 1) → ℝ × ℝ, (∀ a, r a ∈ S) ∧ ∀ p ∈ S, ∃ a, |p.1 - (r a).1| ≤ 1 / N ∧ p.2 ≤ (r a).2 + 1 / N := by
  have k (a : ℕ) : ∃ r ∈ S, ∀ p ∈ S, ⌊(p.1 + 2) * N⌋ = a → ⌊(r.1 + 2) * N⌋ = a ∧ ⌊p.2 * N⌋ ≤ ⌊r.2 * N⌋ := by
    by_cases e : ∃ z, ∃ p ∈ S, ⌊(p.1 + 2) * N⌋ = a ∧ ⌊p.2 * N⌋ = z; swap; /-> e : ¬∃ z, ∃ p ∈ S, ⌊(p.1 + 2) * ↑N⌋ = ↑a ∧ ⌊p.2 * ↑N⌋ = z -/ exact n.imp fun _ h => ⟨h, fun p a b => (e ⟨_, p, a, b, rfl⟩).elim⟩
    --> e : ∃ z, ∃ p ∈ S, ⌊(p.1 + 2) * ↑N⌋ = ↑a ∧ ⌊p.2 * ↑N⌋ = z
    obtain ⟨_, ⟨r, a, b, rfl⟩, c⟩ := Int.exists_greatest_of_bdd ⟨⌊C * N⌋, by rintro _ ⟨p, a, _, rfl⟩; grw [(h p a).2]⟩ e
    --> e : ∃ z, ∃ p ∈ S, ⌊(p.1 + 2) * ↑N⌋ = ↑a✝ ∧ ⌊p.2 * ↑N⌋ = z;  r : ℝ × ℝ;  a : r ∈ S
    --> b : ⌊(r.1 + 2) * ↑N⌋ = ↑a✝
    --> c : ∀ (z : ℤ), (∃ p ∈ S, ⌊(p.1 + 2) * ↑N⌋ = ↑a✝ ∧ ⌊p.2 * ↑N⌋ = z) → z ≤ ⌊r.2 * ↑N⌋
    --> ⊢ ∃ r ∈ S, ∀ p ∈ S, ⌊(p.1 + 2) * ↑N⌋ = ↑a✝ → ⌊(r.1 + 2) * ↑N⌋ = ↑a✝ ∧ ⌊p.2 * ↑N⌋ ≤ ⌊r.2 * ↑N⌋
    exact ⟨r, a, fun p a d => ⟨b, c _ ⟨p, a, d, rfl⟩⟩⟩
  choose r a b using k; refine ⟨(r ·), (a ·), fun q m => ?_⟩; have c := abs_le.1 (h q m).1
  --> r : ℕ → ℝ × ℝ;  a : ∀ (a : ℕ), r a ∈ S
  --> b : ∀ (a : ℕ), ∀ p ∈ S, ⌊(p.1 + 2) * ↑N⌋ = ↑a → ⌊((r a).1 + 2) * ↑N⌋ = ↑a ∧ ⌊p.2 * ↑N⌋ ≤ ⌊(r a).2 * ↑N⌋
  --> q : ℝ × ℝ;  m : q ∈ S;  c : -2 ≤ q.1 ∧ q.1 ≤ 2
  --> ⊢ ∃ a, |q.1 - ((fun x => r ↑x) a).1| ≤ 1 / ↑N ∧ q.2 ≤ ((fun x => r ↑x) a).2 + 1 / ↑N
  obtain ⟨a, e⟩ := Int.eq_ofNat_of_zero_le (Int.floor_nonneg.2 (mul_nonneg (a := q.1 + 2) lin N.cast_nonneg)); obtain ⟨u, w⟩ := b a q m e
  --> a : ℕ;  e : ⌊(q.1 + 2) * ↑N⌋ = ↑a;  u : ⌊((r a).1 + 2) * ↑N⌋ = ↑a;  w : ⌊q.2 * ↑N⌋ ≤ ⌊(r a).2 * ↑N⌋
  refine ⟨⟨a, by zify; grw [← e, Int.floor_lt, c.2]; push_cast; linarith⟩, acg (adiv (c := N) (Int.abs_sub_lt_one_of_floor_eq_floor (e.trans u.symm)).le) (by field_simp; ring) (by simp), ?_⟩
  --> ⊢ q.2 ≤ ((fun x => r ↑x) ⟨a, ⋯⟩).2 + 1 / ↑N
  rw [Int.floor_le_iff] at w; grw [Int.floor_le] at w; field_simp; /-> w : q.2 * ↑N < (r a).2 * ↑N + 1  ⊢ q.2 * ↑N ≤ (r a).2 * ↑N + 1 -/ linarith
variable [Ch] [M : Md] {V : Filter W} {q u : ℝ}
lemma gwhp (hV : V ≤ FF) (e : ∀ {n : ℕ+}, Fin n → ℝ → ℝ) (x y : ∀ ω : W, Fin ω.n → ℝ) (hq : Zr V fun ω => av (x ω · ^ 2) - q)
    (h : ∀ ω i, |x ω i| ≤ 2 ∧ ∀ H, y ω i + H * x ω i ≤ e i H)
    (k : ∀ η > 0, ∀ G ≥ 2, ∃ (Q γ : ℕ → ℝ) (l : ℕ) (K : ℝ), Antitone Q ∧ Antitone γ ∧ 0 ≤ γ ∧ γ 0 = G ∧ Q 0 = q ∧ Q l = 0 ∧ ∀ᶠ n : ℕ+ in M.V, ∀ N ≠ 0,
      av (fun i : Fin n => Rec Q γ N (e i) l 0) - (∑ l ∈ range l, γ (l + 1) * (Q l ^ 2 - Q (l + 1) ^ 2)) / 4 ≤ b + η + K * dl N) :
    Le V fun ω : W => Hq ω.J (x ω) / ω.n + av (y ω) - b := by
  refine .of 1.5 fun η p _ => ?_; obtain ⟨l, l0, op⟩ := FFop p
  --> η : ℝ;  p : η > 0;  x✝ : η ≤ 1;  l : ℝ;  l0 : l > 0
  --> op : ∀ᶠ (ω : W) in FF, ∀ (x y : Fin ↑ω.n → ℝ), (∀ (i : Fin ↑ω.n), |x i| ≤ 4) → (∀ (i : Fin ↑ω.n), |y i| ≤ 4) → Hb ω.J x y ≤ ↑↑ω.n * (η + l * ↑(unif (Fin ↑ω.n)) fun i => |y i|)
  --> ⊢ Le V fun x_1 => Hq x_1.J (x x_1) / ↑↑x_1.n + ↑(unif (Fin ↑x_1.n)) (y x_1) - b - 1.5 * η
  refine .nat (fun x => (l / 2 + 1) * x ^ 2 + 29 / 2 * x) fun N n0 => ?_
  --> N : ℕ;  n0 : 0 < N  ⊢ Le V fun x_1 => … - ((l / 2 + 1) * (1 / ↑N) ^ 2 + 29 / 2 * (1 / ↑N))
  obtain ⟨Q, γ, j, K, mQ, mγ, γ0, eγ, rfl, z, k⟩ := k η p (2 * N ^ 3) (by norm_cast; /-> ⊢ 2 ≤ 2 * N ^ 3 -/ simpa [Nat.one_le_iff_ne_zero] using n0.ne')
  --> Q γ : ℕ → ℝ;  j : ℕ;  K : ℝ;  mQ : Antitone Q;  mγ : Antitone γ;  γ0 : 0 ≤ γ;  eγ : γ 0 = 2 * ↑N ^ 3
  --> hq : Zr V fun ω => (↑(unif (Fin ↑ω.n)) fun x_1 => x ω x_1 ^ 2) - Q 0
  --> k✝ : ∀ η > 0, ∀ G ≥ 2, ∃ Q_1 γ l K, Antitone Q_1 ∧ Antitone γ ∧ 0 ≤ γ ∧ γ 0 = G ∧ Q_1 0 = Q 0 ∧ Q_1 l = 0 ∧ ∀ᶠ (n : ℕ+) in ↑Md.V, ∀ (N : ℕ), N ≠ 0 → (↑(unif (Fin ↑n)) fun i => Rec Q_1 γ N (e i) l 0) - (∑ l ∈ range l, γ (l + 1) * (Q_1 l ^ 2 - Q_1 (l + 1) ^ 2)) / 4 ≤ b + η + K * dl N
  --> z : Q j = 0
  --> k : ∀ᶠ (n : ℕ+) in ↑Md.V, ∀ (N : ℕ), N ≠ 0 → (↑(unif (Fin ↑n)) fun i => Rec Q γ N (e i) j 0) - (∑ l ∈ range j, …) / 4 ≤ b + η + K * dl N
  choose r r1 r2 using fun (n : ℕ+) (i : Fin n) => net (C := e i 0) (N ^ 2) pos {p | |p.1| ≤ 2 ∧ ∀ H, p.2 + H * p.1 ≤ e i H} ⟨(_, _), h ⟨n, 0, 0, 0, i, i⟩ i⟩ fun p h => ⟨h.1, by linarith [h.2 0]⟩
  --> r : (n : ℕ+) → Fin ↑n → Fin (4 * N ^ 2 + 1) → ℝ × ℝ
  --> r1 : ∀ (n : ℕ+) (i : Fin ↑n) (a : Fin (4 * N ^ 2 + 1)), r n i a ∈ {p | |p.1| ≤ 2 ∧ ∀ (H : ℝ), p.2 + H * p.1 ≤ e i H}
  --> r2 : ∀ (n : ℕ+) (i : Fin ↑n), ∀ p ∈ {p | |p.1| ≤ 2 ∧ ∀ (H : ℝ), p.2 + H * p.1 ≤ e i H}, ∃ a, |p.1 - (r n i a).1| ≤ 1 / ↑(N ^ 2) ∧ p.2 ≤ (r n i a).2 + 1 / ↑(N ^ 2)
  have G0 : 0 < γ 0 := eγ ▸ pos
  let Y (n : ℕ+) (a : Fin n → _) := ∑ i, (r n i (a i)).2 - γ 0 * (n / 4 * (av (fun i => (r n i (a i)).1 ^ 2) - Q 0) ^ 2 + 4)
  let X n (J : JJ n) := (unif _).ce (γ 0) fun a => Y n a + Hq J fun i => (r n i (a i)).1
  have c : Zr FF fun ω : W => (X _ ω.J - av (X ω.n)) / ω.n := .markov <| (M.hV.fn (16 * · ^ 2)).sq fun n => by
    --> n : ℕ+  ⊢ (↑(law n) fun ω => |(X ω.n ω.J - ↑(unif (JJ ω.n)) (X ω.n)) / ↑↑ω.n|) ^ 2 ≤ 16 * dl ↑n ^ 2
    have := var_prod univ (fun e => rad fun a : Fin n → _ => ft e fun i => (r n i (a i)).1) ((unif _).ce (γ 0)) _ (fun e x =>
      (unif Bool).var_le fun z => ce_lip _ (g := x) G0.le fun a => acg (amul (@sg_le z) (ft_bd (fun i => (r1 n i (a i)).1) e)) (add_sub_cancel_left ..) le_rfl) (Y n)
    --> this : ((∏ i, rad fun a => ft i fun i => (r n i (a i)).1).var fun v => (unif (Fin ↑n → Fin (4 * N ^ 2 + 1))).ce (γ 0) (Y n + v)) ≤ ∑ i, (1 * (2 ^ 2 * dl ↑n)) ^ 2
    simp [rad, prod_unif, var_eq, Pi.add_def, ← Hq.eq_1] at this
    --> this : (↑(unif (Fin ↑n × Fin ↑n → Bool)) fun a => ((… (γ 0) fun i => Y n i + Hq a fun i_1 => (r n i_1 (i i_1)).1) - ↑(unif (Fin ↑n × Fin ↑n → Bool)) fun a => (unif (Fin ↑n → Fin (4 * N ^ 2 + 1))).ce (γ 0) fun i => Y n i + Hq a fun i_1 => (r n i_1 (i i_1)).1) ^ 2) ≤ ↑↑n * ↑↑n * (2 ^ 2 * dl ↑n) ^ 2
    grw [Pr.sq_le]; simp [law, div_pow, X]; grw [this]; field_simp; /-> ⊢ 2 ^ 4 * dl ↑n ^ 2 ≤ dl ↑n ^ 2 * 16 -/ linarith
  --> c : Zr FF fun ω => (X ω.n ω.J - ↑(unif (JJ ω.n)) (X ω.n)) / ↑↑ω.n
  have hn := FFn.eventually k
  --> hn : ∀ᶠ (x : W) in FF, ∀ (N : ℕ), N ≠ 0 → (↑(unif (Fin ↑x.n)) fun i => Rec Q γ N (e i) j 0) - (∑ l ∈ range j, γ (l + 1) * (Q l ^ 2 - Q (l + 1) ^ 2)) / 4 ≤ b + η + K * dl N
  refine ((c.add (Zdl.fn (fun x => 4 * γ 0 * x ^ 2 + 1536 * γ 0 ^ 2 * x))).le.mono hV).ev ?_
  --> ⊢ ∀ᶠ (ω : W) in V, Hq ω.J (x ω) / ↑↑ω.n + ↑(unif (Fin ↑ω.n)) (y ω) - b - 1.5 * η - … ≤ (X ω.n ω.J - ↑(unif (JJ ω.n)) (X ω.n)) / ↑↑ω.n + (4 * γ 0 * dl ↑ω.n ^ 2 + 1536 * γ 0 ^ 2 * dl ↑ω.n)
  filter_upwards [hV op, hV hn, hq.ab.le (1 / (N ^ 2 : ℕ)) pos] with ω op k hq
  --> ω : W
  --> op : ∀ (x y : Fin ↑ω.n → ℝ), (∀ (i : Fin ↑ω.n), |x i| ≤ 4) → (∀ (i : Fin ↑ω.n), |y i| ≤ 4) → Hb ω.J x y ≤ ↑↑ω.n * (η + l * ↑(unif (Fin ↑ω.n)) fun i => |y i|)
  --> k : ∀ (N : ℕ), N ≠ 0 → (↑(unif (Fin ↑ω.n)) fun i => Rec Q γ N (e i) j 0) - … ≤ b + η + K * dl N
  --> hq : |(↑(unif (Fin ↑ω.n)) fun x_1 => x ω x_1 ^ 2) - Q 0| ≤ 1 / ↑(N ^ 2)
  obtain ⟨C, g⟩ := guerra _ (fun i a => (r _ i a).2) (fun i a => (r1 ω.n i a).1) mQ mγ γ0 G0 z
  --> C : ℝ
  have g : av (X ω.n) ≤ ω.n * (b + η + 1536 * γ 0 ^ 2 * dl ω.n) := le_of_dl (C + ω.n * K) fun N h => (g N h).trans <| by
    --> n0 : 0 < N✝;  eγ : γ 0 = 2 * ↑N✝ ^ 3;  r : (n : ℕ+) → Fin ↑n → Fin (4 * N✝ ^ 2 + 1) → ℝ × ℝ
    --> r1 : ∀ (n : ℕ+) (i : Fin ↑n) (a : Fin (4 * N✝ ^ 2 + 1)), …
    --> r2 : ∀ (n : ℕ+) (i : Fin ↑n), ∀ p ∈ …, ∃ a, |p.1 - (r n i a).1| ≤ 1 / ↑(N✝ ^ 2) ∧ p.2 ≤ (r n i a).2 + 1 / ↑(N✝ ^ 2)
    --> Y : (n : ℕ+) → (Fin ↑n → Fin (4 * N✝ ^ 2 + 1)) → ℝ
    --> hq : |(↑(unif (Fin ↑ω.n)) fun x_1 => x ω x_1 ^ 2) - Q 0| ≤ 1 / ↑(N✝ ^ 2);  h : N ≠ 0
    --> ⊢ ∑ i, Rec Q γ N (fun H => (unif (Fin (4 * N✝ ^ 2 + 1))).ce (γ 0) fun a => (r ω.n i a).2 + H * (r ω.n i a).1) j 0 - ↑↑ω.n / 4 * ∑ l ∈ range j, γ (l + 1) * (Q l ^ 2 - Q (l + 1) ^ 2) + 1536 * γ 0 ^ 2 * ↑↑ω.n * dl ↑ω.n + C * dl N ≤ ↑↑ω.n * (b + η + 1536 * γ 0 ^ 2 * dl ↑ω.n) + (C + ↑↑ω.n * K) * dl N
    have m {f g : ℝ → ℝ} (h : f ≤ g) (l : ℕ) : Rec Q γ N f l ≤ Rec Q γ N g l := l.rec h fun _ h _ => ce_mono _ (γ0 _) fun _ => h _
    grw [sum_le_sum fun i _ => m (g := e i) (fun H => (ce_mono (unif _) G0.le fun a => (r1 ω.n i a).2 H).trans (by simp [ce, G0.ne'])) j 0, sum_n]
    --> ⊢ (↑↑ω.n * ↑(unif (Fin ↑ω.n)) fun i => Rec Q γ N (e i) j 0) - … + 1536 * γ 0 ^ 2 * ↑↑ω.n * dl ↑ω.n + C * dl N ≤ …
    linear_combination (ω.n : ℝ) * k N h
  choose a a1 a2 using fun i => r2 _ i (_, _) (h ω i)
  --> a : Fin ↑ω.n → Fin (4 * N ^ 2 + 1)
  --> a1 : ∀ (i : Fin ↑ω.n), |(x ω i, y ω i).1 - (r ω.n i (a i)).1| ≤ 1 / ↑(N ^ 2)
  --> a2 : ∀ (i : Fin ↑ω.n), (x ω i, y ω i).2 ≤ (r ω.n i (a i)).2 + 1 / ↑(N ^ 2)
  have k1 := log_le_log pos (le_av (fun a => exp_nonneg (γ 0 * (Y _ a + Hq ω.J fun i => (r _ i (a i)).1))) a)
  --> k1 : log (rexp (γ 0 * (Y ω.n a + Hq ω.J fun i => (r ω.n i (a i)).1))) ≤ log (↑(Fintype.card (Fin ↑ω.n → Fin (4 * N ^ 2 + 1))) * ↑(unif (Fin ↑ω.n → Fin (4 * N ^ 2 + 1))) fun a => rexp (γ 0 * (Y ω.n a + Hq ω.J fun i => (r ω.n i (a i)).1)))
  have k2 : X _ ω.J = _ := if_neg G0.ne'
  --> k2 : X ω.n ω.J = ((unif (Fin ↑ω.n → Fin (4 * N ^ 2 + 1))).lme fun x => γ 0 * (fun a => Y ω.n a + Hq ω.J fun i => (r ω.n i (a i)).1) x) / γ 0
  rw [log_exp, log_mul pos pos, Fintype.card_fun, Nat.cast_pow, log_pow] at k1; grw [log_le_sub_one_of_pos (x := Fintype.card _) pos] at k1
  --> k1 : γ 0 * … ≤ ↑(Fintype.card (Fin ↑ω.n)) * (↑(Fintype.card (Fin (4 * N ^ 2 + 1))) - 1) + log (… …)
  have k3 := asq (asub hq ((unif _).bd fun i => amul (a1 i) (aadd (h ω i).1 (r1 _ i (a i)).1)))
  --> k3 : ((↑(unif (Fin ↑ω.n)) fun x_1 => x ω x_1 ^ 2) - Q 0 - ↑(unif (Fin ↑ω.n)) fun i => ((x ω i, y ω i).1 - (r ω.n i (a i)).1) * (x ω i + (r ω.n i (a i)).1)) ^ 2 ≤ (1 / ↑(N ^ 2) + 1 / ↑(N ^ 2) * (2 + 2)) ^ 2
  have k4 := op _ _ (fun i => (aadd (h ω i).1 (r1 _ i (a i)).1).trans lin) fun i => (a1 i).trans (by grw [one_div, Nat.cast_inv_le_one]; /-> i : Fin ↑ω.n  ⊢ 1 ≤ 4 -/ simp)
  --> k4 : (Hb ω.J (fun i => x ω i + (r ω.n i (a i)).1) fun i => (x ω i, y ω i).1 - (r ω.n i (a i)).1) ≤ ↑↑ω.n * (η + l * ↑(unif (Fin ↑ω.n)) fun i => |(x ω i, y ω i).1 - (r ω.n i (a i)).1|)
  have k5 x y : Hb ω.J (fun i => x i + y i) (fun i => x i - y i) = 2 * (Hq ω.J x - Hq ω.J y) := by
    simp only [Hq, Hb, ft, ← sum_sub_distrib, mul_sum]; congr! 1; split_ifs <;> ring
  grw [k5, Pr.le _ a1] at k4
  --> k4 : 2 * (Hq ω.J (x ω) - Hq ω.J fun i => (r ω.n i (a i)).1) ≤ ↑↑ω.n * (η + l * (1 / ↑(N ^ 2)))
  linear_combination (norm := skip) (g + k1 / γ 0 - k2 + k4 / 2) / (ω.n : ℝ) + γ 0 / 4 * k3 + (unif _).mono a2
  apply le_of_eq; simp [Y, lme, dl_sq, eγ, sum_n, mul_comm (x _ _ - _), ← sq_sub_sq]; fld
lemma Fam.gb (F : Fam) (hV : V ≤ FF) (H : ∀ {n : ℕ+}, Fin n → ℝ) (m y : ∀ ω : W, Fin ω.n → ℝ) (hq : Zr V fun ω => M.u ^ 2 * av (fun i => (m ω i - M.c i) ^ 2) - q)
    (q0 : 0 ≤ q) (q4 : q ≤ 4) (qb : F.a + q ≤ F.b) (u0 : 0 < M.u) (u1 : M.u ≤ 1) (L : Lp f p) (l : Lip 1 f) (e : f.Even)
    (h : ∀ ω i, |m ω i| ≤ 1 ∧ ∀ H, y ω i + H * m ω i ≤ f H) (z : (M.u = 1 ∧ ∀ n i, @M.c n i = 0) ∨ ∀ s ∈ F.I, (F.v s).γ = 0)
    (st : ∀ᶠ n : ℕ+ in M.V, ∀ C g p, Ty 2 C g p → g.Even → av (fun i : Fin n => g (H i)) ≤ (F.v F.a).Ψ g + F.k F.a + A) :
    Le V fun ω : W => M.u * Hq ω.J (fun i => m ω i - M.c i) / ω.n + av (fun i => y ω i + H i * m ω i) -
      ((F.v (F.a + q)).Ψ f + F.k (F.a + q) + A - 1e-50 * q - ((F.v (F.a + q)).α - (F.v F.a).α - q * (F.v (F.a + q)).a) / 2) := by
  generalize eb : (F.v _).Ψ f + _ + A - _ - _ = b
  --> b : ℝ
  --> eb : (F.v (F.a + q)).Ψ f + F.k (F.a + q) + A - 1e-50 * q - ((F.v (F.a + q)).α - (F.v F.a).α - q * (F.v (F.a + q)).a) / 2 = b
  --> ⊢ Le V fun ω => … - b
  refine ((gwhp (q := q) (b := M.u * b) hV (fun i x => M.u * (f (H i + x) - M.c i * x)) (fun ω i => M.u * (m ω i - M.c i)) (fun ω i => M.u * (y ω i + H i * m ω i)) (hq.cg (by simp [mul_pow]))
    (fun ω i => ⟨acg (amul (abs_of_pos u0).le (asub (h ω i).1 (M.hc i))), fun x => by linear_combination M.u * (h ω i).2 (H i + x)⟩) fun η p G G2 => ?_).cm M.u⁻¹).cg fun ω => by
      --> ω : W
      --> ⊢ … ≤ Md.u⁻¹ * (((Hq ω.J fun i => Md.u * (m ω i - Md.c i)) / ↑↑ω.n + ↑(unif (Fin ↑ω.n)) fun i => Md.u * (y ω i + H i * m ω i)) - Md.u * b)
      have k x : Hq ω.J (M.u * x ·) = M.u ^ 2 * Hq ω.J x := by simp only [Hq, ft, mul_sum]; congr! 1; /-> x✝ : Fin ↑ω.n × Fin ↑ω.n;  a✝ : x✝ ∈ univ  ⊢ (sg (ω.J x✝) * if x✝.1 < x✝.2 then Md.u * x x✝.1 * (Md.u * x x✝.2) * dl ↑ω.n else 0) = Md.u ^ 2 * (sg (ω.J x✝) * if x✝.1 < x✝.2 then x x✝.1 * x x✝.2 * dl ↑ω.n else 0) -/ split_ifs <;> ring
      rw [k, cmul]; field_simp; /-> ⊢ (… + ↑↑ω.n * …) - ↑↑ω.n * b ≤ ((Md.u * Hq ω.J fun i => m ω i - Md.c i) + ↑↑ω.n * ↑(unif (Fin ↑ω.n)) fun i => y ω i + H i * m ω i) - ↑↑ω.n * b -/ rfl
  --> L : Lp f p✝;  η : ℝ;  p : η > 0;  G : ℝ;  G2 : G ≥ 2
  --> ⊢ ∃ Q γ l K, Antitone Q ∧ Antitone γ ∧ 0 ≤ γ ∧ γ 0 = G ∧ Q 0 = q ∧ Q l = 0 ∧ ∀ᶠ (n : ℕ+) in ↑Md.V, ∀ (N : ℕ), N ≠ 0 → (↑(unif (Fin ↑n)) fun i => Rec Q γ N (fun x => Md.u * (f (H i + x) - Md.c i * x)) l 0) - (∑ l ∈ range l, γ (l + 1) * (Q l ^ 2 - Q (l + 1) ^ 2)) / 4 ≤ Md.u * b + η + K * dl N
  obtain ⟨g, g', T, e, a⟩ := l.smooth e (η := η / 4) pos; have T := T.mono one_le_two le_rfl
  --> g g' : ℝ → ℝ;  T✝ : Ty 1 (1 / (η / 4)) g g';  e : Function.Even g
  --> a : ∀ (x : ℝ), |g x - f x| ≤ 1 * (η / 4);  T : Ty 2 (1 / (η / 4)) g g'
  obtain ⟨j, hj⟩ := exists_nat_ge (q / (η / 8))
  --> j : ℕ;  hj : q / (η / 8) ≤ ↑j
  let Q (l : ℕ) := max (q - l * (η / 8)) 0; let γ l := if l = 0 then G else (F.v (F.a + Q l)).γ
  have mQ : Antitone Q := fun _ _ _ => by unfold Q; /-> x✝ : x✝² ≤ x✝¹  ⊢ max (q - ↑x✝¹ * (η / 8)) 0 ≤ max (q - ↑x✝² * (η / 8)) 0 -/ gcongr
  have Q0 : Q 0 = q := by simpa [Q]
  have Qj : Q j = 0 := max_eq_right (sub_nonpos.2 ((div_le_iff₀ pos).1 hj))
  have I l : F.a + Q l ∈ F.I := ⟨by simp [Q], by linarith [mQ l.zero_le]⟩
  have γ0 l : 0 ≤ γ l := ite_nonneg lin (F.o (I l)).γ
  obtain ⟨_, K, k⟩ := F.cmp (γ := γ) (η := η) T e (I 0).2 lin mQ (fun l => ⟨pos, le_of_abs_le (acg (amul (x := Q l + Q (l + 1)) (y := Q l - Q (l + 1)) (a := 8) (b := η / 8)
    (by rw [abs_of_nonneg pos]; linarith [mQ l.zero_le, mQ l.le_succ]) ((abs_max_sub_max_le_abs ..).trans (by push_cast; rw [abs_of_nonneg lin]; /-> l : ℕ  ⊢ q - ↑l * (η / 8) - (q - (↑l + 1) * (η / 8)) ≤ η / 8 -/ linarith))))
    , rfl⟩) j
  --> K : ℝ
  --> k : ∀ (N : ℕ), N ≠ 0 → (∃ p, Ty 2 w✝ (Rec Q γ N g j) p) ∧ Function.Even (Rec Q γ N g j) ∧ (fun s f => (F.v s).Ψ f + (F.k s - 1e-50 * s) - ((F.v s).α - (s - F.a) * (F.v s).a) / 2 + (F.v s).γ * η / 4) (F.a + Q j) (Rec Q γ N g j) - (∑ l ∈ range j, γ (l + 1) * (Q l ^ 2 - Q (l + 1) ^ 2)) / 4 ≤ (fun s f => (F.v s).Ψ f + (F.k s - 1e-50 * s) - ((F.v s).α - (s - F.a) * (F.v s).a) / 2 + (F.v s).γ * η / 4) (F.a + Q 0) g + K * dl N
  refine ⟨Q, γ, j, M.u * K, mQ, antitone_nat_of_succ_le fun l => ?_, γ0, rfl, Q0, Qj, st.mono fun n st N N0 => ?_⟩
  --> l : ℕ  ⊢ γ (l + 1) ≤ γ l
  · cases l; exact (F.bd (I _)).1.trans (le_trans lin G2); /-> l : Lip 1 f  ⊢ γ (n✝ + 1 + 1) ≤ γ (n✝ + 1) -/ exact (F.inc (I _).1 (by grw [mQ (Nat.le_succ _)]) (I _).2).1
  --> n : ℕ+
  --> st : ∀ (C : ℝ) (g p : ℝ → ℝ), Ty 2 C g p → Function.Even g → (↑(unif (Fin ↑n)) fun i => g (H i)) ≤ (F.v F.a).Ψ g + F.k F.a + A
  --> N : ℕ;  N0 : N ≠ 0
  --> ⊢ (↑(unif (Fin ↑n)) fun i => Rec Q γ N … j 0) - (∑ l ∈ range j, …) / 4 ≤ Md.u * b + η + Md.u * K * dl N
  have z : _ ∨ ∀ l, γ (l + 1) = 0 := z.imp id fun h l => h _ (I _)
  --> z : (Md.u = 1 ∧ ∀ (n : ℕ+) (i : Fin ↑n), Md.c i = 0) ∨ ∀ (l : ℕ), γ (l + 1) = 0
  have r l (i : Fin n) x : Rec Q γ N (fun x => M.u * (f (H i + x) - M.c i * x)) l x ≤ M.u * (Rec Q γ N g l (H i + x) - M.c i * x + η / 4) := by
    induction' l with l ih generalizing x; /-> l : Lip 1 f  ⊢ Rec Q γ N … 0 x ≤ Md.u * (Rec Q γ N g 0 (H i + x) - Md.c i * x + η / 4) -/ exact mul_le_mul_of_nonneg_left (by rw [Rec]; linarith [abs_le.1 (a (H i + x))]) u0.le
    --> ih : ∀ (x : ℝ), Rec Q γ N (fun x => Md.u * (f (H i + x) - Md.c i * x)) l x ≤ Md.u * (Rec Q γ N g l (H i + x) - Md.c i * x + η / 4)
    --> ⊢ Rec Q γ N … (l + 1) x ≤ Md.u * (Rec Q γ N g (l + 1) (H i + x) - Md.c i * x + η / 4)
    have k (d : ℝ) (N : ℕ) : (rad d ^ N) (·) = 0 := by induction' N with N ih; simp; /-> ih : (↑(rad d ^ N) fun x => x) = 0  ⊢ (↑(rad d ^ (N + 1)) fun x => x) = 0 -/ simp [pow_succ, ih]
    refine (ce_mono _ (γ0 _) fun _ => ih _).trans ?_; /-> ⊢ ((rad √(Q l - Q (l + 1)) ^ N).ce (γ (l + 1)) fun x_1 => Md.u * (Rec Q γ N g l (H i + (x + dl N • x_1)) - Md.c i * (x + dl N • x_1) + η / 4)) ≤ … -/ rcases z with z | z <;> simp [Rec, Sm, z, add_assoc (H i), k]
  obtain ⟨⟨_, T'⟩, e, k⟩ := k N N0; have r := (unif _).mono (r j · 0); simp at r
  --> k✝ : ∀ (N : ℕ), N ≠ 0 → (∃ p, Ty 2 w✝¹ (Rec Q γ N g j) p) ∧ Function.Even (Rec Q γ N g j) ∧ (fun s f => (F.v s).Ψ f + (F.k s - 1e-50 * s) - ((F.v s).α - (s - F.a) * (F.v s).a) / 2 + (F.v s).γ * η / 4) (F.a + Q j) (Rec Q γ N g j) - (∑ l ∈ range j, γ (l + 1) * (Q l ^ 2 - Q (l + 1) ^ 2)) / 4 ≤ (fun s f => (F.v s).Ψ f + (F.k s - 1e-50 * s) - ((F.v s).α - (s - F.a) * (F.v s).a) / 2 + (F.v s).γ * η / 4) (F.a + Q 0) g + K * dl N
  --> T' : Ty 2 w✝¹ (Rec Q γ N g j) w✝;  e : Function.Even (Rec Q γ N g j)
  --> k : (fun s f => (F.v s).Ψ f + (F.k s - 1e-50 * s) - ((F.v s).α - (s - F.a) * (F.v s).a) / 2 + (F.v s).γ * η / 4) (F.a + Q j) (Rec Q γ N g j) - (∑ l ∈ range j, γ (l + 1) * (Q l ^ 2 - Q (l + 1) ^ 2)) / 4 ≤ (fun s f => (F.v s).Ψ f + (F.k s - 1e-50 * s) - ((F.v s).α - (s - F.a) * (F.v s).a) / 2 + (F.v s).γ * η / 4) (F.a + Q 0) g + K * dl N
  --> r : (↑(unif (Fin ↑n)) fun x => Rec Q γ N (fun x_1 => Md.u * (f (H x + x_1) - Md.c x * x_1)) j 0) ≤ Md.u * ((↑(unif (Fin ↑n)) fun x => Rec Q γ N g j (H x)) + η / 4)
  have w := (F.o (I 0)).Ψ_le T.lp L (c := η / 4) fun x _ => by linarith [abs_le.1 (a x)]
  --> w : (F.v (F.a + Q 0)).Ψ g ≤ (F.v (F.a + Q 0)).Ψ f + η / 4
  have g := add_le_add (F.bd (I 0)).1 (F.o (I j)).γ; simp only [Q0, Qj, add_zero] at k w g
  --> T✝ : Ty 1 (1 / (η / 4)) g✝ g';  e✝ : Function.Even g✝;  a : ∀ (x : ℝ), |g✝ x - f x| ≤ 1 * (η / 4)
  --> T : Ty 2 (1 / (η / 4)) g✝ g'
  --> k✝ : ∀ (N : ℕ), N ≠ 0 → (∃ p, Ty 2 w✝¹ (Rec Q γ N g✝ j) p) ∧ Function.Even (Rec Q γ N g✝ j) ∧ … (F.a + Q j) (Rec Q γ N g✝ j) - … ≤ … (F.a + Q 0) g✝ + K * dl N
  --> r✝ : ∀ (l : ℕ) (i : Fin ↑n) (x : ℝ), Rec Q γ N (fun x => Md.u * (f (H i + x) - Md.c i * x)) l x ≤ Md.u * (Rec Q γ N g✝ l (H i + x) - Md.c i * x + η / 4)
  --> T' : Ty 2 w✝¹ (Rec Q γ N g✝ j) w✝;  e : Function.Even (Rec Q γ N g✝ j)
  --> r : … ≤ Md.u * ((↑(unif (Fin ↑n)) fun x => Rec Q γ N g✝ j (H x)) + η / 4)
  --> k : (F.v F.a).Ψ (Rec Q γ N g✝ j) + (F.k F.a - 1e-50 * F.a) - ((F.v F.a).α - (F.a - F.a) * (F.v F.a).a) / 2 + (F.v F.a).γ * η / 4 - … ≤ (F.v (F.a + q)).Ψ g✝ + (F.k (F.a + q) - 1e-50 * (F.a + q)) - ((F.v (F.a + q)).α - (F.a + q - F.a) * (F.v (F.a + q)).a) / 2 + (F.v (F.a + q)).γ * η / 4 + K * dl N
  --> w : (F.v (F.a + q)).Ψ g✝ ≤ (F.v (F.a + q)).Ψ f + η / 4;  g : (F.v (F.a + q)).γ ≤ 1.1 + (F.v F.a).γ
  have z : (1 - M.u) * ∑ l ∈ range j, γ (l + 1) * (Q l ^ 2 - Q (l + 1) ^ 2) = 0 := by rcases z with z | z <;> simp [z]
  linear_combination r + M.u * (k + st _ _ _ T' e + w + η / 4 * g + eb + 0.225 * p) + η * u1 - z / 4
end Q
end
end

section -- Q.LemA
noncomputable section
open Finset Real Filter Topology
set_option autoImplicit false
set_option maxHeartbeats 400000
namespace Q
variable {f g : ℝ → ℝ} {x s H G l Θ : ℝ}
lemma hd_sub (h : ∀ᶠ y in 𝓝 x, f x + (y - x) * g x ≤ f y ∧ f y + (x - y) * g y ≤ f x) (c : ContinuousAt g x) : HD f (g x) x :=
  hasDerivAt_iff_isLittleO.2 <| .of_bound fun e p => by
    --> ⊢ ∀ᶠ (x_1 : ℝ) in 𝓝 x, ‖f x_1 - f x - (x_1 - x) • g x‖ ≤ e * ‖x_1 - x‖
    filter_upwards [h, (Zr.ab (tendsto_sub_nhds_zero_iff.2 c)).le e p] with y h c
    --> y : ℝ;  h : f x + (y - x) * g x ≤ f y ∧ f y + (x - y) * g y ≤ f x;  c : |g y - g x| ≤ e
    --> ⊢ ‖f y - f x - (y - x) • g x‖ ≤ e * ‖y - x‖
    exact le_trans (abs_le_abs_of_nonneg (by simp; linarith) (by simp; linarith)) (amul c (le_refl |y - x|))
lemma Lp.sub (c : Continuous f) (b : ∀ x, |g x| ≤ 2) (h : ∀ x ≥ 0, ∀ y, f x + (y - x) * g x ≤ f y) : Lp f fun x => g (max x 0) := by
  have m : MonotoneOn g (.Ici 0) := monotoneOn_iff_forall_lt.2 fun x a y b l => by nlinarith [h x a y, h y b x]
  have m : Monotone fun x => g (max x 0) := fun x y l => m (by simp) (by simp) (by gcongr)
  refine ⟨c.measurable, m.measurable, fun _ _ => c.continuousAt, fun _ _ => b _, mem_cocountable.2 ((m.countable_not_continuousAt.insert 0).mono (Set.compl_subset_comm.1 fun x k p => ?_))⟩
  --> x : ℝ;  k : x ∈ (insert 0 {x | ¬ContinuousAt (fun x => g (max x 0)) x})ᶜ;  p : 0 ≤ x
  --> ⊢ HD f (g (max x 0)) x
  simp at k; /-> k : ¬x = 0 ∧ ContinuousAt (fun x => g (max x 0)) x -/ exact hd_sub ((eventually_ge_nhds (p.lt_of_ne' k.1)).mono fun y q => by simp [p, q, h]) k.2
variable [Ch] {X : Type} {p p' : Pa} {δ Λ : T → ℝ}
namespace Pa
lemma m1 (p : Pa) (H) : |p.m H| ≤ 1 := mg_bd
lemma y0 (p : Pa) (H) : 0 < p.y H := χ₀_pos
@[simp] lemma msC : ms (p.C · H) = p.y H := rfl
namespace Rg
variable (R : p.Rg)
include R
lemma ch : Continuous p.hs := Differentiable.continuous fun x => (R.dh x).differentiableAt
lemma lip : Lip 1 p.e := fun _ _ => mvt (fun _ _ => R.de _) fun _ _ => mg_bd
lemma lp : Lp p.e p.m := .of R.lip.cont.measurable R.mm.monotone.measurable (fun _ _ => R.de _) fun _ _ => mg_bd.trans lin
lemma e_le (p' : Pa) (H) : p'.e H ≤ p.e H + (|p.a - p'.a| / 2 + ms fun t => |p.Λ t - p'.Λ t|) := by
  have := (abs_le.1 (aadd (amul (le_refl |p.a - p'.a|) (apow (p'.m1 H) 2)) (ms_bd fun t => amul (y := p'.C t H) (le_refl |p.Λ t - p'.Λ t|) Cv_bd))).1
  --> this : -(|p.a - p'.a| * 1 ^ 2 + ms fun t => |p.Λ t - p'.Λ t| * 2) ≤ (p.a - p'.a) * p'.m H ^ 2 + ms fun t => (p.Λ t - p'.Λ t) * p'.C t H
  have k := R.e_tan p' H H; simp only [ip, Pi.sub_apply, ms_mulc] at *; /-> k : p'.e H + (H - H) * p'.m H + (p.a - p'.a) * p'.m H ^ 2 / 2 + (ms fun t => (p.Λ t - p'.Λ t) * p'.C t H) / 2 ≤ p.e H;  this : -(|p.a - p'.a| * 1 ^ 2 + (ms fun x => |p.Λ x - p'.Λ x|) * 2) ≤ … -/ linarith
lemma ipK (h : 0 ≤ δ) (k : 0 ≤ H) : ip δ p.K H ≤ 0 ∧ ms δ * (-2 * p.m H * p.χ H) ≤ ip δ p.K H :=
  ⟨(ms_mono fun t => mul_nonpos_of_nonneg_of_nonpos (h t) (R.K0 k t)).trans ms_zero.le, ms_mulc.ge.trans (ms_mono fun t => mul_le_mul_of_nonneg_left (R.Klo k t) (h t))⟩
lemma dipC (δ H) : HD (ip δ p.C) (ip δ p.K H) H := ms_hd fun t => (R.dC t H).const_mul _
lemma dipK (δ H) : HD (ip δ p.K) (ip δ p.K' H) H := ms_hd fun t => (R.dK t H).const_mul _
lemma ipC (h : 0 ≤ δ) (k : 0 ≤ H) (l : H ≤ G) : 0 ≤ ip δ p.C G ∧ ip δ p.C G ≤ ip δ p.C H :=
  ⟨ms_nn fun t => mul_nonneg (h t) (R.C0 ..), by simpa using mvt_le l fun z _ _ => ⟨_, R.dipC δ z, (R.ipK h lin).1⟩⟩
lemma ipC' (h : δ ≤ 1) (k : 0 ≤ H) (l : H ≤ G) : 0 ≤ p.y G - ip δ p.C G ∧ p.y G - ip δ p.C G ≤ p.y H - ip δ p.C H := by
  simpa [ip, sub_mul] using R.ipC (sub_nonneg.2 h) k l
end Pa.Rg
def Bd (l : Filter X) (q : X → Pa) := ∃ C, ∀ᶠ x in l, (q x).Rg ∧ |(q x).a| + ms (q x).Λ ≤ C
lemma Pa.Rg.bd {l : Filter X} (R : p.Rg) : Bd l fun _ => p := ⟨_, .of_forall fun _ => ⟨R, le_rfl⟩⟩
namespace Bd
variable {l : Filter X} {q : X → Pa} {t r : T} (B : Bd l q)
include B
lemma gen {F : (T → ℝ) → ℝ → ℝ} (c : ∀ Λ, Continuous (F Λ)) : (∃ C, ∀ Λ h, |F Λ h| ≤ C) → Tm l fun x H => F (q x).Λ ((q x).hs H)
  | ⟨C, b⟩ => .of C 0 (B.choose_spec.mono fun _ h => ⟨((c _).comp h.1.ch).measurable, by simp [b]⟩)
lemma θ : Tm l fun x _ => (q x).θ := let ⟨C, h⟩ := B; .of C 0 (h.mono fun _ h => ⟨by simp, fun _ _ => (asub le_rfl (abs_of_nonneg (ms_nn h.1.1)).le).trans lin⟩)
lemma m : Tm l fun x => (q x).m := B.gen (by fun_prop) bdd[]
lemma C : Tm l fun x => (q x).C t := B.gen (F := (Cv · · t)) (by fun_prop) bdd[]
lemma y : Tm l fun x => (q x).y := .ms' fun _ => B.C
lemma i : Tm l fun x => (q x).i := .of (1e-9)⁻¹ 0 (B.choose_spec.mono fun _ h => ⟨(( ((χ₀_cont continuous_const h.1.ch).measurable.const_mul _).const_sub 1)).inv,
  fun H _ => by grw [abs_of_pos (h.1.i0 H), Pa.i, Pa.y, ← h.1.j]; /-> ⊢ 1e-9⁻¹ ≤ 1e-9⁻¹ * (2 + H) ^ 0 -/ simp⟩)
lemma χ : Tm l fun x => (q x).χ := B.y.mul B.i
lemma K₁ : Tm l fun x H => K1 (q x).Λ ((q x).hs H) t :=
  B.gen (fun Λ => Differentiable.continuous fun h => (K1_hd Λ t h).differentiableAt) (by unfold K1 Rt fs; /-> ⊢ ∃ C, ∀ (Λ : T → ℝ) (h : ℝ), |β * ↑(imp Λ h) fun s => (↑(Pr.unif T) fun u => (sg (s (t + u)) - mg Λ h) * (sg (s u) - mg Λ h)) * (sb s - mg Λ h)| ≤ C -/ exact bdd[sb_bd])
lemma K : Tm l fun x => (q x).K t := B.K₁.mul B.i
lemma N : Tm l fun x => (q x).N t r := (B.gen (F := (K2 · · t r)) (by unfold K2 Pr.cov Rt fs imp en; fun_prop) (by unfold K2 Rt fs; exact bdd[])).add (B.K₁.mul (B.θ.mul B.K))
lemma K' : Tm l fun x => (q x).K' t := by unfold Pa.K'; /-> ⊢ Tm l fun x H => ((q x).i H ^ 2 * ms fun x_1 => (q x).N x_1 t H) - 2 * (q x).χ H ^ 2 -/ tm [B.i, B.N, B.χ]
lemma χ' : Tm l fun x => (q x).χ' := B.i.pow.mul (.ms' fun _ => B.K)
lemma e : Tm l fun x => (q x).e := let ⟨C, h⟩ := B; let p : Pa := ⟨0, 0⟩; .of (|p.e 0| + C + 1) 1 (h.mono fun x ⟨R, h⟩ => ⟨R.lp.m, fun H k => by
  --> ⊢ |(q x).e H| ≤ (|p.e 0| + C + 1) * (2 + H) ^ 1
  have a := R.e_le p 0; have b := Pa.Rg.e_le (p := p) ⟨le_rfl, by norm_num [p]⟩ (q x) 0; have c := R.lip H 0; have d := ms_nn R.1
  --> a : p.e 0 ≤ (q x).e 0 + (|(q x).a - p.a| / 2 + ms fun t => |(q x).Λ t - p.Λ t|)
  --> b : (q x).e 0 ≤ p.e 0 + (|p.a - (q x).a| / 2 + ms fun t => |p.Λ t - (q x).Λ t|)
  --> c : |(q x).e H - (q x).e 0| ≤ 1 * |H - 0|;  d : 0 ≤ ms (q x).Λ
  simp [p, abs_of_nonneg (R.1 _), abs_of_nonneg k] at a b c
  --> a : { Λ := 0, a := 0 }.e 0 ≤ (q x).e 0 + (|(q x).a| / 2 + ms fun t => (q x).Λ t)
  --> b : (q x).e 0 ≤ { Λ := 0, a := 0 }.e 0 + (|(q x).a| / 2 + ms fun t => (q x).Λ t)
  --> c : |(q x).e H - (q x).e 0| ≤ H
  have : |(q x).e 0| ≤ |p.e 0| + C := by grind
  nlinarith [abs_sub_abs_le_abs_sub ((q x).e H) ((q x).e 0), ann this]⟩)
end Bd
macro_rules | `(tactic| tm1) => `(tactic| ((first
  | apply Bd.m | apply Bd.χ | apply Bd.y | apply Bd.C | apply Bd.K | apply Bd.e | apply Bd.N | apply Bd.K' | apply Bd.χ' | apply Bd.i | apply Bd.θ) <;>
  first | assumption | exact Pa.Rg.bd (by assumption)))
def Pa.ob (p : Pa) (δ : T → ℝ) (l H G : ℝ) := p.e G + (H - G) * p.m G - l * ip δ p.C G ^ 2
namespace Pa.Rg
variable (R : p.Rg) (d0 : 0 ≤ δ) (d1 : δ ≤ 1) (l0 : 0 ≤ l)
include R d0 d1 l0
lemma hull : ∃ f G : ℝ → ℝ, Lp f (fun H => p.m (G H)) ∧ Lip 1 f ∧ f.Even ∧ T1 (fun H => ip δ p.C (G H)) ∧ (∀ H G, p.ob δ l H G ≤ f H) ∧ ∀ H ≥ 0, H ≤ G H ∧ f H = p.ob δ l H (G H) := by
  have d H G : HD (p.ob δ l H) ((H - G) * p.χ G - 2 * l * ip δ p.C G * ip δ p.K G) G := .cg (by unfold ob; /-> H G : ℝ  ⊢ HD (fun G => p.e G + (H - G) * p.m G - l * ip δ p.C G ^ 2) (?m.99 H G) G -/ hd [R.de _, R.dm _, R.dipC ..])
  have n H G : p.ob δ l (-H) (-G) = p.ob δ l H G := by simp [ob, ip, R.neg]; /-> ⊢ -((-H + G) * p.m G) = (H - G) * p.m G -/ ring
  have w := ms_nn d0; let C := 4 * l * (|β| * 2) * ms δ; have C0 : 0 ≤ C := pos
  --> w : 0 ≤ ms δ
  have k H (h : 0 ≤ H) : ∃ G ≥ H, ∀ x, p.ob δ l H x ≤ p.ob δ l H G := by
    obtain ⟨G, m, k⟩ := (isCompact_Icc (a := H) (b := H + C)).exists_isMaxOn (by simpa) (HasDerivAt.continuousOn fun _ _ => d H _)
    --> G : ℝ;  m : G ∈ Set.Icc H (H + C);  k : IsMaxOn (p.ob δ l H) (Set.Icc H (H + C)) G
    rw [isMaxOn_iff] at k; refine ⟨G, m.1, fun x => ?_⟩
    --> k : ∀ x ∈ Set.Icc H (H + C), p.ob δ l H x ≤ p.ob δ l H G;  x : ℝ
    have k x (q : 0 ≤ x) : p.ob δ l H x ≤ p.ob δ l H G := by
      by_cases! a : x ≤ H
      --> a : x ≤ H
      · linarith [k H (by simpa), mvt_le (C := 0) a fun z a b => ⟨_, (d H z).fun_neg, have q := q.trans a; have := (R.ipC d0 q le_rfl).1; have := R.χ0 z
          by lc p.χ z * b + 2 * l * ip δ p.C z * (R.ipK d0 q).1⟩]
      --> a : H < x
      by_cases! b : x ≤ H + C; /-> b : x ≤ H + C -/ exact k x ⟨a.le, b⟩
      --> b : H + C < x
      linarith [k (H + C) (by simpa), mvt_le (C := 0) b.le fun z a b => ⟨_, d H z, have q : 0 ≤ z := lin; have := (R.ipC d0 q le_rfl).1; have := R.χ0 z
        by lc p.χ z * (a + 4 * l * ms δ * (ip δ p.C z * le_of_abs_le (p.m1 z) + (R.ipC' d1 q le_rfl).1 + le_of_abs_le (a := p.y z) χ₀_bd) - (rfl : C = _ * _)) + 2 * l * ip δ p.C z * (R.ipK d0 q).2⟩]
    rcases le_total 0 x with q | q; /-> q : 0 ≤ x -/ exact k x q
    --> q : x ≤ 0
    grw [← k (-x) lin, ← n]; unfold ob; /-> ⊢ p.e (-x) + (-H - -x) * p.m (-x) - l * ip δ p.C (-x) ^ 2 ≤ p.e (-x) + (H - -x) * p.m (-x) - l * ip δ p.C (-x) ^ 2 -/ lc 2 * H * R.mnn (neg_nonneg.2 q)
  choose! G a k using k
  --> G : ℝ → ℝ;  a : ∀ (H : ℝ), 0 ≤ H → G H ≥ H
  --> k : ∀ (H : ℝ), 0 ≤ H → ∀ (x : ℝ), p.ob δ l H x ≤ p.ob δ l H (G H)
  have u H x : p.ob δ l H x ≤ p.ob δ l |H| (G |H|) := by rcases abs_cases H with h | h <;> rw [h.1]; swap; rw [← n]; /-> h : |H| = -H ∧ H < 0  ⊢ p.ob δ l (-H) (-x) ≤ p.ob δ l (-H) (G (-H)) -/ all_goals exact k _ lin _
  have m : MonotoneOn G (.Ici 0) := monotoneOn_iff_forall_lt.2 fun x a y b l => R.mm.le_iff_le.1 (by unfold ob at k; nlinarith only [k x a (G y), k y b (G x), l])
  have m : Monotone fun x => G (max x 0) := fun x y l => m (by simp) (by simp) (by gcongr)
  have L : Lip 1 fun H => p.ob δ l |H| (G |H|) := by
    have k x y : p.ob δ l |x| (G |x|) - p.ob δ l |y| (G |y|) ≤ 1 * |x - y| := by
      grw [← k |y| pos (G |x|)]; unfold ob; /-> ⊢ p.e (G |x|) + (|x| - G |x|) * p.m (G |x|) - l * ip δ p.C (G |x|) ^ 2 - (p.e (G |x|) + (|y| - G |x|) * p.m (G |x|) - l * ip δ p.C (G |x|) ^ 2) ≤ 1 * |x - y| -/ lc le_of_abs_le (amul (p.m1 (G |x|)) (abs_abs_sub_abs_le x y))
    exact fun x y => abs_sub_le_iff.2 ⟨k x y, abs_sub_comm x y ▸ k y x⟩
  refine ⟨_, fun x => G (max x 0), .sub (g := fun x => p.m (G x)) L.cont (fun _ => mg_bd.trans lin) fun x h y => ?_, L, by simp [Function.Even], .ms' fun t => .mul .const
    (.of 2 0 ⟨(Cv_cont continuous_const R.ch t).measurable.comp m.measurable, fun _ _ => Cv_bd.trans lin⟩), u, fun H h => by simp [h, a, abs_of_nonneg]⟩
  --> x : ℝ;  h : x ≥ 0;  y : ℝ  ⊢ p.ob δ l |x| (G |x|) + (y - x) * p.m (G x) ≤ p.ob δ l |y| (G |y|)
  grw [← u y (G x), abs_of_nonneg h]; unfold ob; /-> ⊢ p.e (G x) + (x - G x) * p.m (G x) - l * ip δ p.C (G x) ^ 2 + (y - x) * p.m (G x) ≤ p.e (G x) + (y - G x) * p.m (G x) - l * ip δ p.C (G x) ^ 2 -/ linarith
lemma key {γ L : ℝ} (h : 0 ≤ H) (k : H ≤ G) (o : p.ob δ l H H ≤ p.ob δ l H G) (t : p.θ ≤ 0) (g0 : 0 ≤ γ) (a : γ * p.m H ≤ L) (b : 4 * γ * l * p.y H ^ 2 ≤ p.i H) :
    ip δ p.C G + p.θ * ip δ p.C G ^ 2 ≤ (p.m G - p.m H) * (L - γ * p.m G) + p.χ H := by
  have c := mvt_le (f := fun G => (p.m G - p.m H) ^ 2 + 2 * p.χ H * (p.e G + (H - G) * p.m G)) (C := 0) k fun z a _ =>
    ⟨_, by hd [R.de _, R.dm _], have := R.χ0 z; by lc 2 * p.χ z * R.m_tan h (h.trans a)⟩
  --> c : (p.m G - p.m H) ^ 2 + 2 * p.χ H * (p.e G + (H - G) * p.m G) - ((p.m H - p.m H) ^ 2 + 2 * p.χ H * (p.e H + (H - H) * p.m H)) ≤ 0 * (G - H)
  obtain ⟨u0, u1⟩ := R.ipC d0 h k; obtain ⟨u2, u3⟩ := R.ipC' d1 h k; unfold ob at o
  --> o : p.e H + (H - H) * p.m H - l * ip δ p.C H ^ 2 ≤ p.e G + (H - G) * p.m G - l * ip δ p.C G ^ 2
  --> u0 : 0 ≤ ip δ p.C G;  u1 : ip δ p.C G ≤ ip δ p.C H;  u2 : 0 ≤ p.y G - ip δ p.C G
  --> u3 : p.y G - ip δ p.C G ≤ p.y H - ip δ p.C H
  generalize ip δ p.C G = u, ip δ p.C H = w at *
  --> u w : ℝ;  o : p.e H + (H - H) * p.m H - l * w ^ 2 ≤ p.e G + (H - G) * p.m G - l * u ^ 2;  u0 : 0 ≤ u
  --> u1 : u ≤ w;  u2 : 0 ≤ p.y G - u;  u3 : p.y G - u ≤ p.y H - w
  --> ⊢ u + p.θ * u ^ 2 ≤ (p.m G - p.m H) * (L - γ * p.m G) + p.χ H
  have := R.χ0 H; have := R.i0 H; have := R.i0 G; have m := sub_nonneg.2 (R.mm.monotone k); have y : 0 ≤ p.y H - p.y G := lin
  --> this✝¹ : 0 < p.χ H;  this✝ : 0 < p.i H;  this : 0 < p.i G;  m : 0 ≤ p.m G - p.m H
  have i : p.i H ≤ p.i G := by simp only [R.i_eq]; /-> ⊢ 1 + p.θ * p.χ H ≤ 1 + p.θ * p.χ G -/ nlinarith only [R.χa h k, t]
  have q : (w + u) * (w - u) ≤ 2 * p.y H * (p.y H - p.y G) := mul_le_mul lin lin lin lin
  have r : 0 ≤ (p.y G - u) * ((p.θ * u + 1 / 2) ^ 2 + 3 / 4) + p.θ ^ 2 * u ^ 3 := pos
  have := p.y0 H; unfold χ at c ⊢
  --> c : (p.m G - p.m H) ^ 2 + 2 * (p.y H * p.i H) * (p.e G + (H - G) * p.m G) - ((p.m H - p.m H) ^ 2 + 2 * (p.y H * p.i H) * (p.e H + (H - H) * p.m H)) ≤ 0 * (G - H)
  --> this : 0 < p.y H  ⊢ u + p.θ * u ^ 2 ≤ (p.m G - p.m H) * (L - γ * p.m G) + p.y H * p.i H
  lc (p.m G - p.m H) * a + γ * (c + 2 * p.y H * p.i H * (o + l * q)) + p.i H * (p.y H - p.y G) * (b + i) + p.i G * r + (p.y H * p.i H - u - p.θ * u ^ 2) * R.i1 G - p.y G * p.i G * R.i1 H
end Pa.Rg
namespace Fam
variable (F : Fam)
abbrev pa (s : ℝ) (Λ : T → ℝ) : Pa := ⟨Λ, (F.v s).a⟩
def PP (s : ℝ) (Λ : T → ℝ) := (F.v s).Ψ (F.pa s Λ).e + F.k s - (F.v s).α / 2 - ms (Λ · ^ 2) / 4
def Adm (s : ℝ) (Λ : T → ℝ) := s ∈ F.I ∧ 0 ≤ Λ ∧ ms Λ ≤ (F.v s).a
lemma rg (m : s ∈ F.I) (h : 0 ≤ Λ) : (F.pa s Λ).Rg := ⟨h, (F.bd m).2.2⟩
lemma dec {y} (m : x ∈ F.I) (n : y ∈ F.I) (l : x ≤ y) : (F.v y).a ≤ (F.v x).a ∧ (F.v x).a ≤ (F.v y).a + 1.1 * (y - x) := by
  obtain ⟨a, b⟩ := (F.inc m.1 l n.2).2.1; /-> a : (F.v x).γ * (y - x) ≤ (F.v x).a - (F.v y).a;  b : (F.v x).a - (F.v y).a ≤ (F.v y).γ * (y - x) -/ constructor <;> nlinarith only [a, b, l, (F.o m).γ, (F.bd n).1]
lemma ca : ContinuousOn (F.v · |>.a) F.I := (LipschitzOnWith.of_dist_le' (K := 1.1) fun x m y n => by
  --> ⊢ dist (F.v x).a (F.v y).a ≤ 1.1 * dist x y
  have := F.dec m n; have := F.dec n m; simp only [dist_eq]; grind).continuousOn
def cut (Λ : T → ℝ) (c : ℝ) (t) := max (Λ t - c) 0
def CondA (x : ℝ) (Λ : T → ℝ) := ∃ y Θ, x ≤ y ∧ y ≤ F.b ∧ ms (cut Λ (y - x)) ≤ (F.v y).a ∧ ∀ s, x ≤ s → s ≤ y → let p := F.pa s (cut Λ (s - x))
  p.θ ≤ 0 → -Θ ≤ p.θ ∧ ∀ H ≥ 0, (F.v s).γ * p.m H ≤ (F.v s).U 1 H ∧ 2 * (F.v s).γ * Θ * (y - s) * p.y H ^ 2 ≤ p.i H
theorem lemA (ax : F.a ≤ x) (h : 0 ≤ Λ) : F.CondA x Λ → ∃ z Λ' l f f', x ≤ z ∧ F.Adm z Λ' ∧ (0 ≤ l ∧ ∀ δ, F.Adm z δ → 4 * l ≤ ms fun t => (Λ t - δ t) ^ 2) ∧ Lp f f' ∧ Lip 1 f ∧ f.Even ∧
    (∀ h H, Γ Λ h + (F.v x).a * mg Λ h ^ 2 / 2 - l * χ₀ Λ h ^ 2 + H * mg Λ h ≤ f H) ∧ (F.v x).Ψ f + F.k x - (F.v x).α / 2 - ms (Λ · ^ 2) / 4 + l ≤ F.PP z Λ' := by
  rintro ⟨y, Θ, xy, yb, t, c⟩; let p s := F.pa s (cut Λ (s - x))
  --> y Θ : ℝ;  xy : x ≤ y;  yb : y ≤ F.b;  t : ms (cut Λ (y - x)) ≤ (F.v y).a
  --> c : ∀ (s : ℝ), x ≤ s → s ≤ y → have p := F.pa s (cut Λ (s - x)); p.θ ≤ 0 → -Θ ≤ p.θ ∧ ∀ H ≥ 0, (F.v s).γ * p.m H ≤ (F.v s).U 1 H ∧ 2 * (F.v s).γ * Θ * (y - s) * p.y H ^ 2 ≤ p.i H
  have ct : ContinuousOn (p · |>.θ) (.Icc x y) := (F.ca.mono (Set.Icc_subset_Icc ax yb)).sub (by unfold p pa cut; dsimp; /-> ⊢ ContinuousOn (fun x_1 => ms fun t => max (Λ t - (x_1 - x)) 0) (Set.Icc x y) -/ fun_prop)
  obtain ⟨z, ⟨⟨xz, zy⟩, z0⟩, k⟩ := (isCompact_Icc.of_isClosed_subset (ct.preimage_isClosed_of_isClosed isClosed_Icc (isClosed_Ici (a := 0))) Set.inter_subset_left).exists_isLeast
    ⟨y, ⟨xy, le_rfl⟩, sub_nonneg.2 t⟩
  --> z : ℝ;  k : z ∈ lowerBounds (Set.Icc x y ∩ (fun x => (p x).θ) ⁻¹' Set.Ici 0)
  --> z0 : z ∈ (fun x => (p x).θ) ⁻¹' Set.Ici 0;  xz : x ≤ z;  zy : z ≤ y
  have n s (a : x ≤ s) (b : s ≤ z) (l : x < z) : (p s).θ ≤ 0 := le_of_not_gt fun h => by
    --> s : ℝ;  a : x ≤ s;  b : s ≤ z;  l : x < z;  h : 0 < (p s).θ  ⊢ False
    obtain ⟨w, m, e⟩ := intermediate_value_Ico a (ct.mono (Set.Icc_subset_Icc_right lin)) ⟨le_of_not_ge fun h => l.not_ge (k ⟨⟨le_rfl, xy⟩, h⟩), h⟩
    --> w : ℝ;  m : w ∈ Set.Ico x s;  e : (fun x => (p x).θ) w = 0
    have := m.2; /-> this : w < s -/ linarith [k ⟨⟨m.1, lin⟩, e.ge⟩]
  have I s (_ : x ≤ s) (_ : s ≤ z) : s ∈ F.I := ⟨lin, lin⟩
  have R s a b : (p s).Rg := F.rg (I s a b) fun _ => le_max_right ..
  let A (v : Env) s := v.α / 2 + ms (cut Λ (s - x) · ^ 2) / 4; let l s := A (F.v s) s - A (F.v z) z
  have dA {P s} (h : F.S P) (m : s ∈ P.I) : HD (fun s => A (P.v s) s) ((p s).θ / 2) s := (((F.ok h).α.div_const 2).add ((ms_hd fun t => hd_sub (g := fun s => -2 * cut Λ (s - x) t)
    (.of_forall fun y => by clear * -; simp only [cut, max_def]; split_ifs <;> constructor <;> nlinarith [sq_nonneg (s - y)]) (by unfold cut; fun_prop)).div_const 4)).cg (by simp [p, Pa.θ, F.ev h m]; /-> P : Pat;  s : ℝ;  h : F.S P;  m : s ∈ P.I  ⊢ P.α 1 s / 2 + -(2 * ms (cut Λ (s - x))) / 4 = (P.α 1 s - ms (cut Λ (s - x))) / 2 -/ ring)
  have ml {s t} (a : x ≤ s) (b : s ≤ t) (d : t ≤ z) : l t ≤ l s ∧ l s ≤ l t + Θ / 2 * (t - s) := by
    rcases b.eq_or_lt with rfl | _; /-> t : ms (cut Λ (y - x)) ≤ (F.v y).a;  b : s ≤ s;  d : s ≤ z  ⊢ l s ≤ l s ∧ l s ≤ l s + Θ / 2 * (s - s) -/ simp
    --> h✝ : s < t
    have := F.mv (f := fun s => A (F.v s) s) (C := 0) (fun P s => A (P.v s) s) lin b lin fun P s h m _ _ => ⟨by rw [F.ev h m], _, dA h m, by linarith [n s lin lin lin]⟩
    --> this : A (F.v t) t - A (F.v s) s ≤ 0 * (t - s)
    have := F.mv (f := fun s => -A (F.v s) s) (C := Θ / 2) (fun P s => -A (P.v s) s) lin b lin fun P s h m _ _ => ⟨by rw [F.ev h m], _, (dA h m).neg, by linarith [(c s lin lin (n s lin lin lin)).1]⟩
    --> this : -A (F.v t) t - -A (F.v s) s ≤ Θ / 2 * (t - s)
    unfold l; /-> ⊢ A (F.v t) t - A (F.v z) z ≤ A (F.v s) s - A (F.v z) z ∧ A (F.v s) s - A (F.v z) z ≤ A (F.v t) t - A (F.v z) z + Θ / 2 * (t - s) -/ exact ⟨lin, lin⟩
  have lz : l z = 0 := sub_self _
  have l0 s a b : 0 ≤ l s := lz ▸ (ml a b le_rfl).1
  let δ s t : ℝ := if s - x < Λ t then 1 else 0
  have d0 s : 0 ≤ δ s := fun _ => ite_nonneg zero_le_one le_rfl
  have d1 s : δ s ≤ 1 := fun _ => ite_le_one le_rfl zero_le_one
  choose! f G L li ev tu le eq using fun s a b => (R s a b).hull (d0 s) (d1 s) (l0 s a b)
  --> f G : ℝ → ℝ → ℝ;  L : ∀ (s : ℝ), x ≤ s → s ≤ z → Lp (f s) fun H => (p s).m (G s H)
  --> li : ∀ (s : ℝ), x ≤ s → s ≤ z → Lip 1 (f s);  ev : ∀ (s : ℝ), x ≤ s → s ≤ z → Function.Even (f s)
  --> tu : ∀ (s : ℝ), x ≤ s → s ≤ z → T1 fun H => ip (δ s) (p s).C (G s H)
  --> le : ∀ (s : ℝ), x ≤ s → s ≤ z → ∀ (H G : ℝ), (p s).ob (δ s) (l s) H G ≤ f s H
  --> eq : ∀ (s : ℝ), x ≤ s → s ≤ z → ∀ H ≥ 0, H ≤ G s H ∧ f s H = (p s).ob (δ s) (l s) H (G s H)
  have px : p x = F.pa x Λ := by unfold p cut; /-> ⊢ (F.pa x fun t => max (Λ t - (x - x)) 0) = F.pa x Λ -/ simp [show ∀ t, 0 ≤ Λ t from h]
  let u s H := ip (δ s) (p s).C (G s H)
  have ub s H : |u s H| ≤ β * (1 * 2) := (ms_bd fun t => amul ((abs_of_nonneg (d0 s t)).trans_le (d1 s t)) Cv_bd).trans (by simp)
  have inc {s t} (a : x ≤ s) (b : s < t) (c : t ≤ z) H (h : 0 ≤ H) : ((F.v t).a - (F.v s).a) * (p s).m (G s H) ^ 2 / 2 - (t - s) * u s H / 2 + (l s - l t) * u s H ^ 2 ≤ f t H - f s H := by
    have Rs := R s a lin; have Rt := R t lin c; obtain ⟨g, e⟩ := eq s a lin H h; have g := Rs.h0 (h.trans g)
    --> Rs : (p s).Rg;  Rt : (p t).Rg;  g✝ : H ≤ G s H;  e : f s H = (p s).ob (δ s) (l s) H (G s H)
    --> g : 0 ≤ (p s).hs (G s H)
    obtain ⟨w, m⟩ := mem_range_of_exists_le_of_exists_ge (f := mg (p t).Λ) (by fun_prop) ⟨0, mg_zero.trans_le (mg_nn Rs.1 g)⟩ ⟨_, mg_bar Rs.1 Rt.1 g le_rfl⟩
    --> w : ℝ;  m : mg (p t).Λ w = mg (p s).Λ ((p s).hs (G s H))
    obtain ⟨w, rfl⟩ := Rt.surj w; change (p t).m w = (p s).m _ at m
    --> m : (p t).m w = (p s).m (G s H)
    have e1 := Rt.e_tan (p s) w (G s H); have e2 := Rs.e_tan (p t) (G s H) w
    --> e1 : (p s).e (G s H) + (w - G s H) * (p s).m (G s H) + ((p t).a - (p s).a) * (p s).m (G s H) ^ 2 / 2 + ip ((p t).Λ - (p s).Λ) (p s).C (G s H) / 2 ≤ (p t).e w
    --> e2 : (p t).e w + (G s H - w) * (p t).m w + ((p s).a - (p t).a) * (p t).m w ^ 2 / 2 + ip ((p s).Λ - (p t).Λ) (p t).C w / 2 ≤ (p s).e (G s H)
    have k1 : 0 ≤ ms fun r => ((p t).Λ r - (p s).Λ r + (t - s) * δ s r) * (p s).C r (G s H) := ms_nn fun r => mul_nonneg (by clear * - b; simp only [p, δ, cut]; split_ifs <;> grind) (Rs.C0 ..)
    have k2 : 0 ≤ ms fun r => ((p s).Λ r - (p t).Λ r + (s - t) * δ t r) * (p t).C r w := ms_nn fun r => mul_nonneg (by clear * - b; simp only [p, δ, cut]; split_ifs <;> grind) (Rt.C0 ..)
    simp only [add_mul, ms_add, mul_assoc, ms_cmul] at k1 k2; simp only [ip, Pi.sub_apply, m] at e1 e2
    --> e1 : … + (ms fun t_1 => ((p t).Λ t_1 - (p s).Λ t_1) * (p s).C t_1 (G s H)) / 2 ≤ (p t).e w
    --> k1 : 0 ≤ (ms fun t_1 => ((p t).Λ t_1 - (p s).Λ t_1) * (p s).C t_1 (G s H)) + (t - s) * ms fun x => δ s x * (p s).C x (G s H)
    --> k2 : 0 ≤ (ms fun t_1 => ((p s).Λ t_1 - (p t).Λ t_1) * (p t).C t_1 w) + (s - t) * ms fun x => δ t x * (p t).C x w
    --> e2 : (p t).e w + (G s H - w) * (p s).m (G s H) + ((p s).a - (p t).a) * (p s).m (G s H) ^ 2 / 2 + (ms fun t_1 => ((p s).Λ t_1 - (p t).Λ t_1) * (p t).C t_1 w) / 2 ≤ (p s).e (G s H)
    have k : ip (δ t) (p t).C w ≤ u s H := le_of_mul_le_mul_left (by unfold u ip; linarith only [k1, k2, e1, e2]) (sub_pos.2 b)
    have := l0 t lin c; grw [e, ← le t lin c H w, Pa.ob, m, k]; unfold u Pa.ob ip; /-> this : 0 ≤ l t  ⊢ … - ((t - s) * ms fun t => δ s t * (p s).C t (G s H)) / 2 + (l s - l t) * (ms fun t => δ s t * (p s).C t (G s H)) ^ 2 ≤ (p t).e w + (H - w) * (p s).m (G s H) - l t * (ms fun t => δ s t * (p s).C t (G s H)) ^ 2 - ((p s).e (G s H) + (H - G s H) * (p s).m (G s H) - l s * (ms fun t => δ s t * (p s).C t (G s H)) ^ 2) -/ linarith only [e1, k1]
    --> this : 0 ≤ l t  ⊢ 0 ≤ ip (δ t) (p t).C w
    exact ms_nn fun _ => mul_nonneg (d0 ..) (Rt.C0 ..)
  refine ⟨z, _, l x, f x, _, xz, ⟨I z xz le_rfl, (R z xz le_rfl).1, sub_nonneg.1 z0⟩, ⟨l0 x le_rfl xz, fun δ d => ?_⟩, L x le_rfl xz, li x le_rfl xz, ev x le_rfl xz, fun w H => ?_, ?_⟩
  --> d0 : ∀ (s : ℝ), 0 ≤ δ✝ s;  d1 : ∀ (s : ℝ), δ✝ s ≤ 1
  --> tu : ∀ (s : ℝ), x ≤ s → s ≤ z → T1 fun H => ip (δ✝ s) (p s).C (G s H)
  --> le : ∀ (s : ℝ), x ≤ s → s ≤ z → ∀ (H G : ℝ), (p s).ob (δ✝ s) (l s) H G ≤ f s H
  --> eq : ∀ (s : ℝ), x ≤ s → s ≤ z → ∀ H ≥ 0, H ≤ G s H ∧ f s H = (p s).ob (δ✝ s) (l s) H (G s H)
  --> δ : T → ℝ;  d : F.Adm z δ  ⊢ 4 * l x ≤ ms fun t => (Λ t - δ t) ^ 2
  · have a := F.mv (f := fun s => -(F.v s).α) (C := -ms δ) (fun P s => -(P.v s).α) ax xz lin fun P s h m a b =>
      ⟨by rw [F.ev h m], _, (F.ok h).α.neg, by grw [d.2.2, (F.dec (I s a b) d.1 b).1, F.ev h m]; /-> P : Pat;  s : ℝ;  h : F.S P;  m : s ∈ P.I;  a : x ≤ s;  b : s ≤ z  ⊢ -P.α (0 + 1) s ≤ -(P.v s).a -/ rfl⟩
    --> a : -(F.v z).α - -(F.v x).α ≤ -ms δ * (z - x)
    have b : ms (fun t => cut Λ (x - x) t ^ 2 - cut Λ (z - x) t ^ 2 - 2 * (z - x) * δ t) ≤ ms fun t => (Λ t - δ t) ^ 2 := ms_mono fun t => by
      --> t : T  ⊢ cut Λ (x - x) t ^ 2 - cut Λ (z - x) t ^ 2 - 2 * (z - x) * δ t ≤ (Λ t - δ t) ^ 2
      have d : 0 ≤ δ t := d.2.1 t; have h : 0 ≤ Λ t := h t; clear * - d h
      rcases le_total (Λ t) (z - x) with k | k <;> simp [cut, h, sub_nonneg.2 k, sub_nonpos.2 k] <;> nlinarith [sq_nonneg (Λ t - δ t - (z - x))]
    simp only [ms_sub, ms_cmul] at b; unfold l A; /-> b : ((ms fun t => cut Λ (x - x) t ^ 2) - ms fun t => cut Λ (z - x) t ^ 2) - 2 * (z - x) * ms δ ≤ ms fun t => (Λ t - δ t) ^ 2  ⊢ 4 * ((F.v x).α / 2 + (ms fun x_1 => cut Λ (x - x) x_1 ^ 2) / 4 - ((F.v z).α / 2 + (ms fun x_1 => cut Λ (z - x) x_1 ^ 2) / 4)) ≤ ms fun t => (Λ t - δ t) ^ 2 -/ linarith only [a, b]
  --> w H : ℝ  ⊢ Γ Λ w + (F.v x).a * mg Λ w ^ 2 / 2 - l x * χ₀ Λ w ^ 2 + H * mg Λ w ≤ f x H
  · have R := px ▸ R x le_rfl xz; obtain ⟨w, rfl⟩ := R.surj w; have := l0 x le_rfl xz
    --> R : (F.pa x Λ).Rg;  this : 0 ≤ l x
    --> ⊢ Γ Λ ((F.pa x Λ).hs w) + (F.v x).a * mg Λ ((F.pa x Λ).hs w) ^ 2 / 2 - l x * χ₀ Λ ((F.pa x Λ).hs w) ^ 2 + H * mg Λ ((F.pa x Λ).hs w) ≤ f x H
    grw [← le x le_rfl xz H w, px, Pa.ob, ip, asq (ms_bd fun t => amul ((abs_of_nonneg (d0 x t)).trans_le (d1 x t)) (abs_of_nonneg (R.C0 t w)).le)]
    --> ⊢ … ≤ (F.pa x Λ).e w + (H - w) * (F.pa x Λ).m w - l x * (ms fun t => 1 t * (F.pa x Λ).C t w) ^ 2
    have e := (F.pa x Λ).hs_eq w; simp only [Pi.one_apply, one_mul, Pa.msC, Pa.y, Pa.e, Pa.m, Pa.θ, Γ] at e ⊢; /-> e : (F.pa x Λ).hs w = w + ((F.v x).a - ms Λ) * mg Λ ((F.pa x Λ).hs w)  ⊢ e0 Λ ((F.pa x Λ).hs w) - (F.pa x Λ).hs w * mg Λ ((F.pa x Λ).hs w) - ms Λ * mg Λ ((F.pa x Λ).hs w) ^ 2 / 2 + … - l x * χ₀ Λ ((F.pa x Λ).hs w) ^ 2 + H * mg Λ ((F.pa x Λ).hs w) ≤ e0 Λ ((F.pa x Λ).hs w) - ((F.v x).a - ms Λ) * mg Λ ((F.pa x Λ).hs w) ^ 2 / 2 + (H - w) * mg Λ ((F.pa x Λ).hs w) - l x * χ₀ Λ ((F.pa x Λ).hs w) ^ 2 -/ lc -mg Λ ((F.pa x Λ).hs w) * e
  --> ⊢ (F.v x).Ψ (f x) + F.k x - (F.v x).α / 2 - (ms fun x => Λ x ^ 2) / 4 + l x ≤ F.PP z (p z).Λ
  have e := (F.o (I z xz le_rfl)).Ψ_le (c := 0) (L z xz le_rfl) (R z xz le_rfl).lp fun H h => by
    --> H : ℝ;  h : H ≥ 0  ⊢ f z H ≤ (p z).e H + 0
    simpa [(eq z xz le_rfl H h).2, Pa.ob, lz, ip] using (R z xz le_rfl).e_tan (p z) H (G z H)
  --> e : (F.v z).Ψ (f z) ≤ (F.v z).Ψ (p z).e + 0
  suffices (F.v x).Ψ (f x) + (F.k x - 1e-50 * x) ≤ (F.v z).Ψ (f z) + (F.k z - 1e-50 * z) by simp only [PP, l, A, show cut Λ (x - x) = Λ from congr(($px).Λ)]; /-> this : (F.v x).Ψ (f x) + (F.k x - 1e-50 * x) ≤ (F.v z).Ψ (f z) + (F.k z - 1e-50 * z)  ⊢ … + ((F.v x).α / 2 + (ms fun x => Λ x ^ 2) / 4 - ((F.v z).α / 2 + (ms fun x_1 => cut Λ (z - x) x_1 ^ 2) / 4)) ≤ (F.v z).Ψ (F.pa z (p z).Λ).e + F.k z - (F.v z).α / 2 - (ms fun x => (p z).Λ x ^ 2) / 4 -/ linarith
  refine flow_mono (C := 0.55 + β) (fun _ => F.flow) ax xz lin L (fun s t a b c H h => ?_) fun s a b => ?_
  --> s t : ℝ;  a : x ≤ s;  b : s < t;  c : t ≤ z;  H : ℝ;  h : H ≥ 0
  --> ⊢ f s H ≤ f t H + (0.55 + β) * (t - s)
  · have := sub_pos.2 b
    --> this : 0 < t - s
    lc inc a b c H h + (p s).m (G s H) ^ 2 / 2 * (F.dec (I s a lin) (I t lin c) b.le).2 + (t - s) * (0.55 * asq ((p s).m1 (G s H)) + le_of_abs_le (ub s H) / 2) + u s H ^ 2 * (ml a b.le c).1
  --> s : ℝ;  a : x ≤ s;  b : s < z
  --> ⊢ ∃ g, T1 g ∧ (0 ≤ (F.v s).E (f s) fun H => ((F.v s).U 1 H / 2 + 0 H) * (p s).m (G s H) + g H) ∧ ∀ η > 0, ∀ᶠ (t : ℝ) in 𝓝[>] s, ∀ H ≥ 0, (t - s) * (g H - η) ≤ f t H - f s H
  have L := L s a b.le; have tu : T1 (u s) := tu s a b.le; have R := R s a b.le; have o := F.o (I s a b.le); have j := o.j; have tL := L.t'
  --> L : Lp (f s) fun H => (p s).m (G s H);  R : (p s).Rg;  o : (F.v s).Ok;  j : Jt (F.v s).U
  --> tL : T1 fun H => (p s).m (G s H)
  refine ⟨fun H => -((F.v s).γ * (p s).m (G s H) ^ 2 + u s H + (p s).θ * u s H ^ 2) / 2, tme, ?_, fun η e => ?_⟩
  --> ⊢ 0 ≤ (F.v s).E (f s) fun H => … + (fun H => -((F.v s).γ * (p s).m (G s H) ^ 2 + u s H + (p s).θ * u s H ^ 2) / 2) H
  · refine le_trans (by simp [o.stein L (fun _ _ => R.dm _) R.m0]) (o.mono L (g := fun H => ((p s).m H * ((F.v s).U 1 H - (F.v s).γ * (p s).m (G s H)) - (p s).χ H) / 2) (fun H h => ?_) (by dsimp only [Pi.zero_apply]; /-> ⊢ T1 fun H => ((F.v s).U 1 H / 2 + 0) * (p s).m (G s H) + … - ((p s).m H * ((F.v s).U 1 H - (F.v s).γ * (p s).m (G s H)) - (p s).χ H) / 2 -/ tm []))
    --> H : ℝ;  h : H ≥ 0  ⊢ ((p s).m H * ((F.v s).U 1 H - (F.v s).γ * (p s).m (G s H)) - (p s).χ H) / 2 ≤ …
    have n := n s a b.le lin; have : 0 ≤ Θ := (by linarith [(c s a lin n).1]); have c := (c s a lin n).2 H h; have := o.γ; have e := eq s a b.le H h
    --> n : (p s).θ ≤ 0
    --> c : (F.v s).γ * (F.pa s (cut Λ (s - x))).m H ≤ (F.v s).U 1 H ∧ 2 * (F.v s).γ * Θ * (y - s) * (F.pa s (cut Λ (s - x))).y H ^ 2 ≤ (F.pa s (cut Λ (s - x))).i H
    --> this : 0 ≤ (F.v s).γ;  e : H ≤ G s H ∧ f s H = (p s).ob (δ s) (l s) H (G s H)
    rw [Pi.zero_apply]; /-> ⊢ … ≤ ((F.v s).U 1 H / 2 + 0) * (p s).m (G s H) + … -/ lc R.key (d0 s) (d1 s) (l0 s a b.le) h e.1 (e.2 ▸ le s a b.le H H) n o.γ c.1 (by linear_combination (norm := (unfold p; linarith)) 2 * (F.v s).γ * Θ * (p s).y H ^ 2 * zy + c.2 + 4 * (F.v s).γ * (p s).y H ^ 2 * ((ml a b.le le_rfl).2 + lz)) / 2
  --> η : ℝ;  e : η > 0
  --> ⊢ ∀ᶠ (t : ℝ) in 𝓝[>] s, ∀ H ≥ 0, (t - s) * ((fun H => -((F.v s).γ * (p s).m (G s H) ^ 2 + u s H + (p s).θ * u s H ^ 2) / 2) H - η) ≤ f t H - f s H
  obtain ⟨P, h, n⟩ := F.r s ⟨lin, lin⟩; have m : s ∈ P.I := ⟨n.1, n.2.le⟩
  --> P : Pat;  h : F.S P;  n : s ∈ Set.Ico P.s₀ P.s₁
  have Z {f d} (h : HD f d s) := (Zr.ab (tendsto_sub_nhds_zero_iff.2 h.tendsto_slope)).mono (nhdsGT_le_nhdsNE s)
  --> Z : ∀ {f : ℝ → ℝ} {d : ℝ}, HD f d s → Zr (𝓝[>] s) fun ω => |slope f s ω - d|
  filter_upwards [Ioc_mem_nhdsGT b, Icc_mem_nhdsGT_of_mem n, (((Z (@(F.ok h).α 1 s)).cm (1 / 2)).add ((Z (dA h m)).cm ((β * 2) ^ 2))).le η e] with t b n k H q
  --> t : ℝ;  b : t ∈ Set.Ioc s z;  n : t ∈ Set.Icc P.s₀ P.s₁
  --> k : 1 / 2 * |slope (P.α 1) s t - P.α (1 + 1) s| + (β * 2) ^ 2 * |slope (fun s => A (P.v s) s) s t - (p s).θ / 2| ≤ η
  --> H : ℝ;  q : H ≥ 0
  --> ⊢ (t - s) * (-((F.v s).γ * (p s).m (G s H) ^ 2 + u s H + (p s).θ * u s H ^ 2) / 2 - η) ≤ f t H - f s H
  have := sub_pos.2 b.1; simp only [slope_def_field, ← F.ev h m, ← F.ev h n, ← Pat.v_a] at k
  --> this : 0 < t - s
  --> k : 1 / 2 * |((F.v t).a - (F.v s).a) / (t - s) - P.α (1 + 1) s| + (β * 2) ^ 2 * |(A (F.v t) t - A (F.v s) s) / (t - s) - (p s).θ / 2| ≤ η
  have e : (F.v s).γ = -P.α 2 s := congr($(F.ev h m).γ)
  have w := (abs_le.1 (asub (adiv (c := 2) (amul (le_refl |((F.v t).a - (F.v s).a) / (t - s) - P.α 2 s|) (apow ((p s).m1 (G s H)) 2)))
    (amul (le_refl |(A (F.v t) t - A (F.v s) s) / (t - s) - (p s).θ / 2|) (apow (ub s H) 2)))).1
  --> w : -(|((F.v t).a - (F.v s).a) / (t - s) - P.α 2 s| * 1 ^ 2 / |2| + |(A (F.v t) t - A (F.v s) s) / (t - s) - (p s).θ / 2| * (β * (1 * 2)) ^ 2) ≤ (((F.v t).a - (F.v s).a) / (t - s) - P.α 2 s) * (p s).m (G s H) ^ 2 / 2 - ((A (F.v t) t - A (F.v s) s) / (t - s) - (p s).θ / 2) * u s H ^ 2
  rw [abs_two] at w; rw [e]; unfold l at inc; lc inc a b.1 b.2 H q + (t - s) * (k + w)
end Fam
end Q
end
end

section -- Q.Trot
noncomputable section
open Finset Real Filter Topology
set_option autoImplicit false
set_option maxHeartbeats 400000
namespace Q
open Pr
variable [Ch] {n : ℕ+} {b v E R : ℝ}
def Fine := ε ≤ 1e-70 ∧ 1 - log ε ≤ 1e-35 * β
namespace Tr
abbrev S (n : ℕ+) := Fin n → Bool
def A (s : Finset (Fin n)) (σ τ : S n) := ∏ i, if σ i = τ i then 1 else if i ∈ s then ε else 0
def Ax (s : Finset (Fin n)) (f : S n → ℝ) (σ) := ∑ τ, A s σ τ * f τ
def En (V ψ : S n → ℝ) := ∑ σ, ψ σ ^ 2 * V σ + ∑ i, ∑ σ, ψ σ * ψ (flp i σ)
lemma A0 (s) (σ τ : S n) : 0 ≤ A s σ τ := prod_nonneg fun _ _ => have := hε; pos
lemma A1 (σ τ : S n) : ε ^ (n : ℕ) ≤ A univ σ τ ∧ A univ σ τ ≤ 1 := have := hε; have := Ch.hε1
  ⟨le_trans (by simp) (prod_le_prod (fun _ _ => hε.le) (by grind)), prod_le_one (by grind) (by grind)⟩
variable {V f ψ : S n → ℝ}
lemma Ax0 (p : ∀ σ, 0 < f σ) (s σ) : 0 < Ax s f σ := sum_pos' (fun _ _ => mul_nonneg (A0 ..) (p _).le) ⟨σ, by simp [A, p]⟩
lemma A_ins {i s} (h : i ∉ s) (σ τ : S n) : A (insert i s) σ τ = A s σ τ + ε * A s (flp i σ) τ := by
  simp only [A, Fintype.prod_eq_mul_prod_subtype_ne _ i]; simp [fun j : {j // j ≠ i} => j.2, h, flp]; /-> ⊢ (if σ i = τ i then ∏ x, if σ ↑x = τ ↑x then 1 else if ↑x ∈ s then ε else 0 else ε * ∏ x, if σ ↑x = τ ↑x then 1 else if ↑x ∈ s then ε else 0) = (if σ i = τ i then ∏ x, if σ ↑x = τ ↑x then 1 else if ↑x ∈ s then ε else 0 else 0) + if σ i = !τ i then ε * ∏ x, if σ ↑x = τ ↑x then 1 else if ↑x ∈ s then ε else 0 else 0 -/ cases σ i <;> cases τ i <;> simp
lemma up (F : Fine) (p : ∀ σ, 0 < f σ) (e : ∑ σ, ψ σ ^ 2 = 1) (s) :
    ∑ σ, ψ σ ^ 2 * log (f σ) + ε * ∑ i ∈ s, (∑ σ, ψ σ * ψ (flp i σ) - 2e-35) ≤ ∑ σ, ψ σ ^ 2 * log (Ax s f σ) := by
  induction' s using Finset.induction with i s h ih; /-> ⊢ ∑ σ, ψ σ ^ 2 * log (f σ) + ε * ∑ i ∈ ∅, (∑ σ, ψ σ * ψ (flp i σ) - 2e-35) ≤ ∑ σ, ψ σ ^ 2 * log (Ax ∅ f σ) -/ simp [Ax, A, prod_boole, ← funext_iff]
  --> i : Fin ↑n;  h : i ∉ s
  --> ih : ∑ σ, ψ σ ^ 2 * log (f σ) + ε * ∑ i ∈ s, (∑ σ, ψ σ * ψ (flp i σ) - 2e-35) ≤ ∑ σ, ψ σ ^ 2 * log (Ax s f σ)
  --> ⊢ ∑ σ, ψ σ ^ 2 * log (f σ) + ε * ∑ i ∈ insert i s, (∑ σ, ψ σ * ψ (flp i σ) - 2e-35) ≤ ∑ σ, ψ σ ^ 2 * log (Ax (insert i s) f σ)
  have k σ : Ax (insert i s) f σ = Ax s f σ + ε * Ax s f (flp i σ) := by simp [Ax, A_ins h, add_mul, sum_add_distrib, mul_sum, mul_assoc]
  have p := Ax0 p s; simp only [k, sum_insert h]; generalize Ax s f = g at *; have e0 := hε
  --> g : S n → ℝ
  --> ih : ∑ σ, ψ σ ^ 2 * log (f σ) + ε * ∑ i ∈ s, (∑ σ, ψ σ * ψ (flp i σ) - 2e-35) ≤ ∑ σ, ψ σ ^ 2 * log (g σ)
  --> k : ∀ (σ : S n), Ax (insert i s) f σ = g σ + ε * g (flp i σ);  p : ∀ (σ : S n), 0 < g σ;  e0 : 0 < ε
  --> ⊢ ∑ σ, ψ σ ^ 2 * log (f σ) + ε * (∑ σ, ψ σ * ψ (flp i σ) - 2e-35 + ∑ i ∈ s, (∑ σ, ψ σ * ψ (flp i σ) - 2e-35)) ≤ ∑ x, ψ x ^ 2 * log (g x + ε * g (flp i x))
  have k σ τ r (_ : 0 ≤ r) (a : r ≤ 1e35) (b : r * g σ ≤ g τ) : log (g σ) + ε * r * (1 - 1e-35) ≤ log (g σ + ε * g τ) := by
    have := p σ; grw [← b, ← mul_assoc, ← one_add_mul, log_mul pos pos, ← le_log_one_add_of_nonneg pos, add_comm]; gcongr
    --> this : 0 < g σ  ⊢ ε * r * (1 - 1e-35) ≤ 2 * (ε * r) / (ε * r + 2)
    rw [le_div_iff₀ pos]; /-> ⊢ ε * r * (1 - 1e-35) * (ε * r + 2) ≤ 2 * (ε * r) -/ linear_combination ε * r * (1 - 1e-35) * (ε * a + 1e35 * F.1) + (1e-35 + 1e-70) * ε * ‹0 ≤ r›
  have k σ τ a b : a ^ 2 * log (g σ) + b ^ 2 * log (g τ) + 2 * ε * (a * b - 1e-35 * (a ^ 2 + b ^ 2)) ≤ a ^ 2 * log (g σ + ε * g τ) + b ^ 2 * log (g τ + ε * g σ) := by
    obtain ⟨r, t, ⟨_, _, _, _, _, _⟩, h⟩ : ∃ r t, (0 ≤ r ∧ r ≤ 1e35 ∧ r * g σ ≤ g τ ∧ 0 ≤ t ∧ t ≤ 1e35 ∧ t * g τ ≤ g σ) ∧ 2 * a * b ≤ (r + 1e-35) * a ^ 2 + (t + 1e-35) * b ^ 2 := by
      clear * - p; have := p σ; have := p τ
      --> this✝ : 0 < g σ;  this : 0 < g τ
      by_cases! 1e35 * g σ ≤ g τ; /-> h✝ : 1e35 * g σ ≤ g τ -/ exact ⟨1e35, 0, by grind, by linarith [sq_nonneg a, sq_nonneg (1e35 * a - b)]⟩
      --> h✝ : g τ < 1e35 * g σ
      by_cases! 1e35 * g τ ≤ g σ; /-> h✝ : 1e35 * g τ ≤ g σ -/ exact ⟨0, 1e35, by grind, by linarith [sq_nonneg b, sq_nonneg (1e35 * b - a)]⟩
      --> h✝ : g σ < 1e35 * g τ
      refine ⟨g τ / g σ, g σ / g τ, ?_⟩; /-> ⊢ (0 ≤ g τ / g σ ∧ g τ / g σ ≤ 1e35 ∧ g τ / g σ * g σ ≤ g τ ∧ 0 ≤ g σ / g τ ∧ g σ / g τ ≤ 1e35 ∧ g σ / g τ * g τ ≤ g σ) ∧ 2 * a * b ≤ (g τ / g σ + 1e-35) * a ^ 2 + (g σ / g τ + 1e-35) * b ^ 2 -/ and_intros <;> field_simp <;> linarith [sq_nonneg (g τ * a - g σ * b), show 0 ≤ g σ * g τ * (a ^ 2 + b ^ 2) from pos]
    linear_combination a ^ 2 * k σ τ r ‹_› ‹_› ‹_› + b ^ 2 * k τ σ t ‹_› ‹_› ‹_› + ε * ((1 - 1e-35) * h + 1e-35 * sq_nonneg (a - b) + 1e-70 * (sq_nonneg a + sq_nonneg b))
  have k := sum_le_sum fun σ (_ : σ ∈ univ) => k σ (flp i σ) (ψ σ) (ψ (flp i σ))
  --> k : ∑ i_1, (ψ i_1 ^ 2 * log (g i_1) + ψ (flp i i_1) ^ 2 * log (g (flp i i_1)) + 2 * ε * (ψ i_1 * ψ (flp i i_1) - 1e-35 * (ψ i_1 ^ 2 + ψ (flp i i_1) ^ 2))) ≤ ∑ i_1, (ψ i_1 ^ 2 * log (g i_1 + ε * g (flp i i_1)) + ψ (flp i i_1) ^ 2 * log (g (flp i i_1) + ε * g i_1))
  have c (F : _ → _ → ℝ) := (flp_inv i).bijective.sum_comp fun σ => F σ (flp i σ); simp [flp_inv i _] at c
  --> c : ∀ (F : (Fin ↑n → Bool) → (Fin ↑n → Bool) → ℝ), ∑ x, F (flp i x) x = ∑ i_1, F i_1 (flp i i_1)
  simp only [sum_add_distrib, sum_sub_distrib, ← mul_sum, c fun σ τ => ψ σ ^ 2 * log (g σ + ε * g τ), c fun σ _ => ψ σ ^ 2 * log (g σ), c fun σ _ => ψ σ ^ 2, e] at k; /-> k : ∑ x, ψ x ^ 2 * log (g x) + ∑ i, ψ i ^ 2 * log (g i) + 2 * ε * (∑ x, ψ x * ψ (flp i x) - 1e-35 * (1 + 1)) ≤ ∑ x, ψ x ^ 2 * log (g x + ε * g (flp i x)) + ∑ i_1, … -/ linarith
lemma walsh (e : Ax univ f = ψ) (x : ℝ) : (1 + x) * ∑ σ, ψ σ ^ 2 - 2 * ε * ∑ i, ∑ σ, ψ σ * ψ (flp i σ) ≤ exp x * ∑ σ, f σ ^ 2 := by
  let χ (w σ : S n) := ∏ i, sg (w i || σ i)
  have o w u : av (fun σ => χ w σ * χ u σ) = if w = u then 1 else 0 := by
    simp only [χ, ← prod_mul_distrib, av_prod fun i b => sg (w i || b) * sg (u i || b), funext_iff]; trans ∏ i, if w i = u i then 1 else 0
    --> ⊢ (∏ i, ↑(unif Bool) fun b => sg (w i || b) * sg (u i || b)) = ∏ i, if w i = u i then 1 else 0
    congr! 1 with i; /-> i : Fin ↑n;  a✝ : i ∈ univ  ⊢ (↑(unif Bool) fun b => sg (w i || b) * sg (u i || b)) = if w i = u i then 1 else 0 -/ cases w i <;> cases u i <;> simp
    --> ⊢ (∏ i, if w i = u i then 1 else 0) = if ∀ (x : Fin ↑n), w x = u x then 1 else 0
    simp [prod_boole]
  obtain ⟨c, h⟩ : ∃ c : _ → ℝ, ∀ σ, f σ = ∑ w, c w * χ w σ := ⟨fun w => av fun τ => f τ * χ τ w, fun σ => by
    --> σ : S n  ⊢ f σ = ∑ w, (fun w => ↑(unif (S n)) fun τ => f τ * χ τ w) w * χ w σ
    simp only [show ∀ w, χ w σ = χ σ w by simp [χ, Bool.or_comm], ← mulc, sum_av, mul_assoc]; rw [Pr.comm, ← sum_av]; /-> ⊢ f σ = ∑ a, ↑(unif (S n)) fun x => f a * (χ a x * χ σ x) -/ simp [o]⟩
  --> c : S n → ℝ;  h : ∀ (σ : S n), f σ = ∑ w, c w * χ w σ
  have k σ : ψ σ = ∑ w, (c w * ∏ i, (1 + ε * sg (w i))) * χ w σ := by
    simp only [← e, Ax, h, mul_sum, mul_left_comm _ (c _)]; rw [sum_comm]; congr! 1 with w
    --> w : S n;  a✝ : w ∈ univ  ⊢ ∑ x, c w * (A univ σ x * χ w x) = (c w * ∏ i, (1 + ε * sg (w i))) * χ w σ
    simp only [← mul_sum, mul_assoc, A, χ, ← prod_mul_distrib]; rw [← Fintype.prod_sum fun i b => (if σ i = b then 1 else if i ∈ univ then ε else 0) * sg (w i || b)]
    --> ⊢ c w * ∏ i, ∑ j, (if σ i = j then 1 else if i ∈ univ then ε else 0) * sg (w i || j) = c w * ∏ x, (1 + ε * sg (w x)) * sg (w x || σ x)
    congr! 2 with i; /-> i : Fin ↑n;  a✝ : i ∈ univ  ⊢ ∑ j, (if σ i = j then 1 else if i ∈ univ then ε else 0) * sg (w i || j) = (1 + ε * sg (w i)) * sg (w i || σ i) -/ cases w i <;> cases σ i <;> simp <;> ring
  have l i w σ a : a * χ w (flp i σ) = a * sg (w i) * χ w σ := by
    simp [χ, Fintype.prod_eq_mul_prod_subtype_ne _ i, fun j : {j // j ≠ i} => j.2, flp]; /-> ⊢ a * (sg (w i || !σ i) * ∏ x, sg (w ↑x || σ ↑x)) = a * sg (w i) * (sg (w i || σ i) * ∏ x, sg (w ↑x || σ ↑x)) -/ cases w i <;> simp
  have P (a b : _ → ℝ) : ∑ σ, (∑ w, a w * χ w σ) * ∑ w, b w * χ w σ = ∑ w, Fintype.card (S n) * (a w * b w) := by
    rw [sum_av, ← mul_sum]; /-> ⊢ (↑(Fintype.card (S n)) * ↑(unif (S n)) fun σ => …) = ↑(Fintype.card (S n)) * ∑ i, a i * b i -/ simp [sum_mul_sum, mul_mul_mul_comm _ (χ _ _), o]
  simp only [sq, h, k, l, P]; rw [sum_comm]; simp only [← mul_assoc, ← mul_sum]; simp only [mul_sum (ι := S n), ← sum_sub_distrib]; gcongr 1 with w
  --> w : S n;  a✝ : w ∈ univ
  --> ⊢ (1 + x) * ((↑(Fintype.card (S n)) * c w * ∏ i, (1 + ε * sg (w i))) * c w * ∏ i, (1 + ε * sg (w i))) - 2 * ε * (((↑(Fintype.card (S n)) * c w * ∏ i, (1 + ε * sg (w i))) * c w * ∏ i, (1 + ε * sg (w i))) * ∑ i, sg (w i)) ≤ rexp x * (↑(Fintype.card (S n)) * c w * c w)
  have a : (∏ i, (1 + ε * sg (w i))) ^ 2 ≤ exp (ε * ∑ i, sg (w i)) ^ 2 := by
    rw [mul_sum, exp_sum, ← prod_pow, ← prod_pow]; gcongr; have := hε; have := Ch.hε1; unfold sg; /-> x : Fin ↑n;  a✝ : x ∈ univ;  this✝ : 0 < ε;  this : ε ≤ 1 / 1000  ⊢ 0 ≤ 1 + ε * if w x = true then 1 else -1 -/ split_ifs <;> linarith
    --> x : Fin ↑n;  a✝ : x ∈ univ  ⊢ 1 + ε * sg (w x) ≤ rexp (ε * sg (w x))
    skip; grw [← add_one_le_exp, add_comm]
  have b := mul_le_mul (add_one_le_exp (x - 2 * (ε * ∑ i, sg (w i)))) a pos pos
  --> b : (x - 2 * (ε * ∑ i, sg (w i)) + 1) * (∏ i, (1 + ε * sg (w i))) ^ 2 ≤ rexp (x - 2 * (ε * ∑ i, sg (w i))) * rexp (ε * ∑ i, sg (w i)) ^ 2
  simp only [← exp_nat_mul, ← exp_add, Nat.cast_two, sub_add_cancel] at b; /-> b : (x - 2 * (ε * ∑ i, sg (w i)) + 1) * (∏ i, (1 + ε * sg (w i))) ^ 2 ≤ rexp x -/ linear_combination (Fintype.card (S n) : ℝ) * c w ^ 2 * b
lemma low (F : Fine) (hE : ∀ ψ, En V ψ ≤ E * ∑ σ, ψ σ ^ 2) (l : ∀ σ τ, V τ ≤ V σ + R + 2e35 * ∑ i, if σ i = τ i then 0 else 1)
    (p : ∀ σ, 0 ≤ f σ) (s : ∀ σ, f σ * v ≤ f σ * V σ) : ∑ σ, Ax univ f σ ^ 2 ≤ exp (2 * ε * (E + R + 2e-35 * n - v)) * ∑ σ, f σ ^ 2 := by
  have e := hε; refine le_trans ?_ (walsh rfl _)
  --> e : 0 < ε
  --> ⊢ ∑ σ, Ax univ f σ ^ 2 ≤ (1 + 2 * ε * (E + R + 2e-35 * ↑↑n - v)) * ∑ σ, Ax univ f σ ^ 2 - 2 * ε * ∑ i, ∑ σ, Ax univ f σ * Ax univ f (flp i σ)
  have a i (σ τ : S n) : (if σ i = τ i then 0 else 1) * A univ σ τ ≤ ε * A univ (flp i σ) τ := by
    split_ifs with h; /-> h : σ i = τ i  ⊢ 0 * A univ σ τ ≤ ε * A univ (flp i σ) τ -/ grw [zero_mul, ← A0, mul_zero]
    --> h : ¬σ i = τ i  ⊢ 1 * A univ σ τ ≤ ε * A univ (flp i σ) τ
    simp only [A, Fintype.prod_eq_mul_prod_subtype_ne _ i]; /-> ⊢ 1 * ((if σ i = τ i then 1 else if i ∈ univ then ε else 0) * ∏ i_1, if σ ↑i_1 = τ ↑i_1 then 1 else if ↑i_1 ∈ univ then ε else 0) ≤ ε * ((if flp i σ i = τ i then 1 else if i ∈ univ then ε else 0) * ∏ i_1, if flp i σ ↑i_1 = τ ↑i_1 then 1 else if ↑i_1 ∈ univ then ε else 0) -/ simp [fun j : {j // j ≠ i} => j.2, flp, Bool.eq_not.2 h]
  have a σ : Ax univ f σ * (v - V σ - R) ≤ 2e35 * ε * ∑ i, Ax univ f (flp i σ) := by
    unfold Ax; rw [sum_comm, mul_sum, sum_mul]; gcongr 1 with τ; have := A0 univ σ τ; have := p τ
    --> τ : S n;  a✝ : τ ∈ univ;  this✝ : 0 ≤ A univ σ τ;  this : 0 ≤ f τ
    --> ⊢ A univ σ τ * f τ * (v - V σ - R) ≤ 2e35 * ε * ∑ x, A univ (flp x σ) τ * f τ
    have a := sum_le_sum fun i (_ : i ∈ univ) => a i σ τ; simp only [← sum_mul, ← mul_sum] at a ⊢
    --> a : (∑ i, if σ i = τ i then 0 else 1) * A univ σ τ ≤ ε * ∑ i, A univ (flp i σ) τ
    --> ⊢ A univ σ τ * f τ * (v - V σ - R) ≤ 2e35 * ε * ((∑ i, A univ (flp i σ) τ) * f τ)
    linear_combination A univ σ τ * (s τ + f τ * l σ τ) + 2e35 * f τ * a
  have a := sum_le_sum fun σ (_ : σ ∈ univ) => mul_le_mul_of_nonneg_left (a := Ax univ f σ) (a σ) (sum_nonneg fun _ _ => mul_nonneg (A0 ..) (p _))
  --> a : ∑ i, Ax univ f i * (Ax univ f i * (v - V i - R)) ≤ ∑ i, Ax univ f i * (2e35 * ε * ∑ i_1, Ax univ f (flp i_1 i))
  generalize Ax univ f = ψ at *
  --> ψ : S n → ℝ;  a✝ : ∀ (σ : S n), ψ σ * (v - V σ - R) ≤ 2e35 * ε * ∑ i, ψ (flp i σ)
  --> a : ∑ i, ψ i * (ψ i * (v - V i - R)) ≤ ∑ i, ψ i * (2e35 * ε * ∑ i_1, ψ (flp i_1 i))
  --> ⊢ ∑ σ, ψ σ ^ 2 ≤ (1 + 2 * ε * (E + R + 2e-35 * ↑↑n - v)) * ∑ σ, ψ σ ^ 2 - 2 * ε * ∑ i, ∑ σ, ψ σ * ψ (flp i σ)
  simp only [mul_left_comm _ (2e35 * ε), mul_sum _ _ (ψ _), ← mul_sum _ _ (_ * _), ← mul_assoc (ψ _) (ψ _), ← sq, mul_sub, sum_sub_distrib, ← sum_mul] at a; rw [sum_comm] at a
  --> a : (∑ i, ψ i ^ 2) * v - ∑ x, ψ x ^ 2 * V x - (∑ i, ψ i ^ 2) * R ≤ 2e35 * ε * ∑ y, ∑ x, ψ x * ψ (flp y x)
  have b := sum_le_sum fun i (_ : i ∈ univ) => sum_le_sum fun σ (_ : σ ∈ univ) => two_mul_le_add_sq (ψ σ) (ψ (flp i σ))
  --> b : ∑ i, ∑ i_1, 2 * ψ i_1 * ψ (flp i i_1) ≤ ∑ i, ∑ i_1, (ψ i_1 ^ 2 + ψ (flp i i_1) ^ 2)
  have c i := (flp_inv i).bijective.sum_comp (ψ · ^ 2); simp [sum_add_distrib, c, mul_assoc, ← mul_sum _ _ (2 : ℝ)] at b
  --> c : ∀ (i : Fin ↑n), ∑ i_1, ψ (flp i i_1) ^ 2 = ∑ i, ψ i ^ 2
  --> b : 2 * ∑ i, ∑ i_1, ψ i_1 * ψ (flp i i_1) ≤ ↑↑n * ∑ x, ψ x ^ 2 + ↑↑n * ∑ i, ψ i ^ 2
  unfold En at hE; /-> hE : ∀ (ψ : S n → ℝ), ∑ σ, ψ σ ^ 2 * V σ + ∑ i, ∑ σ, ψ σ * ψ (flp i σ) ≤ E * ∑ σ, ψ σ ^ 2 -/ linear_combination 2 * ε * (a + hE ψ + 1e35 * ε * b + 2e35 * (n : ℝ) * (∑ σ, ψ σ ^ 2) * F.1)
def φ (V : S n → ℝ) : ℕ → S n → ℝ
  | 0, σ => exp (ε * V σ)
  | k + 1, σ => exp (ε * V σ) * Ax univ (φ V k) σ
lemma φ0 (V : S n → ℝ) (k : ℕ) : ∀ σ, 0 < φ V k σ := k.rec (fun _ => exp_pos _) fun _ h _ => mul_pos pos (Ax0 h ..)
lemma path (V g : S n → ℝ) (k) : ∑ σ : Fin (k + 1) → S n, g (σ 0) * ((∏ t, exp (ε * V (σ t))) * ∏ t : Fin k, A univ (σ t.castSucc) (σ t.succ)) = ∑ x, g x * φ V k x := by
  induction' k with k ih generalizing g <;> rw [← (Fin.consEquiv _).sum_comp, Fintype.sum_prod_type]; /-> ⊢ ∑ x, ∑ y, g ((Fin.consEquiv fun i => S n) (x, y) 0) * ((∏ t, rexp (ε * V ((Fin.consEquiv fun i => S n) (x, y) t))) * ∏ t, A univ ((Fin.consEquiv fun i => S n) (x, y) t.castSucc) ((Fin.consEquiv fun i => S n) (x, y) t.succ)) = ∑ x, g x * φ V 0 x -/ simp [φ]
  --> ih : ∀ (g : S n → ℝ), ∑ σ, g (σ 0) * ((∏ t, rexp (ε * V (σ t))) * ∏ t, A univ (σ t.castSucc) (σ t.succ)) = ∑ x, g x * φ V k x
  --> ⊢ ∑ x, ∑ y, g ((Fin.consEquiv fun i => S n) (x, y) 0) * ((∏ t, rexp (ε * V ((Fin.consEquiv fun i => S n) (x, y) t))) * ∏ t, A univ ((Fin.consEquiv fun i => S n) (x, y) t.castSucc) ((Fin.consEquiv fun i => S n) (x, y) t.succ)) = ∑ x, g x * φ V (k + 1) x
  simp only [φ, Ax, ← ih, mul_sum]; congr! 3; simp [Fin.prod_univ_succ]; /-> x✝¹ : S n;  a✝¹ : x✝¹ ∈ univ;  x✝ : Fin (k + 1) → S n;  a✝ : x✝ ∈ univ  ⊢ rexp (ε * V x✝¹) * (rexp (ε * V (x✝ 0)) * ∏ i, rexp (ε * V (x✝ i.succ))) * (A univ x✝¹ (x✝ 0) * ∏ x, A univ (x✝ x.castSucc) (x✝ x.succ)) = rexp (ε * V x✝¹) * (A univ x✝¹ (x✝ 0) * ((rexp (ε * V (x✝ 0)) * ∏ i, rexp (ε * V (x✝ i.succ))) * ∏ x, A univ (x✝ x.castSucc) (x✝ x.succ))) -/ ring
abbrev Vj (J : JJ n) (σ : S n) := Hq J fun i => sg (σ i)
lemma circ (J : JJ n) : β * n * fre (ham 1 0 0 0 J) - log (∑ x, φ (Vj J) (2 * Ch.L) x) ∈ Set.Icc (n * log ε) 0 := by
  have e := hε; have := hβ; have p := sum_pos (fun x _ => φ0 (Vj J) (2 * Ch.L) x) univ_nonempty
  --> e : 0 < ε;  this : 0 < β;  p : 0 < ∑ i, φ (Vj J) (2 * Ch.L) i
  have a : exp (β * n * fre (ham 1 0 0 0 J)) = ∑ σ : T → S n, (∏ t, exp (ε * Vj J (σ t))) * ∏ t, A univ (σ t) (σ (t + 1)) := by
    trans exp (log (Fintype.card (Cf n)) + (unif _).lme (ham 1 0 0 0 J)); simp [fre]; /-> ⊢ β * ↑↑n * (((unif (Cf n)).lme (ham 1 0 0 0 J) / ↑↑n + (2 * ↑Ch.L + 1) * log 2) / β) = ↑↑n * ((2 * ↑Ch.L + 1) * log 2) + (unif (Cf n)).lme (ham 1 0 0 0 J) -/ fld
    --> ⊢ rexp (log ↑(Fintype.card (Cf n)) + (unif (Cf n)).lme (ham 1 0 0 0 J)) = …
    rw [exp_add, exp_log pos, exp_lme, ← sum_av, ← (Equiv.piComm _).sum_comp]; congr! 1
    --> x✝ : T → Fin ↑n → Bool;  a✝ : x✝ ∈ univ
    --> ⊢ rexp (ham 1 0 0 0 J ((Equiv.piComm fun a b => Bool) x✝)) = (∏ t, rexp (ε * Vj J (x✝ t))) * ∏ t, A univ (x✝ t) (x✝ (t + 1))
    simp [ham, en, qf, en0, ← ms.eq_1, ms_eq, exp_add, mul_sum, exp_sum, A, Function.swap, -sum_sub_distrib]; left
    --> ⊢ ∏ x, ∏ x_1, rexp (log ε / 2 * (1 - sg (x✝ x_1 x) * sg (x✝ (x_1 + 1) x))) = ∏ t, ∏ x, if x✝ t x = x✝ (t + 1) x then 1 else ε
    rw [Finset.prod_comm]; congr! 2; unfold sg; /-> a✝² : x✝² ∈ univ;  x✝¹ : T;  a✝¹ : x✝¹ ∈ univ;  x✝ : Fin ↑n  ⊢ rexp (log ε / 2 * (1 - (if x✝² x✝¹ x✝ = true then 1 else -1) * if x✝² (x✝¹ + 1) x✝ = true then 1 else -1)) = if x✝² x✝¹ x✝ = x✝² (x✝¹ + 1) x✝ then 1 else ε -/ split_ifs <;> first | (norm_num [exp_log e]; done) | grind
  have b := path (Vj J) 1 (2 * Ch.L); simp only [Pi.one_apply, one_mul] at b
  --> b : ∑ x, (∏ t, rexp (ε * Vj J (x t))) * ∏ t, A univ (x t.castSucc) (x t.succ) = ∑ x, φ (Vj J) (2 * Ch.L) x
  change _ = ∑ σ : Fin (2 * Ch.L + 1) → S n, (∏ t, exp (ε * Vj J (σ t))) * ∏ t, A univ (σ t) (σ (t + 1)) at a
  simp only [Fin.prod_univ_castSucc fun _ => A .., Fin.coeSucc_eq_succ, ← mul_assoc] at a
  --> a : … = ∑ x, ((∏ t, rexp (ε * Vj J (x t))) * ∏ x_1, A univ (x x_1.castSucc) (x x_1.succ)) * A univ (x (Fin.last (2 * Ch.L))) (x (Fin.last (2 * Ch.L) + 1))
  rw [Set.mem_Icc, le_sub_iff_add_le', sub_nonpos, le_log_iff_exp_le p, ← exp_le_exp, exp_add, exp_nat_mul, exp_log e, exp_log p, a, ← b, sum_mul]
  exact ⟨sum_le_sum fun _ _ => mul_le_mul_of_nonneg_left (A1 ..).1 (mul_nonneg pos (prod_nonneg fun _ _ => A0 ..)),
    sum_le_sum fun _ _ => mul_le_of_le_one_right (mul_nonneg pos (prod_nonneg fun _ _ => A0 ..)) (A1 ..).2⟩
def bs (J : JJ n) := Problem.best fun i j => J (i, j)
lemma lub (J : JJ n) : (∀ ψ, En (Vj J) ψ ≤ bs J * ∑ σ, ψ σ ^ 2) ∧ ∀ b, (∀ ψ, ∑ σ, ψ σ ^ 2 = 1 → En (Vj J) ψ ≤ b) → bs J ≤ b := by
  have e : Problem.energy (fun i j => J (i, j)) = En (Vj J) := by
    ext; rw [En, sum_comm, ← sum_add_distrib]; refine sum_congr rfl fun σ _ => ?_
    --> x✝¹ : Problem.Spins ↑n → ℝ;  σ : Problem.Spins ↑n;  x✝ : σ ∈ univ
    --> ⊢ x✝¹ σ * (Problem.interaction (fun i j => J (i, j)) σ * x✝¹ σ + ∑ i, x✝¹ (Function.update σ i !σ i)) = x✝¹ σ ^ 2 * Vj J σ + ∑ x, x✝¹ σ * x✝¹ (flp x σ)
    rw [mul_add, mul_sum, mul_left_comm, mul_comm, sq]; congr 2
    --> ⊢ Problem.interaction (fun i j => J (i, j)) σ = Vj J σ
    rw [Vj, Hq, Fintype.sum_prod_type_right]; simp [Problem.interaction, ft, ← sum_filter, filter_gt_eq_Iio, div_eq_mul_inv, sum_mul, mul_assoc]; /-> ⊢ ∑ x, ∑ x_1 < x, Problem.sign (J (x_1, x)) * (Problem.sign (σ x_1) * (Problem.sign (σ x) * (√↑↑n)⁻¹)) = ∑ x, ∑ x_1 < x, sg (J (x_1, x)) * (sg (σ x_1) * (sg (σ x) * dl ↑n)) -/ rfl
  have b := (isCompact_closedBall (0 : S n → ℝ) 1).bddAbove_image (f := En (Vj J)) (by unfold En; /-> ⊢ ContinuousOn (fun ψ => ∑ σ, ψ σ ^ 2 * Vj J σ + ∑ i, ∑ σ, ψ σ * ψ (flp i σ)) (Metric.closedBall 0 1) -/ fun_prop)
  --> b : BddAbove (En (Vj J) '' Metric.closedBall 0 1)
  rw [bs, Problem.best, e]; refine ⟨fun ψ => ?_, fun b h => csSup_le ⟨_, Pi.single 0 1, by simp [Pi.single_apply], rfl⟩ (by simpa)⟩
  --> ψ : S n → ℝ  ⊢ En (Vj J) ψ ≤ sSup (En (Vj J) '' {ψ | ∑ σ, ψ σ ^ 2 = 1}) * ∑ σ, ψ σ ^ 2
  rcases (show 0 ≤ ∑ σ, ψ σ ^ 2 from pos).eq_or_lt' with h | h; simp [sum_eq_zero_iff_of_nonneg, sq_nonneg] at h; /-> h : ∀ (i : S n), ψ i = 0 -/ simp [En, h]
  --> h : 0 < ∑ σ, ψ σ ^ 2
  refine (div_le_iff₀ h).1 (le_csSup (b.mono (Set.image_mono fun ψ h => ?_)) ⟨(ψ · / √(∑ σ, ψ σ ^ 2)), ?_⟩)
  --> h✝ : 0 < ∑ σ, ψ✝ σ ^ 2;  ψ : Problem.Spins ↑n → ℝ;  h : ψ ∈ {ψ | ∑ σ, ψ σ ^ 2 = 1}
  --> ⊢ ψ ∈ Metric.closedBall 0 1
  · simpa [pi_norm_le_iff_of_nonneg] using fun σ => (single_le_sum (fun σ _ => sq_nonneg (ψ σ)) (mem_univ σ)).trans_eq h
  --> ⊢ (fun x => ψ x / √(∑ σ, ψ σ ^ 2)) ∈ {ψ | ∑ σ, ψ σ ^ 2 = 1} ∧ (En (Vj J) fun x => ψ x / √(∑ σ, ψ σ ^ 2)) = En (Vj J) ψ / ∑ σ, ψ σ ^ 2
  simp only [En, div_mul_div_comm]; /-> ⊢ … ∧ ∑ x, (ψ x / √(∑ σ, ψ σ ^ 2)) ^ 2 * Vj J x + ∑ x, ∑ x_1, ψ x_1 * ψ (flp x x_1) / (√(∑ σ, ψ σ ^ 2) * √(∑ σ, ψ σ ^ 2)) = (∑ σ, ψ σ ^ 2 * Vj J σ + ∑ i, ∑ σ, ψ σ * ψ (flp i σ)) / ∑ σ, ψ σ ^ 2 -/ simp [div_pow, ← sum_div, h.le, h.ne', div_mul_eq_mul_div, add_div]
lemma bs_le (F : Fine) (J : JJ n) : bs J ≤ (fre (ham 1 0 0 0 J) + 1e-34) * n := (lub J).2 _ fun ψ e => by
  --> ⊢ En (Vj J) ψ ≤ (fre (ham 1 0 0 0 J) + 1e-34) * ↑↑n
  have p := φ0 (Vj J); have e0 := hε; have b0 := hβ
  --> p : ∀ (k : ℕ) (σ : S n), 0 < φ (Vj J) k σ;  e0 : 0 < ε;  b0 : 0 < β
  have a (k : ℕ) : ε * (k + 1) * (En (Vj J) ψ - 2e-35 * n) - n * log 2 ≤ ∑ σ, ψ σ ^ 2 * log (φ (Vj J) k σ) := by
    induction' k with k ih; have := up F (fun _ => one_pos) e univ
    --> this : ∑ σ, ψ σ ^ 2 * log 1 + ε * ∑ i, (∑ σ, ψ σ * ψ (flp i σ) - 2e-35) ≤ ∑ σ, ψ σ ^ 2 * log (Ax univ (fun x => 1) σ)
    --> ⊢ ε * (↑0 + 1) * (En (Vj J) ψ - 2e-35 * ↑↑n) - ↑↑n * log 2 ≤ ∑ σ, ψ σ ^ 2 * log (φ (Vj J) 0 σ)
    grw [sum_le_sum fun σ _ => mul_le_mul_of_nonneg_left (log_le_log (Ax0 (fun _ => one_pos) univ σ) (sum_le_sum fun τ _ => (mul_one _).trans_le (A1 σ τ).2)) (sq_nonneg (ψ σ))] at this
    on_goal 2 => have := add_le_add ih (up F (p k) e univ)
    --> this : ∑ σ, ψ σ ^ 2 * log 1 + ε * ∑ i, (∑ σ, ψ σ * ψ (flp i σ) - 2e-35) ≤ ∑ i, ψ i ^ 2 * log (∑ i, 1)
    all_goals simp [φ, En, mul_add (_ ^ 2), sum_add_distrib, log_mul, (Ax0 (p _) ..).ne', mul_left_comm _ ε, ← mul_sum, ← sum_mul, e] at this ⊢; linarith
  have a := (a _).trans (sum_le_sum fun σ m => mul_le_mul_of_nonneg_left (log_le_log (p ..) (single_le_sum (fun σ _ => (p (2 * Ch.L) σ).le) m)) pos)
  --> a : ε * (↑(2 * Ch.L) + 1) * (En (Vj J) ψ - 2e-35 * ↑↑n) - ↑↑n * log 2 ≤ ∑ i, ψ i ^ 2 * log (∑ x, φ (Vj J) (2 * Ch.L) x)
  push_cast [← sum_mul, e, ← β.eq_1] at a
  --> a : β * (En (Vj J) ψ - 2e-35 * ↑↑n) - ↑↑n * log 2 ≤ 1 * log (∑ x, φ (Vj J) (2 * Ch.L) x)
  exact le_of_mul_le_mul_left (by linear_combination a + (circ J).1 + (n : ℝ) * (F.2 + log_le_sub_one_of_pos two_pos + 7e-35 * b0)) b0
lemma le_bs (F : Fine) (J : JJ n) (l : ∀ σ τ, Vj J τ ≤ Vj J σ + R + 2e35 * ∑ i, if σ i = τ i then 0 else 1) :
    fre (ham 1 0 0 0 J) * n ≤ bs J + R + 4e-35 * n + 1 + log (2 * n ^ 2 + 1) / (2 * ε) := by
  have e := hε; have b := hβ; have p := φ0 (Vj J); let c := 2 * ε * (bs J + R + 2e-35 * n + 1) + log (2 * n ^ 2 + 1)
  --> e : 0 < ε;  b : 0 < β;  p : ∀ (k : ℕ) (σ : S n), 0 < φ (Vj J) k σ
  have s (g : _ → ℝ) (p : ∀ σ, 0 < g σ) : ∑ σ, Ax univ (fun σ => exp (ε * Vj J σ) * g σ) σ ^ 2 ≤ exp c * ∑ σ, g σ ^ 2 := by
    let I := Icc (-n ^ 2 : ℤ) (n ^ 2); let f k σ := if ⌊Vj J σ⌋ = k then exp (ε * Vj J σ) * g σ else 0
    have m σ : ⌊Vj J σ⌋ ∈ I := by
      have : |Vj J σ| ≤ _ := asum fun e => amul sg_le (acg (b := 1) (ft_bd (fun _ => sg_le) e) rfl (by simp [dl_le]))
      --> this : |Vj J σ| ≤ ↑(Fintype.card (Fin ↑n × Fin ↑n)) * (1 * 1)
      simp [I, Int.le_floor, Int.floor_le_iff, abs_le] at this ⊢; /-> this : -(↑↑n * ↑↑n) ≤ Vj J σ ∧ Vj J σ ≤ ↑↑n * ↑↑n  ⊢ -↑↑n ^ 2 ≤ Vj J σ ∧ Vj J σ < ↑↑n ^ 2 + 1 -/ exact ⟨lin, lin⟩
    trans ∑ σ, #I * ∑ k ∈ I, Ax univ (f k) σ ^ 2
    --> ⊢ ∑ σ, Ax univ (fun σ => rexp (ε * Vj J σ) * g σ) σ ^ 2 ≤ ∑ σ, ↑(#I) * ∑ k ∈ I, Ax univ (f k) σ ^ 2
    · gcongr; grw [← sq_sum_le_card_mul_sum_sq]; unfold Ax; rw [sum_comm]; /-> σ : S n;  a✝ : σ ∈ univ  ⊢ (∑ τ, A univ σ τ * (fun σ => rexp (ε * Vj J σ) * g σ) τ) ^ 2 ≤ (∑ y, ∑ x ∈ I, A univ σ y * f x y) ^ 2 -/ simp [f, m]
    --> ⊢ ∑ σ, ↑(#I) * ∑ k ∈ I, Ax univ (f k) σ ^ 2 ≤ rexp c * ∑ σ, g σ ^ 2
    grw [← mul_sum, sum_comm, sum_le_sum fun (k : ℤ) _ => low (f := f k) (v := k) F (lub J).1 l (fun σ => have := p σ; pos) fun σ => by
      --> k : ℤ;  x✝ : k ∈ I;  σ : S n  ⊢ f k σ * ↑k ≤ f k σ * Vj J σ
      unfold f; split_ifs with h; have := p σ; grw [← h, Int.floor_le]; /-> h : ¬⌊Vj J σ⌋ = k  ⊢ 0 * ↑k ≤ 0 * Vj J σ -/ simp]
    --> ⊢ ↑(#I) * ∑ i ∈ I, rexp (2 * ε * (bs J + R + 2e-35 * ↑↑n - ↑i)) * ∑ σ, f i σ ^ 2 ≤ rexp c * ∑ σ, g σ ^ 2
    rw [exp_add, exp_log pos, mul_comm (exp _), mul_assoc (_ + _)]; gcongr 1
    --> ⊢ ↑(#I) ≤ 2 * ↑↑n ^ 2 + 1
    · norm_cast; zify; rw [Int.card_Icc_of_le _ _ (by nlinarith)]; /-> ⊢ ↑↑n ^ 2 + 1 - -↑↑n ^ 2 ≤ 2 * ↑↑n ^ 2 + 1 -/ linarith
    --> ⊢ … ≤ rexp (2 * ε * (bs J + R + 2e-35 * ↑↑n + 1)) * ∑ σ, g σ ^ 2
    simp only [mul_sum]; rw [sum_comm]; simp [f, m, mul_pow, ← mul_assoc, ← exp_nat_mul, ← exp_add]; gcongr 3 with σ; /-> σ : S n;  a✝ : σ ∈ univ  ⊢ 2 * ε * (bs J + R + 2e-35 * ↑↑n - ↑⌊Vj J σ⌋) + 2 * ε * Vj J σ ≤ 2 * ε * (bs J + R + 2e-35 * ↑↑n + 1) -/ linear_combination 2 * ε * Int.lt_floor_add_one (Vj J σ)
  have a k : ∑ σ, Ax univ (φ (Vj J) k) σ ^ 2 ≤ exp c ^ (k + 1) * 2 ^ (n : ℕ) := by
    induction' k with k ih; /-> ⊢ ∑ σ, Ax univ (φ (Vj J) 0) σ ^ 2 ≤ rexp c ^ (0 + 1) * 2 ^ ↑n -/ simpa [Ax, φ] using s 1 (by simp)
    --> ih : ∑ σ, Ax univ (φ (Vj J) k) σ ^ 2 ≤ rexp c ^ (k + 1) * 2 ^ ↑n
    --> ⊢ ∑ σ, Ax univ (φ (Vj J) (k + 1)) σ ^ 2 ≤ rexp c ^ (k + 1 + 1) * 2 ^ ↑n
    grw [pow_succ', mul_assoc, ← ih]; /-> ⊢ ∑ σ, Ax univ (φ (Vj J) (k + 1)) σ ^ 2 ≤ rexp c * ∑ σ, Ax univ (φ (Vj J) k) σ ^ 2 -/ exact s _ (Ax0 (p k) _)
  have q := sum_pos (fun x _ => p (2 * Ch.L) x) univ_nonempty
  --> q : 0 < ∑ i, φ (Vj J) (2 * Ch.L) i
  have a : (∑ x, φ (Vj J) (2 * Ch.L) x) ^ 2 ≤ 2 ^ (n : ℕ) * (exp c ^ (2 * Ch.L + 1) * 2 ^ (n : ℕ)) := by
    grw [← a, sq_sum_le_card_mul_sum_sq]; gcongr with σ m; simp; /-> σ : S n;  m : σ ∈ univ  ⊢ 0 ≤ φ (Vj J) (2 * Ch.L) σ -/ exact (p ..).le
    --> σ : S n;  m : σ ∈ univ  ⊢ φ (Vj J) (2 * Ch.L) σ ≤ Ax univ (φ (Vj J) (2 * Ch.L)) σ
    exact le_trans (by simp [A]) (single_le_sum (fun τ _ => mul_nonneg (A0 univ σ τ) (p _ τ).le) m)
  have a := log_le_log pos a; simp [log_mul, c] at a; have d := circ J; have F := F.2
  --> a : 2 * log (∑ x, φ (Vj J) (2 * Ch.L) x) ≤ ↑↑n * log 2 + ((2 * ↑Ch.L + 1) * (2 * ε * (bs J + R + 2e-35 * ↑↑n + 1) + log (2 * ↑↑n ^ 2 + 1)) + ↑↑n * log 2)
  --> d : β * ↑↑n * fre (ham 1 0 0 0 J) - log (∑ x, φ (Vj J) (2 * Ch.L) x) ∈ Set.Icc (↑↑n * log ε) 0
  --> F : 1 - log ε ≤ 1e-35 * β
  refine le_of_mul_le_mul_left ?_ b; unfold β at d F ⊢
  --> d : ε * (2 * ↑Ch.L + 1) * ↑↑n * fre (ham 1 0 0 0 J) - log (∑ x, φ (Vj J) (2 * Ch.L) x) ∈ Set.Icc (↑↑n * log ε) 0
  --> F : 1 - log ε ≤ 1e-35 * (ε * (2 * ↑Ch.L + 1))
  --> ⊢ ε * (2 * ↑Ch.L + 1) * (fre (ham 1 0 0 0 J) * ↑↑n) ≤ ε * (2 * ↑Ch.L + 1) * (bs J + R + 4e-35 * ↑↑n + 1 + log (2 * ↑↑n ^ 2 + 1) / (2 * ε))
  linear_combination (norm := fld) a / 2 + d.2 + (n : ℝ) * (2 * F + 2 * log_le_self e.le + 2 * Ch.hε1 + log_le_sub_one_of_pos two_pos + 0.998 * zero_le_one (α := ℝ))
lemma op (n : ℕ+) : ∃ R : JJ n → ℝ, av R ≤ 1e-33 * n ∧ ∀ J σ τ, Vj J τ ≤ Vj J σ + R J + 2e35 * ∑ i, if σ i = τ i then 0 else 1 := by
  obtain ⟨R, a, b⟩ := opn n (l := 1e35) pos; have a := (Pr.exp_le ..).trans a; simp at a
  --> R : JJ n → ℝ;  a✝ : (↑(unif (JJ n)) fun J => rexp (1e35 / 2 * R J)) ≤ rexp (log 8 * ↑↑n)
  --> b : ∀ (J : JJ n) (x y : Fin ↑n → ℝ), (∀ (i : Fin ↑n), |x i| ≤ 1) → (∀ (i : Fin ↑n), |y i| ≤ 1) → Hb J x y ≤ R J + 1e35 * ∑ i, |y i|
  --> a : 1e35 / 2 * ↑(unif (JJ n)) R ≤ log 8 * ↑↑n
  refine ⟨(2 * R ·), by rw [cmul]; lc 4e-35 * (a + (n : ℝ) * log_le_self (x := 8) pos), fun J σ τ => ?_⟩
  --> J : JJ n;  σ τ : S n
  --> ⊢ Vj J τ ≤ Vj J σ + (fun x => 2 * R x) J + 2e35 * ∑ i, if σ i = τ i then 0 else 1
  have b := b J (fun i => (sg (τ i) + sg (σ i)) / 2) (fun i => (sg (τ i) - sg (σ i)) / 2) (by grind [sg]) (by grind [sg])
  --> b : (Hb J (fun i => (sg (τ i) + sg (σ i)) / 2) fun i => (sg (τ i) - sg (σ i)) / 2) ≤ R J + 1e35 * ∑ i, |(sg (τ i) - sg (σ i)) / 2|
  rw [show Hb J _ _ = (Vj J τ - Vj J σ) / 2 by simp only [Hq, Hb, ft, ← sum_sub_distrib, sum_div]; congr! 1; /-> x✝ : Fin ↑n × Fin ↑n;  a✝ : x✝ ∈ univ  ⊢ (sg (J x✝) * if x✝.1 < x✝.2 then ((sg (τ x✝.1) + sg (σ x✝.1)) / 2 * ((sg (τ x✝.2) - sg (σ x✝.2)) / 2) + (sg (τ x✝.1) - sg (σ x✝.1)) / 2 * ((sg (τ x✝.2) + sg (σ x✝.2)) / 2)) * dl ↑n else 0) = ((sg (J x✝) * if x✝.1 < x✝.2 then sg (τ x✝.1) * sg (τ x✝.2) * dl ↑n else 0) - sg (J x✝) * if x✝.1 < x✝.2 then sg (σ x✝.1) * sg (σ x✝.2) * dl ↑n else 0) / 2 -/ split_ifs <;> ring,
    sum_congr (g := fun i => if σ i = τ i then 0 else 1) rfl fun i _ => by cases σ i <;> cases τ i <;> norm_num] at b; /-> b : (Vj J τ - Vj J σ) / 2 ≤ R J + 1e35 * ∑ i, if σ i = τ i then 0 else 1 -/ linarith
lemma mean : Problem.meanBest n = av (@bs n) := by
  rw [unif_E, ← Fintype.expect_eq_sum_div_card]; /-> ⊢ Problem.meanBest ↑n = univ.expect fun i => bs i -/ exact Fintype.expect_equiv (Equiv.curry ..).symm _ _ fun _ => rfl
end Tr
open Tr
def F0 (n : ℕ+) := av fun J : JJ n => fre (ham 1 0 0 0 J)
theorem upper_of (F : Fine) (p : 0 ≤ b) (h : ∀ᶠ n in atTop, F0 n + 1e-34 ≤ b) : Upper b := by
  obtain ⟨N, h⟩ := eventually_atTop.1 h
  --> N : ℕ+;  h : ∀ (b_1 : ℕ+), N ≤ b_1 → F0 b_1 + 1e-34 ≤ b
  refine by_cases (limsup_le_of_le · (eventually_atTop.2 ⟨N, fun n l => ?_⟩)) fun k => (Real.sInf_of_not_bddBelow k).trans_le p
  --> x✝ : IsCoboundedUnder (fun x1 x2 => x1 ≤ x2) atTop fun n => Problem.meanBest n / ↑n;  n : ℕ
  --> l : ↑N ≤ n  ⊢ Problem.meanBest n / ↑n ≤ b
  lift n to ℕ+ using N.2.trans_le l
  --> n : ℕ+;  l : ↑N ≤ ↑n  ⊢ Problem.meanBest ↑n / ↑↑n ≤ b
  grw [mean, mono _ (bs_le F), ← h n l]; /-> ⊢ (↑(unif (JJ n)) fun x => (fre (ham 1 0 0 0 x) + 1e-34) * ↑↑n) / ↑↑n ≤ F0 n + 1e-34 -/ simp [F0]
theorem lower_of (F : Fine) (h : ∃ᶠ n in atTop, b + 1e-32 ≤ F0 n) : Lower b := by
  choose R a k using op; have e := hε
  --> R : (n : ℕ+) → JJ n → ℝ;  a : ∀ (n : ℕ+), ↑(unif (JJ n)) (R n) ≤ 1e-33 * ↑↑n
  --> k : ∀ (n : ℕ+) (J : JJ n) (σ τ : S n), Vj J τ ≤ Vj J σ + R n J + 2e35 * ∑ i, if σ i = τ i then 0 else 1
  --> e : 0 < ε
  refine le_limsup_of_frequently_le (tendsto_PNat_val_atTop_atTop.frequently (h.mp ((Zr.le (dl_lim.comp tendsto_PNat_val_atTop_atTop) (1e-35 * ε) pos).mono fun n d h => ?_)))
    ⟨3e35, eventually_atTop.2 ⟨1, fun n l => ?_⟩⟩
  --> n : ℕ+;  d : (dl ∘ PNat.val) n ≤ 1e-35 * ε;  h : b + 1e-32 ≤ F0 n  ⊢ b ≤ Problem.meanBest ↑n / ↑↑n
  · have k := (unif _).mono fun J => le_bs F J (k n J); simp at k
    --> k : (↑(unif (JJ n)) fun x => fre (ham 1 0 0 0 x)) * ↑↑n ≤ ↑(unif (JJ n)) bs + ↑(unif (JJ n)) (R n) + 4e-35 * ↑↑n + 1 + log (2 * ↑↑n ^ 2 + 1) / (2 * ε)
    obtain ⟨x, x1, q, d⟩ : ∃ x : ℝ, 1 ≤ x ∧ x ^ 2 = n ∧ x⁻¹ ≤ 1e-35 * ε := ⟨√n, one_le_sqrt.2 (Nat.one_le_cast.2 n.2), by simp, d⟩
    have l : log (2 * n ^ 2 + 1) ≤ log ((x + 1) ^ 4 * 2) := log_le_log pos (by rw [← q]; /-> ⊢ 2 * (x ^ 2) ^ 2 + 1 ≤ (x + 1) ^ 4 * 2 -/ linarith [show 0 ≤ 4 * x ^ 3 + 6 * x ^ 2 from pos])
    grw [log_mul pos pos, log_pow, log_le_self (x := x + 1) pos, log_le_self zero_le_two] at l; field_simp at d; push_cast at l
    --> l : log (2 * ↑↑n ^ 2 + 1) ≤ 4 * (x + 1) + 2;  d : 1 ≤ x * 1e-35 * ε
    rw [mean, le_div_iff₀ pos]; unfold F0 at h
    --> h : b + 1e-32 ≤ ↑(unif (JJ n)) fun J => fre (ham 1 0 0 0 J)  ⊢ b * ↑↑n ≤ ↑(unif (JJ n)) bs
    have : 1 + log (2 * n ^ 2 + 1) / (2 * ε) ≤ 1e-33 * n := by grw [l, ← q]; field_simp; /-> ⊢ 2 * ε + (4 * (x + 1) + 2) ≤ x ^ 2 * 2 * ε * 1e-33 -/ nlinarith only [d, x1, F.1]
    linear_combination (n : ℝ) * (h + 7.96e-33 * zero_le_one (α := ℝ)) + k + a n + this
  --> n : ℕ;  l : 1 ≤ n
  --> ⊢ (fun n => Problem.meanBest n / ↑n) n ∈ {x | (fun x => (fun x1 x2 => x1 ≤ x2) x 3e35) x}
  lift n to ℕ+ using l
  --> n : ℕ+  ⊢ (fun n => Problem.meanBest n / ↑n) ↑n ∈ {x | (fun x => (fun x1 x2 => x1 ≤ x2) x 3e35) x}
  have k J := (lub J).2 (Vj J 0 + R n J + 2e35 * n + n) fun ψ e => add_le_add (by
    --> J : JJ n;  ψ : S n → ℝ;  e : ∑ σ, ψ σ ^ 2 = 1  ⊢ ∑ σ, ψ σ ^ 2 * Vj J σ ≤ Vj J 0 + R n J + 2e35 * ↑↑n
    trans ∑ σ, ψ σ ^ 2 * (Vj J 0 + R n J + 2e35 * ∑ _ : Fin n, 1); gcongr; grw [k n J 0]; gcongr; grind only; /-> ⊢ ∑ σ, ψ σ ^ 2 * (Vj J 0 + R n J + 2e35 * ∑ x, 1) ≤ Vj J 0 + R n J + 2e35 * ↑↑n -/ simp [← sum_mul, e])
    ((sum_le_sum fun i _ => Real.sum_mul_le_sqrt_mul_sqrt ..).trans (by have c i := (flp_inv i).bijective.sum_comp (ψ · ^ 2); /-> J : JJ n;  ψ : S n → ℝ;  e : ∑ σ, ψ σ ^ 2 = 1;  c : ∀ (i : Fin ↑n), ∑ i_1, ψ (flp i i_1) ^ 2 = ∑ i, ψ i ^ 2  ⊢ ∑ i, √(∑ i, ψ i ^ 2) * √(∑ i_1, ψ (flp i i_1) ^ 2) ≤ ↑↑n -/ simp [c, e]))
  --> k : ∀ (J : JJ n), bs J ≤ Vj J 0 + R n J + 2e35 * ↑↑n + ↑↑n
  change Problem.meanBest n / n ≤ _; grw [div_le_iff₀ pos, mean, mono _ k]; simp [Hq]; /-> ⊢ ↑(unif (JJ n)) (R n) + 2e35 * ↑↑n + ↑↑n ≤ 3e35 * ↑↑n -/ linarith [a n, show (0 : ℝ) ≤ n from pos]
lemma fre_conc [M : Md] : Zr FF fun ω : W => av (fun J : JJ ω.n => fre (Ham J)) - fre (Ham ω.J) := .markov <| (M.hV.fn (16 * M.u ^ 2 * · ^ 2)).sq fun n => by
  --> ⊢ (↑(law n) fun ω => |(↑(unif (JJ ω.n)) fun J => fre (Ham J)) - fre (Ham ω.J)|) ^ 2 ≤ 16 * Md.u ^ 2 * dl ↑n ^ 2
  have := var_prod univ (fun e => rad fun σ : Cf n => M.u * AA M.c e σ) (unif _).lme _ (fun e x => (unif Bool).var_le fun z => lme_lip _ (g := x) fun σ =>
    acg (amul (@sg_le z) (amul (le_refl |M.u|) (amul (le_refl |β|) ((unif _).bd fun t => ft_bd (fun i => asub (@sg_le (σ i t)) (M.hc i)) e)))) (add_sub_cancel_left ..) le_rfl) fun σ => ∑ i, en M.Λ (M.h i) (σ i)
  --> this : ((∏ i, rad fun σ => Md.u * AA Md.c i σ).var fun v => (unif (Cf n)).lme ((fun σ => ∑ i, en Md.Λ (Md.h i) (σ i)) + v)) ≤ ∑ i, (1 * (|Md.u| * (|β| * ((1 + 1) ^ 2 * dl ↑n)))) ^ 2
  have e (J : JJ n) σ : ∑ i, en M.Λ (M.h i) (σ i) + ∑ e, sg (J e) * (M.u * AA M.c e σ) = Ham J σ := by
    simp only [mul_left_comm _ M.u, ← mul_sum, AA_J, Ham, ham]; /-> ⊢ ∑ i, en Md.Λ (Md.h i) (σ i) + Md.u * (β * ↑(unif T) fun t => Hq J fun j => sg (σ j t) - Md.c j) = (Md.u * β * ↑(unif T) fun t => Hq J fun j => sg (σ j t) - Md.c j) + ∑ i, en Md.Λ (Md.h i) (σ i) -/ ring
  simp [rad, prod_unif, var_eq, Pi.add_def, e, mul_pow] at this; have b := hβ
  --> this : (↑(unif (Fin ↑n × Fin ↑n → Bool)) fun a => (((unif (Cf n)).lme fun i => Ham a i) - ↑(unif (Fin ↑n × Fin ↑n → Bool)) fun a => (unif (Cf n)).lme fun i => Ham a i) ^ 2) ≤ ↑↑n * ↑↑n * (Md.u ^ 2 * (β ^ 2 * (((1 + 1) ^ 2) ^ 2 * dl ↑n ^ 2)))
  --> b : 0 < β
  grw [Pr.sq_le]; simp [law, fre, ← sub_div, div_pow, sub_sq_comm (av _)]; grw [this]; /-> ⊢ ↑↑n * ↑↑n * (Md.u ^ 2 * (β ^ 2 * (((1 + 1) ^ 2) ^ 2 * dl ↑n ^ 2))) / ↑↑n ^ 2 / β ^ 2 ≤ 16 * Md.u ^ 2 * dl ↑n ^ 2 -/ fld
end Q
end
end

section -- Q.Red
noncomputable section
open Finset Real Filter Topology
set_option autoImplicit false
set_option maxHeartbeats 400000
namespace Q
open Pr
variable [Ch] {n : ℕ+} {Λ₀ k : T → ℝ} {E η κ a : ℝ}
def Fam.Bnd (F : Fam) (x A E : ℝ) := ∀ z Λ, x ≤ z → F.Adm z Λ → F.PP z Λ + A + (F.v F.a).α / 2 ≤ E
lemma ovl_eq (μ : Pr (Cf n)) (c) : ovl μ c = av fun i => av fun j => μ (fun σ => av fun t => (sg (σ i t) - c i) * (sg (σ j t) - c j)) ^ 2 := by
  simp only [ovl, mulE, sq, μ.comm (unif _), (unif T).comm (unif (Fin n))]; congr! 12; /-> x✝⁵ x✝⁴ : Fin ↑n;  x✝³ x✝² : T;  x✝¹ x✝ : Cf n  ⊢ (sg (x✝¹ x✝⁵ x✝³) - c x✝⁵) * (sg (x✝ x✝⁵ x✝²) - c x✝⁵) * ((sg (x✝¹ x✝⁴ x✝³) - c x✝⁴) * (sg (x✝ x✝⁴ x✝²) - c x✝⁴)) = (sg (x✝¹ x✝⁵ x✝³) - c x✝⁵) * (sg (x✝¹ x✝⁴ x✝³) - c x✝⁴) * ((sg (x✝ x✝⁵ x✝²) - c x✝⁵) * (sg (x✝ x✝⁴ x✝²) - c x✝⁴)) -/ ring
lemma ovl_bd (μ : Pr (Cf n)) {c} (h : ∀ i, |c i| ≤ 1) : |ovl μ c| ≤ ((1 + 1) * (1 + 1)) ^ 2 ∧ |slf μ c| ≤ ((1 + 1) * (1 + 1)) ^ 2 := by
  unfold ovl slf; constructor; /-> ⊢ |↑(unif T) fun t => ↑(unif T) fun s => ↑μ fun σ => ↑μ fun τ => (↑(unif (Fin ↑n)) fun j => (sg (σ j t) - c j) * (sg (τ j s) - c j)) ^ 2| ≤ ((1 + 1) * (1 + 1)) ^ 2 -/ bd [h]
lemma Le.const {X} {V : Filter X} [NeBot V] (h : Le V fun _ => a) : a ≤ 0 := le_of_forall_gt_imp_ge_of_dense fun η p => eventually_const.1 (h η p)
theorem red (M : Md) (H : ∀ {n : ℕ+}, Fin n → ℝ) (u0 : 0 < M.u) (u1 : M.u ≤ 1) (e1 : η ≤ 1) (eΛ : ∀ t, M.Λ t = (1 - M.u ^ 2) * Λ₀ t + M.u ^ 2 * k t)
    (hk : ∀ t, k t ∈ Set.Icc 0 η) (p : ∀ t, 0 ≤ Λ₀ t) (eh : ∀ n i, @M.h n i = H i + (a - ms M.Λ) * M.c i) (κ0 : 0 ≤ κ) (κ1 : κ ≤ 1e-50)
    (h : ∀ q Λ, 0 ≤ q → q ≤ 4 → RP Λ → (∀ t, Λ t ∈ Set.Icc 0 2) → Λ 0 - Λ 1 ≤ ε * (1 + Λ 0) → M.u * ms Λ ≤ 1 → ((∀ n i, @M.c n i = 0) → Λ 0 = 1 - q) →
      ∃ (F : Fam) (A : ℝ), F.CondA (F.a + M.u ^ 2 * q) (Lt Λ) ∧ F.Bnd (F.a + M.u ^ 2 * q) A E ∧ (∀ s ∈ F.I, ms Λ₀ + 2 * κ ≤ (F.v s).a) ∧
      ((M.u = 1 ∧ ∀ n i, @M.c n i = 0) ∨ ∀ s ∈ F.I, (F.v s).γ = 0 ∧ (F.v s).a = a) ∧
      ∀ᶠ n : ℕ+ in M.V, ∀ C g p, Ty 2 C g p → g.Even → av (fun i : Fin n => g (H i)) ≤ (F.v F.a).Ψ g + F.k F.a + A) :
    Le M.V fun n : ℕ+ => av (fun J : JJ n => fre (Ham J) + κ / 4 * ovl (gb (Ham J)) M.c) - (E + (1 - M.u ^ 2) * ms (Λ₀ · ^ 2) / 4 + (a - ms M.Λ) * av (@M.c n · ^ 2) / 2 + 4 * β * η) := by
  let X n := av (fun J : JJ n => fre (Ham J)) - (E + (1 - M.u ^ 2) * ms (Λ₀ · ^ 2) / 4 + (a - ms M.Λ) * av (@M.c n · ^ 2) / 2 + 4 * β * η)
  suffices Le FF fun ω : W => min (X ω.n) 2 + κ / 4 * ovl (mu U0 ω) M.c by
    --> this : Le FF fun ω => min (X ω.n) 2 + κ / 4 * ovl (mu U0 ω) Md.c
    refine fun e p => (this.ex (fun ω => by grw [min_le_right, le_of_abs_le (ovl_bd _ M.hc).1]) (min e 1) pos).mono fun n h => ?_
    --> e : ℝ;  p : e > 0;  n : ℕ+
    --> h : (fun x => ↑(law x) fun ω => min (X ω.n) 2 + κ / 4 * ovl (mu U0 ω) Md.c) n ≤ min e 1
    --> ⊢ (fun n => …) n ≤ e
    have b : av (fun J : JJ n => ovl (gb (Ham J)) M.c) ≤ av fun J => gb (Ham J) fun σ => ovl (cnd (Ham J) (U0 n) σ) M.c := by
      simp only [ovl_eq, (gb _).comm (unif (Fin n))]; gcongr 3; /-> J : JJ n;  i j : Fin ↑n  ⊢ (↑(gb (Ham J)) fun σ => ↑(unif T) fun t => (sg (σ i t) - Md.c i) * (sg (σ j t) - Md.c j)) ^ 2 ≤ ↑(gb (Ham J)) fun x => (↑(cnd (Ham J) (U0 n) x) fun σ => ↑(unif T) fun t => (sg (σ i t) - Md.c i) * (sg (σ j t) - Md.c j)) ^ 2 -/ grw [← Pr.sq_le, tower0]
    have c : 0 ≤ κ / 4 * av fun J : JJ n => ovl (gb (Ham J)) M.c := by unfold ovl; /-> ⊢ 0 ≤ κ / 4 * ↑(unif (JJ n)) fun J => ↑(unif T) fun t => ↑(unif T) fun s => ↑(gb (Ham J)) fun σ => ↑(gb (Ham J)) fun τ => (↑(unif (Fin ↑n)) fun j => (sg (σ j t) - Md.c j) * (sg (τ j s) - Md.c j)) ^ 2 -/ positivity
    simp [law, mu] at h; grw [← b] at h; simp only [Pr.add, cmul]; clear * - h c; /-> h : (min (X n) 2 + κ / 4 * ↑(unif (JJ n)) fun J => ovl (gb (Ham J)) Md.c) ≤ e ∧ (min (X n) 2 + κ / 4 * ↑(unif (JJ n)) fun J => ovl (gb (Ham J)) Md.c) ≤ 1  ⊢ ((↑(unif (JJ n)) fun x => fre (Ham x)) + κ / 4 * ↑(unif (JJ n)) fun x => ovl (gb (Ham x)) Md.c) - … ≤ e -/ grind
  refine fun e e0 => mem_iff_ultrafilter.2 fun V hV => (?_ : Le (V : Filter W) _) e e0
  --> e : ℝ;  e0 : e > 0;  V : Ultrafilter W;  hV : ↑V ≤ FF
  --> ⊢ Le ↑V fun ω => min (X ω.n) 2 + κ / 4 * ovl (mu U0 ω) Md.c
  obtain ⟨Λ, G, rp, sl, cv, pl, ol, fr⟩ := tap V hV; let m ω i := mg (Lt Λ) (G ω i)
  --> Λ : T → ℝ;  G : (ω : W) → Fin ↑ω.n → ℝ;  rp : RP Λ;  sl : Λ 0 - Λ 1 ≤ ε * (1 + Λ 0)
  --> cv : ∀ (t : T), Ap (↑V) (fun ω => ↑(unif (Fin ↑ω.n)) fun i => Cv (Lt Λ) (G ω i) t) fun x => Λ t
  --> pl : Le ↑V fun ω => (↑(unif (Fin ↑ω.n)) fun i => (Md.u * χ₀ (Lt Λ) (G ω i)) ^ 2) - 1
  --> ol : Ap (↑V) (fun ω => ovl (mu U0 ω) Md.c) fun ω => (↑(unif (Fin ↑ω.n)) fun i => (mg (Lt Λ) (G ω i) - Md.c i) ^ 2) ^ 2
  --> fr : Le ↑V fun ω => fre (Ham ω.J) + (Md.u ^ 2 * ms fun x => Λ x ^ 2) / 4 - (Md.u * Hq ω.J fun i => mg (Lt Λ) (G ω i) - Md.c i) / ↑↑ω.n - ↑(unif (Fin ↑ω.n)) fun i => Γ (Lt Λ) (G ω i) + Md.h i * mg (Lt Λ) (G ω i) + ms Md.Λ * mg (Lt Λ) (G ω i) ^ 2 / 2
  have u2 : 0 ≤ 1 - M.u ^ 2 := by nlinarith only [u0, u1]
  have Λ2 t : Λ t ∈ Set.Icc 0 2 := by
    refine ⟨?_, sub_nonpos.1 ((cv t).symm.zr.le.cg fun _ => sub_le_sub_left (le_of_abs_le (Pr.bd _ fun _ => Cv_bd)) _).const⟩
    --> ⊢ 0 ≤ Λ t
    obtain ⟨r, rfl⟩ : ∃ r, t = r + r := ⟨-Ch.L * t, by lc t * T_zero⟩
    --> ⊢ 0 ≤ Λ (r + r)
    by_cases h : r.val ≤ Ch.L; /-> h : ZMod.val r ≤ Ch.L -/ simpa using rp.2.diag ⟨r.val, by omega⟩
    --> h : ¬ZMod.val r ≤ Ch.L
    rw [← rp.1]; /-> ⊢ 0 ≤ Λ (-(r + r)) -/ simpa using rp.2.diag ⟨(-r).val, by rw [ZMod.neg_val]; /-> ⊢ (if r = 0 then 0 else 2 * Ch.L + 1 - ZMod.val r) < Ch.L + 1 -/ split_ifs <;> omega⟩
  have qb ω := acg (b := 4) ((unif _).bd fun i => apow (asub (x := m ω i) mg_bd (M.hc i)) 2) rfl
  --> qb : ∀ (ω : W), |↑(unif (Fin ↑ω.n)) fun i => (m ω i - Md.c i) ^ 2| ≤ 4
  obtain ⟨q, hq⟩ := ulim V _ ⟨_, qb⟩; have q0 : 0 ≤ q := ge_of_tendsto' hq fun _ => pos
  --> q : ℝ;  hq : Tendsto (fun ω => ↑(unif (Fin ↑ω.n)) fun i => (m ω i - Md.c i) ^ 2) (↑V) (𝓝 q)
  have q4 := le_of_tendsto' hq fun _ => le_of_abs_le (qb _); have hq : Zr _ _ := tendsto_sub_nhds_zero_iff.2 hq
  --> q4 : q ≤ 4;  hq : Zr ↑V fun x => (↑(unif (Fin ↑x.n)) fun i => (m x i - Md.c i) ^ 2) - q
  obtain ⟨F, A, c, b, t, z, st⟩ := h q Λ q0 q4 rp Λ2 sl (sub_nonpos.1 (((pl.cm (1 / 2)).add ((Zr.avg fun t => (cv t).symm.zr).cm (M.u * β)).le).cg fun ω => by
    --> ω : W
    --> ⊢ Md.u * ms Λ - 1 ≤ 1 / 2 * ((↑(unif (Fin ↑ω.n)) fun i => (Md.u * χ₀ (Lt Λ) (G ω i)) ^ 2) - 1) + Md.u * β * ↑(unif T) fun x => Λ x - ↑(unif (Fin ↑ω.n)) fun i => Cv (Lt Λ) (G ω i) x
    have := (unif _).nn fun i => sq_nonneg (M.u * χ₀ (Lt Λ) (G ω i) - 1); simp [sub_sq, χ₀, ms, (unif T).comm] at this ⊢; linarith).const)
    fun h => (sub_eq_zero.1 (tendsto_const_nhds_iff.1 (((cv 0).zr.add hq).cg (by simp [m, h, Cv, -imp_2]; intro; ring)))).symm
  --> F : Fam;  A : ℝ;  c : F.CondA (F.a + Md.u ^ 2 * q) (Lt Λ);  b : F.Bnd (F.a + Md.u ^ 2 * q) A E
  --> t : ∀ s ∈ F.I, ms Λ₀ + 2 * κ ≤ (F.v s).a
  --> z : (Md.u = 1 ∧ ∀ (n : ℕ+) (i : Fin ↑n), Md.c i = 0) ∨ ∀ s ∈ F.I, (F.v s).γ = 0 ∧ (F.v s).a = a
  --> st : ∀ᶠ (n : ℕ+) in ↑Md.V, ∀ (C : ℝ) (g p : ℝ → ℝ), Ty 2 C g p → Function.Even g → (↑(unif (Fin ↑n)) fun i => g (H i)) ≤ (F.v F.a).Ψ g + F.k F.a + A
  have qF : F.a + M.u ^ 2 * q ∈ F.I := let ⟨_, _, a, b, _⟩ := c; ⟨le_add_of_nonneg_right pos, a.trans b⟩
  obtain ⟨s, Λ', l, f, f', xz, ad, ⟨l0, l1⟩, L, li, ev, le, P⟩ := F.lemA qF.1 (fun t => by have := (Λ2 t).1; have := p t; have := (hk t).1; rw [Lt, eΛ, Pi.zero_apply]; positivity) c
  --> s : ℝ;  Λ' : T → ℝ;  l : ℝ;  f f' : ℝ → ℝ;  xz : F.a + Md.u ^ 2 * q ≤ s;  ad : F.Adm s Λ';  l0 : 0 ≤ l
  --> l1 : ∀ (δ : T → ℝ), F.Adm s δ → 4 * l ≤ ms fun t => (Lt Λ t - δ t) ^ 2;  L : Lp f f';  li : Lip 1 f
  --> ev : Function.Even f
  --> le : ∀ (h H : ℝ), Γ (Lt Λ) h + (F.v (F.a + Md.u ^ 2 * q)).a * mg (Lt Λ) h ^ 2 / 2 - l * χ₀ (Lt Λ) h ^ 2 + H * mg (Lt Λ) h ≤ f H
  --> P : (F.v (F.a + Md.u ^ 2 * q)).Ψ f + F.k (F.a + Md.u ^ 2 * q) - (F.v (F.a + Md.u ^ 2 * q)).α / 2 - (ms fun x => Lt Λ x ^ 2) / 4 + l ≤ F.PP s Λ'
  have g := F.gb hV H m _ (hq.cm (M.u ^ 2)).cg pos (by lc q * u2 + q4) qF.2 u0 u1 L li ev (fun ω i => ⟨mg_bd, le _⟩) (z.imp id fun h s m => (h s m).1) st
  --> g : Le ↑V fun ω => ((Md.u * Hq ω.J fun i => m ω i - Md.c i) / ↑↑ω.n + ↑(unif (Fin ↑ω.n)) fun i => Γ (Lt Λ) (G ω i) + (F.v (F.a + Md.u ^ 2 * q)).a * mg (Lt Λ) (G ω i) ^ 2 / 2 - l * χ₀ (Lt Λ) (G ω i) ^ 2 + H i * m ω i) - ((F.v (F.a + Md.u ^ 2 * q)).Ψ f + F.k (F.a + Md.u ^ 2 * q) + A - 1e-50 * (Md.u ^ 2 * q) - ((F.v (F.a + Md.u ^ 2 * q)).α - (F.v F.a).α - Md.u ^ 2 * q * (F.v (F.a + Md.u ^ 2 * q)).a) / 2)
  refine ((((fr.add g).add (pl.cm (l / M.u ^ 2))).add (fre_conc.mono hV).le).add ((ol.zr.cm (κ / 4)).add (hq.cm (κ - ((F.v (F.a + M.u ^ 2 * q)).a - ms M.Λ) / 2))).le).cg fun ω => ?_
  --> ω : W  ⊢ (long)
  have l1 := l1 Λ₀ ⟨ad.1, p, by linarith only [t s ad.1, κ0]⟩; have t := t _ qF; have b := b _ _ xz ad
  --> l1 : 4 * l ≤ ms fun t => (Lt Λ t - Λ₀ t) ^ 2;  t : ms Λ₀ + 2 * κ ≤ (F.v (F.a + Md.u ^ 2 * q)).a
  --> b : F.PP s Λ' + A + (F.v F.a).α / 2 ≤ E  ⊢ (long)
  have z (i : Fin ω.n) : (a - (F.v (F.a + M.u ^ 2 * q)).a) * M.c i = 0 := by rcases z with z | z; simp [z]; /-> z : ∀ s ∈ F.I, (F.v s).γ = 0 ∧ (F.v s).a = a -/ simp [z _ qF]
  generalize (F.v (F.a + M.u ^ 2 * q)).a = a' at *
  --> a' : ℝ
  --> le : ∀ (h H : ℝ), Γ (Lt Λ) h + a' * mg (Lt Λ) h ^ 2 / 2 - l * χ₀ (Lt Λ) h ^ 2 + H * mg (Lt Λ) h ≤ f H
  --> g : Le ↑V fun ω => (… + ↑(unif (Fin ↑ω.n)) fun i => Γ (Lt Λ) (G ω i) + a' * mg (Lt Λ) (G ω i) ^ 2 / 2 - l * χ₀ (Lt Λ) (G ω i) ^ 2 + H i * m ω i) - (… - (… - Md.u ^ 2 * q * a') / 2)
  --> t : ms Λ₀ + 2 * κ ≤ a';  z : ∀ (i : Fin ↑ω.n), (a - a') * Md.c i = 0  ⊢ (long)
  have k1 : av (fun i => M.h i * m ω i + (a' - ms M.Λ) * ((m ω i - M.c i) ^ 2 - m ω i ^ 2) / 2) = av fun i => H i * m ω i + (a - ms M.Λ) * M.c i ^ 2 / 2 :=
    cg _ fun i => by lc m ω i * eh _ i + (m ω i - M.c i / 2) * z i
  have η0 := (hk 0).1.trans (hk 0).2; have b0 := hβ
  --> η0 : 0 ≤ η;  b0 : 0 < β  ⊢ (long)
  have k2 : ms (fun t => Lt Λ t ^ 2 - M.u ^ 2 * Λ t ^ 2 + (1 - M.u ^ 2) * ((Lt Λ t - Λ₀ t) ^ 2 / M.u ^ 2 - Λ₀ t ^ 2 - 2 * q * Λ₀ t) + 2 * q * M.Λ t) ≤ ms fun _ => 16 * η := ms_mono fun t => by
    --> t : T
    --> ⊢ Lt Λ t ^ 2 - Md.u ^ 2 * Λ t ^ 2 + (1 - Md.u ^ 2) * ((Lt Λ t - Λ₀ t) ^ 2 / Md.u ^ 2 - Λ₀ t ^ 2 - 2 * q * Λ₀ t) + 2 * q * Md.Λ t ≤ 16 * η
    have ⟨a, b⟩ := hk t; rw [Lt, eΛ]; lc M.u ^ 2 * k t * (b + e1 + 2 * (Λ2 t).2 + 2 * q4 + zero_le_three (α := ℝ)) + 16 * (k t * u2 + b)
  --> k2 : (ms fun t => Lt Λ t ^ 2 - Md.u ^ 2 * Λ t ^ 2 + (1 - Md.u ^ 2) * ((Lt Λ t - Λ₀ t) ^ 2 / Md.u ^ 2 - Λ₀ t ^ 2 - 2 * q * Λ₀ t) + 2 * q * Md.Λ t) ≤ ms fun x => 16 * η
  --> ⊢ (long)
  have k3 := mul_le_mul_of_nonneg_left (le_of_abs_le (qb ω)) ((unif _).nn fun i => sq_nonneg (m ω i - M.c i))
  --> k3 : ((↑(unif (Fin ↑ω.n)) fun i => (m ω i - Md.c i) ^ 2) * ↑(unif (Fin ↑ω.n)) fun i => (m ω i - Md.c i) ^ 2) ≤ (↑(unif (Fin ↑ω.n)) fun i => (m ω i - Md.c i) ^ 2) * 4
  --> ⊢ (long)
  grw [min_le_left]; simp only [X, m, mul_pow, Pr.add, Pr.sub, cmul, divc, ms_add, ms_sub, ms_cmul, ms_divc, ms_const] at k1 k2 k3 ⊢
  --> k3 : ((↑(unif (Fin ↑ω.n)) fun i => (mg (Lt Λ) (G ω i) - Md.c i) ^ 2) * ↑(unif (Fin ↑ω.n)) fun i => (mg (Lt Λ) (G ω i) - Md.c i) ^ 2) ≤ (↑(unif (Fin ↑ω.n)) fun i => (mg (Lt Λ) (G ω i) - Md.c i) ^ 2) * 4
  --> k1 : (↑(unif (Fin ↑ω.n)) fun x => Md.h x * mg (Lt Λ) (G ω x)) + (a' - ms Md.Λ) * ((↑(unif (Fin ↑ω.n)) fun x => (mg (Lt Λ) (G ω x) - Md.c x) ^ 2) - ↑(unif (Fin ↑ω.n)) fun x => mg (Lt Λ) (G ω x) ^ 2) / 2 = (↑(unif (Fin ↑ω.n)) fun x => H x * mg (Lt Λ) (G ω x)) + ((a - ms Md.Λ) * ↑(unif (Fin ↑ω.n)) fun x => Md.c x ^ 2) / 2
  --> k2 : ((ms fun t => Lt Λ t ^ 2) - Md.u ^ 2 * ms fun x => Λ x ^ 2) + (1 - Md.u ^ 2) * (((ms fun x => (Lt Λ x - Λ₀ x) ^ 2) / Md.u ^ 2 - ms fun t => Λ₀ t ^ 2) - 2 * q * ms Λ₀) + 2 * q * ms Md.Λ ≤ 16 * (β * η)
  --> ⊢ (long)
  lc k1 + k2 / 4 + κ / 4 * k3 + b + P + (1 - M.u ^ 2) * (l1 / M.u ^ 2 / 4 + q / 2 * t) + M.u ^ 2 * q * κ1
lemma Fine.β1 (F : Fine) : 1e35 ≤ β := by linarith [F.2, log_nonpos hε.le (F.1.trans lin)]
lemma fre_le {H G : Cf n → ℝ} (h : ∀ σ, H σ ≤ G σ + β * n * a) : fre H ≤ fre G + a := by have := hβ; unfold fre; grw [lme_mono _ h, lme_addc]; /-> this : 0 < β  ⊢ (((unif (Cf n)).lme G + β * ↑↑n * a) / ↑↑n + log ↑(Fintype.card P)) / β ≤ ((unif (Cf n)).lme G / ↑↑n + log ↑(Fintype.card P)) / β + a -/ fld
lemma fre_tan (H G : Cf n → ℝ) (D) (h : ∀ σ, H σ + β * n * D σ ≤ G σ) : fre H + gb H D ≤ fre G := by
  have := hβ; unfold fre; grw [← lme_mono _ h, lme_add, ← le_lme (gb H), cmul]; /-> this : 0 < β  ⊢ ((unif (Cf n)).lme H / ↑↑n + log ↑(Fintype.card P)) / β + ↑(gb H) D ≤ (((unif (Cf n)).lme H + β * ↑↑n * ↑(gb H) D) / ↑↑n + log ↑(Fintype.card P)) / β -/ fld
lemma en_pert (h : ∀ t, k t ∈ Set.Icc 0 η) (Λ : T → ℝ) (x s) : en Λ x s ≤ en (fun t => k t + Λ t) x s + β * (β * η / 2) := by
  have := (abs_le.1 ((unif _).bd fun t => (unif _).bd fun r => amul ((abs_of_nonneg (h (t - r)).1).trans_le (h _).2) (amul (@sg_le (s t)) (@sg_le (s r))))).1
  --> this : -(η * (1 * 1)) ≤ ↑(unif T) fun t => ↑(unif T) fun r => k (t - r) * (sg (s t) * sg (s r))
  simp only [en, qf, add_mul, Pr.add]; /-> ⊢ ((en0 s + β ^ 2 / 2 * ↑(unif T) fun t => ↑(unif T) fun s_1 => Λ (t - s_1) * (sg (s t) * sg (s s_1))) + β * x * ↑(unif T) fun t => sg (s t)) ≤ (en0 s + β ^ 2 / 2 * ((↑(unif T) fun x => ↑(unif T) fun x_1 => k (x - x_1) * (sg (s x) * sg (s x_1))) + ↑(unif T) fun t => ↑(unif T) fun s_1 => Λ (t - s_1) * (sg (s t) * sg (s s_1))) + β * x * ↑(unif T) fun t => sg (s t)) + β * (β * η / 2) -/ lc β ^ 2 / 2 * this
lemma Zdl' {V : Filter ℕ+} (h : V ≤ atTop) : Zr V fun n : ℕ+ => dl n := dl_lim.comp (tendsto_PNat_val_atTop_atTop.mono_left h)
def Phys (q : ℝ) (Λ : T → ℝ) := q ∈ Set.Icc 0 1 ∧ 0 ≤ Λ ∧ RP Λ ∧ Λ 0 ∈ Set.Icc (1 - q) (1.001 - q) ∧ Λ 0 - Λ 1 ≤ ε * (1.001 + Λ 0) ∧ ms Λ ≤ 1.001
theorem upper (F : Fine) (p : 0 ≤ E) (h : ∀ q Λ, Phys q Λ → (∀ t, Λ t ≤ 2.01) → ∃ F : Fam, F.CondA (F.a + q) Λ ∧ ∃ f f', Lp f f' ∧
    F.Bnd (F.a + q) (4 * (F.v F.a).E f (·) + f 0 - (F.v F.a).Ψ f - F.k F.a) (E - 1e-30)) : Upper E := upper_of F p <| mem_iff_ultrafilter.2 fun V hV => by
  --> ⊢ {x | (fun n => F0 n + 1e-34 ≤ E) x} ∈ V
  have e := hε; have b := F.β1; have b0 := hβ; have e1 := F.1
  --> e : 0 < ε;  b : 1e35 ≤ β;  b0 : 0 < β;  e1 : ε ≤ 1e-70
  obtain ⟨η, p, q⟩ := exists_pos_mul_lt (a := ε * 0.001) pos β; have r : η ≤ ε * 0.001 := by nlinarith
  --> η : ℝ;  p : 0 < η;  q : β * η < ε * 1e-3
  obtain ⟨k, s, hk⟩ := SRP.ex p
  --> k : T → ℝ;  s : SRP k;  hk : ∀ (t : T), k t ∈ Set.Icc 0 η
  refine (red (Λ₀ := 0) (a := 0) (E := E - 1e-30) ⟨1, k, s, 0, 0, 0, by simp, by simp, V, Zdl' hV⟩ 0 one_pos le_rfl lin (by simp) hk (by simp) (by simp) le_rfl pos
    (fun q Λ q0 _ rp b sl m z => ?_) ε e).mono fun n h => ?_
  --> q : ℝ;  Λ : T → ℝ;  q0 : 0 ≤ q;  x✝ : q ≤ 4;  rp : RP Λ;  b : ∀ (t : T), Λ t ∈ Set.Icc 0 2
  --> sl : Λ 0 - Λ 1 ≤ ε * (1 + Λ 0);  m : Md.u * ms Λ ≤ 1
  --> z : (∀ (n : ℕ+) (i : Fin ↑n), Md.c i = 0) → Λ 0 = 1 - q
  --> ⊢ ∃ F A, F.CondA (F.a + Md.u ^ 2 * q) (Lt Λ) ∧ F.Bnd (F.a + Md.u ^ 2 * q) A (E - 1e-30) ∧ (∀ s ∈ F.I, ms 0 + 2 * 0 ≤ (F.v s).a) ∧ ((Md.u = 1 ∧ ∀ (n : ℕ+) (i : Fin ↑n), Md.c i = 0) ∨ ∀ s ∈ F.I, (F.v s).γ = 0 ∧ (F.v s).a = 0) ∧ ∀ᶠ (n : ℕ+) in ↑Md.V, ∀ (C : ℝ) (g p : ℝ → ℝ), Ty 2 C g p → Function.Even g → (↑(unif (Fin ↑n)) fun i => g (0 i)) ≤ (F.v F.a).Ψ g + F.k F.a + A
  · have z := z (by simp); have w := ms_mono (hk · |>.2); have := hk 0; have := hk 1; have := b 0; simp at m w
    --> z : Λ 0 = 1 - q;  this✝¹ : k 0 ∈ Set.Icc 0 η;  this✝ : k 1 ∈ Set.Icc 0 η;  this : Λ 0 ∈ Set.Icc 0 2
    --> m : ms Λ ≤ 1;  w : ms k ≤ β * η
    obtain ⟨F, c, f, f', L, b⟩ := h (1 ^ 2 * q) (fun t => k t + 1 ^ 2 * Λ t) ⟨by grind only [= Set.mem_Icc], fun t => add_nonneg (hk t).1 (by simp [(b t).1]), (s.add rp 1).rp, by simp; and_intros <;> linarith [(hk 0).1, (hk 0).2, (hk 1).1, mul_nonneg e.le (hk 0).1]⟩ fun t => by linarith [(hk t).2, (b t).2]
    --> F : Fam;  c : F.CondA (F.a + 1 ^ 2 * q) fun t => k t + 1 ^ 2 * Λ t;  f f' : ℝ → ℝ;  L : Lp f f'
    --> b : F.Bnd (F.a + 1 ^ 2 * q) ((4 * (F.v F.a).E f fun x => x) + f 0 - (F.v F.a).Ψ f - F.k F.a) (E - 1e-30)
    refine ⟨F, _, c, b, fun s m => by simp; linarith [F.bd m], by simp, .of_forall fun n C g p t _ => ?_⟩
    --> n : ℕ+;  C : ℝ;  g p : ℝ → ℝ;  t : Ty 2 C g p;  x✝ : Function.Even g
    --> ⊢ (↑(unif (Fin ↑n)) fun i => g (0 i)) ≤ (F.v F.a).Ψ g + F.k F.a + ((4 * (F.v F.a).E f fun x => x) + f 0 - (F.v F.a).Ψ f - F.k F.a)
    have o := F.o ⟨le_rfl, F.lt.le⟩; have K := t.lp; have := (abs_le.1 (o.ab L fun H p => asub (K.gr p) (L.gr p))).1
    --> o : (F.v F.a).Ok;  K : Lp g p
    --> this : (-(F.v F.a).E f fun H => 2 * H + 2 * H) ≤ (F.v F.a).E f fun H => g H - g 0 - (f H - f 0)
    simp at this ⊢; /-> this : -(2 * (F.v F.a).E f fun x => x) ≤ (F.v F.a).E f g - g 0 - ((F.v F.a).E f f - f 0) + 2 * (F.v F.a).E f fun x => x  ⊢ g 0 ≤ (F.v F.a).Ψ g + ((4 * (F.v F.a).E f fun x => x) + f 0 - (F.v F.a).Ψ f) -/ linarith [o.tan L K]
  --> n : ℕ+
  --> h : (fun n => (↑(unif (JJ n)) fun J => fre (Ham J) + 0 / 4 * ovl (gb (Ham J)) Md.c) - (E - 1e-30 + ((1 - Md.u ^ 2) * ms fun x => 0 x ^ 2) / 4 + ((0 - ms Md.Λ) * ↑(unif (Fin ↑n)) fun x => Md.c x ^ 2) / 2 + 4 * β * η)) n ≤ ε
  --> ⊢ F0 n + 1e-34 ≤ E
  have := (unif (JJ n)).mono fun J => fre_le (H := ham 1 0 0 0 J) (G := ham 1 k 0 0 J) (a := β * η / 2) fun σ => by
    --> J : JJ n;  σ : Cf n  ⊢ ham 1 0 0 0 J σ ≤ ham 1 k 0 0 J σ + β * ↑↑n * (β * η / 2)
    grw [ham, sum_le_sum fun _ _ => en_pert hk ..]; simp [ham, sum_add_distrib]; /-> ⊢ (β * ↑(unif T) fun t => Hq J fun i => sg (σ i t)) + (∑ x, en (fun t => k t) 0 (σ x) + ↑↑n * (β * (β * η / 2))) ≤ (β * ↑(unif T) fun t => Hq J fun i => sg (σ i t)) + ∑ x, en k 0 (σ x) + β * ↑↑n * (β * η / 2) -/ linarith
  --> this : (↑(unif (JJ n)) fun J => fre (ham 1 0 0 0 J)) ≤ ↑(unif (JJ n)) fun J => fre (ham 1 k 0 0 J) + β * η / 2
  simp [Ham, F0] at h this ⊢; /-> h : (↑(unif (JJ n)) fun J => fre (ham 1 k 0 0 J)) ≤ ε + (E - 1e-30 + 4 * β * η);  this : (↑(unif (JJ n)) fun J => fre (ham 1 0 0 0 J)) ≤ (↑(unif (JJ n)) fun x => fre (ham 1 k 0 0 x)) + β * η / 2  ⊢ (↑(unif (JJ n)) fun J => fre (ham 1 0 0 0 J)) + 1e-34 ≤ E -/ linarith
lemma ibp {I A : Type} [Fintype I] [DecidableEq I] (μ : Pr A) (x : A → ℝ) {f : I → A → ℝ} {u b : ℝ} (h : ∀ e a, |f e a| ≤ b) (hu : |u| ≤ 1) (e) :
    let ν (J : I → Bool) := μ.tilt fun a => u * ∑ e, sg (J e) * f e a + x a
    av (fun J => u * (ν J).var (f e) - sg (J e) * ν J (f e)) ≤ 12 * b ^ 3 := by
  intro ν; have h := h e
  --> ν : (I → Bool) → Pr A;  h : ∀ (a : A), |f e a| ≤ b
  --> ⊢ (↑(unif (I → Bool)) fun J => u * (ν J).var (f e) - sg (J e) * ↑(ν J) (f e)) ≤ 12 * b ^ 3
  have k J : |ν (flp e J) (f e) - -(2 * u * sg (J e)) * (ν J).var (f e) - ν J (f e)| ≤ 24 * b ^ 3 := by
    rw [show ν (flp e J) = (ν J).tilt (-(2 * u * sg (J e)) * f e ·) by
      simp [ν, tilt_tilt, Fintype.sum_eq_add_sum_subtype_ne _ e, fun j : {j // j ≠ e} => j.2, flp]; congr! 2; /-> x✝ : A  ⊢ u * (-(sg (J e) * f e x✝) + ∑ x, sg (J ↑x) * f (↑x) x✝) + x x✝ = u * (sg (J e) * f e x✝ + ∑ x, sg (J ↑x) * f (↑x) x✝) + x x✝ + -(2 * u * sg (J e) * f e x✝) -/ ring]
    --> ⊢ |↑((ν J).tilt fun x => -(2 * u * sg (J e)) * f e x) (f e) - … - ↑(ν J) (f e)| ≤ 24 * b ^ 3
    generalize ν J = μ, f e = f at *; have := ann (μ.bd h)
    --> h✝ : ∀ (e : I) (a : A), |f✝ e a| ≤ b;  f : A → ℝ;  h : ∀ (a : A), |f a| ≤ b;  this : 0 ≤ b
    --> ⊢ |↑(μ.tilt fun x => -(2 * u * sg (J e)) * f x) f - -(2 * u * sg (J e)) * μ.var f - ↑μ f| ≤ 24 * b ^ 3
    have h1 := mvt_pow (C := 6 * b ^ 3) 0 (fun t => (μ.hd_ray f (f · ^ 2) t).fun_sub ((μ.hd_ray f f t).fun_pow 2)) fun t => let ν := μ.tilt (t * f ·)
      acg (asub (ν.cov_bd h fun x => apow (h x) 2) (amul abs_two.le (amul (ν.bd h) (ν.cov_bd h h))))
    --> h1 : ∀ (x : ℝ), |(↑(μ.tilt fun x_1 => x * f x_1) fun x => f x ^ 2) - ↑(μ.tilt fun x_1 => x * f x_1) f ^ 2 - ((↑(μ.tilt fun x => 0 * f x) fun x => f x ^ 2) - ↑(μ.tilt fun x => 0 * f x) f ^ 2)| ≤ 6 * b ^ 3 * |x| ^ (0 + 1)
    exact acg (mvt_pow (C := 6 * b ^ 3) 1 (fun t => (μ.hd_ray f f t).fun_sub (hasDerivAt_mul_const (μ.var f))) (fun t => by simpa [cov, var, sq] using h1 t) (-(2 * u * sg (J e))))
      (by simp) (by grw [aneg (amul (amul abs_two.le hu) sg_le)]; norm_num; /-> ⊢ 6 * b ^ 3 * 4 ≤ 24 * b ^ 3 -/ linarith)
  have k := le_of_abs_le ((unif _).bd fun J => amul (@sg_le (J e)) (k J))
  --> k : (↑(unif (I → Bool)) fun J => sg (J e) * (… - ↑(ν J) (f e))) ≤ 1 * (24 * b ^ 3)
  have o := av_flp e fun J => sg (J e) * ν J (f e)
  --> o : (↑(unif (I → Bool)) fun g => sg (flp e g e) * ↑(ν (flp e g)) (f e)) = ↑(unif (I → Bool)) fun J => sg (J e) * ↑(ν J) (f e)
  simp [mul_sub, show ∀ J, flp e J e = !J e by simp [flp], mul_assoc, mul_left_comm (sg _), ← mul_assoc (sg _) (sg _), -sub_neg_eq_add] at k o ⊢; /-> k : (↑(unif (I → Bool)) fun x => sg (x e) * ↑(ν (flp e x)) (f e)) + 2 * (u * ↑(unif (I → Bool)) fun x => (ν x).var (f e)) ≤ 24 * b ^ 3 + ↑(unif (I → Bool)) fun x => sg (x e) * ↑(ν x) (f e);  o : (-↑(unif (I → Bool)) fun x => sg (x e) * ↑(ν (flp e x)) (f e)) = …  ⊢ (u * ↑(unif (I → Bool)) fun x => (ν x).var (f e)) ≤ 12 * b ^ 3 + ↑(unif (I → Bool)) fun x => sg (x e) * ↑(ν x) (f e) -/ linarith
def hamu (p : Pa) (k : T → ℝ) (H : Fin n → ℝ) (u : ℝ) := ham u (fun t => k t + (1 - u ^ 2) * p.Λ t) (fun i => p.m (H i)) fun i => H i + (p.a - ms fun t => k t + (1 - u ^ 2) * p.Λ t) * p.m (H i)
def phi (p : Pa) (k) (H : Fin n → ℝ) (u : ℝ) := av (fun J => fre (hamu p k H u J)) + u ^ 2 * (ms (p.Λ · ^ 2) / 4 - ms p.Λ * av (fun i => p.m (H i) ^ 2) / 2)
lemma phi_step (p : Pa) (k) (H : Fin n → ℝ) {u d : ℝ} (u0 : 0 ≤ u) (u1 : u ≤ 1) (d0 : 0 ≤ d) :
    phi p k H u ≤ phi p k H (u + d) + d * β * (u * av (fun J => ovl (gb (hamu p k H u J)) fun i => p.m (H i)) / 2 + 4 * d + (768 * β * dl n + 16 * dl n ^ 2)) := by
  have b := hβ; let c i := p.m (H i); let μ J := gb (hamu p k H u J); have c1 i : |c i| ≤ 1 := mg_bd
  --> b : 0 < β
  have k1 J := fre_tan (hamu p k H u J) (hamu p k H (u + d) J) (fun σ => d / (β * n) * ∑ e, sg (J e) * AA c e σ - (2 * u + d) * d *
    (β / 4 * av (fun t => av fun s => av (fun j => (sg (σ j t) - c j) * (sg (σ j s) - c j)) ^ 2) + (ms (p.Λ · ^ 2) / 4 - ms p.Λ * av (c · ^ 2) / 2))) fun σ => by
    --> J : JJ n;  σ : Cf n
    --> ⊢ hamu p k H u J σ + β * ↑↑n * (d / (β * ↑↑n) * ∑ e, sg (J e) * AA c e σ - (2 * u + d) * d * ((β / 4 * ↑(unif T) fun t => ↑(unif T) fun s => (↑(unif (Fin ↑n)) fun j => (sg (σ j t) - c j) * (sg (σ j s) - c j)) ^ 2) + ((ms fun x => p.Λ x ^ 2) / 4 - (ms p.Λ * ↑(unif (Fin ↑n)) fun x => c x ^ 2) / 2))) ≤ hamu p k H (u + d) J σ
    have q := (unif _).mono fun t => (unif _).mono fun s => two_mul_le_add_sq (p.Λ (t - s)) (av fun j => (sg (σ j t) - c j) * (sg (σ j s) - c j))
    --> q : (↑(unif T) fun t => ↑(unif T) fun s => 2 * p.Λ (t - s) * ↑(unif (Fin ↑n)) fun j => (sg (σ j t) - c j) * (sg (σ j s) - c j)) ≤ ↑(unif T) fun t => ↑(unif T) fun s => p.Λ (t - s) ^ 2 + (↑(unif (Fin ↑n)) fun j => (sg (σ j t) - c j) * (sg (σ j s) - c j)) ^ 2
    have e (x : T → ℝ) : av (fun t => av fun s => p.Λ (t - s) * x s) = av p.Λ * av x := by rw [Pr.comm]; /-> ⊢ (↑(unif T) fun y => ↑(unif T) fun x_1 => p.Λ (x_1 - y) * x y) = ↑(unif T) p.Λ * ↑(unif T) x -/ simp
    simp only [← (unif (Fin n)).cmul, (unif T).comm (unif (Fin n)), show ∀ a x y c : ℝ, 2 * a * ((x - c) * (y - c)) = 2 * (a * (x * y) - c * (a * x) - c * (a * y) + a * c ^ 2) by grind only] at q
    --> q : (↑(unif (Fin ↑n)) fun y => ↑(unif T) fun x => ↑(unif T) fun x_1 => 2 * (p.Λ (x - x_1) * (sg (σ y x) * sg (σ y x_1)) - c y * (p.Λ (x - x_1) * sg (σ y x)) - c y * (p.Λ (x - x_1) * sg (σ y x_1)) + p.Λ (x - x_1) * c y ^ 2)) ≤ …
    simp [e, fun a => av_sub' a (p.Λ · ^ 2), mul_left_comm (c _)] at q
    rw [AA_J]; simp [hamu, ham, sum_n, en, qf, add_mul (k _), add_mul (H _), mul_assoc, ms, c] at q ⊢
    lc (2 * u + d) * d * β ^ 2 * (n : ℝ) / 4 * q
  --> k1 : ∀ (J : JJ n), (fre (hamu p k H u J) + ↑(gb (hamu p k H u J)) fun σ => d / (β * ↑↑n) * ∑ e, sg (J e) * AA c e σ - (2 * u + d) * d * ((β / 4 * ↑(unif T) fun t => ↑(unif T) fun s => (↑(unif (Fin ↑n)) fun j => (sg (σ j t) - c j) * (sg (σ j s) - c j)) ^ 2) + ((ms fun x => p.Λ x ^ 2) / 4 - (ms p.Λ * ↑(unif (Fin ↑n)) fun x => c x ^ 2) / 2))) ≤ fre (hamu p k H (u + d) J)
  have k2 := sum_le_sum fun e (_ : e ∈ univ) => ibp (unif _) (hamu p k H u 0 - fun σ => u * ∑ e, sg 0 * AA c e σ) (f := AA c)
    (fun e σ => amul (abs_of_pos b).le (Pr.bd _ fun _ => ft_bd (fun i => asub sg_le (c1 i)) e)) ((abs_of_nonneg u0).trans_le u1) e
  --> k2 : (∑ i, ↑(unif (Fin ↑n × Fin ↑n → Bool)) fun J => u * ((fun J => (unif (Cf n)).tilt fun a => u * ∑ e, sg (J e) * AA c e a + (hamu p k H u 0 - fun σ => u * ∑ e, sg 0 * AA c e σ) a) J).var (AA c i) - sg (J i) * ↑((fun J => (unif (Cf n)).tilt fun a => u * ∑ e, sg (J e) * AA c e a + (hamu p k H u 0 - fun σ => u * ∑ e, sg 0 * AA c e σ) a) J) (AA c i)) ≤ ∑ i, 12 * (β * ((1 + 1) ^ 2 * dl ↑n)) ^ 3
  have e (J : JJ n) σ : u * ∑ e, sg (J e) * AA c e σ + (hamu p k H u 0 σ - u * ∑ e, sg 0 * AA c e σ) = hamu p k H u J σ := by
    rw [AA_J, AA_J]; simp only [hamu, ham, c, Pi.zero_def]; ring
  simp only [Pi.sub_apply, e, ← gb.eq_1] at k2; simp only [var, sq, mulE, ← cmul _ (sg _), ← Pr.sum, sum_sub_distrib, ← mul_sum] at k2
  --> k2 : (↑(unif (Fin ↑n × Fin ↑n → Bool)) fun x => u * ((↑(gb fun a => hamu p k H u x a) fun x => ∑ i, AA c i x * AA c i x) - ↑(gb fun a => hamu p k H u x a) fun x_1 => ↑(gb fun a => hamu p k H u x a) fun x => ∑ i, AA c i x_1 * AA c i x) - ↑(gb fun a => hamu p k H u x a) fun x_1 => ∑ i, sg (x i) * AA c i x_1) ≤ 12 * ∑ i, (β * ((1 + 1) * (1 + 1) * dl ↑n)) ^ 3
  have k3 := le_of_abs_le ((unif _).bd fun J => asub ((μ J).bd fun σ => (μ J).bd (AA_ker c1 σ)) ((μ J).bd fun σ => AA_ker c1 σ σ))
  have k4 := le_of_abs_le ((unif _).bd fun J => (ovl_bd (μ J) c1).2); have k1 := (unif _).mono k1
  --> k4 : (↑(unif (JJ n)) fun J => slf (μ J) c) ≤ ((1 + 1) * (1 + 1)) ^ 2
  --> k1 : (↑(unif (JJ n)) fun x => fre (hamu p k H u x) + ↑(gb (hamu p k H u x)) fun σ => d / (β * ↑↑n) * ∑ e, sg (x e) * AA c e σ - …) ≤ ↑(unif (JJ n)) fun x => fre (hamu p k H (u + d) x)
  simp only [phi, slf, ovl, μ, c, Pr.add, Pr.sub, cmul, const, (gb _).comm (unif T), sum_const, card_univ, Fintype.card_prod, Fintype.card_fin, nsmul_eq_mul, Nat.cast_mul, mul_pow _ _ 3, pow_succ (dl n) 2, dl_sq] at k1 k2 k3 k4 ⊢
  --> k4 : (↑(unif (JJ n)) fun J => ↑(unif T) fun t => ↑(unif T) fun s => ↑(gb (hamu p k H u J)) fun σ => (↑(unif (Fin ↑n)) fun j => (sg (σ j t) - p.m (H j)) * (sg (σ j s) - p.m (H j))) ^ 2) ≤ ((1 + 1) * (1 + 1)) ^ 2
  --> ⊢ (long)
  lc k1 + d / (β * (n : ℝ)) * (k2 + u * k3 + 16 * β ^ 2 * u1) + d ^ 2 * β / 4 * k4
/-- A frozen family with its maximiser. -/
structure Fro (F : Fam) (p : Pa) : Prop where
  v : ∀ s ∈ F.I, (F.v s).γ = 0 ∧ (F.v s).a = p.a
  l : ∀ s ∈ F.I, ∀ H ≥ 0, 0 ≤ (F.v s).U 1 H
  b : F.a + 7 ≤ F.b
  Λ t : p.Λ t ∈ Set.Icc 0 2
  rp : RP p.Λ
  θ : 0 < p.θ
  mx z Λ : F.Adm z Λ → F.PP z Λ ≤ F.PP F.a p.Λ
lemma Fam.aI (F : Fam) : F.a ∈ F.I := ⟨le_rfl, F.lt.le⟩
lemma Fro.R {F p} (h : Fro F p) : p.Rg := ⟨(h.Λ · |>.1), (h.v _ F.aI).2 ▸ (F.bd F.aI).2.2⟩
def Near (d : ℝ) (μ ν : (ℝ → ℝ) → ℝ) := ∀ L > 0, ∀ f, Lip L f → f.Even → |μ f - ν f| ≤ L * d
theorem Fro.cen {F p} (h : Fro F p) : ∃ C ≥ 0, ∀ d > 0, ∀ (V : Ultrafilter ℕ+) (H : ∀ n : ℕ+, Fin n → ℝ) B, V ≤ (atTop : Filter ℕ+) → (∀ n i, |H n i| ≤ B) →
    (∀ᶠ n in V, Near d ((unif _).map (H n)) ((F.v F.a).E p.e)) → ∃ k : T → ℝ, (∀ t, k t ∈ Set.Icc 0 (d / β)) ∧ ∀ᶠ n in V,
    av (fun i => e0 p.Λ (p.hs (H n i))) ≤ phi p k (H n) 1 + C * d ∧ av (fun J => ovl (gb (hamu p k (H n) 1 J)) fun i => p.m (H n i)) ≤ C * d := by
  have b := hβ; have t := h.θ; have R := h.R; obtain ⟨κ, κ0, κ1⟩ := exists_between (show 0 < min 1e-50 (p.θ / 2) from pos)
  --> b : 0 < β;  t : 0 < p.θ;  R : p.Rg;  κ : ℝ;  κ0 : 0 < κ;  κ1 : κ < min 1e-50 (p.θ / 2)
  rw [lt_min_iff] at κ1; let A := 2 * β / κ + 1
  --> κ1 : κ < 1e-50 ∧ κ < p.θ / 2
  refine ⟨10 * exp A * (1 + 4 / κ), pos, fun d d0 V H B hV hB ne => ?_⟩
  --> d : ℝ;  d0 : d > 0;  V : Ultrafilter ℕ+;  H : (n : ℕ+) → Fin ↑n → ℝ;  B : ℝ;  hV : ↑V ≤ atTop
  --> hB : ∀ (n : ℕ+) (i : Fin ↑n), |H n i| ≤ B
  --> ne : ∀ᶠ (n : ℕ+) in ↑V, Near d (↑((unif (Fin ↑n)).map (H n))) ((F.v F.a).E p.e)
  --> ⊢ ∃ k, … ∧ ∀ᶠ (n : ℕ+) in ↑V, … ≤ phi p k (H n) 1 + 10 * rexp A * (1 + 4 / κ) * d ∧ … ≤ 10 * rexp A * (1 + 4 / κ) * d
  obtain ⟨N, hN⟩ := exists_nat_gt (4 * β / d); have N0 : 0 < (N : ℝ) := lt_trans pos hN
  --> N : ℕ;  hN : 4 * β / d < ↑N
  have N1 := N.cast_inv_le_one (α := ℝ); have hN : 4 * β * (N : ℝ)⁻¹ ≤ d := by field_simp at hN ⊢; /-> N1 : (↑N)⁻¹ ≤ 1;  hN : 4 * β < d * ↑N  ⊢ 4 * β ≤ d * ↑N -/ linarith
  --> N1 : (↑N)⁻¹ ≤ 1
  have NN := mul_inv_cancel₀ N0.ne'; have η0 := inv_pos.2 N0; generalize (N : ℝ)⁻¹ = η at *
  --> η : ℝ;  N1 : η ≤ 1;  hN : 4 * β * η ≤ d;  NN : ↑N * η = 1;  η0 : 0 < η
  obtain ⟨k, s, hk⟩ := SRP.ex (η := η ^ 2 * η) pos
  --> k : T → ℝ;  s : SRP k;  hk : ∀ (t : T), k t ∈ Set.Icc 0 (η ^ 2 * η)
  have hk' t : k t ∈ Set.Icc 0 (d / β) := ⟨(hk t).1, by grw [(hk t).2, pow_le_one₀ pos N1, ← hN]; field_simp; /-> t : T  ⊢ 1 ≤ 4 -/ norm_num⟩
  let O n u := av fun J => ovl (gb (hamu p k (H n) u J)) fun i => p.m (H n i)
  let X n u := av (fun i => e0 p.Λ (p.hs (H n i))) + 7 * d - phi p k (H n) u
  have O0 n u : 0 ≤ O n u := by unfold O ovl; /-> ⊢ 0 ≤ ↑(unif (JJ n)) fun J => ↑(unif T) fun t => ↑(unif T) fun s => ↑(gb (hamu p k (H n) u J)) fun σ => ↑(gb (hamu p k (H n) u J)) fun τ => (↑(unif (Fin ↑n)) fun j => (sg (σ j t) - (fun i => p.m (H n i)) j) * (sg (τ j s) - (fun i => p.m (H n i)) j)) ^ 2 -/ positivity
  have k0 := ms_nn (hk · |>.1); have k1 : ms k ≤ d := (ms_mono (hk' · |>.2)).trans (by rw [ms_const]; /-> k0 : 0 ≤ ms k  ⊢ β * (d / β) ≤ d -/ fld)
  --> k0 : 0 ≤ ms k
  obtain ⟨γ, ea⟩ := h.v _ F.aI; have eΨ g : (F.v F.a).Ψ g = (F.v F.a).E p.e g := by rw [Env.Ψ, if_pos γ, Env.E0 γ]
  --> γ : (F.v F.a).γ = 0;  ea : (F.v F.a).a = p.a
  have U u (u0 : η ≤ u) (u1 : u ≤ 1) : ∀ᶠ n in V, κ / 4 * O n u ≤ X n u := by
    have u' := η0.trans_le u0; have u2 : 0 ≤ 1 - u ^ 2 := by nlinarith only [u', u1]
    --> u' : 0 < u
    have s := s.add h.rp √(1 - u ^ 2); rw [sq_sqrt u2] at s
    --> s : SRP fun t => k t + (1 - u ^ 2) * p.Λ t
    have r := red (k := (k · / u ^ 2)) (E := F.PP F.a p.Λ + (2 * d - F.k F.a) + (F.v F.a).α / 2) ⟨u, _, s, fun i => p.m (H _ i), _, _, fun _ => mg_bd, fun i => aadd (hB _ i)
      (amul (le_refl |p.a - ms fun t => k t + (1 - u ^ 2) * p.Λ t|) (p.m1 (H _ i))), V, Zdl' hV⟩ (H _) u' u1 N1 (fun _ => by dsimp; /-> x✝ : T  ⊢ k x✝ + (1 - u ^ 2) * p.Λ x✝ = (1 - u ^ 2) * p.Λ x✝ + u ^ 2 * (k x✝ / u ^ 2) -/ fld)
      (fun t => ⟨div_nonneg (hk t).1 pos, by grw [(hk t).2, ← u0]; fld⟩) R.1 (fun _ _ => rfl) κ0.le κ1.1.le
    refine (r (fun q Λ q0 q4 _ l _ _ _ => ⟨F, 2 * d - F.k F.a, ?_, fun z Λ _ a => by grw [h.mx z Λ a], fun s m => by unfold Pa.θ at κ1; linarith [h.v s m], .inr h.v, ne.mono fun n h C g _ t e => ?_⟩) d d0).mp (ne.mono fun n h r => ?_)
    --> q : ℝ;  Λ : T → ℝ;  q0 : 0 ≤ q;  q4 : q ≤ 4;  x✝³ : RP Λ;  l : ∀ (t : T), Λ t ∈ Set.Icc 0 2
    --> x✝² : Λ 0 - Λ 1 ≤ ε * (1 + Λ 0);  x✝¹ : Md.u * ms Λ ≤ 1
    --> x✝ : (∀ (n : ℕ+) (i : Fin ↑n), Md.c i = 0) → Λ 0 = 1 - q  ⊢ F.CondA (F.a + Md.u ^ 2 * q) (Lt Λ)
    · have q0 : 0 ≤ u ^ 2 * q := pos
      have q4 : u ^ 2 * q ≤ 4 := by lc q * u2 + q4
      have l t : k t + (1 - u ^ 2) * p.Λ t + u ^ 2 * Λ t ≤ 3 := by grw [(hk t).2, N1, (h.Λ t).2, (l t).2]; /-> ⊢ 1 ^ 2 * η + (1 - u ^ 2) * 2 + u ^ 2 * 2 ≤ 3 -/ linarith
      have := h.b; refine ⟨F.b, β * 3, by dsimp; linarith, le_rfl, (ms_mono (g := 0) fun t => max_le (sub_nonpos.2 ((l t).trans (by dsimp; linarith))) le_rfl).trans (by simp; linarith [F.bd ⟨F.lt.le, le_rfl⟩]), fun s (a : F.a + u ^ 2 * q ≤ s) _ => ?_⟩
      --> this : F.a + 7 ≤ F.b;  s : ℝ;  a : F.a + u ^ 2 * q ≤ s;  x✝ : s ≤ F.b
      --> ⊢ have p := F.pa s (Fam.cut (Lt Λ) (s - (F.a + Md.u ^ 2 * q))); p.θ ≤ 0 → -(β * 3) ≤ p.θ ∧ ∀ H ≥ 0, (F.v s).γ * p.m H ≤ (F.v s).U 1 H ∧ 2 * (F.v s).γ * (β * 3) * (F.b - s) * p.y H ^ 2 ≤ p.i H
      have m : s ∈ F.I := ⟨lin, lin⟩
      refine fun _ => ⟨?_, fun H q => by simpa [(h.v s m).1] using ⟨h.l s m H q, ((F.rg m fun _ => le_max_right ..).i0 H).le⟩⟩
      --> x✝ : (F.pa s (Fam.cut (Lt Λ) (s - (F.a + Md.u ^ 2 * q)))).θ ≤ 0
      --> ⊢ -(β * 3) ≤ (F.pa s (Fam.cut (Lt Λ) (s - (F.a + Md.u ^ 2 * q)))).θ
      exact le_trans (by simp; linarith [F.bd m]) (sub_le_sub_left (ms_mono (g := fun _ => 3) fun t => max_le ((sub_le_self _ (sub_nonneg.2 a)).trans (l t)) pos) _)
    --> q : ℝ;  Λ : T → ℝ;  q0 : 0 ≤ q;  q4 : q ≤ 4;  x✝⁴ : RP Λ;  l : ∀ (t : T), Λ t ∈ Set.Icc 0 2
    --> x✝³ : Λ 0 - Λ 1 ≤ ε * (1 + Λ 0);  x✝² : Md.u * ms Λ ≤ 1
    --> x✝¹ : (∀ (n : ℕ+) (i : Fin ↑n), Md.c i = 0) → Λ 0 = 1 - q;  n : ℕ+
    --> h : Near d (↑((unif (Fin ↑n)).map (H n))) ((F.v F.a).E p.e);  C : ℝ;  g x✝ : ℝ → ℝ;  t : Ty 2 C g x✝
    --> e : Function.Even g
    --> ⊢ (↑(unif (Fin ↑n)) fun i => g (H n i)) ≤ (F.v F.a).Ψ g + F.k F.a + (2 * d - F.k F.a)
    · have := le_of_abs_le (h 2 pos g (fun _ _ => mvt (fun _ _ => t.d _) fun _ _ => (t _).1) e); rw [eΨ]; rw [map_E] at this; /-> this : (↑(unif (Fin ↑n)) fun a => g (H n a)) - (F.v F.a).E p.e g ≤ 2 * d  ⊢ (↑(unif (Fin ↑n)) fun i => g (H n i)) ≤ (F.v F.a).E p.e g + F.k F.a + (2 * d - F.k F.a) -/ linarith
    --> n : ℕ+;  h : Near d (↑((unif (Fin ↑n)).map (H n))) ((F.v F.a).E p.e)
    --> r : (fun n => (↑(unif (JJ n)) fun J => fre (Ham J) + κ / 4 * ovl (gb (Ham J)) Md.c) - (F.PP F.a p.Λ + (2 * d - F.k F.a) + (F.v F.a).α / 2 + ((1 - Md.u ^ 2) * ms fun x => p.Λ x ^ 2) / 4 + ((p.a - ms Md.Λ) * ↑(unif (Fin ↑n)) fun x => Md.c x ^ 2) / 2 + 4 * β * η)) n ≤ d
    have h := And.left <| abs_le.1 (h 1 pos _ R.lip (R.neg · |>.2.1)); have : 0 ≤ ms k * av fun i => p.m (H n i) ^ 2 := pos
    --> h : -(1 * d) ≤ ↑((unif (Fin ↑n)).map (H n)) p.e - (F.v F.a).E p.e p.e
    simp [Fam.PP, Fam.pa, ea, eΨ, Ham, O, X, phi, hamu, Pa.e, Pa.θ, show (⟨p.Λ, p.a⟩ : Pa) = p from rfl] at r h ⊢; /-> h : (F.v F.a).E p.e p.e ≤ (↑(unif (Fin ↑n)) fun x => e0 p.Λ (p.hs (H n x))) - ((p.a - ms p.Λ) * ↑(unif (Fin ↑n)) fun x => p.m (H n x) ^ 2) / 2 + d  ⊢ (long) -/ linarith only [r, h, this, hN, d0]
  have S j (l : j ≤ N) : ∀ᶠ n in V, X n (j * η) ≤ 10 * d * exp (A * (j * η)) := by
    induction' j with j ih
    --> l : 0 ≤ N  ⊢ ∀ᶠ (n : ℕ+) in ↑V, X n (↑0 * η) ≤ 10 * d * rexp (A * (↑0 * η))
    · refine .of_forall fun n => ?_
      --> n : ℕ+
      have a := (unif _).ge fun J => fre_le (H := fun σ => ∑ i, en p.Λ (p.hs (H n i)) (σ i)) (G := hamu p k (H n) 0 J) (a := 1.5 * d) fun σ => by
        --> J : JJ n;  σ : Cf n  ⊢ ∑ i, en p.Λ (p.hs (H n i)) (σ i) ≤ hamu p k (H n) 0 J σ + β * ↑↑n * (1.5 * d)
        grw [sum_le_sum fun i _ => (en_pert hk' ..).trans (le_add_of_nonneg_right (mul_nonneg b.le (sub_nonneg.2 (le_of_abs_le (amul ((abs_of_nonneg k0).trans_le k1) (amul (p.m1 (H n i)) (sb_bd (σ i))))))))]
        --> ⊢ ∑ i, (en (fun t => k t + p.Λ t) (p.hs (H n i)) (σ i) + β * (β * (d / β) / 2) + β * (d * (1 * 1) - ms k * (p.m (H n i) * sb (σ i)))) ≤ …
        simp [hamu, ham, en, sum_n, Pa.hs_eq, mul_assoc, add_mul, sb, Pa.θ]; fld
      --> a : (fre fun σ => ∑ i, en p.Λ (p.hs (H n i)) (σ i)) ≤ ↑(unif (JJ n)) fun J => fre (hamu p k (H n) 0 J) + 1.5 * d
      have e : (unif _).lme (fun σ : Cf n => ∑ i, en p.Λ (p.hs (H n i)) (σ i)) = ∑ i, (unif _).lme (en p.Λ (p.hs (H n i))) := exp_injective (by simp only [exp_sum, exp_lme, ← av_prod])
      --> e : ((unif (Cf n)).lme fun σ => ∑ i, en p.Λ (p.hs (H n i)) (σ i)) = ∑ i, (unif P).lme (en p.Λ (p.hs (H n i)))
      rw [fre, e, sum_n] at a; simp [X, phi, e0] at a ⊢; /-> a : ((↑(unif (Fin ↑n)) fun i => (unif P).lme (en p.Λ (p.hs (H n i)))) + (2 * ↑Ch.L + 1) * log 2) / β ≤ (↑(unif (JJ n)) fun x => fre (hamu p k (H n) 0 x)) + 1.5 * d  ⊢ ((↑(unif (Fin ↑n)) fun x => (unif P).lme (en p.Λ (p.hs (H n x)))) + (2 * ↑Ch.L + 1) * log 2) / β + 7 * d ≤ 10 * d + ↑(unif (JJ n)) fun J => fre (hamu p k (H n) 0 J) -/ linarith only [a, d0]
    --> ih : j ≤ N → ∀ᶠ (n : ℕ+) in ↑V, X n (↑j * η) ≤ 10 * d * rexp (A * (↑j * η));  l : j + 1 ≤ N
    --> ⊢ ∀ᶠ (n : ℕ+) in ↑V, X n (↑(j + 1) * η) ≤ 10 * d * rexp (A * (↑(j + 1) * η))
    have u1 : j * η ≤ 1 := by grw [← NN, show j ≤ N by omega]
    have U : ∀ᶠ n in V, X n (j * η) ≤ 10 * d * exp (A * (j * η)) → κ / 4 * (j * η * O n (j * η)) ≤ 10 * d * exp (A * (j * η)) := by
      rcases j.eq_zero_or_pos with rfl | j0; /-> ih : 0 ≤ N → ∀ᶠ (n : ℕ+) in ↑V, X n (↑0 * η) ≤ 10 * d * rexp (A * (↑0 * η));  l : 0 + 1 ≤ N;  u1 : ↑0 * η ≤ 1  ⊢ ∀ᶠ (n : ℕ+) in ↑V, X n (↑0 * η) ≤ 10 * d * rexp (A * (↑0 * η)) → κ / 4 * (↑0 * η * O n (↑0 * η)) ≤ 10 * d * rexp (A * (↑0 * η)) -/ simp [d0.le]
      --> j0 : j > 0
      exact (U _ (le_mul_of_one_le_left pos (mod_cast j0)) u1).mono fun n h k => by grw [← k, ← h, mul_le_of_le_one_left (O0 ..) u1]
    filter_upwards [ih (by omega), U, ((Zdl' hV).fn fun x => β * (768 * β * x + 16 * x ^ 2)).le (9 * d) pos] with n a U z
    --> n : ℕ+;  a : X n (↑j * η) ≤ 10 * d * rexp (A * (↑j * η))
    --> U : X n (↑j * η) ≤ 10 * d * rexp (A * (↑j * η)) → κ / 4 * (↑j * η * O n (↑j * η)) ≤ 10 * d * rexp (A * (↑j * η))
    --> z : β * (768 * β * dl ↑n + 16 * dl ↑n ^ 2) ≤ 9 * d
    push_cast; grw [add_one_mul, mul_add A, exp_add, ← add_one_le_exp (A * η)]; have e := one_le_exp (x := A * (j * η)) pos
    --> e : 1 ≤ rexp (A * (↑j * η))  ⊢ X n (↑j * η + η) ≤ 10 * d * (rexp (A * (↑j * η)) * (A * η + 1))
    have U := U a; generalize exp _ = x at a U e ⊢; unfold X O A at *
    --> O0 : ∀ (n : ℕ+) (u : ℝ), 0 ≤ ↑(unif (JJ n)) fun J => ovl (gb (hamu p k (H n) u J)) fun i => p.m (H n i)
    --> U✝² : ∀ (u : ℝ), η ≤ u → u ≤ 1 → ∀ᶠ (n : ℕ+) in ↑V, (κ / 4 * ↑(unif (JJ n)) fun J => ovl (gb (hamu p k (H n) u J)) fun i => p.m (H n i)) ≤ (↑(unif (Fin ↑n)) fun i => e0 p.Λ (p.hs (H n i))) + 7 * d - phi p k (H n) u
    --> ih : j ≤ N → ∀ᶠ (n : ℕ+) in ↑V, (↑(unif (Fin ↑n)) fun i => e0 p.Λ (p.hs (H n i))) + 7 * d - phi p k (H n) (↑j * η) ≤ 10 * d * rexp ((2 * β / κ + 1) * (↑j * η))
    --> U✝¹ : ∀ᶠ (n : ℕ+) in ↑V, (↑(unif (Fin ↑n)) fun i => e0 p.Λ (p.hs (H n i))) + 7 * d - phi p k (H n) (↑j * η) ≤ 10 * d * rexp ((2 * β / κ + 1) * (↑j * η)) → κ / 4 * (↑j * η * ↑(unif (JJ n)) fun J => ovl (gb (hamu p k (H n) (↑j * η) J)) fun i => p.m (H n i)) ≤ 10 * d * rexp ((2 * β / κ + 1) * (↑j * η))
    --> U✝ : (↑(unif (Fin ↑n)) fun i => e0 p.Λ (p.hs (H n i))) + 7 * d - phi p k (H n) (↑j * η) ≤ 10 * d * rexp ((2 * β / κ + 1) * (↑j * η)) → κ / 4 * (↑j * η * ↑(unif (JJ n)) fun J => ovl (gb (hamu p k (H n) (↑j * η) J)) fun i => p.m (H n i)) ≤ 10 * d * rexp ((2 * β / κ + 1) * (↑j * η))
    --> x : ℝ
    --> a : (↑(unif (Fin ↑n)) fun i => e0 p.Λ (p.hs (H n i))) + 7 * d - phi p k (H n) (↑j * η) ≤ 10 * d * x
    --> U : κ / 4 * (↑j * η * ↑(unif (JJ n)) fun J => ovl (gb (hamu p k (H n) (↑j * η) J)) fun i => p.m (H n i)) ≤ 10 * d * x
    --> e : 1 ≤ x
    --> ⊢ (↑(unif (Fin ↑n)) fun i => e0 p.Λ (p.hs (H n i))) + 7 * d - phi p k (H n) (↑j * η + η) ≤ 10 * d * (x * ((2 * β / κ + 1) * η + 1))
    lc a + phi_step p k (H n) pos u1 η0.le + η * (z + hN + 10 * d * e + 2 * β / κ * U)
  refine ⟨k, hk', ((S N le_rfl).and (U 1 N1 le_rfl)).mono fun n ⟨a, b⟩ => ?_⟩
  --> n : ℕ+;  x✝ : X n (↑N * η) ≤ 10 * d * rexp (A * (↑N * η)) ∧ κ / 4 * O n 1 ≤ X n 1
  --> a : X n (↑N * η) ≤ 10 * d * rexp (A * (↑N * η));  b : κ / 4 * O n 1 ≤ X n 1
  rw [NN, mul_one] at a; have := O0 n 1; unfold X at a b; /-> a : (↑(unif (Fin ↑n)) fun i => e0 p.Λ (p.hs (H n i))) + 7 * d - phi p k (H n) 1 ≤ 10 * d * rexp A;  b : κ / 4 * O n 1 ≤ (↑(unif (Fin ↑n)) fun i => e0 p.Λ (p.hs (H n i))) + 7 * d - phi p k (H n) 1;  this : 0 ≤ O n 1 -/ exact ⟨by lc a, by change O n 1 ≤ _; /-> ⊢ O n 1 ≤ 10 * rexp A * (1 + 4 / κ) * d -/ lc 4 / κ * (a + b) + 10 * exp A * d0⟩
end Q
end
end

section -- Q.Nl
noncomputable section
open Finset Real Filter Topology
set_option autoImplicit false
set_option maxHeartbeats 400000
namespace Q
namespace Nl
variable {a b : ℝ}
lemma le (h : a ≤ b) : 0 ≤ b - a := sub_nonneg.2 h
lemma lt (h : a < b) : 0 < b - a := sub_pos.2 h
lemma eq (h : a = b) : a ≤ b ∧ b ≤ a := ⟨h.le, h.ge⟩
lemma ab (h : |a| ≤ b) : -b ≤ a ∧ a ≤ b := abs_le.1 h
lemma mem {x} (h : x ∈ Set.Icc a b) : a ≤ x ∧ x ≤ b := h
lemma inv (h : 0 < a) : 0 < a⁻¹ ∧ a * a⁻¹ = 1 := ⟨pos, mul_inv_cancel₀ h.ne'⟩
lemma ab' (a : ℝ) : |a| ≤ |a| ∧ |a| ^ 2 = a ^ 2 := by simp
lemma mx (a b : ℝ) : a ≤ max a b ∧ b ≤ max a b := by simp
lemma mn (a b : ℝ) : min a b ≤ a ∧ min a b ≤ b := by simp
lemma nat (n : ℕ) : (0 : ℝ) < n + 1 := pos
lemma fin (h : 0 < a) (e : a = 0) : False := h.ne' e
open Lean Meta Elab Tactic Mathlib.Tactic
def ap (n : Name) (a : Array Expr) : MetaM (List Expr) := try return [← withReducible (mkAppM n a)] catch _ => return []
partial def facts (h : Expr) : MetaM (List (Expr × Bool)) := do
  let go n := do (← ap n #[h]).flatMapM facts
  match (← Core.betaReduce (← instantiateMVars (← inferType h))).cleanupAnnotations.headBeta.getAppFnArgs with
  | (``And, _) => return (← go ``And.left) ++ (← go ``And.right)
  | (``Eq, #[.const ``Real _, _, _]) => go ``eq
  | (``LE.le, #[.const ``Real _, _, a, _]) | (``GE.ge, #[.const ``Real _, _, _, a]) => return (← mkAppM ``le #[h], false) :: (← if a.isAppOf ``abs then go ``ab else pure [])
  | (``LT.lt, #[.const ``Real _, _, _, _]) | (``GT.gt, #[.const ``Real _, _, _, _]) => return [(← mkAppM ``lt #[h], true)]
  | (``Membership.mem, #[.const ``Real _, _, _, s, _]) => if (← whnfR s).isAppOf ``Set.Icc then go ``mem else pure []
  | (``Not, #[a]) => let a := a.cleanupAnnotations.headBeta; if a.isAppOf ``LE.le || a.isAppOf ``GE.ge then go ``lt_of_not_ge else if a.isAppOf ``LT.lt || a.isAppOf ``GT.gt then go ``le_of_not_gt else pure []
  | _ => pure []
partial def rei (e : Expr) (i := false) : AtomM String := do
  let e := e.consumeMData.headBeta; let num s := pure (if i then s!"(1/{s})" else s)
  match e.getAppFnArgs, i with
  | (``HAdd.hAdd, #[_, _, _, _, a, b]), false => return s!"({← rei a}+{← rei b})"
  | (``HSub.hSub, #[_, _, _, _, a, b]), false => return s!"({← rei a}-{← rei b})"
  | (``Neg.neg, #[_, _, a]), false => return s!"(-{← rei a})"
  | (``HMul.hMul, #[_, _, _, _, a, b]), _ => return s!"({← rei a i}*{← rei b i})"
  | (``HDiv.hDiv, #[_, _, _, _, a, b]), _ => return s!"({← rei a i}*{← rei b !i})"
  | (``Inv.inv, #[_, _, a]), _ => rei a !i
  | (``OfScientific.ofScientific, #[_, _, m, s, k]), _ => num s!"({(m.rawNatLit? <|> m.nat?).get!}*q(10)**{if s.isConstOf ``true then "-" else ""}{(k.rawNatLit? <|> k.nat?).get!})"
  | _, _ =>
    if let some n := e.nat? <|> (if e.isAppOf ``Nat.cast then e.appArg!.nat? else none) then return ← num s!"q({n})"
    if let (``HPow.hPow, #[_, .const ``Nat _, _, _, a, b]) := e.getAppFnArgs then if let some n ← (evalNat b).run then return s!"({← rei a i}**{n})"
    return s!"x[{(← AtomM.addAtom (← if i then mkAppM ``Inv.inv #[e] else pure e)).1}]"
def prove (r : Name) (e : Expr) (t : Syntax) : TermElabM (List Expr) := try
    let g ← mkFreshExprMVar (← mkAppM r #[← mkNumeral (mkConst ``Real) 0, e])
    guard (← Term.withoutErrToSorry (run (← (← (← getLocalHyps).toList.flatMapM (facts ·)).foldlM (fun g h => do pure (← g.note `h h.1).2) g.mvarId!) (withoutRecover (evalTactic t)))).isEmpty; return [← mkExpectedTypeHint (← instantiateMVars g) (← inferType g)]
  catch _ => return []
def atom (e : Expr) : TermElabM (List Expr) := do
  let p ← `(tactic| positivity); let r ← prove ``LT.lt e p; let r := (← ap ``sq_nonneg #[e]) ++ (← if r.isEmpty then prove ``LE.le e p else pure r)
  (r ++ ·) <$> match e.getAppFnArgs with
  | (``Inv.inv, #[_, _, a]) => do (← prove ``LT.lt a (← `(tactic| first | positivity | linarith))).flatMapM (ap ``inv #[·])
  | (``abs, #[_, _, _, a]) => ap ``ab' #[a]
  | (``max, #[_, _, a, b]) => ap ``mx #[a, b]
  | (``min, #[_, _, a, b]) => ap ``mn #[a, b]
  | (n, a) => do pure (if (← getEnv).contains (n ++ `nl) then [mkAppN (mkConst (n ++ `nl)) a] else [])
end Nl
/-- Nonlinear arithmetic. -/
syntax "nl" ("[" term,* "]")? : tactic
macro_rules
  | `(tactic| nl) => `(tactic| (intros; (try beta_reduce); repeat' first | with_reducible first | refine ⟨?_, ?_⟩ | apply abs_le.2 | apply Set.mem_Icc.2 | apply le_antisymm (α := ℝ)) <;>
    first | linarith | (refine Classical.byContradiction fun _ => ?_; nl1))
  | `(tactic| nl [$t,*]) => `(tactic| (intros; ($[have := $t];*); nl))
macro "nlin" : term => `(by nl)
macro "nl[" t:term,* "]" : term => `(by nl [$t,*])
open Lean Mathlib.Meta.Positivity in
@[positivity @Ch.ε _, @β _] def evalε : PositivityExt where eval {_ _} _ p e :=
  match p with | none => pure .none | some _ => (instantiateMVars e >>= Meta.whnfCore) >>= fun e => if !(e.isAppOf ``β || e.isAppOf ``Ch.ε || e matches .proj ``Ch ..) then pure .none else return .positive (Expr.app (mkConst (if e.isAppOf ``β then ``hβ else ``hε)) (if e.isProj then e.projExpr! else e.appArg!))
lemma sg.nl (b) : |sg b| ≤ 1 ∧ sg b ^ 2 = 1 := by simp
lemma _root_.Real.exp.nl (x) : x + 1 ≤ exp x := add_one_le_exp x
variable [Ch]
lemma Ch.ε.nl : ε ≤ 1 / 1000 := Ch.hε1
lemma mg.nl (Λ h) : |mg Λ h| ≤ 1 := mg_bd
lemma χ₀.nl (Λ h) : 0 < χ₀ Λ h := χ₀_pos
lemma ov.nl (Λ h) : 0 ≤ ov Λ h := ov_nn
lemma Pa.m.nl (p : Pa) (h) : |p.m h| ≤ 1 := mg_bd
lemma Pa.y.nl (p : Pa) (h) : 0 < p.y h := χ₀_pos
macro_rules | `(tactic| lc $e) => `(tactic| linear_combination (norm := ((try beta_reduce); first
  | ring1 | linarith | fld | ((first | apply le_of_sub_nonneg | apply lt_of_sub_pos | skip); ring_nf <;> first | positivity | (field_simp; ring_nf; positivity) | nl))) $e:term)
end Q
end
end

section -- Q.Val
noncomputable section
open Finset Real Filter Topology
set_option autoImplicit false
set_option maxHeartbeats 400000
namespace Q open Pr
lemma Pr.sq0 {X} (μ : Pr X) (f : X → ℝ) : 0 ≤ μ (f · ^ 2) := μ.nn fun _ => sq_nonneg _
variable {n : ℕ+} {Ω Z : Type} [Fintype Ω] [Nonempty Ω] [Fintype Z] [Nonempty Z] {a r e B G : ℝ} {k : ℕ}
def VN := Ultrafilter.of (atTop : Filter ℕ+)
lemma ZN [Ch] : Zr VN fun n : ℕ+ => dl n := Zdl' (Ultrafilter.of_le _)
lemma av_pair (f : Ω × Z → ℝ) : av f = av fun a => av fun z => f (a, z) := by simp [unif_E, Fintype.sum_prod_type, ← sum_div, div_div, mul_comm]
lemma ex_av (f : Ω → ℝ) : ∃ a, f a ≤ av f := (Finite.exists_min f).imp fun _ => Pr.ge _
lemma lln (f : Fin n → Z → ℝ) (h : ∀ i z, |f i z| ≤ B) : av (fun z : _ → Z => av (fun i => f i (z i) - av (f i)) ^ 2) ≤ (B + B) ^ 2 * dl n ^ 2 := by
  simp only [sq (av _), Pr.mulE]; rw [Pr.comm]; refine Pr.le _ fun i => ?_; rw [Pr.comm, unif_E, Fintype.sum_eq_single i fun j e => ?_, dl_sq, Fintype.card_fin, div_eq_mul_inv]
  --> i : Fin ↑n
  --> ⊢ (↑(unif (Fin ↑n → Z)) fun x => (f i (x i) - ↑(unif Z) (f i)) * (f i (x i) - ↑(unif Z) (f i))) * (↑↑n)⁻¹ ≤ (B + B) ^ 2 * (↑↑n)⁻¹
  · gcongr; /-> ⊢ (↑(unif (Fin ↑n → Z)) fun x => (f i (x i) - ↑(unif Z) (f i)) * (f i (x i) - ↑(unif Z) (f i))) ≤ (B + B) ^ 2 -/ exact Pr.le _ fun z => (sq _).ge.trans (asq (by bd [h]))
  --> i j : Fin ↑n;  e : j ≠ i
  --> ⊢ (↑(unif (Fin ↑n → Z)) fun x => (f i (x i) - ↑(unif Z) (f i)) * (f j (x j) - ↑(unif Z) (f j))) = 0
  rw [← av_mix (fun a b => Function.update a i (b i)) (by simp)]; simp only [Function.update_self, Function.update_of_ne e, Pr.mulc]
  --> ⊢ (↑(unif (Fin ↑n → Z)) fun a => (↑(unif (Fin ↑n → Z)) fun x => f i (x i) - ↑(unif Z) (f i)) * (f j (a j) - ↑(unif Z) (f j))) = 0
  have := av_prod fun j z => if j = i then f i z else 1; rw [Fintype.prod_eq_single i (by simp +contextual)] at this; simp at this; /-> this : (↑(unif (Fin ↑n → Z)) fun g => f i (g i)) = ↑(unif Z) fun z => f i z -/ simp [this]
def Eqd (ω : ∀ n : ℕ+, Fin n → Ω) := ∃ e, Zr VN e ∧ ∀ n (f : Ω → ℝ) B, (∀ a, |f a| ≤ B) → |av (fun i => f (ω n i)) - av f| ≤ B * e n
variable {ω : ∀ n : ℕ+, Fin n → Ω}
lemma Eqd.zr (h : Eqd ω) (f : Ω → ℝ) : Zr VN fun n => av (fun i => f (ω n i)) - av f := let ⟨_, z, h⟩ := h; (z.cm _).sqz (h · f _ (Zr.le_sum f))
lemma Eqd.ext [Ch] (h : Eqd ω) {X : ∀ n : ℕ+, (Fin n → Z) → ℝ} (l : Le VN fun n => av (X n) + G) (b : ∀ n z, B ≤ X n z) : ∃ z : ∀ n : ℕ+, Fin n → Z, Eqd (fun n i => (ω n i, z n i)) ∧ Le VN fun n => X n (z n) + G := by
  classical
  obtain ⟨e, z0, h⟩ := h; let D n (z : _ → Z) a := av fun i => (if (ω n i, z i) = a then 1 else 0) - av fun z => if (ω n i, z) = a then 1 else 0
  --> e : ℕ+ → ℝ;  z0 : Zr (↑VN) e
  --> h : ∀ (n : ℕ+) (f : Ω → ℝ) (B : ℝ), (∀ (a : Ω), |f a| ≤ B) → |(↑(unif (Fin ↑n)) fun i => f (ω n i)) - ↑(unif Ω) f| ≤ B * e n
  have p (n : ℕ+) : 0 < dl n := by simp [dl]
  obtain ⟨C, c⟩ : ∃ C, ∀ n : ℕ+, av (fun z => ∑ a, D n z a ^ 2) ≤ C * dl n ^ 2 := ⟨∑ _ : Ω × Z, _, fun n => by rw [Pr.sum, sum_mul]; /-> n : ℕ+  ⊢ (∑ i, ↑(unif (Fin ↑n → Z)) fun z => D n z i ^ 2) ≤ ∑ i, ?m.207 i * dl ↑n ^ 2 -/ exact sum_le_sum fun a _ => lln (B := 1) (fun i z => if (ω n i, z) = a then 1 else 0) (by grind)⟩
  choose z k using fun n => ex_av fun z => X n z + (∑ a, D n z a ^ 2) / dl n
  --> z : (n : ℕ+) → Fin ↑n → Z
  --> k : ∀ (n : ℕ+), X n (z n) + (∑ a, D n (z n) a ^ 2) / dl ↑n ≤ ↑(unif (Fin ↑n → Z)) fun z => X n z + (∑ a, D n z a ^ 2) / dl ↑n
  replace k n : X n (z n) + (∑ a, D n (z n) a ^ 2) / dl n ≤ av (X n) + C * dl n := by have := p n; grw [k, Pr.add, Pr.divc, c]; /-> this : 0 < dl ↑n  ⊢ ↑(unif (Fin ↑n → Z)) (X n) + C * dl ↑n ^ 2 / dl ↑n ≤ ↑(unif (Fin ↑n → Z)) (X n) + C * dl ↑n -/ fld
  have l := l.add (ZN.cm C).le
  --> l : Le ↑VN fun ω => ↑(unif (Fin ↑ω → Z)) (X ω) + G + C * dl ↑ω
  have d a : Zr VN fun n => D n (z n) a := Zr.sq (Le.nn ((ZN.cm (1 - G - B)).le.ev ((l 1 pos).mono fun n l => by have := p n; lc dl n * (l + k n + b n (z n)) + single_le_sum (fun a _ => sq_nonneg (D n (z n) a)) (mem_univ a))) fun _ => sq_nonneg _) fun _ => le_rfl
  refine ⟨z, ⟨_, z0.add (.sum (d · |>.ab)), fun n f B b => acg (aadd (h n (fun a => av fun z => f (a, z)) B (by bd [b])) (asum' (s := univ) fun a => amul (b a) (le_refl |D n (z n) a|))) ?_ (by simp [mul_add, mul_sum])⟩, l.cg fun n => ?_⟩
  --> b✝ : ∀ (n : ℕ+) (z : Fin ↑n → Z), B✝ ≤ X n z;  n : ℕ+;  f : Ω × Z → ℝ;  b : ∀ (a : Ω × Z), |f a| ≤ B
  --> ⊢ (↑(unif (Fin ↑n)) fun i => f ((fun n i => (ω n i, z n i)) n i)) - ↑(unif (Ω × Z)) f = ((↑(unif (Fin ↑n)) fun i => ↑(unif Z) fun z => f (ω n i, z)) - ↑(unif Ω) fun a => ↑(unif Z) fun z => f (a, z)) + ∑ i, f i * D n (z n) i
  · simp only [D, ← Pr.cmul, ← Pr.sum, mul_sub, sum_sub_distrib]; /-> ⊢ (↑(unif (Fin ↑n)) fun i => f (ω n i, z n i)) - ↑(unif (Ω × Z)) f = … + ↑(unif (Fin ↑n)) fun x => (∑ x_1, f x_1 * if (ω n x, z n x) = x_1 then 1 else 0) - ↑(unif Z) fun x_1 => ∑ i, f i * if (ω n x, x_1) = i then 1 else 0 -/ simp [av_pair]
  --> n : ℕ+  ⊢ X n (z n) + G ≤ ↑(unif (Fin ↑n → Z)) (X n) + G + C * dl ↑n
  have := p n; /-> this : 0 < dl ↑n -/ nl [k n]
def lfm (y c : Fin n → ℝ) (v : Fin n → Bool) := av fun i => y i * (sg (v i) - c i)
@[simp] lemma lfm_mul (y c : Fin n → ℝ) (v) : lfm (a * y ·) c v = a * lfm y c v := by simp [lfm, mul_assoc]
def pen (Y : Fin k → Ω → ℝ) (c : Ω → ℝ) (ω : Fin n → Ω) (v) := -∑ j, |lfm (fun i => Y j (ω i)) (fun i => c (ω i)) v|
variable [Ch]
@[simp] lemma lfm_av (y c) (σ : Cf n) : av (fun t => lfm y c (σ · t)) = av fun i => y i * (sb (σ i) - c i) := (Pr.comm ..).trans (by simp [sb])
section
variable {c c₀ y : Fin n → ℝ} {F F' : (Fin n → Bool) → ℝ}
def Val (c : Fin n → ℝ) (F : (Fin n → Bool) → ℝ) := av fun J : JJ n => fre fun σ => ∑ i, en0 (σ i) + β * n * av (fun t => F (σ · t)) + ∑ e, sg (J e) * AA c e σ
lemma Val_le (h : ∀ v, F v ≤ F' v + a) : Val c F ≤ Val c F' + a := by
  refine (Pr.mono _ fun J => fre_le fun σ => ?_).trans ((Pr.add ..).trans (congrArg _ (Pr.const _ a))).le; grw [Pr.mono _ fun t => h _]; simp; /-> J : JJ n;  σ : Cf n  ⊢ ∑ i, en0 (σ i) + β * ↑↑n * ((↑(unif T) fun x => F' fun x_1 => σ x_1 x) + a) + ∑ e, sg (J e) * AA c e σ ≤ (∑ i, en0 (σ i) + β * ↑↑n * ↑(unif T) fun x => F' fun x_1 => σ x_1 x) + ∑ e, sg (J e) * AA c e σ + β * ↑↑n * a -/ linarith
lemma Val_ge (h : ∀ v, |F v| ≤ a) : -a ≤ Val c F := by
  have k (H : Cf n → ℝ) σ : H σ / n / β ≤ fre H := by
    have := log_le_log (exp_pos _) (le_av (fun σ => (exp_pos (H σ)).le) σ); rw [log_exp, log_mul pos pos] at this; grw [this]; simp [fre, lme]; /-> this : H σ ≤ log ↑(Fintype.card (Cf n)) + log (↑(unif (Cf n)) fun σ => rexp (H σ))  ⊢ (↑↑n * ((2 * ↑Ch.L + 1) * log 2) + log (↑(unif (Cf n)) fun σ => rexp (H σ))) / ↑↑n / β ≤ (log (↑(unif (Cf n)) fun σ => rexp (H σ)) / ↑↑n + (2 * ↑Ch.L + 1) * log 2) / β -/ fld
  grw [Val, ← Pr.mono _ fun J => k _ fun _ _ => true]; simp [en0]; /-> ⊢ -a ≤ (β * ↑↑n * F fun x => true) / ↑↑n / β -/ lc neg_le_of_abs_le (h fun _ => true)
lemma swap (h0 : ∀ i, |c₀ i| ≤ 1) (h : ∀ i, |c i| ≤ 1) (r0 : 0 ≤ r) (l : r ^ 2 ≤ av (fun i => (c i - c₀ i) ^ 2) + |e|) :
    av (fun z : _ → Bool => Val c fun v => F v - 12 * β * |lfm (c - c₀) c v| + lfm (fun i => r * sg (z i)) c v) ≤ Val c₀ F + (192 * β ^ 2 * r ^ 3 + (β * |e| + (16 * β * dl n + 3072 * β ^ 2) * dl n)) := by
  let u : _ ⊕ _ → Cf n → ℝ := Sum.elim (AA c) fun i σ => β * r * (sb (σ i) - c i)
  have b {c : Fin n → ℝ} (h : ∀ i, |c i| ≤ 1) e σ : |AA c e σ| ≤ β * ((1 + 1) ^ 2 * dl n) := amul (abs_of_pos hβ).le (Pr.bd _ fun _ => ft_bd (by bd [h]) _)
  let L (σ : Cf n) := av fun t => |lfm (c - c₀) c (σ · t)|; generalize eR : av (fun i => (c i - c₀ i) ^ 2) = R at l
  --> R : ℝ;  eR : (↑(unif (Fin ↑n)) fun i => (c i - c₀ i) ^ 2) = R;  l : r ^ 2 ≤ R + |e|
  have k σ τ : |∑ e, AA c e σ * AA c e τ + β ^ 2 * n * (R * av (fun i => (sb (σ i) - c i) * (sb (τ i) - c i)) + R ^ 2 / 2) - ∑ e, AA c₀ e σ * AA c₀ e τ| ≤ β ^ 2 * (6 * n * (L σ + L τ) + 16) := by
    let o (c : _ → ℝ) t s := av fun j => (sg (σ j t) - c j) * (sg (τ j s) - c j)
    have x t s : |o c t s ^ 2 + 2 * R * o c t s + R ^ 2 - o c₀ t s ^ 2| ≤ 12 * (|lfm (c - c₀) c (σ · t)| + |lfm (c - c₀) c (τ · s)|) := by
      have : o c₀ t s = o c t s + R + (lfm (c - c₀) c (σ · t) + lfm (c - c₀) c (τ · s)) := by simp only [o, lfm, ← eR, ← Pr.add]; /-> ⊢ (↑(unif (Fin ↑n)) fun j => (sg (σ j t) - c₀ j) * (sg (τ j s) - c₀ j)) = ↑(unif (Fin ↑n)) fun x => (sg (σ x t) - c x) * (sg (τ x s) - c x) + (c x - c₀ x) ^ 2 + ((c - c₀) x * (sg (σ x t) - c x) + (c - c₀) x * (sg (τ x s) - c x)) -/ exact Pr.cg _ fun _ => by dsimp; /-> x✝ : Fin ↑n  ⊢ (sg (σ x✝ t) - c₀ x✝) * (sg (τ x✝ s) - c₀ x✝) = (sg (σ x✝ t) - c x✝) * (sg (τ x✝ s) - c x✝) + (c x✝ - c₀ x✝) ^ 2 + ((c x✝ - c₀ x✝) * (sg (σ x✝ t) - c x✝) + (c x✝ - c₀ x✝) * (sg (τ x✝ s) - c x✝)) -/ ring
      exact acg (aneg (amul (show |o c₀ t s + o c t s + R| ≤ 12 by unfold o; rw [← eR]; exact (aadd (aadd (by bd [h0]) (by bd [h])) (by bd [h, h0]) : _ ≤ (1 + 1) * (1 + 1) + (1 + 1) * (1 + 1) + (1 + 1 : ℝ) ^ 2).trans lin) (abs_add_le (lfm (c - c₀) c (σ · t)) (lfm (c - c₀) c (τ · s))))) (by rw [this]; /-> ⊢ … - (o c t s + R + ((lfm (c - c₀) c fun x => σ x t) + lfm (c - c₀) c fun x => τ x s)) ^ 2 = -((o c t s + R + ((lfm (c - c₀) c fun x => σ x t) + lfm (c - c₀) c fun x => τ x s) + o c t s + R) * ((lfm (c - c₀) c fun x => σ x t) + lfm (c - c₀) c fun x => τ x s)) -/ ring)
    rw [show av (fun i => (sb (σ i) - c i) * (sb (τ i) - c i)) = av fun t => av (o c t) by simp only [o, Pr.comm _ (unif (Fin n))]; /-> ⊢ … = ↑(unif (Fin ↑n)) fun y => ↑(unif T) fun x => ↑(unif T) fun x_1 => (sg (σ y x) - c y) * (sg (τ y x_1) - c y) -/ simp [sb]]
    --> ⊢ |∑ e, AA c e σ * AA c e τ + β ^ 2 * ↑↑n * ((R * ↑(unif T) fun t => ↑(unif T) (o c t)) + R ^ 2 / 2) - ∑ e, AA c₀ e σ * AA c₀ e τ| ≤ …
    exact acg (aadd (asub (AA_ker h σ τ) (AA_ker h0 σ τ)) (amul (abs_of_pos (a := β ^ 2 * n / 2) pos).le ((unif _).bd' fun t => (unif _).bd' (x t)))) (by simp only [Pr.add, Pr.sub, Pr.cmul, Pr.const, o]; ring) (by simp [L]; /-> ⊢ β ^ 2 / 2 * ((1 + 1) * (1 + 1)) ^ 2 + β ^ 2 / 2 * ((1 + 1) * (1 + 1)) ^ 2 + β ^ 2 * ↑↑n / 2 * (12 * ((↑(unif T) fun x => |lfm (c - c₀) c fun x_1 => σ x_1 x|) + ↑(unif T) fun x => |lfm (c - c₀) c fun x_1 => τ x_1 x|)) ≤ β ^ 2 * (6 * ↑↑n * ((↑(unif T) fun x => |lfm (c - c₀) c fun x_1 => σ x_1 x|) + ↑(unif T) fun x => |lfm (c - c₀) c fun x_1 => τ x_1 x|) + 16) -/ fld)
  have s := sudakov (unif _) (u := u) (b := Sum.elim _ fun _ => _) (Sum.rec (b h) fun i σ => amul (abs_of_nonneg pos).le (asub (sb_bd _) (h i))) (b h0) (fun σ => β ^ 2 * (12 * n * L σ + 16 + n * |e|)) (fun σ τ => by
    --> σ τ : Cf n
    --> ⊢ ∑ i, (u i σ - u i τ) ^ 2 ≤ ∑ i, (AA c₀ i σ - AA c₀ i τ) ^ 2 + 2 * (β ^ 2 * (12 * ↑↑n * L σ + 16 + ↑↑n * |e|) + β ^ 2 * (12 * ↑↑n * L τ + 16 + ↑↑n * |e|))
    have q {I} [Fintype I] (x y : I → ℝ) : ∑ i, (x i - y i) ^ 2 = ∑ i, x i * x i + ∑ i, y i * y i - 2 * ∑ i, x i * y i := by simp only [mul_sum, ← sum_add_distrib, ← sum_sub_distrib]; congr! 1; /-> x✝ : I;  a✝ : x✝ ∈ univ  ⊢ (x x✝ - y x✝) ^ 2 = x x✝ * x x✝ + y x✝ * y x✝ - 2 * (x x✝ * y x✝) -/ ring
    have x := q (fun i => sb (σ i) - c i) fun i => sb (τ i) - c i; simp only [sum_n] at x
    --> q : ∀ {I : Type} [inst : Fintype I] (x y : I → ℝ), …
    --> x : (↑↑n * ↑(unif (Fin ↑n)) fun i => (sb (σ i) - c i - (sb (τ i) - c i)) ^ 2) = ((↑↑n * ↑(unif (Fin ↑n)) fun i => (sb (σ i) - c i) * (sb (σ i) - c i)) + ↑↑n * ↑(unif (Fin ↑n)) fun i => (sb (τ i) - c i) * (sb (τ i) - c i)) - 2 * (↑↑n * ↑(unif (Fin ↑n)) fun i => (sb (σ i) - c i) * (sb (τ i) - c i))
    have y : av (fun i => (sb (σ i) - c i - (sb (τ i) - c i)) ^ 2) ≤ 2 ^ 2 := Pr.le _ fun i => asq (acg (asub (sb_bd (σ i)) (sb_bd (τ i))))
    simp only [u, Fintype.sum_sum_type, Sum.elim_inl, Sum.elim_inr, ← mul_sub, mul_pow, sum_n, Pr.cmul]; rw [q, q (AA c₀ · σ)]; have := (unif _).sq0 fun i => sb (σ i) - c i - (sb (τ i) - c i)
    --> this : 0 ≤ ↑(unif (Fin ↑n)) fun x => (sb (σ x) - c x - (sb (τ x) - c x)) ^ 2
    --> ⊢ ∑ i, AA c i σ * AA c i σ + ∑ i, AA c i τ * AA c i τ - 2 * ∑ i, AA c i σ * AA c i τ + ↑↑n * (β ^ 2 * r ^ 2 * ↑(unif (Fin ↑n)) fun x => (sb (σ x) - c x - (sb (τ x) - c x)) ^ 2) ≤ ∑ i, AA c₀ i σ * AA c₀ i σ + ∑ i, AA c₀ i τ * AA c₀ i τ - 2 * ∑ i, AA c₀ i σ * AA c₀ i τ + …
    lc le_of_abs_le (aadd (asub (k σ σ) (k σ τ)) (asub (k τ τ) (k σ τ))) + β ^ 2 * n * (av (fun i => (sb (σ i) - c i - (sb (τ i) - c i)) ^ 2) * l + |e| * y + R * x / n)) fun σ => ∑ i, en0 (σ i) + β * n * av fun t => F (σ · t)
  rw [Sm_J, Sm_J, ← av_equiv (Equiv.sumArrowEquivProdArrow ..).symm, av_pair, Pr.comm] at s; simp only [Val, fre, Pr.divc, Pr.add, Pr.const, ce_one] at s ⊢
  grw [← add_le_add_iff_right (-(β ^ 2 * (16 + n * |e|)) / n / β), ← add_div, add_right_comm, ← add_div, ← (unif (Fin n → Bool)).const (-_), ← Pr.add, le_trans (Pr.mono _ fun z => ?_) s]
  · have : (n : ℝ) = (dl n ^ 2)⁻¹ := by simp [dl_sq]
    have p : 0 < dl n := by simp [dl]
    simp [this]; fld
  --> z : Fin ↑n → Bool  ⊢ (long)
  rw [← (unif (JJ n)).const (-_), ← Pr.add]; gcongr with J; rw [← lme_addc]; refine lme_mono _ fun σ => le_of_eq ?_
  --> J : JJ n;  σ : Cf n  ⊢ (long)
  simp [u, L, sum_n, mul_left_comm (sg (z _))]; generalize ∑ e : Fin n × Fin n, (_ : ℝ) = q; /-> q : ℝ  ⊢ (long) -/ ring
lemma lfm_ovl {μ : Pr (Cf n)} (p : 0 ≤ e * B) (h : ovl μ c ≤ e ^ 4) (k : av (y · ^ 2) ≤ B ^ 2) : μ (fun σ => av fun t => |lfm y c (σ · t)|) ≤ e * B := by
  have a := (μ.bind fun σ => (unif _).map fun t => |lfm y c (σ · t)|).sq_le id
  --> a : ↑(μ.bind fun σ => (unif T).map fun t => |lfm y c fun x => σ x t|) id ^ 2 ≤ ↑(μ.bind fun σ => (unif T).map fun t => |lfm y c fun x => σ x t|) fun x => id x ^ 2
  have b := (unif (_ × _)).cs (fun e => y e.1 * y e.2) fun e => μ fun σ => av fun t => (sg (σ e.1 t) - c e.1) * (sg (σ e.2 t) - c e.2)
  --> b : (↑(unif (Fin ↑n × Fin ↑n)) fun x => y x.1 * y x.2 * ↑μ fun σ => ↑(unif T) fun t => (sg (σ x.1 t) - c x.1) * (sg (σ x.2 t) - c x.2)) ^ 2 ≤ (↑(unif (Fin ↑n × Fin ↑n)) fun x => (y x.1 * y x.2) ^ 2) * ↑(unif (Fin ↑n × Fin ↑n)) fun x => (↑μ fun σ => ↑(unif T) fun t => (sg (σ x.1 t) - c x.1) * (sg (σ x.2 t) - c x.2)) ^ 2
  simp only [av_pair, ← ovl_eq, mul_pow, Pr.cmul, Pr.mulc] at b; have := (unif _).sq0 y; grw [h, k, k] at b
  --> b : (↑(unif (Fin ↑n)) fun a => ↑(unif (Fin ↑n)) fun z => y a * y z * ↑μ fun σ => ↑(unif T) fun t => (sg (σ a t) - c a) * (sg (σ z t) - c z)) ^ 2 ≤ B ^ 2 * B ^ 2 * e ^ 4
  --> this : 0 ≤ ↑(unif (Fin ↑n)) fun x => y x ^ 2
  refine le_of_sq_le_sq (a.trans (le_of_sq_le_sq (le_trans (le_of_eq ?_) (b.trans (by fld))) pos)) p
  --> ⊢ (↑(μ.bind fun σ => (unif T).map fun t => |lfm y c fun x => σ x t|) fun x => id x ^ 2) ^ 2 = (↑(unif (Fin ↑n)) fun a => ↑(unif (Fin ↑n)) fun z => y a * y z * ↑μ fun σ => ↑(unif T) fun t => (sg (σ a t) - c a) * (sg (σ z t) - c z)) ^ 2
  simp only [bind_E, map_E, id, sq_abs, lfm, sq (av fun _ => _ * _), Pr.mulE]; /-> ⊢ (↑μ fun a => ↑(unif T) fun a_1 => ↑(unif (Fin ↑n)) fun a_2 => ↑(unif (Fin ↑n)) fun b => y a_2 * (sg (a a_2 a_1) - c a_2) * (y b * (sg (a b a_1) - c b))) ^ 2 = … -/ simp only [← Pr.cmul, Pr.comm μ, Pr.comm (unif T) (unif (Fin n)), mul_mul_mul_comm (y _) (y _)]
end
variable {c c₀ : Ω → ℝ}
def Rch (k) (c₀ c : Ω → ℝ) (G : ℝ) := (∀ a, |c₀ a| ≤ 1) ∧ ∃ ω, Eqd ω ∧ ∃ Y : Fin k → Ω → ℝ, (∀ j a, |Y j a| ≤ 24 * β + 1) ∧ Le VN fun n => Val (fun i => c₀ (ω n i)) (pen Y c (ω n)) + G
lemma Rch.mono (h : Rch k c₀ c G) (l : a ≤ G) : Rch k c₀ c a := let ⟨a, _, b, _, d, e⟩ := h; ⟨a, _, b, _, d, e.cg fun _ => lin⟩
lemma Eqd.move (E : Eqd ω) (h : ∀ a, |c₀ a| ≤ 1) (Y : Fin k → Ω → ℝ) (b : ∀ j a, |Y j a| ≤ 24 * β + 1) (x : Z → ℝ) (x1 : ∀ z, |x z| ≤ 1) (d : Ω × Z → ℝ) (e : ∀ a, av (fun z => d (a, z)) = c a)
    (l : Le VN fun n => av (fun z : _ → Z => Val (fun i => c₀ (ω n i)) fun v => pen Y c (ω n) v + lfm (fun i => x (z i)) (fun i => c (ω n i)) v) + G) : Rch (k + 1) (c₀ ·.1) d (G + av fun a => x a.2 * (d a - c a.1)) := by
  obtain ⟨z, E, l⟩ := E.ext l fun n z => Val_ge (by unfold pen lfm; /-> n : ℕ+;  z : Fin ↑n → Z  ⊢ ∀ (v : Fin ↑n → Bool), |-∑ j, |↑(unif (Fin ↑n)) fun i => (fun i => Y j (ω n i)) i * (sg (v i) - (fun i => c (ω n i)) i)| + ↑(unif (Fin ↑n)) fun i => (fun i => x (z i)) i * (sg (v i) - (fun i => c (ω n i)) i)| ≤ ?m.133 -/ bd [b, x1, Zr.le_sum c])
  --> z : (n : ℕ+) → Fin ↑n → Z;  E : Eqd fun n i => (ω n i, z n i)
  --> l : Le ↑VN fun n => (Val (fun i => c₀ (ω n i)) fun v => pen Y c (ω n) v + lfm (fun i => x (z n i)) (fun i => c (ω n i)) v) + G
  refine ⟨fun _ => h _, _, E, Fin.cons (x ·.2) (Y · ·.1), Fin.cases (fun a => (x1 _).trans nlin) fun _ _ => b .., ((l.add (Zr.sum fun j => (E.zr fun a => Y j a.1 * (d a - c a.1)).ab).le).add ((E.zr fun a => x a.2 * (d a - c a.1)).cm (-1)).le).cg fun n => ?_⟩
  --> n : ℕ+  ⊢ (long)
  have q (y : _ → ℝ) v : lfm y (fun i => c (ω n i)) v = lfm y (fun i => d (ω n i, z n i)) v + av fun i => y i * (d (ω n i, z n i) - c (ω n i)) := by simp [lfm, mul_sub]
  grw [Val_le (F' := fun v => pen Y c (ω n) v + lfm (fun i => x (z n i)) (fun i => c (ω n i)) v) (a := ∑ j, |av fun i => Y j (ω n i) * (d (ω n i, z n i) - c (ω n i))| - av fun i => x (z n i) * (d (ω n i, z n i) - c (ω n i))) fun v => ?_]
  · simp [av_pair, e]; linarith
  --> v : Fin ↑n → Bool
  --> ⊢ pen (Fin.cons (fun x_1 => x x_1.2) fun x1 x2 => Y x1 x2.1) d (fun i => (ω n i, z n i)) v ≤ pen Y c (ω n) v + lfm (fun i => x (z n i)) (fun i => c (ω n i)) v + (∑ j, |↑(unif (Fin ↑n)) fun i => Y j (ω n i) * (d (ω n i, z n i) - c (ω n i))| - ↑(unif (Fin ↑n)) fun i => x (z n i) * (d (ω n i, z n i) - c (ω n i)))
  simp only [pen, q, Fin.sum_univ_succ, Fin.cons_zero, Fin.cons_succ]; grw [sum_le_sum fun _ _ => abs_add_le _ _, sum_add_distrib, ← neg_le_abs]; linarith
lemma Rch.ext {d : Ω × Z → ℝ} : Rch k c₀ (fun a => av fun z => d (a, z)) G → Rch (k + 1) (c₀ ·.1) d G
  | ⟨h, ω, E, Y, b, l⟩ => by simpa using E.move h Y b 0 (by simp) d (fun _ => rfl) (G := G) (by simpa [lfm])
lemma Rch.step (R : Rch k c₀ c G) (c1 : ∀ a, |c a| ≤ 1) (r0 : 0 ≤ r) (r1 : r ≤ 1) (r2 : r ^ 2 ≤ av fun a => (c a - c₀ a) ^ 2) (u : Ω → ℝ) : Rch (k + 2) (c ·.1) (fun a : Ω × Bool => c a.1 + sg a.2 * u a.1) (G - 192 * β ^ 2 * r ^ 3 + r * av u) := by
  obtain ⟨h, ω, E, Y, b, l⟩ := R
  --> h : ∀ (a : Ω), |c₀ a| ≤ 1;  ω : (n : ℕ+) → Fin ↑n → Ω;  E : Eqd ω;  Y : Fin k → Ω → ℝ
  --> b : ∀ (j : Fin k) (a : Ω), |Y j a| ≤ 24 * β + 1
  --> l : Le ↑VN fun n => Val (fun i => c₀ (ω n i)) (pen Y c (ω n)) + G
  refine (E.move (c := c) (G := G - 192 * β ^ 2 * r ^ 3) c1 (Fin.cons (fun a => 12 * β * (c a - c₀ a)) Y) (Fin.cases (fun a => acg (amul (abs_of_pos pos).le (asub (c1 a) (h a))) rfl) b) (r * sg ·) (by simpa [abs_of_nonneg r0]) _ (by simp; grind) ?_).mono (by simp [av_pair])
  --> ⊢ Le ↑VN fun n => (↑(unif (Fin ↑n → Bool)) fun z => Val (fun i => c (ω n i)) fun v => pen (Fin.cons (fun a => 12 * β * (c a - c₀ a)) Y) c (ω n) v + lfm (fun i => r * sg (z i)) (fun i => c (ω n i)) v) + (G - 192 * β ^ 2 * r ^ 3)
  refine (l.add (((E.zr fun a => (c a - c₀ a) ^ 2).ab.cm β).add (ZN.fn fun x => (16 * β * x + 3072 * β ^ 2) * x)).le).cg fun n => ?_
  --> n : ℕ+
  --> ⊢ … ≤ Val (fun i => c₀ (ω n i)) (pen Y c (ω n)) + G + (β * |(↑(unif (Fin ↑n)) fun i => (c (ω n i) - c₀ (ω n i)) ^ 2) - ↑(unif Ω) fun a => (c a - c₀ a) ^ 2| + (16 * β * dl ↑n + 3072 * β ^ 2) * dl ↑n)
  have := swap (F := pen Y c (ω n)) (e := av (fun i => (c (ω n i) - c₀ (ω n i)) ^ 2) - av fun a => (c a - c₀ a) ^ 2) (fun i => h (ω n i)) (fun i => c1 (ω n i)) r0 (by grw [← neg_le_abs]; /-> ⊢ r ^ 2 ≤ … + -((↑(unif (Fin ↑n)) fun i => (c (ω n i) - c₀ (ω n i)) ^ 2) - ↑(unif Ω) fun a => (c a - c₀ a) ^ 2) -/ linarith)
  simp only [pen, Fin.sum_univ_succ, Fin.cons_zero, Fin.cons_succ, lfm_mul, abs_mul (12 * β), abs_of_pos (a := 12 * β) pos, neg_add_rev, ← sub_eq_add_neg, Pi.sub_def] at this ⊢; /-> ⊢ (↑(unif (Fin ↑n → Bool)) fun z => Val (fun i => c (ω n i)) fun v => -∑ x, |lfm (fun i => Y x (ω n i)) (fun i => c (ω n i)) v| - 12 * β * |lfm (fun x => c (ω n x) - c₀ (ω n x)) (fun i => c (ω n i)) v| + r * lfm (fun x => sg (z x)) (fun i => c (ω n i)) v) + (G - 192 * β ^ 2 * r ^ 3) ≤ … -/ linarith
lemma Rch.base (h : ∀ᶠ n in atTop, F0 n ≤ G) (c : Unit → ℝ) : Rch 0 0 c (-G) := by
  refine ⟨by simp, fun _ _ => (), ⟨_, .zero, by simp [unif_E]⟩, 0, by simp, Zr.zero.le.ev ((h.filter_mono (Ultrafilter.of_le _)).mono fun n h => ?_)⟩
  --> n : ℕ+;  h : F0 n ≤ G
  --> ⊢ Val (fun i => 0 ((fun x x_1 => ()) n i)) (pen 0 c ((fun x x_1 => ()) n)) + -G ≤ 0
  unfold F0 ham at h; /-> h : (↑(unif (JJ n)) fun J => fre fun σ => (1 * β * ↑(unif T) fun t => Hq J fun i => sg (σ i t) - 0 i) + ∑ i, en 0 (0 i) (σ i)) ≤ G -/ simpa [Val, pen, AA_J, en, qf, add_comm] using h
theorem Fro.fin {F p} (h : Fro F p) (k B) : ∃ d > 0, ∀ (Ω) [Fintype Ω] [Nonempty Ω] (H : Ω → ℝ) G, Rch k (fun a => p.m (H a)) (fun a => p.m (H a)) G → Near d ((unif _).map H) ((F.v F.a).E p.e) → av (H · ^ 2) ≤ B →
    G + av (fun a => p.e (H a) - H a * p.m (H a) - p.a * p.m (H a) ^ 2 / 2) - ms (p.Λ · ^ 2) / 4 - 1e-30 ≤ 0 := by
  obtain ⟨C, C0, g⟩ := h.cen; obtain ⟨e, e0, e1⟩ := exists_pos_mul_lt (a := 1e-31) pos (k * (24 * β + 1) + (|B| + 1) + (|p.a| + 1))
  --> C : ℝ;  C0 : C ≥ 0;  e : ℝ;  e0 : 0 < e
  --> e1 : (↑k * (24 * β + 1) + (|B| + 1) + (|p.a| + 1)) * e < 1e-31
  obtain ⟨d, d0, d1⟩ := exists_pos_mul_lt (a := min (e ^ 4) 1e-31) pos (C + 1); rw [lt_min_iff] at d1; have Cd := mul_nonneg C0 d0.le
  --> d : ℝ;  d0 : 0 < d;  d1 : (C + 1) * d < e ^ 4 ∧ (C + 1) * d < 1e-31;  Cd : 0 ≤ C * d
  refine ⟨d / 2, pos, fun Ω _ _ H G ⟨_, ω, E, Y, b, l⟩ N HB => ?_⟩; have ⟨x, z, E'⟩ := E
  --> Ω : Type;  x✝² : Fintype Ω;  x✝¹ : Nonempty Ω;  H : Ω → ℝ;  G : ℝ
  --> x✝ : Rch k (fun a => p.m (H a)) (fun a => p.m (H a)) G
  --> N : Near (d / 2) (↑((unif Ω).map H)) ((F.v F.a).E p.e);  HB : (↑(unif Ω) fun x => H x ^ 2) ≤ B
  --> left✝ : ∀ (a : Ω), |(fun a => p.m (H a)) a| ≤ 1;  ω : (n : ℕ+) → Fin ↑n → Ω;  E : Eqd ω
  --> Y : Fin k → Ω → ℝ;  b : ∀ (j : Fin k) (a : Ω), |Y j a| ≤ 24 * β + 1
  --> l : Le ↑VN fun n => Val (fun i => (fun a => p.m (H a)) (ω n i)) (pen Y (fun a => p.m (H a)) (ω n)) + G
  --> x : ℕ+ → ℝ;  z : Zr (↑VN) x
  --> E' : ∀ (n : ℕ+) (f : Ω → ℝ) (B : ℝ), (∀ (a : Ω), |f a| ≤ B) → |(↑(unif (Fin ↑n)) fun i => f (ω n i)) - ↑(unif Ω) f| ≤ B * x n
  obtain ⟨κ, κ0, g⟩ := g d d0 VN (fun n i => H (ω n i)) _ (Ultrafilter.of_le _) (fun _ _ => Zr.le_sum H _) (((z.cm (∑ a, |H a|)).le (d / 2) pos).mono fun n z L L0 f l e =>
    acg (aadd (E' n (fun a => f (H a) - f 0) (L * ∑ a, |H a|) fun a => by grw [l _ 0, sub_zero, ← Zr.le_sum H a]) (N L L0 f l e)) (by simp) (by lc L * z))
  --> κ : T → ℝ;  κ0 : ∀ (t : T), κ t ∈ Set.Icc 0 (d / β)
  --> g : ∀ᶠ (n : ℕ+) in ↑VN, (↑(unif (Fin ↑n)) fun i => Q.e0 p.Λ (p.hs (H (ω n i)))) ≤ phi p κ (fun i => H (ω n i)) 1 + C * d ∧ (↑(unif (JJ n)) fun J => ovl (gb (hamu p κ (fun i => H (ω n i)) 1 J)) fun i => p.m (H (ω n i))) ≤ C * d
  refine Le.const ((l.add ((E.zr fun a => p.e (H a) - H a * p.m (H a) - p.a * p.m (H a) ^ 2 / 2).cm (-1)).le).ev ?_)
  --> ⊢ ∀ᶠ (ω_1 : ℕ+) in ↑VN, … ≤ Val (fun i => (fun a => p.m (H a)) (ω ω_1 i)) (pen Y (fun a => p.m (H a)) (ω ω_1)) + G + -1 * ((↑(unif (Fin ↑ω_1)) fun i => p.e (H (ω ω_1 i)) - H (ω ω_1 i) * p.m (H (ω ω_1 i)) - p.a * p.m (H (ω ω_1 i)) ^ 2 / 2) - ↑(unif Ω) fun a => p.e (H a) - H a * p.m (H a) - p.a * p.m (H a) ^ 2 / 2)
  filter_upwards [g, (E.zr (H · ^ 2)).le 1 pos] with n ⟨g, o⟩ z
  --> n : ℕ+
  --> g : (↑(unif (Fin ↑n)) fun i => Q.e0 p.Λ (p.hs (H (ω n i)))) ≤ phi p κ (fun i => H (ω n i)) 1 + C * d
  --> o : (↑(unif (JJ n)) fun J => ovl (gb (hamu p κ (fun i => H (ω n i)) 1 J)) fun i => p.m (H (ω n i))) ≤ C * d
  --> z : ((↑(unif (Fin ↑n)) fun i => H (ω n i) ^ 2) - ↑(unif Ω) fun x => H x ^ 2) ≤ 1
  --> ⊢ … ≤ Val (fun i => p.m (H (ω n i))) (pen Y (fun a => p.m (H a)) (ω n)) + G + -1 * ((↑(unif (Fin ↑n)) fun i => p.e (H (ω n i)) - H (ω n i) * p.m (H (ω n i)) - p.a * p.m (H (ω n i)) ^ 2 / 2) - …)
  have m : |ms κ| ≤ d := (ms_bd (g := fun _ => d / β) fun t => by have := κ0 t; clear * - this; nl).trans (by simp; /-> ⊢ β * d / β ≤ d -/ fld)
  rw [phi] at g; grw [Val, ← (unif _).mono (f := fun J => fre (hamu p κ (fun i => H (ω n i)) 1 J) - 1e-31 * (1 + ovl (gb (hamu p κ (fun i => H (ω n i)) 1 J)) (fun i => p.m (H (ω n i))) / e ^ 4) - 2 * d - av fun i => H (ω n i) * p.m (H (ω n i)) + p.a * p.m (H (ω n i)) ^ 2) fun J => ?_]
  --> g : … ≤ (↑(unif (JJ n)) fun J => fre (hamu p κ (fun i => H (ω n i)) 1 J)) + 1 ^ 2 * ((ms fun x => p.Λ x ^ 2) / 4 - (ms p.Λ * ↑(unif (Fin ↑n)) fun i => p.m (H (ω n i)) ^ 2) / 2) + C * d
  --> ⊢ … ≤ (↑(unif (JJ n)) fun J => fre (hamu p κ (fun i => H (ω n i)) 1 J) - 1e-31 * (1 + (ovl (gb (hamu p κ (fun i => H (ω n i)) 1 J)) fun i => p.m (H (ω n i))) / e ^ 4) - 2 * d - ↑(unif (Fin ↑n)) fun i => H (ω n i) * p.m (H (ω n i)) + p.a * p.m (H (ω n i)) ^ 2) + G + …
  · simp only [Pr.sub, Pr.add, Pr.cmul, Pr.divc, Pr.const, Pa.e, Pa.θ]; grw [o, div_le_one_of_le₀ (a := C * d) lin pos]; linarith
  --> g : … ≤ (↑(unif (JJ n)) fun J => fre (hamu p κ (fun i => H (ω n i)) 1 J)) + 1 ^ 2 * ((ms fun x => p.Λ x ^ 2) / 4 - (ms p.Λ * ↑(unif (Fin ↑n)) fun i => p.m (H (ω n i)) ^ 2) / 2) + C * d
  --> J : JJ n
  --> ⊢ (fre (hamu p κ (fun i => H (ω n i)) 1 J) - 1e-31 * (1 + (ovl (gb (hamu p κ (fun i => H (ω n i)) 1 J)) fun i => p.m (H (ω n i))) / e ^ 4) - 2 * d - ↑(unif (Fin ↑n)) fun i => H (ω n i) * p.m (H (ω n i)) + p.a * p.m (H (ω n i)) ^ 2) ≤ fre fun σ => (∑ i, en0 (σ i) + β * ↑↑n * ↑(unif T) fun t => pen Y (fun a => p.m (H a)) (ω n) fun x => σ x t) + ∑ e, sg (J e) * AA (fun i => p.m (H (ω n i))) e σ
  generalize eo : ovl _ _ = O; have O0 : 0 ≤ O := eo ▸ by unfold ovl; /-> O : ℝ;  eo : (ovl (gb (hamu p κ (fun i => H (ω n i)) 1 J)) fun i => p.m (H (ω n i))) = O  ⊢ 0 ≤ ↑(unif T) fun t => ↑(unif T) fun s => ↑… fun σ => ↑(gb (hamu p κ (fun i => H (ω n i)) 1 J)) fun τ => (↑(unif (Fin ↑n)) fun j => (sg (σ j t) - (fun i => p.m (H (ω n i))) j) * (sg (τ j s) - (fun i => p.m (H (ω n i))) j)) ^ 2 -/ positivity
  --> O : ℝ;  eo : (ovl (gb (hamu p κ (fun i => H (ω n i)) 1 J)) fun i => p.m (H (ω n i))) = O
  --> ⊢ (… - 1e-31 * (1 + O / e ^ 4) - 2 * d - …) ≤ …
  have t {y B} (B0 : 0 ≤ B) := lfm_ovl (e := e * (1 + O / e ^ 4)) (y := y) (B := B) pos (eo.le.trans (by grw [mul_pow, ← le_self_pow₀ (a := 1 + O / _) (le_add_of_nonneg_right pos) (by simp)]; /-> e1 : (↑k * (24 * β + 1) + (|B✝| + 1) + (|p.a| + 1)) * e < 1e-31;  HB : (↑(unif Ω) fun x => H x ^ 2) ≤ B✝;  y : Fin ↑n → ℝ;  B0 : 0 ≤ B  ⊢ O ≤ e ^ 4 * (1 + O / e ^ 4) -/ lc e0.le * e ^ 3))
  --> t : ∀ {y : Fin ↑n → ℝ} {B : ℝ}, 0 ≤ B → (↑(unif (Fin ↑n)) fun x => y x ^ 2) ≤ B ^ 2 → (↑(gb (hamu p κ (fun i => H (ω n i)) 1 J)) fun σ => ↑(unif T) fun t => |lfm y (fun i => p.m (H (ω n i))) fun x => σ x t|) ≤ e * (1 + O / e ^ 4) * B
  refine le_trans ?_ (fre_tan (hamu p κ (fun i => H (ω n i)) 1 J) _ (fun σ => av (fun t => pen Y (fun a => p.m (H a)) (ω n) (σ · t) - |lfm (fun i => H (ω n i)) (fun i => p.m (H (ω n i))) (σ · t)| - |p.a * lfm (fun i => p.m (H (ω n i))) (fun i => p.m (H (ω n i))) (σ · t)|) - 2 * d - av fun i => H (ω n i) * p.m (H (ω n i)) + p.a * p.m (H (ω n i)) ^ 2) fun σ => ?_)
  --> ⊢ … ≤ fre (hamu p κ (fun i => H (ω n i)) 1 J) + ↑(gb (hamu p κ (fun i => H (ω n i)) 1 J)) fun σ => (↑(unif T) fun t => (pen Y (fun a => p.m (H a)) (ω n) fun x => σ x t) - |lfm (fun i => H (ω n i)) (fun i => p.m (H (ω n i))) fun x => σ x t| - |p.a * lfm (fun i => p.m (H (ω n i))) (fun i => p.m (H (ω n i))) fun x => σ x t|) - 2 * d - ↑(unif (Fin ↑n)) fun i => H (ω n i) * p.m (H (ω n i)) + p.a * p.m (H (ω n i)) ^ 2
  · simp only [pen, Pr.sub, Pr.neg, Pr.sum, abs_mul, Pr.cmul, Pr.const]
    grw [t (B := 1) pos (Pr.le _ fun _ => asq (p.m1 _)), t (B := |B| + 1) pos (by clear * - z HB; nl), sum_le_sum fun j _ => t pos (Pr.le _ fun _ => asq (b j _))]; simp only [sum_const, card_fin, nsmul_eq_mul]; /-> ⊢ … ≤ … + (-(↑k * (e * (1 + O / e ^ 4) * (24 * β + 1))) - e * (1 + O / e ^ 4) * (|B| + 1) - |p.a| * (e * (1 + O / e ^ 4) * 1) - 2 * d - …) -/ lc (1 + O / e ^ 4) * (e1 + e0)
  --> σ : Cf n
  --> ⊢ hamu p κ (fun i => H (ω n i)) 1 J σ + β * ↑↑n * ((↑(unif T) fun t => (pen Y (fun a => p.m (H a)) (ω n) fun x => σ x t) - |lfm (fun i => H (ω n i)) (fun i => p.m (H (ω n i))) fun x => σ x t| - |p.a * lfm (fun i => p.m (H (ω n i))) (fun i => p.m (H (ω n i))) fun x => σ x t|) - 2 * d - …) ≤ …
  have q (h c s) (c1 : |c| ≤ 1) : en κ (h + (p.a - ms κ) * c) s ≤ en0 s + β * (2 * d + (h * c + p.a * c ^ 2) + h * (sb s - c) + p.a * (c * (sb s - c))) := by
    have := (unif _).bd fun t => (unif _).bd fun r => amul ((abs_of_nonneg (κ0 (t - r)).1).trans_le (κ0 _).2) (amul (@sg_le (s t)) (@sg_le (s r)))
    --> this : |↑(unif T) fun t => ↑(unif T) fun r => κ (t - r) * (sg (s t) * sg (s r))| ≤ d / β * (1 * 1)
    rw [en, qf, ← sb]; /-> ⊢ (en0 s + β ^ 2 / 2 * ↑(unif T) fun t => ↑(unif T) fun s_1 => κ (t - s_1) * (sg (s t) * sg (s s_1))) + β * (h + (p.a - ms κ) * c) * sb s ≤ … -/ lc β ^ 2 / 2 * le_of_abs_le this + β * (neg_le_of_abs_le (amul m (amul c1 (sb_bd s))) + d0 / 2)
  grw [Pr.mono _ fun t => sub_le_sub (sub_le_sub le_rfl (le_abs_self _)) (le_abs_self _)]; simp [hamu, ham, AA_J]; grw [sum_le_sum fun _ _ => q _ _ _ (p.m1 _)]; simp [sum_n]; linarith
end Q
end
end

section -- Q.Cpl
noncomputable section
open Finset Real Filter Topology
set_option autoImplicit false
set_option maxHeartbeats 400000
namespace Q open Pr
variable {Ω I : Type} [Fintype Ω] [Nonempty Ω] [Fintype I] {W η : ℝ}
lemma herd (C : Ω → ℝ) (S : Ω → I → ℝ) (p : ∀ a, 0 ≤ C a) (h : ∀ g : I → ℝ, ∃ a, C a + ∑ i, g i * S a i ≤ W) (e : 0 < η) : ∃ M, ∃ x : Fin (M + 1) → Ω, av (fun z => C (x z)) ≤ W + η ∧ ∀ i, |av fun z => S (x z) i| ≤ η := by
  obtain ⟨a, b⟩ := Finite.exists_max (∑ i, S · i ^ 2); obtain ⟨t, t0, t1⟩ := exists_pos_mul_lt e (∑ i, S a i ^ 2)
  --> a : Ω;  b : ∀ (x : Ω), ∑ i, S x i ^ 2 ≤ ∑ i, S a i ^ 2;  t : ℝ;  t0 : 0 < t
  --> t1 : (∑ i, S a i ^ 2) * t < η
  have k M : ∃ x : Fin M → Ω, ∑ z, C (x z) + t * ∑ i, (∑ z, S (x z) i) ^ 2 ≤ M * (W + η) := by
    induction' M with M k; simp; obtain ⟨x, k⟩ := k; obtain ⟨y, h⟩ := h fun i => t * (2 * ∑ z, S (x z) i); use Fin.snoc x y
    --> x : Fin M → Ω;  k : ∑ z, C (x z) + t * ∑ i, (∑ z, S (x z) i) ^ 2 ≤ ↑M * (W + η);  y : Ω
    --> h : C y + ∑ i, t * (2 * ∑ z, S (x z) i) * S y i ≤ W
    --> ⊢ ∑ z, C (Fin.snoc x y z) + t * ∑ i, (∑ z, S (Fin.snoc x y z) i) ^ 2 ≤ ↑(M + 1) * (W + η)
    simp [Fin.sum_univ_castSucc, add_sq, sum_add_distrib, mul_assoc, ← mul_sum] at h ⊢; /-> h : C y + t * (2 * ∑ i, (∑ z, S (x z) i) * S y i) ≤ W  ⊢ ∑ x_1, C (x x_1) + C y + t * (∑ x_1, (∑ x_2, S (x x_2) x_1) ^ 2 + 2 * ∑ i, (∑ x_1, S (x x_1) i) * S y i + ∑ x, S y x ^ 2) ≤ (↑M + 1) * (W + η) -/ lc k + h + t * b y + t1
  obtain ⟨M, m⟩ := exists_nat_ge ((W + η) / t / η ^ 2); obtain ⟨x, k⟩ := k (M + 1); simp only [sum_av (α := Fin _), mul_pow, ← mul_sum, Fintype.card_fin] at k; push_cast at k
  --> M : ℕ;  m : (W + η) / t / η ^ 2 ≤ ↑M;  x : Fin (M + 1) → Ω
  --> k : ((↑M + 1) * ↑(unif (Fin (M + 1))) fun z => C (x z)) + t * ((↑M + 1) ^ 2 * ∑ i, (↑(unif (Fin (M + 1))) fun z => S (x z) i) ^ 2) ≤ (↑M + 1) * (W + η)
  refine ⟨M, x, by lc (le_add_of_nonneg_right pos).trans k / (M + 1), fun i => abs_le_of_sq_le_sq ?_ e.le⟩
  --> i : I  ⊢ (↑(unif (Fin (M + 1))) fun z => S (x z) i) ^ 2 ≤ η ^ 2
  grw [← single_le_sum (fun i _ => sq_nonneg (av fun z => S (x z) i)) (mem_univ i), ← Pr.nn _ fun z => p (x z)] at k; /-> k : (↑M + 1) * 0 + t * ((↑M + 1) ^ 2 * (↑(unif (Fin (M + 1))) fun z => S (x z) i) ^ 2) ≤ (↑M + 1) * (W + η) -/ lc (k / t / (M + 1) + η ^ 2 * (m + zero_le_one' ℝ)) / (M + 1)
lemma ev_abs {f : ℝ → ℝ} (e : f.Even) (x) : f |x| = f x := abs_by_cases (f · = f x) rfl (e x)
theorem Env.Ok.cpl {v : Env} {f f'} (o : v.Ok) (L : Lp f f') (H : Ω → ℝ) (h : ∀ g, Lip 1 g → g.Even → av (fun a => g (H a)) ≤ v.E f g + W) (e0 : 0 < η) :
    ∃ M, ∃ G : Ω × Fin (M + 1) → ℝ, Near η ((unif _).map G) (v.E f) ∧ av (G · ^ 2) ≤ v.E f (· ^ 2) + η ∧ av (fun a => |G a - H a.1|) ≤ W + η := by
  classical
  obtain ⟨d, d0, d1⟩ := exists_pos_mul_lt (half_pos e0) (1 + v.E f (· ^ 2)); obtain ⟨J, j⟩ := exists_nat_ge (1 / d / d); let ρ (x : ℝ) := Fin.clamp ⌊x / d⌋₊ J; let y (i : Fin (J + 1)) := d * i
  --> d : ℝ;  d0 : 0 < d;  d1 : (1 + v.E f fun x => x ^ 2) * d < η / 2;  J : ℕ;  j : 1 / d / d ≤ ↑J
  have t (g : _ → ℝ) : T1 fun x => g (ρ x) := .of (∑ i, |g i|) 0 ⟨(measurable_from_nat (f := fun n => g (.clamp n J))).comp (measurable_div_const d).nat_floor, by simp [Zr.le_sum]⟩
  have tl {l g} (h : Lip l g) (p : 0 < l) : T1 g := .of (l + |g 0|) 1 ⟨h.cont.measurable, fun x k => by have := h x 0; rw [sub_zero, abs_of_nonneg k] at this; clear * - this p k; /-> l : ℝ;  g : ℝ → ℝ;  p : 0 < l;  x : ℝ;  k : x ≥ 0;  this : |g x - g 0| ≤ l * x  ⊢ |g x| ≤ (l + |g 0|) * (2 + x) ^ 1 -/ nl⟩
  have a x (p : x ≥ 0) : y (ρ x) ≤ x ∧ x - y (ρ x) ≤ d * (1 + x ^ 2) := by
    have a := Nat.floor_le (a := x / d) pos; have b := Nat.lt_floor_add_one (x / d); simp only [y, ρ, Fin.coe_clamp, Nat.cast_min]
    --> a : ↑⌊x / d⌋₊ ≤ x / d;  b : x / d < ↑⌊x / d⌋₊ + 1
    --> ⊢ d * min ↑⌊x / d⌋₊ ↑J ≤ x ∧ x - d * min ↑⌊x / d⌋₊ ↑J ≤ d * (1 + x ^ 2)
    exact ⟨by lc d * (min_le_left _ (J : ℝ)).trans a, min_rec' (x - d * · ≤ _) (by lc d * (b + sq_nonneg x)) (by lc d * (j + sq_nonneg (x - 1 / d)) + p.le + d0)⟩
  let S (x : Ω → _) i := av (fun a => if x a = i then 1 else 0) - v.E f fun H => if ρ H = i then 1 else 0
  have s (g : _ → ℝ) x : ∑ i, g i * S x i = av (fun a => g (x a)) - v.E f fun H => g (ρ H) := by simp only [S, mul_sub, sum_sub_distrib, ← Pr.cmul, ← Pr.sum, ← Env.cmul, ← Env.sum]; /-> ⊢ ((↑(unif Ω) fun x_1 => ∑ i, g i * if x x_1 = i then 1 else 0) - v.E f fun x => ∑ i, g i * if ρ x = i then 1 else 0) = … -/ simp
  obtain ⟨e, e0, e1⟩ := exists_pos_mul_lt (half_pos e0) (max 1 (max (∑ i, |y i|) (∑ i, |y i ^ 2|))); simp only [max_mul_of_nonneg _ _ e0.le, max_lt_iff, sum_mul] at e1
  --> e : ℝ;  e0 : 0 < e;  e1 : 1 * e < η / 2 ∧ ∑ i, |y i| * e < η / 2 ∧ ∑ i, |y i ^ 2| * e < η / 2
  obtain ⟨M, x, c, k⟩ := herd (fun x => av fun a => |y (x a) - (|H a|)|) S (fun _ => Pr.nn _ (by simp)) (W := W + η / 2) (fun g => by
    --> g : Fin (J + 1) → ℝ
    --> ⊢ ∃ a, (↑(unif Ω) fun a_1 => |y (a a_1) - |H a_1||) + ∑ i, g i * S a i ≤ W + η / 2
    choose j m using fun x => Finite.exists_min fun i => |y i - x| + g i
    --> j : ℝ → Fin (J + 1);  m : ∀ (x : ℝ) (x_1 : Fin (J + 1)), |y (j x) - x| + g (j x) ≤ |y x_1 - x| + g x_1
    have l : Lip 1 fun x => |y (j |x|) - (|x|)| + g (j |x|) := fun x z => by have a := m |x| (j |z|); have b := m |z| (j |x|); grw [← abs_abs_sub_abs_le x z]; dsimp only; generalize |x| = x, |z| = z at *; clear_value y; clear * - a b; /-> x z : ℝ;  a : |y (j x) - x| + g (j x) ≤ |y (j z) - x| + g (j z);  b : |y (j z) - z| + g (j z) ≤ |y (j x) - z| + g (j x)  ⊢ ||y (j x) - x| + g (j x) - (|y (j z) - z| + g (j z))| ≤ 1 * |x - z| -/ grind
    refine ⟨(j |H ·|), ?_⟩; have h := h _ l (by simp [Function.Even]); have := tl l pos; have := t g
    --> h : (↑(unif Ω) fun a => |y (j |H a|) - |H a|| + g (j |H a|)) ≤ (v.E f fun x => |y (j |x|) - |x|| + g (j |x|)) + W
    --> this✝ : T1 fun x => |y (j |x|) - |x|| + g (j |x|);  this : T1 fun x => g (ρ x)
    --> ⊢ (↑(unif Ω) fun a => |y ((fun x => j |H x|) a) - |H a||) + ∑ i, g i * S (fun x => j |H x|) i ≤ W + η / 2
    have h := h.trans (add_le_add (o.mono L (φ := fun x => d * (1 + x ^ 2) + g (ρ x)) (fun x p => by grw [m _ (ρ x), abs_of_nonneg p, abs_of_nonpos] <;> linarith [a x p]) (.sub tme (tl l pos))) le_rfl); simp at h; rw [s]; linarith) e0
  --> M : ℕ;  x : Fin (M + 1) → Ω → Fin (J + 1)
  --> c : (↑(unif (Fin (M + 1))) fun z => ↑(unif Ω) fun a => |y (x z a) - |H a||) ≤ W + η / 2 + e
  --> k : ∀ (i : Fin (J + 1)), |↑(unif (Fin (M + 1))) fun z => S (x z) i| ≤ e
  have q (g : _ → ℝ) : |av (fun a => av fun z => g (x z a)) - v.E f fun H => g (ρ H)| ≤ ∑ i, |g i| * e := acg (asum' fun i => amul le_rfl (k i)) (by simp only [← Pr.cmul, ← Pr.sum]; rw [Pr.cg _ fun _ => s g _, Pr.comm]; simp) le_rfl
  have u {g : ℝ → ℝ} (e : g.Even) (h x : ℝ) : g (if 0 ≤ h then x else -x) = g x := by simp [apply_ite g, e x]
  refine ⟨M, fun a => if 0 ≤ H a.1 then y (x a.2 a.1) else -y (x a.2 a.1), fun l p g b e => ?_, ?_, ?_⟩
  --> e0 : 0 < e✝;  e1 : 1 * e✝ < η / 2 ∧ ∑ i, |y i| * e✝ < η / 2 ∧ ∑ i, |y i ^ 2| * e✝ < η / 2
  --> c : (↑(unif (Fin (M + 1))) fun z => ↑(unif Ω) fun a => |y (x z a) - |H a||) ≤ W + η / 2 + e✝
  --> k : ∀ (i : Fin (J + 1)), |↑(unif (Fin (M + 1))) fun z => S (x z) i| ≤ e✝
  --> q : ∀ (g : Fin (J + 1) → ℝ), … ≤ ∑ i, |g i| * e✝;  l : ℝ;  p : l > 0;  g : ℝ → ℝ;  b : Lip l g
  --> e : Function.Even g
  --> ⊢ |↑((unif (Ω × Fin (M + 1))).map fun a => if 0 ≤ H a.1 then y (x a.2 a.1) else -y (x a.2 a.1)) g - v.E f g| ≤ l * η
  · have c x (k : x ≥ 0) : |g x - g (y (ρ x))| ≤ l * (d * (1 + x ^ 2)) := by grw [b x, abs_of_nonneg (sub_nonneg.2 (a x k).1), (a x k).2]
    refine acg (asub (q fun i => g (y i) - g 0) (o.ab L c ((tl b p).sub (t (g ∘ y))))) (by simp [av_pair, u e]) ?_
    --> ⊢ (∑ i, |g (y i) - g 0| * e✝ + v.E f fun H => l * (d * (1 + H ^ 2))) ≤ l * η
    grw [sum_le_sum fun i _ => mul_le_mul_of_nonneg_right (b _ _) e0.le]; simp [mul_assoc, ← mul_sum]; /-> ⊢ l * ∑ i, |y i| * e✝ + l * (d * (1 + v.E f fun H => H ^ 2)) ≤ l * η -/ lc l * (e1.2.1 + d1)
  --> ⊢ (↑(unif (Ω × Fin (M + 1))) fun x_1 => (fun a => if 0 ≤ H a.1 then y (x a.2 a.1) else -y (x a.2 a.1)) x_1 ^ 2) ≤ (v.E f fun x => x ^ 2) + η
  · have := o.mono L (fun x k => pow_le_pow_left₀ pos (a x k).1 2) (.sub tme (t (y · ^ 2))); simp only [av_pair, ite_pow, neg_sq, ite_self]; /-> this : (v.E f fun x => y (ρ x) ^ 2) ≤ v.E f fun x => x ^ 2  ⊢ (↑(unif Ω) fun a => ↑(unif (Fin (M + 1))) fun z => y (x z a) ^ 2) ≤ (v.E f fun x => x ^ 2) + η -/ linarith [le_of_abs_le (q (y · ^ 2))]
  --> ⊢ (↑(unif (Ω × Fin (M + 1))) fun a => |(fun a => if 0 ≤ H a.1 then y (x a.2 a.1) else -y (x a.2 a.1)) a - H a.1|) ≤ W + η
  rw [av_pair, Pr.comm]; /-> ⊢ (↑(unif (Fin (M + 1))) fun y_1 => ↑(unif Ω) fun x_1 => |… (x_1, y_1) - H (x_1, y_1).1|) ≤ W + η -/ exact le_trans (Pr.cg _ fun _ => Pr.cg _ fun _ => by clear_value y; clear * -; grind).le (c.trans lin)
end Q
end
end

section -- Q.Der
noncomputable section
open Finset Real Filter Topology
set_option autoImplicit false
set_option maxHeartbeats 400000
namespace Q open Pr
variable {f g g' F F' τ τ' : ℝ → ℝ} {a c s s' σ x A r u : ℝ} {v : Env} {P : Pat}
notation "I1" => Set.Icc (0 : ℝ) 1
notation "HW" => HasDerivWithinAt
lemma mvw (h : ∀ x ∈ I1, ∃ d, HW f d I1 x ∧ d ≤ c) : f 1 - f 0 ≤ c := by
  choose! d a b using h
  --> d : ℝ → ℝ;  a : ∀ x ∈ Set.Icc 0 1, HW f (d x) (Set.Icc 0 1) x;  b : ∀ x ∈ Set.Icc 0 1, d x ≤ c
  obtain ⟨x, m, e⟩ := exists_hasDerivAt_eq_slope f d one_pos (fun x m => (a x m).continuousWithinAt) fun x m => (a x ⟨m.1.le, m.2.le⟩).hasDerivAt (Icc_mem_nhds m.1 m.2)
  --> x : ℝ;  m : x ∈ Set.Ioo 0 1;  e : d x = (f 1 - f 0) / (1 - 0)
  linarith [b x ⟨m.1.le, m.2.le⟩]
/-- Collects a linear identity between expectations. -/
macro "ecg" : tactic => `(tactic| ((try simp only [← Env.cmul, ← Env.divc, ← Env.add, ← Env.sub]); exact Env.cg))
lemma Env.cov_comm (g F) : v.cov f g F = v.cov f F g := by simp [Env.cov, mul_comm]
variable [Ch] {p : Pa} {Λ Λ' δ : T → ℝ}
namespace Env
variable (v p)
abbrev D (H : ℝ) := v.U 1 H - v.γ * p.m H
def L (F F' : ℝ → ℝ) := v.E p.e (fun H => F' H * v.D p H) + v.γ * v.cov p.e p.χ F
def M (t r : T) := (v.E p.e (p.N t r) + v.γ * v.cov p.e (p.C r) (p.C t)) / 2
def MC (A : ℝ) (τ' : ℝ → ℝ) := 0 < A ∧ ∃ k, Jt k ∧ k 0 0 = 0 ∧ ∀ H ≥ 0, 0 ≤ v.D p H ∧ p.y H * v.D p H ≤ A * (v.D p H - v.γ * p.m H - k 0 H) ∧
  0 ≤ k 1 H * v.D p H + (k 0 H + v.γ * p.m H) * v.U 2 H - k 2 H + 2 * τ' H
variable {v p} (o : v.Ok) (R : p.Rg)
include o R
namespace Ok
lemma st (e : ∀ H, HD F (F' H) H) (d : ∀ H ≥ 0, HD g (g' H) H) (z : g 0 = 0) (t : T1 F := by tm []) (t : T1 F' := by tm []) (t : T1 g := by tm []) (t : T1 g' := by tm []) :
    v.cov p.e (fun H => g H * v.D p H - g' H) F = v.E p.e fun H => g H * F' H := by
  have j := o.j; have := o.stein R.lp (fun H h => (d H h).fun_mul (e H)) (by simp [z])
  --> j : Jt v.U
  --> this : (v.E p.e fun H => g H * F H * (v.U 1 H - v.γ * p.m H)) = v.E p.e fun H => g' H * F H + g H * F' H
  simp [Env.cov, o.stein R.lp d z, sub_mul, mul_right_comm _ (_ - _), this]
lemma Lδ (δ) : v.E p.e (ip δ p.K') + v.γ * v.cov p.e (ip δ p.C) p.χ = v.L p (ip δ p.C) (ip δ p.K) := by
  rw [L, cov_comm, o.stein R.lp (fun H _ => R.dipK δ H) (by simp [ip, fun t => (R.K0 le_rfl t).antisymm (by simpa [R.m0] using R.Klo le_rfl t)])]
lemma Lle (e : ∀ H, HD F (F' H) H) (n : ∀ H ≥ 0, F' H ≤ 0) (d : ∀ H ≥ 0, HD τ (τ' H) H) (m : v.MC p A τ') (t : T1 F := by tm []) (t : T1 F' := by tm []) (t : T1 τ := by tm []) :
    A * (v.L p F F' + 2 * v.cov p.e τ F) ≤ v.E p.e (fun H => F' H * (p.y H * v.D p H)) ∧ v.L p F F' + 2 * v.cov p.e τ F ≤ 0 := by
  obtain ⟨A0, k, J, z, m⟩ := m; have j := o.j
  --> A0 : 0 < A;  k : ℕ → ℝ → ℝ;  J : Jt k;  z : k 0 0 = 0
  --> m : ∀ H ≥ 0, 0 ≤ v.D p H ∧ p.y H * v.D p H ≤ A * (v.D p H - v.γ * p.m H - k 0 H) ∧ 0 ≤ k 1 H * v.D p H + (k 0 H + v.γ * p.m H) * v.U 2 H - k 2 H + 2 * τ' H
  --> j : Jt v.U
  have a := o.st R e (fun H h => (J.d (d := 0)).fun_add ((R.dm H).const_mul v.γ)) (by simp [z, R.m0])
  --> a : v.cov p.e (fun H => (k 0 H + v.γ * p.m H) * v.D p H - (k (0 + 1) H + v.γ * p.χ H)) F = v.E p.e fun H => (k 0 H + v.γ * p.m H) * F' H
  have b := o.cheb R.lp (g := fun H => k 1 H - (k 0 H + v.γ * p.m H) * v.D p H - 2 * τ H) (fun H h => ⟨_, by hd [J.d, j.d, R.dm H, d H h], by
    --> H : ℝ;  h : H ≥ 0
    --> ⊢ k (1 + 1) H - ((k (0 + 1) H + v.γ * p.χ H) * v.D p H + (k 0 H + v.γ * p.m H) * (v.U (1 + 1) H - v.γ * p.χ H)) - 2 * τ' H ≤ 0
    have ⟨a, b, c⟩ := m H h; have := o.γ; have := R.χ0 H; have := p.y0 H; unfold D at *; lc c + v.γ * p.χ H / A * (b + p.y H * a)⟩) fun H h => ⟨_, e H, n H h⟩
  --> b : 0 ≤ v.cov p.e (fun H => k 1 H - (k 0 H + v.γ * p.m H) * v.D p H - 2 * τ H) F
  have c := o.mono R.lp (g := fun H => A * (F' H * v.D p H - (k 0 H + v.γ * p.m H) * F' H)) (φ := fun H => F' H * (p.y H * v.D p H)) fun H h => by lc mul_le_mul_of_nonpos_left (m H h).2.1 (n H h)
  --> c : (v.E p.e fun H => A * (F' H * v.D p H - (k 0 H + v.γ * p.m H) * F' H)) ≤ v.E p.e fun H => F' H * (p.y H * v.D p H)
  have d := o.le R.lp fun H h => mul_nonpos_of_nonpos_of_nonneg (n H h) (mul_nonneg (p.y0 H).le (m H h).1)
  --> d : (v.E p.e fun H => F' H * (p.y H * v.D p H)) ≤ 0
  refine (and_iff_left_of_imp fun h => by lc (h + d) / A).2 ?_
  --> ⊢ A * (v.L p F F' + 2 * v.cov p.e τ F) ≤ v.E p.e fun H => F' H * (p.y H * v.D p H)
  unfold L; generalize v.D p = D at *; simp [Env.cov, sub_mul _ _ (F _), add_mul _ _ (F _), mul_assoc (2 : ℝ), mul_assoc v.γ] at a b c ⊢; lc c + A * (b - a)
end Ok
end Env
namespace Pat
variable (P)
abbrev pa (s : ℝ) (Λ : T → ℝ) : Pa := ⟨Λ, P.α 1 s⟩
def Ad (s : ℝ) (Λ : T → ℝ) := s ∈ P.I ∧ 0 ≤ Λ ∧ ms Λ ≤ P.α 1 s
def TT (s Λ t) := (P.v s).E (P.pa s Λ).e ((P.pa s Λ).C t)
def X (s Λ) := (P.v s).E (P.pa s Λ).e (P.pa s Λ).χ
def S (s Λ) := (P.v s).E (P.pa s Λ).e fun H => (P.pa s Λ).χ H * (P.pa s Λ).y H
def ρ (s) (p : Pa) (F) := (P.v s).cov p.e (P.R s) F + (P.v s).cov p.e (fun H => P.α 3 s * (P.Φ 0 s 0 H - p.e H)) F
def L4 (s p F F') := (P.v s).L p F F' / 2 + P.ρ s p F
structure Ok1 : Prop extends P.Ok where
  a {s : _} : s ∈ P.I → P.α 1 s ≤ 1 - 1e-9 ∧ P.α 3 s ≤ 0
structure Seg (S : ℝ → ℝ) (L : ℝ → T → ℝ) (σ : ℝ) (δ : T → ℝ) : Prop where
  O : P.Ok1
  s x : HD S σ x
  l x t : HD (L · t) (δ t) x
  a : ∀ x ∈ I1, P.Ad (S x) (L x)
variable {P}
namespace Ok1
variable (O : P.Ok1)
include O
lemma rg (a : P.Ad s Λ) : (P.pa s Λ).Rg := ⟨a.2.1, (O.a a.1).1⟩
lemma anti (a : s ∈ P.I) (b : s' ∈ P.I) (l : s ≤ s') : P.α 1 s' ≤ P.α 1 s ∧ P.α 2 s' ≤ P.α 2 s :=
  have k {d} (h : ∀ s ∈ P.I, P.α (d + 1) s ≤ 0) : P.α d s' ≤ P.α d s := by simpa using mvt_le l fun z c e => ⟨_, O.α, h z ⟨a.1.trans c, e.trans b.2⟩⟩
  ⟨k fun _ m => neg_nonneg.1 (O.o m).γ, k fun _ m => (O.a m).2⟩
lemma tan (a : s ∈ P.I) (b : s' ∈ P.I) : P.α 1 s' ≤ P.α 1 s + P.α 2 s * (s' - s) := by
  obtain ⟨z, m, e⟩ := mvt_ex s s' fun _ _ => O.α (d := 1); have c := Set.uIcc_subset_Icc a b m
  --> z : ℝ;  m : z ∈ Set.uIcc s s';  e : P.α 1 s' - P.α 1 s = P.α (1 + 1) z * (s' - s)
  --> c : z ∈ Set.Icc P.s₀ P.s₁
  rcases Set.mem_uIcc.1 m with m | m; nl [O.anti a c m.1]; /-> m : s' ≤ z ∧ z ≤ s -/ nl [O.anti c a m.2]
lemma seg (a : P.Ad s Λ) (b : P.Ad s' Λ') : P.Seg (s + · * (s' - s)) (fun x t => Λ t + x * (Λ' t - Λ t)) (s' - s) (Λ' - Λ) :=
  ⟨O, fun _ => .cg (by hd []), fun _ _ => (hasDerivAt_mul_const _).const_add _, fun x m =>
    have c : s + x * (s' - s) ∈ P.I := nl[a.1, b.1]; ⟨c, fun t => show (0 : ℝ) ≤ _ from nl[show 0 ≤ Λ t from a.2.1 t, show 0 ≤ Λ' t from b.2.1 t], by
      --> ⊢ (ms fun t => Λ t + x * (Λ' t - Λ t)) ≤ P.α 1 (s + x * (s' - s))
      simp only [ms_add, ms_cmul, ms_sub]; have := m.1; have := sub_nonneg.2 m.2; /-> this✝ : 0 ≤ x;  this : 0 ≤ 1 - x  ⊢ ms Λ + x * (ms Λ' - ms Λ) ≤ P.α 1 (s + x * (s' - s)) -/ lc (1 - x) * (a.2.2 + O.tan c a.1) + x * (b.2.2 + O.tan c b.1)⟩⟩
lemma msT (a : P.Ad s Λ) : ms (P.TT s Λ) = P.X s Λ - (P.α 1 s - ms Λ) * P.S s Λ := by
  unfold TT X S; rw [← Env.ms', ← Env.cmul, ← Env.sub]; /-> ⊢ ((P.v s).E (P.pa s Λ).e fun H => ms fun x => (P.pa s Λ).C x H) = (P.v s).E (P.pa s Λ).e fun H => (P.pa s Λ).χ H - (P.α 1 s - ms Λ) * ((P.pa s Λ).χ H * (P.pa s Λ).y H) -/ exact Env.cg fun H => by have := (O.rg a).i1 H; rw [Pa.msC, Pa.χ]; unfold Pa.θ at this; /-> H : ℝ;  this : (P.pa s Λ).i H * (1 - ((P.pa s Λ).a - ms (P.pa s Λ).Λ) * (P.pa s Λ).y H) = 1  ⊢ (P.pa s Λ).y H = (P.pa s Λ).y H * (P.pa s Λ).i H - (P.α 1 s - ms Λ) * ((P.pa s Λ).y H * (P.pa s Λ).i H * (P.pa s Λ).y H) -/ lc -(P.pa s Λ).y H * this
lemma T0 (a : P.Ad s Λ) (t) : 0 ≤ P.TT s Λ t ∧ P.TT s Λ t ≤ 1 - (P.v s).E (P.pa s Λ).e ((P.pa s Λ).m · ^ 2) := have R := O.rg a
  ⟨(O.o a.1).ge R.lp fun _ _ => R.C0 .., ((O.o a.1).mono R.lp (g := (P.pa s Λ).C t) (φ := (1 - (P.pa s Λ).m · ^ 2)) fun _ _ => sub_le_sub_right (Pr.le _ nlin) _).trans (by simp)⟩
end Ok1
namespace Seg
variable {Z : ℝ → ℝ} {L : ℝ → T → ℝ} (h : P.Seg Z L σ δ) (m : x ∈ I1)
include h
local notation "q" x:max => P.pa (Z x) (L x)
local notation "𝐄" x:max => Env.E (P.v (Z x)) (Pa.e (q x))
lemma tα {d} : Tm (𝓟 I1) fun x _ => P.α d (Z x) := h.O.tα.comp (tendsto_principal_principal.2 (h.a · · |>.1))
lemma B : Bd (𝓟 I1) (q ·) := ⟨2, fun x m => have a := h.a x m; ⟨h.O.rg a, by dsimp; rw [abs_of_nonneg ((ms_nn a.2.1).trans a.2.2)]; /-> ⊢ P.α 1 (Z x) + ms (L x) ≤ 2 -/ nl [a.2.2, h.O.a a.1]⟩⟩
include m
lemma vel (H) : Vel (q ·) (fun _ => H) δ (P.α 2 (Z x) * σ) 0 x := ⟨h.O.rg (h.a x m), h.l x, h.O.α.comp x (h.s x), hasDerivAt_const ..⟩
lemma der (F F' G : ℝ → ℝ → ℝ) (d : ∀ x ∈ I1, ∀ H, HD (F · H) (G x H + σ * P.α 2 (Z x) * (q x).m H * F' x H) x) (e : ∀ H, HD (F x) (F' x H) H) (t : Tm (𝓟 I1) F := by tm []) (t' : Tm (𝓟 I1) F' := by tm []) (u : Tm (𝓟 I1) G := by tm []) :
    HW (fun x => (𝐄 x) (F x)) ((𝐄 x) (G x) + (P.v (Z x)).γ * (P.v (Z x)).cov (q x).e (ip δ (q x).C) (F x) / 2 + σ * P.L4 (Z x) (q x) (F x) (F' x)) I1 x := by
  have B := h.B; have R := (h.vel m 0).R; have o := h.O.o (h.a x m).1; have j := o.j
  --> B : Bd (𝓟 (Set.Icc 0 1)) fun x => P.pa (Z x) (L x);  R : (P.pa (Z x) (L x)).Rg;  o : (P.v (Z x)).Ok
  --> j : Jt (P.v (Z x)).U
  refine ((h.O.gp h.s (h.a · · |>.1) B.e (by tm [h.tα]) fun x m => ⟨⟨_, (h.vel m 0).R.lp⟩, fun H _ => (h.vel m H).e⟩).E m (fun x m H _ => d x m H) t (by tm [h.tα])).congr_deriv ?_
  --> ⊢ ((P.v (Z x)).E (P.pa (Z x) (L x)).e fun H => G x H + σ * P.α 2 (Z x) * (P.pa (Z x) (L x)).m H * F' x H) + (P.v (Z x)).cov (P.pa (Z x) (L x)).e (fun H => σ * (-P.α 3 (Z x) * (P.pa (Z x) (L x)).e H - P.U 1 (Z x) 0 H) - P.α 2 (Z x) * (ip δ (P.pa (Z x) (L x)).C H / 2 + 0 * (P.pa (Z x) (L x)).m H + P.α 2 (Z x) * σ * (P.pa (Z x) (L x)).m H ^ 2 / 2)) (F x) = … + …
  have a := o.st R e (fun H h => (j.d (d := 1)).fun_add ((R.dm H).const_mul (P.v (Z x)).γ)) (by rw [o.z, R.m0]; ring) (t.pt m) (t'.pt m)
  --> a : (P.v (Z x)).cov (P.pa (Z x) (L x)).e (fun H => ((P.v (Z x)).U 1 H + (P.v (Z x)).γ * (P.pa (Z x) (L x)).m H) * (P.v (Z x)).D (P.pa (Z x) (L x)) H - ((P.v (Z x)).U (1 + 1) H + (P.v (Z x)).γ * (P.pa (Z x) (L x)).χ H)) (F x) = (P.v (Z x)).E (P.pa (Z x) (L x)).e fun H => ((P.v (Z x)).U 1 H + (P.v (Z x)).γ * (P.pa (Z x) (L x)).m H) * F' x H
  replace a := congrArg (σ / 2 * ·) a; refine add_right_cancel (Eq.trans ?_ (congrArg _ a))
  --> a : σ / 2 * … = σ / 2 * …
  --> ⊢ (… + σ / 2 * (P.v (Z x)).E (P.pa (Z x) (L x)).e fun H => ((P.v (Z x)).U 1 H + (P.v (Z x)).γ * (P.pa (Z x) (L x)).m H) * F' x H) = … + σ / 2 * (P.v (Z x)).cov (P.pa (Z x) (L x)).e (fun H => ((P.v (Z x)).U 1 H + (P.v (Z x)).γ * (P.pa (Z x) (L x)).m H) * (P.v (Z x)).D (P.pa (Z x) (L x)) H - ((P.v (Z x)).U (1 + 1) H + (P.v (Z x)).γ * (P.pa (Z x) (L x)).χ H)) (F x)
  have k v f g φ : Env.cov v f g φ = v.E f fun H => g H * (φ H - v.E f φ) := by simp [Env.cov, mul_sub]
  have z : (𝐄 x) (fun H => σ * (Z x)⁻¹ / 2 * (F x H - (𝐄 x) (F x))) = 0 := by simp
  refine sub_eq_zero.1 (Eq.trans ?_ z); simp only [L4, Env.L, ρ, k, Pat.R, Env.D]; generalize (𝐄 x) (F x) = c; /-> c : ℝ  ⊢ (long) -/ ecg
lemma dT (κ) : HW (fun x => (𝐄 x) (ip κ (q x).C)) (ms (fun t => κ t * ms fun r => δ r * (P.v (Z x)).M (q x) t r) + σ * P.L4 (Z x) (q x) (ip κ (q x).C) (ip κ (q x).K)) I1 x := by
  have B := h.B
  --> B : Bd (𝓟 (Set.Icc 0 1)) fun x => P.pa (Z x) (L x)
  refine (h.der m (fun x => ip κ (q x).C) (fun x => ip κ (q x).K) (fun x => ip κ fun t H => ip δ ((q x).N t) H / 2) (fun x m H => (ms_hd fun t => ((h.vel m H).C t).const_mul _).cg (by simp [ip, mul_add, mul_left_comm (κ _)]; grind only)) ((h.vel m 0).R.dipC κ)).congr_deriv ?_
  --> ⊢ (P.v (Z x)).E (P.pa (Z x) (L x)).e (ip κ fun t H => ip δ ((P.pa (Z x) (L x)).N t) H / 2) + (P.v (Z x)).γ * (P.v (Z x)).cov (P.pa (Z x) (L x)).e (ip δ (P.pa (Z x) (L x)).C) (ip κ (P.pa (Z x) (L x)).C) / 2 + … = (ms fun t => κ t * ms fun r => δ r * (P.v (Z x)).M (P.pa (Z x) (L x)) t r) + σ * P.L4 (Z x) (P.pa (Z x) (L x)) (ip κ (P.pa (Z x) (L x)).C) (ip κ (P.pa (Z x) (L x)).K)
  congr 1; simp only [Env.M, Env.cov, Env.ip', Env.divc, ip, show ∀ f g : T → ℝ, ms f * ms g = ms fun t => ms (f · * g t) by simp, Env.ms', mul_mul_mul_comm (δ _), Env.cmul]
  simp only [← ms_cmul, ← ms_divc, ← ms_sub, ← ms_add]; congr! 4; /-> x✝¹ x✝ : T  ⊢ (long) -/ ring
lemma dX : HW (fun x => P.X (Z x) (L x)) ((P.v (Z x)).L (q x) (ip δ (q x).C) (ip δ (q x).K) / 2 + σ * (P.L4 (Z x) (q x) (q x).χ (q x).χ' + P.α 2 (Z x) * (𝐄 x) ((q x).χ · ^ 2))) I1 x := by
  have B := h.B; have := h.tα (d := 2); have R := (h.vel m 0).R
  --> B : Bd (𝓟 (Set.Icc 0 1)) fun x => P.pa (Z x) (L x)
  --> this : Tm (𝓟 (Set.Icc 0 1)) fun x x_1 => P.α 2 (Z x);  R : (P.pa (Z x) (L x)).Rg
  refine (h.der m _ (q · |>.χ') (fun x H => ip δ (q x).K' H / 2 + σ * P.α 2 (Z x) * (q x).χ H ^ 2) (fun x m H => (h.vel m H).χ.cg) R.dχ).congr_deriv ?_
  rw [← (h.O.o (h.a x m).1).Lδ R]; simp; ring
lemma dS : HW (fun x => P.S (Z x) (L x)) ((𝐄 x) (fun H => (ip δ (q x).K' H * (q x).y H + (q x).χ H * ms fun t => δ t * ms ((q x).N · t H)) / 2 + σ * P.α 2 (Z x) * ((q x).χ H ^ 2 * (q x).y H)) +
    (P.v (Z x)).γ * (P.v (Z x)).cov (q x).e (ip δ (q x).C) (fun H => (q x).χ H * (q x).y H) / 2 + σ * P.L4 (Z x) (q x) (fun H => (q x).χ H * (q x).y H) fun H => (q x).χ' H * (q x).y H + (q x).χ H * ms ((q x).K · H)) I1 x :=
  have B := h.B; have := h.tα (d := 2); have R := (h.vel m 0).R
  h.der m _ (fun x H => (q x).χ' H * (q x).y H + (q x).χ H * ms ((q x).K · H)) (fun x H => (ip δ (q x).K' H * (q x).y H + (q x).χ H * ms fun t => δ t * ms ((q x).N · t H)) / 2 + σ * P.α 2 (Z x) * ((q x).χ H ^ 2 * (q x).y H))
    (fun x m H => ((h.vel m H).χ.fun_mul (h.vel m H).y).cg) fun H => (R.dχ H).mul (R.dy H)
end Seg
lemma dχy (R : p.Rg) : ∀ H ≥ 0, p.χ' H * p.y H + p.χ H * ms (p.K · H) ≤ 0 := fun H h => nl[R.χ'0 h, R.y'0 h, R.χ0 H]
lemma M0 (o : v.Ok) (R : p.Rg) (θ : 0 ≤ p.θ) (t r) : 0 ≤ v.M p t r := by
  have := o.γ; have := o.cheb R.lp (fun H h => ⟨_, R.dC r H, R.K0 h r⟩) fun H h => ⟨_, R.dC t H, R.K0 h t⟩
  --> this✝ : 0 ≤ v.γ;  this : 0 ≤ v.cov p.e (p.C r) (p.C t)
  have := o.ge R.lp (g := p.N t r) fun H h => add_nonneg (K_bd R.1 (R.h0 h) t r).2.1 (mul_nonneg_of_nonpos_of_nonpos (K_bd R.1 (R.h0 h) r r).1.2 (mul_nonpos_of_nonneg_of_nonpos θ (R.K0 h t)))
  --> this : 0 ≤ v.E p.e (p.N t r)
  unfold Env.M; /-> ⊢ 0 ≤ (v.E p.e (p.N t r) + v.γ * v.cov p.e (p.C r) (p.C t)) / 2 -/ positivity
lemma M3 (o : v.Ok) (R : p.Rg) (d : 0 ≤ δ) (D : ∀ H ≥ 0, 0 ≤ v.D p H) : v.E p.e (fun H => ip δ p.K H * (p.y H * v.D p H)) ≤ v.E p.e fun H => ip δ p.K' H * p.y H + p.χ H * ms fun t => δ t * ms (p.N · t H) := by
  have j := o.j
  --> j : Jt v.U
  have a := o.stein R.lp (g := fun H => ip δ p.K H * p.y H * (2 - p.θ * p.y H) + 2 * ms δ * p.m H * p.y H ^ 2) (by hd [R.dipK δ _, R.dy _, R.dm _]) (by have := R.ipK d le_rfl; simp [R.m0, ← le_antisymm_iff] at this; /-> this : ip δ p.K 0 = 0  ⊢ ip δ p.K 0 * p.y 0 * (2 - p.θ * p.y 0) + 2 * ms δ * p.m 0 * p.y 0 ^ 2 = 0 -/ simp [this, R.m0])
  --> a : (v.E p.e fun H => (ip δ p.K H * p.y H * (2 - p.θ * p.y H) + 2 * ms δ * p.m H * p.y H ^ 2) * (v.U 1 H - v.γ * p.m H)) = v.E p.e fun H => (ip δ p.K' H * p.y H + ip δ p.K H * ms fun x => p.K x H) * (2 - p.θ * p.y H) + ip δ p.K H * p.y H * (0 - p.θ * ms fun x => p.K x H) + (2 * ms δ * p.χ H * p.y H ^ 2 + 2 * ms δ * p.m H * (↑2 * p.y H ^ (2 - 1) * ms fun x => p.K x H))
  refine le_of_add_le_add_right (le_of_le_of_eq ?_ (congrArg _ a)); rw [← Env.add, ← Env.add]
  refine o.mono R.lp fun H h => ?_
  --> H : ℝ;  h : H ≥ 0
  --> ⊢ ip δ p.K H * (p.y H * v.D p H) + ((ip δ p.K' H * p.y H + ip δ p.K H * ms fun x => p.K x H) * (2 - p.θ * p.y H) + ip δ p.K H * p.y H * (0 - p.θ * ms fun x => p.K x H) + (2 * ms δ * p.χ H * p.y H ^ 2 + 2 * ms δ * p.m H * (↑2 * p.y H ^ (2 - 1) * ms fun x => p.K x H))) ≤ (ip δ p.K' H * p.y H + …) + (ip δ p.K H * p.y H * (2 - p.θ * p.y H) + 2 * ms δ * p.m H * p.y H ^ 2) * (v.U 1 H - v.γ * p.m H)
  have e : ip δ p.K' H = p.i H ^ 2 * ms (fun t => δ t * ms (p.N · t H)) - ms δ * (2 * p.χ H ^ 2) := by simp [ip, Pa.K', mul_sub, mul_left_comm _ (p.i H ^ 2)]
  have i := R.i0 H; have := p.y0 H; have := D H h; have k := (R.ipK d h).2
  --> i : 0 < p.i H;  this✝ : 0 < p.y H;  this : 0 ≤ v.D p H;  k : ms δ * (-2 * p.m H * p.χ H) ≤ ip δ p.K H
  rw [e, show p.θ = (1 - 1 / p.i H) / p.y H by grind only [R.i1 H]]; unfold Pa.χ Env.D at *; have := neg_nonneg.2 (R.y'0 h)
  --> D : ∀ H ≥ 0, 0 ≤ v.U 1 H - v.γ * p.m H
  --> a : … = v.E p.e fun H => … + (2 * ms δ * (p.y H * p.i H) * p.y H ^ 2 + …)
  --> e : ip δ p.K' H = (p.i H ^ 2 * ms fun t => δ t * ms fun x => p.N x t H) - ms δ * (2 * (p.y H * p.i H) ^ 2)
  --> this✝ : 0 ≤ v.U 1 H - v.γ * p.m H;  k : ms δ * (-2 * p.m H * (p.y H * p.i H)) ≤ ip δ p.K H
  --> this : 0 ≤ -ms fun x => p.K x H  ⊢ (long)
  norm_num only [pow_one]; lc ((v.U 1 H - v.γ * p.m H) * p.y H + 2 * -ms (p.K · H)) / p.i H * k
def M4 (P : Pat) (A s Λ) := (P.v s).MC (P.pa s Λ) A (fun H => P.α 3 s * (P.Φ 0 s 1 H - (P.pa s Λ).m H)) ∧ ∀ H, (P.pa s Λ).y H ≤ 2.34
namespace Ok1
variable (O : P.Ok1)
include O
lemma m1 (b : P.Ad s Λ') (a : 0 ≤ Λ) (l : Λ ≤ Λ') : P.Ad s Λ ∧ P.TT s Λ ≤ P.TT s Λ' := by
  refine (and_iff_left_of_imp fun a t => ?_).2 ⟨b.1, a, (ms_mono l).trans b.2.2⟩; have g := O.seg a b
  --> a : P.Ad s Λ;  t : T
  --> g : P.Seg (fun x => s + x * (s - s)) (fun x t => Λ t + x * (Λ' t - Λ t)) (s - s) (Λ' - Λ)
  --> ⊢ P.TT s Λ t ≤ P.TT s Λ' t
  simpa [ms_eq, hε, TT] using mvw (c := 0) fun x m => ⟨_, (g.dT m fun r => if r = t then 1 else 0).fun_neg, neg_nonpos.2 (add_nonneg (ms_nn fun _ => mul_nonneg pos (ms_nn fun r =>
    have a := g.a x m; mul_nonneg (sub_nonneg.2 (l r)) (M0 (O.o a.1) (O.rg a) (sub_nonneg.2 a.2.2) ..))) (by simp))⟩
lemma m2 (b : P.Ad s Λ') (a : 0 ≤ Λ) (l : Λ ≤ Λ') (h : ∀ L, P.Ad s L → Λ ≤ L → L ≤ Λ' → (P.v s).MC (P.pa s L) A fun _ => 0) : P.X s Λ' ≤ P.X s Λ ∧ P.S s Λ - P.S s Λ' ≤ A * (P.X s Λ - P.X s Λ') := by
  have g := O.seg (O.m1 b a l).1 b; have d := sub_nonneg.2 l; have o := O.o b.1; simp only [sub_self, mul_zero, add_zero] at g
  --> d : 0 ≤ Λ' - Λ;  o : (P.v s).Ok
  --> g : P.Seg (fun x => s) (fun x t => Λ t + x * (Λ' t - Λ t)) 0 (Λ' - Λ)
  have h x (m : x ∈ I1) := h _ (g.a x m) (fun t => nl[l t]) fun t => nl[l t]
  --> h : ∀ x ∈ Set.Icc 0 1, (P.v s).MC (P.pa s fun t => Λ t + x * (Λ' t - Λ t)) A fun x => 0
  have k x m := have R := O.rg (g.a x m); o.Lle R (R.dipC _) (fun H h => (R.ipK d h).1) (fun H _ => hasDerivAt_const H 0) (h x m)
  simp only [Env.cov, zero_mul, Env.const] at k
  have a := mvw (c := 0) fun x m => ⟨_, g.dX m, by lc (k x m).2 / 2⟩
  --> a : ((P.X s fun t => Λ t + 1 * (Λ' t - Λ t)) - P.X s fun t => Λ t + 0 * (Λ' t - Λ t)) ≤ 0
  have b := mvw (c := 0) fun x m => ⟨_, ((g.dX m).const_mul A).fun_sub (g.dS m), by
    --> x : ℝ;  m : x ∈ Set.Icc 0 1  ⊢ (long)
    have R := O.rg (g.a x m); obtain ⟨-, _, -, -, h⟩ := h x m; have := o.γ; rw [Env.add, Env.divc, Env.cmul]
    --> R : (P.pa s fun t => Λ t + x * (Λ' t - Λ t)).Rg;  w✝ : ℕ → ℝ → ℝ;  this : 0 ≤ (P.v s).γ  ⊢ (long)
    lc ((k x m).1 + M3 o R d (h · · |>.1) + (P.v s).γ * o.cheb R.lp (fun H h => ⟨_, R.dipC _ H, (R.ipK d h).1⟩) fun H h => ⟨_, (R.dχ H).fun_mul (R.dy H), dχy R H h⟩) / 2⟩
  --> b : ((A * P.X s fun t => Λ t + 1 * (Λ' t - Λ t)) - P.S s fun t => Λ t + 1 * (Λ' t - Λ t)) - ((A * P.X s fun t => Λ t + 0 * (Λ' t - Λ t)) - P.S s fun t => Λ t + 0 * (Λ' t - Λ t)) ≤ 0
  simp at a b; /-> a : (P.X s fun t => Λ' t) ≤ P.X s fun t => Λ t;  b : (A * P.X s fun t => Λ' t) ≤ ((A * P.X s fun t => Λ t) - P.S s fun t => Λ t) + P.S s fun t => Λ' t -/ exact ⟨a, lin⟩
lemma covR (K : ∀ s ∈ P.I, P.Res s) (m : s ∈ P.I) (R : p.Rg) (b : ∀ H ≥ 0, |F H| ≤ 30) (t : T1 F := by tm []) : |(P.v s).cov p.e (P.R s) F| ≤ P.ε := by
  obtain ⟨ρ, e, -, h⟩ := (K s m).sm; have o := O.o m; have := (O.tR K m).1; have c := o.ab R.lp b; rw [Env.const] at c
  --> ρ : ℝ;  e : 60 * ρ ≤ P.ε
  --> h : ∀ {f f' : ℝ → ℝ}, Lp f f' → (P.v s).Sm f ρ (P.R s) ∧ (P.v s).Sm f ρ (P.r s);  o : (P.v s).Ok
  --> this : T1 (P.R s);  c : |(P.v s).E p.e F| ≤ 30
  exact acg (o.ab R.lp (φ := fun H => |P.R s H| * (1 + H) * 60) fun H h => (amul (le_refl |P.R s H|) (asub (b H h) c)).trans (by grw [← h.le]; linarith)) (by simp [Env.cov, mul_sub]) (by grw [Env.mulc, show Env.E .. ≤ ρ from (h R.lp).1]; /-> ⊢ ρ * 60 ≤ P.ε -/ linarith)
lemma l4 (K : ∀ s ∈ P.I, P.Res s) (a : P.Ad s Λ) (h : P.M4 A s Λ) (e : ∀ H, HD F (F' H) H) (n : ∀ H ≥ 0, F' H ≤ 0) (b : ∀ H ≥ 0, |F H| ≤ 30) (t : T1 F := by tm []) (t : T1 F' := by tm []) : P.L4 s (P.pa s Λ) F F' ≤ P.ε := by
  have R := O.rg a; have j := O.Φ.j a.1 0
  --> R : (P.pa s Λ).Rg;  j : Jt (P.Φ 0 s)
  have := ((O.o a.1).Lle R e n (fun H _ => (j.d.fun_sub (R.de H)).const_mul _) h.1).2
  --> this : (P.v s).L (P.pa s Λ) F F' + 2 * (P.v s).cov (P.pa s Λ).e (fun y => P.α 3 s * (P.Φ 0 s 0 y - (P.pa s Λ).e y)) F ≤ 0
  unfold L4 ρ; /-> ⊢ (P.v s).L (P.pa s Λ) F F' / 2 + ((P.v s).cov (P.pa s Λ).e (P.R s) F + (P.v s).cov (P.pa s Λ).e (fun H => P.α 3 s * (P.Φ 0 s 0 H - (P.pa s Λ).e H)) F) ≤ P.ε -/ lc this / 2 + le_of_abs_le (O.covR K a.1 R b)
lemma m4 (K : ∀ s ∈ P.I, P.Res s) (a : P.Ad s Λ) (b : P.Ad s' Λ) (l : s ≤ s') (h : ∀ z ∈ Set.Icc s s', P.Ad z Λ → P.M4 A z Λ) :
    ov (P.TT s' Λ) (P.TT s Λ) ≤ (s' - s) * P.ε ∧ (P.α 1 s - ms Λ ≤ 0.284 → P.S s' Λ - P.S s Λ ≤ (s' - s) * P.ε) := by
  have g := O.seg a b; have d := sub_nonneg.2 l; simp only [sub_self, mul_zero, add_zero] at g
  --> d : 0 ≤ s' - s;  g : P.Seg (fun x => s + x * (s' - s)) (fun x t => Λ t) (s' - s) 0
  have h x (m : x ∈ I1) := h _ nlin (g.a x m)
  --> h : ∀ x ∈ Set.Icc 0 1, P.M4 A (s + x * (s' - s)) Λ
  let κ t : ℝ := if P.TT s Λ t ≤ P.TT s' Λ t then 1 else 0; have κ0 : 0 ≤ κ := fun _ => ite_nonneg pos pos; have κ1 : κ ≤ 1 := fun _ => ite_le_one le_rfl pos
  refine ⟨le_of_eq_of_le ?_ (mvw fun x m => ⟨_, g.dT m κ, ?_⟩), fun θ => le_of_eq_of_le (by simp) (mvw fun x m => ⟨_, g.dS m, ?_⟩)⟩
  --> ⊢ ov (P.TT s' Λ) (P.TT s Λ) = (P.v (s + 1 * (s' - s))).E (P.pa (s + 1 * (s' - s)) fun t => Λ t).e (ip κ (P.pa (s + 1 * (s' - s)) fun t => Λ t).C) - (P.v (s + 0 * (s' - s))).E (P.pa (s + 0 * (s' - s)) fun t => Λ t).e (ip κ (P.pa (s + 0 * (s' - s)) fun t => Λ t).C)
  · simp [← TT.eq_1]; rw [← ms_sub, ov]; congr! 2; unfold κ; clear * -; /-> x✝ : T  ⊢ max (P.TT s' Λ x✝ - P.TT s Λ x✝) 0 = (if P.TT s Λ x✝ ≤ P.TT s' Λ x✝ then 1 else 0) * P.TT s' (fun t => Λ t) x✝ - (if P.TT s Λ x✝ ≤ P.TT s' Λ x✝ then 1 else 0) * P.TT s (fun t => Λ t) x✝ -/ grind
  --> x : ℝ;  m : x ∈ Set.Icc 0 1
  --> ⊢ (ms fun t => κ t * ms fun r => 0 r * (P.v (s + x * (s' - s))).M (P.pa (s + x * (s' - s)) fun t => Λ t) t r) + (s' - s) * P.L4 (s + x * (s' - s)) (P.pa (s + x * (s' - s)) fun t => Λ t) (ip κ (P.pa (s + x * (s' - s)) fun t => Λ t).C) (ip κ (P.pa (s + x * (s' - s)) fun t => Λ t).K) ≤ (s' - s) * P.ε
  all_goals have c := g.a x m; have R := O.rg c; have h := h x m; have o := O.o c.1
  --> c : P.Ad (s + x * (s' - s)) fun t => Λ t;  R : (P.pa (s + x * (s' - s)) fun t => Λ t).Rg
  --> h : P.M4 A (s + x * (s' - s)) Λ;  o : (P.v (s + x * (s' - s))).Ok
  · simpa using mul_le_mul_of_nonneg_left (O.l4 K c h (R.dipC κ) (fun H h => (R.ipK κ0 h).1) fun H p => nl[R.ipC κ0 p le_rfl, R.ipC' κ1 p le_rfl, h.2 H]) d
  --> θ : P.α 1 s - ms Λ ≤ 0.284;  c : P.Ad (s + x * (s' - s)) fun t => Λ t
  --> R : (P.pa (s + x * (s' - s)) fun t => Λ t).Rg;  h : P.M4 A (s + x * (s' - s)) Λ
  --> o : (P.v (s + x * (s' - s))).Ok  ⊢ (long)
  have k := (O.anti a.1 c.1 nlin).1; generalize s + x * _ = z at *
  --> z : ℝ;  c : P.Ad z fun t => Λ t;  R : (P.pa z fun t => Λ t).Rg;  h : P.M4 A z Λ;  o : (P.v z).Ok
  --> k : P.α 1 z ≤ P.α 1 s  ⊢ (long)
  grw [O.l4 K c h (fun H => (R.dχ H).fun_mul (R.dy H)) (dχy R) fun H _ => acg (amul (amul (a := 3) (b := 3) nl[h.2 H] nl[R.i0 H, R.i1 H, h.2 H, show (P.pa z Λ).θ ≤ 0.284 from (sub_le_sub_right k _).trans θ]) (b := 3) nl[h.2 H]) rfl]
  simpa [Env.cov, ip] using mul_nonpos_of_nonpos_of_nonneg (mul_nonpos_of_nonneg_of_nonpos d (neg_nonneg.1 o.γ)) (o.ge R.lp fun H _ => mul_nonneg (sq_nonneg ((P.pa z Λ).χ H)) ((P.pa z Λ).y0 H).le)
end Ok1
end Pat
end Q
end
end

section -- Q.Ito
noncomputable section
open Finset Real Filter Topology
set_option autoImplicit false
set_option maxHeartbeats 400000
namespace Q open Pr
variable {Ω : Type} [Fintype Ω] [Nonempty Ω] {f : ℕ → ℝ → ℝ} {g g' : ℝ → ℝ} {a b C x y s δ e W G : ℝ} {d : ℕ} {H : Ω → ℝ} {v : Env}
def xt (f : ℕ → ℝ → ℝ) (d x) := if 0 ≤ x then f d x else (-1) ^ d * f d (-x)
lemma xt_eq : xt f d x = sg (0 ≤ x) ^ d * f d |x| := by unfold xt; split_ifs with h; simp [h, abs_of_nonneg]; /-> h : ¬0 ≤ x  ⊢ (-1) ^ d * f d (-x) = sg (decide (0 ≤ x)) ^ d * f d |x| -/ simp [h, abs_of_neg (not_le.1 h)]
@[simp] lemma xt_abs : |xt f d x| = |f d (|x|)| := by simp [xt_eq]
lemma Jt.tay (h : Jt f) (g) (D : ∀ y, HD g (g' y) y) (k : ∀ y, |y - x| ≤ b → |xt f (d + 1) y - g' y| ≤ C) (e : xt f d x = g x := by simp) (y) (l : |y - x| ≤ b) : |xt f d y - g y| ≤ C * b + |(1 - (-1) ^ d) * f d 0| := by
  have m {f f' : ℝ → ℝ} {u v} (l : u ≤ v) (h : ∀ y ∈ Set.Icc u v, HD f (f' y) y) (k : ∀ y, u ≤ y ∧ y < v → |f' y| ≤ C) : |f v - f u| ≤ C * (v - u) := norm_image_sub_le_of_norm_deriv_le_segment' (h · · |>.hasDerivWithinAt) k v ⟨l, le_rfl⟩
  have p u v (l : u ≤ v) (a : 0 ≤ u ∧ x - b ≤ u ∧ v ≤ x + b) := m l (fun y i => (h.d (d := d) nlin).fun_sub (D y)) fun y i => by simpa [xt, a.1.trans i.1] using k y nlin
  --> p : ∀ (u v : ℝ), u ≤ v → 0 ≤ u ∧ x - b ≤ u ∧ v ≤ x + b → |f d v - g v - (f d u - g u)| ≤ C * (v - u)
  have n u v (l : u ≤ v) (a : v ≤ 0 ∧ x - b ≤ u ∧ v ≤ x + b) := m l (fun y i => (((h.d (d := d) nlin).comp_const_sub 0 y).const_mul ((-1) ^ d)).fun_sub (D y)) fun y i => by simpa [xt, (i.2.trans_le a.1).not_ge, pow_succ] using k y nlin
  --> n : ∀ (u v : ℝ), u ≤ v → v ≤ 0 ∧ x - b ≤ u ∧ v ≤ x + b → |(-1) ^ d * f d (0 - v) - g v - ((-1) ^ d * f d (0 - u) - g u)| ≤ C * (v - u)
  have q u v (l : u ≤ v) (a : x - b ≤ u ∧ v ≤ x + b) : |xt f d v - g v - (xt f d u - g u)| ≤ C * (v - u) + |(1 - (-1) ^ d) * f d 0| := by
    simp only [zero_sub] at n; unfold xt; split_ifs; /-> n : ∀ (u v : ℝ), u ≤ v → v ≤ 0 ∧ x - b ≤ u ∧ v ≤ x + b → |(-1) ^ d * f d (-v) - g v - ((-1) ^ d * f d (-u) - g u)| ≤ C * (v - u);  h✝¹ : 0 ≤ v;  h✝ : 0 ≤ u  ⊢ |f d v - g v - (f d u - g u)| ≤ C * (v - u) + |(1 - (-1) ^ d) * f d 0| -/ exacts [(p u v l nlin).trans nlin, acg (aadd (aadd (p 0 v lin nlin) (n u 0 lin nlin)) (le_refl |(1 - (-1) ^ d) * f d 0|)), lin, (n u v l nlin).trans nlin]
  have := ann (k y l); grw [← l]; rw [abs_le] at l; cases' le_total x y with i i
  --> l : -b ≤ y - x ∧ y - x ≤ b;  this : 0 ≤ C;  i : x ≤ y
  --> ⊢ |xt f d y - g y| ≤ C * |y - x| + |(1 - (-1) ^ d) * f d 0|
  grw [← le_abs_self (y - x), ← q x y i nlin]; simp [e]; grw [← neg_le_abs (y - x), neg_sub, ← q y x i nlin]; /-> l : -b ≤ y - x ∧ y - x ≤ b;  this : 0 ≤ C;  i : y ≤ x  ⊢ |xt f d y - g y| ≤ |xt f d x - g x - (xt f d y - g y)| -/ simp [e, abs_sub_comm]
lemma Jt.t1 (h : Jt f) (k : ∀ y, |y - x| ≤ b → |f (d + 2) (|y|)| ≤ C) : ∀ y, |y - x| ≤ b → |xt f d y - (xt f d x + xt f (d + 1) x * (y - x))| ≤ (C * b + |(1 - (-1) ^ (d + 1)) * f (d + 1) 0|) * b + |(1 - (-1) ^ d) * f d 0| :=
  h.tay _ (fun _ => .cg (by hd [])) (h.tay (fun _ => xt f (d + 1) x) (hasDerivAt_const · _) (by simpa))
lemma tay1 (f : ℕ → ℝ → ℝ) (l : s ∈ Set.Icc a b) (m : s + x ∈ Set.Icc a b) (h : ∀ t ∈ Set.Icc a b, (∀ i, HD (f i) (f (i + 1) t) t) ∧ |f (d + 2) t| ≤ C) : |f d (s + x) - f d s - f (d + 1) s * x| ≤ C * x ^ 2 :=
  have i := Set.uIcc_subset_Icc l m; have := ann (h s l).2
  acg (mvt (C := C * |s + x - s|) (fun t k => ((h t (i k)).1 d).fun_sub (hasDerivAt_const_mul (f (d + 1) s))) fun t k => by
    --> ⊢ |f (d + 1) t - f (d + 1) s| ≤ C * |s + x - s|
    have j := Set.uIcc_subset_Icc l (i k); grw [mvt (fun t k => (h t (j k)).1 _) fun t k => (h t (j k)).2, Set.abs_sub_left_of_mem_uIcc k]) (by ring) (by simp [mul_assoc, sq])
def Nr (W : ℝ) (H : Ω → ℝ) (ν : (ℝ → ℝ) → ℝ) := ∀ L > 0, ∀ f p, Ty L (1e15 * L) f p → f.Even → av (fun a => f (H a)) ≤ ν f + L * W
lemma Lip.t (h : Lip a g) (p : 0 < a) : T1 g := .of (a + |g 0|) 1 ⟨h.cont.measurable, fun x k => by have := h x 0; rw [sub_zero, abs_of_nonneg k] at this; /-> this : |g x - g 0| ≤ a * x  ⊢ |g x| ≤ (a + |g 0|) * (2 + x) ^ 1 -/ nl⟩
lemma Ty.lip (h : Ty a C g g') : Lip a g := fun x y => mvt (fun z _ => h.d z) fun z _ => (h z).1
lemma Ty.cm (h : Ty a C g g') (k : |x| ≤ b) : Ty (b * a) (b * C) (x * g ·) (x * g' ·) := fun y => ⟨amul k (h y).1, fun v => acg (amul k ((h y).2 v))⟩
lemma Nr.near (h : Nr W H (v.E g)) (o : v.Ok) (K : Lp g g') : Near (W + 2e-15) ((unif _).map H) (v.E g) := by
  intro L p f l e
  --> L : ℝ;  p : L > 0;  f : ℝ → ℝ;  l : Lip L f;  e : Function.Even f
  --> ⊢ |↑((unif Ω).map H) f - v.E g f| ≤ L * (W + 2e-15)
  have k f (l : Lip L f) (e : f.Even) : av (fun a => f (H a)) - v.E g f ≤ L * (W + 2e-15) := by
    obtain ⟨u, _, t, e, b⟩ := l.smooth e (η := 1e-15) pos; have := le_of_abs_le (asub (o.ab K (fun x _ => b x) ((t.lip.t p).sub (l.t p))) ((unif _).bd fun a => b (H a)))
    --> u : ℝ → ℝ;  t : Ty L (L / 1e-15) u w✝;  e : Function.Even u;  b : ∀ (x : ℝ), |u x - f x| ≤ L * 1e-15
    --> this : ((v.E g fun x => u x - f x) - ↑(unif Ω) fun a => u (H a) - f (H a)) ≤ (v.E g fun x => L * 1e-15) + L * 1e-15
    simp at this; /-> this : v.E g u ≤ L * 1e-15 + L * 1e-15 + ((↑(unif Ω) fun x => u (H x)) - ↑(unif Ω) fun x => f (H x)) + v.E g f -/ linarith [h L p u _ (t.mono le_rfl (by fld)) e]
  have a := k (-f ·) (fun x y => acg (aneg (l x y))) (fun x => by simp [e x]); simp at a ⊢; /-> a : v.E g f ≤ (↑(unif Ω) fun x => f (H x)) + L * (W + 2e-15)  ⊢ |(↑(unif Ω) fun a => f (H a)) - v.E g f| ≤ L * (W + 2e-15) -/ nl [k f l e]
def Fn (a c H Φ m : ℝ) := c * H + a * c ^ 2 / 2 - Φ - 1.6 * (c - m) ^ 2
lemma gain (μ : Pr Ω) (u χ : Ω → ℝ) (h : |μ χ - a| ≤ 11e-6) (k : |μ (χ · ^ 2) - 1| ≤ 11e-6) (a1 : a ∈ I1) (x) : ∃ y, |y| ≤ 1 ∧ (1 + y) ^ 2 ≤ μ (u · ^ 2) ∧
    a * (μ (u · ^ 2) - 1) / 2 - (a * y - y ^ 2 / 2) ≤ x * (μ u - a) + x ^ 2 / 2 + 1.6 * μ (fun i => (u i - χ i) ^ 2) + 3e-9 := by
  have c := le_sqrt_of_sq_le (μ.cs u χ); rw [sqrt_mul (μ.sq0 _)] at c; have U := sq_sqrt (μ.sq0 u); have X := sq_sqrt (μ.sq0 χ)
  --> c : (↑μ fun x => u x * χ x) ≤ √(↑μ fun x => u x ^ 2) * √(↑μ fun x => χ x ^ 2)
  --> U : √(↑μ fun x => u x ^ 2) ^ 2 = ↑μ fun x => u x ^ 2
  --> X : √(↑μ fun x => χ x ^ 2) ^ 2 = ↑μ fun x => χ x ^ 2
  have d : (√(μ (u · ^ 2)) - √(μ (χ · ^ 2))) ^ 2 ≤ μ fun i => (u i - χ i) ^ 2 := by simp only [sub_sq, mul_assoc, Pr.add, Pr.sub, Pr.cmul]; /-> ⊢ √(↑μ fun x => u x ^ 2) ^ 2 - 2 * (√(↑μ fun x => u x ^ 2) * √(↑μ fun x => χ x ^ 2)) + √(↑μ fun x => χ x ^ 2) ^ 2 ≤ ((↑μ fun x => u x ^ 2) - 2 * ↑μ fun x => u x * χ x) + ↑μ fun x => χ x ^ 2 -/ linarith
  have q {x y D : ℝ} (a : x ^ 2 ≤ D) (b : |y| ≤ 11e-6) : 1.5 * (x + y) ^ 2 ≤ 1.6 * D + 3e-9 := by linarith [asq b, sq_nonneg (x - 15 * y)]
  have b := q (μ.sq_le fun i => u i - χ i) h; have d := q d (y := √(μ (χ · ^ 2)) - 1) (by clear * - k X; nl); rw [Pr.sub] at b; rw [← U]
  --> b : 1.5 * (↑μ u - ↑μ χ + (↑μ χ - a)) ^ 2 ≤ (1.6 * ↑μ fun x => (u x - χ x) ^ 2) + 3e-9
  --> d : 1.5 * (√(↑μ fun x => u x ^ 2) - √(↑μ fun x => χ x ^ 2) + (√(↑μ fun x => χ x ^ 2) - 1)) ^ 2 ≤ (1.6 * ↑μ fun i => (u i - χ i) ^ 2) + 3e-9
  --> ⊢ ∃ y, |y| ≤ 1 ∧ (1 + y) ^ 2 ≤ √(↑μ fun x => u x ^ 2) ^ 2 ∧ a * (√(↑μ fun x => u x ^ 2) ^ 2 - 1) / 2 - (a * y - y ^ 2 / 2) ≤ …
  have p := sqrt_nonneg (μ (u · ^ 2)); generalize √(μ (u · ^ 2)) = V at p d ⊢
  --> V : ℝ;  p : 0 ≤ V;  d : 1.5 * (V - √(↑μ fun x => χ x ^ 2) + (√(↑μ fun x => χ x ^ 2) - 1)) ^ 2 ≤ …
  --> ⊢ ∃ y, |y| ≤ 1 ∧ (1 + y) ^ 2 ≤ V ^ 2 ∧ a * (V ^ 2 - 1) / 2 - (a * y - y ^ 2 / 2) ≤ …
  have ⟨y, e, f, g⟩ : ∃ y, |y| ≤ 1 ∧ (1 + y) ^ 2 ≤ V ^ 2 ∧ a * (V ^ 2 - 1) / 2 - (a * y - y ^ 2 / 2) ≤ (V - 1) ^ 2 := by clear * - p a1; cases le_total V 2; exact ⟨V - 1, nl[sq_nonneg (V - 1)]⟩; /-> h✝ : 2 ≤ V -/ exact ⟨1, nl[sq_nonneg (V - 2)]⟩
  exact ⟨y, e, f, by linarith [sq_nonneg (x + μ u - a)]⟩
namespace Pat
variable (P : Pat)
abbrev Es (s) := (P.v s).E (P.Φ 0 s 0)
lemma Es_eq : Env.E ⟨fun d H => P.U 0 s d H + P.α 2 s * P.Φ 0 s d H, 0, 0, 0⟩ g = P.Es s := by ext; /-> ⊢ { U := fun d H => P.U 0 s d H + P.α 2 s * P.Φ 0 s d H, γ := 0, a := 0, α := 0 }.E g x✝ = P.Es s x✝ -/ simp [Env.E, Env.Z, sub_eq_add_neg]
def r' (s H : ℝ) := P.Φ 1 s 1 H + P.Φ 0 s 3 H / 2 - P.α 2 s * P.Φ 0 s 1 H * P.Φ 0 s 2 H
abbrev dr (s x : ℝ) := -P.α 2 s * xt (P.Φ 0 s) 1 x
abbrev nx (s δ x z) := x + (sg z * δ + δ ^ 2 * P.dr s x)
structure Itp (e : ℝ) : Prop extends P.Ok where
  R : ∀ s ∈ P.I, P.Res s
  c : 0 ≤ P.s₀ ∧ P.s₀ < P.s₁ ∧ P.s₁ ≤ 0.35 ∧ P.ε ≤ e ∧ e ≤ 1e-8
  b : ∀ s ∈ P.I, ∀ H ≥ 0, (∀ i < 3, ∀ d < 5, |P.Φ i s d H| ≤ 1e30 * (1 + 0 ^ d * H)) ∧ |P.Φ 0 s 1 H| ≤ 1.1 ∧ |P.Φ 0 s 2 H| ≤ 1.8 ∧ |P.Φ 0 s 3 H| ≤ 3 ∧ |P.r s H| ≤ 2e-10 + max (H - 5) 0 / 20 ∧ |P.r' s H| ≤ 2e-10 + max (H - 5) 0 / 20
  s : ∀ s ∈ P.I, P.Φ 1 s 1 0 = 0 ∧ |P.α 3 s| ≤ 1e30 ∧ P.Es s (fun H => max (H - 5) 0) ≤ 1e-9 ∧ |P.Es s (P.Φ 0 s 2) - P.α 1 s| ≤ 1e-5 ∧ |P.Es s (P.Φ 0 s 2 · ^ 2) - 1| ≤ 1e-5
namespace Itp
variable {P} (h : P.Itp e)
include h
lemma gb (m : s ∈ P.I) : |P.α 2 s| ≤ 1.1 ∧ P.α 2 s ≤ 0 ∧ P.α 1 s ∈ I1 := nl[(h.R s m).γ, show 0 ≤ -P.α 2 s from (h.o m).γ]
lemma bx (m : s ∈ P.I) (x) : |xt (P.Φ 0 s) 1 x| ≤ 1.1 ∧ |xt (P.Φ 0 s) 2 x| ≤ 1.8 ∧ |P.Φ 0 s 3 (|x|)| ≤ 3 := by simp [h.b s m |x| pos]
lemma ty (m : s ∈ P.I) : Ty 1.8 3 (xt (P.Φ 0 s) 1) (xt (P.Φ 0 s) 2) := fun x => ⟨(h.bx m x).2.1, fun v =>
  acg ((h.Φ.j m 0).t1 (x := x) (b := |v|) (fun y _ => (h.bx m y).2.2) (x + v) (by simp)) (by ring) (by simp [(h.R s m).z, mul_assoc, sq])⟩
lemma ito (m : s ∈ P.I) (n : s + δ ^ 2 ∈ P.I) (d0 : 0 < δ) (d1 : δ ≤ 1e-60) (l : d < 2) (x z) :
    |xt (P.Φ 0 (s + δ ^ 2)) d (P.nx s δ x z) - (xt (P.Φ 0 s) d x + sg z * δ * xt (P.Φ 0 s) (d + 1) x + δ ^ 2 * 0 ^ d * P.dr s x * xt (P.Φ 0 s) 1 x / 2)| ≤ δ ^ 2 * (11e-10 + max (|x| - 5) 0 / 19) := by
  have D := (abs_of_pos d0).le; have u := amul (apow D 2) (amul (aneg (h.gb m).1) (h.bx m x).1); have d2 : δ ^ 2 ≤ 1e-60 * δ := by lc δ * d1
  --> D : |δ| ≤ δ;  u : |δ ^ 2 * (-P.α 2 s * xt (P.Φ 0 s) 1 x)| ≤ δ ^ 2 * (1.1 * 1.1)
  have b : |P.nx s δ x z - x| ≤ 1.01 * δ := acg (aadd (amul (@sg_le z) D) u)
  have k i d (t) (m : t ∈ P.I) (y) (b : |y - x| ≤ 1.01 * δ) (l : i < 3 ∧ d < 5) : |P.Φ i t d (|y|)| ≤ 1e30 * (7 + max (|x| - 5) 0) := by
    grw [(h.b t m _ pos).1 i l.1 d l.2, zero_pow_le_one]; clear * - b d1; /-> ⊢ 1e30 * (1 + 1 * |y|) ≤ 1e30 * (7 + max (|x| - 5) 0) -/ grind
  have z0 := (h.R s m).z; have z1 := (h.s s m).1; have z3 := (h.b s m 0 le_rfl).2.2.2.2.2; simp [r', z0, z1, abs_div] at z3
  --> z0 : P.Φ 0 s 1 0 = 0;  z1 : P.Φ 1 s 1 0 = 0;  z3 : |P.Φ 0 s 3 0| / 2 ≤ 2e-10
  have A := (h.Φ.j m 0).tay (fun y => xt (P.Φ 0 s) d x + xt (P.Φ 0 s) (d + 1) x * (y - x) + xt (P.Φ 0 s) (d + 1 + 1) x * (y - x) ^ 2 / 2) (fun _ => .cg (by hd []) (by simp; ring)) ((h.Φ.j m 0).t1 (d := d + 1) (k 0 _ s m · · (by omega))) (by simp) _ b
  --> A : |xt (P.Φ 0 s) d (P.nx s δ x z) - (xt (P.Φ 0 s) d x + xt (P.Φ 0 s) (d + 1) x * (P.nx s δ x z - x) + xt (P.Φ 0 s) (d + 1 + 1) x * (P.nx s δ x z - x) ^ 2 / 2)| ≤ ((1e30 * (7 + max (|x| - 5) 0) * (1.01 * δ) + |(1 - (-1) ^ (d + 1 + 1)) * P.Φ 0 s (d + 1 + 1) 0|) * (1.01 * δ) + |(1 - (-1) ^ (d + 1)) * P.Φ 0 s (d + 1) 0|) * (1.01 * δ) + |(1 - (-1) ^ d) * P.Φ 0 s d 0|
  have B := (h.Φ.j m 1).tay (d := d) (fun _ => _) (hasDerivAt_const · _) (fun y b => (show _ = _ by rw [sub_zero, xt_abs]).trans_le (k 1 (d + 1) s m y b (by omega))) rfl _ b
  --> B : |xt (P.Φ 1 s) d (P.nx s δ x z) - xt (P.Φ 1 s) d x| ≤ 1e30 * (7 + max (|x| - 5) 0) * (1.01 * δ) + |(1 - (-1) ^ d) * P.Φ 1 s d 0|
  have C := tay1 (d := 0) (fun i t => xt (P.Φ i t) d (P.nx s δ x z)) m n fun t m => ⟨fun i => by simp only [xt_eq]; hd [h.Φ.d m pos], xt_abs.trans_le (k _ _ t m _ b (by omega))⟩
  --> C : |xt (P.Φ 0 (s + δ ^ 2)) d (P.nx s δ x z) - xt (P.Φ 0 s) d (P.nx s δ x z) - xt (P.Φ (0 + 1) s) d (P.nx s δ x z) * δ ^ 2| ≤ 1e30 * (7 + max (|x| - 5) 0) * (δ ^ 2) ^ 2
  have r : |xt (P.Φ 1 s) d x + P.dr s x * xt (P.Φ 0 s) (d + 1) x + xt (P.Φ 0 s) (d + 1 + 1) x / 2 - 0 ^ d * P.dr s x * xt (P.Φ 0 s) 1 x / 2| ≤ 2e-10 + max (|x| - 5) 0 / 20 := by
    have ⟨a, b⟩ := (h.b s m |x| pos).2.2.2.2; clear * - a b l; simp only [dr, xt_eq]; cases decide (0 ≤ x) <;> interval_cases d
    --> a : |P.r s |x|| ≤ 2e-10 + max (|x| - 5) 0 / 20;  b : |P.r' s |x|| ≤ 2e-10 + max (|x| - 5) 0 / 20
    --> l : 0 < 2
    --> ⊢ |sg false ^ 0 * P.Φ 1 s 0 |x| + -P.α 2 s * (sg false ^ 1 * P.Φ 0 s 1 |x|) * (sg false ^ (0 + 1) * P.Φ 0 s (0 + 1) |x|) + sg false ^ (0 + 1 + 1) * P.Φ 0 s (0 + 1 + 1) |x| / 2 - 0 ^ 0 * (-P.α 2 s * (sg false ^ 1 * P.Φ 0 s 1 |x|)) * (sg false ^ 1 * P.Φ 0 s 1 |x|) / 2| ≤ 2e-10 + max (|x| - 5) 0 / 20
    all_goals first | exact acg a (by simp [r]; ring1) le_rfl | exact acg b (by simp [r']; ring1) le_rfl | exact acg (aneg b) (by simp [r']; ring1) le_rfl
  refine acg (aadd (aadd A C) (aadd (amul (apow D 2) (aadd B r)) (adiv (c := 2) (amul (xt_abs.trans_le (k 0 (d + 1 + 1) s m x (by simp; positivity) (by omega))) (amul u (aadd b (amul (@sg_le z) D))))))) (by dsimp only [nx, dr]; lc δ ^ 2 * xt (P.Φ 0 s) (d + 1 + 1) x / 2 * sg_sq z) ?_
  have p := le_max_right (|x| - 5) 0; generalize max (|x| - 5) 0 = w at p ⊢; clear * - p z0 z1 z3 d0 d1 d2 l
  --> w : ℝ;  p : 0 ≤ w
  --> ⊢ ((1e30 * (7 + w) * (1.01 * δ) + |(1 - (-1) ^ (d + 1 + 1)) * P.Φ 0 s (d + 1 + 1) 0|) * (1.01 * δ) + |(1 - (-1) ^ (d + 1)) * P.Φ 0 s (d + 1) 0|) * (1.01 * δ) + |(1 - (-1) ^ d) * P.Φ 0 s d 0| + 1e30 * (7 + w) * (δ ^ 2) ^ 2 + (δ ^ 2 * (1e30 * (7 + w) * (1.01 * δ) + |(1 - (-1) ^ d) * P.Φ 1 s d 0| + (2e-10 + w / 20)) + 1e30 * (7 + w) * (δ ^ 2 * (1.1 * 1.1) * (1.01 * δ + 1 * δ)) / |2|) ≤ δ ^ 2 * (11e-10 + w / 19)
  interval_cases d <;> norm_num [z0, z1] <;> lc δ ^ 2 * (1e31 * (7 + w) * (d1 + d2) + 2.05 * z3)
lemma flow (m : s ∈ P.I) : Flow (fun s => ⟨fun d H => P.U 0 s d H + P.α 2 s * P.Φ 0 s d H, 0, 0, 0⟩) (e * ·) (P.dr s) P.s₀ P.s₁ s := by
  have o := h.o m; have R := h.R s m; have L := h.lp h.R m; have j := h.U.j m 0; have k := h.Φ.j m 0; have ⟨c, b, p⟩ := o
  --> o : (P.v s).Ok;  R : P.Res s;  L : Lp (P.Φ 0 s 0) (P.Φ 0 s 1);  j : Jt (P.U 0 s);  k : Jt (P.Φ 0 s)
  --> c b : ℝ;  p : (P.v s).Ok' c b
  refine ⟨⟨c, b + 3 * c, fun d => ⟨by dsimp; tm [], fun H p => by dsimp; hd [j.d, k.d]⟩, by simpa [R.z] using o.z, le_rfl, p.s0, fun H k => ?_⟩, by simp, fun _ => ?_, fun K l => ?_, fun K l => ?_⟩ <;> simp only [Env.Ψ, if_pos, Es_eq]
  --> H : ℝ;  k : H ≥ 0  ⊢ (H - (b + 3 * c)) / c ≤ P.U 0 s 1 H + P.α 2 s * P.Φ 0 s 1 H - 2 * 0
  · have := p.g H k; have c := p.s0; dsimp at this; /-> p : (P.v s).Ok' c✝ b;  this : (H - b) / c✝ ≤ P.U 0 s 1 H - 2 * -P.α 2 s;  c : 0 < c✝  ⊢ (H - (b + 3 * c✝)) / c✝ ≤ P.U 0 s 1 H + P.α 2 s * P.Φ 0 s 1 H - 2 * 0 -/ lc this + 2 * (h.gb m).2.1 + neg_le_of_abs_le (amul (h.gb m).1 (R.b H k).1)
  --> f✝ f'✝ : ℝ → ℝ;  x✝ : Lp f✝ f'✝  ⊢ (P.Es s fun H => |P.U 0 s 1 H + P.α 2 s * P.Φ 0 s 1 H|) ≤ 1e52
  · grw [Es, o.mono L fun H k => aadd (R.b H k).2 (amul (h.gb m).1 (R.b H k).1)]; simp; /-> ⊢ 1e50 * (1 + (P.v s).E (P.Φ 0 s 0) fun x => x) + 1.1 * 2 ≤ 1e52 -/ linarith [R.m L]
  --> f✝ f'✝ : ℝ → ℝ;  K : Lp f✝ f'✝;  l : P.s₀ < s
  --> ⊢ ContinuousWithinAt (fun s => P.Es s f✝ + e * s) (Set.Iio s) s
  all_goals have ⟨d, D, b⟩ := h.dE h.R m K; have D := D.fun_add (hasDerivAt_const_mul e).hasDerivWithinAt
  --> p : (P.v s).Ok' c b✝;  d : ℝ;  D✝ : HW (fun s => (P.v s).E (P.Φ 0 s 0) f✝) d P.I s
  --> b : |d - (P.v s).E (P.Φ 0 s 0) fun H => (P.U 0 s 1 H - P.α 2 s * P.Φ 0 s 1 H) / 2 * f'✝ H| ≤ P.ε
  --> D : HW (fun i => (P.v i).E (P.Φ 0 i 0) f✝ + e * i) (d + e) P.I s
  exact (D.mono_of_mem_nhdsWithin (Icc_mem_nhdsLT_of_mem ⟨l, m.2⟩)).continuousWithinAt
  --> p : (P.v s).Ok' c b✝;  l : s < P.s₁;  d : ℝ;  D✝ : HW (fun s => (P.v s).E (P.Φ 0 s 0) f✝) d P.I s
  --> b : |d - (P.v s).E (P.Φ 0 s 0) fun H => (P.U 0 s 1 H - P.α 2 s * P.Φ 0 s 1 H) / 2 * f'✝ H| ≤ P.ε
  --> D : HW (fun i => (P.v i).E (P.Φ 0 i 0) f✝ + e * i) (d + e) P.I s
  --> ⊢ (∀ (g : ℝ → ℝ), T1 g → ContinuousWithinAt (fun s => P.Es s g) (Set.Ioi s) s) ∧ ∃ d, HW (fun s => P.Es s f✝ + e * s) d (Set.Ioi s) s ∧ (P.Es s fun H => ((P.U 0 s 1 H + P.α 2 s * P.Φ 0 s 1 H) / 2 + P.dr s H) * f'✝ H) ≤ d
  have i := Icc_mem_nhdsGT_of_mem ⟨m.1, l⟩; have ⟨_, G, _⟩ := h.star h.R m; have := ((h.ty m).mono (A := 2) lin le_rfl).lp
  --> i : Set.Icc P.s₀ P.s₁ ∈ 𝓝[>] s;  w✝ : ℝ → ℝ → ℝ;  G : Gp P.s₀ P.s₁ P.v (fun x => P.Φ 0 x 0) w✝
  --> right✝ : ∀ {f f' : ℝ → ℝ}, Lp f f' → ((P.v s).E (P.Φ 0 s 0) fun H => w✝ s H * f H) = (P.v s).E (P.Φ 0 s 0) fun H => (P.U 0 s 1 H - P.α 2 s * P.Φ 0 s 1 H) / 2 * f' H + (P.R s H * f H - P.α 2 s * (P.r s H * f H) + s⁻¹ / 2 * f H)
  --> this : Lp (xt (P.Φ 0 s) 1) (xt (P.Φ 0 s) 2)
  refine ⟨fun g t => ((G.E' m t).mono_of_mem_nhdsWithin i).continuousWithinAt, _, D.mono_of_mem_nhdsWithin i, le_trans (o.mono L (fun H k => ?_)) (sub_le_iff_le_add'.1 ((abs_sub_le_iff.1 b).2.trans h.c.2.2.2.1))⟩
  --> H : ℝ;  k : H ≥ 0  ⊢ … ≤ (P.U 0 s 1 H - P.α 2 s * P.Φ 0 s 1 H) / 2 * f'✝ H
  simp [xt, k]; /-> ⊢ (… + -(P.α 2 s * P.Φ 0 s 1 H)) * f'✝ H ≤ … -/ linarith
lemma nr : ∃ D, ∀ {Ω} [Fintype Ω] [Nonempty Ω] {H : Ω → ℝ} {s δ W}, s ∈ P.I → s + δ ^ 2 ∈ P.I → 0 < δ → δ ≤ 1e-60 → Nr W H (P.Es s) → Nr (W + δ ^ 2 * (4 * W + (e + D * δ) / 1.99)) (fun a : Ω × Bool => P.nx s δ (H a.1) a.2) (P.Es (s + δ ^ 2)) := by
  obtain ⟨D, k⟩ := flow_step (fun _ => h.flow) 2e15 3e30; refine ⟨D, @fun Ω _ _ H s δ W m n d0 d1 N L p f q t E => ?_⟩; have d2 : δ ^ 2 ≤ δ := by lc δ * d1
  --> D : ℝ;  Ω : Type;  x✝¹ : Fintype Ω;  x✝ : Nonempty Ω;  H : Ω → ℝ;  s δ W : ℝ;  m : s ∈ P.I
  --> n : s + δ ^ 2 ∈ P.I;  d0 : 0 < δ;  d1 : δ ≤ 1e-60;  N : Nr W H (P.Es s);  L : ℝ;  p : L > 0
  --> f q : ℝ → ℝ;  t : Ty L (1e15 * L) f q;  E : Function.Even f
  --> ⊢ (↑(unif (Ω × Bool)) fun a => f ((fun a => P.nx s δ (H a.1) a.2) a)) ≤ P.Es (s + δ ^ 2) f + L * …
  have S {L f q} (t : Ty L (1e15 * L) f q) : ∃ q, Ty (L * (1 + 4 * δ ^ 2)) (1e15 * (L * (1 + 4 * δ ^ 2))) (St 0 δ (P.dr s) f) q := by
    have u := ((h.ty m).cm (aneg (h.gb m).1)).cm (abs_sq δ).le; have := ann (t 0).1
    --> u : Ty (δ ^ 2 * (1.1 * 1.8)) (δ ^ 2 * (1.1 * 3)) (fun x => δ ^ 2 * (-P.α 2 s * xt (P.Φ 0 s) 1 x)) fun x => δ ^ 2 * (-P.α 2 s * xt (P.Φ 0 s) 2 x)
    --> this : 0 ≤ L
    refine (Ty.ce' _ (fun z => t.comp (g := (P.nx s δ · z)) fun x => ⟨aadd abs_one.le (u x).1, fun v => acg ((u x).2 v) (by ring) le_rfl⟩) le_rfl).imp fun _ t => t.mono ?_ ?_ <;> nl [mul_le_mul_of_nonneg_left (d2.trans d1) (show 0 ≤ L * δ ^ 2 from pos)]
  have u : Ty 1.99 (1e15 * 1.99) _ _ := (t.cm (abs_of_pos (a := 1.99 / L) pos).le).mono (by fld) (by fld); have ⟨_, a⟩ := S t; have ⟨_, b⟩ := S u
  --> u : Ty 1.99 (1e15 * 1.99) (fun x => 1.99 / L * f x) fun x => 1.99 / L * q x
  --> a : Ty (L * (1 + 4 * δ ^ 2)) (1e15 * (L * (1 + 4 * δ ^ 2))) (St 0 δ (P.dr s) f) w✝¹
  --> b : Ty (1.99 * (1 + 4 * δ ^ 2)) (1e15 * (1.99 * (1 + 4 * δ ^ 2))) (St 0 δ (P.dr s) fun x => 1.99 / L * f x) w✝
  have a := N _ pos _ _ a (St_even E fun x => by rcases lt_trichotomy x 0 with l | rfl | l <;> simp [dr, xt, *, le_of_lt, not_le_of_gt, (h.R s m).z])
  --> a : (↑(unif Ω) fun a => St 0 δ (P.dr s) f (H a)) ≤ P.Es s (St 0 δ (P.dr s) f) + L * (1 + 4 * δ ^ 2) * W
  have b := k u.mono b.mono (fun x => by simp [E x]) m.1 n.2 d0.le lin le_rfl fun t a b => by
    --> t : ℝ;  a : s ≤ t;  b : t ≤ s + δ ^ 2
    --> ⊢ 0 ≤ { U := fun d H => P.U 0 t d H + P.α 2 t * P.Φ 0 t d H, γ := 0, a := 0, α := 0 }.γ ∧ T1 (P.dr t) ∧ ∀ (x : ℝ), |P.dr t x| ≤ 4 ∧ |P.dr t x - P.dr s x| ≤ 3e30 * δ
    have n : t ∈ P.I := ⟨m.1.trans a, b.trans n.2⟩; have := ((h.ty n).mono (A := 2) lin le_rfl).lp; have i := Set.uIcc_subset_Icc m n
    --> this : Lp (xt (P.Φ 0 t) 1) (xt (P.Φ 0 t) 2);  i : Set.uIcc s t ⊆ Set.Icc P.s₀ P.s₁
    refine ⟨le_rfl, .mul tme tme, fun x => ⟨acg (amul (aneg (h.gb n).1) (h.bx n x).1), acg (amul (@sg_le (0 ≤ x)) (mvt (fun t k => (h.α (d := 2)).fun_neg.fun_mul (h.Φ.d (i := 0) (d := 1) (i k) (abs_nonneg x))) fun t k =>
      have b := (h.b t (i k) |x| pos); aadd (amul (aneg (h.s t (i k)).2.1) b.2.1) (amul (aneg (h.gb (i k)).1) (b.1 1 (by simp) 1 (by simp))))) (by simp only [dr, xt_eq]; ring) (by simp [abs_of_nonneg, a]; /-> x : ℝ  ⊢ (1e30 * 1.1 + 1.1 * 1e30) * (t - s) ≤ 3e30 * δ -/ linarith)⟩⟩
  --> b : { U := fun d H => P.U 0 s d H + P.α 2 s * P.Φ 0 s d H, γ := 0, a := 0, α := 0 }.Ψ … + e * s ≤ ({ U := fun d H => P.U 0 (s + δ ^ 2) d H + P.α 2 (s + δ ^ 2) * P.Φ 0 (s + δ ^ 2) d H, γ := 0, a := 0, α := 0 }.Ψ fun x => 1.99 / L * f x) + e * (s + δ ^ 2) + D * δ ^ 3
  have c : St 0 δ (P.dr s) (1.99 / L * f ·) = (1.99 / L * St 0 δ (P.dr s) f ·) := by ext; simp [St]; /-> ⊢ (1.99 / L * f (x✝ + (δ + -(δ ^ 2 * (P.α 2 s * xt (P.Φ 0 s) 1 x✝)))) + 1.99 / L * f (x✝ + (-δ + -(δ ^ 2 * (P.α 2 s * xt (P.Φ 0 s) 1 x✝))))) / 2 = 1.99 / L * ((f (x✝ + (δ + -(δ ^ 2 * (P.α 2 s * xt (P.Φ 0 s) 1 x✝)))) + f (x✝ + (-δ + -(δ ^ 2 * (P.α 2 s * xt (P.Φ 0 s) 1 x✝))))) / 2) -/ ring
  simp only [Env.Ψ, if_pos, Es_eq, c, Env.cmul] at b; conv_lhs at a => simp only [St, ce_zero]
  --> a : (↑(unif Ω) fun a => ↑(unif Bool) fun z => f (H a + (sg z * δ + δ ^ 2 * P.dr s (H a)))) ≤ …
  --> b : 1.99 / L * P.Es s (St 0 δ (P.dr s) f) + e * s ≤ 1.99 / L * P.Es (s + δ ^ 2) f + e * (s + δ ^ 2) + D * δ ^ 3
  rw [av_pair]; /-> ⊢ (↑(unif Ω) fun a => ↑(unif Bool) fun z => f ((fun a => P.nx s δ (H a.1) a.2) (a, z))) ≤ … -/ lc a + L / 1.99 * b
end Itp
end Pat
end Q
end
end

section -- Q.Amp
noncomputable section
open Finset Real Filter Topology
set_option autoImplicit false
set_option maxHeartbeats 400000
namespace Q open Pr
variable {Ω : Type} [Fintype Ω] [Nonempty Ω] {f : ℕ → ℝ → ℝ} {g g' u u' : ℝ → ℝ} {L s δ e W G : ℝ} {H : Ω → ℝ} {v : Env} {P : Pat}
lemma lipa (h : ∀ x ≥ 0, HD u (u' x) x) (k : ∀ x ≥ 0, |u' x| ≤ L) : Lip L (u |·|) := fun x y => by
  --> ⊢ |(fun x => u |x|) x - (fun x => u |x|) y| ≤ L * |x - y|
  have i {z} (m : z ∈ Set.uIcc |y| |x|) : 0 ≤ z := le_trans pos m.1; have := ann (k 0 le_rfl); /-> this : 0 ≤ L -/ grw [mvt (fun z m => h z (i m)) fun z m => k z (i m), abs_abs_sub_abs_le]
lemma Near.use (h : Near W ((unif _).map H) (v.E g)) (o : v.Ok) (K : Lp g g') (l : Lip L (u |·|)) (p : 0 < L := by positivity) (t : T1 u := by tm []) : |av (u |H ·|) - v.E g u| ≤ L * W :=
  acg (aadd (h L p _ l (by simp [Function.Even])) (o.ab K (g := fun x => u |x| - u x) (φ := fun _ => 0) (by simp +contextual [abs_of_nonneg]) ((l.t p).sub t))) (by simp) (by simp)
variable [Ch]
def Iv (v : Env) (f : ℕ → ℝ → ℝ) (s e δ G : ℝ) := ∃ (Ω : Type) (_ : Fintype Ω) (_ : Nonempty Ω) (H : Ω → ℝ) (k : ℕ), Nr (e * (1e-3 + 0.53 * s + 1.1 * s ^ 2 + 2.7 * s ^ 3)) H (v.E (f 0)) ∧ ∀ c : Ω → ℝ, (∀ a, |c a| ≤ 1) →
  ∃ c₀ x, Rch k c₀ c (av (fun a => Fn v.a (c a) (H a) (xt f 0 (H a)) (xt f 1 (H a))) - v.α / 2 - δ ^ 2 * (v.a * x - x ^ 2 / 2) + G - 14e-9 * s) ∧ |x| ≤ 1 ∧ (δ * (1 + x)) ^ 2 ≤ av fun a => (c a - c₀ a) ^ 2
lemma Iv.base (h : ∀ᶠ n in atTop, F0 n ≤ G) (o : v.Ok) (K : Lp (f 0) (f 1)) (z : f 1 0 = 0) (a : v.a ≤ 1) (m : v.E (f 0) (·) ≤ e / 1000) : Iv v f 0 e 0 (f 0 0 + v.α / 2 - G) :=
  ⟨Unit, inferInstance, inferInstance, 0, 0, fun L p g _ t _ => by
    --> ⊢ (↑(unif Unit) fun a => g (0 a)) ≤ v.E (f 0) g + L * (e * (1e-3 + 0.53 * 0 + 1.1 * 0 ^ 2 + 2.7 * 0 ^ 3))
    have := t.lip.t p; have := o.mono K (g := (g 0 - L * ·)) (φ := g) fun x k => by have := t.lip x 0; rw [sub_zero, abs_of_nonneg k] at this; /-> this✝ : T1 g;  x : ℝ;  k : x ≥ 0;  this : |g x - g 0| ≤ L * x  ⊢ g 0 - L * x ≤ g x -/ nl
    --> this✝ : T1 g;  this : (v.E (f 0) fun x => g 0 - L * x) ≤ v.E (f 0) g
    simp at this ⊢; lc this + L * m, fun c _ => ⟨0, 0, (Rch.base h c).mono (by simp [unif_E, Fn, xt, z]; nl), by simp [Pr.sq0]⟩⟩
lemma Iv.ch {δ'} (l : δ ^ 2 + δ' ^ 2 ≤ (G - W) / 2) (a : v.a ∈ I1) : Iv v f s e δ G → Iv v f s e δ' W
  | ⟨_, _, _, _, k, n, h⟩ => ⟨_, _, _, _, k, n, fun c b => let ⟨c₀, x, r, y, _⟩ := h c b; ⟨c₀, -1, r.mono (by have : -1.5 ≤ v.a * x - x ^ 2 / 2 ∧ v.a * x - x ^ 2 / 2 ≤ 2 := (by clear * - a y; nl); lc 2 * l + δ ^ 2 * this.2 + δ' ^ 2 * a.2), by simp [Pr.sq0]⟩⟩
lemma Pat.Itp.step (h : P.Itp e) : ∀ᶠ δ in 𝓝 0, 0 < δ → ∀ s ∈ P.I, s + δ ^ 2 ∈ P.I → Iv (P.v s) (P.Φ 0 s) s e δ G → Iv (P.v (s + δ ^ 2)) (P.Φ 0 (s + δ ^ 2)) (s + δ ^ 2) e δ G := by
  obtain ⟨D, K⟩ := h.nr; have z : Zr (𝓝 0) (·) := tendsto_id; have e0 : 0 < e := nl[h.c, (h.R _ ⟨le_rfl, h.c.2.1.le⟩).γ]
  --> D : ℝ
  --> K : ∀ {Ω : Type} [inst : Fintype Ω] [inst_1 : Nonempty Ω] {H : Ω → ℝ} {s δ W : ℝ}, s ∈ P.I → s + δ ^ 2 ∈ P.I → 0 < δ → δ ≤ 1e-60 → Nr W H (P.Es s) → Nr (W + δ ^ 2 * (4 * W + (e + D * δ) / 1.99)) (fun a => P.nx s δ (H a.1) a.2) (P.Es (s + δ ^ 2))
  filter_upwards [z.le 1e-60 pos, (z.cm D).le (e / 100) pos, (z.cm (β ^ 2)).le 1e-20 pos] with δ d1 d2 d3 d0 s m n ⟨Ω, _, _, H, k, N, R⟩
  --> δ : ℝ;  d1 : δ ≤ 1e-60;  d2 : D * δ ≤ e / 100;  d3 : β ^ 2 * δ ≤ 1e-20;  d0 : 0 < δ;  s : ℝ
  --> m : s ∈ P.I;  n : s + δ ^ 2 ∈ P.I;  Ω : Type;  w✝¹ : Fintype Ω;  w✝ : Nonempty Ω;  H : Ω → ℝ;  k : ℕ
  --> N : Nr (e * (1e-3 + 0.53 * s + 1.1 * s ^ 2 + 2.7 * s ^ 3)) H ((P.v s).E (P.Φ 0 s 0))
  --> R : ∀ (c : Ω → ℝ), (∀ (a : Ω), |c a| ≤ 1) → ∃ c₀ x, Rch k c₀ c ((↑(unif Ω) fun a => Fn (P.v s).a (c a) (H a) (xt (P.Φ 0 s) 0 (H a)) (xt (P.Φ 0 s) 1 (H a))) - (P.v s).α / 2 - δ ^ 2 * ((P.v s).a * x - x ^ 2 / 2) + G - 14e-9 * s) ∧ |x| ≤ 1 ∧ (δ * (1 + x)) ^ 2 ≤ ↑(unif Ω) fun a => (c a - c₀ a) ^ 2
  have s0 := h.c.1.trans m.1; have s1 := m.2.trans h.c.2.2.1; have j := h.Φ.j m 0; have ⟨g1, g0, a1⟩ := h.gb m
  --> s0 : 0 ≤ s;  s1 : s ≤ 0.35;  j : Jt (P.Φ 0 s);  g1 : |P.α 2 s| ≤ 1.1;  g0 : P.α 2 s ≤ 0
  --> a1 : P.α 1 s ∈ Set.Icc 0 1
  refine ⟨_, _, _, _, k + 2, fun L p f q t E => (K m n d0 d1 N L p f q t E).trans (by lc L * δ ^ 2 * (d2 / 1.99 + e * (10.8 * s ^ 2 + 0.08 * s) * s1)), fun C b => ?_⟩
  --> C : Ω × Bool → ℝ;  b : ∀ (a : Ω × Bool), |C a| ≤ 1
  --> ⊢ ∃ c₀ x, Rch (k + 2) c₀ C ((↑(unif (Ω × Bool)) fun a => Fn (P.v (s + δ ^ 2)).a (C a) (P.nx s δ (H a.1) a.2) (xt (P.Φ 0 (s + δ ^ 2)) 0 (P.nx s δ (H a.1) a.2)) (xt (P.Φ 0 (s + δ ^ 2)) 1 (P.nx s δ (H a.1) a.2))) - (P.v (s + δ ^ 2)).α / 2 - δ ^ 2 * ((P.v (s + δ ^ 2)).a * x - x ^ 2 / 2) + G - 14e-9 * (s + δ ^ 2)) ∧ |x| ≤ 1 ∧ (δ * (1 + x)) ^ 2 ≤ ↑(unif (Ω × Bool)) fun a => (C a - c₀ a) ^ 2
  obtain ⟨c, u, rfl⟩ : ∃ c u : Ω → ℝ, C = fun a => c a.1 + sg a.2 * (δ * u a.1) := ⟨fun a => av (C ⟨a, ·⟩), fun a => av fun z => sg z * C (a, z) / δ, by ext ⟨a, _ | _⟩ <;> simp <;> fld⟩
  --> ⊢ ∃ c₀ x, Rch (k + 2) c₀ (fun a => c a.1 + sg a.2 * (δ * u a.1)) ((↑(unif (Ω × Bool)) fun a => Fn (P.v (s + δ ^ 2)).a ((fun a => c a.1 + sg a.2 * (δ * u a.1)) a) (P.nx s δ (H a.1) a.2) … …) - (P.v (s + δ ^ 2)).α / 2 - … + G - 14e-9 * (s + δ ^ 2)) ∧ |x| ≤ 1 ∧ (δ * (1 + x)) ^ 2 ≤ ↑(unif (Ω × Bool)) fun a => ((fun a => c a.1 + sg a.2 * (δ * u a.1)) a - c₀ a) ^ 2
  have c1 a : |c a| ≤ 1 := acg ((unif _).bd (b ⟨a, ·⟩)) (by simp; /-> a : Ω  ⊢ c a = (c a + δ * u a + (c a + -(δ * u a))) / 2 -/ ring)
  obtain ⟨c₀, x, R, x1, r⟩ := R c c1; have N {L u} l p t := (N.near (h.o m) (h.lp h.R m)).use (L := L) (u := u) (h.o m) (h.lp h.R m) l p t |>.trans (c := L * 45e-10) (by grw [s1, h.c.2.2.2.2]; linarith)
  --> c₀ : Ω → ℝ;  x : ℝ
  --> R : Rch k c₀ c ((↑(unif Ω) fun a => Fn (P.v s).a (c a) (H a) (xt (P.Φ 0 s) 0 (H a)) (xt (P.Φ 0 s) 1 (H a))) - (P.v s).α / 2 - δ ^ 2 * ((P.v s).a * x - x ^ 2 / 2) + G - 14e-9 * s)
  --> x1 : |x| ≤ 1;  r : (δ * (1 + x)) ^ 2 ≤ ↑(unif Ω) fun a => (c a - c₀ a) ^ 2
  --> N : ∀ {L : ℝ} {u : ℝ → ℝ}, (Lip L fun x => u |x|) → 0 < L → T1 u → |(↑(unif Ω) fun x => u |H x|) - (P.v s).E (P.Φ 0 s 0) u| ≤ L * 45e-10
  have l := lipa (fun _ k => j.d k) fun x p => (h.b s m x p).2.2.2.1; have B x := (h.b s m |x| pos).2.2.1; have ⟨_, _, w, X1, X2⟩ := h.s s m
  --> l : Lip 3 fun x => P.Φ 0 s 2 |x|;  B : ∀ (x : ℝ), |P.Φ 0 s 2 |x|| ≤ 1.8;  left✝¹ : P.Φ 1 s 1 0 = 0
  --> left✝ : |P.α 3 s| ≤ 1e30;  w : (P.Es s fun H => max (H - 5) 0) ≤ 1e-9
  --> X1 : |P.Es s (P.Φ 0 s 2) - P.α 1 s| ≤ 1e-5;  X2 : |(P.Es s fun x => P.Φ 0 s 2 x ^ 2) - 1| ≤ 1e-5
  have w' := N (L := 1) (u := fun x => max (x - 5) 0) (fun x y => by clear * -; grind) pos tme
  --> w' : |(↑(unif Ω) fun x => max (|H x| - 5) 0) - (P.v s).E (P.Φ 0 s 0) fun x => max (x - 5) 0| ≤ 1 * 45e-10
  obtain ⟨y, y1, y2, g⟩ := gain (unif _) u (P.Φ 0 s 2 |H ·|) (acg (aadd (N l pos tme) X1)) (acg (aadd (N (L := 11) (u := (P.Φ 0 s 2 · ^ 2)) (fun x y => acg (amul (aadd (B x) (B y)) (l x y)) (by ring) (by lc abs_nonneg (x - y) / 5)) pos tme) X2)) a1 x
  --> y : ℝ;  y1 : |y| ≤ 1;  y2 : (1 + y) ^ 2 ≤ ↑(unif Ω) fun x => u x ^ 2
  --> g : P.α 1 s * ((↑(unif Ω) fun x => u x ^ 2) - 1) / 2 - (P.α 1 s * y - y ^ 2 / 2) ≤ (x * (↑(unif Ω) u - P.α 1 s) + x ^ 2 / 2 + 1.6 * ↑(unif Ω) fun i => (u i - P.Φ 0 s 2 |H i|) ^ 2) + 3e-9
  have r1 : δ * (1 + x) ∈ Set.Icc 0 (2 * δ) := by clear * - d0 x1; nl
  refine ⟨_, y, (R.step c1 r1.1 (by linarith [r1.2]) r (δ * u ·)).mono ?_, y1, by simp [av_pair, mul_pow]; /-> ⊢ δ ^ 2 * (1 + y) ^ 2 ≤ δ ^ 2 * ↑(unif Ω) fun x => u x ^ 2 -/ lc δ ^ 2 * y2⟩
  --> ⊢ … - δ ^ 2 * ((P.v (s + δ ^ 2)).a * y - y ^ 2 / 2) + G - 14e-9 * (s + δ ^ 2) ≤ (↑(unif Ω) fun a => Fn (P.v s).a (c a) (H a) (xt (P.Φ 0 s) 0 (H a)) (xt (P.Φ 0 s) 1 (H a))) - (P.v s).α / 2 - δ ^ 2 * ((P.v s).a * x - x ^ 2 / 2) + G - 14e-9 * s - 192 * β ^ 2 * (δ * (1 + x)) ^ 3 + δ * (1 + x) * ↑(unif Ω) fun x => δ * u x
  have A := tay1 (d := 1) P.α m n fun t m => ⟨fun _ => h.α, (h.s t m).2.1⟩; have A' := tay1 (d := 0) P.α m n fun t m => ⟨fun _ => h.α, (h.gb m).1⟩; have d2 : δ ^ 2 ≤ 1e-120 := by grw [d1]; /-> A : |P.α 1 (s + δ ^ 2) - P.α 1 s - P.α (1 + 1) s * δ ^ 2| ≤ 1e30 * (δ ^ 2) ^ 2;  A' : |P.α 0 (s + δ ^ 2) - P.α 0 s - P.α (0 + 1) s * δ ^ 2| ≤ 1.1 * (δ ^ 2) ^ 2  ⊢ 1e-60 ^ 2 ≤ 1e-120 -/ norm_num
  --> A : |P.α 1 (s + δ ^ 2) - P.α 1 s - P.α (1 + 1) s * δ ^ 2| ≤ 1e30 * (δ ^ 2) ^ 2
  --> A' : |P.α 0 (s + δ ^ 2) - P.α 0 s - P.α (0 + 1) s * δ ^ 2| ≤ 1.1 * (δ ^ 2) ^ 2
  have q a : av (fun z => Fn (P.α 1 (s + δ ^ 2)) (c a + sg z * (δ * u a)) (P.nx s δ (H a) z) (xt (P.Φ 0 (s + δ ^ 2)) 0 (P.nx s δ (H a) z)) (xt (P.Φ 0 (s + δ ^ 2)) 1 (P.nx s δ (H a) z))) ≤
      Fn (P.α 1 s) (c a) (H a) (xt (P.Φ 0 s) 0 (H a)) (xt (P.Φ 0 s) 1 (H a)) + δ ^ 2 * (u a + P.α 1 s * u a ^ 2 / 2 - 1.6 * (u a - P.Φ 0 s 2 |H a|) ^ 2 + (86e-10 + 0.42 * max (|H a| - 5) 0)) := by
    refine (Pr.mono _ (g := fun z => Fn (P.α 1 s + P.α 2 s * δ ^ 2) (c a + sg z * (δ * u a)) (P.nx s δ (H a) z) (xt (P.Φ 0 s) 0 (H a) + (sg z * δ + δ ^ 2 * P.dr s (H a) / 2) * xt (P.Φ 0 s) 1 (H a)) (xt (P.Φ 0 s) 1 (H a) + sg z * δ * xt (P.Φ 0 s) 2 (H a)) + δ ^ 2 * (86e-10 + 0.42 * max (|H a| - 5) 0)) fun z => ?_).trans ?_
    --> z : Bool
    --> ⊢ … ≤ Fn (P.α 1 s + P.α 2 s * δ ^ 2) (c a + sg z * (δ * u a)) (P.nx s δ (H a) z) (xt (P.Φ 0 s) 0 (H a) + (sg z * δ + δ ^ 2 * P.dr s (H a) / 2) * xt (P.Φ 0 s) 1 (H a)) (xt (P.Φ 0 s) 1 (H a) + sg z * δ * xt (P.Φ 0 s) 2 (H a)) + δ ^ 2 * (86e-10 + 0.42 * max (|H a| - 5) 0)
    · have i := h.ito m n d0 d1 two_pos (H a) z; have j := h.ito m n d0 d1 one_lt_two (H a) z; have k := h.bx m (H a); have b := b (a, z)
      --> R✝ : ∀ (c : Ω → ℝ), (∀ (a : Ω), |c a| ≤ 1) → ∃ c₀ x, Rch k✝ c₀ c ((↑(unif Ω) fun a => Fn (P.v s).a (c a) (H a) (xt (P.Φ 0 s) 0 (H a)) (xt (P.Φ 0 s) 1 (H a))) - (P.v s).α / 2 - δ ^ 2 * ((P.v s).a * x - x ^ 2 / 2) + G - 14e-9 * s) ∧ |x| ≤ 1 ∧ (δ * (1 + x)) ^ 2 ≤ ↑(unif Ω) fun a => (c a - c₀ a) ^ 2
      --> R : Rch k✝ c₀ c …
      --> i : |xt (P.Φ 0 (s + δ ^ 2)) 0 (P.nx s δ (H a) z) - (xt (P.Φ 0 s) 0 (H a) + sg z * δ * xt (P.Φ 0 s) (0 + 1) (H a) + δ ^ 2 * 0 ^ 0 * P.dr s (H a) * xt (P.Φ 0 s) 1 (H a) / 2)| ≤ δ ^ 2 * (11e-10 + max (|H a| - 5) 0 / 19)
      --> j : |xt (P.Φ 0 (s + δ ^ 2)) 1 (P.nx s δ (H a) z) - (xt (P.Φ 0 s) 1 (H a) + sg z * δ * xt (P.Φ 0 s) (1 + 1) (H a) + δ ^ 2 * 0 ^ 1 * P.dr s (H a) * xt (P.Φ 0 s) 1 (H a) / 2)| ≤ δ ^ 2 * (11e-10 + max (|H a| - 5) 0 / 19)
      --> k : |xt (P.Φ 0 s) 1 (H a)| ≤ 1.1 ∧ |xt (P.Φ 0 s) 2 (H a)| ≤ 1.8 ∧ |P.Φ 0 s 3 |H a|| ≤ 3
      --> b : |(fun a => c a.1 + sg a.2 * (δ * u a.1)) (a, z)| ≤ 1
      have := le_of_abs_le (aadd (asub (amul (le_refl |3.2|) (amul j (asub (asub b k.1) (amul (amul (@sg_le z) ((abs_of_pos d0).trans_le d1)) k.2.1)))) i) (adiv (c := 2) (amul A (apow b 2)))); have j := (fun {x y : ℝ} (_ : |x| ≤ y) => sq_nonneg x) j
      --> j : 0 ≤ (xt (P.Φ 0 (s + δ ^ 2)) 1 (P.nx s δ (H a) z) - (xt (P.Φ 0 s) 1 (H a) + sg z * δ * xt (P.Φ 0 s) (1 + 1) (H a) + δ ^ 2 * 0 ^ 1 * P.dr s (H a) * xt (P.Φ 0 s) 1 (H a) / 2)) ^ 2
      norm_num at this j; unfold Fn; lc this + 1.6 * j + 5e29 * δ ^ 2 * d2
    --> ⊢ (↑(unif Bool) fun z => Fn (P.α 1 s + P.α 2 s * δ ^ 2) (c a + sg z * (δ * u a)) (P.nx s δ (H a) z) (xt (P.Φ 0 s) 0 (H a) + (sg z * δ + δ ^ 2 * P.dr s (H a) / 2) * xt (P.Φ 0 s) 1 (H a)) (xt (P.Φ 0 s) 1 (H a) + sg z * δ * xt (P.Φ 0 s) 2 (H a)) + δ ^ 2 * (86e-10 + 0.42 * max (|H a| - 5) 0)) ≤ …
    rw [@xt_eq _ _ 2]; simp [Fn, nx, dr]; lc δ ^ 2 / 2 * ((δ * u a) ^ 2 + (c a - xt (P.Φ 0 s) 1 (H a)) ^ 2) * g0
  dsimp only [Pat.v]; grw [av_pair, Pr.mono _ q, pow_le_pow_left₀ r1.1 r1.2]; simp only [Pr.add, Pr.sub, Pr.cmul, Pr.divc, Pr.const]
  lc neg_le_of_abs_le A' / 2 + δ ^ 2 * (g + 0.42 * (w + le_of_abs_le w') + 1536 * d3 + neg_le_of_abs_le (amul (aadd A (amul g1 (abs_sq δ).le)) y1) + (1e30 * (δ ^ 2 + 1e-120) + 1.65) * d2)
theorem Pat.Itp.run (h : P.Itp e) (i : Iv (P.v P.s₀) (P.Φ 0 P.s₀) P.s₀ e 0 G) : Iv (P.v P.s₁) (P.Φ 0 P.s₁) P.s₁ e 0 (G - 1e-20) := by
  have p := sub_pos.2 h.c.2.1; have z := Zr.cm dl_lim √(P.s₁ - P.s₀); obtain ⟨N, n, K, l⟩ := ((eventually_gt_atTop 0).and ((z.eventually (h.step (G := G - 5e-21))).and ((z.fn (· ^ 2)).le 1e-21 pos))).exists
  --> p : 0 < P.s₁ - P.s₀;  z : Zr atTop fun ω => √(P.s₁ - P.s₀) * dl ω;  N : ℕ;  n : 0 < N
  --> K : 0 < √(P.s₁ - P.s₀) * dl N → ∀ s ∈ P.I, s + (√(P.s₁ - P.s₀) * dl N) ^ 2 ∈ P.I → Iv (P.v s) (P.Φ 0 s) s e (√(P.s₁ - P.s₀) * dl N) (G - 5e-21) → Iv (P.v (s + (√(P.s₁ - P.s₀) * dl N) ^ 2)) (P.Φ 0 (s + (√(P.s₁ - P.s₀) * dl N) ^ 2)) (s + (√(P.s₁ - P.s₀) * dl N) ^ 2) e (√(P.s₁ - P.s₀) * dl N) (G - 5e-21)
  --> l : (√(P.s₁ - P.s₀) * dl N) ^ 2 ≤ 1e-21
  have k := K (by unfold dl; positivity); generalize E : _ * dl N = δ at k l; clear K; replace E : P.s₀ + N * δ ^ 2 = P.s₁ := by rw [← E, mul_pow, sq_sqrt p.le, dl_sq]; /-> δ : ℝ;  E : √(P.s₁ - P.s₀) * dl N = δ;  k : ∀ s ∈ P.I, s + δ ^ 2 ∈ P.I → Iv (P.v s) (P.Φ 0 s) s e δ (G - 5e-21) → Iv (P.v (s + δ ^ 2)) (P.Φ 0 (s + δ ^ 2)) (s + δ ^ 2) e δ (G - 5e-21);  l : δ ^ 2 ≤ 1e-21  ⊢ P.s₀ + ↑N * ((P.s₁ - P.s₀) * (↑N)⁻¹) = P.s₁ -/ fld
  --> δ : ℝ
  --> k : ∀ s ∈ P.I, s + δ ^ 2 ∈ P.I → Iv (P.v s) (P.Φ 0 s) s e δ (G - 5e-21) → Iv (P.v (s + δ ^ 2)) (P.Φ 0 (s + δ ^ 2)) (s + δ ^ 2) e δ (G - 5e-21)
  --> l : δ ^ 2 ≤ 1e-21
  have m (j : ℕ) (l : j ≤ N) : P.s₀ + j * δ ^ 2 ∈ P.I := ⟨le_add_of_nonneg_right pos, by grw [l, E]⟩
  refine E ▸ Iv.ch (δ := δ) (G := G - 5e-21) lin (h.gb (m N le_rfl)).2.2 ?_; clear E n; induction' N with N I
  --> m : ∀ j ≤ 0, P.s₀ + ↑j * δ ^ 2 ∈ P.I
  --> ⊢ Iv (P.v (P.s₀ + ↑0 * δ ^ 2)) (P.Φ 0 (P.s₀ + ↑0 * δ ^ 2)) (P.s₀ + ↑0 * δ ^ 2) e δ (G - 5e-21)
  simpa using i.ch (δ' := δ) (W := G - 5e-21) lin (h.gb ⟨le_rfl, lin⟩).2.2
  --> I : (∀ j ≤ N, P.s₀ + ↑j * δ ^ 2 ∈ P.I) → Iv (P.v (P.s₀ + ↑N * δ ^ 2)) (P.Φ 0 (P.s₀ + ↑N * δ ^ 2)) (P.s₀ + ↑N * δ ^ 2) e δ (G - 5e-21)
  --> m : ∀ j ≤ N + 1, P.s₀ + ↑j * δ ^ 2 ∈ P.I
  --> ⊢ Iv (P.v (P.s₀ + ↑(N + 1) * δ ^ 2)) (P.Φ 0 (P.s₀ + ↑(N + 1) * δ ^ 2)) (P.s₀ + ↑(N + 1) * δ ^ 2) e δ (G - 5e-21)
  have := m _ le_rfl; rw [Nat.cast_succ, add_one_mul, ← add_assoc] at this ⊢; /-> this : P.s₀ + ↑N * δ ^ 2 + δ ^ 2 ∈ P.I  ⊢ Iv (P.v (P.s₀ + ↑N * δ ^ 2 + δ ^ 2)) (P.Φ 0 (P.s₀ + ↑N * δ ^ 2 + δ ^ 2)) (P.s₀ + ↑N * δ ^ 2 + δ ^ 2) e δ (G - 5e-21) -/ exact k _ (m _ N.le_succ) this (I fun j l => m j (by omega))
theorem Iv.fin {F p} (i : Iv v f s e 0 G) (h : Fro F p) (o : v.Ok) (j : Jt f) (z : f 1 0 = 0) (b : ∀ H ≥ 0, |f 1 H| ≤ 1.1 ∧ |f 2 H| ≤ 1.8) (E : (F.v F.a).E p.e = v.E (f 0)) (a : v.a = p.a) (e0 : 0 ≤ e) (s0 : 0 ≤ s) (s1 : s ≤ 0.35) :
    G - v.α / 2 + v.E (f 0) (fun H => p.e H - f 0 H - 1.6 * (p.m H - f 1 H) ^ 2) - ms (p.Λ · ^ 2) / 4 ≤ 5e-9 + 6.3 * e := by
  obtain ⟨Ω, _, _, H, k, N, i⟩ := i; have R := h.R; have K : Lp (f 0) (f 1) := .of j.t.me j.t.me (fun _ k => j.d k) fun H p => acg (b H p).1
  --> Ω : Type;  w✝¹ : Fintype Ω;  w✝ : Nonempty Ω;  H : Ω → ℝ;  k : ℕ
  --> N : Nr (e * (1e-3 + 0.53 * s + 1.1 * s ^ 2 + 2.7 * s ^ 3)) H (v.E (f 0))
  --> i : ∀ (c : Ω → ℝ), (∀ (a : Ω), |c a| ≤ 1) → ∃ c₀ x, Rch k c₀ c ((↑(unif Ω) fun a => Fn v.a (c a) (H a) (xt f 0 (H a)) (xt f 1 (H a))) - v.α / 2 - 0 ^ 2 * (v.a * x - x ^ 2 / 2) + G - 14e-9 * s) ∧ |x| ≤ 1 ∧ (0 * (1 + x)) ^ 2 ≤ ↑(unif Ω) fun a => (c a - c₀ a) ^ 2
  --> R : p.Rg
  obtain ⟨L, l⟩ : ∃ L, Lip (|L| + 1) fun H => p.e |H| - f 0 |H| - 1.6 * (p.m |H| - f 1 |H|) ^ 2 := ⟨_, lipa (u := fun H => p.e H - f 0 H - 1.6 * (p.m H - f 1 H) ^ 2) (fun H k => .cg (by hd [R.de H, R.dm H, j.d]) (by simp; /-> N : Nr (e * (1e-3 + 0.53 * s + 1.1 * s ^ 2 + 2.7 * s ^ 3)) H✝ (v.E (f 0));  i : ∀ (c : Ω → ℝ), (∀ (a : Ω), |c a| ≤ 1) → ∃ c₀ x, Rch k✝ c₀ c ((↑(unif Ω) fun a => Fn v.a (c a) (H✝ a) (xt f 0 (H✝ a)) (xt f 1 (H✝ a))) - v.α / 2 - 0 ^ 2 * (v.a * x - x ^ 2 / 2) + G - 14e-9 * s) ∧ …;  H : ℝ;  k : H ≥ 0  ⊢ p.m H - f 1 H - 1.6 * (2 * (p.m H - f 1 H) * (p.χ H - f 2 H)) = (p.m H - f 1 H) * (1 - 3.2 * (p.χ H - f 2 H)) -/ ring))
    fun H k => have m := asub (p.m1 H) (b H k).1; (amul m (asub abs_one.le (amul (le_refl |3.2|) (asub ((abs_of_pos (R.χ0 H)).trans_le (R.χa le_rfl k)) (b H k).2)))).trans ((le_abs_self _).trans (lt_add_one _).le)⟩
  obtain ⟨d, d0, g⟩ := h.fin (k + 3) (v.E (f 0) (· ^ 2) + 1); obtain ⟨x, x0, x1⟩ := exists_pos_mul_lt (a := min d 1e-20) pos (|L| + 1); rw [lt_min_iff] at x1; have : 0 ≤ |L| * x := pos
  --> d : ℝ;  d0 : d > 0
  --> g : ∀ (Ω : Type) [inst : Fintype Ω] [inst_1 : Nonempty Ω] (H : Ω → ℝ) (G : ℝ), Rch (k + 3) (fun a => p.m (H a)) (fun a => p.m (H a)) G → Near d (↑((unif Ω).map H)) ((F.v F.a).E p.e) → (↑(unif Ω) fun x => H x ^ 2) ≤ (v.E (f 0) fun x => x ^ 2) + 1 → (G + ↑(unif Ω) fun a => p.e (H a) - H a * p.m (H a) - p.a * p.m (H a) ^ 2 / 2) - (ms fun x => p.Λ x ^ 2) / 4 - 1e-30 ≤ 0
  --> x : ℝ;  x0 : 0 < x;  x1 : (|L| + 1) * x < d ∧ (|L| + 1) * x < 1e-20
  obtain ⟨M, Y, n, y, w⟩ := o.cpl K H (fun g l e => le_add_of_sub_left_le (le_of_abs_le (N.near o K 1 pos g l e))) x0
  --> M : ℕ;  Y : Ω × Fin (M + 1) → ℝ;  n : Near x (↑((unif (Ω × Fin (M + 1))).map Y)) (v.E (f 0))
  --> y : (↑(unif (Ω × Fin (M + 1))) fun x => Y x ^ 2) ≤ (v.E (f 0) fun x => x ^ 2) + x
  --> w : (↑(unif (Ω × Fin (M + 1))) fun a => |Y a - H a.1|) ≤ 1 * (e * (1e-3 + 0.53 * s + 1.1 * s ^ 2 + 2.7 * s ^ 3) + 2e-15) + x
  obtain ⟨_, _, r, -⟩ := i _ fun a => (unif _).bd fun z => p.m1 (Y (a, z))
  --> r : Rch k w✝¹ (fun a => ↑(unif (Fin (M + 1))) fun z => p.m (Y (a, z))) ((↑(unif Ω) fun a => Fn v.a (↑(unif (Fin (M + 1))) fun z => p.m (Y (a, z))) (H a) (xt f 0 (H a)) (xt f 1 (H a))) - v.α / 2 - 0 ^ 2 * (v.a * w✝ - w✝ ^ 2 / 2) + G - 14e-9 * s)
  have r := (r.ext (d := fun a => p.m (Y a))).step (fun _ => p.m1 _) le_rfl pos (by simp [Pr.sq0]) 0; simp only [Pi.zero_apply, mul_zero, add_zero] at r
  --> r : Rch (k + 1 + 2) (fun x => p.m (Y x.1)) (fun x => p.m (Y x.1)) (… - 14e-9 * s - 192 * β ^ 2 * 0 ^ 3 + 0 * ↑(unif (Ω × Fin (M + 1))) 0)
  have g := g _ (fun a : _ × Bool => Y a.1) _ r (fun L p g l e => acg (n L p g l e) (by rw [E, map_E, av_pair]; simp) (by gcongr; linarith)) (by rw [av_pair]; simp; /-> ⊢ (↑(unif (Ω × Fin (M + 1))) fun a => Y a ^ 2) ≤ (v.E (f 0) fun x => x ^ 2) + 1 -/ linarith)
  --> g : ((↑(unif Ω) fun a => Fn v.a (↑(unif (Fin (M + 1))) fun z => p.m (Y (a, z))) (H a) (xt f 0 (H a)) (xt f 1 (H a))) - v.α / 2 - 0 ^ 2 * (v.a * w✝ - w✝ ^ 2 / 2) + G - 14e-9 * s - 192 * β ^ 2 * 0 ^ 3 + 0 * ↑(unif (Ω × Fin (M + 1))) 0 + ↑(unif ((Ω × Fin (M + 1)) × Bool)) fun a => p.e (Y a.1) - Y a.1 * p.m (Y a.1) - p.a * p.m (Y a.1) ^ 2 / 2) - (ms fun x => p.Λ x ^ 2) / 4 - 1e-30 ≤ 0
  have n := n.use (u := fun H => p.e H - f 0 H - 1.6 * (p.m H - f 1 H) ^ 2) o K l; rw [av_pair (Z := Bool)] at g; simp only [Pr.const, a] at g
  --> n : |(↑(unif (Ω × Fin (M + 1))) fun x => p.e |Y x| - f 0 |Y x| - 1.6 * (p.m |Y x| - f 1 |Y x|) ^ 2) - v.E (f 0) fun H => p.e H - f 0 H - 1.6 * (p.m H - f 1 H) ^ 2| ≤ (|L| + 1) * x
  --> g : ((↑(unif Ω) fun a => Fn p.a … (H a) (xt f 0 (H a)) (xt f 1 (H a))) - v.α / 2 - 0 ^ 2 * (p.a * w✝ - w✝ ^ 2 / 2) + G - 14e-9 * s - 192 * β ^ 2 * 0 ^ 3 + 0 * ↑(unif (Ω × Fin (M + 1))) 0 + ↑(unif (Ω × Fin (M + 1))) fun a => p.e (Y a) - Y a * p.m (Y a) - p.a * p.m (Y a) ^ 2 / 2) - (ms fun x => p.Λ x ^ 2) / 4 - 1e-30 ≤ 0
  have t {d C} (k : ∀ H ≥ 0, |f (d + 1) H| ≤ C) (x y) := j.tay (d := d) (x := x) (C := C) (fun _ => _) (hasDerivAt_const · _) (by simp [k]) rfl y le_rfl
  --> t : ∀ {d : ℕ} {C : ℝ}, (∀ H ≥ 0, |f (d + 1) H| ≤ C) → ∀ (x y : ℝ), |xt f d y - xt f d x| ≤ C * |y - x| + |(1 - (-1) ^ d) * f d 0|
  have q (x y) : p.e |y| - f 0 |y| - 1.6 * (p.m |y| - f 1 |y|) ^ 2 ≤ Fn p.a (p.m y) x (xt f 0 x) (xt f 1 x) + ((p.e y - y * p.m y - p.a * p.m y ^ 2 / 2) + 14.2 * |y - x|) := by
    have m x := asub (p.m1 y) (xt_abs.trans_le (b |x| pos).1)
    --> m : ∀ (x : ℝ), |p.m y - xt f 1 x| ≤ 1 + 1.1
    have := le_of_abs_le (aadd (asub (amul (p.m1 y) (le_refl |y - x|)) (t (b · · |>.1) x y)) (amul (abs_of_pos (a := 1.6) pos).le (amul (aadd (m x) (m y)) (t (b · · |>.2) x y)))); simp [z] at this
    --> this : p.m y * (y - x) - (xt f 0 y - xt f 0 x) + 1.6 * ((p.m y - xt f 1 x + (p.m y - xt f 1 y)) * (xt f 1 y - xt f 1 x)) ≤ |y - x| + 1.1 * |y - x| + 1.6 * ((1 + 1.1 + (1 + 1.1)) * (1.8 * |y - x|))
    rw [show p.e |y| - _ - _ = p.e y - xt f 0 y - 1.6 * (p.m y - xt f 1 y) ^ 2 by unfold xt; split_ifs with h; simp [abs_of_nonneg h]; simp [abs_of_neg (not_le.1 h), R.neg y]; left; ring, Fn]; /-> ⊢ p.e y - xt f 0 y - 1.6 * (p.m y - xt f 1 y) ^ 2 ≤ p.m y * x + p.a * p.m y ^ 2 / 2 - xt f 0 x - 1.6 * (p.m y - xt f 1 x) ^ 2 + … -/ linarith only [this, abs_nonneg (y - x)]
  have n := neg_le_of_abs_le n; grw [Pr.mono _ fun a => q (H a.1) (Y a), Pr.add, Pr.add, Pr.cmul, w, av_pair, (unif Ω).mono (g := fun a => Fn p.a (av fun z => p.m (Y (a, z))) (H a) (xt f 0 (H a)) (xt f 1 (H a))) fun a => ?_, s1] at n; /-> n : -((|L| + 1) * x) ≤ (↑(unif Ω) fun a => Fn p.a (↑(unif (Fin (M + 1))) fun z => p.m (Y (a, z))) (H a) (xt f 0 (H a)) (xt f 1 (H a))) + ((↑(unif (Ω × Fin (M + 1))) fun a => p.e (Y a) - Y a * p.m (Y a) - p.a * p.m (Y a) ^ 2 / 2) + 14.2 * (1 * (e * (1e-3 + 0.53 * 0.35 + 1.1 * 0.35 ^ 2 + 2.7 * 0.35 ^ 3) + 2e-15) + x)) - … -/ linarith
  --> n : -((|L| + 1) * x) ≤ (↑(unif Ω) fun a => ↑(unif (Fin (M + 1))) fun z => Fn p.a (p.m (Y (a, z))) (H (a, z).1) (xt f 0 (H (a, z).1)) (xt f 1 (H (a, z).1))) + ((↑(unif (Ω × Fin (M + 1))) fun a => p.e (Y a) - Y a * p.m (Y a) - p.a * p.m (Y a) ^ 2 / 2) + 14.2 * (1 * (e * (1e-3 + 0.53 * s + 1.1 * s ^ 2 + 2.7 * s ^ 3) + 2e-15) + x)) - …
  --> a : Ω
  --> ⊢ (↑(unif (Fin (M + 1))) fun z => Fn p.a (p.m (Y (a, z))) (H (a, z).1) (xt f 0 (H (a, z).1)) (xt f 1 (H (a, z).1))) ≤ Fn p.a (↑(unif (Fin (M + 1))) fun z => p.m (Y (a, z))) (H a) (xt f 0 (H a)) (xt f 1 (H a))
  simp [Fn, sub_sq]; nl [R.2, (unif _).sq_le fun z => p.m (Y (a, z))]
end Q
end
end

section -- Q.Spec
noncomputable section
open Finset Real Filter Topology
set_option autoImplicit false
set_option maxHeartbeats 400000
namespace Q
notation "⟪" x ", " y "⟫" => inner ℝ x y
attribute [simp] inner_add_left inner_add_right inner_sub_left inner_sub_right real_inner_smul_left real_inner_smul_right inner_sum sum_inner
variable {U : Type} [NormedAddCommGroup U] [InnerProductSpace ℝ U] {A Z : U →ₗ[ℝ] U} {x y Ω : U} {a b' c g L : ℝ} {N : ℕ} {F G : ℕ → ℝ}
lemma icomm (x y : U) : ⟪x, y⟫ = ⟪y, x⟫ := real_inner_comm ..
lemma aip (h : ‖x‖ ≤ a) (k : ‖y‖ ≤ b') : |⟪x, y⟫| ≤ a * b' := (abs_real_inner_le_norm ..).trans (mul_le_mul h k pos (le_trans pos h))
lemma nsm (h : |c| ≤ a) (k : ‖y‖ ≤ b') : ‖c • y‖ ≤ a * b' := (norm_smul_le ..).trans (mul_le_mul h k pos (ann h))
def Sy (A : U →ₗ[ℝ] U) := ∀ x y, ⟪A x, y⟫ = ⟪x, A y⟫
def shf (A : U →ₗ[ℝ] U) (c : ℝ) := A - c • 1
@[simp] lemma shf_ap : shf A c x = A x - c • x := rfl
lemma Sy.sh (s : Sy A) (c) : Sy (shf A c) := fun x y => by simp [s x y]
lemma Sy.sw (s : Sy A) (x y) : ⟪x, A y⟫ = ⟪y, A x⟫ := by rw [← s, icomm]
lemma orth (Ω x : U) : ∃ c : ℝ, ⟪Ω, x⟫ = c * ‖Ω‖ ^ 2 := by
  by_cases h : Ω = 0; simp [h]; /-> h : ¬Ω = 0 -/ exact ⟨_, (div_mul_cancel₀ _ pos).symm⟩
def Ev [Ch] (A : U →ₗ[ℝ] U) (n : ℕ) := (1 - ε • A) ^ n
section
variable [Ch]
@[simp] lemma Ev0 : Ev A 0 x = x := rfl
lemma Ev1 : Ev A (N + 1) x = Ev A N x - ε • A (Ev A N x) := by rw [Ev, pow_succ']; /-> ⊢ ((1 - ε • A) * (1 - ε • A) ^ N) x = (Ev A N) x - ε • A ((Ev A N) x) -/ rfl
lemma Ev1' : Ev A (N + 1) x = Ev A N (x - ε • A x) := rfl
lemma Sy.ev (s : Sy A) (n) : Sy (Ev A n) := LinearMap.IsSymmetric.pow (fun x y => by simp [s x y]) n
lemma Ev_ker (h : A x = 0) : Ev A N x = x := by induction' N with n k; rfl; /-> n : ℕ;  k : (Ev A n) x = x  ⊢ (Ev A (n + 1)) x = x -/ simp [Ev1, k, h]
def Sg (N : ℕ) (F : ℕ → ℝ) := ε * ∑ n ∈ range N, F n
@[simp] lemma Sg_add : Sg N (fun n => F n + G n) = Sg N F + Sg N G := by simp [Sg, sum_add_distrib, mul_add]
@[simp] lemma Sg_cmul : Sg N (c * F ·) = c * Sg N F := by simp [Sg, ← mul_sum, mul_left_comm]
@[simp] lemma Sg_mulc : Sg N (F · * c) = Sg N F * c := by simp [mul_comm]
@[gcongr] lemma Sg_mono (h : ∀ n, F n ≤ G n) : Sg N F ≤ Sg N G := mul_le_mul_of_nonneg_left (sum_le_sum fun _ _ => h _) hε.le
lemma Sg_nn (h : ∀ n, 0 ≤ F n) : 0 ≤ Sg N F := mul_nonneg hε.le (sum_nonneg' h)
lemma Sg_geo (p : 0 < g) : Sg N ((1 - ε * g) ^ ·) = (1 - (1 - ε * g) ^ N) / g := by rw [← geom_sum_mul_neg, Sg]; /-> ⊢ ε * ∑ n ∈ range N, (1 - ε * g) ^ n = (∑ i ∈ range N, (1 - ε * g) ^ i) * (1 - (1 - ε * g)) / g -/ fld
lemma duh {E R : ℕ → U} (h : ∀ n, E (n + 1) = E n - ε • A (E n) - ε • R n) (N w) :
    Sg N (fun n => |⟪E n, w⟫|) ≤ Sg N (fun n => |⟪Ev A n (E 0), w⟫|) + Sg N fun s => Sg N fun n => |⟪Ev A n (R s), w⟫| := by
  suffices ∀ k j, k + j = N → Sg k (fun n => |⟪E n, w⟫|) + Sg j (fun n => |⟪Ev A n (E k), w⟫|) ≤ Sg N (fun n => |⟪Ev A n (E 0), w⟫|) + Sg k fun s => Sg N fun n => |⟪Ev A n (R s), w⟫| by
    --> this : ∀ (k j : ℕ), k + j = N → ((Sg k fun n => |⟪E n, w⟫|) + Sg j fun n => |⟪(Ev A n) (E k), w⟫|) ≤ (Sg N fun n => |⟪(Ev A n) (E 0), w⟫|) + Sg k fun s => Sg N fun n => |⟪(Ev A n) (R s), w⟫|
    simpa [Sg] using this N 0
  intro k; induction' k with k ih; /-> ⊢ ∀ (j : ℕ), 0 + j = N → ((Sg 0 fun n => |⟪E n, w⟫|) + Sg j fun n => |⟪(Ev A n) (E 0), w⟫|) ≤ … + Sg 0 … -/ simp [Sg]
  --> k : ℕ
  --> ih : ∀ (j : ℕ), k + j = N → ((Sg k fun n => |⟪E n, w⟫|) + Sg j fun n => |⟪(Ev A n) (E k), w⟫|) ≤ (Sg N fun n => |⟪(Ev A n) (E 0), w⟫|) + Sg k fun s => Sg N fun n => |⟪(Ev A n) (R s), w⟫|
  --> ⊢ ∀ (j : ℕ), k + 1 + j = N → ((Sg (k + 1) fun n => |⟪E n, w⟫|) + Sg j fun n => |⟪(Ev A n) (E (k + 1)), w⟫|) ≤ … + Sg (k + 1) …
  intro j e; have p := hε; have ih := ih (j + 1) (by omega)
  --> j : ℕ;  e : k + 1 + j = N;  p : 0 < ε
  --> ih : ((Sg k fun n => |⟪E n, w⟫|) + Sg (j + 1) fun n => |⟪(Ev A n) (E k), w⟫|) ≤ …
  have a := Sg_mono (N := j) fun n => asub (le_refl |⟪Ev A (n + 1) (E k), w⟫|) (amul (abs_of_pos p).le (le_refl |⟪Ev A n (R k), w⟫|))
  --> a : (Sg j fun n => |⟪(Ev A (n + 1)) (E k), w⟫ - ε * ⟪(Ev A n) (R k), w⟫|) ≤ Sg j fun n => |⟪(Ev A (n + 1)) (E k), w⟫| + ε * |⟪(Ev A n) (R k), w⟫|
  have b : Sg j (fun n => |⟪Ev A n (R k), w⟫|) ≤ Sg N fun n => |⟪Ev A n (R k), w⟫| := by unfold Sg; gcongr; /-> ⊢ j ≤ N -/ omega
  rw [Sg_add, Sg_cmul] at a; simp [Sg, sum_range_succ _ k, sum_range_succ' _ j, h, Ev1'] at ih a b ⊢; lc ih + a + ε * b
structure Gap (A : U →ₗ[ℝ] U) (Ω : U) (g : ℝ) : Prop where
  s : Sy A
  z : A Ω = 0
  g0 : 0 < g
  g w : ⟪Ω, w⟫ = 0 → g * ‖w‖ ^ 2 ≤ ⟪w, A w⟫
def Sml (A : U →ₗ[ℝ] U) := ∀ x, ε * ⟪x, A x⟫ ≤ ‖x‖ ^ 2
end
lemma Gap.of (s : Sy A) (z : A Ω = 0) (n : ‖Ω‖ = 1) (p : 0 < g) (h : ∀ x, g * (‖x‖ ^ 2 - 5 * ⟪y, x⟫ ^ 2) ≤ ⟪x, A x⟫) : Gap A Ω g ∧ 0.2 ≤ ⟪y, Ω⟫ ^ 2 := by
  have k : 0.2 ≤ ⟪y, Ω⟫ ^ 2 := by have := h Ω; simp [z, n] at this; /-> this : g * (1 - 5 * ⟪y, Ω⟫ ^ 2) ≤ 0 -/ nlinarith
  refine ⟨⟨s, z, p, fun w o => ?_⟩, k⟩
  --> w : U;  o : ⟪Ω, w⟫ = 0  ⊢ g * ‖w‖ ^ 2 ≤ ⟪w, A w⟫
  have := h ((⟪y, w⟫ / ⟪y, Ω⟫) • Ω - w); have k : ⟪y, Ω⟫ ≠ 0 := fun e => by norm_num [e] at k
  --> this : g * (‖(⟪y, w⟫ / ⟪y, Ω⟫) • Ω - w‖ ^ 2 - 5 * ⟪y, (⟪y, w⟫ / ⟪y, Ω⟫) • Ω - w⟫ ^ 2) ≤ ⟪(⟪y, w⟫ / ⟪y, Ω⟫) • Ω - w, A ((⟪y, w⟫ / ⟪y, Ω⟫) • Ω - w)⟫
  simp [norm_sub_sq_real, o, z, ← s Ω, k] at this; grw [← this]; gcongr; /-> this : g * (‖(⟪y, w⟫ / ⟪y, Ω⟫) • Ω‖ ^ 2 + ‖w‖ ^ 2) ≤ ⟪w, A w⟫  ⊢ ‖w‖ ^ 2 ≤ ‖(⟪y, w⟫ / ⟪y, Ω⟫) • Ω‖ ^ 2 + ‖w‖ ^ 2 -/ simp [sq_nonneg]
def Du (A : U →ₗ[ℝ] U) (Ω x : U) (a : ℝ) := ⟪Ω, x⟫ = 0 ∧ 0 ≤ a ∧ ∀ w, ⟪Ω, w⟫ = 0 → |⟪x, w⟫| ≤ a * √⟪w, A w⟫
variable [FiniteDimensional ℝ U]
namespace Sy
variable (s : Sy A)
include s
def l := LinearMap.IsSymmetric.eigenvalues s rfl
def b := LinearMap.IsSymmetric.eigenvectorBasis s rfl
def e (x i) := ⟪s.b i, x⟫
lemma Ab (i) : A (s.b i) = s.l i • s.b i := LinearMap.IsSymmetric.apply_eigenvectorBasis ..
lemma ip (x y) : ⟪x, y⟫ = ∑ i, s.e x i * s.e y i := by simp [← s.b.sum_inner_mul_inner x y, e, icomm]
lemma n2 (x) : ‖x‖ ^ 2 = ∑ i, s.e x i ^ 2 := by simpa [sq] using s.ip x x
@[simp] lemma eA (x i) : s.e (A x) i = s.l i * s.e x i := by simp [e, ← s _ x, Ab]
@[simp] lemma eS [Ch] (n x i) : s.e (Ev (shf A c) n x) i = (1 - ε * (s.l i - c)) ^ n * s.e x i := by
  induction' n with n k; simp; have := s.eA; unfold e at *; simp [Ev1, k, this]; /-> k : ⟪s.b i, (Ev (shf A c) n) x⟫ = (1 - ε * (s.l i - c)) ^ n * ⟪s.b i, x⟫;  this : ∀ (x : U) (i : Fin (Module.finrank ℝ U)), ⟪s.b i, A x⟫ = s.l i * ⟪s.b i, x⟫  ⊢ (1 - ε * (s.l i - c)) ^ n * ⟪s.b i, x⟫ - ε * (s.l i * ((1 - ε * (s.l i - c)) ^ n * ⟪s.b i, x⟫) - c * ((1 - ε * (s.l i - c)) ^ n * ⟪s.b i, x⟫)) = (1 - ε * (s.l i - c)) ^ (n + 1) * ⟪s.b i, x⟫ -/ ring
@[simp] lemma eE [Ch] (n x i) : s.e (Ev A n x) i = (1 - ε * s.l i) ^ n * s.e x i := by simpa [shf] using s.eS (c := 0) n x i
lemma sml [Ch] (h : Sml A) (i) : 0 ≤ 1 - ε * s.l i := by simpa [Ab] using h (s.b i)
lemma gs [Nontrivial U] : ∃ Ω c, ‖Ω‖ = 1 ∧ shf A c Ω = 0 ∧ ∀ x, c * ‖x‖ ^ 2 ≤ ⟪x, A x⟫ := by
  have := s.b.toBasis.index_nonempty; obtain ⟨i, h⟩ := Finite.exists_min s.l
  --> this : Nonempty (Fin (Module.finrank ℝ U));  i : Fin (Module.finrank ℝ U)
  --> h : ∀ (x : Fin (Module.finrank ℝ U)), s.l i ≤ s.l x
  refine ⟨s.b i, s.l i, by simp, by simp [Ab], fun x => ?_⟩; rw [s.n2, s.ip, mul_sum]; gcongr 1 with j; grw [h j]; simp; /-> x : U;  j : Fin (Module.finrank ℝ U);  a✝ : j ∈ univ  ⊢ s.l j * s.e x j ^ 2 ≤ s.e x j * (s.l j * s.e x j) -/ linarith
end Sy
namespace Gap
variable (h : Gap A Ω g)
include h
lemma ker (i) : h.s.l i * h.s.e Ω i = 0 := by rw [← Sy.eA, h.z]; /-> ⊢ ⋯.e 0 i = 0 -/ simp [Sy.e]
lemma alt (o : ⟪Ω, y⟫ = 0) (i) : h.s.e y i = 0 ∨ g ≤ h.s.l i := or_iff_not_imp_right.2 fun k => by
  --> ⊢ ⋯.e y i = 0
  obtain ⟨c, e⟩ := orth Ω (h.s.b i); have a := h.g (h.s.b i - c • Ω) (by simp [e]); have b := h.ker i
  --> c : ℝ;  e : ⟪Ω, ⋯.b i⟫ = c * ‖Ω‖ ^ 2
  --> a : g * ‖⋯.b i - c • Ω‖ ^ 2 ≤ ⟪⋯.b i - c • Ω, A (⋯.b i - c • Ω)⟫;  b : ⋯.l i * ⋯.e Ω i = 0
  have : ‖h.s.b i - c • Ω‖ ^ 2 * (g - h.s.l i) ≤ 0 := by simp [norm_sub_sq_real, norm_smul, mul_pow, h.z, Sy.Ab, Sy.e, icomm _ Ω, e] at a b ⊢; /-> a : g * (1 - 2 * (c * (c * ‖Ω‖ ^ 2)) + c ^ 2 * ‖Ω‖ ^ 2) ≤ ⋯.l i - ⋯.l i * (c * (c * ‖Ω‖ ^ 2));  b : ⋯.l i = 0 ∨ c = 0 ∨ Ω = 0  ⊢ (1 - 2 * (c * (c * ‖Ω‖ ^ 2)) + c ^ 2 * ‖Ω‖ ^ 2) * (g - ⋯.l i) ≤ 0 -/ linarith
  have := nonpos_of_mul_nonpos_left this lin; simp [sub_eq_zero] at this; /-> this : ⋯.b i = c • Ω -/ simp [Sy.e, this, o]
lemma du (k : Du A Ω x a) : √(∑ i, h.s.e x i ^ 2 / h.s.l i) ≤ a := by
  obtain ⟨w, e⟩ : ∃ w, ∀ i, h.s.e w i = h.s.e x i / h.s.l i := ⟨_, h.s.b.orthonormal.inner_right_fintype _⟩
  have := le_of_abs_le (k.2.2 w (by rw [h.s.ip]; /-> ⊢ ∑ i, ⋯.e Ω i * ⋯.e w i = 0 -/ exact sum_eq_zero fun i _ => by have := h.ker i; /-> i : Fin (Module.finrank ℝ U);  x✝ : i ∈ univ;  this : ⋯.l i * ⋯.e Ω i = 0 -/ grind))
  --> this : ⟪x, w⟫ ≤ a * √⟪w, A w⟫
  simp only [h.s.ip, Sy.eA, e, show ∀ x l : ℝ, x / l * (l * (x / l)) = x ^ 2 / l ∧ x * (x / l) = x ^ 2 / l by grind] at this
  --> this : ∑ x_1, ⋯.e x x_1 ^ 2 / ⋯.l x_1 ≤ a * √(∑ x_1, ⋯.e x x_1 ^ 2 / ⋯.l x_1)
  exact div_sqrt ▸ div_le_of_le_mul₀ pos k.2.1 this
variable [Ch] (m : Sml A)
include m
lemma dec (o : ⟪Ω, y⟫ = 0) (n : ℕ) : ‖Ev A n y‖ ≤ exp (-(ε * g)) ^ n * ‖y‖ := by
  refine le_of_sq_le_sq ?_ pos; simp only [mul_pow, h.s.n2, mul_sum, Sy.eE]; gcongr 1 with i
  --> i : Fin (Module.finrank ℝ U);  a✝ : i ∈ univ
  --> ⊢ ((1 - ε * ⋯.l i) ^ n) ^ 2 * ⋯.e y i ^ 2 ≤ (rexp (-(ε * g)) ^ n) ^ 2 * ⋯.e y i ^ 2
  rcases h.alt o i with k | k; simp [k]; have := h.s.sml m i; have := hε; gcongr; /-> k : g ≤ ⋯.l i;  this✝ : 0 ≤ 1 - ε * ⋯.l i;  this : 0 < ε  ⊢ 1 - ε * ⋯.l i ≤ rexp (-(ε * g)) -/ grw [k, one_sub_le_exp_neg]
lemma bm (p : Du A Ω x a) (q : Du A Ω y b') : Sg N (fun n => |⟪Ev A n x, y⟫|) ≤ a * b' := by
  have l i : 0 ≤ h.s.e x i ^ 2 / h.s.l i ∧ 0 ≤ h.s.e y i ^ 2 / h.s.l i := by
    have := h.alt p.1 i; have := h.alt q.1 i; have := h.g0; simp [div_nonneg_iff, sq_nonneg]; /-> this✝¹ : ⋯.e x i = 0 ∨ g ≤ ⋯.l i;  this✝ : ⋯.e y i = 0 ∨ g ≤ ⋯.l i;  this : 0 < g  ⊢ (0 ≤ ⋯.l i ∨ ⋯.e x i = 0 ∧ ⋯.l i ≤ 0) ∧ (0 ≤ ⋯.l i ∨ ⋯.e y i = 0 ∧ ⋯.l i ≤ 0) -/ grind
  refine le_trans ?_ ((sum_sqrt_mul_sqrt_le _ (l · |>.1) (l · |>.2)).trans (mul_le_mul (h.du p) (h.du q) pos p.2.1))
  --> ⊢ (Sg N fun n => |⟪(Ev A n) x, y⟫|) ≤ ∑ i, √(⋯.e x i ^ 2 / ⋯.l i) * √(⋯.e y i ^ 2 / ⋯.l i)
  simp only [h.s.ip, Sy.eE, mul_assoc]; grw [Sg_mono fun n => asum' fun i => amul (apow (abs_of_nonneg (h.s.sml m i)).le n) le_rfl, Sg, sum_comm, mul_sum]
  --> ⊢ ∑ i, ε * ∑ x_1 ∈ range N, (1 - ε * ⋯.l i) ^ x_1 * |⋯.e x i * ⋯.e y i| ≤ …
  gcongr 1 with i; rcases h.alt p.1 i with k | k; /-> i : Fin (Module.finrank ℝ U);  a✝ : i ∈ univ;  k : ⋯.e x i = 0  ⊢ ε * ∑ x_1 ∈ range N, (1 - ε * ⋯.l i) ^ x_1 * |⋯.e x i * ⋯.e y i| ≤ √(⋯.e x i ^ 2 / ⋯.l i) * √(⋯.e y i ^ 2 / ⋯.l i) -/ simp [k]
  --> i : Fin (Module.finrank ℝ U);  a✝ : i ∈ univ;  k : g ≤ ⋯.l i
  --> ⊢ ε * ∑ x_1 ∈ range N, (1 - ε * ⋯.l i) ^ x_1 * |⋯.e x i * ⋯.e y i| ≤ √(⋯.e x i ^ 2 / ⋯.l i) * √(⋯.e y i ^ 2 / ⋯.l i)
  have k := h.g0.trans_le k; grw [← Sg.eq_1, Sg_mulc, Sg_geo k, ← pow_nonneg (h.s.sml m i)]; /-> k : 0 < ⋯.l i  ⊢ (1 - 0) / ⋯.l i * |⋯.e x i * ⋯.e y i| ≤ √(⋯.e x i ^ 2 / ⋯.l i) * √(⋯.e y i ^ 2 / ⋯.l i) -/ simp [k.le, div_mul_div_comm, sqrt_sq_eq_abs, inv_mul_eq_div]
lemma two {u R : ℕ → U} (e : ∀ n, u (n + 1) = u n - ε • A (u n) + ε • R n) (p : Du A Ω (x - u 0) a) (q : ∀ n, Du A Ω (R n) (F n)) :
    Sg N (fun n => |⟪Ev A n x - u n, x⟫|) ≤ (a + Sg N F) ^ 2 + Sg N (fun n => |⟪u n, x - u 0⟫|) + Sg N fun s => Sg N fun n => |⟪u n, R s⟫| := by
  have d := duh (A := A) (E := fun n => Ev A n x - u n) (R := R) (fun n => by simp [Ev1, e]; module) N; rw [Ev0] at d
  --> d : ∀ (w : U), (Sg N fun n => |⟪(Ev A n) x - u n, w⟫|) ≤ (Sg N fun n => |⟪(Ev A n) (x - u 0), w⟫|) + Sg N fun s => Sg N fun n => |⟪(Ev A n) (R s), w⟫|
  have k {y b} (r : Du A Ω y b) : Sg N (fun n => |⟪Ev A n y, x⟫|) ≤ (a + Sg N F) * b + Sg N fun n => |⟪u n, y⟫| := by
    have d := d y; grw [h.bm m p r, Sg_mono fun s => h.bm m (q s) r, Sg_mulc] at d
    --> d : (Sg N fun n => |⟪(Ev A n) x - u n, y⟫|) ≤ a * b + Sg N F * b
    grw [add_mul, ← d, ← Sg_add]; gcongr with n; grw [← abs_add_le]; /-> n : ℕ  ⊢ |⟪(Ev A n) y, x⟫| ≤ |⟪(Ev A n) x - u n, y⟫ + ⟪u n, y⟫| -/ simp [h.s.ev n y, icomm y]
  grw [d, k p, Sg_mono fun s => k (q s)]; simp; /-> ⊢ ((a + Sg N F) * a + Sg N fun n => |⟪u n, x⟫ - ⟪u n, u 0⟫|) + ((a + Sg N F) * Sg N F + Sg N fun n => Sg N fun n_1 => |⟪u n_1, R n⟫|) ≤ ((a + Sg N F) ^ 2 + Sg N fun n => |⟪u n, x⟫ - ⟪u n, u 0⟫|) + Sg N fun n => Sg N fun n_1 => |⟪u n_1, R n⟫| -/ linarith
end Gap
omit [FiniteDimensional ℝ U]
def Sz (io : U → ℝ) (x : U) (a : ℝ) := ‖x‖ ≤ a ∧ ∀ y, |⟪x, y⟫| ≤ a * io y
/-- An approximate ground state. -/
structure Gs (A Z : U →ₗ[ℝ] U) (io : U → ℝ) (γ d : ℝ) (ψ : U) : Prop where
  n : 1.01 ≤ ‖ψ‖ ^ 2
  s : Sz io ψ 1.2
  r : ‖A ψ‖ ≤ 0.99 * γ ^ 2 * d
  i : io (A ψ) ≤ d ^ 2 / 15
  w : ∃ w, Sz io w 6 ∧ 1.2 * io (A w - Z ψ) + d * ‖A w - Z ψ‖ ≤ 5 * d ^ 2
/-- An approximate orbit, with adjoint vectors. -/
def Orb [Ch] (A Z : U →ₗ[ℝ] U) (io : U → ℝ) (γ d : ℝ) (ψ : U) (N : ℕ) (α : ℕ → ℝ) := ∃ (u v R Q : ℕ → U) (a : ℕ → ℝ),
  (∀ n, u (n + 1) = u n - ε • A (u n) + ε • R n ∧ Q n = A (v n) - Z (u n) + α n • ψ ∧ Sz io (u n) (a n) ∧ Sz io (v n) (a n) ∧ |α n| ≤ a n) ∧
  Sg N a ≤ 6 ∧ ‖u 0 - Z ψ‖ ≤ 2 * γ * d ∧ io (u 0 - Z ψ) ≤ d ^ 2 ∧ Sg N (‖R ·‖) ≤ 10 * γ * d ∧ Sg N (fun n => io (R n)) ≤ d ^ 2 ∧ Sg N (‖Q ·‖) ≤ 40 * d ∧ Sg N (fun n => io (Q n)) ≤ 10 * d ^ 2
theorem Gs.err [FiniteDimensional ℝ U] {l io γ d ψ φ m} (h : Gs A Z io γ d ψ) (G : Gap (shf A l) Ω (γ ^ 2)) (n1 : ‖Ω‖ = 1) (sZ : Sy Z) (bZ : ∀ x, ‖Z x‖ ≤ 2 * ‖x‖) (em : ⟪Ω, Z Ω⟫ = m)
    (γ0 : 0 < γ) (γ1 : γ ≤ 0.03) (d0 : 0 < d) (d1 : d ≤ γ / 10) (d2 : d ≤ 1e-4) (φ1 : ‖φ‖ ≤ 1) (φΩ : 0.2 ≤ ⟪φ, Ω⟫ ^ 2) (φψ : 0.82 * ‖ψ‖ ^ 2 ≤ ⟪φ, ψ⟫ ^ 2)
    (bi : ∀ x, |γ * ⟪x, shf Z m x⟫| ≤ 2 * ⟪x, shf A l x⟫ + 2 * γ ^ 2 * ‖x‖ ^ 2) : |l| ≤ d ^ 2 / 10 ∧ |m| ≤ 14 * d ^ 2 ∧
    ∀ [Ch] {N α}, Sml (shf A l) → Orb A Z io γ d ψ N α → Sg N (fun n => |⟪Ev (shf A l) n (shf Z m Ω), shf Z m Ω⟫ - α n|) ≤ 600 * d ^ 2 := by
  have eA x : A x = shf A l x + l • x := by simp
  generalize shf A l = B at *; have sA : Sy A := fun x y => by simp [eA, G.s x y]
  --> B : U →ₗ[ℝ] U;  G : Gap B Ω (γ ^ 2)
  --> bi : ∀ (x : U), |γ * ⟪x, (shf Z m) x⟫| ≤ 2 * ⟪x, B x⟫ + 2 * γ ^ 2 * ‖x‖ ^ 2
  --> eA : ∀ (x : U), A x = B x + l • x
  --> ⊢ |l| ≤ d ^ 2 / 10 ∧ |m| ≤ 14 * d ^ 2 ∧ ∀ [inst : Ch] {N : ℕ} {α : ℕ → ℝ}, Sml B → Orb A Z io γ d ψ N α → (Sg N fun n => |⟪(Ev B n) ((shf Z m) Ω), (shf Z m) Ω⟫ - α n|) ≤ 600 * d ^ 2
  have zB x : ⟪Ω, B x⟫ = 0 := by simp [← G.s Ω, G.z]
  obtain ⟨c, δ, e, o⟩ : ∃ (c : ℝ) (δ : _), ψ = c • Ω + δ ∧ ⟪Ω, δ⟫ = 0 := ⟨⟪Ω, ψ⟫, _, (add_sub_cancel ..).symm, by simp [n1]⟩
  --> c : ℝ;  δ : U;  e : ψ = c • Ω + δ;  o : ⟪Ω, δ⟫ = 0
  have o' := (icomm ..).trans o; obtain ⟨n, ⟨s1, s2⟩, r, i, w, sw, rw⟩ := h; have g := G.g δ o
  --> o' : ⟪δ, Ω⟫ = 0;  n : 1.01 ≤ ‖ψ‖ ^ 2;  r : ‖A ψ‖ ≤ 0.99 * γ ^ 2 * d;  i : io (A ψ) ≤ d ^ 2 / 15
  --> s1 : ‖ψ‖ ≤ 1.2;  s2 : ∀ (y : U), |⟪ψ, y⟫| ≤ 1.2 * io y;  w : U;  sw : Sz io w 6
  --> rw : 1.2 * io (A w - Z ψ) + d * ‖A w - Z ψ‖ ≤ 5 * d ^ 2;  g : γ ^ 2 * ‖δ‖ ^ 2 ≤ ⟪δ, B δ⟫
  have nψ : ‖ψ‖ ^ 2 = c ^ 2 + ‖δ‖ ^ 2 := by simp [e, norm_add_sq_real, norm_smul, n1, o]
  have e1 : ⟪Ω, A ψ⟫ = l * c := by simp [eA, e, zB, o, n1, mul_comm]
  have e2 : ⟪δ, A ψ⟫ = ⟪δ, B δ⟫ + l * ‖δ‖ ^ 2 := by simp [eA, e, G.z, o']
  have l1 : -γ ^ 2 / 100 ≤ l := le_of_not_gt fun k => by
    --> k : l < -γ ^ 2 / 100  ⊢ False
    have c1 : |c| ≤ 0.01 := le_of_mul_le_mul_left (a := γ ^ 2) (by have := aip n1.le r; rw [e1, abs_mul] at this; lc 100 * (this + |c| * (neg_le_abs l + k) + γ ^ 2 * d2)) pos
    have b : ‖φ - ⟪φ, Ω⟫ • Ω‖ ≤ 0.895 := le_of_sq_le_sq (by grw [norm_sub_sq_real, φ1]; simp [norm_smul, n1]; linarith) pos
    have a := asq (aadd (amul c1 (aip φ1 n1.le)) (aip b (le_refl ‖δ‖)))
    --> a : (c * ⟪φ, Ω⟫ + ⟪φ - ⟪φ, Ω⟫ • Ω, δ⟫) ^ 2 ≤ (1e-2 * (1 * 1) + 0.895 * ‖δ‖) ^ 2
    rw [nψ] at φψ; simp [e, o] at a φψ; /-> a : (c * ⟪φ, Ω⟫ + ⟪φ, δ⟫) ^ 2 ≤ (1e-2 + 0.895 * ‖δ‖) ^ 2;  φψ : 0.82 * (c ^ 2 + ‖δ‖ ^ 2) ≤ (c * ⟪φ, Ω⟫ + ⟪φ, δ⟫) ^ 2 -/ linarith [sq_nonneg (‖δ‖ - 1), sq_nonneg c, sq_nonneg ‖δ‖]
  have r2 := e2 ▸ le_of_abs_le (aip (le_refl ‖δ‖) r)
  --> r2 : ⟪δ, B δ⟫ + l * ‖δ‖ ^ 2 ≤ ‖δ‖ * (0.99 * γ ^ 2 * d)
  have δ1 : ‖δ‖ ≤ d := le_of_not_gt fun k => by have := d0.trans k; /-> k : d < ‖δ‖;  this : 0 < ‖δ‖  ⊢ False -/ exact lt_irrefl (0 : ℝ) (by lc r2 + g + ‖δ‖ ^ 2 * l1 + 0.99 * γ ^ 2 * ‖δ‖ * k)
  have δ2 := pow_le_pow_left₀ pos δ1 2
  --> δ2 : ‖δ‖ ^ 2 ≤ d ^ 2
  have δ3 : ⟪δ, B δ⟫ ≤ γ ^ 2 * d ^ 2 := by lc r2 + ‖δ‖ ^ 2 * l1 + γ ^ 2 * (0.99 * d * δ1 + δ2 / 100)
  have c1 : 1 ≤ c ^ 2 := by grw [d2] at δ2; /-> δ2 : ‖δ‖ ^ 2 ≤ 1e-4 ^ 2 -/ linarith
  have cb {x a} (h : |c * x| ≤ a) : |x| ≤ a := by grw [← h, abs_mul, ← (one_le_sq_iff_one_le_abs c).1 c1, one_mul]
  have O y : |c * ⟪Ω, y⟫| ≤ 1.2 * io y + d * ‖y‖ := acg (asub (s2 y) (aip δ1 (le_refl ‖y‖))) (by simp [e])
  have l2 : |l| ≤ d ^ 2 / 10 := cb (cb (acg (O (A ψ)) (by rw [e1]; ring) (by grw [i, r, γ1]; /-> ⊢ 1.2 * (d ^ 2 / 15) + d * (0.99 * 3e-2 ^ 2 * d) ≤ d ^ 2 / 10 -/ linarith [sq_nonneg d])))
  have Zδ : ‖Z δ‖ ≤ 2 * d := by grw [bZ, δ1]
  have adj {v x α Q a} (q : Q = A v - Z x + α • ψ) (s : Sz io v a) : |⟪x, Z δ⟫| ≤ (a / 5 + |α|) * d ^ 2 + d * ‖Q‖ ∧ |⟪x, Z Ω⟫ - c * α| ≤ a * d ^ 2 / 10 + 1.2 * io Q + d * ‖Q‖ := by
    have a0 : 0 ≤ a := le_trans pos s.1
    refine ⟨acg (aadd (asub (asub (s.2 (A ψ)) (amul l2 (aip s.1 (norm_sub_le_of_le s1 δ1)))) (aip δ1 (le_refl ‖Q‖))) (amul (le_refl |α|) (aip δ1 δ1))) ?_ (by lc a * (i + d ^ 2 * (d1 / 10 + γ1 / 100))),
      acg (asub (amul l2 (aip n1.le s.1)) (cb (O Q))) ?_⟩ <;> simp [q, e, eA, G.z, zB, o, o', n1, sZ.sw x, G.s.sw v, icomm v δ] <;> ring
  obtain ⟨a1, a2⟩ := adj (x := ψ) (α := 0) (Q := A w - Z ψ) (by simp) sw
  --> a1 : |⟪ψ, Z δ⟫| ≤ (6 / 5 + |0|) * d ^ 2 + d * ‖A w - Z ψ‖
  --> a2 : |⟪ψ, Z Ω⟫ - c * 0| ≤ 6 * d ^ 2 / 10 + 1.2 * io (A w - Z ψ) + d * ‖A w - Z ψ‖
  have io0 y : 0 ≤ io y := by linarith [ann (s2 y)]
  have a3 : |⟪Ω, Z δ⟫| ≤ 8.2 * d ^ 2 := cb (acg (asub a1 (aip δ1 Zδ)) (by simp [e]) (by rw [abs_zero]; /-> ⊢ (6 / 5 + 0) * d ^ 2 + d * ‖A w - Z ψ‖ + d * (2 * d) ≤ 8.2 * d ^ 2 -/ linarith [io0 (A w - Z ψ)]))
  have m1 : |m| ≤ 14 * d ^ 2 := cb (acg (asub a2 a3) (by simp [e, em, sZ.sw δ]) (by lc rw))
  refine ⟨l2, m1, fun {_ N α} S ⟨u, v, R, Q, a, h, b0, b1, b2, b3, b4, b5, b6⟩ => ?_⟩
  --> x✝¹ : Ch;  N : ℕ;  α : ℕ → ℝ;  S : Sml B;  x✝ : Orb A Z io γ d ψ N α;  u v R Q : ℕ → U;  a : ℕ → ℝ
  --> h : ∀ (n : ℕ), u (n + 1) = u n - ε • A (u n) + ε • R n ∧ Q n = A (v n) - Z (u n) + α n • ψ ∧ Sz io (u n) (a n) ∧ Sz io (v n) (a n) ∧ |α n| ≤ a n
  --> b0 : Sg N a ≤ 6;  b1 : ‖u 0 - Z ψ‖ ≤ 2 * γ * d;  b2 : io (u 0 - Z ψ) ≤ d ^ 2
  --> b3 : (Sg N fun x => ‖R x‖) ≤ 10 * γ * d;  b4 : (Sg N fun n => io (R n)) ≤ d ^ 2
  --> b5 : (Sg N fun x => ‖Q x‖) ≤ 40 * d;  b6 : (Sg N fun n => io (Q n)) ≤ 10 * d ^ 2
  choose h1 h2 h3 h4 h5 using h; let P y := y - ⟪Ω, y⟫ • Ω; let I := u 0 - Z ψ
  --> h1 : ∀ (n : ℕ), u (n + 1) = u n - ε • A (u n) + ε • R n
  --> h2 : ∀ (n : ℕ), Q n = A (v n) - Z (u n) + α n • ψ;  h3 : ∀ (n : ℕ), Sz io (u n) (a n)
  --> h4 : ∀ (n : ℕ), Sz io (v n) (a n);  h5 : ∀ (n : ℕ), |α n| ≤ a n
  have D {y a} (p : 0 ≤ a) (h : ∀ w, ⟪Ω, w⟫ = 0 → |⟪y, w⟫| ≤ a * √⟪w, B w⟫) : Du B Ω (P y) a := ⟨by simp [P, n1], p, fun w o => by simpa [P, o] using h w o⟩
  have W w (o : ⟪Ω, w⟫ = 0) : ‖w‖ ≤ √⟪w, B w⟫ / γ := (le_div_iff₀ γ0).2 (le_sqrt_of_sq_le (by lc G.g w o))
  have e0 : c • shf Z m Ω - P (u 0) = P (-(I + Z δ)) := by simp [P, I, e, em]; /-> ⊢ c • (Z Ω - m • Ω) - (u 0 - ⟪Ω, u 0⟫ • Ω) = -Z δ + (c • Z Ω + Z δ - u 0) - (-⟪Ω, Z δ⟫ + (c * m + ⟪Ω, Z δ⟫ - ⟪Ω, u 0⟫)) • Ω -/ module
  have t := G.two S (N := N) (u := fun n => P (u n)) (R := fun n => P (R n - l • u n)) (F := fun n => γ⁻¹ * (‖R n‖ + d ^ 2 / 10 * a n)) (a := 6.05 * d) (x := c • shf Z m Ω)
    (fun n => by simp [P, h1, eA, zB, G.z]; module) (e0 ▸ D pos fun w p => by
      --> sw : Sz io w✝ 6;  rw : 1.2 * io (A w✝ - Z ψ) + d * ‖A w✝ - Z ψ‖ ≤ 5 * d ^ 2
      --> a1 : |⟪ψ, Z δ⟫| ≤ (6 / 5 + |0|) * d ^ 2 + d * ‖A w✝ - Z ψ‖
      --> a2 : |⟪ψ, Z Ω⟫ - c * 0| ≤ 6 * d ^ 2 / 10 + 1.2 * io (A w✝ - Z ψ) + d * ‖A w✝ - Z ψ‖;  p : ⟪Ω, w⟫ = 0
      --> ⊢ |⟪-(I + Z δ), w⟫| ≤ 6.05 * d * √⟪w, B w⟫
      have g' := G.g w p
      --> g' : γ ^ 2 * ‖w‖ ^ 2 ≤ ⟪w, B w⟫
      have k := discrim_le_zero (a := 8 * ⟪w, B w⟫) (b := 4 * γ * (⟪w, Z δ⟫ - m * ⟪δ, w⟫)) (c := 8 * γ ^ 2 * d ^ 2) fun t => by
         --> t : ℝ  ⊢ 0 ≤ 8 * ⟪w, B w⟫ * (t * t) + 4 * γ * (⟪w, Z δ⟫ - m * ⟪δ, w⟫) * t + 8 * γ ^ 2 * d ^ 2
         have := le_of_abs_le (asub (bi (t • w - δ)) (bi (t • w + δ)))
         --> this : γ * ⟪t • w - δ, (shf Z m) (t • w - δ)⟫ - γ * ⟪t • w + δ, (shf Z m) (t • w + δ)⟫ ≤ 2 * ⟪t • w - δ, B (t • w - δ)⟫ + 2 * γ ^ 2 * ‖t • w - δ‖ ^ 2 + (2 * ⟪t • w + δ, B (t • w + δ)⟫ + 2 * γ ^ 2 * ‖t • w + δ‖ ^ 2)
         simp [norm_add_sq_real, norm_sub_sq_real, norm_smul, mul_pow, sZ.sw δ w, icomm w δ] at this; lc this + 4 * t ^ 2 * g' + 4 * g + 8 * δ3
      --> k : discrim (8 * ⟪w, B w⟫) (4 * γ * (⟪w, Z δ⟫ - m * ⟪δ, w⟫)) (8 * γ ^ 2 * d ^ 2) ≤ 0
      have k : |⟪w, Z δ⟫ - m * ⟪δ, w⟫| ≤ 4 * d * √⟪w, B w⟫ := abs_le_of_sq_le_sq (by rw [mul_pow, sq_sqrt (le_trans pos g')]; unfold discrim at k; lc k / (16 * γ ^ 2)) pos
      refine acg (aneg (aadd (aadd k (amul m1 (aip δ1 (W w p)))) (aip b1 (W w p)))) (by simp [I, icomm w]; ring) ?_
      --> ⊢ 4 * d * √⟪w, B w⟫ + 14 * d ^ 2 * (d * (√⟪w, B w⟫ / γ)) + 2 * γ * d * (√⟪w, B w⟫ / γ) ≤ 6.05 * d * √⟪w, B w⟫
      field_simp; lc √⟪w, B w⟫ * (14 * d * d2 + 0.0014 * d1 + 0.04986 * γ0)) fun n => D (have := (norm_nonneg _).trans (h3 n).1; pos) fun w o => (aip (norm_sub_le_of_le le_rfl (nsm l2 (h3 n).1)) (W w o)).trans (by fld)
  --> t : (Sg N fun n => |⟪(Ev B n) (c • (shf Z m) Ω) - P (u n), c • (shf Z m) Ω⟫|) ≤ ((6.05 * d + Sg N fun n => γ⁻¹ * (‖R n‖ + d ^ 2 / 10 * a n)) ^ 2 + Sg N fun n => |⟪P (u n), c • (shf Z m) Ω - P (u 0)⟫|) + Sg N fun s => Sg N fun n => |⟪P (u n), P (R s - l • u s)⟫|
  have PP n {y b c} (p : |⟪u n, y⟫| ≤ b) (q : |⟪Ω, y⟫| ≤ c) : |⟪P (u n), P y⟫| ≤ b + a n * c := acg (asub p (amul (aip (h3 n).1 n1.le) q)) (by simp [P, n1, mul_comm])
  have k1 := Sg_mono (N := N) fun n => PP n (y := -(I + Z δ)) (acg (aneg (aadd ((h3 n).2 I) (adj (h2 n) (h4 n)).1)) (by simp) (by grw [h5]))
    (acg (aneg (aadd (cb (O I)) a3)) (by simp) (b := 10 * d ^ 2) (by unfold I; /-> n : ℕ  ⊢ 1.2 * io (u 0 - Z ψ) + d * ‖u 0 - Z ψ‖ + 8.2 * d ^ 2 ≤ 10 * d ^ 2 -/ lc 1.2 * b2 + d * b1 + 2 * d ^ 2 * γ1))
  --> k1 : (Sg N fun n => |⟪P (u n), P (-(I + Z δ))⟫|) ≤ Sg N fun n => a n * io I + ((a n / 5 + a n) * d ^ 2 + d * ‖Q n‖) + a n * (10 * d ^ 2)
  have k2 := Sg_mono (N := N) fun s => Sg_mono (N := N) fun n => PP n (y := R s - l • u s) (acg (asub ((h3 n).2 (R s)) (amul l2 (aip (h3 n).1 (h3 s).1))) (by simp) le_rfl)
    (acg (asub (cb (O (R s))) (amul l2 (aip n1.le (h3 s).1))) (by simp) le_rfl)
  --> k2 : (Sg N fun s => Sg N fun n => |⟪P (u n), P (R s - l • u s)⟫|) ≤ Sg N fun s => Sg N fun n => a n * io (R s) + d ^ 2 / 10 * (a n * a s) + a n * (1.2 * io (R s) + d * ‖R s‖ + d ^ 2 / 10 * (1 * a s))
  refine (Sg_mono fun n => cb (cb (acg (aadd (le_refl |⟪Ev B n (c • shf Z m Ω) - P (u n), c • shf Z m Ω⟫|) (amul (aip n1.le s1) (asub (adj (h2 n) (h4 n)).2 (amul m1 (aip (h3 n).1 n1.le)))))
    (by simp [P, e, n1, o, em]; ring) le_rfl))).trans ?_
  --> ⊢ (Sg N fun n => |⟪(Ev B n) (c • (shf Z m) Ω) - P (u n), c • (shf Z m) Ω⟫| + 1 * 1.2 * (a n * d ^ 2 / 10 + 1.2 * io (Q n) + d * ‖Q n‖ + 14 * d ^ 2 * (a n * 1))) ≤ 600 * d ^ 2
  have p1 := Sg_nn (N := N) fun n => (norm_nonneg _).trans (h3 n).1; have p2 := Sg_nn (N := N) fun n => norm_nonneg (R n)
  --> p1 : 0 ≤ Sg N a;  p2 : 0 ≤ Sg N fun n => ‖R n‖
  grw [Sg_add, t, e0, k1, k2]; simp only [Sg_add, Sg_cmul, Sg_mulc, div_eq_mul_inv, I]; grw [b2, b3, b4, b5, b6, b0, b0]
  --> ⊢ (6.05 * d + γ⁻¹ * (10 * γ * d + d ^ 2 * 10⁻¹ * 6)) ^ 2 + (6 * d ^ 2 + ((6 * 5⁻¹ + 6) * d ^ 2 + d * (40 * d)) + 6 * (10 * d ^ 2)) + (6 * d ^ 2 + d ^ 2 * 10⁻¹ * (6 * 6) + 6 * (1.2 * d ^ 2 + d * (10 * γ * d) + d ^ 2 * 10⁻¹ * (1 * 6))) + 1 * 1.2 * (6 * d ^ 2 * 10⁻¹ + 1.2 * (10 * d ^ 2) + d * (40 * d) + 14 * d ^ 2 * (6 * 1)) ≤ 600 * d ^ 2
  grw [show γ⁻¹ * (10 * γ * d + d ^ 2 * 10⁻¹ * 6) ≤ 10.1 * d by field_simp; linarith, γ1]; /-> ⊢ (6.05 * d + 10.1 * d) ^ 2 + … + (6 * d ^ 2 + d ^ 2 * 10⁻¹ * (6 * 6) + 6 * (1.2 * d ^ 2 + d * (10 * 3e-2 * d) + d ^ 2 * 10⁻¹ * (1 * 6))) + … ≤ 600 * d ^ 2 -/ linarith [sq_nonneg d]
end Q
end
end

section -- Q.Fock
noncomputable section
open Finset Real Filter Topology
set_option autoImplicit false
set_option maxHeartbeats 400000
namespace Q
variable {K N N' : ℕ} {c R η : ℝ}
abbrev Ms (K) := Multiset (Fin K)
abbrev Vc (K) := EuclideanSpace ℝ (Fin K)
abbrev Raw (K) := Bool → Ms K → ℝ
variable {m : Ms K} {F G : Ms K → ℝ} {x y : Vc K} {v w : Raw K}
def Bx (K N : ℕ) : Finset (Ms K) := (N • univ.val).powerset.toFinset.filter (·.card < N)
@[simp] lemma mem_Bx : m ∈ Bx K N ↔ m.card < N := by
  simp [Bx, Multiset.le_iff_count]; /-> ⊢ Multiset.card m < N → ∀ (a : Fin K), Multiset.count a m ≤ N -/ exact fun h k => (m.count_le_card k).trans h.le
def fw (m : Ms K) : ℝ := ∏ k, ((m.count k).factorial : ℝ)⁻¹
@[simp] lemma fw0 (m : Ms K) : 0 < fw m := by unfold fw; /-> ⊢ 0 < ∏ k, (↑(Multiset.count k m).factorial)⁻¹ -/ positivity
def Sn (N) (F : Ms K → ℝ) := ∑ m ∈ Bx K N, fw m * F m
@[simp] lemma Sn_add : Sn N (fun m => F m + G m) = Sn N F + Sn N G := by simp [Sn, mul_add, sum_add_distrib]
@[simp] lemma Sn_cmul : Sn N (c * F ·) = c * Sn N F := by simp [Sn, mul_sum, mul_left_comm]
@[simp] lemma Sn_sum {X} [Fintype X] (F : X → Ms K → ℝ) : Sn N (∑ k, F k ·) = ∑ k, Sn N (F k) := by simp only [Sn, mul_sum]; /-> ⊢ ∑ x ∈ Bx K N, ∑ i, fw x * F i x = ∑ k, ∑ m ∈ Bx K N, fw m * F k m -/ exact sum_comm
@[gcongr] lemma Sn_mono (h : ∀ m, m.card < N → F m ≤ G m) : Sn N F ≤ Sn N G := sum_le_sum fun m k => mul_le_mul_of_nonneg_left (h m (mem_Bx.1 k)) (fw0 m).le
lemma Sn_cg (h : ∀ m, m.card < N → F m = G m) : Sn N F = Sn N G := sum_congr rfl (by simp +contextual [h])
lemma Sn_le (h : N ≤ N') (z : ∀ m, N ≤ m.card → F m = 0) : Sn N F = Sn N' F := sum_subset (by intro; simp; omega) (by simp +contextual [z])
lemma Sn_adj (k) : Sn (N + 1) (fun m => m.count k * F m) = Sn N fun m => F (k ::ₘ m) := by
  refine (sum_of_injOn (k ::ₘ ·) (by intro; simp) (by intro; simp) (fun m a b => ?_) fun m _ => ?_).symm
  --> m : Multiset (Fin K);  a : m ∈ Bx K (N + 1);  b : m ∉ (fun x => k ::ₘ x) '' ↑(Bx K N)
  --> ⊢ fw m * (fun m => ↑(Multiset.count k m) * F m) m = 0
  · by_cases h : k ∈ m; obtain ⟨m, rfl⟩ := m.exists_cons_of_mem h; /-> a : k ::ₘ m ∈ Bx K (N + 1);  b : k ::ₘ m ∉ (fun x => k ::ₘ x) '' ↑(Bx K N);  h : k ∈ k ::ₘ m  ⊢ fw (k ::ₘ m) * (fun m => ↑(Multiset.count k m) * F m) (k ::ₘ m) = 0 -/ all_goals simp_all
  --> m : Multiset (Fin K);  x✝ : m ∈ Bx K N
  --> ⊢ fw m * (fun m => F (k ::ₘ m)) m = fw (k ::ₘ m) * (fun m => ↑(Multiset.count k m) * F m) (k ::ₘ m)
  simp [fw, Fintype.prod_eq_mul_prod_subtype_ne _ k, fun j : {j // j ≠ k} => j.2, Nat.factorial]; /-> ⊢ (↑(Multiset.count k m).factorial)⁻¹ * (∏ x, ↑(Multiset.count (↑x) m).factorial)⁻¹ * F (k ::ₘ m) = (↑(Multiset.count k m).factorial)⁻¹ * (↑(Multiset.count k m) + 1)⁻¹ * (∏ x, ↑(Multiset.count (↑x) m).factorial)⁻¹ * ((↑(Multiset.count k m) + 1) * F (k ::ₘ m)) -/ fld
lemma sum_cnt (m : Ms K) : ∑ k, (m.count k : ℝ) = m.card := mod_cast m.sum_count_eq_card (by simp)
lemma Sn_card : Sn (N + 1) (fun m => m.card * F m) = ∑ k, Sn N fun m => F (k ::ₘ m) := by simp only [← sum_cnt, sum_mul, Sn_sum, Sn_adj]
lemma ipV {X} [Fintype X] (x y : EuclideanSpace ℝ X) : ⟪x, y⟫ = ∑ k, x k * y k := sum_congr rfl fun _ _ => mul_comm ..
lemma nV {X} [Fintype X] (x : EuclideanSpace ℝ X) : ‖x‖ ^ 2 = ∑ k, x k ^ 2 := by simpa [sq] using ipV x x
def cr (w : Ms K → Vc K) (m : Ms K) := ∑ k, m.count k * w (m.erase k) k
abbrev an (F : Ms K → ℝ) (m : Ms K) : Vc K := .toLp 2 fun k => F (k ::ₘ m)
lemma cr_cg {v w : Ms K → Vc K} (h : ∀ k n, m = k ::ₘ n → v n k = w n k) : cr v m = cr w m :=
  sum_congr rfl fun k _ => by by_cases e : k ∈ m; rw [h k _ (m.cons_erase e).symm]; /-> e : k ∉ m  ⊢ ↑(Multiset.count k m) * (v (Multiset.erase m k)).ofLp k = ↑(Multiset.count k m) * (w (Multiset.erase m k)).ofLp k -/ simp [e]
lemma Sn_cr (z : ∀ m, N ≤ m.card → F m = 0) (w) : Sn N (fun m => F m * cr w m) = Sn N fun m => ⟪an F m, w m⟫ := by
  rw [Sn_le N.le_succ (by simp +contextual [z])]; /-> ⊢ (Sn N.succ fun m => F m * cr w m) = Sn N fun m => ⟪an F m, w m⟫ -/ simp [cr, mul_sum, mul_left_comm (F _), Sn_adj, ipV]
def mo (x : Vc K) (m : Ms K) := (m.map x).prod
@[simp] lemma mo_zero : mo x 0 = 1 := rfl
@[simp] lemma mo_cons {k} : mo x (k ::ₘ m) = x k * mo x m := by simp [mo]
lemma Sn_exp (f : ℕ → ℝ) : Sn N (fun m => f m.card * (mo x m * mo y m)) = ∑ n ∈ range N, f n * ⟪x, y⟫ ^ n / n.factorial := by
  induction' N with N ih generalizing f; /-> ⊢ (Sn 0 fun m => f (Multiset.card m) * (mo x m * mo y m)) = ∑ n ∈ range 0, f n * ⟪x, y⟫ ^ n / ↑n.factorial -/ simp [Sn, Bx]
  --> ih : ∀ (f : ℕ → ℝ), (Sn N fun m => f (Multiset.card m) * (mo x m * mo y m)) = ∑ n ∈ range N, f n * ⟪x, y⟫ ^ n / ↑n.factorial
  --> ⊢ (Sn (N + 1) …) = ∑ n ∈ range (N + 1), f n * ⟪x, y⟫ ^ n / ↑n.factorial
  trans Sn (N + 1) fun m => m.card * (f m.card / m.card * (mo x m * mo y m)) + if m = 0 then f 0 else 0
  --> ⊢ … = Sn (N + 1) fun m => ↑(Multiset.card m) * (f (Multiset.card m) / ↑(Multiset.card m) * (mo x m * mo y m)) + if m = 0 then f 0 else 0
  · exact Sn_cg fun m _ => by split_ifs with h; simp [h]; have := m.card_pos.2 h; /-> m : Ms K;  x✝ : Multiset.card m < N + 1;  h : ¬m = 0;  this : 0 < Multiset.card m  ⊢ f (Multiset.card m) * (mo x m * mo y m) = ↑(Multiset.card m) * (f (Multiset.card m) / ↑(Multiset.card m) * (mo x m * mo y m)) + 0 -/ fld
  --> ⊢ (Sn (N + 1) fun m => ↑(Multiset.card m) * (f (Multiset.card m) / ↑(Multiset.card m) * (mo x m * mo y m)) + if m = 0 then f 0 else 0) = …
  rw [Sn_add, Sn_card, sum_range_succ']; congr 1; swap; /-> ⊢ (Sn (N + 1) fun m => if m = 0 then f 0 else 0) = f 0 * ⟪x, y⟫ ^ 0 / ↑(Nat.factorial 0) -/ simp [Sn, fw]
  --> ⊢ (∑ k, Sn N fun m => f (k ::ₘ m).card / ↑(k ::ₘ m).card * (mo x (k ::ₘ m) * mo y (k ::ₘ m))) = ∑ k ∈ range N, f (k + 1) * ⟪x, y⟫ ^ (k + 1) / ↑(k + 1).factorial
  simp only [mo_cons, mul_mul_mul_comm _ (mo x _), mul_left_comm (_ / _) (x _ * _), Sn_cmul, Multiset.card_cons, ih fun n => f (n + 1) / ↑(n + 1)]
  --> ⊢ ∑ x_1, x.ofLp x_1 * y.ofLp x_1 * ∑ n ∈ range N, f (n + 1) / ↑(n + 1) * ⟪x, y⟫ ^ n / ↑n.factorial = …
  rw [← sum_mul, ← ipV, mul_sum]; congr! 1; simp [Nat.factorial]; /-> a✝ : x✝ ∈ range N  ⊢ ⟪x, y⟫ * (f (x✝ + 1) / (↑x✝ + 1) * ⟪x, y⟫ ^ x✝ / ↑x✝.factorial) = f (x✝ + 1) * ⟪x, y⟫ ^ (x✝ + 1) / ((↑x✝ + 1) * ↑x✝.factorial) -/ fld
abbrev Fk (K N) := EuclideanSpace ℝ (Bool × Bx K N)
def pj (N) : Raw K →ₗ[ℝ] Fk K N := ⟨⟨fun v => .toLp 2 fun p => v p.1 p.2 * √(fw p.2.1), fun _ _ => by ext; apply add_mul⟩, fun _ _ => by ext; /-> i✝ : Bool × ↥(Bx K N)  ⊢ ({ toFun := fun v => WithLp.toLp 2 fun p => v p.1 ↑p.2 * √(fw ↑p.2), map_add' := ⋯ }.toFun (x✝¹ • x✝)).ofLp i✝ = ((RingHom.id ℝ) x✝¹ • { toFun := fun v => WithLp.toLp 2 fun p => v p.1 ↑p.2 * √(fw ↑p.2), map_add' := ⋯ }.toFun x✝).ofLp i✝ -/ apply mul_assoc⟩
def lf : Fk K N →ₗ[ℝ] Raw K := .pi fun σ => .pi fun m => if h : m ∈ Bx K N then (√(fw m))⁻¹ • EuclideanSpace.projₗ (σ, ⟨m, h⟩) else 0
lemma lf_z (x : Fk K N) (σ m) (h : N ≤ m.card) : lf x σ m = 0 := by simp [lf, h.not_gt]
@[simp] lemma fw1 : √(fw m) ≠ 0 := (sqrt_pos.2 (fw0 m)).ne'
@[simp] lemma pj_lf (x : Fk K N) : pj N (lf x) = x := by ext; /-> i✝ : Bool × ↥(Bx K N)  ⊢ ((pj N) (lf x)).ofLp i✝ = x.ofLp i✝ -/ simp [pj, lf, -mem_Bx, mul_right_comm]
lemma lf_pj (σ) : lf (pj N v) σ m = if m.card < N then v σ m else 0 := by split_ifs <;> simp [pj, lf, *, mul_left_comm]
lemma pj_ip : ⟪pj N v, pj N w⟫ = ∑ σ, Sn N fun m => v σ m * w σ m := by
  rw [ipV, Fintype.sum_prod_type]; congr! 1; rw [Sn, ← sum_coe_sort (Bx K N)]; congr! 1 with m; dsimp [pj]; /-> x✝ : Bool;  a✝¹ : x✝ ∈ univ;  m : ↥(Bx K N);  a✝ : m ∈ univ  ⊢ v x✝ ↑m * √(fw ↑m) * (w x✝ ↑m * √(fw ↑m)) = fw ↑m * (v x✝ ↑m * w x✝ ↑m) -/ grind [sq_sqrt (fw0 m.1).le]
lemma pj_n2 : ‖pj N v‖ ^ 2 = ∑ σ, Sn N (v σ · ^ 2) := by rw [← real_inner_self_eq_norm_sq, pj_ip]; /-> ⊢ (∑ σ, Sn N fun m => v σ m * v σ m) = ∑ σ, Sn N fun x => v σ x ^ 2 -/ simp only [sq]
lemma pj_le (p : 0 ≤ c) (h : ∀ σ m, |v σ m| ≤ c * |w σ m|) : ‖pj N v‖ ≤ c * ‖pj N w‖ := le_of_sq_le_sq (by
  --> ⊢ ‖(pj N) v‖ ^ 2 ≤ (c * ‖(pj N) w‖) ^ 2
  simp only [mul_pow, pj_n2, mul_sum, ← Sn_cmul]; gcongr 2; grw [asq (h ..)]; simp [mul_pow]) pos
def co (p : Bool × Vc K) : Raw K := fun σ m => (if σ = p.1 then 1 else 0) * mo p.2 m
abbrev cc (N) (p : Bool × Vc K) := pj N (co p)
lemma cc_ip (p q : Bool × Vc K) : ⟪cc N p, cc N q⟫ = (if p.1 = q.1 then 1 else 0) * ∑ n ∈ range N, ⟪p.2, q.2⟫ ^ n / n.factorial := by
  simp only [pj_ip, co, mul_mul_mul_comm _ (mo _ _), fun c => @Sn_exp K N p.2 q.2 fun _ => c]; /-> ⊢ ∑ x, ∑ n ∈ range N, ((if x = p.1 then 1 else 0) * if x = q.1 then 1 else 0) * ⟪p.2, q.2⟫ ^ n / ↑n.factorial = … -/ cases p.1 <;> cases q.1 <;> simp
lemma cc_bd {p : Bool × Vc K} (h : ‖p.2‖ ≤ R) : ‖cc N p‖ ≤ √(exp (R ^ 2)) := le_sqrt_of_sq_le (by
  --> ⊢ ‖cc N p‖ ^ 2 ≤ rexp (R ^ 2)
  grw [← real_inner_self_eq_norm_sq, cc_ip, sum_le_exp_of_nonneg (by simp), ← h]; /-> ⊢ (if p.1 = p.1 then 1 else 0) * rexp ⟪p.2, p.2⟫ ≤ rexp (‖p.2‖ ^ 2) -/ simp)
lemma cc_ker (R) (e : 0 < η) : ∀ᶠ N in atTop, ∀ p q : Bool × Vc K, ‖p.2‖ ≤ R → ‖q.2‖ ≤ R → |(if p.1 = q.1 then 1 else 0) * exp ⟪p.2, q.2⟫ - ⟪cc N p, cc N q⟫| ≤ η := by
  refine (Metric.tendstoUniformlyOn_iff.1 (tendstoUniformlyOn_tsum_nat (s := {x | |x| ≤ R * R}) (f := fun n (x : ℝ) => x ^ n / n.factorial) (summable_pow_div_factorial (R * R))
    fun n x h => (adiv (apow h n)).trans (by simp)) η e).mono fun N h p q a b => ?_
  --> N : ℕ
  --> h : ∀ x ∈ {x | |x| ≤ R * R}, dist (∑' (n : ℕ), x ^ n / ↑n.factorial) (∑ n ∈ range N, x ^ n / ↑n.factorial) < η
  --> p q : Bool × Vc K;  a : ‖p.2‖ ≤ R;  b : ‖q.2‖ ≤ R
  rw [cc_ip]; split_ifs; simpa [exp_eq_exp_ℝ, NormedSpace.exp_eq_tsum_div, dist_eq] using (h _ (aip a b)).le; /-> h✝ : ¬p.1 = q.1  ⊢ |0 * rexp ⟪p.2, q.2⟫ - 0 * ∑ n ∈ range N, ⟪p.2, q.2⟫ ^ n / ↑n.factorial| ≤ η -/ simpa using e.le
lemma cc_span : Submodule.span ℝ (.range (@cc K N)) = ⊤ := by
  rw [← Submodule.orthogonal_eq_bot_iff, Submodule.eq_bot_iff]; intro x h; ext ⟨σ, m⟩
  --> x : Fk K N;  h : x ∈ (Submodule.span ℝ (Set.range (cc N)))ᗮ;  σ : Bool;  m : ↥(Bx K N)
  --> ⊢ x.ofLp (σ, m) = WithLp.ofLp 0 (σ, m)
  let f (m : Ms K) : (Fin K → ℝ) →* ℝ := ⟨⟨fun x => (m.map x).prod, by simp⟩, by simp⟩
  have := linearIndependent_iff'.1 ((linearIndependent_monoidHom _ ℝ).comp f fun a b e => Multiset.ext' fun k => by
    --> a b : Ms K;  e : f a = f b;  k : Fin K  ⊢ Multiset.count k a = Multiset.count k b
    have e := congr($e (Pi.mulSingle k 2)); simpa +contextual [f, Multiset.prod_map_eq_pow_single k] using e) (Bx K N) (fun m => fw m * lf x σ m) (funext fun y => by
    --> y : Fin K → ℝ  ⊢ (∑ i ∈ Bx K N, (fw i * lf x σ i) • ((fun f => ⇑f) ∘ f) i) y = 0 y
    have := h _ (Submodule.subset_span ⟨(σ, .toLp 2 y), rfl⟩); rw [← pj_lf x, pj_ip] at this
    --> this : (∑ σ_1, Sn N fun m => co (σ, WithLp.toLp 2 y) σ_1 m * lf x σ_1 m) = 0
    cases σ <;> simpa [co, Sn, mo, f, mul_right_comm, ← mul_assoc] using this) _ m.2
  --> this : fw ↑m * lf x σ ↑m = 0
  simpa [lf, -mem_Bx, (fw0 _).ne'] using this
lemma cc_dense (x : Fk K N) : ∃ C, ∀ η > 0, η ≤ 1 → ∃ v ∈ Submodule.span ℝ (.range co), ∀ N, ‖pj N (lf x - v)‖ ≤ η * C := by
  induction' (EuclideanSpace.basisFun _ ℝ).toBasis.mem_span x using Submodule.span_induction with x h x y _ _ a b c x _ a
  --> h : x ∈ Set.range ⇑(EuclideanSpace.basisFun (Bool × ↥(Bx K N)) ℝ).toBasis
  · obtain ⟨v, s, e⟩ : x ∈ (Submodule.span ℝ (.range co)).map (pj N) := by rw [Submodule.map_span, ← Set.range_comp]; /-> ⊢ x ∈ Submodule.span ℝ (Set.range (⇑(pj N) ∘ co)) -/ exact cc_span.ge trivial
    obtain ⟨k, C, b⟩ : (∀ t : ℝ, (fun σ m => t ^ m.card * v σ m) ∈ Submodule.span ℝ (.range co)) ∧ ∃ C, ∀ N, ‖pj N v‖ ≤ C := by
      clear e; induction' s using Submodule.span_induction with x h x y _ _ a b c x _ a
      --> h✝ : x✝ ∈ Set.range ⇑(EuclideanSpace.basisFun (Bool × ↥(Bx K N)) ℝ).toBasis;  x : Raw K
      --> h : x ∈ Set.range co
      --> ⊢ (∀ (t : ℝ), (fun σ m => t ^ Multiset.card m * x σ m) ∈ Submodule.span ℝ (Set.range co)) ∧ ∃ C, ∀ (N : ℕ), ‖(pj N) x‖ ≤ C
      · obtain ⟨p, rfl⟩ := h; /-> x : Fk K N;  h : x ∈ Set.range ⇑(EuclideanSpace.basisFun (Bool × ↥(Bx K N)) ℝ).toBasis;  p : Bool × Vc K  ⊢ (∀ (t : ℝ), (fun σ m => t ^ Multiset.card m * co p σ m) ∈ Submodule.span ℝ (Set.range co)) ∧ ∃ C, ∀ (N : ℕ), ‖(pj N) (co p)‖ ≤ C -/ exact ⟨fun t => Submodule.subset_span ⟨(p.1, t • p.2), by ext; simp [co, mo]⟩, _, fun _ => cc_bd le_rfl⟩
      --> ⊢ (∀ (t : ℝ), (fun σ m => t ^ Multiset.card m * 0 σ m) ∈ Submodule.span ℝ (Set.range co)) ∧ ∃ C, ∀ (N : ℕ), ‖(pj N) 0‖ ≤ C
      · exact ⟨by simp; exact zero_mem _, 0, by simp⟩
      --> h : x✝ ∈ Set.range ⇑(EuclideanSpace.basisFun (Bool × ↥(Bx K N)) ℝ).toBasis;  x y : Raw K
      --> hx✝ : x ∈ Submodule.span ℝ (Set.range co);  hy✝ : y ∈ Submodule.span ℝ (Set.range co)
      --> a : (∀ (t : ℝ), (fun σ m => t ^ Multiset.card m * x σ m) ∈ Submodule.span ℝ (Set.range co)) ∧ ∃ C, ∀ (N : ℕ), ‖(pj N) x‖ ≤ C
      --> b : (∀ (t : ℝ), (fun σ m => t ^ Multiset.card m * y σ m) ∈ Submodule.span ℝ (Set.range co)) ∧ ∃ C, ∀ (N : ℕ), ‖(pj N) y‖ ≤ C
      --> ⊢ (∀ (t : ℝ), (fun σ m => t ^ Multiset.card m * (x + y) σ m) ∈ Submodule.span ℝ (Set.range co)) ∧ ∃ C, ∀ (N : ℕ), ‖(pj N) (x + y)‖ ≤ C
      · exact ⟨fun t => by convert add_mem (a.1 t) (b.1 t); simp [mul_add], _, fun N => by rw [map_add]; /-> x✝¹ x✝ : Fk K N✝;  h : x✝ ∈ Set.range ⇑(EuclideanSpace.basisFun (Bool × ↥(Bx K N✝)) ℝ).toBasis  ⊢ ‖(pj N) x + (pj N) y‖ ≤ ?m.347 -/ exact norm_add_le_of_le (a.2.choose_spec N) (b.2.choose_spec N)⟩
      --> h : x✝ ∈ Set.range ⇑(EuclideanSpace.basisFun (Bool × ↥(Bx K N)) ℝ).toBasis;  c : ℝ;  x : Raw K
      --> hx✝ : x ∈ Submodule.span ℝ (Set.range co)
      --> a : (∀ (t : ℝ), (fun σ m => t ^ Multiset.card m * x σ m) ∈ Submodule.span ℝ (Set.range co)) ∧ ∃ C, ∀ (N : ℕ), ‖(pj N) x‖ ≤ C
      --> ⊢ (∀ (t : ℝ), (fun σ m => t ^ Multiset.card m * (c • x) σ m) ∈ Submodule.span ℝ (Set.range co)) ∧ ∃ C, ∀ (N : ℕ), ‖(pj N) (c • x)‖ ≤ C
      exact ⟨fun t => by convert Submodule.smul_mem _ c (a.1 t); simp; ring, _, fun N => by rw [map_smul]; /-> x✝¹ x✝ : Fk K N✝;  h : x✝ ∈ Set.range ⇑(EuclideanSpace.basisFun (Bool × ↥(Bx K N✝)) ℝ).toBasis  ⊢ ‖c • (pj N) x‖ ≤ ?m.468 -/ exact nsm le_rfl (a.2.choose_spec N)⟩
    obtain ⟨⟨τ, n, l⟩, h⟩ := h
    --> τ : Bool;  n : Ms K;  l : n ∈ Bx K N
    --> h : (EuclideanSpace.basisFun (Bool × ↥(Bx K N)) ℝ).toBasis (τ, ⟨n, l⟩) = x
    refine ⟨C, fun η p q => ⟨_, Submodule.smul_mem _ (η ^ n.card)⁻¹ (k η), fun N' => ?_⟩⟩
    --> η : ℝ;  p : η > 0;  q : η ≤ 1;  N' : ℕ
    --> ⊢ ‖(pj N') (lf x - (η ^ Multiset.card n)⁻¹ • fun σ m => η ^ Multiset.card m * v σ m)‖ ≤ η * C
    grw [← b N']; refine pj_le p.le fun σ m => ?_; have a := e ▸ @lf_pj K N m v σ; dsimp; rw [a]; split_ifs at a ⊢ with i
    --> σ : Bool;  m : Ms K;  i : Multiset.card m < N;  a : lf x σ m = v σ m
    --> ⊢ |v σ m - (η ^ Multiset.card n)⁻¹ * (η ^ Multiset.card m * v σ m)| ≤ η * |v σ m|
    · by_cases j : m = n; simp [j, p.ne', p]; /-> j : ¬m = n -/ simp [← a, ← h, lf, i, j]
    --> σ : Bool;  m : Ms K;  i : ¬Multiset.card m < N;  a : lf x σ m = 0
    --> ⊢ |0 - (η ^ Multiset.card n)⁻¹ * (η ^ Multiset.card m * v σ m)| ≤ η * |v σ m|
    grw [zero_sub, abs_neg, abs_mul, abs_mul, abs_of_pos (pow_pos p _), pow_le_pow_of_le_one p.le q ((mem_Bx.1 l).trans_le (not_lt.1 i)), abs_of_pos pos, pow_succ]; /-> ⊢ (η ^ Multiset.card n)⁻¹ * (η ^ Multiset.card n * η * |v σ m|) ≤ η * |v σ m| -/ fld
  --> ⊢ ∃ C, ∀ η > 0, η ≤ 1 → ∃ v ∈ Submodule.span ℝ (Set.range co), ∀ (N_1 : ℕ), ‖(pj N_1) (lf 0 - v)‖ ≤ η * C
  · exact ⟨0, fun _ _ _ => ⟨0, by simp⟩⟩
  --> y : Fk K N
  --> hx✝ : x ∈ Submodule.span ℝ (Set.range ⇑(EuclideanSpace.basisFun (Bool × ↥(Bx K N)) ℝ).toBasis)
  --> hy✝ : y ∈ Submodule.span ℝ (Set.range ⇑(EuclideanSpace.basisFun (Bool × ↥(Bx K N)) ℝ).toBasis)
  --> a : ∃ C, ∀ η > 0, η ≤ 1 → ∃ v ∈ Submodule.span ℝ (Set.range co), ∀ (N_1 : ℕ), ‖(pj N_1) (lf x - v)‖ ≤ η * C
  --> b : ∃ C, ∀ η > 0, η ≤ 1 → ∃ v ∈ Submodule.span ℝ (Set.range co), ∀ (N_1 : ℕ), ‖(pj N_1) (lf y - v)‖ ≤ η * C
  --> ⊢ ∃ C, ∀ η > 0, η ≤ 1 → ∃ v ∈ Submodule.span ℝ (Set.range co), ∀ (N_1 : ℕ), ‖(pj N_1) (lf (x + y) - v)‖ ≤ η * C
  · obtain ⟨C, a⟩ := a; obtain ⟨D, b⟩ := b; refine ⟨C + D, fun η p q => ?_⟩; obtain ⟨v, s, a⟩ := a η p q; obtain ⟨w, t, b⟩ := b η p q
    --> C : ℝ
    --> a✝ : ∀ η > 0, η ≤ 1 → ∃ v ∈ Submodule.span ℝ (Set.range co), ∀ (N_1 : ℕ), ‖(pj N_1) (lf x - v)‖ ≤ η * C
    --> D : ℝ
    --> b✝ : ∀ η > 0, η ≤ 1 → ∃ v ∈ Submodule.span ℝ (Set.range co), ∀ (N_1 : ℕ), ‖(pj N_1) (lf y - v)‖ ≤ η * D
    --> η : ℝ;  p : η > 0;  q : η ≤ 1;  v : Raw K;  s : v ∈ Submodule.span ℝ (Set.range co)
    --> a : ∀ (N_1 : ℕ), ‖(pj N_1) (lf x - v)‖ ≤ η * C;  w : Raw K;  t : w ∈ Submodule.span ℝ (Set.range co)
    --> b : ∀ (N_1 : ℕ), ‖(pj N_1) (lf y - w)‖ ≤ η * D
    --> ⊢ ∃ v ∈ Submodule.span ℝ (Set.range co), ∀ (N_1 : ℕ), ‖(pj N_1) (lf (x + y) - v)‖ ≤ η * (C + D)
    exact ⟨_, add_mem s t, fun N => by grw [map_add, add_sub_add_comm, map_add, norm_add_le, a, b, mul_add]⟩
  --> c : ℝ;  hx✝ : x ∈ Submodule.span ℝ (Set.range ⇑(EuclideanSpace.basisFun (Bool × ↥(Bx K N)) ℝ).toBasis)
  --> a : ∃ C, ∀ η > 0, η ≤ 1 → ∃ v ∈ Submodule.span ℝ (Set.range co), ∀ (N_1 : ℕ), ‖(pj N_1) (lf x - v)‖ ≤ η * C
  --> ⊢ ∃ C, ∀ η > 0, η ≤ 1 → ∃ v ∈ Submodule.span ℝ (Set.range co), ∀ (N_1 : ℕ), ‖(pj N_1) (lf (c • x) - v)‖ ≤ η * C
  obtain ⟨C, a⟩ := a; refine ⟨|c| * C, fun η p q => ?_⟩; obtain ⟨v, s, a⟩ := a η p q
  --> C : ℝ
  --> a✝ : ∀ η > 0, η ≤ 1 → ∃ v ∈ Submodule.span ℝ (Set.range co), ∀ (N_1 : ℕ), ‖(pj N_1) (lf x - v)‖ ≤ η * C
  --> η : ℝ;  p : η > 0;  q : η ≤ 1;  v : Raw K;  s : v ∈ Submodule.span ℝ (Set.range co)
  --> a : ∀ (N_1 : ℕ), ‖(pj N_1) (lf x - v)‖ ≤ η * C
  --> ⊢ ∃ v ∈ Submodule.span ℝ (Set.range co), ∀ (N_1 : ℕ), ‖(pj N_1) (lf (c • x) - v)‖ ≤ η * (|c| * C)
  exact ⟨_, Submodule.smul_mem _ c s, fun N => by grw [map_smul, ← smul_sub, map_smul, nsm le_rfl (a N), mul_left_comm]⟩
/-- A spin coupled to bosons. -/
structure Sb (K : ℕ) where
  Ω : Vc K →ₗ[ℝ] Vc K
  g : Vc K
  (μ b E : ℝ)
def Zf : Fk K N →ₗ[ℝ] Fk K N := ⟨⟨fun v => .toLp 2 fun p => v p * sg p.1, fun _ _ => by ext; apply add_mul⟩, fun _ _ => by ext; /-> i✝ : Bool × ↥(Bx K N)  ⊢ ({ toFun := fun v => WithLp.toLp 2 fun p => v.ofLp p * sg p.1, map_add' := ⋯ }.toFun (x✝¹ • x✝)).ofLp i✝ = ((RingHom.id ℝ) x✝¹ • { toFun := fun v => WithLp.toLp 2 fun p => v.ofLp p * sg p.1, map_add' := ⋯ }.toFun x✝).ofLp i✝ -/ apply mul_assoc⟩
lemma Zf_pj : Zf (pj N v) = pj N fun σ m => sg σ * v σ m := by ext; simp [Zf, pj]; /-> i✝ : Bool × ↥(Bx K N)  ⊢ v i✝.1 ↑i✝.2 * √(fw ↑i✝.2) * sg i✝.1 = sg i✝.1 * v i✝.1 ↑i✝.2 * √(fw ↑i✝.2) -/ ring
lemma Zf_sy : Sy (@Zf K N) := fun x y => by simp [ipV, Zf, mul_assoc, mul_comm (sg _)]
lemma Zf_bd (h : |c| ≤ 1) (x : Fk K N) : ‖Zf x‖ ≤ ‖x‖ ∧ ‖shf Zf c x‖ ≤ 2 * ‖x‖ :=
  have k : ‖Zf x‖ ≤ ‖x‖ := by simp [EuclideanSpace.norm_eq, Zf]
  ⟨k, (norm_sub_le_of_le k (nsm h (le_refl ‖x‖))).trans lin⟩
namespace Sb
variable (M : Sb K)
def W (v : Raw K) (σ m) := M.Ω (an (v σ) m) - ((sg σ - M.μ) * v σ m) • M.g
def H : Raw K →ₗ[ℝ] Raw K := ⟨⟨fun v σ m => (M.E - M.b * sg σ) * v σ m - v (!σ) m - (sg σ - M.μ) * ⟪M.g, an (v σ) m⟫ + cr (M.W v σ) m,
  fun v w => by ext; simp [cr, W, show ∀ (F G : Ms K → ℝ) m, an (F + G) m = an F m + an G m from fun _ _ _ => rfl, mul_add, mul_sub, add_mul, sum_add_distrib]; /-> x✝¹ : Bool  ⊢ (long) -/ ring⟩,
  fun c v => by ext; /-> x✝¹ : Bool  ⊢ { toFun := fun v σ m => (M.E - M.b * sg σ) * v σ m - v (!σ) m - (sg σ - M.μ) * ⟪M.g, an (v σ) m⟫ + cr (M.W v σ) m, map_add' := ⋯ }.toFun (c • v) x✝¹ x✝ = ((RingHom.id ℝ) c • { toFun := fun v σ m => (M.E - M.b * sg σ) * v σ m - v (!σ) m - (sg σ - M.μ) * ⟪M.g, an (v σ) m⟫ + cr (M.W v σ) m, map_add' := ⋯ }.toFun v) x✝¹ x✝ -/ simp [cr, W, show ∀ (F : Ms K → ℝ) m, an (c • F) m = c • an F m from fun _ _ => rfl, mul_add, mul_sub, mul_sum, mul_left_comm _ c, mul_assoc]⟩
lemma H_ap (σ) : M.H v σ m = (M.E - M.b * sg σ) * v σ m - v (!σ) m - (sg σ - M.μ) * ⟪M.g, an (v σ) m⟫ + cr (M.W v σ) m := rfl
def A (N) : Fk K N →ₗ[ℝ] Fk K N := pj N ∘ₗ M.H ∘ₗ lf
def fm (v w : Raw K) (m) := ∑ σ, (v σ m * ((M.E - M.b * sg σ) * w σ m - w (!σ) m - (sg σ - M.μ) * ⟪M.g, an (w σ) m⟫) + ⟪an (v σ) m, M.W w σ m⟫)
lemma form (x y : Fk K N) : ⟪x, M.A N y⟫ = Sn N (M.fm (lf x) (lf y)) := by
  nth_rw 1 [← pj_lf x]; unfold fm; /-> ⊢ ⟪(pj N) (lf x), (M.A N) y⟫ = Sn N fun m => ∑ σ, (lf x σ m * ((M.E - M.b * sg σ) * lf y σ m - lf y (!σ) m - (sg σ - M.μ) * ⟪M.g, an (lf y σ) m⟫) + ⟪an (lf x σ) m, M.W (lf y) σ m⟫) -/ simp only [A, LinearMap.comp_apply, pj_ip, H_ap, mul_add, Sn_add, Sn_sum, Sn_cr (lf_z x _)]
lemma sy (s : Sy M.Ω) (N) : Sy (M.A N) := fun x y => by
  --> ⊢ ⟪(M.A N) x, y⟫ = ⟪x, (M.A N) y⟫
  rw [icomm, form, form]; /-> ⊢ Sn N (M.fm (lf y) (lf x)) = Sn N (M.fm (lf x) (lf y)) -/ exact Sn_cg fun m _ => by simp [fm, W, s.sw (an (lf x _) m) (an (lf y _) m), icomm M.g]; /-> m : Ms K;  x✝ : Multiset.card m < N  ⊢ (long) -/ ring
lemma H_tr (h : m.card ≤ N) (σ) : M.H (lf (pj (N + 1) v)) σ m = M.H v σ m + if m.card = N then (sg σ - M.μ) * ⟪M.g, an (v σ) m⟫ else 0 := by
  rw [H_ap, H_ap, cr_cg (w := M.W v σ) (by rintro k n rfl; simp at h; /-> k : Fin K;  n : Multiset (Fin K);  h : n.card < N  ⊢ (M.W (lf ((pj (N + 1)) v)) σ n).ofLp k = (M.W v σ n).ofLp k -/ simp [W, an, lf_pj, h, h.le])]
  --> ⊢ (M.E - M.b * sg σ) * lf ((pj (N + 1)) v) σ m - lf ((pj (N + 1)) v) (!σ) m - (sg σ - M.μ) * ⟪M.g, an (lf ((pj (N + 1)) v) σ) m⟫ + cr (M.W v σ) m = (M.E - M.b * sg σ) * v σ m - v (!σ) m - (sg σ - M.μ) * ⟪M.g, an (v σ) m⟫ + cr (M.W v σ) m + …
  rcases h.eq_or_lt with e | e; simp [ipV, lf_pj, e]; ring; /-> e : Multiset.card m < N -/ simp [ipV, lf_pj, e, h, e.ne]
lemma A_sh (κ e : ℝ) (x : Fk K N) : A {M with b := M.b + κ, E := M.E + e} N x = M.A N x - κ • Zf x + e • x := by
  have : H {M with b := M.b + κ, E := M.E + e} (lf x) = M.H (lf x) - κ • (fun σ m => sg σ * lf x σ m) + e • lf x := by ext; simp [H_ap, cr, W]; /-> x✝¹ : Bool;  x✝ : Ms K  ⊢ (long) -/ ring
  simp [A, this, ← Zf_pj]
def wg (e : ℝ) (σ x) := exp (e * (M.b * sg σ + (sg σ - M.μ) * ⟪M.g, x⟫ - M.E))
def nx (e : ℝ) (σ x) := x + (e * (sg σ - M.μ)) • M.g - e • M.Ω (x + (e * (sg σ - M.μ)) • M.g)
lemma cons (R) (e0 : 0 < η) : ∀ᶠ N in atTop, ∀ᶠ e in 𝓝 0, ∀ σ x, ‖x‖ ≤ R →
    ‖M.wg e σ x • cc N (σ, M.nx e σ x) + (e * M.wg e (!σ) x) • cc N (!σ, M.nx e (!σ) x) - cc N (σ, x) + e • M.A N (cc N (σ, x))‖ ≤ |e| * (3 * η) := by
  let C := (1 + |M.μ|) * (‖M.g‖ * R); rw [← map_add_atTop_eq_nat 1, eventually_map]
  --> ⊢ ∀ᶠ (a : ℕ) in atTop, ∀ᶠ (e : ℝ) in 𝓝 0, ∀ (σ : Bool) (x : Vc K), ‖x‖ ≤ R → ‖M.wg e σ x • cc (a + 1) (σ, M.nx e σ x) + (e * M.wg e (!σ) x) • cc (a + 1) (!σ, M.nx e (!σ) x) - cc (a + 1) (σ, x) + e • (M.A (a + 1)) (cc (a + 1) (σ, x))‖ ≤ |e| * (3 * η)
  refine ((Zr.cm (FloorSemiring.tendsto_pow_div_factorial_atTop (R ^ 2)) (C ^ 2)).le (η ^ 2) pos).mono fun N h => eventually_all.2 fun σ => ?_
  --> N : ℕ;  h : C ^ 2 * ((R ^ 2) ^ N / ↑N.factorial) ≤ η ^ 2;  σ : Bool
  --> ⊢ ∀ᶠ (x : ℝ) in 𝓝 0, ∀ (x_1 : Vc K), ‖x_1‖ ≤ R → ‖M.wg x σ x_1 • cc (N + 1) (σ, M.nx x σ x_1) + (x * M.wg x (!σ) x_1) • cc (N + 1) (!σ, M.nx x (!σ) x_1) - cc (N + 1) (σ, x_1) + x • (M.A (N + 1)) (cc (N + 1) (σ, x_1))‖ ≤ |x| * (3 * η)
  simp only [← mem_closedBall_zero_iff (r := R)]; refine (isCompact_closedBall ..).eventually_forall_of_forall_eventually fun x b => ?_
  --> x : Vc K;  b : x ∈ Metric.closedBall 0 R
  --> ⊢ ∀ᶠ (z : ℝ × Vc K) in 𝓝 (0, x), ‖M.wg z.1 σ z.2 • cc (N + 1) (σ, M.nx z.1 σ z.2) + (z.1 * M.wg z.1 (!σ) z.2) • cc (N + 1) (!σ, M.nx z.1 (!σ) z.2) - cc (N + 1) (σ, z.2) + z.1 • (M.A (N + 1)) (cc (N + 1) (σ, z.2))‖ ≤ |z.1| * (3 * η)
  rw [mem_closedBall_zero_iff] at b
  --> b : ‖x‖ ≤ R
  have t : ‖M.A _ (cc _ (σ, x)) - pj (N + 1) (M.H (co (σ, x)))‖ ≤ η := by
    refine le_of_sq_le_sq (le_trans ?_ ((@Sn_exp K (N + 1) x x fun n => if n = N then C ^ 2 else 0).trans_le (by grw [← h, ← b]; simp [ite_div, mul_div_assoc]))) e0.le
    --> ⊢ … ^ 2 ≤ Sn (N + 1) fun m => (if Multiset.card m = N then C ^ 2 else 0) * (mo x m * mo x m)
    rw [A, LinearMap.comp_apply, ← map_sub, pj_n2, ← Sn_sum]; refine Sn_mono fun m l => ?_
    --> m : Ms K;  l : Multiset.card m < N + 1
    --> ⊢ ∑ k, ((M.H ∘ₗ lf) (cc (N + 1) (σ, x)) - M.H (co (σ, x))) k m ^ 2 ≤ …
    have a τ : an (co (σ, x) τ) m = co (σ, x) τ m • x := by ext; simp [co, -ite_mul, -mul_ite]; /-> i✝ : Fin K  ⊢ (if τ = σ then 1 else 0) * (x.ofLp i✝ * mo x m) = (if τ = σ then 1 else 0) * mo x m * x.ofLp i✝ -/ ring
    have := asq (amul (asub (@sg_le σ) (le_refl |M.μ|)) (aip (le_refl ‖M.g‖) b))
    --> this : ((sg σ - M.μ) * ⟪M.g, x⟫) ^ 2 ≤ ((1 + |M.μ|) * (‖M.g‖ * R)) ^ 2
    simp [M.H_tr (Nat.le_of_lt_succ l), a, co]; /-> ⊢ (if Multiset.card m = N then ((1 - M.μ) * ⟪M.g, if σ = true then mo x m • x else 0⟫) ^ 2 + ((-1 - M.μ) * ⟪M.g, if σ = false then mo x m • x else 0⟫) ^ 2 else 0) ≤ if Multiset.card m = N then C ^ 2 * (mo x m * mo x m) else 0 -/ cases σ <;> split_ifs <;> simp_all [C] <;> lc mo x m ^ 2 * this
  --> t : ‖(M.A (N + 1)) (cc (N + 1) (σ, x)) - (pj (N + 1)) (M.H (co (σ, x)))‖ ≤ η
  generalize N + 1 = N at t ⊢
  --> h : C ^ 2 * ((R ^ 2) ^ N✝ / ↑N✝.factorial) ≤ η ^ 2
  --> t : ‖(M.A N) (cc N (σ, x)) - (pj N) (M.H (co (σ, x)))‖ ≤ η
  --> ⊢ ∀ᶠ (z : ℝ × Vc K) in 𝓝 (0, x), ‖M.wg z.1 σ z.2 • cc N (σ, M.nx z.1 σ z.2) + (z.1 * M.wg z.1 (!σ) z.2) • cc N (!σ, M.nx z.1 (!σ) z.2) - cc N (σ, z.2) + z.1 • (M.A N) (cc N (σ, z.2))‖ ≤ |z.1| * (3 * η)
  have c m : ContDiff ℝ 1 fun x : Vc K => mo x m := by induction m using Multiset.induction <;> simp <;> fun_prop
  have c σ : ContDiff ℝ 1 fun x : Vc K => cc N (σ, x) := contDiff_euclidean.2 fun i => by dsimp [cc, pj, co]; /-> t : ‖(M.A N) (cc N (σ✝, x)) - (pj N) (M.H (co (σ✝, x)))‖ ≤ η;  i : Bool × ↥(Bx K N)  ⊢ ContDiff ℝ 1 fun x => (if i.1 = σ then 1 else 0) * mo x ↑i.2 * √(fw ↑i.2) -/ exact ((contDiff_const (c := if i.1 = σ then (1 : ℝ) else 0)).mul (c _)).mul contDiff_const
  have o : ContDiff ℝ 1 M.Ω := M.Ω.toContinuousLinearMap.contDiff
  have d σ m : HD (fun e => mo (M.nx e σ x) m) (cr (mo x · • ((sg σ - M.μ) • M.g - M.Ω x)) m) 0 := by
    induction' m using Multiset.induction with k m ih; /-> ⊢ HD (fun e => mo (M.nx e σ x) 0) (cr (fun x_1 => mo x x_1 • ((sg σ - M.μ) • M.g - M.Ω x)) 0) 0 -/ simpa [cr] using hasDerivAt_const ..
    --> k : Fin K;  m : Multiset (Fin K)
    --> ih : HD (fun e => mo (M.nx e σ x) m) (cr (fun x_1 => mo x x_1 • ((sg σ - M.μ) • M.g - M.Ω x)) m) 0
    --> ⊢ HD (fun e => mo (M.nx e σ x) (k ::ₘ m)) (cr (fun x_1 => mo x x_1 • ((sg σ - M.μ) • M.g - M.Ω x)) (k ::ₘ m)) 0
    simp only [mo_cons]; refine (HasDerivAt.mul (.cg (b := (sg σ - M.μ) * M.g k - M.Ω x k) (by simp [nx]; hd []) (by simp)) ih).cg ?_
    --> ⊢ ((sg σ - M.μ) * M.g.ofLp k - (M.Ω x).ofLp k) * mo (M.nx 0 σ x) m + (M.nx 0 σ x).ofLp k * cr … m = cr (fun x_1 => mo x x_1 • ((sg σ - M.μ) • M.g - M.Ω x)) (k ::ₘ m)
    simp only [cr, Multiset.count_cons, Nat.cast_add, add_mul, sum_add_distrib, mul_sum]; simp [nx]; rw [add_comm, mul_comm]; congr! 2 with j
    --> j : Fin K;  a✝ : j ∈ univ
    --> ⊢ x.ofLp k * (↑(Multiset.count j m) * (mo x (m.erase j) * ((sg σ - M.μ) * M.g.ofLp j - (M.Ω x).ofLp j))) = ↑(Multiset.count j m) * (mo x ((k ::ₘ m).erase j) * ((sg σ - M.μ) * M.g.ofLp j - (M.Ω x).ofLp j))
    by_cases h : j ∈ m <;> simp [Multiset.erase_cons_tail_of_mem, h]; /-> h : j ∈ m  ⊢ … = ↑(Multiset.count j m) * (x.ofLp k * mo x (m.erase j) * …) -/ ring
  let F (p : ℝ × Vc K) := M.wg p.1 σ p.2 • cc N (σ, M.nx p.1 σ p.2) + (p.1 * M.wg p.1 (!σ) p.2) • cc N (!σ, M.nx p.1 (!σ) p.2)
  have f : ContDiff ℝ 1 F := by
    have a σ : ContDiff ℝ 1 fun p : ℝ × _ => cc N (σ, M.nx p.1 σ p.2) := (c _).comp (by unfold nx; /-> t : ‖(M.A N) (cc N (σ✝, x)) - (pj N) (M.H (co (σ✝, x)))‖ ≤ η  ⊢ ContDiff ℝ 1 fun p => p.2 + (p.1 * (sg σ - M.μ)) • M.g - p.1 • M.Ω (p.2 + (p.1 * (sg σ - M.μ)) • M.g) -/ fun_prop)
    --> a : ∀ (σ : Bool), ContDiff ℝ 1 fun p => cc N (σ, M.nx p.1 σ p.2)
    have b : ContDiff ℝ 1 fun p : ℝ × _ => ⟪M.g, p.2⟫ := .inner ℝ contDiff_const contDiff_snd
    --> b : ContDiff ℝ 1 fun p => ⟪M.g, p.2⟫
    refine .add (.fun_smul ?_ (a _)) (.fun_smul ?_ (a _)) <;> unfold wg <;> fun_prop
  have f := f.contDiffAt (x := (0, x)) |>.hasStrictFDerivAt one_ne_zero
  --> f : HasStrictFDerivAt F (fderiv ℝ F (0, x)) (0, x)
  have e : fderiv ℝ F (0, x) (1, 0) = -pj N (M.H (co (σ, x))) := by
    have a τ m : an (co (σ, x) τ) m = co (σ, x) τ m • x := by ext; simp [co, -ite_mul, -mul_ite]; ring
    ext i; refine ((EuclideanSpace.proj i).hasFDerivAt.comp_hasDerivAt 0 (f.hasFDerivAt.comp_hasDerivAt 0 ((hasDerivAt_id' (0 : ℝ)).prodMk (hasDerivAt_const _ x)))).unique
      (.cg (by dsimp [F, Function.comp_def, cc, pj, co, wg]; hd [d .., hasDerivAt_const _ (if i.1 = σ then 1 else 0), hasDerivAt_const _ (if i.1 = !σ then 1 else 0)]) ?_)
    --> i : Bool × ↥(Bx K N)  ⊢ (long)
    simp [pj, H_ap, cr, W, a, co, nx]; cases i.1 <;> cases σ <;> simp [mul_sub (_ : ℝ), mul_left_comm (mo x _), mul_assoc] <;> ring
  filter_upwards [((continuous_id.prodMk (continuous_const.prodMk continuous_snd)).tendsto (0, x)).eventually (f.isLittleO.def e0),
    ((((M.A N).continuous_of_finiteDimensional.comp (c σ).continuous.snd').sub continuous_const).norm.tendsto ((0 : ℝ), x)).eventually_le_const (t.trans_lt (lt_two_mul_self e0))] with ⟨r, y⟩ a b
  --> r : ℝ;  y : Vc K
  --> a : ‖F (id (r, y)) - F (0, (r, y).2) - (fderiv ℝ F (0, x)) (id (r, y) - (0, (r, y).2))‖ ≤ η * ‖id (r, y) - (0, (r, y).2)‖
  --> b : ‖((⇑(M.A N) ∘ fun x => cc N (σ, x.2)) - fun x_1 => (pj N) (M.H (co (σ, x)))) (r, y)‖ ≤ 2 * η
  --> ⊢ ‖M.wg (r, y).1 σ (r, y).2 • cc N (σ, M.nx (r, y).1 σ (r, y).2) + ((r, y).1 * M.wg (r, y).1 (!σ) (r, y).2) • cc N (!σ, M.nx (r, y).1 (!σ) (r, y).2) - cc N (σ, (r, y).2) + (r, y).1 • (M.A N) (cc N (σ, (r, y).2))‖ ≤ |(r, y).1| * (3 * η)
  dsimp at a b; rw [show (r - 0, y - y) = r • (1, 0) by simp, map_smul, e] at a
  --> a : ‖F (r, y) - F (0, y) - r • -(pj N) (M.H (co (σ, x)))‖ ≤ η * max |r - 0| ‖y - y‖
  --> b : ‖(M.A N) (cc N (σ, y)) - (pj N) (M.H (co (σ, x)))‖ ≤ 2 * η
  refine le_trans (le_of_eq (congrArg _ ?_)) ((norm_add_le_of_le a (nsm (le_refl |r|) b)).trans (by simp; linarith)); simp [F, wg, nx]; module
lemma gap {δ r : ℝ} {u : Vc K} {s : Bool → ℝ} (o : Sy M.Ω) (p : ∀ x, 0 ≤ ⟪x, M.Ω x⟫) (e : M.Ω u = M.g) (s1 : ∑ σ, s σ ^ 2 = 1) (r1 : 1 ≤ r) (d0 : 0 < δ)
    (h : ∀ x y, r * (1.57 * (x ^ 2 + y ^ 2) - 2 * (s true * x + s false * y) ^ 2) ≤ (M.E - M.b - (1 - M.μ) ^ 2 * ⟪u, M.g⟫) * x ^ 2 + (M.E + M.b - (1 + M.μ) ^ 2 * ⟪u, M.g⟫) * y ^ 2 - 2 * x * y) (x : Fk K (N + 1))
    (a : 0 ≤ ⟪x, M.A _ x⟫) (b : 0 ≤ ⟪x, A {M with Ω := shf M.Ω δ, E := M.E + 0.584 * δ} _ x⟫) :
    δ * (0.201 * ‖x‖ ^ 2 - ⟪∑ σ, s σ • cc _ (σ, 0), x⟫ ^ 2) ≤ (1 + δ / 2) * ⟪x, M.A _ x⟫ := by
  have n σ := Sn_cr (lf_z x σ) (an (lf x σ)); have r0 : 0 < r := lin
  --> n : ∀ (σ : Bool), (Sn (N + 1) fun m => lf x σ m * cr (an (lf x σ)) m) = Sn (N + 1) fun m => ⟪an (lf x σ) m, an (lf x σ) m⟫
  have z (m : Ms K) : mo 0 m = if m = 0 then 1 else 0 := by induction m using Multiset.induction <;> simp
  have c F m : cr (@an K F) m = m.card * F m := by rw [cr_cg (w := fun _ => .toLp 2 fun _ => F m) (by grind), cr, ← sum_cnt, sum_mul]
  have f : ⟪∑ σ, s σ • cc _ (σ, 0), pj (N + 1) (lf x)⟫ ^ 2 = Sn (N + 1) fun m => if m = 0 then (∑ σ, s σ * lf x σ m) ^ 2 else 0 := by simp [-pj_lf, pj_ip, co, z, Sn, fw]
  --> f : ⟪∑ σ, s σ • cc (N + 1) (σ, 0), (pj (N + 1)) (lf x)⟫ ^ 2 = Sn (N + 1) fun m => if m = 0 then (∑ σ, s σ * lf x σ m) ^ 2 else 0
  have x2 := @pj_n2 K (N + 1) (lf x); rw [pj_lf] at f x2; rw [form] at *; simp only [c, real_inner_self_eq_norm_sq] at n; rw [f, x2]; generalize lf x = v at *
  --> v : Raw K;  a : 0 ≤ Sn (N + 1) (M.fm v v)
  --> b : 0 ≤ Sn (N + 1) ({ Ω := shf M.Ω δ, g := M.g, μ := M.μ, b := M.b, E := M.E + 0.584 * δ }.fm v v)
  --> f : ⟪∑ σ, s σ • cc (N + 1) (σ, 0), x⟫ ^ 2 = Sn (N + 1) fun m => if m = 0 then (∑ σ, s σ * v σ m) ^ 2 else 0
  --> x2 : ‖x‖ ^ 2 = ∑ σ, Sn (N + 1) fun x => v σ x ^ 2
  --> n : ∀ (σ : Bool), (Sn (N + 1) fun m => v σ m * (↑(Multiset.card m) * v σ m)) = Sn (N + 1) fun m => ‖an (v σ) m‖ ^ 2
  --> ⊢ δ * ((0.201 * ∑ σ, Sn (N + 1) fun x => v σ x ^ 2) - Sn (N + 1) fun m => if m = 0 then (∑ σ, s σ * v σ m) ^ 2 else 0) ≤ (1 + δ / 2) * Sn (N + 1) (M.fm v v)
  have := Sn_mono (N := N + 1) fun m _ => show fm {M with Ω := shf M.Ω δ, E := M.E + 0.584 * δ} v v m + δ * ∑ σ, (0.201 * v σ m ^ 2 + ‖an (v σ) m‖ ^ 2) ≤
      (1 + δ / 2 / r) * M.fm v v m + δ * ((if m = 0 then (∑ σ, s σ * v σ m) ^ 2 else 0) + ∑ σ, v σ m * (m.card * v σ m)) by
    have k : (∑ σ, s σ * v σ m) ^ 2 ≤ (if m = 0 then (∑ σ, s σ * v σ m) ^ 2 else 0) + m.card * ∑ σ, v σ m ^ 2 := by
      split_ifs with h; simp [h]; grw [sum_mul_sq_le_sq_mul_sq, s1, ← Nat.succ_le_of_lt (m.card_pos.2 h)]; /-> h : ¬m = 0  ⊢ 1 * ∑ i, v i m ^ 2 ≤ 0 + ↑(Nat.succ 0) * ∑ σ, v σ m ^ 2 -/ simp
    have p := sum_nonneg' (s := univ) fun σ => p (an (v σ) m - ((sg σ - M.μ) * v σ m) • u)
    --> p : 0 ≤ ∑ i, ⟪an (v i) m - ((sg i - M.μ) * v i m) • u, M.Ω (an (v i) m - ((sg i - M.μ) * v i m) • u)⟫
    simp [fm, W, e, o.sw u, icomm M.g] at p k ⊢; lc δ * (k + (p + h (v true m) (v false m)) / 2 / r)
  --> this : (Sn (N + 1) fun m => { Ω := shf M.Ω δ, g := M.g, μ := M.μ, b := M.b, E := M.E + 0.584 * δ }.fm v v m + δ * ∑ σ, (0.201 * v σ m ^ 2 + ‖an (v σ) m‖ ^ 2)) ≤ Sn (N + 1) fun m => (1 + δ / 2 / r) * M.fm v v m + δ * ((if m = 0 then (∑ σ, s σ * v σ m) ^ 2 else 0) + ∑ σ, v σ m * (↑(Multiset.card m) * v σ m))
  simp only [Sn_add, Sn_cmul, Sn_sum, n] at this; grw [← r1] at this; simp at this ⊢; /-> ⊢ δ * (0.201 * ((Sn (N + 1) fun x => v true x ^ 2) + Sn (N + 1) fun x => v false x ^ 2) - Sn (N + 1) fun m => if m = 0 then (s true * v true m + s false * v false m) ^ 2 else 0) ≤ (1 + δ / 2) * Sn (N + 1) (M.fm v v) -/ linarith
end Sb
end Q
end
end

section -- Q.Trf
noncomputable section
open Finset Real Filter Topology
set_option autoImplicit false
set_option maxHeartbeats 400000
namespace Q
lemma exCU : ∃ U : Ultrafilter Ch, Zr U (@ε ·) ∧ ∀ᶠ _ : Ch in U, 1 ≤ ε ^ 2 * β := by
  let f (k : ℕ) : Ch := ⟨(k + 1000) ^ 3, 1 / ↑(k + 1000), Nat.succ_le_of_lt pos, pos, by gcongr; /-> k : ℕ  ⊢ 1000 ≤ ↑(k + 1000) -/ simp⟩
  exact ⟨.map f (.of atTop), tendsto_map'_iff.2 ((tendsto_one_div_atTop_nhds_zero_nat.comp (tendsto_add_atTop_nat 1000)).mono_left (Ultrafilter.of_le _)),
    eventually_map.2 (.of_forall fun k => by delta β Ch.ε Ch.L; simp only [f, Nat.cast_pow]; field_simp; /-> k : ℕ  ⊢ ↑(k + 1000) ^ 3 ≤ ↑(k + 1000) ^ 3 * 2 + 1 -/ linarith [show (0 : ℝ) ≤ ↑(k + 1000) ^ 3 from pos])⟩
def CU := exCU.choose
macro "∀ᶜ " p:term : term => `(∀ᶠ _ : Ch in (CU : Filter Ch), $p)
lemma Zε : Zr CU fun _ : Ch => ε := exCU.choose_spec.1
lemma Cβ (C : ℝ) : ∀ᶜ C * (1 - log ε) ≤ β ∧ C ≤ β := by
  filter_upwards [exCU.choose_spec.2, (Zε.cm |C|).le 1 pos] with _ a b; have e := hε; have := hβ
  --> a✝ : Ch;  a : 1 ≤ ε ^ 2 * β;  b : |C| * ε ≤ 1;  e : 0 < ε;  this : 0 < β
  have k : |C| * (1 - log ε) ≤ β := by lc |C| * (one_sub_inv_le_log_of_pos e + a / ε) + β * b
  have := log_nonpos e.le (by linarith [Ch.hε1]); /-> this : log ε ≤ 0 -/ constructor <;> nlinarith [le_abs_self C, abs_nonneg C]
variable {K N n t : ℕ} {a b δ R η κ : ℝ}
section
variable {U : Type} [NormedAddCommGroup U] [InnerProductSpace ℝ U] [FiniteDimensional ℝ U] {A : U →ₗ[ℝ] U}
lemma opbd (A : U →ₗ[ℝ] U) : ∃ C > 0, ∀ x, ‖A x‖ ≤ C * ‖x‖ := A.toContinuousLinearMap.bound
lemma Csml (A : U →ₗ[ℝ] U) : ∀ᶜ Sml A := let ⟨C, _, h⟩ := opbd A
  ((Zε.cm C).le 1 pos).mono fun _ k x => have := hε; by lc ε * le_of_abs_le (aip (le_refl ‖x‖) (h x)) + ‖x‖ ^ 2 * k
lemma Sy.ctr [Ch] (s : Sy A) (m : Sml A) (h : ∀ x, a * ‖x‖ ^ 2 ≤ ⟪x, A x⟫) (n : ℕ) (x) : ‖Ev A n x‖ ≤ exp (-a * (n * ε)) * ‖x‖ := by
  rw [mul_left_comm, exp_nat_mul]; refine le_of_sq_le_sq ?_ pos; simp only [mul_pow, s.n2, mul_sum, Sy.eE]; gcongr with i; exact pow_nonneg (s.sml m i) n; /-> i : Fin (Module.finrank ℝ U);  a✝ : i ∈ univ  ⊢ 0 ≤ 1 - ε * s.l i -/ exact s.sml m i
  --> i : Fin (Module.finrank ℝ U);  a✝ : i ∈ univ  ⊢ 1 - ε * s.l i ≤ rexp (-a * ε)
  have h := h (s.b i); have := hε; simp [Sy.Ab] at h; grw [← h, ← add_one_le_exp]; /-> this : 0 < ε;  h : a ≤ s.l i  ⊢ 1 - ε * a ≤ -a * ε + 1 -/ linarith
lemma Sy.low (s : Sy A) (h : ∀ x, a * ‖x‖ ^ 2 ≤ ⟪x, A x⟫) (i) : a ≤ s.l i := by simpa [Sy.Ab] using h (s.b i)
end
lemma exn [Ch] (p : 0 ≤ a) : ∃ n : ℕ, a ≤ n * ε ∧ n * ε ≤ a + 1 := have := hε
  ⟨⌈a / ε⌉₊, (div_le_iff₀ hε).1 (Nat.le_ceil _), nl[Nat.ceil_lt_add_one (a := a / ε) pos]⟩
lemma ext1 (p : 0 < κ) (e : 0 < η) (C : ℝ) : ∃ t ≥ 1, ∀ s ≥ t, C * exp (-κ * s) ≤ η :=
  (atTop_basis' 1).eventually_iff.1 ((Zr.cm (tendsto_exp_atBot.comp (tendsto_id.const_mul_atTop_of_neg lin)) C).le η e)
namespace Sb
variable (M : Sb K) {F G : Bool → Vc K → ℝ} {x y : Vc K}
structure Ok (δ R : ℝ) : Prop where
  s : Sy M.Ω
  d : 0 < δ
  g x : δ * ‖x‖ ^ 2 ≤ ⟪x, M.Ω x⟫
  μ : |M.μ| ≤ 1
  r : 2 * ‖M.g‖ ≤ δ * R
section
variable [Ch]
def Tf (F : Bool → Vc K → ℝ) (σ x) := M.wg ε σ x * F σ (M.nx ε σ x) + ε * M.wg ε (!σ) x * F (!σ) (M.nx ε (!σ) x)
def la (n) := ⟪M.g, Ev M.Ω n M.g⟫
def Λ (t : T) := if t = 0 then 0 else M.la t.val + M.la (2 * Ch.L + 1 - t.val)
def h := M.b - M.μ * ms M.Λ
def pr := e0 M.Λ M.h + M.μ ^ 2 * ms M.Λ / 2 - M.E
def X (s : P) : ℕ → Vc K | 0 => 0 | t + 1 => M.nx ε (s t) (X s t)
def Y (s : P) := ∑ i ∈ range (2 * Ch.L + 1), (if i ≤ Ch.L then ε * (sg (s i) - M.μ) else 0) • Ev M.Ω i M.g
def lb (σ τ : Bool) := log ε / 2 * (1 - sg σ * sg τ)
lemma exp_lb (σ τ) : exp (lb σ τ) = if σ = τ then 1 else ε := by cases σ <;> cases τ <;> norm_num [lb, exp_log hε]
def ac (s : P) (i : ℕ) := ε * (M.b * sg (s i) + (sg (s i) - M.μ) * ⟪M.g, M.X s i⟫ - M.E)
def Wt (s : P) (t : ℕ) := ∑ i ∈ range t, (lb (s i) (s ↑(i + 1)) + M.ac s (i + 1))
def kk (s : P) (σ x) := exp (lb σ (s 0) + ⟪x, M.Y s⟫)
def lw (s : P) := M.Wt s (2 * Ch.L) + (lb (s ↑(2 * Ch.L)) (s 0) + ⟪M.X s (2 * Ch.L + 1), M.Y s⟫)
def Jn (t : ℕ) (c : P → ℝ) (F : P → Bool → Vc K → ℝ) := 2 ^ t * av fun s => exp (M.Wt s t) * (c s * F s (s t) (M.X s (t + 1)))
lemma marg {c F} (l : t + n ≤ 2 * Ch.L) (h : ∀ s r : P, (∀ i ≤ t, s i = r i) → c s = c r ∧ F s = F r) : M.Jn (t + n) c F = M.Jn t c fun s => M.Tf^[n] (F s) := by
  induction' n with n ih generalizing F; /-> l : t + 0 ≤ 2 * Ch.L  ⊢ M.Jn (t + 0) c F = M.Jn t c fun s => M.Tf^[0] (F s) -/ rfl
  --> ih : ∀ {F : P → Bool → Vc K → ℝ}, t + n ≤ 2 * Ch.L → (∀ (s r : P), (∀ i ≤ t, s ↑i = r ↑i) → c s = c r ∧ F s = F r) → M.Jn (t + n) c F = M.Jn t c fun s => M.Tf^[n] (F s)
  --> l : t + (n + 1) ≤ 2 * Ch.L  ⊢ M.Jn (t + (n + 1)) c F = M.Jn t c fun s => M.Tf^[n + 1] (F s)
  refine .trans ?_ (@ih (fun s => M.Tf (F s)) (by omega) fun s r e => by simp [h s r e])
  --> ⊢ M.Jn (t + (n + 1)) c F = M.Jn (t + n) c fun s => M.Tf (F s)
  rw [← add_assoc] at *; have u := t.le_add_right n; generalize t + n = j at *
  --> j : ℕ
  --> ih : ∀ {F : P → Bool → Vc K → ℝ}, j ≤ 2 * Ch.L → … → M.Jn j c F = M.Jn t c fun s => M.Tf^[n] (F s)
  --> l : j + 1 ≤ 2 * Ch.L;  u : t ≤ j  ⊢ M.Jn (j + 1) c F = M.Jn j c fun s => M.Tf (F s)
  have e (s : P) i (h : i ≤ j) : flp ↑(j + 1) s i = s i := Function.update_of_ne (fun e => by have := CharP.natCast_injOn_Iio T (2 * Ch.L + 1) (by grind) (by grind) e; omega) ..
  have x (s : P) i (h : i ≤ j + 1) : M.X (flp ↑(j + 1) s) i = M.X s i := by induction i <;> grind [X]
  have w (s : P) : M.Wt (flp ↑(j + 1) s) j = M.Wt s j := sum_congr rfl fun i h => by rw [mem_range] at h; /-> s : P;  i : ℕ;  h : i < j  ⊢ lb (flp (↑(j + 1)) s ↑i) (flp (↑(j + 1)) s ↑(i + 1)) + M.ac (flp (↑(j + 1)) s) (i + 1) = lb (s ↑i) (s ↑(i + 1)) + M.ac s (i + 1) -/ simp (disch := omega) only [ac, x, e]
  rw [Jn, pow_succ, mul_assoc, two_mul (av _)]; nth_rw 1 [← av_flp ↑(j + 1)]; rw [← Pr.add, Jn]; congr! 3 with s
  --> s : T → Bool
  --> ⊢ rexp (M.Wt (flp (↑(j + 1)) s) (j + 1)) * (c (flp (↑(j + 1)) s) * F (flp (↑(j + 1)) s) (flp (↑(j + 1)) s ↑(j + 1)) (M.X (flp (↑(j + 1)) s) (j + 1 + 1))) + rexp (M.Wt s (j + 1)) * (c s * F s (s ↑(j + 1)) (M.X s (j + 1 + 1))) = rexp (M.Wt s j) * (c s * M.Tf (F s) (s ↑j) (M.X s (j + 1)))
  simp only [Wt, sum_range_succ] at w ⊢; rw [w, X, X.eq_2 _ s (j + 1)]
  --> w : ∀ (s : P), ∑ i ∈ range j, (lb (flp (↑(j + 1)) s ↑i) (flp (↑(j + 1)) s ↑(i + 1)) + M.ac (flp (↑(j + 1)) s) (i + 1)) = ∑ i ∈ range j, (lb (s ↑i) (s ↑(i + 1)) + M.ac s (i + 1))
  --> ⊢ (long)
  simp only [exp_add, exp_lb, h _ s fun i k => e s i (k.trans u), ac, x, e, le_rfl, Tf, wg]; simp only [flp, Function.update_self]
  cases s j <;> cases s ↑(j + 1) <;> simp <;> ring
lemma Λ_sub {i j : ℕ} (a : i < j) (b : j ≤ 2 * Ch.L) : M.Λ (j - i) = M.la (j - i) + M.la (2 * Ch.L + 1 - j + i) := by
  simp only [Λ, ← Nat.cast_sub a.le, ← ZMod.val_eq_zero]; rw [ZMod.val_cast_of_lt (by omega)]; /-> ⊢ (if j - i = 0 then 0 else M.la (j - i) + M.la (2 * Ch.L + 1 - (j - i))) = … -/ grind
lemma Λ_neg (t) : M.Λ (-t) = M.Λ t := by by_cases h : t = 0 <;> simp [Λ, ZMod.neg_val, h, Nat.sub_sub_self t.val_le, add_comm (G := ℝ)]
end
namespace Ok
variable {M} (O : M.Ok δ R)
include O
lemma R0 : 0 ≤ R := nonneg_of_mul_nonneg_right (le_trans pos O.r) O.d
lemma sb (σ) : |sg σ - M.μ| ≤ 2 := (asub sg_le O.μ).trans lin
lemma sh (b E) : Ok {M with b, E} δ R := {O with}
lemma ctr : ∀ᶜ ∀ x, ‖x - ε • M.Ω x‖ ≤ ‖x‖ / (δ * ε + 1) := (Csml M.Ω).mono fun _ m x => (O.s.ctr m O.g 1 x).trans (by
  --> ⊢ rexp (-δ * (↑1 * ε)) * ‖x‖ ≤ ‖x‖ / (δ * ε + 1)
  have := hε; have := O.d; grw [add_one_le_exp]; /-> this✝ : 0 < ε;  this : 0 < δ  ⊢ rexp (-δ * (↑1 * ε)) * ‖x‖ ≤ ‖x‖ / rexp (δ * ε) -/ simp [exp_neg, inv_mul_eq_div])
lemma la : ∀ᶜ ∀ n, |M.la n| ≤ ‖M.g‖ ^ 2 * exp (-δ * (n * ε)) := (Csml M.Ω).mono fun _ m n => (aip le_rfl (O.s.ctr m O.g ..)).trans lin
lemma circ (p : 0 < η) : ∀ᶜ ∀ s, |en M.Λ M.h s + β * (M.μ ^ 2 * ms M.Λ / 2 - M.E) - M.lw s| ≤ η := by
  have z : Zr (CU : Filter Ch) _ := (tendsto_rpow_mul_exp_neg_mul_atTop_nhds_zero 2 (δ / 3) (by linarith [O.d])).comp ((tendsto_atTop (f := (CU : Filter Ch)) (m := (@β ·))).2 fun C => (Cβ C).mono fun _ => And.right)
  --> z : Zr (↑CU) ((fun x => x ^ 2 * rexp (-(δ / 3) * x)) ∘ fun x => β)
  filter_upwards [O.la, ((z.cm (4 * ‖M.g‖ ^ 2)).add (Zε.cm (|M.b| + |M.E|))).le η p] with _ l z s
  --> a✝ : Ch;  l : ∀ (n : ℕ), |M.la n| ≤ ‖M.g‖ ^ 2 * rexp (-δ * (↑n * ε))
  --> z : 4 * ‖M.g‖ ^ 2 * ((fun x => x ^ 2 * rexp (-(δ / 3) * x)) ∘ fun x => β) a✝ + (|M.b| + |M.E|) * ε ≤ η
  --> s : P
  have e := hε; have b0 := hβ; let I := range (2 * Ch.L + 1); let x (i : ℕ) := ε * (sg (s i) - M.μ)
  --> e : 0 < ε;  b0 : 0 < β
  have l n (h : Ch.L ≤ n) : |M.la n| ≤ ‖M.g‖ ^ 2 * exp (-(δ / 3) * β) := (l n).trans (by
    --> n : ℕ;  h : Ch.L ≤ n  ⊢ ‖M.g‖ ^ 2 * rexp (-δ * (↑n * ε)) ≤ ‖M.g‖ ^ 2 * rexp (-(δ / 3) * β)
    gcongr 2; have := O.d; have k := Ch.hL; rify at h k; unfold β; /-> this : 0 < δ;  h : ↑Ch.L ≤ ↑n;  k : 1 ≤ ↑Ch.L  ⊢ -δ * (↑n * ε) ≤ -(δ / 3) * (ε * (2 * ↑Ch.L + 1)) -/ lc δ * ε * (h + k / 3))
  simp at z; rw [show ∀ a b c : ℝ, 4 * a * (b * c) = 4 * b * (a * c) by grind only] at z; generalize ‖M.g‖ ^ 2 * exp (-_) = c, (neg_mul (δ / 3) β ▸ l) = l at z
  --> c : ℝ;  l : ∀ (n : ℕ), Ch.L ≤ n → |M.la n| ≤ c;  z : 4 * β ^ 2 * c + (|M.b| + |M.E|) * ε ≤ η
  have X n : M.X s n = ∑ i ∈ range n, x i • Ev M.Ω (n - i) M.g := by
    induction' n with n ih; /-> ⊢ M.X s 0 = ∑ i ∈ range 0, x i • (Ev M.Ω (0 - i)) M.g -/ rfl
    --> ih : M.X s n = ∑ i ∈ range n, x i • (Ev M.Ω (n - i)) M.g
    --> ⊢ M.X s (n + 1) = ∑ i ∈ range (n + 1), x i • (Ev M.Ω (n + 1 - i)) M.g
    rw [sum_congr rfl fun i h => by rw [Nat.sub_add_comm (mem_range_succ_iff.1 h), Ev1]]; /-> ⊢ M.X s (n + 1) = ∑ i ∈ range (n + 1), x i • ((Ev M.Ω (n - i)) M.g - ε • M.Ω ((Ev M.Ω (n - i)) M.g)) -/ simp [X, nx, ih, sum_range_succ, smul_sub, smul_sum, smul_comm ε, x]
  let a j i := (if i < j then M.la (j - i) else 0) + if i ≤ Ch.L then M.la (2 * Ch.L + 1 - j + i) else 0
  have k j (p : j ∈ I) i (q : i ∈ I) : |M.Λ (j - i) - a j i - a i j| ≤ 2 * c := by
    have := l (2 * Ch.L + 1 - j + i); have := l (2 * Ch.L + 1 - i + j); have := @Λ_sub _ M _ i j; have := @Λ_sub _ M _ j i; rw [← Λ_neg, neg_sub] at this
    --> this✝² : Ch.L ≤ 2 * Ch.L + 1 - j + i → |M.la (2 * Ch.L + 1 - j + i)| ≤ c
    --> this✝¹ : Ch.L ≤ 2 * Ch.L + 1 - i + j → |M.la (2 * Ch.L + 1 - i + j)| ≤ c
    --> this✝ : i < j → j ≤ 2 * Ch.L → M.Λ (↑j - ↑i) = M.la (j - i) + M.la (2 * Ch.L + 1 - j + i)
    --> this : j < i → i ≤ 2 * Ch.L → M.Λ (↑j - ↑i) = M.la (i - j) + M.la (2 * Ch.L + 1 - i + j)
    have : M.Λ (j - j) = 0 := by simp [Λ]
    simp only [a, I, mem_range] at p q ⊢; clear l X z; /-> z : Zr (↑CU) ((fun x => x ^ 2 * rexp (-(δ / 3) * x)) ∘ fun x => β);  l : ∀ (n : ℕ), Ch.L ≤ n → |M.la n| ≤ ‖M.g‖ ^ 2 * rexp (-(δ / 3) * β);  p : j < 2 * Ch.L + 1;  q : i < 2 * Ch.L + 1  ⊢ |M.Λ (↑j - ↑i) - ((if i < j then M.la (j - i) else 0) + if i ≤ Ch.L then M.la (2 * Ch.L + 1 - j + i) else 0) - ((if j < i then M.la (i - j) else 0) + if j ≤ Ch.L then M.la (2 * Ch.L + 1 - i + j) else 0)| ≤ 2 * c -/ grind (splits := 30) only [abs_le]
  have xb i : |x i| ≤ ε * 2 := amul (abs_of_pos e).le (O.sb _)
  have S (f : T → ℝ) : ∑ i ∈ I, f i = ∑ t, f t := sum_bij' (fun a _ => a) (fun t _ => t.val) (by simp) (fun t _ => mem_range.2 t.val_lt) (fun a h => ZMod.val_cast_of_lt (mem_range.1 h)) (by simp) (by simp)
  refine acg (aadd (adiv (c := 2) (norm_sum_le_of_le (E := ℝ) I fun j p => norm_sum_le_of_le I fun i q => amul (amul (xb j) (xb i)) (k j p i q)))
    (amul (abs_of_pos e).le (asub (amul (le_refl |M.b|) (@sg_le (s 0))) (le_refl |M.E|)))) ?_ (by simp [I, β] at z ⊢; /-> z : 4 * (ε * (2 * ↑Ch.L + 1)) ^ 2 * c + (|M.b| + |M.E|) * ε ≤ η  ⊢ (2 * ↑Ch.L + 1) * ((2 * ↑Ch.L + 1) * (ε * 2 * (ε * 2) * (2 * c))) / 2 + ε * (|M.b| + |M.E|) ≤ η -/ linarith only [z])
  --> ⊢ … = (∑ b ∈ I, ∑ b_1 ∈ I, x b * x b_1 * (M.Λ (↑b - ↑b_1) - a b b_1 - a b_1 b)) / 2 + ε * (M.b * sg (s 0) - M.E)
  have e1 : M.lw s = ∑ i ∈ I, lb (s i) (s (i + 1)) + ∑ i ∈ I, M.ac s i - M.ac s 0 + ⟪M.X s (2 * Ch.L + 1), M.Y s⟫ := by
    rw [sum_range_succ, sum_range_succ']; simp [lw, Wt, sum_add_distrib, T_zero]; /-> ⊢ ∑ x ∈ range (2 * Ch.L), lb (s ↑x) (s (↑x + 1)) + ∑ x ∈ range (2 * Ch.L), M.ac s (x + 1) + (lb (s (2 * ↑Ch.L)) (s 0) + ⟪M.X s (2 * Ch.L + 1), M.Y s⟫) = ∑ x ∈ range (2 * Ch.L), lb (s ↑x) (s (↑x + 1)) + lb (s (2 * ↑Ch.L)) (s 0) + (∑ x ∈ range (2 * Ch.L), M.ac s (x + 1) + M.ac s 0) - M.ac s 0 + ⟪M.X s (2 * Ch.L + 1), M.Y s⟫ -/ ring
  have e2 : ∑ j ∈ I, ∑ i ∈ I, x j * x i * a j i = ∑ j ∈ I, (M.ac s j - ε * (M.b * sg (s j) - M.E)) + ⟪M.X s (2 * Ch.L + 1), M.Y s⟫ := by
    simp only [a, mul_add, sum_add_distrib, X, sum_inner]; congr! 2 with j p
    --> j : ℕ;  p : j ∈ I
    --> ⊢ (∑ x_1 ∈ I, x j * x x_1 * if x_1 < j then M.la (j - x_1) else 0) = M.ac s j - ε * (M.b * sg (s ↑j) - M.E)
    · simp [Sb.la, ac, X, ← sum_filter, show {i ∈ I | i < j} = range j by grind only [= mem_filter, = mem_range], mul_assoc (x j), ← mul_sum]; /-> ⊢ x j * ∑ i ∈ range j, x i * ⟪M.g, (Ev M.Ω (j - i)) M.g⟫ = ε * (M.b * sg (s ↑j) + (sg (s ↑j) - M.μ) * ∑ x_1 ∈ range j, x x_1 * ⟪M.g, (Ev M.Ω (j - x_1)) M.g⟫ - M.E) - ε * (M.b * sg (s ↑j) - M.E) -/ ring
    --> a✝ : x✝ ∈ range (2 * Ch.L + 1)
    --> ⊢ (∑ x_1 ∈ I, x x✝ * x x_1 * if x_1 ≤ Ch.L then M.la (2 * Ch.L + 1 - x✝ + x_1) else 0) = ⟪x x✝ • (Ev M.Ω (2 * Ch.L + 1 - x✝)) M.g, M.Y s⟫
    simp only [Y, inner_sum, real_inner_smul_left, real_inner_smul_right, O.s.ev _ M.g, Sb.la]; congr! 1; /-> a✝¹ : x✝¹ ∈ range (2 * Ch.L + 1)  ⊢ (x x✝¹ * x x✝ * if x✝ ≤ Ch.L then ⟪M.g, (Ev M.Ω (2 * Ch.L + 1 - x✝¹ + x✝)) M.g⟫ else 0) = (if x✝ ≤ Ch.L then ε * (sg (s ↑x✝) - M.μ) else 0) * (x x✝¹ * ⟪M.g, (Ev M.Ω (2 * Ch.L + 1 - x✝¹)) ((Ev M.Ω x✝) M.g)⟫) -/ simp [Ev, pow_add, x, mul_left_comm, mul_assoc]
  simp only [mul_sub (x _ * x _), sum_sub_distrib] at e2 ⊢; rw [sum_comm (f := fun j i => x j * x i * a i j)]
  --> e2 : ∑ j ∈ I, ∑ i ∈ I, x j * x i * a j i = ∑ x ∈ I, M.ac s x - ∑ x ∈ I, ε * (M.b * sg (s ↑x) - M.E) + ⟪M.X s (2 * Ch.L + 1), M.Y s⟫
  --> ⊢ … = (∑ x_1 ∈ I, ∑ x_2 ∈ I, x x_1 * x x_2 * M.Λ (↑x_1 - ↑x_2) - ∑ x_1 ∈ I, ∑ x_2 ∈ I, x x_1 * x x_2 * a x_1 x_2 - ∑ y ∈ I, ∑ x_1 ∈ I, x x_1 * x y * a y x_1) / 2 + ε * (M.b * sg (s 0) - M.E)
  have e3 : ∑ j ∈ I, ∑ i ∈ I, x j * x i * M.Λ (j - i) = ms fun t => ms fun r => M.Λ (t - r) * (sg (s t) * sg (s r)) - M.μ * (sg (s t) - M.μ) * M.Λ (t - r) - M.Λ (t - r) * (M.μ * sg (s r)) := by
    simp only [ms_eq, ← S, mul_sum, x]; congr! 2; /-> a✝¹ : x✝¹ ∈ I;  a✝ : x✝ ∈ I  ⊢ ε * (sg (s ↑x✝¹) - M.μ) * (ε * (sg (s ↑x✝) - M.μ)) * M.Λ (↑x✝¹ - ↑x✝) = ε * (ε * (M.Λ (↑x✝¹ - ↑x✝) * (sg (s ↑x✝¹) * sg (s ↑x✝)) - M.μ * (sg (s ↑x✝¹) - M.μ) * M.Λ (↑x✝¹ - ↑x✝) - M.Λ (↑x✝¹ - ↑x✝) * (M.μ * sg (s ↑x✝)))) -/ ring
  simp only [ms_sub] at e3; rw [ms_comm fun t r => _ * (M.μ * _)] at e3
  --> e3 : … = ((ms fun t => ms fun t_1 => M.Λ (t - t_1) * (sg (s t) * sg (s t_1))) - ms fun t => ms fun t_1 => M.μ * (sg (s t) - M.μ) * M.Λ (t - t_1)) - ms fun r => ms fun x => M.Λ (x - r) * (M.μ * sg (s r))
  simp only [mul_comm (x _) (x _)] at e2 e3 ⊢; rw [e1, e2, e3, S fun t => lb (s t) (s (t + 1)), S fun t => ε * (M.b * sg (s t) - M.E), ← mul_sum, ← ms_eq, ac.eq_1 _ _ 0]
  unfold en en0; rw [mul_sum]; simp [lb, qf, ms, Sb.X, h]; ring
lemma inv : ∀ᶜ ∀ σ x, ‖x‖ ≤ R → ‖M.nx ε σ x‖ ≤ R := O.ctr.mono fun _ c σ x b => by
  --> ⊢ ‖M.nx ε σ x‖ ≤ R
  have e := hε; have := O.d; grw [nx, c, norm_add_le_of_le b (nsm (amul (abs_of_pos e).le (O.sb σ)) le_rfl), div_le_iff₀ pos]; /-> e : 0 < ε;  this : 0 < δ  ⊢ R + ε * 2 * ‖M.g‖ ≤ R * (δ * ε + 1) -/ lc ε * O.r
lemma mono : ∀ᶜ ∀ n a b c F G U, (∀ σ x, ‖x‖ ≤ R → a * F σ x + b * G σ x ≤ c * U σ x) → ∀ σ x, ‖x‖ ≤ R → a * M.Tf^[n] F σ x + b * M.Tf^[n] G σ x ≤ c * M.Tf^[n] U σ x := O.inv.mono fun _ i n a b c =>
  n.rec (fun _ _ _ => id) fun _ k F G U h => k _ _ _ fun σ x b => have := hε; have w σ : 0 < M.wg ε σ x := exp_pos _; have := w σ; have := w !σ; by
    --> ⊢ a * M.Tf F σ x + b✝ * M.Tf G σ x ≤ c * M.Tf U σ x
    unfold Tf; /-> ⊢ a * (M.wg ε σ x * F σ (M.nx ε σ x) + ε * M.wg ε (!σ) x * F (!σ) (M.nx ε (!σ) x)) + b✝ * (M.wg ε σ x * G σ (M.nx ε σ x) + ε * M.wg ε (!σ) x * G (!σ) (M.nx ε (!σ) x)) ≤ c * (M.wg ε σ x * U σ (M.nx ε σ x) + ε * M.wg ε (!σ) x * U (!σ) (M.nx ε (!σ) x)) -/ lc M.wg ε σ x * h σ _ (i σ x b) + ε * M.wg ε (!σ) x * h (!σ) _ (i (!σ) x b)
lemma ab : ∀ᶜ ∀ n b c F G, (∀ σ x, ‖x‖ ≤ R → |F σ x - b * G σ x| ≤ c) → ∀ σ x, ‖x‖ ≤ R → |M.Tf^[n] F σ x - b * M.Tf^[n] G σ x| ≤ c * M.Tf^[n] 1 σ x := O.mono.mono fun _ m n b c F G h σ x p =>
  have k τ := m n (sg τ) (-sg τ * b) c F G 1 (fun σ x p => by dsimp; lc le_of_abs_le (amul (@sg_le τ) (h σ x p))) σ x p
  by simp at k; /-> k : b * M.Tf^[n] G σ x ≤ M.Tf^[n] F σ x + c * M.Tf^[n] 1 σ x ∧ M.Tf^[n] F σ x ≤ c * M.Tf^[n] 1 σ x + b * M.Tf^[n] G σ x  ⊢ |M.Tf^[n] F σ x - b * M.Tf^[n] G σ x| ≤ c * M.Tf^[n] 1 σ x -/ exact abs_le.2 ⟨lin, lin⟩
lemma XY : ∀ᶜ ∀ s, (∀ n, ‖M.X s n‖ ≤ R) ∧ ‖M.Y s‖ ≤ (δ + 1) * R := (O.inv.and O.ctr).mono fun _ ⟨i, c⟩ s => ⟨Nat.rec (by simpa [X] using O.R0) fun _ => i _ _, by
  --> ⊢ ‖M.Y s‖ ≤ (δ + 1) * R
  have e := hε; have := O.d; have := O.R0
  --> e : 0 < ε;  this✝ : 0 < δ;  this : 0 ≤ R
  have k n (f : ℕ → ℝ) (h : ∀ i, |f i| ≤ ε * 2) : ‖∑ i ∈ range n, f i • Ev M.Ω i M.g‖ ≤ (δ * ε + 1) * R := by
    induction' n with n k generalizing f; simp; /-> ⊢ 0 ≤ (δ * ε + 1) * R -/ positivity
    --> k : ∀ (f : ℕ → ℝ), (∀ (i : ℕ), |f i| ≤ ε * 2) → ‖∑ i ∈ range n, f i • (Ev M.Ω i) M.g‖ ≤ (δ * ε + 1) * R
    --> ⊢ ‖∑ i ∈ range (n + 1), f i • (Ev M.Ω i) M.g‖ ≤ (δ * ε + 1) * R
    refine le_trans (by simp [sum_range_succ', Ev1, smul_sub, smul_sum, smul_comm ε]) ((norm_add_le_of_le (c (∑ i ∈ range n, f (i + 1) • Ev M.Ω i M.g)) (nsm (h 0) (le_refl ‖M.g‖))).trans ?_)
    --> ⊢ ‖∑ i ∈ range n, f (i + 1) • (Ev M.Ω i) M.g‖ / (δ * ε + 1) + ε * 2 * ‖M.g‖ ≤ (δ * ε + 1) * R
    lc k _ (fun i => h (i + 1)) / (δ * ε + 1) + ε * O.r
  grw [Y, k _ _ fun i => by split_ifs; exact amul (abs_of_pos e).le (O.sb _); simpa using e.le, show ε ≤ 1 from Ch.hε1.trans lin, mul_one]⟩
lemma cst : ∃ C ≥ 0, ∀ [Ch] σ x, ‖x‖ ≤ R → ‖M.nx ε σ x - x‖ ≤ C * ε ∧ exp (-C * ε) ≤ M.wg ε σ x ∧ M.wg ε σ x ≤ exp (C * ε) := by
  obtain ⟨C, p, h⟩ := opbd M.Ω; have := O.R0
  --> C : ℝ;  p : C > 0;  h : ∀ (x : Vc K), ‖M.Ω x‖ ≤ C * ‖x‖;  this : 0 ≤ R
  refine ⟨|M.b| + 2 * ‖M.g‖ * (R + 1 + C) + |M.E| + C * R, pos, fun σ x b => ?_⟩; have e := hε; have a := (abs_of_pos e).le
  --> σ : Bool;  x : Vc K;  b : ‖x‖ ≤ R;  e : 0 < ε;  a : |ε| ≤ ε
  --> ⊢ ‖M.nx ε σ x - x‖ ≤ (|M.b| + 2 * ‖M.g‖ * (R + 1 + C) + |M.E| + C * R) * ε ∧ rexp (-(|M.b| + 2 * ‖M.g‖ * (R + 1 + C) + |M.E| + C * R) * ε) ≤ M.wg ε σ x ∧ M.wg ε σ x ≤ rexp ((|M.b| + 2 * ‖M.g‖ * (R + 1 + C) + |M.E| + C * R) * ε)
  rw [wg, exp_le_exp, exp_le_exp, neg_mul, ← abs_le, nx, sub_right_comm, add_sub_cancel_left]
  --> ⊢ ‖(ε * (sg σ - M.μ)) • M.g - ε • M.Ω (x + (ε * (sg σ - M.μ)) • M.g)‖ ≤ … ∧ |ε * (M.b * sg σ + (sg σ - M.μ) * ⟪M.g, x⟫ - M.E)| ≤ … * ε
  exact ⟨by lc norm_sub_le_of_le (nsm (amul a (O.sb σ)) (le_refl ‖M.g‖)) (nsm a (h (x + (ε * (sg σ - M.μ)) • M.g))) + ε * C * norm_add_le_of_le b (nsm (amul (a := 1) (a.trans (Ch.hε1.trans lin)) (O.sb σ)) (le_refl ‖M.g‖)),
    by lc amul a (asub (aadd (amul (le_refl |M.b|) (@sg_le σ)) (amul (O.sb σ) (aip (le_refl ‖M.g‖) b))) (le_refl |M.E|))⟩
lemma gro : ∃ C ≥ 0, ∀ᶜ ∀ (F : Bool → Vc K → ℝ) τ a b, 0 < a → (∀ σ x, ‖x‖ ≤ R → (if σ = τ then a else 0) ≤ F σ x ∧ F σ x ≤ b) → ∀ (n : ℕ) σ x, ‖x‖ ≤ R →
    exp (-C * (n * ε)) * (a * if σ = τ then 1 else n * ε) ≤ M.Tf^[n] F σ x ∧ M.Tf^[n] F σ x ≤ exp ((C + 1) * (n * ε)) * b := by
  obtain ⟨C, p, h⟩ := O.cst; refine ⟨C, p, O.inv.mono fun _ i F τ a b a0 f n => ?_⟩; have e := hε; have : 0 < b := by have := f τ 0 (by simpa using O.R0); grind only
  --> C : ℝ;  p : C ≥ 0
  --> h : ∀ [inst : Ch] (σ : Bool) (x : Vc K), ‖x‖ ≤ R → ‖M.nx ε σ x - x‖ ≤ C * ε ∧ rexp (-C * ε) ≤ M.wg ε σ x ∧ M.wg ε σ x ≤ rexp (C * ε)
  --> x✝ : Ch;  i : ∀ (σ : Bool) (x : Vc K), ‖x‖ ≤ R → ‖M.nx ε σ x‖ ≤ R;  F : Bool → Vc K → ℝ;  τ : Bool
  --> a b : ℝ;  a0 : 0 < a
  --> f : ∀ (σ : Bool) (x : Vc K), ‖x‖ ≤ R → (if σ = τ then a else 0) ≤ F σ x ∧ F σ x ≤ b;  n : ℕ
  --> e : 0 < ε
  --> ⊢ ∀ (σ : Bool) (x : Vc K), ‖x‖ ≤ R → … ≤ M.Tf^[n] F σ x ∧ M.Tf^[n] F σ x ≤ rexp ((C + 1) * (↑n * ε)) * b
  induction' n with n k; /-> ⊢ ∀ (σ : Bool) (x : Vc K), ‖x‖ ≤ R → rexp (-C * (↑0 * ε)) * (a * if σ = τ then 1 else ↑0 * ε) ≤ M.Tf^[0] F σ x ∧ M.Tf^[0] F σ x ≤ rexp ((C + 1) * (↑0 * ε)) * b -/ simpa using f
  --> k : ∀ (σ : Bool) (x : Vc K), ‖x‖ ≤ R → rexp (-C * (↑n * ε)) * (a * if σ = τ then 1 else ↑n * ε) ≤ M.Tf^[n] F σ x ∧ M.Tf^[n] F σ x ≤ rexp ((C + 1) * (↑n * ε)) * b
  --> ⊢ ∀ (σ : Bool) (x : Vc K), ‖x‖ ≤ R → rexp (-C * (↑(n + 1) * ε)) * (a * if σ = τ then 1 else ↑(n + 1) * ε) ≤ M.Tf^[n + 1] F σ x ∧ M.Tf^[n + 1] F σ x ≤ rexp ((C + 1) * (↑(n + 1) * ε)) * b
  intro σ x b; have k σ := k σ _ (i σ x b); have h σ := (h σ x b).2; rw [Function.iterate_succ_apply', Tf, mul_assoc ε]
  --> f : ∀ (σ : Bool) (x : Vc K), ‖x‖ ≤ R → (if σ = τ then a else 0) ≤ F σ x ∧ F σ x ≤ b✝;  this : 0 < b✝
  --> k✝ : ∀ (σ : Bool) (x : Vc K), ‖x‖ ≤ R → rexp (-C * (↑n * ε)) * (a * if σ = τ then 1 else ↑n * ε) ≤ M.Tf^[n] F σ x ∧ M.Tf^[n] F σ x ≤ rexp ((C + 1) * (↑n * ε)) * b✝
  --> σ : Bool;  x : Vc K;  b : ‖x‖ ≤ R
  --> k : ∀ (σ : Bool), … ≤ M.Tf^[n] F σ (M.nx ε σ x) ∧ M.Tf^[n] F σ (M.nx ε σ x) ≤ rexp ((C + 1) * (↑n * ε)) * b✝
  --> h : ∀ (σ : Bool), rexp (-C * ε) ≤ M.wg ε σ x ∧ M.wg ε σ x ≤ rexp (C * ε)
  --> ⊢ … ≤ M.wg ε σ x * M.Tf^[n] F σ (M.nx ε σ x) + ε * (M.wg ε (!σ) x * M.Tf^[n] F (!σ) (M.nx ε (!σ) x)) ∧ M.wg ε σ x * M.Tf^[n] F σ (M.nx ε σ x) + ε * (M.wg ε (!σ) x * M.Tf^[n] F (!σ) (M.nx ε (!σ) x)) ≤ rexp ((C + 1) * (↑(n + 1) * ε)) * b✝
  have u σ := mul_le_mul (h σ).2 (k σ).2 (le_trans pos (k σ).1) pos; have l σ := mul_le_mul (h σ).1 (k σ).1 pos (exp_nonneg _)
  --> u : ∀ (σ : Bool), M.wg ε σ x * M.Tf^[n] F σ (M.nx ε σ x) ≤ rexp (C * ε) * (rexp ((C + 1) * (↑n * ε)) * b✝)
  --> l : ∀ (σ : Bool), rexp (-C * ε) * (rexp (-C * (↑n * ε)) * (a * if σ = τ then 1 else ↑n * ε)) ≤ M.wg ε σ x * M.Tf^[n] F σ (M.nx ε σ x)
  constructor; grw [← l, ← l]; /-> ⊢ … ≤ rexp (-C * ε) * (rexp (-C * (↑n * ε)) * (a * if σ = τ then 1 else ↑n * ε)) + ε * (rexp (-C * ε) * (rexp (-C * (↑n * ε)) * (a * if (!σ) = τ then 1 else ↑n * ε))) -/ cases σ <;> cases τ <;> simp [add_mul, mul_add, exp_add] <;> lc le_refl a
  --> ⊢ M.wg ε σ x * M.Tf^[n] F σ (M.nx ε σ x) + ε * (M.wg ε (!σ) x * M.Tf^[n] F (!σ) (M.nx ε (!σ) x)) ≤ rexp ((C + 1) * (↑(n + 1) * ε)) * b✝
  grw [u, u, ← one_add_mul, add_comm 1, add_one_le_exp ε]; simp [← mul_assoc, ← exp_add, this]; /-> ⊢ ε + (C * ε + (C + 1) * ↑n * ε) ≤ (C + 1) * (↑n + 1) * ε -/ linarith
lemma dist : ∃ D > 0, ∀ᶜ ∀ n σ x τ y, ‖x‖ ≤ R → ‖y‖ ≤ R → M.Tf^[n] 1 σ x ≤ D * M.Tf^[n] 1 τ y := by
  obtain ⟨C, p, h⟩ := O.cst; have r := O.R0; have := O.d; let L := R + 2 * ‖M.g‖; let D := 2 * C * (L + 1) + 2
  --> C : ℝ;  p : C ≥ 0
  --> h : ∀ [inst : Ch] (σ : Bool) (x : Vc K), ‖x‖ ≤ R → ‖M.nx ε σ x - x‖ ≤ C * ε ∧ rexp (-C * ε) ≤ M.wg ε σ x ∧ M.wg ε σ x ≤ rexp (C * ε)
  --> r : 0 ≤ R;  this : 0 < δ
  refine ⟨exp (L * (R + R)) * D, pos, O.ctr.mono fun _ c n => ?_⟩; have e := hε
  --> x✝ : Ch;  c : ∀ (x : Vc K), ‖x - ε • M.Ω x‖ ≤ ‖x‖ / (δ * ε + 1);  n : ℕ;  e : 0 < ε
  --> ⊢ ∀ (σ : Bool) (x : Vc K) (τ : Bool) (y : Vc K), ‖x‖ ≤ R → ‖y‖ ≤ R → M.Tf^[n] 1 σ x ≤ rexp (L * (R + R)) * D * M.Tf^[n] 1 τ y
  obtain ⟨a, b, c⟩ : let F := M.Tf^[n] 1; (∀ σ x, 0 ≤ F σ x) ∧ (∀ σ x y, F σ x ≤ exp (L * ‖x - y‖) * F σ y) ∧ ∀ σ τ x, ‖x‖ ≤ R → F σ x ≤ D * F τ x := by
    induction' n with n k; /-> ⊢ let F := M.Tf^[0] 1; … -/ exact ⟨by simp, by simp; intros; positivity, fun _ _ _ _ => by simp [D]; /-> x✝³ x✝² : Bool;  x✝¹ : Vc K;  x✝ : ‖x✝¹‖ ≤ R  ⊢ 1 ≤ 2 * C * (L + 1) + 2 -/ nl [show 0 ≤ L from pos]⟩
    --> k : let F := M.Tf^[n] 1; (∀ (σ : Bool) (x : Vc K), 0 ≤ F σ x) ∧ (∀ (σ : Bool) (x y : Vc K), F σ x ≤ rexp (L * ‖x - y‖) * F σ y) ∧ ∀ (σ τ : Bool) (x : Vc K), ‖x‖ ≤ R → F σ x ≤ D * F τ x
    --> ⊢ let F := M.Tf^[n + 1] 1; …
    rw [Function.iterate_succ_apply']; generalize M.Tf^[n] 1 = F at *; obtain ⟨a, b, d⟩ := k; let G σ x := M.wg ε σ x * F σ (M.nx ε σ x)
    --> F : Bool → Vc K → ℝ;  a : ∀ (σ : Bool) (x : Vc K), 0 ≤ F σ x
    --> b : ∀ (σ : Bool) (x y : Vc K), F σ x ≤ rexp (L * ‖x - y‖) * F σ y
    --> d : ∀ (σ τ : Bool) (x : Vc K), ‖x‖ ≤ R → F σ x ≤ D * F τ x  ⊢ let F := M.Tf F; …
    have G0 σ x : 0 ≤ G σ x := mul_nonneg (exp_nonneg _) (a ..)
    rw [show M.Tf F = fun σ x => G σ x + ε * G (!σ) x by ext; /-> x✝¹ : Bool;  x✝ : Vc K  ⊢ M.Tf F x✝¹ x✝ = G x✝¹ x✝ + ε * G (!x✝¹) x✝ -/ rw [Tf, mul_assoc]]
    --> ⊢ let F := fun σ x => G σ x + ε * G (!σ) x; …
    refine ⟨fun _ _ => add_nonneg (G0 ..) (mul_nonneg e.le (G0 ..)), fun σ x y => ?_, fun σ τ x r => ?_⟩
    --> σ : Bool;  x y : Vc K
    --> ⊢ (fun σ x => G σ x + ε * G (!σ) x) σ x ≤ rexp (L * ‖x - y‖) * (fun σ x => G σ x + ε * G (!σ) x) σ y
    · have k σ : G σ x ≤ exp (L * ‖x - y‖) * G σ y := by
        have := a σ (M.nx ε σ y); unfold G wg
        --> this : 0 ≤ F σ (M.nx ε σ y)
        --> ⊢ rexp (ε * (M.b * sg σ + (sg σ - M.μ) * ⟪M.g, x⟫ - M.E)) * F σ (M.nx ε σ x) ≤ rexp (L * ‖x - y‖) * (rexp (ε * (M.b * sg σ + (sg σ - M.μ) * ⟪M.g, y⟫ - M.E)) * F σ (M.nx ε σ y))
        grw [b σ _ (M.nx ε σ y), show M.nx ε σ x - M.nx ε σ y = x - y - ε • M.Ω (x - y) by simp [nx]; module, c]; simp only [← mul_assoc, ← exp_add]; gcongr 2
        --> ⊢ ε * … + L * (‖x - y‖ / (δ * ε + 1)) ≤ L * ‖x - y‖ + ε * …
        have := le_of_abs_le (amul (O.sb σ) (abs_real_inner_le_norm M.g (x - y))); rw [inner_sub_right] at this
        --> this : (sg σ - M.μ) * (⟪M.g, x⟫ - ⟪M.g, y⟫) ≤ 2 * (‖M.g‖ * ‖x - y‖)
        field_simp; unfold L; /-> ⊢ … * (ε * δ + 1) + (R + 2 * ‖M.g‖) * ‖x - y‖ ≤ (ε * δ + 1) * ((R + 2 * ‖M.g‖) * ‖x - y‖ + …) -/ lc ε * ((δ * ε + 1) * this + ‖x - y‖ * (O.r + 2 * ‖M.g‖ * δ * Ch.hε1))
      lc k σ + ε * k !σ
    --> σ τ : Bool;  x : Vc K;  r : ‖x‖ ≤ R
    --> ⊢ (fun σ x => G σ x + ε * G (!σ) x) σ x ≤ D * (fun σ x => G σ x + ε * G (!σ) x) τ x
    have ⟨u, v, w⟩ := h σ x r; have ⟨u', v', w'⟩ := h τ x r; have := a τ (M.nx ε τ x)
    --> u : ‖M.nx ε σ x - x‖ ≤ C * ε;  v : rexp (-C * ε) ≤ M.wg ε σ x;  w : M.wg ε σ x ≤ rexp (C * ε)
    --> u' : ‖M.nx ε τ x - x‖ ≤ C * ε;  v' : rexp (-C * ε) ≤ M.wg ε τ x;  w' : M.wg ε τ x ≤ rexp (C * ε)
    --> this : 0 ≤ F τ (M.nx ε τ x)
    have k : (-(2 * C * (L + 1) * ε) + 1) * G σ x ≤ D * G τ x := by
      have := G0 σ x; have := a σ x; have := a τ x; have := a σ (M.nx ε σ x); grw [add_one_le_exp]; unfold G; grw [w, ← v', b σ _ x, u, d σ τ x r, b τ x (M.nx ε τ x), norm_sub_rev, u']
      --> this✝² : 0 ≤ G σ x;  this✝¹ : 0 ≤ F σ x;  this✝ : 0 ≤ F τ x;  this : 0 ≤ F σ (M.nx ε σ x)
      --> ⊢ rexp (-(2 * C * (L + 1) * ε)) * (rexp (C * ε) * (rexp (L * (C * ε)) * (D * (rexp (L * (C * ε)) * F τ (M.nx ε τ x))))) ≤ D * (rexp (-C * ε) * F τ (M.nx ε τ x))
      simp only [mul_left_comm _ D, ← mul_assoc (exp _) (exp _), ← exp_add]; gcongr; /-> ⊢ -(2 * C * (L + 1) * ε) + (C * ε + (L * (C * ε) + L * (C * ε))) ≤ -C * ε -/ linarith
    have := G0 σ x; have := G0 (!σ) x; have : 0 ≤ L := pos
    rcases τ.eq_or_eq_not σ with rfl | rfl <;> simp only [D, Bool.not_not] at k ⊢; nl; /-> u' : ‖M.nx ε (!σ) x - x‖ ≤ C * ε;  v' : rexp (-C * ε) ≤ M.wg ε (!σ) x;  w' : M.wg ε (!σ) x ≤ rexp (C * ε);  this : 0 ≤ F (!σ) (M.nx ε (!σ) x);  k : (-(2 * C * (L + 1) * ε) + 1) * G σ x ≤ (2 * C * (L + 1) + 2) * G (!σ) x  ⊢ G σ x + ε * G (!σ) x ≤ (2 * C * (L + 1) + 2) * (G (!σ) x + ε * G σ x) -/ rcases le_total (G σ x) (G (!σ) x) with l | l <;> nl
  intro σ x τ y p q; grw [b σ x y, c σ τ y q, norm_sub_le_of_le p q, mul_assoc]; /-> σ : Bool;  x : Vc K;  τ : Bool;  y : Vc K;  p : ‖x‖ ≤ R;  q : ‖y‖ ≤ R  ⊢ 0 ≤ D * M.Tf^[n] 1 τ y -/ exact mul_nonneg pos (a ..)
end Sb.Ok
end Q
end
end

section -- Q.Tz
noncomputable section
open Finset Real Filter Topology
set_option autoImplicit false
set_option maxHeartbeats 400000
namespace Q open Pr
variable {K N : ℕ} {δ R η B κ g : ℝ}
def Bw (R : ℝ) (F : Bool → Vc K → ℝ) (c D : ℝ) := ∀ σ x, ‖x‖ ≤ R → exp (c - D) ≤ F σ x ∧ F σ x ≤ exp (c + D)
def Ax (R : ℝ) (F : Bool → Vc K → ℝ) (w : Fk K N) (B : ℝ) := ∀ σ x, ‖x‖ ≤ R → |F σ x - ⟪cc N (σ, x), w⟫| ≤ B
def Sb.PR (M : Sb K) := limUnder CU fun _ : Ch => M.pr
def zi (i : ℕ) (F : Bool → Vc K → ℝ) (σ x) := sg σ ^ i * F σ x
namespace Sb.Ok
variable {M : Sb K} (O : M.Ok δ R)
include O
lemma z0 : ‖(0 : Vc K)‖ ≤ R := by simpa using O.R0
lemma bw : ∀ᶜ ∀ {n F a b c d}, Bw R (M.Tf^[n] 1) a b → Bw R F c d → Bw R (M.Tf^[n] F) (c + a) (d + b) := O.mono.mono fun _ m n F a b c d h k σ x p => by
  --> ⊢ rexp (c + a - (d + b)) ≤ M.Tf^[n] F σ x ∧ M.Tf^[n] F σ x ≤ rexp (c + a + (d + b))
  have u := m n (exp (c - d)) 0 1 1 1 F (by simpa using (k · · · |>.1)) σ x p; have v := m n 1 0 (exp (c + d)) F 1 1 (by simpa using (k · · · |>.2)) σ x p
  --> u : rexp (c - d) * M.Tf^[n] 1 σ x + 0 * M.Tf^[n] 1 σ x ≤ 1 * M.Tf^[n] F σ x
  --> v : 1 * M.Tf^[n] F σ x + 0 * M.Tf^[n] 1 σ x ≤ rexp (c + d) * M.Tf^[n] 1 σ x
  rw [add_sub_add_comm, add_add_add_comm, exp_add, exp_add]; /-> ⊢ rexp (c - d) * rexp (a - b) ≤ M.Tf^[n] F σ x ∧ M.Tf^[n] F σ x ≤ rexp (c + d) * rexp (a + b) -/ exact ⟨by lc u + exp (c - d) * (h σ x p).1, by lc v + exp (c + d) * (h σ x p).2⟩
lemma qm : ∃ D, ∀ᶜ ∃ z : ℕ → ℝ, ∀ n m : ℕ, Bw R (M.Tf^[n * m] 1) (m * z n) (m * D) := by
  obtain ⟨D, p, d⟩ := O.dist; obtain ⟨C, -, g⟩ := O.gro; use log D; filter_upwards [d, g, O.bw] with _ d g b
  --> D : ℝ;  p : D > 0
  --> d✝ : ∀ᶠ (x : Ch) in ↑CU, ∀ (n : ℕ) (σ : Bool) (x_1 : Vc K) (τ : Bool) (y : Vc K), ‖x_1‖ ≤ R → ‖y‖ ≤ R → M.Tf^[n] 1 σ x_1 ≤ D * M.Tf^[n] 1 τ y
  --> C : ℝ
  --> g✝ : ∀ᶠ (x : Ch) in ↑CU, ∀ (F : Bool → Vc K → ℝ) (τ : Bool) (a b : ℝ), 0 < a → (∀ (σ : Bool) (x : Vc K), ‖x‖ ≤ R → (if σ = τ then a else 0) ≤ F σ x ∧ F σ x ≤ b) → ∀ (n : ℕ) (σ : Bool) (x_1 : Vc K), ‖x_1‖ ≤ R → rexp (-C * (↑n * ε)) * (a * if σ = τ then 1 else ↑n * ε) ≤ M.Tf^[n] F σ x_1 ∧ M.Tf^[n] F σ x_1 ≤ rexp ((C + 1) * (↑n * ε)) * b
  --> a✝ : Ch
  --> d : ∀ (n : ℕ) (σ : Bool) (x : Vc K) (τ : Bool) (y : Vc K), ‖x‖ ≤ R → ‖y‖ ≤ R → M.Tf^[n] 1 σ x ≤ D * M.Tf^[n] 1 τ y
  --> g : ∀ (F : Bool → Vc K → ℝ) (τ : Bool) (a b : ℝ), 0 < a → (∀ (σ : Bool) (x : Vc K), ‖x‖ ≤ R → (if σ = τ then a else 0) ≤ F σ x ∧ F σ x ≤ b) → ∀ (n : ℕ) (σ : Bool) (x : Vc K), ‖x‖ ≤ R → rexp (-C * (↑n * ε)) * (a * if σ = τ then 1 else ↑n * ε) ≤ M.Tf^[n] F σ x ∧ M.Tf^[n] F σ x ≤ rexp ((C + 1) * (↑n * ε)) * b
  --> b : ∀ {n : ℕ} {F : Bool → Vc K → ℝ} {a b c d : ℝ}, Bw R (M.Tf^[n] 1) a b → Bw R F c d → Bw R (M.Tf^[n] F) (c + a) (d + b)
  --> ⊢ ∃ z, ∀ (n m : ℕ), Bw R (M.Tf^[n * m] 1) (↑m * z n) (↑m * log D)
  refine ⟨fun n => log (M.Tf^[n] 1 true 0), fun n m => ?_⟩; induction' m with m k; /-> n : ℕ  ⊢ Bw R (M.Tf^[n * 0] 1) (↑0 * (fun n => log (M.Tf^[n] 1 true 0)) n) (↑0 * log D) -/ simp [Bw]
  --> n m : ℕ;  k : Bw R (M.Tf^[n * m] 1) (↑m * (fun n => log (M.Tf^[n] 1 true 0)) n) (↑m * log D)
  --> ⊢ Bw R (M.Tf^[n * (m + 1)] 1) (↑(m + 1) * (fun n => log (M.Tf^[n] 1 true 0)) n) (↑(m + 1) * log D)
  have q := lt_of_lt_of_le (mul_pos (exp_pos _) (by simp)) (g 1 true 1 1 pos (by intro σ; cases σ <;> simp) n true 0 O.z0).1
  --> q : 0 < M.Tf^[n] 1 true 0
  push_cast [add_one_mul]; rw [mul_add_one, add_comm, Function.iterate_add_apply]; refine b (fun σ x r => ?_) k
  --> σ : Bool;  x : Vc K;  r : ‖x‖ ≤ R
  --> ⊢ rexp (log (M.Tf^[n] 1 true 0) - log D) ≤ M.Tf^[n] 1 σ x ∧ M.Tf^[n] 1 σ x ≤ rexp (log (M.Tf^[n] 1 true 0) + log D)
  rw [exp_sub, exp_add, exp_log p, exp_log q, div_le_iff₀' p, mul_comm _ D]; /-> ⊢ M.Tf^[n] 1 true 0 ≤ D * M.Tf^[n] 1 σ x ∧ M.Tf^[n] 1 σ x ≤ D * M.Tf^[n] 1 true 0 -/ exact ⟨d _ _ _ _ _ O.z0 r, d _ _ _ _ _ r O.z0⟩
lemma ZL : ∃ C, ∀ᶜ ∀ c D, Bw R (M.Tf^[2 * Ch.L] 1) c D → |β * M.pr - c| ≤ D + C - log ε := by
  use R * ((δ + 1) * R) + 1 + |log 2|; filter_upwards [O.circ one_pos, O.XY] with _ h x c D b
  --> a✝ : Ch;  h : ∀ (s : P), |en M.Λ M.h s + β * (M.μ ^ 2 * ms M.Λ / 2 - M.E) - M.lw s| ≤ 1
  --> x : ∀ (s : P), (∀ (n : ℕ), ‖M.X s n‖ ≤ R) ∧ ‖M.Y s‖ ≤ (δ + 1) * R;  c D : ℝ
  --> b : Bw R (M.Tf^[2 * Ch.L] 1) c D  ⊢ |β * M.pr - c| ≤ D + (R * ((δ + 1) * R) + 1 + |log 2|) - log ε
  have l := log_nonpos hε.le (Ch.hε1.trans lin); have := hβ
  --> l : log ε ≤ 0;  this : 0 < β
  have a := (unif _).lme_lip (f := fun s => en M.Λ M.h s + β * (M.μ ^ 2 * ms M.Λ / 2 - M.E)) (g := (M.Wt · (2 * Ch.L))) fun s => acg (aadd (h s) (aadd (aip ((x s).1 (2 * Ch.L + 1)) (x s).2)
    (amul (adiv (c := 2) (abs_of_nonpos l).le) (asub abs_one.le (amul (@sg_le (s ↑(2 * Ch.L))) (@sg_le (s 0))))))) (by unfold lw lb; ring) le_rfl
  --> a : |((unif P).lme fun s => en M.Λ M.h s + β * (M.μ ^ 2 * ms M.Λ / 2 - M.E)) - (unif P).lme fun x => M.Wt x (2 * Ch.L)| ≤ 1 + (R * ((δ + 1) * R) + -log ε / |2| * (1 + 1 * 1))
  have m := @marg _ (2 * Ch.L) 0 M _ 1 1 lin (by simp); simp [Jn, Wt.eq_1 _ _ 0] at m
  --> m : (2 ^ (2 * Ch.L) * ↑(unif P) fun s => rexp (M.Wt s (2 * Ch.L))) = ↑(unif P) fun s => M.Tf^[2 * Ch.L] 1 (s 0) (M.X s 1)
  have u := (unif P).ge fun s => (b (s 0) _ ((x s).1 1)).1; have v := (unif P).le fun s => (b (s 0) _ ((x s).1 1)).2
  --> u : rexp (c - D) ≤ ↑(unif P) fun s => M.Tf^[2 * Ch.L] 1 (s 0) (M.X s 1)
  --> v : (↑(unif P) fun s => M.Tf^[2 * Ch.L] 1 (s 0) (M.X s 1)) ≤ rexp (c + D)
  rw [← m] at u v; have u := log_le_log pos u; have v := log_le_log pos v; rw [log_mul pos pos, ← Pr.lme] at u v; simp [-tsub_le_iff_right, abs_le] at a u v
  --> u✝ : rexp (c - D) ≤ 2 ^ (2 * Ch.L) * ↑(unif P) fun s => rexp (M.Wt s (2 * Ch.L))
  --> v✝ : (2 ^ (2 * Ch.L) * ↑(unif P) fun s => rexp (M.Wt s (2 * Ch.L))) ≤ rexp (c + D)
  --> a : -(-log ε / 2 * (1 + 1)) ≤ ((unif P).lme (en M.Λ M.h) + β * (M.μ ^ 2 * ms M.Λ / 2 - M.E) - …) + 1 + R * ((δ + 1) * R) ∧ ((unif P).lme (en M.Λ M.h) + β * (M.μ ^ 2 * ms M.Λ / 2 - M.E) - (unif P).lme fun x => M.Wt x (2 * Ch.L)) ≤ 1 + (R * ((δ + 1) * R) + -log ε / 2 * (1 + 1))
  --> u : c - D ≤ 2 * ↑Ch.L * log 2 + (unif P).lme fun s => M.Wt s (2 * Ch.L)
  --> v : (2 * ↑Ch.L * log 2 + (unif P).lme fun s => M.Wt s (2 * Ch.L)) ≤ c + D
  rw [show β * M.pr = (Pr.unif _).lme (en M.Λ M.h) + (2 * Ch.L + 1) * log 2 + β * (M.μ ^ 2 * ms M.Λ / 2 - M.E) by simp [pr, e0]; /-> ⊢ β * (((unif P).lme (en M.Λ M.h) + (2 * ↑Ch.L + 1) * log 2) / β + M.μ ^ 2 * ms M.Λ / 2 - M.E) = … -/ fld]
  --> ⊢ |(unif P).lme (en M.Λ M.h) + (2 * ↑Ch.L + 1) * log 2 + β * (M.μ ^ 2 * ms M.Λ / 2 - M.E) - c| ≤ …
  exact abs_le.2 ⟨by linarith [neg_le_abs (log 2)], by linarith [le_abs_self (log 2)]⟩
lemma Zb : Zr CU (fun _ : Ch => M.pr - M.PR) ∧ ∃ D, ∀ t, ∀ᶜ ∀ n : ℕ, n * ε ≤ t → Bw R (M.Tf^[n] 1) (n * ε * M.PR) D := by
  obtain ⟨D, q⟩ := O.qm; obtain ⟨G, G0, g⟩ := O.gro; obtain ⟨C, z⟩ := O.ZL
  --> D : ℝ;  q : ∀ᶠ (x : Ch) in ↑CU, ∃ z, ∀ (n m : ℕ), Bw R (M.Tf^[n * m] 1) (↑m * z n) (↑m * D);  G : ℝ
  --> G0 : G ≥ 0
  --> g : ∀ᶠ (x : Ch) in ↑CU, ∀ (F : Bool → Vc K → ℝ) (τ : Bool) (a b : ℝ), 0 < a → (∀ (σ : Bool) (x : Vc K), ‖x‖ ≤ R → (if σ = τ then a else 0) ≤ F σ x ∧ F σ x ≤ b) → ∀ (n : ℕ) (σ : Bool) (x_1 : Vc K), ‖x_1‖ ≤ R → rexp (-G * (↑n * ε)) * (a * if σ = τ then 1 else ↑n * ε) ≤ M.Tf^[n] F σ x_1 ∧ M.Tf^[n] F σ x_1 ≤ rexp ((G + 1) * (↑n * ε)) * b
  --> C : ℝ
  --> z : ∀ᶠ (x : Ch) in ↑CU, ∀ (c D : ℝ), Bw R (M.Tf^[2 * Ch.L] 1) c D → |β * M.pr - c| ≤ D + C - log ε
  have b : ∀ᶜ |M.pr| ≤ G + 3 := by
    filter_upwards [g, z, Cβ C, Cβ 1] with _ g z u v; have e := hε; have b := hβ
    --> a✝ : Ch
    --> g : ∀ (F : Bool → Vc K → ℝ) (τ : Bool) (a b : ℝ), 0 < a → … → ∀ (n : ℕ) (σ : Bool) (x : Vc K), ‖x‖ ≤ R → … ≤ M.Tf^[n] F σ x ∧ M.Tf^[n] F σ x ≤ rexp ((G + 1) * (↑n * ε)) * b
    --> z : ∀ (c D : ℝ), Bw R (M.Tf^[2 * Ch.L] 1) c D → |β * M.pr - c| ≤ D + C - log ε
    --> u : C * (1 - log ε) ≤ β ∧ C ≤ β;  v : 1 * (1 - log ε) ≤ β ∧ 1 ≤ β;  e : 0 < ε;  b : 0 < β
    have z := z 0 ((G + 1) * β) fun σ x r => by
      --> σ : Bool;  x : Vc K;  r : ‖x‖ ≤ R
      --> ⊢ rexp (0 - (G + 1) * β) ≤ M.Tf^[2 * Ch.L] 1 σ x ∧ M.Tf^[2 * Ch.L] 1 σ x ≤ rexp (0 + (G + 1) * β)
      have ⟨a, b⟩ := g 1 σ 1 1 pos (by intros; split_ifs <;> simp) (2 * Ch.L) σ x r
      --> a : rexp (-G * (↑(2 * Ch.L) * ε)) * (1 * if σ = σ then 1 else ↑(2 * Ch.L) * ε) ≤ M.Tf^[2 * Ch.L] 1 σ x
      --> b : M.Tf^[2 * Ch.L] 1 σ x ≤ rexp ((G + 1) * (↑(2 * Ch.L) * ε)) * 1
      constructor; grw [← a]; on_goal 2 => grw [b]
      --> ⊢ rexp (0 - (G + 1) * β) ≤ rexp (-G * (↑(2 * Ch.L) * ε)) * (1 * if σ = σ then 1 else ↑(2 * Ch.L) * ε)
      all_goals simp [β]; lc le_refl G
    --> z : |β * M.pr - 0| ≤ (G + 1) * β + C - log ε
    rw [sub_zero, abs_mul, abs_of_pos b] at z; /-> z : β * |M.pr| ≤ (G + 1) * β + C - log ε -/ nl
  have l : Zr CU fun _ : Ch => M.pr - M.PR := tendsto_sub_nhds_zero_iff.2 <| tendsto_nhds_limUnder <|
    (isCompact_Icc.ultrafilter_le_nhds (CU.map fun _ : Ch => M.pr) (tendsto_principal.2 (b.mono fun _ => abs_le.1))).imp fun _ => And.right
  --> l : Zr ↑CU fun x => M.pr - M.PR
  refine ⟨l, 3 * D + 1, fun t => ?_⟩; obtain ⟨η, p, k⟩ := exists_pos_mul_lt one_pos (6 * t)
  --> t η : ℝ;  p : 0 < η;  k : 6 * t * η < 1
  --> ⊢ ∀ᶠ (x : Ch) in ↑CU, ∀ (n : ℕ), ↑n * ε ≤ t → Bw R (M.Tf^[n] 1) (↑n * ε * M.PR) (3 * D + 1)
  filter_upwards [b, q, z, l.ab.le η p, Cβ η⁻¹, Cβ ((2 * D + C + G + 3) / η)] with _ b ⟨f, q⟩ z l u v n t σ x r
  --> k : 6 * t✝ * η < 1;  a✝ : Ch;  b : |M.pr| ≤ G + 3;  f : ℕ → ℝ
  --> q : ∀ (n m : ℕ), Bw R (M.Tf^[n * m] 1) (↑m * f n) (↑m * D)
  --> z : ∀ (c D : ℝ), Bw R (M.Tf^[2 * Ch.L] 1) c D → |β * M.pr - c| ≤ D + C - log ε;  l : |M.pr - M.PR| ≤ η
  --> u : η⁻¹ * (1 - log ε) ≤ β ∧ η⁻¹ ≤ β
  --> v : (2 * D + C + G + 3) / η * (1 - log ε) ≤ β ∧ (2 * D + C + G + 3) / η ≤ β;  n : ℕ;  t : ↑n * ε ≤ t✝
  --> σ : Bool;  x : Vc K;  r : ‖x‖ ≤ R
  --> ⊢ rexp (↑n * ε * M.PR - (3 * D + 1)) ≤ M.Tf^[n] 1 σ x ∧ M.Tf^[n] 1 σ x ≤ rexp (↑n * ε * M.PR + (3 * D + 1))
  have e := hε; have L := Ch.hL; rify at L; have q1 n := q n 1; simp at q1
  --> e : 0 < ε;  L : 1 ≤ ↑Ch.L;  q1 : ∀ (n : ℕ), Bw R (M.Tf^[n] 1) (f n) D
  have z := aadd (asub (z _ _ (q1 _)) (amul (a := 1) ((abs_of_pos e).trans_le (Ch.hε1.trans lin)) b)) (aneg (amul (abs_of_pos (a := 2 * Ch.L * ε) pos).le l))
  --> z : |β * M.pr - f (2 * Ch.L) - ε * M.pr + -(2 * ↑Ch.L * ε * (M.pr - M.PR))| ≤ D + C - log ε + 1 * (G + 3) + 2 * ↑Ch.L * ε * η
  have z := abs_le.1 (acg (b := 12 * Ch.L * ε * η - D) z rfl (by unfold β at u v; /-> u : η⁻¹ * (1 - log ε) ≤ ε * (2 * ↑Ch.L + 1) ∧ η⁻¹ ≤ ε * (2 * ↑Ch.L + 1);  v : (2 * D + C + G + 3) / η * (1 - log ε) ≤ ε * (2 * ↑Ch.L + 1) ∧ (2 * D + C + G + 3) / η ≤ ε * (2 * ↑Ch.L + 1)  ⊢ D + C - log ε + 1 * (G + 3) + 2 * ↑Ch.L * ε * η ≤ 12 * ↑Ch.L * ε * η - D -/ lc η * (u.1 + v.2 + 2 * ε * L)))
  --> z : -(12 * ↑Ch.L * ε * η - D) ≤ … ∧ β * M.pr - f (2 * Ch.L) - ε * M.pr + -(2 * ↑Ch.L * ε * (M.pr - M.PR)) ≤ 12 * ↑Ch.L * ε * η - D
  have w n m := exp_le_exp.1 ((q n m σ x r).1.trans (mul_comm n m ▸ (q m n σ x r).2)); have u := w n (2 * Ch.L); have v := w (2 * Ch.L) n; push_cast [β] at u v z
  --> z : -(12 * ↑Ch.L * ε * η - D) ≤ ε * (2 * ↑Ch.L + 1) * M.pr - f (2 * Ch.L) - ε * M.pr + -(2 * ↑Ch.L * ε * (M.pr - M.PR)) ∧ ε * (2 * ↑Ch.L + 1) * M.pr - f (2 * Ch.L) - ε * M.pr + -(2 * ↑Ch.L * ε * (M.pr - M.PR)) ≤ 12 * ↑Ch.L * ε * η - D
  --> w : ∀ (n m : ℕ), ↑m * f n - ↑m * D ≤ ↑n * f m + ↑n * D
  --> u : 2 * ↑Ch.L * f n - 2 * ↑Ch.L * D ≤ ↑n * f (2 * Ch.L) + ↑n * D
  --> v : ↑n * f (2 * Ch.L) - ↑n * D ≤ 2 * ↑Ch.L * f n + 2 * ↑Ch.L * D
  refine ⟨le_trans ?_ (q1 n σ x r).1, (q1 n σ x r).2.trans ?_⟩ <;> rw [exp_le_exp] <;> have d := exp_le_exp.1 ((q1 0 σ x r).1.trans (q1 0 σ x r).2)
  --> d : f 0 - D ≤ f 0 + D  ⊢ ↑n * ε * M.PR - (3 * D + 1) ≤ f n - D
  lc (v + (n : ℝ) * z.2) / (2 * Ch.L : ℝ) + 6 * η * t + k.le + d / 2; /-> d : f 0 - D ≤ f 0 + D  ⊢ f n + D ≤ ↑n * ε * M.PR + (3 * D + 1) -/ lc (u + (n : ℝ) * z.1) / (2 * Ch.L : ℝ) + 6 * η * t + k.le + d / 2
lemma bk (h : M.PR ≤ 0) : ∃ D ≥ 1, ∀ W t, ∀ B > 0, ∃ κ > 0, ∀ᶠ N in atTop, ∀ᶜ ∀ {l} {n : ℕ} {F w B'}, |l| ≤ κ → n * ε ≤ t → B ≤ B' → (∀ k ≤ n, ‖Ev (shf (M.A N) l) k w‖ ≤ W) →
    Ax R F w B' → Ax R (M.Tf^[n] F) (Ev (shf (M.A N) l) n w) (D * B') := by
  obtain ⟨D, z⟩ := O.Zb.2; refine ⟨exp D + 1, by simp [exp_nonneg], fun W t B p => ?_⟩
  --> D : ℝ;  z : ∀ (t : ℝ), ∀ᶠ (x : Ch) in ↑CU, ∀ (n : ℕ), ↑n * ε ≤ t → Bw R (M.Tf^[n] 1) (↑n * ε * M.PR) D
  --> W t B : ℝ;  p : B > 0
  --> ⊢ ∃ κ > 0, ∀ᶠ (N : ℕ) in atTop, ∀ᶠ (x : Ch) in ↑CU, ∀ {l : ℝ} {n : ℕ} {F : Bool → Vc K → ℝ} {w : Fk K N} {B' : ℝ}, |l| ≤ κ → ↑n * ε ≤ t → B ≤ B' → … → Ax R F w B' → Ax R (M.Tf^[n] F) ((Ev (shf (M.A N) l) n) w) ((rexp D + 1) * B')
  obtain ⟨η, e0, k⟩ := exists_pos_mul_lt p (t * exp D * W * (3 + √(exp (R ^ 2)))); refine ⟨η, e0, (M.cons R e0).mono fun N c => ?_⟩
  --> η : ℝ;  e0 : 0 < η;  k : t * rexp D * W * (3 + √(rexp (R ^ 2))) * η < B;  N : ℕ
  --> c : ∀ᶠ (e : ℝ) in 𝓝 0, ∀ (σ : Bool) (x : Vc K), ‖x‖ ≤ R → ‖M.wg e σ x • cc N (σ, M.nx e σ x) + (e * M.wg e (!σ) x) • cc N (!σ, M.nx e (!σ) x) - cc N (σ, x) + e • (M.A N) (cc N (σ, x))‖ ≤ |e| * (3 * η)
  --> ⊢ ∀ᶠ (x : Ch) in ↑CU, ∀ {l : ℝ} {n : ℕ} {F : Bool → Vc K → ℝ} {w : Fk K N} {B' : ℝ}, |l| ≤ η → …
  filter_upwards [Tendsto.eventually Zε c, z t, O.ab] with _ c z m l n F w B' l1 t b W1 a σ x r; have e := hε; have W0 : 0 ≤ W := le_trans pos (W1 _ le_rfl)
  --> k : t✝ * rexp D * W * (3 + √(rexp (R ^ 2))) * η < B;  a✝ : Ch
  --> c : ∀ (σ : Bool) (x : Vc K), ‖x‖ ≤ R → ‖M.wg ε σ x • cc N (σ, M.nx ε σ x) + (ε * M.wg ε (!σ) x) • cc N (!σ, M.nx ε (!σ) x) - cc N (σ, x) + ε • (M.A N) (cc N (σ, x))‖ ≤ |ε| * (3 * η)
  --> z : ∀ (n : ℕ), ↑n * ε ≤ t✝ → Bw R (M.Tf^[n] 1) (↑n * ε * M.PR) D
  --> m : ∀ (n : ℕ) (b c : ℝ) (F G : Bool → Vc K → ℝ), (∀ (σ : Bool) (x : Vc K), ‖x‖ ≤ R → |F σ x - b * G σ x| ≤ c) → ∀ (σ : Bool) (x : Vc K), ‖x‖ ≤ R → |M.Tf^[n] F σ x - b * M.Tf^[n] G σ x| ≤ c * M.Tf^[n] 1 σ x
  --> l : ℝ;  n : ℕ;  F : Bool → Vc K → ℝ;  w : Fk K N;  B' : ℝ;  l1 : |l| ≤ η;  t : ↑n * ε ≤ t✝
  --> b : B ≤ B';  W1 : ∀ k ≤ n, ‖(Ev (shf (M.A N) l) k) w‖ ≤ W;  a : Ax R F w B';  σ : Bool;  x : Vc K
  --> r : ‖x‖ ≤ R;  e : 0 < ε
  --> ⊢ |M.Tf^[n] F σ x - ⟪cc N (σ, x), (Ev (shf (M.A N) l) n) w⟫| ≤ (rexp D + 1) * B'
  have m {k F G c} (l : k ≤ n) (a : ∀ σ x, ‖x‖ ≤ R → |F σ x - G σ x| ≤ c) : |M.Tf^[k] F σ x - M.Tf^[k] G σ x| ≤ c * exp D :=
    acg (m k 1 c F G (by simpa only [one_mul]) σ x r) (by ring) (by have := ann (a σ x r); grw [(z k (by grw [l, t]) σ x r).2, h]; /-> l1 : |l✝| ≤ η;  W1 : ∀ k ≤ n, ‖(Ev (shf (M.A N) l✝) k) w‖ ≤ W;  a✝ : Ax R F✝ w B';  k : ℕ;  G : Bool → Vc K → ℝ;  c : ℝ;  l : k ≤ n;  a : ∀ (σ : Bool) (x : Vc K), ‖x‖ ≤ R → |F σ x - G σ x| ≤ c;  this : 0 ≤ c  ⊢ c * rexp (↑k * ε * 0 + D) ≤ c * rexp D -/ simp)
  suffices ∀ k j, k + j = n → |M.Tf^[n] F σ x - M.Tf^[j] (fun σ x => ⟪cc N (σ, x), Ev (shf (M.A N) l) k w⟫) σ x| ≤ exp D * (B' + k * ε * W * η * (3 + √(exp (R ^ 2)))) from
    (this n 0 rfl).trans (by grw [t]; /-> this : ∀ (k j : ℕ), k + j = n → |M.Tf^[n] F σ x - M.Tf^[j] (fun σ x => ⟪cc N (σ, x), (Ev (shf (M.A N) l) k) w⟫) σ x| ≤ rexp D * (B' + ↑k * ε * W * η * (3 + √(rexp (R ^ 2))))  ⊢ rexp D * (B' + t✝ * W * η * (3 + √(rexp (R ^ 2)))) ≤ (rexp D + 1) * B' -/ linarith)
  intro k; induction' k with k ih; /-> ⊢ ∀ (j : ℕ), 0 + j = n → |M.Tf^[n] F σ x - M.Tf^[j] (fun σ x => ⟪cc N (σ, x), (Ev (shf (M.A N) l) 0) w⟫) σ x| ≤ rexp D * (B' + ↑0 * ε * W * η * (3 + √(rexp (R ^ 2)))) -/ simpa [mul_comm] using m le_rfl a
  --> k : ℕ
  --> ih : ∀ (j : ℕ), k + j = n → |M.Tf^[n] F σ x - M.Tf^[j] (fun σ x => ⟪cc N (σ, x), (Ev (shf (M.A N) l) k) w⟫) σ x| ≤ rexp D * (B' + ↑k * ε * W * η * (3 + √(rexp (R ^ 2))))
  --> ⊢ ∀ (j : ℕ), k + 1 + j = n → |M.Tf^[n] F σ x - M.Tf^[j] (fun σ x => ⟪cc N (σ, x), (Ev (shf (M.A N) l) (k + 1)) w⟫) σ x| ≤ rexp D * (B' + ↑(k + 1) * ε * W * η * (3 + √(rexp (R ^ 2))))
  intro j q; have W1 := W1 k (by omega); rw [Ev1]; generalize Ev _ k w = v at *
  --> j : ℕ;  q : k + 1 + j = n;  v : Fk K N
  --> ih : ∀ (j : ℕ), k + j = n → |M.Tf^[n] F σ x - M.Tf^[j] (fun σ x => ⟪cc N (σ, x), v⟫) σ x| ≤ …
  --> W1 : ‖v‖ ≤ W
  --> ⊢ |M.Tf^[n] F σ x - M.Tf^[j] (fun σ x => ⟪cc N (σ, x), v - ε • (shf (M.A N) l) v⟫) σ x| ≤ …
  exact acg (aadd (ih (j + 1) (by omega)) (@m j (M.Tf fun σ x => ⟪cc N (σ, x), v⟫) (fun σ x => ⟪cc N (σ, x), v - ε • shf (M.A N) l v⟫) _ (by omega) fun σ x r =>
    acg (asub (aip (c σ x r) W1) (amul (amul (le_refl |ε|) l1) (aip (cc_bd (p := (σ, x)) r) W1))) (by simp [Tf, M.sy O.s N _ v]; ring) le_rfl)) (by simp) (by simp [abs_of_pos e]; /-> ⊢ rexp D * (B' + ↑k * ε * W * η * (3 + √(rexp (R ^ 2)))) + (ε * (3 * η) * W + ε * η * (√(rexp (R ^ 2)) * W)) * rexp D ≤ rexp D * (B' + (↑k + 1) * ε * W * η * (3 + √(rexp (R ^ 2)))) -/ linarith)
lemma win (p : 0 < η) : ∀ᶜ ∀ k n i c, k + (n + k) ≤ Ch.L → (∀ s σ x, ‖x‖ ≤ R → |M.Tf^[k] (zi 1 (M.Tf^[n] (zi i (M.Tf^[k] (M.kk s))))) σ x - c * M.Tf^[k + (n + k)] (M.kk s) σ x| ≤
    η * M.Tf^[k + (n + k)] (M.kk s) σ x) → |imp M.Λ M.h (fun s => sg (s n) ^ i * sg (s 0)) - c| ≤ 3 * η := by
  filter_upwards [O.circ p, O.XY] with _ h x k n i c l a; obtain ⟨j, e⟩ : ∃ j, j + k + n + k = 2 * Ch.L := ⟨2 * Ch.L - k - n - k, by omega⟩
  --> a✝ : Ch;  h : ∀ (s : P), |en M.Λ M.h s + β * (M.μ ^ 2 * ms M.Λ / 2 - M.E) - M.lw s| ≤ η
  --> x : ∀ (s : P), (∀ (n : ℕ), ‖M.X s n‖ ≤ R) ∧ ‖M.Y s‖ ≤ (δ + 1) * R;  k n i : ℕ;  c : ℝ
  --> l : k + (n + k) ≤ Ch.L
  --> a : ∀ (s : P) (σ : Bool) (x : Vc K), ‖x‖ ≤ R → |M.Tf^[k] (zi 1 (M.Tf^[n] (zi i (M.Tf^[k] (M.kk s))))) σ x - c * M.Tf^[k + (n + k)] (M.kk s) σ x| ≤ η * M.Tf^[k + (n + k)] (M.kk s) σ x
  let f (s : P) := sg (s ↑(j + k + n)) ^ i * sg (s ↑(j + k))
  have y {s r : P} {t} (h : ∀ i ≤ t, s (i : ℕ) = r i) (l : j ≤ t := by omega) : M.kk s = M.kk r := by
    have := h 0; unfold kk Y; simp at this; rw [this]; congr! 8 with _ _ i; /-> a : ∀ (s : P) (σ : Bool) (x : Vc K), ‖x‖ ≤ R → |M.Tf^[k] (zi 1 (M.Tf^[n] (zi i✝ (M.Tf^[k] (M.kk s))))) σ x - c * M.Tf^[k + (n + k)] (M.kk s) σ x| ≤ η * M.Tf^[k + (n + k)] (M.kk s) σ x;  this : s 0 = r 0;  x✝¹ : Bool;  x✝ : Vc K;  a✝¹ : i ∈ range (2 * Ch.L + 1);  a✝ : i ≤ Ch.L  ⊢ ε * (sg (s ↑i) - M.μ) = ε * (sg (r ↑i) - M.μ) -/ rw [h i (by omega)]
  have J f : M.Jn (2 * Ch.L) f M.kk = 2 ^ (2 * Ch.L) * av fun s => exp (M.lw s) * f s := by simp only [Jn, lw, kk, exp_add]; congr! 3; /-> x✝ : P  ⊢ rexp (M.Wt x✝ (2 * Ch.L)) * (f x✝ * (rexp (lb (x✝ ↑(2 * Ch.L)) (x✝ 0)) * rexp ⟪M.X x✝ (2 * Ch.L + 1), M.Y x✝⟫)) = rexp (M.Wt x✝ (2 * Ch.L)) * (rexp (lb (x✝ ↑(2 * Ch.L)) (x✝ 0)) * rexp ⟪M.X x✝ (2 * Ch.L + 1), M.Y x✝⟫) * f x✝ -/ ring
  have u : M.Jn (2 * Ch.L) f M.kk = M.Jn j 1 fun s => M.Tf^[k] (zi 1 (M.Tf^[n] (zi i (M.Tf^[k] (M.kk s))))) := by
    rw [← e, M.marg e.le fun s r h => by simp [-Nat.cast_add, f, y h, h], ← M.marg (t := j) (by omega) fun s r h => by simp [y h]]
    --> ⊢ (M.Jn (j + k + n) f fun s => M.Tf^[k] (M.kk s)) = M.Jn (j + k) 1 fun s => zi 1 …
    refine .trans ?_ (.trans (@marg _ n (j + k) M _ (fun s => sg (s ↑(j + k))) (fun s => zi i (M.Tf^[k] (M.kk s))) (by omega) fun s r h => by simp [-Nat.cast_add, y h, h]) ?_)
    --> ⊢ … = M.Jn (j + k + n) (fun s => sg (s ↑(j + k))) fun s => zi i (M.Tf^[k] (M.kk s))
    all_goals simp only [Jn, zi, f, Pi.one_apply]; congr! 4; ring
  have v := @marg _ (k + (n + k)) j M _ 1 M.kk (by omega) fun s r h => by simp [y h]
  --> v : M.Jn (j + (k + (n + k))) 1 M.kk = M.Jn j 1 fun s => M.Tf^[k + (n + k)] (M.kk s)
  rw [show j + _ = 2 * Ch.L by omega] at v
  --> v : M.Jn (2 * Ch.L) 1 M.kk = M.Jn j 1 fun s => M.Tf^[k + (n + k)] (M.kk s)
  have w : |M.Jn (2 * Ch.L) f M.kk - c * M.Jn (2 * Ch.L) 1 M.kk| ≤ η * M.Jn (2 * Ch.L) 1 M.kk := by
    rw [u, v]; refine acg (amul (apow abs_two.le j) ((Pr.unif P).bd' fun s => amul (abs_exp (M.Wt s j)).le (a s (s j) _ ((x s).1 (j + 1))))) ?_ ?_ <;>
      simp only [Jn, Pi.one_apply, one_mul, mul_sub, mul_left_comm _ c, mul_left_comm _ η, Pr.sub, Pr.cmul, le_rfl]
  simp only [J, Pi.one_apply, mul_one] at w; have z : 0 < av fun s => exp (M.lw s) := pos
  --> w : |(2 ^ (2 * Ch.L) * ↑(unif P) fun s => rexp (M.lw s) * f s) - c * (2 ^ (2 * Ch.L) * ↑(unif P) fun s => rexp (M.lw s))| ≤ η * (2 ^ (2 * Ch.L) * ↑(unif P) fun s => rexp (M.lw s))
  refine acg (aadd (mvt (a := 0) (b := 1) (fun t _ => ((Pr.unif _).tilt M.lw).hd_ray _ f t) fun _ _ => Pr.cov_bd _ h fun _ => amul (apow sg_le i) sg_le)
    (adiv (c := 2 ^ (2 * Ch.L) * av fun s => exp (M.lw s)) w)) ?_ (by simp [abs_of_pos z, z.ne']; /-> ⊢ 2 * η + η ≤ 3 * η -/ linarith)
  --> ⊢ … = ↑(((unif P).tilt M.lw).tilt fun x => 1 * (en M.Λ M.h x + β * (M.μ ^ 2 * ms M.Λ / 2 - M.E) - M.lw x)) f - ↑(((unif P).tilt M.lw).tilt fun x => 0 * (en M.Λ M.h x + β * (M.μ ^ 2 * ms M.Λ / 2 - M.E) - M.lw x)) f + ((2 ^ (2 * Ch.L) * ↑(unif P) fun s => rexp (M.lw s) * f s) - c * (2 ^ (2 * Ch.L) * ↑(unif P) fun s => rexp (M.lw s))) / (2 ^ (2 * Ch.L) * ↑(unif P) fun s => rexp (M.lw s))
  rw [imp, ← tilt_equiv (Q.sh ↑(j + k)) (en_sh _)]; simp only [Pr.tilt_tilt, one_mul, zero_mul, add_zero, add_sub_cancel]
  --> ⊢ (↑((unif P).tilt (en M.Λ M.h)) fun x => sg ((Q.sh ↑(j + k)) x ↑n) ^ i * sg ((Q.sh ↑(j + k)) x 0)) - c = ↑((unif P).tilt fun x => …) f - ↑((unif P).tilt fun x => M.lw x) f + …
  simp [Pr.tilt_E, exp_add, mul_right_comm _ (exp _), f, add_comm (n : T)]; field_simp; ring
end Ok
end Sb
end Q
end
end

section -- Q.Tv
noncomputable section
open Finset Real Filter Topology
set_option autoImplicit false
set_option maxHeartbeats 400000
namespace Q open Pr
variable {K N n : ℕ} {δ R η κ g : ℝ} {M : Sb K}
lemma Sb.up (M : Sb K) (x : Fk K n) : ∃ C, ∀ N > n, let y := pj N (lf x); ⟪y, M.A N y⟫ = ⟪x, M.A n x⟫ ∧ ⟪y, y⟫ + ⟪M.A N y, M.A N y⟫ = C := by
  have k {n N} {v : Raw K} (l : n ≤ N) (z : ∀ σ m, n ≤ m.card → v σ m = 0) w : ⟪pj N v, pj N w⟫ = ⟪pj n v, pj n w⟫ := by
    simp only [pj_ip]; congr! 1; /-> x✝ : Bool;  a✝ : x✝ ∈ univ  ⊢ (Sn N fun m => v x✝ m * w x✝ m) = Sn n fun m => v x✝ m * w x✝ m -/ exact (Sn_le l (by simp +contextual [z])).symm
  refine ⟨‖x‖ ^ 2 + ‖pj (n + 1) (M.H (lf x))‖ ^ 2, fun N l => ?_⟩
  --> N : ℕ;  l : N > n
  --> ⊢ let y := (pj N) (lf x); ⟪y, (M.A N) y⟫ = ⟪x, (M.A n) x⟫ ∧ ⟪y, y⟫ + ⟪(M.A N) y, (M.A N) y⟫ = ‖x‖ ^ 2 + ‖(pj (n + 1)) (M.H (lf x))‖ ^ 2
  simp only [A, LinearMap.comp_apply, show lf (pj N (lf x)) = lf x by ext; rw [lf_pj]; split_ifs; rfl; rw [lf_z]; omega, k l.le (lf_z x)]; rw [k (n := n + 1) l]; /-> ⊢ ⟪(pj n) (lf x), (pj n) (M.H (lf x))⟫ = ⟪x, (pj n) (M.H (lf x))⟫ ∧ ⟪(pj n) (lf x), (pj n) (lf x)⟫ + ⟪(pj (n + 1)) (M.H (lf x)), (pj (n + 1)) (M.H (lf x))⟫ = … -/ simp
  --> ⊢ ∀ (σ : Bool) (m : Ms K), n + 1 ≤ Multiset.card m → M.H (lf x) σ m = 0
  intro σ m l; rw [H_ap, cr_cg (w := 0)]; on_goal 2 => rintro k m rfl; simp at l
  --> σ : Bool;  m : Ms K;  l : n + 1 ≤ Multiset.card m
  --> ⊢ (M.E - M.b * sg σ) * lf x σ m - lf x (!σ) m - (sg σ - M.μ) * ⟪M.g, an (lf x σ) m⟫ + cr 0 m = 0
  all_goals have z k := lf_z x σ (k ::ₘ m) (by simp; omega); simp [cr, W, an, z, l, lf_z, show WithLp.toLp 2 (fun _ => 0) = (0 : Vc K) from rfl]
  --> z : ∀ (k : Fin K), lf x σ (k ::ₘ m) = 0  ⊢ (M.E - M.b * sg σ) * lf x σ m - lf x (!σ) m = 0
  simp [lf_z x _ m (by omega)]
namespace Sb.Ok
variable (O : M.Ok δ R)
include O
theorem vp (h : M.PR ≤ 0) (x : Fk K n) : 0 ≤ ⟪x, M.A n x⟫ := by
  obtain ⟨C, d⟩ := cc_dense x; obtain ⟨C', u⟩ := M.up x; refine le_of_dl (C' + C ^ 2 + 1) fun j z => ?_
  --> C : ℝ
  --> d : ∀ η > 0, η ≤ 1 → ∃ v ∈ Submodule.span ℝ (Set.range co), ∀ (N : ℕ), ‖(pj N) (lf x - v)‖ ≤ η * C
  --> C' : ℝ
  --> u : ∀ N > n, have y := (pj N) (lf x); ⟪y, (M.A N) y⟫ = ⟪x, (M.A n) x⟫ ∧ ⟪y, y⟫ + ⟪(M.A N) y, (M.A N) y⟫ = C'
  --> j : ℕ;  z : j ≠ 0  ⊢ 0 ≤ ⟪x, (M.A n) x⟫ + (C' + C ^ 2 + 1) * dl j
  have p : 0 < dl j := by unfold dl; /-> ⊢ 0 < (√↑j)⁻¹ -/ positivity
  obtain ⟨v, s, d⟩ := d _ p (dl_le j); generalize dl j = η at *
  --> v : Raw K;  s : v ∈ Submodule.span ℝ (Set.range co);  η : ℝ;  p : 0 < η
  --> d : ∀ (N : ℕ), ‖(pj N) (lf x - v)‖ ≤ η * C  ⊢ 0 ≤ ⟪x, (M.A n) x⟫ + (C' + C ^ 2 + 1) * η
  obtain ⟨W, c, w, a⟩ : ∃ W c, (∀ N, ‖pj N v‖ ≤ W) ∧ ∀ᶠ R in atTop, ∀ N w B, Ax R 0 w B → |⟪pj N v, w⟫| ≤ c * B := by
    clear d; induction' s using Submodule.span_induction with x h x y _ _ a b c x _ a
    --> d : ∀ η > 0, η ≤ 1 → ∃ v ∈ Submodule.span ℝ (Set.range co), ∀ (N : ℕ), ‖(pj N) (lf x✝ - v)‖ ≤ η * C
    --> u : ∀ N > n, have y := (pj N) (lf x✝); ⟪y, (M.A N) y⟫ = ⟪x✝, (M.A n) x✝⟫ ∧ ⟪y, y⟫ + ⟪(M.A N) y, (M.A N) y⟫ = C'
    --> x : Raw K;  h : x ∈ Set.range co
    --> ⊢ ∃ W c, (∀ (N : ℕ), ‖(pj N) x‖ ≤ W) ∧ ∀ᶠ (R : ℝ) in atTop, ∀ (N : ℕ) (w : Fk K N) (B : ℝ), Ax R 0 w B → |⟪(pj N) x, w⟫| ≤ c * B
    · obtain ⟨p, rfl⟩ := h; /-> h : M.PR ≤ 0;  x : Fk K n;  d : ∀ η > 0, η ≤ 1 → ∃ v ∈ Submodule.span ℝ (Set.range co), ∀ (N : ℕ), ‖(pj N) (lf x - v)‖ ≤ η * C;  u : ∀ N > n, have y := (pj N) (lf x); ⟪y, (M.A N) y⟫ = ⟪x, (M.A n) x⟫ ∧ ⟪y, y⟫ + ⟪(M.A N) y, (M.A N) y⟫ = C';  p : Bool × Vc K  ⊢ ∃ W c, (∀ (N : ℕ), ‖(pj N) (co p)‖ ≤ W) ∧ ∀ᶠ (R : ℝ) in atTop, ∀ (N : ℕ) (w : Fk K N) (B : ℝ), Ax R 0 w B → |⟪(pj N) (co p), w⟫| ≤ c * B -/ exact ⟨_, 1, fun _ => cc_bd le_rfl, (eventually_ge_atTop ‖p.2‖).mono fun R h N w B a => by simpa using a p.1 _ h⟩
    --> d : ∀ η > 0, η ≤ 1 → ∃ v ∈ Submodule.span ℝ (Set.range co), ∀ (N : ℕ), ‖(pj N) (lf x - v)‖ ≤ η * C
    --> ⊢ ∃ W c, (∀ (N : ℕ), ‖(pj N) 0‖ ≤ W) ∧ ∀ᶠ (R : ℝ) in atTop, ∀ (N : ℕ) (w : Fk K N) (B : ℝ), Ax R 0 w B → |⟪(pj N) 0, w⟫| ≤ c * B
    · exact ⟨0, 0, by simp⟩
    --> d : ∀ η > 0, η ≤ 1 → ∃ v ∈ Submodule.span ℝ (Set.range co), ∀ (N : ℕ), ‖(pj N) (lf x✝ - v)‖ ≤ η * C
    --> u : ∀ N > n, have y := (pj N) (lf x✝); ⟪y, (M.A N) y⟫ = ⟪x✝, (M.A n) x✝⟫ ∧ ⟪y, y⟫ + ⟪(M.A N) y, (M.A N) y⟫ = C'
    --> x y : Raw K;  hx✝ : x ∈ Submodule.span ℝ (Set.range co);  hy✝ : y ∈ Submodule.span ℝ (Set.range co)
    --> a : ∃ W c, (∀ (N : ℕ), ‖(pj N) x‖ ≤ W) ∧ ∀ᶠ (R : ℝ) in atTop, ∀ (N : ℕ) (w : Fk K N) (B : ℝ), Ax R 0 w B → |⟪(pj N) x, w⟫| ≤ c * B
    --> b : ∃ W c, (∀ (N : ℕ), ‖(pj N) y‖ ≤ W) ∧ ∀ᶠ (R : ℝ) in atTop, ∀ (N : ℕ) (w : Fk K N) (B : ℝ), Ax R 0 w B → |⟪(pj N) y, w⟫| ≤ c * B
    --> ⊢ ∃ W c, (∀ (N : ℕ), ‖(pj N) (x + y)‖ ≤ W) ∧ ∀ᶠ (R : ℝ) in atTop, ∀ (N : ℕ) (w : Fk K N) (B : ℝ), Ax R 0 w B → |⟪(pj N) (x + y), w⟫| ≤ c * B
    all_goals obtain ⟨_, s, w, a⟩ := a; simp only [map_add, map_smul]
    --> s : ℝ;  w : ∀ (N : ℕ), ‖(pj N) x‖ ≤ w✝
    --> a : ∀ᶠ (R : ℝ) in atTop, ∀ (N : ℕ) (w : Fk K N) (B : ℝ), Ax R 0 w B → |⟪(pj N) x, w⟫| ≤ s * B
    --> ⊢ ∃ W c, (∀ (N : ℕ), ‖(pj N) x + (pj N) y‖ ≤ W) ∧ ∀ᶠ (R : ℝ) in atTop, ∀ (N : ℕ) (w : Fk K N) (B : ℝ), Ax R 0 w B → |⟪(pj N) x + (pj N) y, w⟫| ≤ c * B
    · obtain ⟨_, t, u, b⟩ := b; /-> w : ∀ (N : ℕ), ‖(pj N) x‖ ≤ w✝¹;  t : ℝ;  u : ∀ (N : ℕ), ‖(pj N) y‖ ≤ w✝;  b : ∀ᶠ (R : ℝ) in atTop, ∀ (N : ℕ) (w : Fk K N) (B : ℝ), Ax R 0 w B → |⟪(pj N) y, w⟫| ≤ t * B -/ exact ⟨_, s + t, fun N => norm_add_le_of_le (w N) (u N), (a.and b).mono fun R a N w B h => acg (aadd (a.1 N w B h) (a.2 N w B h)) (by simp)⟩
    --> c s : ℝ;  w : ∀ (N : ℕ), ‖(pj N) x‖ ≤ w✝
    --> a : ∀ᶠ (R : ℝ) in atTop, ∀ (N : ℕ) (w : Fk K N) (B : ℝ), Ax R 0 w B → |⟪(pj N) x, w⟫| ≤ s * B
    --> ⊢ ∃ W c_1, (∀ (N : ℕ), ‖c • (pj N) x‖ ≤ W) ∧ ∀ᶠ (R : ℝ) in atTop, ∀ (N : ℕ) (w : Fk K N) (B : ℝ), Ax R 0 w B → |⟪c • (pj N) x, w⟫| ≤ c_1 * B
    exact ⟨_, |c| * s, fun N => nsm le_rfl (w N), a.mono fun R a N w B h => acg (amul (le_refl |c|) (a N w B h)) (by simp)⟩
  obtain ⟨S, a, l⟩ := (a.and (eventually_ge_atTop R)).exists; obtain ⟨D, -, b⟩ := bk (R := S) {O with r := nl[O.r, O.d]} h
  --> S : ℝ;  a : ∀ (N : ℕ) (w : Fk K N) (B : ℝ), Ax S 0 w B → |⟪(pj N) v, w⟫| ≤ c * B;  l : R ≤ S;  D : ℝ
  --> b : ∀ (W t B : ℝ), B > 0 → ∃ κ > 0, ∀ᶠ (N : ℕ) in atTop, ∀ᶠ (x : Ch) in ↑CU, ∀ {l : ℝ} {n : ℕ} {F : Bool → Vc K → ℝ} {w : Fk K N} {B' : ℝ}, |l| ≤ κ → ↑n * ε ≤ t → B ≤ B' → (∀ k ≤ n, ‖(Ev (shf (M.A N) l) k) w‖ ≤ W) → Ax S F w B' → Ax S (M.Tf^[n] F) ((Ev (shf (M.A N) l) n) w) (D * B')
  obtain ⟨B, B0, B1⟩ := exists_pos_mul_lt (pow_pos p 2) (c * D); obtain ⟨r, r0, r1⟩ := exists_pos_mul_lt B0 (√(exp (S ^ 2)) * W)
  --> B : ℝ;  B0 : 0 < B;  B1 : c * D * B < η ^ 2;  r : ℝ;  r0 : 0 < r;  r1 : √(rexp (S ^ 2)) * W * r < B
  obtain ⟨κ, κ0, b⟩ := b W ((r * η)⁻¹ + 1) B B0; obtain ⟨N, b, l⟩ := (b.and (eventually_gt_atTop n)).exists; obtain ⟨_, b⟩ := b.exists
  --> κ : ℝ;  κ0 : κ > 0
  --> b✝¹ : ∀ᶠ (N : ℕ) in atTop, ∀ᶠ (x : Ch) in ↑CU, ∀ {l : ℝ} {n : ℕ} {F : Bool → Vc K → ℝ} {w : Fk K N} {B' : ℝ}, |l| ≤ κ → ↑n * ε ≤ (r * η)⁻¹ + 1 → B ≤ B' → (∀ k ≤ n, ‖(Ev (shf (M.A N) l) k) w‖ ≤ W) → Ax S F w B' → Ax S (M.Tf^[n] F) ((Ev (shf (M.A N) l) n) w) (D * B')
  --> N : ℕ
  --> b✝ : ∀ᶠ (x : Ch) in ↑CU, ∀ {l : ℝ} {n : ℕ} {F : Bool → Vc K → ℝ} {w : Fk K N} {B' : ℝ}, |l| ≤ κ → ↑n * ε ≤ (r * η)⁻¹ + 1 → B ≤ B' → (∀ k ≤ n, ‖(Ev (shf (M.A N) l) k) w‖ ≤ W) → Ax S F w B' → Ax S (M.Tf^[n] F) ((Ev (shf (M.A N) l) n) w) (D * B')
  --> l : n < N;  w✝ : Ch
  --> b : ∀ {l : ℝ} {n : ℕ} {F : Bool → Vc K → ℝ} {w : Fk K N} {B' : ℝ}, |l| ≤ κ → ↑n * ε ≤ (r * η)⁻¹ + 1 → …
  obtain ⟨m, m0, m1⟩ := exn (a := (r * η)⁻¹) pos; have s := M.sy O.s N; have e := hε
  --> m : ℕ;  m0 : (r * η)⁻¹ ≤ ↑m * ε;  m1 : ↑m * ε ≤ (r * η)⁻¹ + 1;  s : Sy (M.A N);  e : 0 < ε
  obtain ⟨y, q⟩ : ∃ y, ∀ i, s.e y i = if s.l i ≤ -η then s.e (pj N v) i / (1 - ε * s.l i) ^ m else 0 := ⟨_, s.b.orthonormal.inner_right_fintype _⟩
  have k k t (t0 : 0 ≤ t) (h : ∀ x ≥ 1 + ε * η, x ^ k ≤ t * x ^ m) : ‖Ev (shf (M.A N) 0) k y‖ ≤ t * W := by
    grw [← w N]; refine le_of_sq_le_sq ?_ pos; simp only [mul_pow t, s.n2, mul_sum, Sy.eS, q, sub_zero]; gcongr 1 with i; split_ifs with l; swap; simp; /-> i : Fin (Module.finrank ℝ (Fk K N));  a✝ : i ∈ univ;  l : ¬s.l i ≤ -η  ⊢ 0 ≤ t ^ 2 * s.e ((pj N) v) i ^ 2 -/ positivity
    --> i : Fin (Module.finrank ℝ (Fk K N));  a✝ : i ∈ univ;  l : s.l i ≤ -η
    --> ⊢ ((1 - ε * s.l i) ^ k * (s.e ((pj N) v) i / (1 - ε * s.l i) ^ m)) ^ 2 ≤ t ^ 2 * s.e ((pj N) v) i ^ 2
    have : 0 < 1 - ε * s.l i := nlin
    grw [mul_pow, h _ nlin]; field_simp; /-> ⊢ t ^ 2 * s.e ((pj N) v) i ^ 2 ≤ t ^ 2 * s.e ((pj N) v) i ^ 2 -/ rfl
  have b := @b 0 m 0 y B (by simpa using κ0.le) m1 le_rfl (fun j l => (k j 1 pos fun x h => by grw [l, one_mul]; nl).trans lin) fun σ x h =>
    acg (aneg (aip (cc_bd (N := N) (p := (σ, x)) h) (k 0 r pos fun x h => by grw [h, ← one_add_mul_le_pow nlin]; nl))) (by simp)
  --> b : Ax S (M.Tf^[m] 0) ((Ev (shf (M.A N) 0) m) y) (D * B)
  rw [Function.iterate_fixed (by ext; simp [Tf])] at b; have a := le_of_abs_le (a _ _ _ b); have d := pow_le_pow_left₀ pos (d N) 2; obtain ⟨u, u'⟩ := u N l
  --> b : Ax S 0 ((Ev (shf (M.A N) 0) m) y) (D * B);  a : ⟪(pj N) v, (Ev (shf (M.A N) 0) m) y⟫ ≤ c * (D * B)
  --> d : ‖(pj N) (lf x - v)‖ ^ 2 ≤ (η * C) ^ 2
  --> u : ⟪(pj N) (lf x), (M.A N) ((pj N) (lf x))⟫ = ⟪x, (M.A n) x⟫
  --> u' : ⟪(pj N) (lf x), (pj N) (lf x)⟫ + ⟪(M.A N) ((pj N) (lf x)), (M.A N) ((pj N) (lf x))⟫ = C'
  rw [map_sub, norm_sub_sq_real] at d; generalize pj N (lf x) = z, pj N v = v at *
  --> s✝ : v✝ ∈ Submodule.span ℝ (Set.range co);  d✝ : ∀ (N : ℕ), ‖(pj N) (lf x - v✝)‖ ≤ η * C
  --> w : ∀ (N : ℕ), ‖(pj N) v✝‖ ≤ W
  --> a✝¹ : ∀ᶠ (R : ℝ) in atTop, ∀ (N : ℕ) (w : Fk K N) (B : ℝ), Ax R 0 w B → |⟪(pj N) v✝, w⟫| ≤ c * B
  --> a✝ : ∀ (N : ℕ) (w : Fk K N) (B : ℝ), Ax S 0 w B → |⟪(pj N) v✝, w⟫| ≤ c * B;  z v : Fk K N
  --> q : ∀ (i : Fin (Module.finrank ℝ (Fk K N))), s.e y i = if s.l i ≤ -η then s.e v i / (1 - ε * s.l i) ^ m else 0
  --> a : ⟪v, (Ev (shf (M.A N) 0) m) y⟫ ≤ c * (D * B);  d : ‖z‖ ^ 2 - 2 * ⟪z, v⟫ + ‖v‖ ^ 2 ≤ (η * C) ^ 2
  --> u : ⟪z, (M.A N) z⟫ = ⟪x, (M.A n) x⟫;  u' : ⟪z, z⟫ + ⟪(M.A N) z, (M.A N) z⟫ = C'
  have : 0 ≤ η * ⟪z, M.A N z⟫ + η ^ 2 * (⟪z, z⟫ + ⟪M.A N z, M.A N z⟫) + (‖z‖ ^ 2 - 2 * ⟪z, v⟫ + ‖v‖ ^ 2) + ⟪v, Ev (shf (M.A N) 0) m y⟫ := by
    simp only [s.n2, s.ip, Sy.eA, Sy.eS, q, mul_sum, ← sum_add_distrib, ← sum_sub_distrib, sub_zero]; refine sum_nonneg' fun i => ?_
    --> i : Fin (Module.finrank ℝ (Fk K N))
    --> ⊢ 0 ≤ η * (s.e z i * (s.l i * s.e z i)) + η ^ 2 * (s.e z i * s.e z i + s.l i * s.e z i * (s.l i * s.e z i)) + (s.e z i ^ 2 - 2 * (s.e z i * s.e v i) + s.e v i ^ 2) + s.e v i * ((1 - ε * s.l i) ^ m * if s.l i ≤ -η then s.e v i / (1 - ε * s.l i) ^ m else 0)
    generalize s.e z i = x, s.e v i = y, s.l i = l; clear * - p; split_ifs with h; rw [mul_div_cancel₀ _ (pow_pos nlin _).ne']
    --> x y l : ℝ;  h : l ≤ -η
    --> ⊢ 0 ≤ η * (x * (l * x)) + η ^ 2 * (x * x + l * x * (l * x)) + (x ^ 2 - 2 * (x * y) + y ^ 2) + y * y
    nl [sq_nonneg (x + 2 * η * l * x), sq_nonneg (x - 2 * y)]; /-> x y l : ℝ;  h : ¬l ≤ -η  ⊢ 0 ≤ η * (x * (l * x)) + η ^ 2 * (x * x + l * x * (l * x)) + (x ^ 2 - 2 * (x * y) + y ^ 2) + y * ((1 - ε * l) ^ m * 0) -/ nl [sq_nonneg (x - y)]
  lc (this + a + d + B1.le) / η + u + η * u'
lemma low (h : M.PR = 0) (p : 0 < κ) : ∀ᶠ N in atTop, ∀ l, (∀ x, l * ‖x‖ ^ 2 ≤ ⟪x, M.A N x⟫) → l ≤ κ := by
  obtain ⟨D, z⟩ := O.Zb.2; obtain ⟨C, -, b⟩ := O.bk h.le; obtain ⟨B, B0, B1⟩ := exists_pos_mul_lt (exp_pos (-D)) (C + 1); let W := √(exp (R ^ 2))
  --> D : ℝ;  z : ∀ (t : ℝ), ∀ᶠ (x : Ch) in ↑CU, ∀ (n : ℕ), ↑n * ε ≤ t → Bw R (M.Tf^[n] 1) (↑n * ε * M.PR) D
  --> C : ℝ
  --> b : ∀ (W t B : ℝ), B > 0 → ∃ κ > 0, ∀ᶠ (N : ℕ) in atTop, ∀ᶠ (x : Ch) in ↑CU, ∀ {l : ℝ} {n : ℕ} {F : Bool → Vc K → ℝ} {w : Fk K N} {B' : ℝ}, |l| ≤ κ → ↑n * ε ≤ t → B ≤ B' → (∀ k ≤ n, ‖(Ev (shf (M.A N) l) k) w‖ ≤ W) → Ax R F w B' → Ax R (M.Tf^[n] F) ((Ev (shf (M.A N) l) n) w) (C * B')
  --> B : ℝ;  B0 : 0 < B;  B1 : (C + 1) * B < rexp (-D)
  obtain ⟨t, t1, e⟩ := ext1 p B0 (W * (W + W)); obtain ⟨r, r0, b⟩ := b (W + W) (t + 1) B B0
  --> t : ℝ;  t1 : t ≥ 1;  e : ∀ s ≥ t, W * (W + W) * rexp (-κ * s) ≤ B;  r : ℝ;  r0 : r > 0
  --> b : ∀ᶠ (N : ℕ) in atTop, ∀ᶠ (x : Ch) in ↑CU, ∀ {l : ℝ} {n : ℕ} {F : Bool → Vc K → ℝ} {w : Fk K N} {B' : ℝ}, |l| ≤ r → ↑n * ε ≤ t + 1 → B ≤ B' → (∀ k ≤ n, ‖(Ev (shf (M.A N) l) k) w‖ ≤ W + W) → …
  filter_upwards [b, cc_ker (K := K) R B0] with N b k l g; by_contra! q; obtain ⟨_, b, z, s⟩ := (b.and ((z (t + 1)).and (Csml (M.A N)))).exists
  --> N : ℕ
  --> b✝ : ∀ᶠ (x : Ch) in ↑CU, ∀ {l : ℝ} {n : ℕ} {F : Bool → Vc K → ℝ} {w : Fk K N} {B' : ℝ}, |l| ≤ r → ↑n * ε ≤ t + 1 → B ≤ B' → (∀ k ≤ n, ‖(Ev (shf (M.A N) l) k) w‖ ≤ W + W) → Ax R F w B' → Ax R (M.Tf^[n] F) ((Ev (shf (M.A N) l) n) w) (C * B')
  --> k : ∀ (p q : Bool × Vc K), ‖p.2‖ ≤ R → ‖q.2‖ ≤ R → |(if p.1 = q.1 then 1 else 0) * rexp ⟪p.2, q.2⟫ - ⟪cc N p, cc N q⟫| ≤ B
  --> l : ℝ;  g : ∀ (x : Fk K N), l * ‖x‖ ^ 2 ≤ ⟪x, (M.A N) x⟫;  q : κ < l;  w✝ : Ch
  --> b : ∀ {l : ℝ} {n : ℕ} {F : Bool → Vc K → ℝ} {w : Fk K N} {B' : ℝ}, |l| ≤ r → ↑n * ε ≤ t + 1 → B ≤ B' → (∀ k ≤ n, ‖(Ev (shf (M.A N) l) k) w‖ ≤ W + W) → Ax R F w B' → Ax R (M.Tf^[n] F) ((Ev (shf (M.A N) l) n) w) (C * B')
  --> z : ∀ (n : ℕ), ↑n * ε ≤ t + 1 → Bw R (M.Tf^[n] 1) (↑n * ε * M.PR) D;  s : Sml (M.A N)  ⊢ False
  obtain ⟨n, u, v⟩ := exn (a := t) lin
  --> n : ℕ;  u : t ≤ ↑n * ε;  v : ↑n * ε ≤ t + 1
  have c k : ‖Ev (M.A N) k (cc N (true, 0) + cc N (false, 0))‖ ≤ exp (-κ * (k * ε)) * (W + W) := by grw [(M.sy O.s N).ctr s g, ← q, norm_add_le_of_le (cc_bd (p := (true, 0)) O.z0) (cc_bd (p := (false, 0)) O.z0)]
  have b := @b 0 n 1 _ B (by simpa using r0.le) v le_rfl (fun k _ => by grw [shf, zero_smul, sub_zero, c k, ← p]; simp) (fun σ x r =>
    acg (k (σ, x) (σ, 0) r O.z0) (show _ - ⟪_, cc N (true, 0) + cc N (false, 0)⟫ = _ by cases σ <;> simp [cc_ip])) true 0 O.z0
  --> b : |M.Tf^[n] 1 true 0 - ⟪cc N (true, 0), (Ev (shf (M.A N) 0) n) (cc N (true, 0) + cc N (false, 0))⟫| ≤ C * B
  have z := (z n v true 0 O.z0).1; rw [shf, zero_smul, sub_zero] at b; simp [h] at z
  --> b : |M.Tf^[n] 1 true 0 - ⟪cc N (true, 0), (Ev (M.A N) n) (cc N (true, 0) + cc N (false, 0))⟫| ≤ C * B
  --> z : rexp (-D) ≤ M.Tf^[n] 1 true 0
  linarith [e _ u, le_of_abs_le (aadd b (aip (a := W) (cc_bd (N := N) (p := (true, 0)) O.z0) (c n)))]
end Sb.Ok
end Q
end
end

section -- Q.Tc
noncomputable section
open Finset Real Filter Topology
set_option autoImplicit false
set_option maxHeartbeats 400000
namespace Q open Pr
variable {K N : ℕ} {δ R η g : ℝ} {M : Sb K}
lemma Zpow (i : ℕ) (w : Fk K N) : ‖(Zf ^ i) w‖ ≤ ‖w‖ ∧ ∀ σ x, ⟪cc N (σ, x), (Zf ^ i) w⟫ = sg σ ^ i * ⟪cc N (σ, x), w⟫ := by
  induction' i with i k; /-> ⊢ ‖(Zf ^ 0) w‖ ≤ ‖w‖ ∧ ∀ (σ : Bool) (x : Vc K), ⟪cc N (σ, x), (Zf ^ 0) w⟫ = sg σ ^ 0 * ⟪cc N (σ, x), w⟫ -/ simp
  --> k : ‖(Zf ^ i) w‖ ≤ ‖w‖ ∧ ∀ (σ : Bool) (x : Vc K), ⟪cc N (σ, x), (Zf ^ i) w⟫ = sg σ ^ i * ⟪cc N (σ, x), w⟫
  --> ⊢ ‖(Zf ^ (i + 1)) w‖ ≤ ‖w‖ ∧ ∀ (σ : Bool) (x : Vc K), ⟪cc N (σ, x), (Zf ^ (i + 1)) w⟫ = sg σ ^ (i + 1) * ⟪cc N (σ, x), w⟫
  rw [pow_succ']; refine ⟨(Zf_bd abs_one.le _).1.trans k.1, fun σ x => (Zf_sy ..).symm.trans ?_⟩
  --> σ : Bool;  x : Vc K  ⊢ ⟪Zf (cc N (σ, x)), (Zf ^ i) w⟫ = sg σ ^ (i + 1) * ⟪cc N (σ, x), w⟫
  rw [show Zf (cc N (σ, x)) = sg σ • cc N (σ, x) by rw [Zf_pj, ← map_smul]; congr; ext; simp +contextual [co]]; simp [k]; /-> ⊢ sg σ * (sg σ ^ i * ⟪cc N (σ, x), w⟫) = sg σ ^ (i + 1) * ⟪cc N (σ, x), w⟫ -/ ring
lemma Ax.z {F} {w : Fk K N} (h : Ax R F w η) (i) : Ax R (zi i F) ((Zf ^ i) w) η := fun σ x r =>
  acg (amul (apow (@sg_le σ) i) (h σ x r)) (by rw [(Zpow ..).2, zi]; ring) (by simp)
namespace Sb.Ok
variable (O : M.Ok δ R) (h : M.PR = 0)
include O h
lemma den : ∃ c > 0, ∀ t, ∀ᶜ ∀ n : ℕ, 2 ≤ n * ε → n * ε ≤ t → ∀ s σ x, ‖x‖ ≤ R → c ≤ M.Tf^[n] (M.kk s) σ x := by
  obtain ⟨D, z⟩ := O.Zb.2; obtain ⟨C, C0, g⟩ := O.gro; let S := R * ((δ + 1) * R)
  --> D : ℝ;  z : ∀ (t : ℝ), ∀ᶠ (x : Ch) in ↑CU, ∀ (n : ℕ), ↑n * ε ≤ t → Bw R (M.Tf^[n] 1) (↑n * ε * M.PR) D
  --> C : ℝ;  C0 : C ≥ 0
  --> g : ∀ᶠ (x : Ch) in ↑CU, ∀ (F : Bool → Vc K → ℝ) (τ : Bool) (a b : ℝ), 0 < a → (∀ (σ : Bool) (x : Vc K), ‖x‖ ≤ R → (if σ = τ then a else 0) ≤ F σ x ∧ F σ x ≤ b) → ∀ (n : ℕ) (σ : Bool) (x_1 : Vc K), ‖x_1‖ ≤ R → rexp (-C * (↑n * ε)) * (a * if σ = τ then 1 else ↑n * ε) ≤ M.Tf^[n] F σ x_1 ∧ M.Tf^[n] F σ x_1 ≤ rexp ((C + 1) * (↑n * ε)) * b
  refine ⟨_, exp_pos (-((C + 1) * 2 + S + D)), fun t => ?_⟩; filter_upwards [z t, g, O.bw, O.XY] with _ z g b y n u v s σ x r
  --> t : ℝ;  a✝ : Ch;  z : ∀ (n : ℕ), ↑n * ε ≤ t → Bw R (M.Tf^[n] 1) (↑n * ε * M.PR) D
  --> g : ∀ (F : Bool → Vc K → ℝ) (τ : Bool) (a b : ℝ), 0 < a → … → ∀ (n : ℕ) (σ : Bool) (x : Vc K), ‖x‖ ≤ R → … ≤ M.Tf^[n] F σ x ∧ M.Tf^[n] F σ x ≤ rexp ((C + 1) * (↑n * ε)) * b
  --> b : ∀ {n : ℕ} {F : Bool → Vc K → ℝ} {a b c d : ℝ}, Bw R (M.Tf^[n] 1) a b → Bw R F c d → Bw R (M.Tf^[n] F) (c + a) (d + b)
  --> y : ∀ (s : P), (∀ (n : ℕ), ‖M.X s n‖ ≤ R) ∧ ‖M.Y s‖ ≤ (δ + 1) * R;  n : ℕ;  u : 2 ≤ ↑n * ε
  --> v : ↑n * ε ≤ t;  s : P;  σ : Bool;  x : Vc K;  r : ‖x‖ ≤ R
  --> ⊢ rexp (-((C + 1) * 2 + S + D)) ≤ M.Tf^[n] (M.kk s) σ x
  obtain ⟨k, k1, k2⟩ := exn zero_le_one; obtain ⟨n, rfl⟩ := Nat.exists_eq_add_of_le' (show k ≤ n by rify; nl); push_cast at v
  --> k : ℕ;  k1 : 1 ≤ ↑k * ε;  k2 : ↑k * ε ≤ 1 + 1;  u : 2 ≤ ↑(n + k) * ε;  v : (↑n + ↑k) * ε ≤ t
  --> ⊢ rexp (-((C + 1) * 2 + S + D)) ≤ M.Tf^[n + k] (M.kk s) σ x
  rw [Function.iterate_add_apply]; refine le_trans (by simp [h]) (b (c := 0) (d := (C + 1) * 2 + S) (z n lin) (fun σ x r => ?_) σ x r).1
  --> r✝ : ‖x✝‖ ≤ R
  --> ⊢ rexp (0 - ((C + 1) * 2 + S)) ≤ M.Tf^[k] (M.kk s) σ x ∧ M.Tf^[k] (M.kk s) σ x ≤ rexp (0 + ((C + 1) * 2 + S))
  have ⟨a, b⟩ := g (M.kk s) (s 0) (exp (-S)) (exp S) pos (fun σ x r => by
    --> r✝¹ : ‖x✝¹‖ ≤ R  ⊢ (if σ = s 0 then rexp (-S) else 0) ≤ M.kk s σ x ∧ M.kk s σ x ≤ rexp S
    have := (abs_le.1 (aip r (y s).2)).imp exp_le_exp.2 exp_le_exp.2; rw [kk, exp_add, exp_lb]; unfold S; split_ifs <;> nl) k σ x r
  --> a : rexp (-C * (↑k * ε)) * (rexp (-S) * if σ = s 0 then 1 else ↑k * ε) ≤ M.Tf^[k] (M.kk s) σ x
  --> b : M.Tf^[k] (M.kk s) σ x ≤ rexp ((C + 1) * (↑k * ε)) * rexp S
  constructor; grw [← a, ← show 1 ≤ ite _ 1 (k * ε) by grind only]; on_goal 2 => grw [b]
  --> ⊢ rexp (0 - ((C + 1) * 2 + S)) ≤ rexp (-C * (↑k * ε)) * (rexp (-S) * 1)
  all_goals simp [← exp_add]; nl
theorem corr (g0 : 0 < g) (p : 0 < η) (t) : ∀ᶠ N in atTop, ∀ Ω l, ‖Ω‖ = 1 → Gap (shf (M.A N) l) Ω g → (∀ x, l * ‖x‖ ^ 2 ≤ ⟪x, M.A N x⟫) →
    ∀ᶜ ∀ n i : ℕ, n * ε ≤ t → |imp M.Λ M.h (fun s => sg (s n) ^ i * sg (s 0)) - ⟪Ω, (Zf ^ 1) (Ev (shf (M.A N) l) n ((Zf ^ i) Ω))⟫| ≤ 3 * η := by
  obtain ⟨c, c0, d⟩ := O.den h; obtain ⟨D, D1, b⟩ := O.bk h.le; let S := (δ + 1) * R; let W := √(exp (S ^ 2)); have RS : R ≤ (δ + 1) * R := nl[O.R0, O.d]
  --> c : ℝ;  c0 : c > 0
  --> d : ∀ (t : ℝ), ∀ᶠ (x : Ch) in ↑CU, ∀ (n : ℕ), 2 ≤ ↑n * ε → ↑n * ε ≤ t → ∀ (s : P) (σ : Bool) (x_1 : Vc K), ‖x_1‖ ≤ R → c ≤ M.Tf^[n] (M.kk s) σ x_1
  --> D : ℝ;  D1 : D ≥ 1
  --> b : ∀ (W t B : ℝ), B > 0 → ∃ κ > 0, ∀ᶠ (N : ℕ) in atTop, ∀ᶠ (x : Ch) in ↑CU, ∀ {l : ℝ} {n : ℕ} {F : Bool → Vc K → ℝ} {w : Fk K N} {B' : ℝ}, |l| ≤ κ → ↑n * ε ≤ t → B ≤ B' → (∀ k ≤ n, ‖(Ev (shf (M.A N) l) k) w‖ ≤ W) → Ax R F w B' → Ax R (M.Tf^[n] F) ((Ev (shf (M.A N) l) n) w) (D * B')
  obtain ⟨B, B0, B1⟩ := exists_pos_mul_lt (mul_pos p c0) (2 * (D + 1) ^ 2 * D); obtain ⟨u, u1, e⟩ := ext1 g0 B0 (W * (2 * W)); obtain ⟨κ, κ0, b⟩ := b (2 * W) (t + 2 * u + 2) B B0
  --> B : ℝ;  B0 : 0 < B;  B1 : 2 * (D + 1) ^ 2 * D * B < η * c;  u : ℝ;  u1 : u ≥ 1
  --> e : ∀ s ≥ u, W * (2 * W) * rexp (-g * s) ≤ B;  κ : ℝ;  κ0 : κ > 0
  --> b : ∀ᶠ (N : ℕ) in atTop, ∀ᶠ (x : Ch) in ↑CU, ∀ {l : ℝ} {n : ℕ} {F : Bool → Vc K → ℝ} {w : Fk K N} {B' : ℝ}, |l| ≤ κ → ↑n * ε ≤ t + 2 * u + 2 → B ≤ B' → (∀ k ≤ n, ‖(Ev (shf (M.A N) l) k) w‖ ≤ 2 * W) → …
  filter_upwards [b, cc_ker (K := K) S (half_pos B0), O.low h κ0] with N b ke lo Ω l n1 G gs
  --> N : ℕ
  --> b : ∀ᶠ (x : Ch) in ↑CU, ∀ {l : ℝ} {n : ℕ} {F : Bool → Vc K → ℝ} {w : Fk K N} {B' : ℝ}, |l| ≤ κ → ↑n * ε ≤ t + 2 * u + 2 → B ≤ B' → (∀ k ≤ n, ‖(Ev (shf (M.A N) l) k) w‖ ≤ 2 * W) → Ax R F w B' → Ax R (M.Tf^[n] F) ((Ev (shf (M.A N) l) n) w) (D * B')
  --> ke : ∀ (p q : Bool × Vc K), ‖p.2‖ ≤ S → ‖q.2‖ ≤ S → |(if p.1 = q.1 then 1 else 0) * rexp ⟪p.2, q.2⟫ - ⟪cc N p, cc N q⟫| ≤ B / 2
  --> lo : ∀ (l : ℝ), (∀ (x : Fk K N), l * ‖x‖ ^ 2 ≤ ⟪x, (M.A N) x⟫) → l ≤ κ;  Ω : Fk K N;  l : ℝ
  --> n1 : ‖Ω‖ = 1;  G : Gap (shf (M.A N) l) Ω g;  gs : ∀ (x : Fk K N), l * ‖x‖ ^ 2 ≤ ⟪x, (M.A N) x⟫
  filter_upwards [b, d (t + 2 * u + 2), O.XY, O.win p, Csml (shf (M.A N) l), Cβ (2 * (t + 2 * u + 3))] with _ b d y w sm ⟨_, L⟩ n i nt
  --> a✝ : Ch
  --> b : ∀ {l : ℝ} {n : ℕ} {F : Bool → Vc K → ℝ} {w : Fk K N} {B' : ℝ}, |l| ≤ κ → ↑n * ε ≤ t + 2 * u + 2 → B ≤ B' → (∀ k ≤ n, ‖(Ev (shf (M.A N) l) k) w‖ ≤ 2 * W) → Ax R F w B' → Ax R (M.Tf^[n] F) ((Ev (shf (M.A N) l) n) w) (D * B')
  --> d : ∀ (n : ℕ), 2 ≤ ↑n * ε → ↑n * ε ≤ t + 2 * u + 2 → ∀ (s : P) (σ : Bool) (x : Vc K), ‖x‖ ≤ R → c ≤ M.Tf^[n] (M.kk s) σ x
  --> y : ∀ (s : P), (∀ (n : ℕ), ‖M.X s n‖ ≤ R) ∧ ‖M.Y s‖ ≤ (δ + 1) * R
  --> w : ∀ (k n i : ℕ) (c : ℝ), k + (n + k) ≤ Ch.L → (∀ (s : P) (σ : Bool) (x : Vc K), ‖x‖ ≤ R → |M.Tf^[k] (zi 1 (M.Tf^[n] (zi i (M.Tf^[k] (M.kk s))))) σ x - c * M.Tf^[k + (n + k)] (M.kk s) σ x| ≤ η * M.Tf^[k + (n + k)] (M.kk s) σ x) → |(↑(imp M.Λ M.h) fun s => sg (s ↑n) ^ i * sg (s 0)) - c| ≤ 3 * η
  --> sm : Sml (shf (M.A N) l);  left✝ : 2 * (t + 2 * u + 3) * (1 - log ε) ≤ β;  L : 2 * (t + 2 * u + 3) ≤ β
  --> n i : ℕ;  nt : ↑n * ε ≤ t
  obtain ⟨k, k1, k2⟩ := exn (a := u) lin; have n0 : 0 ≤ n * ε := pos
  --> k : ℕ;  k1 : u ≤ ↑k * ε;  k2 : ↑k * ε ≤ u + 1
  have ct n {w} (h : ‖w‖ ≤ ‖w‖) : ‖Ev (shf (M.A N) l) n w‖ ≤ ‖w‖ := by simpa using G.s.ctr (a := 0) sm (by simpa) n w
  have st (n : ℕ) {F w A} (a : Ax R F w A ∧ ‖w‖ ≤ 2 * W ∧ B ≤ A) (v : n * ε ≤ t + 2 * u + 2 := by linarith) : Ax R (M.Tf^[n] F) (Ev (shf (M.A N) l) n w) (D * A) ∧ ‖Ev (shf (M.A N) l) n w‖ ≤ 2 * W ∧ B ≤ D * A :=
    ⟨b ((abs_of_nonneg (by simpa [show M.A N Ω = l • Ω from sub_eq_zero.1 G.z, n1] using O.vp h.le Ω)).trans_le (lo l gs)) v a.2.2 (fun k _ => (ct k le_rfl).trans a.2.1) a.1, (ct n le_rfl).trans a.2.1, nlin⟩
  have pr {F w A} (a : Ax R F w A ∧ ‖w‖ ≤ 2 * W ∧ B ≤ A) : Ax R (M.Tf^[k] F) (⟪Ω, w⟫ • Ω) ((D + 1) * A) ∧ ‖⟪Ω, w⟫ • Ω‖ ≤ 2 * W ∧ B ≤ (D + 1) * A := by
    refine ⟨fun σ x r => acg (aadd ((st k a).1 σ x r) (aip (a := W) (cc_bd (N := N) (p := (σ, x)) (r.trans RS)) (G.dec sm (y := w - ⟪Ω, w⟫ • Ω) (by simp [n1]) k)))
      (by simp [Ev_ker G.z]) ?_, (nsm (aip n1.le a.2.1) n1.le).trans lin, nlin⟩
    --> σ : Bool;  x : Vc K;  r : ‖x‖ ≤ R
    --> ⊢ D * A + W * (rexp (-(ε * g)) ^ k * ‖w - ⟪Ω, w⟫ • Ω‖) ≤ (D + 1) * A
    grw [show ‖w - _‖ ≤ ‖w‖ from le_of_sq_le_sq (by simp [norm_sub_sq_real, norm_smul, n1, icomm w]; nl) pos, a.2.1, ← exp_nat_mul, show k * -(ε * g) = -g * (k * ε) by ring]; /-> ⊢ D * A + W * (rexp (-g * (↑k * ε)) * (2 * W)) ≤ (D + 1) * A -/ linarith [e _ k1]
  have z i {F} {w : Fk K N} {A} (a : Ax R F w A ∧ ‖w‖ ≤ 2 * W ∧ B ≤ A) := And.intro (a.1.z i) (a.2.imp_left (Zpow i w).1.trans)
  --> z : ∀ (i : ℕ) {F : Bool → Vc K → ℝ} {w : Fk K N} {A : ℝ}, Ax R F w A ∧ ‖w‖ ≤ 2 * W ∧ B ≤ A → Ax R (zi i F) ((Zf ^ i) w) A ∧ ‖(Zf ^ i) w‖ ≤ 2 * W ∧ B ≤ A
  refine w k n i _ (by rify; unfold β at L; lc (L / 2 + nt + 2 * k2 + Ch.hε1 / 2 + 0.9995 * zero_le_one (α := ℝ)) / ε) fun s σ x r => ?_
  --> s : P;  σ : Bool;  x : Vc K;  r : ‖x‖ ≤ R
  --> ⊢ |M.Tf^[k] (zi 1 (M.Tf^[n] (zi i (M.Tf^[k] (M.kk s))))) σ x - … * M.Tf^[k + (n + k)] (M.kk s) σ x| ≤ η * M.Tf^[k + (n + k)] (M.kk s) σ x
  obtain ⟨w, a⟩ : ∃ w : Fk K N, Ax R (M.kk s) w B ∧ ‖w‖ ≤ 2 * W ∧ B ≤ B := have e : |ε| ≤ 1 := nlin
    ⟨cc N (s 0, M.Y s) + ε • cc N (!s 0, M.Y s), fun σ x r => have k τ := ke (σ, x) (τ, M.Y s) (r.trans RS) (y s).2
      acg (aadd (k (s 0)) (amul e (k !s 0))) (by rw [kk, exp_add, exp_lb]; cases σ <;> cases s 0 <;> simp <;> ring),
      have k τ : _ ≤ W := cc_bd (N := N) (p := (τ, M.Y s)) (y s).2; by grw [norm_add_le, k, nsm e (k _)]; linarith, le_rfl⟩
  refine le_trans ?_ (mul_le_mul_of_nonneg_left (d _ (by push_cast; linarith) (by push_cast; linarith) s σ x r) p.le)
  --> ⊢ |M.Tf^[k] (zi 1 (M.Tf^[n] (zi i (M.Tf^[k] (M.kk s))))) σ x - ⟪Ω, (Zf ^ 1) ((Ev (shf (M.A N) l) n) ((Zf ^ i) Ω))⟫ * M.Tf^[k + (n + k)] (M.kk s) σ x| ≤ η * c
  exact acg (asub ((pr (z 1 (st n (z i (pr a))))).1 σ x r) (amul (aip n1.le ((Zpow 1 _).1.trans ((ct n le_rfl).trans ((Zpow i Ω).1.trans n1.le)))) ((pr (st n (pr a))).1 σ x r)))
    (by simp [Function.iterate_add_apply, Ev_ker G.z, n1]; /-> ⊢ … - ⟪Ω, Zf …⟫ * M.Tf^[k] (M.Tf^[n] (M.Tf^[k] (M.kk s))) σ x = M.Tf^[k] (zi 1 (M.Tf^[n] (zi i (M.Tf^[k] (M.kk s))))) σ x - ⟪Ω, w⟫ * ⟪Ω, Zf ((Ev (shf (M.A N) l) n) ((Zf ^ i) Ω))⟫ * ⟪cc N (σ, x), Ω⟫ - ⟪Ω, Zf ((Ev (shf (M.A N) l) n) ((Zf ^ i) Ω))⟫ * (M.Tf^[k] (M.Tf^[n] (M.Tf^[k] (M.kk s))) σ x - ⟪Ω, w⟫ * ⟪cc N (σ, x), Ω⟫) -/ ring)
end Sb.Ok
end Q
end
end

section -- Q.Mom
noncomputable section
open Finset Real Filter Topology
set_option autoImplicit false
set_option maxHeartbeats 400000
namespace Q open Pr
variable [Ch] {Λ f : T → ℝ} {h h' : ℝ} {t : T}
def nd (t : T) := t.valMinAbs.natAbs
def wd (t : T) := nd t * ε
@[simp] lemma nd_neg : nd (-t) = nd t := t.natAbs_valMinAbs_neg
@[simp] lemma wd_neg : wd (-t) = wd t := by simp [wd]
@[simp] lemma nd0 : nd 0 = 0 := by simp [nd]
lemma nd_eq (t) : nd t = min t.val (2 * Ch.L + 1 - t.val) := t.valMinAbs_natAbs_eq_min
lemma nd_le (t) : nd t ≤ Ch.L := by rw [nd_eq]; /-> ⊢ min (ZMod.val t) (2 * Ch.L + 1 - ZMod.val t) ≤ Ch.L -/ omega
lemma nd_nat {n} (h : n ≤ Ch.L) : nd n = n := by rw [nd_eq, ZMod.val_cast_of_lt] <;> omega
lemma nd_ev (h : ∀ t, f (-t) = f t) (t) : f (nd t) = f t := by simp only [nd, t.natCast_natAbs_valMinAbs, apply_ite f, h, ite_self]
lemma wd.nl (t) : 0 ≤ wd t := by unfold wd; /-> ⊢ 0 ≤ ↑(nd t) * ε -/ positivity
lemma nd_add (t s) : nd (t + s) ≤ nd t + nd s := (t.natAbs_valMinAbs_add_le s).trans (Int.natAbs_add_le ..)
lemma wd_add (t s) : wd (t + s) ≤ wd t + wd s := by unfold wd; grw [nd_add]; /-> ⊢ ↑(nd t + nd s) * ε ≤ ↑(nd t) * ε + ↑(nd s) * ε -/ simp [add_mul]
lemma ms_nd (F : ℕ → ℝ) : ms (fun t => F (nd t)) = 2 * (ε * ∑ n ∈ range (Ch.L + 1), F n) - ε * F 0 := by
  rw [ms_eq, sum_T]; simp [nd_nat (Fin.is_le _), sum_add_distrib, sum_range]; /-> ⊢ ε * (∑ x, F ↑x + ∑ x, F ↑x - F 0) = 2 * (ε * ∑ i, F ↑i) - ε * F 0 -/ ring
@[simp] lemma ms_sh (a) (f : T → ℝ) : ms (fun t => f (t + a)) = ms f := congrArg (β * ·) (av_sh ..)
@[simp] lemma ms_sb (a) (f : T → ℝ) : ms (fun t => f (t - a)) = ms f := by simp [ms]
@[simp] lemma ms_rf (a) (f : T → ℝ) : ms (fun t => f (a - t)) = ms f := by simp [ms]
@[simp] lemma ms_ite : ms (fun t => if t = 0 then f t else 0) = ε * f 0 := by simp [ms_eq]
lemma ms_win {F : ℕ → ℝ} (h : ∀ n, 0 ≤ F n) (N) : ms (fun t => if nd t < N then F (nd t) else 0) ≤ 2 * (ε * ∑ n ∈ range N, F n) := by
  have := h 0; grw [ms_nd fun n => if n < N then F n else 0, sub_le_self _ pos, ← sum_filter]; gcongr; exact fun _ _ _ => h _; intro; /-> this : 0 ≤ F 0  ⊢ x✝ ∈ {a ∈ range (Ch.L + 1) | a < N} → x✝ ∈ range N -/ simp
lemma Cv_abs (Λ h) : Cv Λ |h| = Cv Λ h := by rcases abs_choice h with e | e <;> simp [e, imp_neg]
lemma Cv0 (p : 0 ≤ Λ) (h t) : 0 ≤ Cv Λ h t := Cv_abs Λ h ▸ Cv_nn p pos t
lemma Cv_anti (p : 0 ≤ Λ) (k : 0 ≤ h) (l : h ≤ h') (t) : Cv Λ h' t ≤ Cv Λ h t := by
  simpa using mvt_le (C := 0) l fun z a _ => ⟨_, (dirh Λ z).C t, by simpa using (K_bd p (k.trans a) t 0).1.2⟩
lemma χ₀_ap (p : 0 ≤ Λ) (h) : (1 - ms Λ) * χ₀ Λ h ≤ 1 := by simpa [ov, show ∀ t, 0 ≤ Λ t from p] using χ₀_bar p le_rfl χ₀_free h
def mom (f : T → ℝ) := ms fun t => wd t * f t
lemma mom_free : mom (Cv 0 0) ≤ 1 / 2 := by
  have o : wd 1 = ε := by simpa [wd, hε.ne'] using nd_nat Ch.hL
  have a := ms_mono fun t => mul_le_mul_of_nonneg_left (Cv_free t) (wd.nl t)
  --> a : (ms fun t => wd t * (2 * (1 + ε ^ 2) * Cv 0 0 t - (1 - ε ^ 2) * (Cv 0 0 (t - 1) + Cv 0 0 (t + 1)))) ≤ ms fun t => wd t * if t = 0 then 4 * ε else 0
  have b := ms_mono fun t => show (wd (t + 1) + wd (t - 1) - 2 * wd t) * Cv 0 0 t ≤ if t = 0 then 2 * ε else 0 by
    split_ifs with e; /-> e : t = 0  ⊢ (wd (t + 1) + wd (t - 1) - 2 * wd t) * Cv 0 0 t ≤ 2 * ε -/ simp [e, o, Cv, -imp_2, wd.eq_1 0, two_mul]
    --> e : ¬t = 0  ⊢ (wd (t + 1) + wd (t - 1) - 2 * wd t) * Cv 0 0 t ≤ 0
    refine mul_nonpos_of_nonpos_of_nonneg ?_ (Cv0 le_rfl ..); obtain ⟨n, k⟩ := Nat.exists_eq_succ_of_ne_zero (t.val_eq_zero.not.2 e); have := t.val_lt
    --> n : ℕ;  k : ZMod.val t = n.succ;  this : ZMod.val t < 2 * Ch.L + 1
    --> ⊢ wd (t + 1) + wd (t - 1) - 2 * wd t ≤ 0
    have l n (h : n ≤ 2 * Ch.L + 1) : nd n = min n (2 * Ch.L + 1 - n) := by rcases h.eq_or_lt with rfl | h; simp [T_zero]; /-> h : n < 2 * Ch.L + 1 -/ rw [nd_eq, ZMod.val_cast_of_lt h]
    have : nd ↑(n + 1 + 1) + nd n ≤ 2 * nd ↑(n + 1) := by rw [l, l, l] <;> omega
    rw [← t.natCast_zmod_val, k]; rify at this; simp [wd]; /-> this : ↑(nd (↑n + 1 + 1)) + ↑(nd ↑n) ≤ 2 * ↑(nd (↑n + 1))  ⊢ ↑(nd (↑n + 1 + 1)) * ε + ↑(nd ↑n) * ε ≤ 2 * (↑(nd (↑n + 1)) * ε) -/ lc ε * this
  --> b : (ms fun t => (wd (t + 1) + wd (t - 1) - 2 * wd t) * Cv 0 0 t) ≤ ms fun t => if t = 0 then 2 * ε else 0
  simp only [mul_sub (wd _), mul_add (wd _) (Cv ..), mul_left_comm (wd _) _ (Cv ..), mul_left_comm (wd _) (_ - _), ms_sub, ms_add, ms_cmul] at a
  --> a : (2 * (1 + ε ^ 2) * ms fun x => wd x * Cv 0 0 x) - (1 - ε ^ 2) * ((ms fun t => wd t * Cv 0 0 (t - 1)) + ms fun t => wd t * Cv 0 0 (t + 1)) ≤ …
  rw [← ms_sh 1 fun t => _ * Cv 0 0 (t - 1), ← ms_sb 1 fun t => _ * Cv 0 0 (t + 1)] at a
  --> a : … - (1 - ε ^ 2) * ((ms fun t => wd (t + 1) * Cv 0 0 (t + 1 - 1)) + ms fun t => wd (t - 1) * Cv 0 0 (t - 1 + 1)) ≤ …
  simp [wd.eq_1 0, sub_mul _ _ (Cv ..), add_mul _ _ (Cv ..), mul_assoc] at a b; have : 0 ≤ 1 - ε ^ 2 := nlin
  --> a : 2 * ((1 + ε ^ 2) * ms fun x => wd x * Cv 0 0 x) ≤ (1 - ε ^ 2) * ((ms fun t => wd (t + 1) * Cv 0 0 t) + ms fun t => wd (t - 1) * Cv 0 0 t)
  --> b : ((ms fun t => wd (t + 1) * Cv 0 0 t) + ms fun t => wd (t - 1) * Cv 0 0 t) ≤ ε * (2 * ε) + 2 * ms fun x => wd x * Cv 0 0 x
  unfold mom; /-> ⊢ (ms fun t => wd t * Cv 0 0 t) ≤ 1 / 2 -/ lc (a + (1 - ε ^ 2) * b) / (4 * ε ^ 2)
lemma mom_K2 (p : 0 ≤ Λ) (r) : mom (K2 Λ 0 · r) ≤ 2 * χ₀ Λ 0 * (wd r * χ₀ Λ 0 + 2 * mom (Cv Λ 0)) := by
  let F a b := wd r * Cv Λ 0 a * Cv Λ 0 b + wd a * Cv Λ 0 a * Cv Λ 0 b + Cv Λ 0 a * (wd b * Cv Λ 0 b)
  have k {t a b s} (e : t = b + -a + s) (h : wd s = wd r) : wd t * (Cv Λ 0 a * Cv Λ 0 b) ≤ F a b := by
    have := Cv0 p 0 a; have := Cv0 p 0 b; grw [e, wd_add, wd_add]; simp [F, h]; /-> this✝ : 0 ≤ Cv Λ 0 a;  this : 0 ≤ Cv Λ 0 b  ⊢ (wd b + wd a + wd r) * (Cv Λ 0 a * Cv Λ 0 b) ≤ wd r * Cv Λ 0 a * Cv Λ 0 b + wd a * Cv Λ 0 a * Cv Λ 0 b + Cv Λ 0 a * (wd b * Cv Λ 0 b) -/ linarith
  refine le_trans (le_of_eq ?_) ((unif T).le fun u => (ms_mono fun c => ms_mono fun t => show wd t * (imp Λ 0).cov (fun s => fs Λ 0 s (r + u) * fs Λ 0 s u) (fun s => fs Λ 0 s (t + c) * fs Λ 0 s c) ≤
    F (r + u - c - t) (u - c) + F (u - c - t) (r + u - c) from ?_).trans ?_)
  --> ⊢ (mom fun x => K2 Λ 0 x r) = ↑(unif T) fun u => ms fun c => ms fun t => wd t * (imp Λ 0).cov (fun s => fs Λ 0 s (r + u) * fs Λ 0 s u) fun s => fs Λ 0 s (t + c) * fs Λ 0 s c
  · simp only [mom, ms_comm fun c t => wd t * _]; simp only [K2, cov, imp_Rt, ms, cmul]; rw [Pr.comm]; /-> ⊢ (β * ↑(unif T) fun t => wd t * (β * ((↑(imp Λ 0) fun x => Rt Λ 0 r x * Rt Λ 0 t x) - Cv Λ 0 r * Cv Λ 0 t))) = β * (β * ↑(unif T) fun y => ↑(unif T) fun x => wd y * ↑(unif T) fun x_1 => (↑(imp Λ 0) fun x_2 => fs Λ 0 x_2 (r + x) * fs Λ 0 x_2 x * (fs Λ 0 x_2 (y + x_1) * fs Λ 0 x_2 x_1)) - (↑(imp Λ 0) fun s => fs Λ 0 s (r + x) * fs Λ 0 s x) * ↑(imp Λ 0) fun s => fs Λ 0 s (y + x_1) * fs Λ 0 s x_1) -/ simp [← (imp ..).comm, Rt, mul_left_comm _ β]
  --> u c t : T
  --> ⊢ (wd t * (imp Λ 0).cov (fun s => fs Λ 0 s (r + u) * fs Λ 0 s u) fun s => fs Λ 0 s (t + c) * fs Λ 0 s c) ≤ F (r + u - c - t) (u - c) + F (u - c - t) (r + u - c)
  · grw [← k (t := t) (s := r) (by ring) rfl, ← k (t := t) (s := -r) (by ring) wd_neg, ← mul_add]; have := wd.nl t; gcongr
    --> this : 0 ≤ wd t
    --> ⊢ ((imp Λ 0).cov … …) ≤ Cv Λ 0 (r + u - c - t) * Cv Λ 0 (u - c) + Cv Λ 0 (u - c - t) * Cv Λ 0 (r + u - c)
    have g := Is.ghs (Jm_nn p) (mul_nonneg hε.le le_rfl) (r + u) u (t + c) c (Cv Λ 0 t / 2) 0 (-1)
    simp only [m_G, ← imp_G, ← fs.eq_1, fs_2, cov] at g ⊢; simp [sub_add_eq_sub_sub_swap] at g ⊢; linarith [g (by intros; nlinarith)]
  --> u : T  ⊢ (ms fun c => ms fun t => F (r + u - c - t) (u - c) + F (u - c - t) (r + u - c)) ≤ …
  simp [F, mom, χ₀, ms_rf _ fun t => wd t * Cv Λ 0 t]; /-> ⊢ (wd r * ms (Cv Λ 0) * ms (Cv Λ 0) + (ms fun t => wd t * Cv Λ 0 t) * ms (Cv Λ 0) + ms (Cv Λ 0) * ms fun t => wd t * Cv Λ 0 t) + (wd r * ms (Cv Λ 0) * ms (Cv Λ 0) + (ms fun t => wd t * Cv Λ 0 t) * ms (Cv Λ 0) + ms (Cv Λ 0) * ms fun t => wd t * Cv Λ 0 t) ≤ 2 * ms (Cv Λ 0) * (wd r * ms (Cv Λ 0) + 2 * ms fun t => wd t * Cv Λ 0 t) -/ linarith
structure Dec (Λ : T → ℝ) : Prop where
  p : 0 ≤ Λ
  a : ms Λ ≤ 0.86
  m : mom Λ ≤ 5
namespace Dec
variable (D : Dec Λ)
include D
lemma y (h) : χ₀ Λ h ≤ 7.15 := nl[χ₀_ap D.p h, D.a]
lemma mom (h) : mom (Cv Λ h) ≤ 281 := by
  have a := D.a; have m := D.m; have a0 := ms_nn D.p
  --> a : ms Λ ≤ 0.86;  m : Q.mom Λ ≤ 5;  a0 : 0 ≤ ms Λ
  have d z : Dir (fun z t => z * Λ t) (fun _ => 0) Λ 0 z := ⟨fun _ => hasDerivAt_mul_const _, by simpa using hasDerivAt_const ..⟩
  --> d : ∀ (z : ℝ), Dir (fun z t => z * Λ t) (fun x => 0) Λ 0 z
  have := mvt_le (f := fun z => (1 - z * ms Λ) ^ 2 * Q.mom (Cv (z * Λ ·) 0)) (C := 5) zero_le_one fun z z0 z1 => ⟨_, by hd [ms_hd fun t => ((d z).C t).const_mul (wd t)], by
    --> z : ℝ;  z0 : 0 ≤ z;  z1 : z ≤ 1
    --> ⊢ (↑2 * (1 - z * ms Λ) ^ (2 - 1) * (0 - 1 * ms Λ) * Q.mom (Cv (fun x => z * Λ x) 0) + (1 - z * ms Λ) ^ 2 * ms fun t => wd t * ((ms fun r => Λ r * K2 (fun t => z * Λ t) 0 t r) / 2 + 0 * K1 (fun t => z * Λ t) 0 t)) ≤ 5
    have p : 0 ≤ (z * Λ ·) := fun t => mul_nonneg z0 (D.p t)
    have y := χ₀_ap p 0; rw [ms_cmul] at y; have j : 0 ≤ 1 - z * ms Λ := nlin
    --> y : (1 - z * ms Λ) * χ₀ (fun x => z * Λ x) 0 ≤ 1
    generalize (z * Λ ·) = L, 1 - z * ms Λ = x at p y j ⊢; have k := ms_mono fun r => mul_le_mul_of_nonneg_left (mom_K2 p r) (D.p r)
    --> L : T → ℝ;  x : ℝ;  p : 0 ≤ L;  y : x * χ₀ L 0 ≤ 1;  j : 0 ≤ x
    --> k : (ms fun r => Λ r * Q.mom fun x => K2 L 0 x r) ≤ ms fun r => Λ r * (2 * χ₀ L 0 * (wd r * χ₀ L 0 + 2 * Q.mom (Cv L 0)))
    --> ⊢ (↑2 * x ^ (2 - 1) * (0 - 1 * ms Λ) * Q.mom (Cv L 0) + x ^ 2 * ms fun t => wd t * ((ms fun r => Λ r * K2 L 0 t r) / 2 + 0 * K1 L 0 t)) ≤ 5
    have f := ms_nn fun t => mul_nonneg (wd.nl t) (Cv0 p 0 t); have y0 := @χ₀_pos _ L 0
    --> f : 0 ≤ ms fun t => wd t * Cv L 0 t;  y0 : 0 < χ₀ L 0
    conv_lhs at k => simp only [Q.mom, ← ms_cmul, mul_left_comm (Λ _)]; rw [ms_comm]
    --> k : (ms fun r => ms fun x => wd r * (Λ x * K2 L 0 r x)) ≤ …
    simp [Q.mom, mul_left_comm (Λ _), mul_add, ← mul_assoc (wd _) _ (χ₀ ..), ← mul_div_assoc] at k m ⊢
    --> m : (ms fun t => wd t * Λ t) ≤ 5
    --> k : (ms fun r => wd r * ms fun x => Λ x * K2 L 0 r x) ≤ 2 * χ₀ L 0 * ((ms fun x => wd x * Λ x) * χ₀ L 0) + 2 * χ₀ L 0 * (2 * (ms Λ * ms fun t => wd t * Cv L 0 t))
    --> ⊢ (x ^ 2 * ms fun x => wd x * ms fun r => Λ r * K2 L 0 x r) / 2 ≤ (2 * x * ms Λ * ms fun t => wd t * Cv L 0 t) + 5
    lc x ^ 2 / 2 * k + 2 * x * ms Λ * (ms fun t => wd t * Cv L 0 t) * y + (x * χ₀ L 0) ^ 2 * m + 5 * (x * χ₀ L 0 + 1) * y⟩
  --> this : (1 - 1 * ms Λ) ^ 2 * Q.mom (Cv (fun x => 1 * Λ x) 0) - (1 - 0 * ms Λ) ^ 2 * Q.mom (Cv (fun x => 0 * Λ x) 0) ≤ 5 * (1 - 0)
  refine (ms_mono fun t => mul_le_mul_of_nonneg_left (Cv_abs Λ h ▸ Cv_anti D.p le_rfl (abs_nonneg h) t) (wd.nl t)).trans ?_
  --> ⊢ (ms fun t => wd t * Cv Λ 0 t) ≤ 281
  have f := mom_free; simp [Q.mom, Pi.zero_def] at this f; /-> this : ((1 - ms Λ) ^ 2 * ms fun t => wd t * Cv (fun x => Λ x) 0 t) ≤ 5 + ms fun t => wd t * Cv (fun x => 0) 0 t;  f : (ms fun t => wd t * Cv (fun x => 0) 0 t) ≤ 2⁻¹ -/ nl
lemma lip (h h') : |mg Λ h - mg Λ h'| ≤ 7.15 * |h - h'| ∧ ms (fun t => |Cv Λ h t - Cv Λ h' t|) ≤ 2300 * |h - h'| := by
  refine ⟨mvt (fun _ _ => mg_hd ..) fun _ _ => (abs_of_pos χ₀_pos).trans_le (D.y _), ?_⟩
  --> ⊢ (ms fun t => |Cv Λ h t - Cv Λ h' t|) ≤ 2300 * |h - h'|
  wlog l : |h| ≤ |h'|; /-> this : ∀ [inst : Ch] {Λ : T → ℝ}, Dec Λ → ∀ (h h' : ℝ), |h| ≤ |h'| → (ms fun t => |Cv Λ h t - Cv Λ h' t|) ≤ 2300 * |h - h'|;  l : ¬|h| ≤ |h'| -/ simpa only [abs_sub_comm] using this D h' h lin
  --> l : |h| ≤ |h'|
  rw [← Cv_abs, ← Cv_abs Λ h']; simp only [abs_of_nonneg (sub_nonneg.2 (Cv_anti D.p (abs_nonneg _) l _)), ms_sub]
  --> ⊢ ms (Cv Λ |h|) - ms (Cv Λ |h'|) ≤ 2300 * |h - h'|
  refine le_trans lin ((mvt_le (C := 2300) l fun z a _ => ⟨_, (ms_hd (dirh Λ z).C).fun_neg, ?_⟩).trans (by grw [abs_sub_abs_le_abs_sub, abs_sub_comm]))
  --> z : ℝ;  a : |h| ≤ z;  x✝ : z ≤ |h'|
  --> ⊢ (-ms fun t => (ms fun r => 0 r * K2 Λ z t r) / 2 + 1 * K1 Λ z t) ≤ 2300
  let g a b := if nd b < nd a + 1 then Cv Λ z a else 0
  have k := ms_mono fun a => ms_win (fun _ => Cv0 D.p z a) (nd a + 1)
  --> k : (ms fun a => ms fun t => if nd t < nd a + 1 then Cv Λ z a else 0) ≤ ms fun a => 2 * (ε * ∑ n ∈ range (nd a + 1), Cv Λ z a)
  refine le_trans (le_of_eq ?_) ((unif T).le fun u => (ms_mono fun c => ms_mono fun t => show -imp Λ z (fun s => fs Λ z s (t + u) * fs Λ z s u * fs Λ z s c) ≤
    2 * (g (t + (u - c)) (u - c) + g (u - c) (t + (u - c))) from ?_).trans ?_)
  --> ⊢ … = ↑(unif T) fun u => ms fun c => ms fun t => -↑(imp Λ z) fun s => fs Λ z s (t + u) * fs Λ z s u * fs Λ z s c
  · simp [K1, ms, ← (imp ..).comm, Rt]; simp only [Pr.comm (unif T) _ fun t u => fs _ _ _ (t + u) * _]; unfold fs; /-> ⊢ ((↑(imp Λ z) fun x => (↑(unif T) fun y => ↑(unif T) fun x_1 => (sg (x (x_1 + y)) - mg Λ z) * (sg (x y) - mg Λ z)) * (sb x - mg Λ z)) = ↑(imp Λ z) fun x => (↑(unif T) fun x_1 => (↑(unif T) fun x_2 => sg (x (x_2 + x_1)) - mg Λ z) * (sg (x x_1) - mg Λ z)) * ↑(unif T) fun t => sg (x t) - mg Λ z) ∨ β = 0 -/ simp [sb]
  --> u c t : T
  --> ⊢ (-↑(imp Λ z) fun s => fs Λ z s (t + u) * fs Λ z s u * fs Λ z s c) ≤ 2 * (g (t + (u - c)) (u - c) + g (u - c) (t + (u - c)))
  · have a := (abs_nonneg _).trans a; have v := (ghs D.p a u (t + u) c 0).1.1; simp only [mul_comm (fs _ _ _ u)] at v
    --> a : 0 ≤ z
    --> v : -2 * mg Λ z * Cv Λ z (u - c) ≤ ↑(imp Λ z) fun s => fs Λ z s (t + u) * fs Λ z s u * fs Λ z s c
    have w := (ghs D.p a (t + u) u c 0).1.1; rw [add_sub_assoc] at w; clear * - v w D; have := Cv0 D.p z (u - c); have := Cv0 D.p z (t + (u - c))
    --> w : -2 * mg Λ z * Cv Λ z (t + (u - c)) ≤ ↑(imp Λ z) fun s => fs Λ z s (t + u) * fs Λ z s u * fs Λ z s c
    --> this✝ : 0 ≤ Cv Λ z (u - c);  this : 0 ≤ Cv Λ z (t + (u - c))
    unfold g; split_ifs; nl; nl; nl; /-> h✝¹ : ¬nd (u - c) < nd (t + (u - c)) + 1;  h✝ : ¬nd (t + (u - c)) < nd (u - c) + 1  ⊢ (-↑(imp Λ z) fun s => fs Λ z s (t + u) * fs Λ z s u * fs Λ z s c) ≤ 2 * (0 + 0) -/ omega
  --> u : T  ⊢ (ms fun c => ms fun t => 2 * (g (t + (u - c)) (u - c) + g (u - c) (t + (u - c)))) ≤ 2300
  simp [fun a b => ms_sh a (g · b), ms_rf u fun b => ms (g · b), ms_rf u fun b => ms (g b)]; rw [← ms_comm]
  --> ⊢ 2 * ((ms fun t => ms (g t)) + ms fun b => ms (g b)) ≤ 2300
  have m := D.mom z; have y := D.y z; simp [Q.mom, wd, add_mul, χ₀, mul_right_comm _ ε, g] at k m y ⊢; /-> y : ms (Cv Λ z) ≤ 7.15;  k : (ms fun a => ms fun t => if nd t ≤ nd a then Cv Λ z a else 0) ≤ 2 * (ε * ((ms fun t => ↑(nd t) * Cv Λ z t) + ms (Cv Λ z)));  m : (ms fun x => ↑(nd x) * Cv Λ z x) * ε ≤ 281  ⊢ 2 * ((ms fun t => ms fun b => if nd b ≤ nd t then Cv Λ z t else 0) + ms fun t => ms fun b => if nd b ≤ nd t then Cv Λ z t else 0) ≤ 2300 -/ lc 4 * k + 8 * (m + ε * y + 7.15 * Ch.hε1)
lemma e (h h') : |e0 Λ h' - e0 Λ h - mg Λ h * (h' - h)| ≤ 3.6 * (h' - h) ^ 2 := by
  have k σ := mvt_le (f := fun x => sg σ * (e0 Λ (h + x * (h' - h)) - x * mg Λ h * (h' - h)) - 3.6 * (x * (h' - h)) ^ 2) (C := 0) zero_le_one fun x a _ =>
    ⟨_, by hd [(dirh Λ _).e.comp x ((hasDerivAt_mul_const (h' - h)).const_add h)], by
      --> σ : Bool;  x : ℝ;  a : 0 ≤ x;  x✝ : x ≤ 1
      --> ⊢ sg σ * (((ms fun t => 0 t * Cv Λ (h + x * (h' - h)) t) / 2 + 1 * mg Λ (h + x * (h' - h)) - ms 0 * mg Λ (h + x * (h' - h)) ^ 2 / 2) * (h' - h) - 1 * mg Λ h * (h' - h)) - 3.6 * (↑2 * (x * (h' - h)) ^ (2 - 1) * (1 * (h' - h))) ≤ 0
      have := le_of_abs_le (amul (amul (@sg_le σ) (D.lip (h + x * (h' - h)) h).1) (le_refl |h' - h|)); simp [abs_of_nonneg a, mul_assoc] at this ⊢; /-> this : sg σ * ((mg Λ (h + x * (h' - h)) - mg Λ h) * (h' - h)) ≤ 7.15 * (x * ((h' - h) * (h' - h)))  ⊢ sg σ * (mg Λ (h + x * (h' - h)) * (h' - h) - mg Λ h * (h' - h)) ≤ 3.6 * (2 * (x * ((h' - h) * (h' - h)))) -/ lc this + x / 20 * sq_nonneg (h' - h)⟩
  --> k : ∀ (σ : Bool), sg σ * (e0 Λ (h + 1 * (h' - h)) - 1 * mg Λ h * (h' - h)) - 3.6 * (1 * (h' - h)) ^ 2 - (sg σ * (e0 Λ (h + 0 * (h' - h)) - 0 * mg Λ h * (h' - h)) - 3.6 * (0 * (h' - h)) ^ 2) ≤ 0 * (1 - 0)
  simp at k; /-> k : e0 Λ h + (mg Λ h * (h' - h) - e0 Λ h') ≤ 3.6 * (h' - h) ^ 2 ∧ e0 Λ h' ≤ e0 Λ h + 3.6 * (h' - h) ^ 2 + mg Λ h * (h' - h) -/ nl
end Dec
end Q
end
end

section -- Q.Bath
noncomputable section
open Finset Real Filter Topology
set_option autoImplicit false
set_option maxHeartbeats 400000
namespace Q open Pr
variable {K : ℕ} {δ R η κ c : ℝ} {M : Sb K} {u : Vc K}
lemma lya {A : Vc K →ₗ[ℝ] Vc K} (P : Vc K →ₗ[ℝ] Vc K) {f : _ → ℝ} (h : ∀ y, f y + 1e-30 * ‖y‖ ^ 2 ≤ ⟪A y, P y⟫ + ⟪y, P (A y)⟫) :
    ∀ᶜ ∀ x n, ε * f (Ev A n x) + ⟪Ev A (n + 1) x, P (Ev A (n + 1) x)⟫ ≤ ⟪Ev A n x, P (Ev A n x)⟫ := by
  obtain ⟨C, -, a⟩ := opbd A; obtain ⟨D, -, b⟩ := opbd (P * A); refine ((Zε.cm (C * D)).le 1e-30 pos).mono fun _ e x n => ?_
  --> C : ℝ;  a : ∀ (x : Vc K), ‖A x‖ ≤ C * ‖x‖;  D : ℝ;  b : ∀ (x : Vc K), ‖(P * A) x‖ ≤ D * ‖x‖;  x✝ : Ch
  --> e : C * D * ε ≤ 1e-30;  x : Vc K;  n : ℕ
  --> ⊢ ε * f ((Ev A n) x) + ⟪(Ev A (n + 1)) x, P ((Ev A (n + 1)) x)⟫ ≤ ⟪(Ev A n) x, P ((Ev A n) x)⟫
  rw [Ev1]; generalize Ev A n x = y; have := le_of_abs_le (aip (a y) (b y)); simp at this ⊢; /-> y : Vc K;  this : ⟪A y, P (A y)⟫ ≤ C * ‖y‖ * (D * ‖y‖)  ⊢ ε * f y + (⟪y, P y⟫ - ε * ⟪A y, P y⟫ - (ε * ⟪y, P (A y)⟫ - ε * (ε * ⟪A y, P (A y)⟫))) ≤ ⟪y, P y⟫ -/ lc ε * (h y + ε * this + ‖y‖ ^ 2 * e)
@[simp] lemma Sg0 [Ch] (F) : Sg 0 F = 0 := by simp [Sg]
lemma Sg1 [Ch] (n F) : Sg (n + 1) F = Sg n F + ε * F n := by simp [Sg, sum_range_succ, mul_add]
lemma Sb.Λ_nd [Ch] (t) : M.Λ t = if t = 0 then 0 else M.la (nd t) + M.la (2 * Ch.L + 1 - nd t) := by have := t.val_lt; rw [Λ, nd_eq]; /-> this : ZMod.val t < 2 * Ch.L + 1  ⊢ (if t = 0 then 0 else M.la (ZMod.val t) + M.la (2 * Ch.L + 1 - ZMod.val t)) = if t = 0 then 0 else M.la (min (ZMod.val t) (2 * Ch.L + 1 - ZMod.val t)) + M.la (2 * Ch.L + 1 - min (ZMod.val t) (2 * Ch.L + 1 - ZMod.val t)) -/ grind
lemma nd_far [Ch] (t) : Ch.L ≤ 2 * Ch.L + 1 - nd t := by have := nd_le t; /-> this : nd t ≤ Ch.L -/ omega
namespace Sb.Ok
variable (O : M.Ok δ R)
include O
lemma nn : ∀ᶜ (∀ n x, 0 ≤ ⟪x, Ev M.Ω n x⟫ ∧ ‖Ev M.Ω n x‖ ≤ ‖x‖ ∧ 0 ≤ ⟪x, Ev M.Ω n (M.Ω x)⟫) ∧ 0 ≤ M.Λ := (Csml M.Ω).mono fun _ m =>
  have k n x : 0 ≤ ⟪x, Ev M.Ω n x⟫ := by rw [O.s.ip]; /-> ⊢ 0 ≤ ∑ i, ⋯.e x i * ⋯.e ((Ev M.Ω n) x) i -/ exact sum_nonneg' fun i => by rw [Sy.eE]; /-> i : Fin (Module.finrank ℝ (Vc K))  ⊢ 0 ≤ ⋯.e x i * ((1 - ε * ⋯.l i) ^ n * ⋯.e x i) -/ nl [pow_nonneg (O.s.sml m i) n]
  ⟨fun n x => ⟨k n x, by grw [O.s.ctr m O.g, ← O.d]; simp, by rw [O.s.ip]; exact sum_nonneg' fun i => by rw [Sy.eE, Sy.eA]; nl [pow_nonneg (O.s.sml m i) n, O.d.trans_le (O.s.low O.g i)]⟩, fun _ => ite_nonneg le_rfl (add_nonneg (k ..) (k ..))⟩
lemma far (p : 0 < η) (C) : ∀ᶜ ∀ n ≥ Ch.L, ∀ x, ‖x‖ ≤ C → |⟪x, Ev M.Ω n M.g⟫| ≤ η / (1 + β) ^ 2 := by
  have d := O.d; filter_upwards [Csml M.Ω, Cβ 1, Cβ (648 * C * ‖M.g‖ / δ ^ 3 / η)] with _ m ⟨_, a⟩ ⟨_, b⟩ n l x c
  --> d : 0 < δ;  a✝ : Ch;  m : Sml M.Ω;  left✝¹ : 1 * (1 - log ε) ≤ β;  a : 1 ≤ β
  --> left✝ : 648 * C * ‖M.g‖ / δ ^ 3 / η * (1 - log ε) ≤ β;  b : 648 * C * ‖M.g‖ / δ ^ 3 / η ≤ β;  n : ℕ
  --> l : n ≥ Ch.L;  x : Vc K;  c : ‖x‖ ≤ C  ⊢ |⟪x, (Ev M.Ω n) M.g⟫| ≤ η / (1 + β) ^ 2
  have k := Ch.hL; rify at l k; have := (norm_nonneg _).trans c
  --> l : ↑Ch.L ≤ ↑n;  k : 1 ≤ ↑Ch.L;  this : 0 ≤ C
  grw [aip c (O.s.ctr m O.g ..), neg_mul, ← show β / 3 ≤ n * ε by unfold β; nl, exp_neg, ← pow_div_factorial_le_exp _ pos 3, add_le_add_left a β]
  --> ⊢ C * (((δ * (β / 3)) ^ 3 / ↑(Nat.factorial 3))⁻¹ * ‖M.g‖) ≤ η / (β + β) ^ 2
  simp [Nat.factorial]; field_simp at b ⊢; /-> b : 648 * C * ‖M.g‖ ≤ δ ^ 3 * η * β  ⊢ C * ‖M.g‖ * 6 * 3 ^ 3 * (1 + 1) ^ 2 ≤ δ ^ 3 * η * β -/ linarith
lemma near (p : 0 < η) : ∀ᶜ ms (fun t => (1 + wd t) * |M.Λ t - M.la (nd t)|) ≤ 2 * η := by
  filter_upwards [O.far p ‖M.g‖, (Zε.cm (‖M.g‖ ^ 2)).le η p] with _ f e
  --> a✝ : Ch;  f : ∀ n ≥ Ch.L, ∀ (x : Vc K), ‖x‖ ≤ ‖M.g‖ → |⟪x, (Ev M.Ω n) M.g⟫| ≤ η / (1 + β) ^ 2
  --> e : ‖M.g‖ ^ 2 * ε ≤ η
  refine (ms_mono (g := fun t => (if t = 0 then ‖M.g‖ ^ 2 else 0) + η / (1 + β)) fun t => ?_).trans (by simp; /-> ⊢ ε * ‖M.g‖ ^ 2 + β * η / (1 + β) ≤ 2 * η -/ nl)
  --> t : T  ⊢ (1 + wd t) * |M.Λ t - M.la (nd t)| ≤ (if t = 0 then ‖M.g‖ ^ 2 else 0) + η / (1 + β)
  rw [Λ_nd]; split_ifs with h; simp [h, wd, Sb.la]; /-> h : t = 0  ⊢ 0 ≤ η / (1 + β) -/ positivity
  --> h : ¬t = 0  ⊢ (1 + wd t) * |M.la (nd t) + M.la (2 * Ch.L + 1 - nd t) - M.la (nd t)| ≤ 0 + η / (1 + β)
  have := wd.nl t; grw [add_sub_cancel_left, Sb.la, f _ (nd_far t) _ le_rfl, show wd t ≤ β by grw [wd, nd_le, β]; nl]; /-> this : 0 ≤ wd t  ⊢ (1 + β) * (η / (1 + β) ^ 2) ≤ 0 + η / (1 + β) -/ fld
lemma mass (e : M.Ω u = M.g) (p : 0 < η) : ∀ᶜ ms (fun t => |M.Λ t - M.la (nd t)|) ≤ 2 * η ∧ |ms M.Λ - 2 * ⟪u, M.g⟫| ≤ 5 * η ∧ mom M.Λ ≤ 2 * ‖u‖ ^ 2 + 2 * η := by
  filter_upwards [O.far p ‖u‖, (Zε.cm (‖M.g‖ ^ 2)).ab.le η p, O.near p, O.nn] with _ f z a ⟨q, _⟩
  --> a✝ : Ch;  f : ∀ n ≥ Ch.L, ∀ (x : Vc K), ‖x‖ ≤ ‖u‖ → |⟪x, (Ev M.Ω n) M.g⟫| ≤ η / (1 + β) ^ 2
  --> z : |‖M.g‖ ^ 2 * ε| ≤ η;  a : (ms fun t => (1 + wd t) * |M.Λ t - M.la (nd t)|) ≤ 2 * η
  --> q : ∀ (n : ℕ) (x : Vc K), 0 ≤ ⟪x, (Ev M.Ω n) x⟫ ∧ ‖(Ev M.Ω n) x‖ ≤ ‖x‖ ∧ 0 ≤ ⟪x, (Ev M.Ω n) (M.Ω x)⟫
  --> right✝ : 0 ≤ M.Λ
  have b := (ms_mono fun t => le_mul_of_one_le_left (abs_nonneg _) nlin).trans a
  --> b : (ms fun t => |M.Λ t - M.la (nd t)|) ≤ 2 * η
  have k n : Sg n M.la = ⟪u, M.g⟫ - ⟪u, Ev M.Ω n M.g⟫ ∧ Sg n (fun k => k * ε * M.la k) + ⟪u, Ev M.Ω n u⟫ + n * ε * ⟪u, Ev M.Ω n M.g⟫ ≤ ‖u‖ ^ 2 := by
    induction' n with n k; /-> ⊢ Sg 0 M.la = ⟪u, M.g⟫ - ⟪u, (Ev M.Ω 0) M.g⟫ ∧ (Sg 0 fun k => ↑k * ε * M.la k) + ⟪u, (Ev M.Ω 0) u⟫ + ↑0 * ε * ⟪u, (Ev M.Ω 0) M.g⟫ ≤ ‖u‖ ^ 2 -/ simp
    --> k : Sg n M.la = ⟪u, M.g⟫ - ⟪u, (Ev M.Ω n) M.g⟫ ∧ (Sg n fun k => ↑k * ε * M.la k) + ⟪u, (Ev M.Ω n) u⟫ + ↑n * ε * ⟪u, (Ev M.Ω n) M.g⟫ ≤ ‖u‖ ^ 2
    --> ⊢ Sg (n + 1) M.la = ⟪u, M.g⟫ - ⟪u, (Ev M.Ω (n + 1)) M.g⟫ ∧ (Sg (n + 1) fun k => ↑k * ε * M.la k) + ⟪u, (Ev M.Ω (n + 1)) u⟫ + ↑(n + 1) * ε * ⟪u, (Ev M.Ω (n + 1)) M.g⟫ ≤ ‖u‖ ^ 2
    rw [Sg1, Sg1, Sb.la.eq_1 M n]; simp [Ev1, ← O.s u, e, (O.s.ev n).sw M.g u]; /-> ⊢ Sg n M.la + ε * ⟪M.g, (Ev M.Ω n) M.g⟫ = ⟪u, M.g⟫ - (⟪u, (Ev M.Ω n) M.g⟫ - ε * ⟪M.g, (Ev M.Ω n) M.g⟫) ∧ (Sg n fun k => ↑k * ε * M.la k) + ε * (↑n * ε * ⟪M.g, (Ev M.Ω n) M.g⟫) + (⟪u, (Ev M.Ω n) u⟫ - ε * ⟪u, (Ev M.Ω n) M.g⟫) + (↑n + 1) * ε * (⟪u, (Ev M.Ω n) M.g⟫ - ε * ⟪M.g, (Ev M.Ω n) M.g⟫) ≤ ‖u‖ ^ 2 -/ exact ⟨lin, by lc k.2 + ε ^ 2 * (q n M.g).1⟩
  refine ⟨b, acg (asub (aadd ((ms_bd fun _ => le_rfl).trans b) (aneg z)) (amul abs_two.le ((f _ (Nat.le_succ _) u le_rfl).trans (div_le_self p.le nlin))))
    (by rw [ms_sub, ms_nd, ← Sg, (k _).1]; simp [Sb.la]; ring), ?_⟩
  --> ⊢ mom M.Λ ≤ 2 * ‖u‖ ^ 2 + 2 * η
  have c := (ms_mono (f := fun t => wd t * M.Λ t - nd t * ε * M.la (nd t)) fun t => by rw [← wd]; nl).trans a
  --> c : (ms fun t => wd t * M.Λ t - ↑(nd t) * ε * M.la (nd t)) ≤ 2 * η
  rw [ms_sub, ms_nd fun k => k * ε * M.la k, ← Sg] at c; rw [mom]
  --> c : (ms fun t => wd t * M.Λ t) - ((2 * Sg (Ch.L + 1) fun n => ↑n * ε * M.la n) - ε * (↑0 * ε * M.la 0)) ≤ 2 * η
  --> ⊢ (ms fun t => wd t * M.Λ t) ≤ 2 * ‖u‖ ^ 2 + 2 * η
  have j := q (Ch.L + 1) u; rw [e] at j; /-> j : 0 ≤ ⟪u, (Ev M.Ω (Ch.L + 1)) u⟫ ∧ ‖(Ev M.Ω (Ch.L + 1)) u‖ ≤ ‖u‖ ∧ 0 ≤ ⟪u, (Ev M.Ω (Ch.L + 1)) M.g⟫ -/ nl [(k (Ch.L + 1)).2, mul_nonneg (a := ↑(Ch.L + 1) * ε) pos j.2.2]
lemma sq {P} (g : ‖M.g‖ ≤ 1) (h : ∀ y, c * ⟪M.g, y⟫ ^ 2 + 1e-30 * ‖y‖ ^ 2 ≤ ⟪M.Ω y, (P : _ →ₗ[ℝ] Vc K) y⟫ + ⟪y, P (M.Ω y)⟫) (c1 : |c| ≤ 1) : ∀ᶜ c * ms (M.Λ · ^ 2) ≤ 2 * ⟪M.g, P M.g⟫ + 1e-20 := by
  obtain ⟨C, C0, b⟩ := opbd P; have p : (0 : ℝ) < 1e-21 := pos
  --> C : ℝ;  C0 : C > 0;  b : ∀ (x : Vc K), ‖P x‖ ≤ C * ‖x‖
  filter_upwards [O.far p C, Zε.ab.le _ p, O.near p, O.nn, lya P h] with _ f z a ⟨q, _⟩ l
  --> a✝ : Ch;  f : ∀ n ≥ Ch.L, ∀ (x : Vc K), ‖x‖ ≤ C → |⟪x, (Ev M.Ω n) M.g⟫| ≤ 1e-21 / (1 + β) ^ 2
  --> z : |ε| ≤ 1e-21;  a : (ms fun t => (1 + wd t) * |M.Λ t - M.la (nd t)|) ≤ 2 * 1e-21
  --> q : ∀ (n : ℕ) (x : Vc K), 0 ≤ ⟪x, (Ev M.Ω n) x⟫ ∧ ‖(Ev M.Ω n) x‖ ≤ ‖x‖ ∧ 0 ≤ ⟪x, (Ev M.Ω n) (M.Ω x)⟫
  --> right✝ : 0 ≤ M.Λ
  --> l : ∀ (x : Vc K) (n : ℕ), ε * (c * ⟪M.g, (Ev M.Ω n) x⟫ ^ 2) + ⟪(Ev M.Ω (n + 1)) x, P ((Ev M.Ω (n + 1)) x)⟫ ≤ ⟪(Ev M.Ω n) x, P ((Ev M.Ω n) x)⟫
  --> ⊢ (c * ms fun x => M.Λ x ^ 2) ≤ 2 * ⟪M.g, P M.g⟫ + 1e-20
  have q n := (q n _).2.1.trans g; have d n : |M.la n| ≤ _ := aip g (q n)
  --> q : ∀ (n : ℕ), ‖(Ev M.Ω n) M.g‖ ≤ 1;  d : ∀ (n : ℕ), |M.la n| ≤ 1 * 1
  have k n : c * Sg n (M.la · ^ 2) + ⟪Ev M.Ω n M.g, P (Ev M.Ω n M.g)⟫ ≤ ⟪M.g, P M.g⟫ := by induction' n with n k; simp; rw [Sg1, Sb.la.eq_1 M n]; /-> k : (c * Sg n fun x => M.la x ^ 2) + ⟪(Ev M.Ω n) M.g, P ((Ev M.Ω n) M.g)⟫ ≤ ⟪M.g, P M.g⟫  ⊢ c * ((Sg n fun x => M.la x ^ 2) + ε * ⟪M.g, (Ev M.Ω n) M.g⟫ ^ 2) + ⟪(Ev M.Ω (n + 1)) M.g, P ((Ev M.Ω (n + 1)) M.g)⟫ ≤ ⟪M.g, P M.g⟫ -/ lc k + l M.g n
  have u := ms_mono fun t => le_of_abs_le (amul c1 (amul (x := M.Λ t + M.la (nd t)) (a := 3) (by rw [Λ_nd]; clear * - d; split_ifs <;> nl [d (nd t), d (2 * Ch.L + 1 - nd t)]) (le_mul_of_one_le_left (a := 1 + wd t) (abs_nonneg (M.Λ t - M.la (nd t))) nlin)))
  --> u : (ms fun t => c * ((M.Λ t + M.la (nd t)) * (M.Λ t - M.la (nd t)))) ≤ ms fun t => 1 * (3 * ((1 + wd t) * |M.Λ t - M.la (nd t)|))
  simp only [← sq_sub_sq, ms_cmul, ms_sub, ms_nd (M.la · ^ 2), ← Sg.eq_1] at u
  --> u : c * ((ms fun t => M.Λ t ^ 2) - ((2 * Sg (Ch.L + 1) fun n => M.la n ^ 2) - ε * M.la 0 ^ 2)) ≤ 1 * (3 * ms fun x => (1 + wd x) * |M.Λ x - M.la (nd x)|)
  have f := (f _ (Nat.le_succ _) _ ((b _).trans (mul_le_of_le_one_right C0.le (q (Ch.L + 1))))).trans (div_le_self p.le nlin); rw [icomm] at f
  --> f : |⟪(Ev M.Ω Ch.L.succ) M.g, P ((Ev M.Ω (Ch.L + 1)) M.g)⟫| ≤ 1e-21
  linarith [k (Ch.L + 1), abs_le.1 f, abs_le.1 (amul c1 (amul z (apow (d 0) 2)))]
lemma vp' (h : Le CU fun _ : Ch => M.pr) {N} (x) : 0 ≤ ⟪x, M.A N x⟫ := O.vp (le_of_forall_gt_imp_ge_of_dense fun η p => le_of_tendsto (tendsto_sub_nhds_zero_iff.1 O.Zb.1) (h η p)) x
end Sb.Ok
lemma Dec.pert [Ch] {Λ Λ' b μ} (D : Dec Λ) (l : ∀ t, Λ' t - Λ t ∈ Set.Icc 0 κ) (a : ms Λ' ≤ 0.86) (w : ms Λ' - ms Λ ≤ 0.00281) (m : |μ| ≤ 1) (r : |mg Λ (b - μ * ms Λ) - μ| ≤ 0.001) :
    e0 Λ' (b - μ * ms Λ') + μ ^ 2 * ms Λ' / 2 ≤ e0 Λ (b - μ * ms Λ) + μ ^ 2 * ms Λ / 2 + 3.575 * κ + 0.00085 * (ms Λ' - ms Λ) := by
  have q t := sub_nonneg.1 (l t).1; have p := D.p.trans q; have w0 := sub_nonneg.2 (ms_mono q)
  --> q : ∀ (t : T), Λ t ≤ Λ' t;  p : 0 ≤ Λ';  w0 : 0 ≤ ms Λ' - ms Λ
  have k h : |mg Λ' h - mg Λ h| ≤ 0.0201 := by
    wlog k : 0 ≤ h generalizing h; /-> this : ∀ (h : ℝ), 0 ≤ h → |mg Λ' h - mg Λ h| ≤ 201e-4;  k : ¬0 ≤ h -/ exact acg (aneg (this (-h) lin)) (by simp [imp_neg]; /-> ⊢ mg Λ' h - mg Λ h = -mg Λ h + mg Λ' h -/ ring)
    --> k : 0 ≤ h
    have := (D.lip (h + (ms Λ' - ms Λ)) h).1; simp [abs_of_nonneg w0] at this
    --> this : |mg Λ (h + (ms Λ' - ms Λ)) - mg Λ h| ≤ 7.15 * (ms Λ' - ms Λ)
    nl [mg_bar (h' := h + (ms Λ' - ms Λ)) p D.p k (by simp [ov, q]; nl), mg_gks D.p q (abs_of_nonneg k).le]
  have k := asq (aadd (aadd (k (b - μ * ms Λ')) (acg (b := 0.0201) (D.lip (b - μ * ms Λ') (b - μ * ms Λ)).1 rfl (by grw [sub_sub_sub_cancel_left, ← mul_sub, amul (b := 0.00281) m nlin]; norm_num))) r)
  --> k : (mg Λ' (b - μ * ms Λ') - mg Λ (b - μ * ms Λ') + (mg Λ (b - μ * ms Λ') - mg Λ (b - μ * ms Λ)) + (mg Λ (b - μ * ms Λ) - μ)) ^ 2 ≤ (201e-4 + 201e-4 + 1e-3) ^ 2
  generalize e : b - μ * ms Λ' = h at *; have := (unif _).lme_tan (en Λ' h) (en Λ (b - μ * ms Λ)); simp only [← imp.eq_1, Pr.sub, imp_en] at this
  --> h : ℝ;  e : b - μ * ms Λ' = h
  --> k : (mg Λ' h - mg Λ h + (mg Λ h - mg Λ (b - μ * ms Λ)) + (mg Λ (b - μ * ms Λ) - μ)) ^ 2 ≤ (201e-4 + 201e-4 + 1e-3) ^ 2
  --> this : (unif P).lme (en Λ' h) + (↑(imp Λ' h) en0 + β * ((ms fun t => Λ t * Cv Λ' h t) / 2 + ms Λ * mg Λ' h ^ 2 / 2 + (b - μ * ms Λ) * mg Λ' h) - (↑(imp Λ' h) en0 + β * ((ms fun t => Λ' t * Cv Λ' h t) / 2 + ms Λ' * mg Λ' h ^ 2 / 2 + h * mg Λ' h))) ≤ (unif P).lme (en Λ (b - μ * ms Λ))
  --> ⊢ e0 Λ' h + μ ^ 2 * ms Λ' / 2 ≤ e0 Λ (b - μ * ms Λ) + μ ^ 2 * ms Λ / 2 + 3.575 * κ + 85e-5 * (ms Λ' - ms Λ)
  have u := ms_mono fun t => mul_le_mul_of_nonneg_right (l t).2 (Cv0 p h t); simp [sub_mul] at u; have κ0 := (l 0).1.trans (l 0).2
  --> u : (ms fun t => Λ' t * Cv Λ' h t) ≤ κ * ms (Cv Λ' h) + ms fun t => Λ t * Cv Λ' h t;  κ0 : 0 ≤ κ
  have y : χ₀ Λ' h ≤ 7.15 := nl[χ₀_ap p h]
  unfold e0 χ₀ at *; /-> y : ms (Cv Λ' h) ≤ 7.15  ⊢ ((unif P).lme (en Λ' h) + log ↑(Fintype.card P)) / β + μ ^ 2 * ms Λ' / 2 ≤ ((unif P).lme (en Λ (b - μ * ms Λ)) + log ↑(Fintype.card P)) / β + μ ^ 2 * ms Λ / 2 + 3.575 * κ + 85e-5 * (ms Λ' - ms Λ) -/ lc this / β + (u + κ * y + (ms Λ' - ms Λ) * k) / 2 - mg Λ' h * e + w0 / 781250
end Q
end
end

section -- Q.Kkt
noncomputable section
open Finset Real Filter Topology
set_option autoImplicit false
set_option maxHeartbeats 400000
namespace Q open Pr
open Fam (cut)
variable {f g g' : ℝ → ℝ} {a c d s z x A r u w W S lo hi al : ℝ} {P P' : Pat}
lemma hw_max (h : HW f d (.Icc lo hi) z) (k : ∀ s ∈ Set.Icc lo hi, x ≤ s → f s ≤ f z) : (z ∈ Set.Ico lo hi → x ≤ z → d ≤ 0) ∧ (z ∈ Set.Ioc lo hi → x < z → 0 ≤ d) := by
  refine ⟨fun m l => have n := Icc_mem_nhdsGT_of_mem m; le_of_tendsto ((hasDerivWithinAt_iff_tendsto_slope' (by simp)).1 (h.mono_of_mem_nhdsWithin n)) ?_,
    fun m l => have n := Icc_mem_nhdsLT_of_mem m; ge_of_tendsto ((hasDerivWithinAt_iff_tendsto_slope' (by simp)).1 (h.mono_of_mem_nhdsWithin n)) ?_⟩ <;> simp only [slope_def_field]
  --> m : z ∈ Set.Ico lo hi;  l : x ≤ z;  n : Set.Icc lo hi ∈ 𝓝[>] z
  --> ⊢ ∀ᶠ (c : ℝ) in 𝓝[>] z, (f c - f z) / (c - z) ≤ 0
  · filter_upwards [n, self_mem_nhdsWithin] with s m (_ : z < s); /-> s : ℝ;  m : s ∈ Set.Icc lo hi;  a✝ : z < s  ⊢ (f s - f z) / (s - z) ≤ 0 -/ exact div_nonpos_of_nonpos_of_nonneg (sub_nonpos.2 (k s m lin)) lin
  --> m : z ∈ Set.Ioc lo hi;  l : x < z;  n : Set.Icc lo hi ∈ 𝓝[<] z
  --> ⊢ ∀ᶠ (c : ℝ) in 𝓝[<] z, 0 ≤ (f c - f z) / (c - z)
  filter_upwards [n, Icc_mem_nhdsLT l] with s m ⟨_, _⟩; /-> s : ℝ;  m : s ∈ Set.Icc lo hi;  left✝ : x ≤ s;  right✝ : s ≤ z  ⊢ 0 ≤ (f s - f z) / (s - z) -/ exact div_nonneg_of_nonpos (sub_nonpos.2 (k s m lin)) lin
variable [Ch] {Λ Λ' N K : T → ℝ} {F : Fam}
lemma ov_le (h : ∀ t, Λ t - Λ' t ≤ K t ∧ 0 ≤ K t) : ov Λ Λ' ≤ ms K := ms_mono fun t => max_le_iff.2 (h t)
lemma ov_tri (Λ N K : T → ℝ) : ov Λ K ≤ ov Λ N + ov N K := (ov_le (by grind)).trans ms_add.le
lemma ov_zero (h : Λ ≤ Λ') : ov Λ Λ' = 0 := by simp [ov, h _]
lemma ov_sub (Λ N : T → ℝ) : ov Λ N - ov N Λ = ms Λ - ms N ∧ ms (Λ ⊓ N) = ms N - ov N Λ := by simp only [ov, ← ms_sub]; /-> ⊢ ((ms fun t => max (Λ t - N t) 0 - max (N t - Λ t) 0) = ms fun t => Λ t - N t) ∧ ms (Λ ⊓ N) = ms fun t => N t - max (N t - Λ t) 0 -/ constructor <;> congr 1 <;> ext <;> (try dsimp) <;> grind
lemma ov_mono (h : Λ ≤ Λ') (k : N ≤ K) : ov Λ K ≤ ov Λ' N := by linarith [ov_tri Λ Λ' K, ov_tri Λ' N K, ov_zero h, ov_zero k]
lemma le_ms (h : 0 ≤ Λ) (t) : ε * Λ t ≤ ms Λ := by rw [ms_eq]; gcongr; /-> ⊢ Λ t ≤ ∑ t, Λ t -/ exact single_le_sum (fun t _ => h t) (mem_univ t)
namespace Pat
def Eta (P : Pat) (s : ℝ) := ∀ H ≥ 0, (-P.α 2 s - P.α 1 s) * (P.U 0 s 2 H + P.α 2 s * P.α 1 s) ≤ -P.α 2 s * P.α 1 s ^ 2
lemma Ok1.eta (O : P.Ok1) (A : P.Ad s Λ) (e : P.Eta s) (a0 : 0 < P.α 1 s) (c0 : 0 < c) (h : cut (P.TT s Λ) c = Λ) (k : ms Λ = P.α 1 s) : P.α 1 s - P.α 2 s * c ≤ P.X s Λ := by
  have o := O.o A.1; have R := O.rg A; have j := o.j; have γ0 := o.γ; have m := O.msT A; rw [k, sub_self, zero_mul, sub_zero] at m
  --> o : (P.v s).Ok;  R : (P.pa s Λ).Rg;  j : Jt (P.v s).U;  γ0 : 0 ≤ (P.v s).γ
  --> m : ms (P.TT s Λ) = P.X s Λ
  have x : P.α 1 s ≤ P.X s Λ := k ▸ m ▸ ms_mono fun t => (congrFun h t).ge.trans (max_le lin (O.T0 A t).1)
  have a := o.stein R.lp (fun H _ => R.dm H) R.m0; have b := o.stein R.lp (fun H _ => (j.d (d := 1)).fun_sub ((R.dm H).const_mul (P.v s).γ)) (by rw [o.z, R.m0]; /-> a : ((P.v s).E (P.pa s Λ).e fun H => (P.pa s Λ).m H * ((P.v s).U 1 H - (P.v s).γ * (P.pa s Λ).m H)) = (P.v s).E (P.pa s Λ).e (P.pa s Λ).χ  ⊢ 0 - (P.v s).γ * 0 = 0 -/ ring)
  --> a : ((P.v s).E (P.pa s Λ).e fun H => (P.pa s Λ).m H * ((P.v s).U 1 H - (P.v s).γ * (P.pa s Λ).m H)) = (P.v s).E (P.pa s Λ).e (P.pa s Λ).χ
  --> b : ((P.v s).E (P.pa s Λ).e fun H => ((P.v s).U 1 H - (P.v s).γ * (P.pa s Λ).m H) * ((P.v s).U 1 H - (P.v s).γ * (P.pa s Λ).m H)) = (P.v s).E (P.pa s Λ).e fun H => (P.v s).U (1 + 1) H - (P.v s).γ * (P.pa s Λ).χ H
  have := O.U.j A.1 0; have e := o.le R.lp e
  --> this : Jt (P.U 0 s)
  --> e : ((P.v s).E (P.pa s Λ).e fun H => (-P.α 2 s - P.α 1 s) * (P.U 0 s 2 H + P.α 2 s * P.α 1 s)) ≤ -P.α 2 s * P.α 1 s ^ 2
  have q := o.ge R.lp fun H _ => sq_nonneg ((P.v s).γ * P.α 1 s * (P.pa s Λ).m H - ((P.v s).γ - P.α 1 s) * (P.v s).D (P.pa s Λ) H)
  --> q : 0 ≤ (P.v s).E (P.pa s Λ).e fun H => ((P.v s).γ * P.α 1 s * (P.pa s Λ).m H - ((P.v s).γ - P.α 1 s) * (P.v s).D (P.pa s Λ) H) ^ 2
  have n := o.ge R.lp fun H _ => sq_nonneg ((P.pa s Λ).m H); have T0 := O.T0 A
  --> n : 0 ≤ (P.v s).E (P.pa s Λ).e fun H => (P.pa s Λ).m H ^ 2
  --> T0 : ∀ (t : T), 0 ≤ P.TT s Λ t ∧ P.TT s Λ t ≤ 1 - (P.v s).E (P.pa s Λ).e fun x => (P.pa s Λ).m x ^ 2
  simp only [show ∀ a b x y : ℝ, (a * x - b * y) ^ 2 = a ^ 2 * x ^ 2 - 2 * a * b * (x * y) + b ^ 2 * (y * y) by intros; ring, Env.add, Env.sub, Env.cmul, Env.const, a, b, ← X.eq_1, v_γ, v_U, Nat.reduceAdd] at q e γ0 a b
  --> γ0 : 0 ≤ -P.α 2 s
  --> q : 0 ≤ ((-P.α 2 s * P.α 1 s) ^ 2 * (P.v s).E (P.pa s Λ).e fun x => (P.pa s Λ).m x ^ 2) - 2 * (-P.α 2 s * P.α 1 s) * (-P.α 2 s - P.α 1 s) * P.X s Λ + (-P.α 2 s - P.α 1 s) ^ 2 * ((P.v s).E (P.pa s Λ).e (P.U 0 s 2) - -P.α 2 s * P.X s Λ)
  --> e : (-P.α 2 s - P.α 1 s) * ((P.v s).E (P.pa s Λ).e (P.U 0 s 2) + P.α 2 s * P.α 1 s) ≤ -P.α 2 s * P.α 1 s ^ 2
  --> a : ((P.v s).E (P.pa s Λ).e fun H => (P.pa s Λ).m H * (P.U 0 s 1 H - -P.α 2 s * (P.pa s Λ).m H)) = P.X s Λ
  --> b : ((P.v s).E (P.pa s Λ).e fun H => (P.U 0 s 1 H - -P.α 2 s * (P.pa s Λ).m H) * (P.U 0 s 1 H - -P.α 2 s * (P.pa s Λ).m H)) = (P.v s).E (P.pa s Λ).e (P.U 0 s 2) - -P.α 2 s * P.X s Λ
  clear a b R j o A
  generalize Env.E _ _ ((P.pa s Λ).m · ^ 2) = μ, P.TT s Λ = T, P.X s Λ = X, P.α 1 s = a, P.α 2 s = γ at *; obtain ⟨γ, rfl⟩ := neg_surjective γ; simp only [neg_neg] at *; subst h
  --> μ : ℝ;  T : Q.T → ℝ;  X a : ℝ;  a0 : 0 < a;  m : ms T = X;  x : a ≤ X;  n : 0 ≤ μ
  --> T0 : ∀ (t : Q.T), 0 ≤ T t ∧ T t ≤ 1 - μ;  γ : ℝ;  γ0 : 0 ≤ γ;  k : ms (cut T c) = a
  --> q : 0 ≤ (γ * a) ^ 2 * μ - 2 * (γ * a) * (γ - a) * X + (γ - a) ^ 2 * ((P.v s).E (P.pa s (cut T c)).e (P.U 0 s 2) - γ * X)
  --> e : (γ - a) * ((P.v s).E (P.pa s (cut T c)).e (P.U 0 s 2) + -γ * a) ≤ γ * a ^ 2  ⊢ a - -γ * c ≤ X
  have b : γ * (1 - μ) ≤ a := le_of_not_gt fun h => by
    --> h : a < γ * (1 - μ)  ⊢ False
    have : 0 < γ - a := by lc h + γ * n
    have : 0 < γ := lin
    exact h.not_ge (by lc (q + (γ - a) * (e + (2 * γ * a + (γ - a) * γ) * x)) / (γ * a ^ 2))
  have b t : γ * T t ≤ a := by grw [(T0 t).2, b]
  obtain ⟨t, l⟩ : ∃ t, c < T t := by by_contra! h; simp [cut, ms_eq, h] at k; /-> h : ∀ (t : Q.T), T t ≤ c;  k : 0 = a  ⊢ False -/ linarith
  have l : γ * c ≤ a := by grw [l, b]
  have := ms_mono fun t => show a * cut T c t ≤ (a - γ * c) * T t by rw [cut, mul_max_of_nonneg _ _ a0.le, mul_zero]; /-> ⊢ max (a * (T t - c)) 0 ≤ (a - γ * c) * T t -/ exact max_le (by lc c * b t) (mul_nonneg (sub_nonneg.2 l) (T0 t).1)
  --> this : (ms fun t => a * cut T c t) ≤ ms fun t => (a - γ * c) * T t
  simp only [ms_cmul, k, m] at this; /-> this : a * a ≤ (a - γ * c) * X -/ lc (this + γ * c * x) / a
end Pat
namespace Fam
lemma ok1 (h : F.S P) : P.Ok1 := ⟨F.ok h, fun m => have k := (F.res h _ m).γ; ⟨k.2.2.2.2, k.2.1⟩⟩
lemma ad (h : F.S P) (m : s ∈ P.I) (a : F.Adm s Λ) : P.Ad s Λ := ⟨m, by simpa [F.ev h m] using a.2⟩
lemma exmax (m : x ∈ F.I) : ∃ z Λ, (x ≤ z ∧ F.Adm z Λ) ∧ ∀ s Λ', x ≤ s → F.Adm s Λ' → F.PP s Λ' ≤ F.PP z Λ := by
  have c : ContinuousOn (fun p : ℝ × (T → ℝ) => (F.v p.1).a) (F.I ×ˢ .Icc 0 fun _ => 1 / ε) := F.ca.comp continuousOn_fst fun _ h => h.1
  --> c : ContinuousOn (fun p => (F.v p.1).a) (F.I ×ˢ Set.Icc 0 fun x => 1 / ε)
  have k := (isCompact_Icc (a := F.a) (b := F.b)).prod (isCompact_Icc (a := 0) (b := fun _ : T => 1 / ε))
  --> k : IsCompact (Set.Icc F.a F.b ×ˢ Set.Icc 0 fun x => 1 / ε)
  have e s Λ : F.Adm s Λ ↔ (s, Λ) ∈ F.I ×ˢ .Icc 0 (fun _ => 1 / ε) ∧ ms Λ ≤ (F.v s).a :=
    ⟨fun h => ⟨⟨h.1, h.2.1, fun t => by dsimp; rw [le_div_iff₀ hε]; linarith [le_ms h.2.1 t, h.2.2, F.bd h.1]⟩, h.2.2⟩, fun h => ⟨h.1.1, h.1.2.1, h.2⟩⟩
  --> e : ∀ (s : ℝ) (Λ : T → ℝ), F.Adm s Λ ↔ ((s, Λ) ∈ F.I ×ˢ Set.Icc 0 fun x => 1 / ε) ∧ ms Λ ≤ (F.v s).a
  refine (((k.of_isClosed_subset (k.isClosed.isClosed_le (ms_cont continuous_snd).continuousOn c) fun _ h => h.1).inter_left (isClosed_le (continuous_const (y := x)) continuous_fst)).exists_isMaxOn (f := fun p => F.PP p.1 p.2)
    ⟨(x, 0), le_refl x, (e ..).1 ⟨m, le_rfl, by simp; linarith [F.bd m]⟩⟩ fun p m => ?_).elim fun p h => ⟨p.1, p.2, ⟨h.1.1, (e ..).2 h.1.2⟩, fun s Λ a b => @h.2 (s, Λ) ⟨a, (e ..).1 b⟩⟩
  --> p : ℝ × (T → ℝ)
  --> m : p ∈ {b | x ≤ b.1} ∩ {x | (x ∈ Set.Icc F.a F.b ×ˢ Set.Icc 0 fun x => 1 / ε) ∧ ms x.2 ≤ (F.v x.1).a}
  --> ⊢ ContinuousWithinAt (fun p => F.PP p.1 p.2) ({b | x ≤ b.1} ∩ {x | (x ∈ Set.Icc F.a F.b ×ˢ Set.Icc 0 fun x => 1 / ε) ∧ ms x.2 ≤ (F.v x.1).a}) p
  replace m := m.2.1; have R := F.rg m.1 m.2.1; refine ContinuousWithinAt.mono ?_ fun _ h => h.2.1
  --> m : p ∈ Set.Icc F.a F.b ×ˢ Set.Icc 0 fun x => 1 / ε;  R : (F.pa p.1 p.2).Rg
  --> ⊢ ContinuousWithinAt (fun p => F.PP p.1 p.2) (Set.Icc F.a F.b ×ˢ Set.Icc 0 fun x => 1 / ε) p
  have a : ContinuousWithinAt (fun s => (F.v s).Ψ (F.pa p.1 p.2).e + F.k s - (F.v s).α / 2) F.I p.1 := by
    have k {P} (h : F.S P) m := (F.dΨ (s := p.1) h m R.lp).choose_spec.1.continuousWithinAt.fun_sub ((((F.ok h).α (d := 0)).continuousAt.continuousWithinAt.congr_of_mem (g := (F.v · |>.α)) (fun _ m => congrArg _ (F.ev h m)) m).div_const 2)
    --> k : ∀ {P : Pat}, F.S P → p.1 ∈ P.I → ContinuousWithinAt (fun i => (F.v i).Ψ (F.pa p.1 p.2).e + F.k i - (F.v i).α / 2) P.I p.1
    refine (ContinuousWithinAt.union (s := .Ico F.a p.1) (t := .Ioc p.1 F.b) ?_ ?_).insert.mono (by clear * -; /-> ⊢ F.I ⊆ insert p.1 (Set.Ico F.a p.1 ∪ Set.Ioc p.1 F.b) -/ grind)
    --> ⊢ ContinuousWithinAt (fun s => (F.v s).Ψ (F.pa p.1 p.2).e + F.k s - (F.v s).α / 2) (Set.Ico F.a p.1) p.1
    · by_cases l : F.a < p.1; swap; /-> l : ¬F.a < p.1 -/ simp [l, ContinuousWithinAt]
      --> l : F.a < p.1
      obtain ⟨P, h, n⟩ := F.l _ ⟨l, m.1.2⟩; /-> P : Pat;  h : F.S P;  n : p.1 ∈ Set.Ioc P.s₀ P.s₁ -/ exact ((k h ⟨n.1.le, n.2⟩).mono_of_mem_nhdsWithin (Icc_mem_nhdsLT_of_mem n)).mono fun _ h => h.2
    --> ⊢ ContinuousWithinAt (fun s => (F.v s).Ψ (F.pa p.1 p.2).e + F.k s - (F.v s).α / 2) (Set.Ioc p.1 F.b) p.1
    by_cases l : p.1 < F.b; swap; /-> l : ¬p.1 < F.b -/ simp [l, ContinuousWithinAt]
    --> l : p.1 < F.b
    obtain ⟨P, h, n⟩ := F.r _ ⟨m.1.1, l⟩; /-> P : Pat;  h : F.S P;  n : p.1 ∈ Set.Ico P.s₀ P.s₁ -/ exact ((k h ⟨n.1, n.2.le⟩).mono_of_mem_nhdsWithin (Icc_mem_nhdsGT_of_mem n)).mono fun _ h => h.1
  have b : ContinuousWithinAt (fun q : ℝ × (T → ℝ) => |(F.v p.1).a - (F.v q.1).a| / 2 + ms fun t => |p.2 t - q.2 t|) _ p := (((c p m).const_sub _).abs.div_const 2).add (Continuous.continuousWithinAt (by fun_prop))
  --> b : ContinuousWithinAt (fun q => |(F.v p.1).a - (F.v q.1).a| / 2 + ms fun t => |p.2 t - q.2 t|) (F.I ×ˢ Set.Icc 0 fun x => 1 / ε) p
  have a := (a.comp (s := F.I ×ˢ .Icc 0 fun _ : T => 1 / ε) continuousWithinAt_fst fun _ h => h.1).fun_sub (g := fun p => ms (p.2 · ^ 2) / 4) (Continuous.continuousWithinAt (by fun_prop))
  --> a : ContinuousWithinAt (fun i => (… ∘ Prod.fst) i - (ms fun x => i.2 x ^ 2) / 4) (F.I ×ˢ Set.Icc 0 fun x => 1 / ε) p
  simp only [ContinuousWithinAt, sub_self, abs_zero, ms_const, mul_zero, add_zero, zero_div] at b; refine a.tendsto.congr_dist (squeeze_zero' (by simp) ?_ b)
  --> b : Tendsto … (𝓝[F.I ×ˢ Set.Icc 0 fun x => 1 / ε] p) (𝓝 0)
  --> ⊢ ∀ᶠ (t : ℝ × (T → ℝ)) in 𝓝[F.I ×ˢ Set.Icc 0 fun x => 1 / ε] p, dist (((fun s => (F.v s).Ψ (F.pa p.1 p.2).e + F.k s - (F.v s).α / 2) ∘ Prod.fst) t - (ms fun x => t.2 x ^ 2) / 4) (F.PP t.1 t.2) ≤ |(F.v p.1).a - (F.v t.1).a| / 2 + ms fun t_1 => |p.2 t_1 - t.2 t_1|
  filter_upwards [self_mem_nhdsWithin] with q n; have R' := F.rg n.1 n.2.1
  --> q : ℝ × (T → ℝ);  n : q ∈ F.I ×ˢ Set.Icc 0 fun x => 1 / ε;  R' : (F.pa q.1 q.2).Rg
  --> ⊢ dist (… q - (ms fun x => q.2 x ^ 2) / 4) (F.PP q.1 q.2) ≤ |(F.v p.1).a - (F.v q.1).a| / 2 + ms fun t => |p.2 t - q.2 t|
  have a := (F.o n.1).Ψ_le R.lp R'.lp fun H _ => R'.e_le _ H; have b := (F.o n.1).Ψ_le R'.lp R.lp fun H _ => R.e_le _ H
  --> a : (F.v q.1).Ψ (F.pa p.1 p.2).e ≤ (F.v q.1).Ψ (F.pa q.1 q.2).e + (|(F.pa q.1 q.2).a - (F.pa p.1 p.2).a| / 2 + ms fun t => |(F.pa q.1 q.2).Λ t - (F.pa p.1 p.2).Λ t|)
  --> b : (F.v q.1).Ψ (F.pa q.1 q.2).e ≤ (F.v q.1).Ψ (F.pa p.1 p.2).e + (|(F.pa p.1 p.2).a - (F.pa q.1 q.2).a| / 2 + ms fun t => |(F.pa p.1 p.2).Λ t - (F.pa q.1 q.2).Λ t|)
  simp only [abs_sub_comm (q.2 _), abs_sub_comm (F.v q.1).a, PP, Function.comp, dist_eq] at a b ⊢; nl
lemma tan (m : s ∈ F.I) {p : Pa} (R : p.Rg) (h : 0 ≤ Λ) : (F.v s).Ψ p.e + F.k s - (F.v s).α / 2 + ((F.v s).a - p.a) * (F.v s).E p.e (p.m · ^ 2) / 2 + ms (fun t => (Λ t - p.Λ t) * (F.v s).E p.e (p.C t) / 2 - Λ t ^ 2 / 4) ≤ F.PP s Λ := by
  have R' := F.rg m h; have := (F.o m).mono R.lp fun H _ => R'.e_tan p H H; simp at this ⊢; unfold PP; /-> R' : (F.pa s Λ).Rg;  this : (F.v s).E p.e p.e + (((F.v s).a - p.a) * (F.v s).E p.e fun x => p.m x ^ 2) / 2 + (ms fun t => (Λ t - p.Λ t) * (F.v s).E p.e (p.C t)) / 2 ≤ (F.v s).E p.e (F.pa s Λ).e  ⊢ … + ((ms fun x => (Λ x - p.Λ x) * (F.v s).E p.e (p.C x)) / 2 - (ms fun x => Λ x ^ 2) / 4) ≤ (F.v s).Ψ (F.pa s Λ).e + F.k s - (F.v s).α / 2 - (ms fun x => Λ x ^ 2) / 4 -/ linarith [(F.o m).tan R.lp R'.lp]
lemma quad (h : F.S P) (m : s ∈ P.I) (a : F.Adm s Λ) (p : 0 ≤ N) : F.PP s Λ + ms (fun t => (N t - Λ t) * (2 * P.TT s Λ t - Λ t - N t)) / 4 ≤ F.PP s N := by
  grw [← F.tan a.1 (F.rg a.1 a.2.1) p, PP]; simp only [sub_self, zero_mul, zero_div, add_zero]; rw [sub_add_eq_add_sub, add_sub_assoc, ← sub_div, ← ms_sub, ← ms_divc]
  --> ⊢ ((F.v s).Ψ (F.pa s Λ).e + F.k s - (F.v s).α / 2 + ms fun x => ((N x - Λ x) * (2 * P.TT s Λ x - Λ x - N x) - Λ x ^ 2) / 4) ≤ (F.v s).Ψ (F.pa s Λ).e + F.k s - (F.v s).α / 2 + ms fun t => (N t - Λ t) * (F.v s).E (F.pa s Λ).e ((F.pa s Λ).C t) / 2 - N t ^ 2 / 4
  gcongr; simp only [pa, F.ev h m, Pat.v_a, ← Pat.TT.eq_1]; /-> x✝ : T  ⊢ ((N x✝ - Λ x✝) * (2 * P.TT s Λ x✝ - Λ x✝ - N x✝) - Λ x✝ ^ 2) / 4 ≤ (N x✝ - Λ x✝) * P.TT s Λ x✝ / 2 - N x✝ ^ 2 / 4 -/ linarith
lemma dΨε {f'} (h : F.S P) (m : s ∈ P.I) (L : Lp f f') : ∃ d, HasDerivWithinAt (fun s => (F.v s).Ψ f + F.k s) ((F.v s).E f (fun H => (F.v s).U 1 H * f' H) / 2 + d) P.I s ∧
    P.ε ≤ d ∧ (P.α 3 s = 0 → d ≤ 3 * P.ε) := …  -- left out, as it's much like another proof
theorem kkt (l : x ≤ z) (a : F.Adm z Λ) (sub : ∀ P, F.S P → P.I ⊆ F.I) (mx : ∀ s Λ', x ≤ s → F.Adm s Λ' → F.PP s Λ' ≤ F.PP z Λ) (e : ∀ P, F.S P → z ∈ P.I → P.Eta z) (h : F.S P) (m : z ∈ P.I) :
    ov (P.TT z Λ) Λ ≤ max (P.X z Λ - P.α 1 z) 0 ∧ (z < F.b → P.TT z Λ = Λ) ∧ (z < P.s₁ → P.X z Λ ≤ P.α 1 z - 2 * P.ε) ∧ (P.s₀ < z → x < z → P.α 3 z = 0 → P.α 1 z - 6 * P.ε ≤ P.X z Λ) := by
  have A := ad h m a; have a0 : 0 < P.α 1 z := nl[(F.res h z m).γ]; have T0 := (ok1 h).T0 A
  --> A : P.Ad z Λ
  --> T0 : ∀ (t : T), 0 ≤ P.TT z Λ t ∧ P.TT z Λ t ≤ 1 - (P.v z).E (P.pa z Λ).e fun x => (P.pa z Λ).m x ^ 2
  obtain ⟨c, c0, c1, c2⟩ : ∃ c ≥ 0, ms (cut (P.TT z Λ) c) ≤ P.α 1 z ∧ c * (ms (cut (P.TT z Λ) c) - P.α 1 z) = 0 := by
    rcases le_total (ms (cut (P.TT z Λ) 0)) (P.α 1 z) with k | k; /-> k : ms (cut (P.TT z Λ) 0) ≤ P.α 1 z -/ exact ⟨0, le_rfl, k, by simp⟩
    --> k : P.α 1 z ≤ ms (cut (P.TT z Λ) 0)
    obtain ⟨c, m, e⟩ := intermediate_value_Icc' (f := fun c => ms (cut (P.TT z Λ) c)) ((T0 0).1.trans (T0 0).2) (by unfold cut; fun_prop) ⟨by simp [ms_eq, cut, T0, a0.le], k⟩
    --> c : ℝ;  m : c ∈ Set.Icc 0 (1 - (P.v z).E (P.pa z Λ).e fun x => (P.pa z Λ).m x ^ 2)
    --> e : (fun c => ms (cut (P.TT z Λ) c)) c = P.α 1 z
    exact ⟨c, m.1, e.le, by simp [← e]⟩
  have f : cut (P.TT z Λ) c = Λ := by
    have p : 0 ≤ cut (P.TT z Λ) c := fun _ => le_max_right ..
    have k := (quad h m a p).trans (mx z _ l ⟨a.1, p, F.ev h m ▸ c1⟩)
    --> k : F.PP z Λ + (ms fun t => (cut (P.TT z Λ) c t - Λ t) * (2 * P.TT z Λ t - Λ t - cut (P.TT z Λ) c t)) / 4 ≤ F.PP z Λ
    grw [← ms_mono (f := fun t => (cut (P.TT z Λ) c t - Λ t) ^ 2 + 2 * c * (cut (P.TT z Λ) c t - Λ t)) fun t => by rw [cut, max_def]; have : 0 ≤ Λ t := a.2.1 t; clear * - this; split_ifs <;> nl, ms_add, ms_cmul, ms_sub] at k
    --> k : F.PP z Λ + ((ms fun t => (cut (P.TT z Λ) c t - Λ t) ^ 2) + 2 * c * (ms (cut (P.TT z Λ) c) - ms Λ)) / 4 ≤ F.PP z Λ
    ext t; grw [← le_ms (fun t => sq_nonneg (_ - Λ t)) t, A.2.2] at k; /-> t : T;  k : F.PP z Λ + (ε * (cut (P.TT z Λ) c t - Λ t) ^ 2 + 2 * c * (ms (cut (P.TT z Λ) c) - P.α 1 z)) / 4 ≤ F.PP z Λ  ⊢ cut (P.TT z Λ) c t = Λ t -/ exact sub_eq_zero.1 (sq_nonpos_iff _ |>.1 (by lc (4 * k - 2 * c2) / ε))
  rw [f] at c2
  --> c2 : c * (ms Λ - P.α 1 z) = 0
  have ev {P'} (k : F.S P') (n : z ∈ P'.I) : P'.α 1 z = P.α 1 z ∧ P'.TT z Λ = P.TT z Λ ∧ P'.X z Λ = P.X z Λ := by unfold Pat.TT Pat.X Pat.pa; /-> ⊢ P'.α 1 z = P.α 1 z ∧ ((fun t => (P'.v z).E { Λ := Λ, a := P'.α 1 z }.e ({ Λ := Λ, a := P'.α 1 z }.C t)) = fun t => (P.v z).E { Λ := Λ, a := P.α 1 z }.e ({ Λ := Λ, a := P.α 1 z }.C t)) ∧ (P'.v z).E { Λ := Λ, a := P'.α 1 z }.e { Λ := Λ, a := P'.α 1 z }.χ = (P.v z).E { Λ := Λ, a := P.α 1 z }.e { Λ := Λ, a := P.α 1 z }.χ -/ simp only [← Pat.v_a, ← F.ev k n, F.ev h m, and_self]
  have D {P'} (k : F.S P') (n : z ∈ P'.I) : ∃ d ≥ P'.ε, (P'.α 3 z = 0 → d ≤ 3 * P'.ε) ∧ let d := (P'.X z Λ - P'.α 1 z + P'.α 2 z * c) / 2 + d; (z ∈ Set.Ico P'.s₀ P'.s₁ → x ≤ z → d ≤ 0) ∧ (z ∈ Set.Ioc P'.s₀ P'.s₁ → x < z → 0 ≤ d) := by
    rw [← (ev k n).1] at a0 c2; rw [← (ev k n).2.1] at f; have O := ok1 k; have A := ad k n a; have R := O.rg A; have o := O.o n; have j := o.j
    --> f : cut (P'.TT z Λ) c = Λ;  c2 : c * (ms Λ - P'.α 1 z) = 0;  a0 : 0 < P'.α 1 z;  O : P'.Ok1
    --> A : P'.Ad z Λ;  R : (P'.pa z Λ).Rg;  o : (P'.v z).Ok;  j : Jt (P'.v z).U
    obtain ⟨d, d0, d1, d2⟩ := F.dΨε k n R.lp; obtain ⟨W, g, -⟩ := O.gf (F.res k) n R.lp
    --> d : ℝ
    --> d0 : HW (fun s => (F.v s).Ψ (P'.pa z Λ).e + F.k s) (((F.v z).E (P'.pa z Λ).e fun H => (F.v z).U 1 H * (P'.pa z Λ).m H) / 2 + d) P'.I z
    --> d1 : P'.ε ≤ d;  d2 : P'.α 3 z = 0 → d ≤ 3 * P'.ε;  W : ℝ → ℝ → ℝ
    --> g : Gp P'.s₀ P'.s₁ P'.v (fun x => (P'.pa z Λ).e) W
    refine ⟨d, lin, d2, hw_max (f := fun s => (F.v s).Ψ (P'.pa z Λ).e + F.k s - P'.α 0 s / 2 + (P'.α 1 s - P'.α 1 z) * (P'.v s).E (P'.pa z Λ).e ((P'.pa z Λ).m · ^ 2) / 2 +
      ms fun t => (P'.α 1 s * (Λ t / P'.α 1 z) - Λ t) * (P'.v s).E (P'.pa z Λ).e ((P'.pa z Λ).C t) / 2 - (P'.α 1 s * (Λ t / P'.α 1 z)) ^ 2 / 4) ?_ fun s m l => ?_⟩
    --> ⊢ HW (fun s => (F.v s).Ψ (P'.pa z Λ).e + F.k s - P'.α 0 s / 2 + ((P'.α 1 s - P'.α 1 z) * (P'.v s).E (P'.pa z Λ).e fun x => (P'.pa z Λ).m x ^ 2) / 2 + ms fun t => (P'.α 1 s * (Λ t / P'.α 1 z) - Λ t) * (P'.v s).E (P'.pa z Λ).e ((P'.pa z Λ).C t) / 2 - (P'.α 1 s * (Λ t / P'.α 1 z)) ^ 2 / 4) (… + d) (Set.Icc P'.s₀ P'.s₁) z
    · have α {d} := (O.α (d := d) (s := z)).hasDerivWithinAt (s := P'.I); simp only [ms_eq]
      --> α : ∀ {d : ℕ}, HW (P'.α d) (P'.α (d + 1) z) P'.I z
      --> ⊢ HW (fun s => … + ε * ∑ t, (… - …)) … (Set.Icc P'.s₀ P'.s₁) z
      refine (((d0.sub (α.div_const _)).add (((α.sub_const _).mul (g.E' n tme)).div_const _)).add (.const_mul _ (.fun_sum fun t _ =>
        ((((α.mul_const _).sub_const _).mul (g.E' n tme)).div_const _).sub (((α.mul_const _).pow _).div_const _)))).congr_deriv ?_
      rw [← ms_eq, congrArg ms (a₂ := (P'.α 2 z * c / P'.α 1 z / 2 * Λ ·)) (funext fun t => by have := congrFun f t; rw [← Pat.TT]; clear * - this a0; grind [cut]), ms_cmul, Pat.X, ← o.stein R.lp (fun H _ => R.dm H) R.m0]
      simp [F.ev k n, mul_add, mul_left_comm _ (P'.α 2 z), mul_comm (P'.U ..), sq]; /-> ⊢ ((P'.v z).E (P'.pa z Λ).e fun H => (P'.pa z Λ).m H * P'.U 0 z 1 H) / 2 + d - P'.α 1 z / 2 + (P'.α 2 z * (P'.v z).E (P'.pa z Λ).e fun x => (P'.pa z Λ).m x * (P'.pa z Λ).m x) / 2 + P'.α 2 z * c / P'.α 1 z / 2 * ms Λ = ((((P'.v z).E (P'.pa z Λ).e fun H => (P'.pa z Λ).m H * P'.U 0 z 1 H) + P'.α 2 z * (P'.v z).E (P'.pa z Λ).e fun x => (P'.pa z Λ).m x * (P'.pa z Λ).m x) - P'.α 1 z + P'.α 2 z * c) / 2 + d -/ lc P'.α 2 z / P'.α 1 z / 2 * c2
    --> s : ℝ;  m : s ∈ Set.Icc P'.s₀ P'.s₁;  l : x ≤ s  ⊢ (long)
    have b0 : 0 < P'.α 1 s := nl[(F.res k s m).γ]; have p : 0 ≤ fun t => P'.α 1 s * (Λ t / P'.α 1 z) := fun t => have : 0 ≤ Λ t := a.2.1 t; show (0 : ℝ) ≤ _ from pos
    refine le_trans (by simp only [F.ev k m]; rfl) ((F.tan (sub _ k m) R p).trans ((mx _ _ l ⟨sub _ k m, p, ?_⟩).trans (by simp [PP, pa, F.ev k n, mul_div_cancel₀ _ a0.ne'])))
    --> ⊢ (ms fun t => P'.α 1 s * (Λ t / P'.α 1 z)) ≤ (F.v s).a
    grw [F.ev k m, ms_cmul, ms_divc, A.2.2]; /-> ⊢ P'.α 1 s * (P'.α 1 z / P'.α 1 z) ≤ (P'.v s).a -/ simp [a0.ne']
  have Z {P'} (k : F.S P') (o : z ∈ Set.Ico P'.s₀ P'.s₁) : 0 = c := c0.eq_of_not_lt fun p => by
    --> P' : Pat;  k : F.S P';  o : z ∈ Set.Ico P'.s₀ P'.s₁;  p : 0 < c  ⊢ False
    have n : z ∈ P'.I := ⟨o.1, o.2.le⟩; obtain ⟨d, d0, -, d1, -⟩ := D k n; obtain ⟨e1, e2, e3⟩ := ev k n; /-> d : ℝ;  d0 : d ≥ P'.ε;  d1 : z ∈ Set.Ico P'.s₀ P'.s₁ → x ≤ z → (P'.X z Λ - P'.α 1 z + P'.α 2 z * c) / 2 + d ≤ 0;  e1 : P'.α 1 z = P.α 1 z;  e2 : P'.TT z Λ = P.TT z Λ;  e3 : P'.X z Λ = P.X z Λ -/ linarith [d1 o l, (F.res k z n).γ, (ok1 k).eta (ad k n a) (e _ k n) lin p (e2 ▸ f) (by lc c2 / c - e1)]
  obtain ⟨d, d0, d2, d1, d3⟩ := D h m; have g (e : 0 = c) : P.TT z Λ = Λ := .trans (by ext; simp [cut, T0, ← e]) f
  --> d : ℝ;  d0 : d ≥ P.ε;  d2 : P.α 3 z = 0 → d ≤ 3 * P.ε
  --> d1 : z ∈ Set.Ico P.s₀ P.s₁ → x ≤ z → (P.X z Λ - P.α 1 z + P.α 2 z * c) / 2 + d ≤ 0
  --> d3 : z ∈ Set.Ioc P.s₀ P.s₁ → x < z → 0 ≤ (P.X z Λ - P.α 1 z + P.α 2 z * c) / 2 + d
  refine ⟨?_, fun b => let ⟨_, k, o⟩ := F.r z ⟨a.1.1, b⟩; g (Z k o), fun b => by lc 2 * (d0 + d1 ⟨m.1, b⟩ l) + P.α 2 z * Z h ⟨m.1, b⟩, fun a b e => by linarith [d2 e, d3 ⟨a, m.2⟩ b, show 0 ≤ -P.α 2 z * c from mul_nonneg ((ok1 h).o m).γ c0]⟩
  --> ⊢ ov (P.TT z Λ) Λ ≤ max (P.X z Λ - P.α 1 z) 0
  cases' c0.eq_or_lt with e e; /-> e : 0 = c -/ simp [g e, ov]
  --> e : 0 < c
  grw [← le_max_left, ov_le fun t => ⟨le_rfl, by simp [← congrFun f t, cut, T0, c0]⟩, ms_sub, (ok1 h).msT A]; /-> ⊢ P.X z Λ - (P.α 1 z - ms Λ) * P.S z Λ - ms Λ ≤ P.X z Λ - P.α 1 z -/ lc (P.S z Λ - 1) / c * c2
end Fam
end Q
end
end

section -- Q.Job
noncomputable section
open Finset Real Filter Topology
set_option autoImplicit false
set_option maxHeartbeats 400000
namespace Q open Pr
variable {g g' : ℝ → ℝ} {c s z A r u w W S lo hi al V e : ℝ} {P P' : Pat} [Ch] {Λ Λ' N K : T → ℝ}
lemma Pa.Rg.cmp' {p p' : Pa} (R : p.Rg) (R' : p'.Rg) (k : 0 ≤ s) (l : p'.a + ov p.Λ p'.Λ ≤ p.a) : p'.m s ≤ p.m s := by simpa using R.cmp R' k le_rfl lin
lemma transfer {v v' : Env} {p : Pa} (o : v.Ok) (o' : v'.Ok) (z : v'.γ = 0) (R : p.Rg) (u0 : 0 < u) (t : T1 g) (h : ∀ H ≥ 0, HD g (g' H) H ∧ u ≤ g H ∧ g H ≤ 1 ∧ g H * v'.U 1 H + g' H ≤ g H * v.D p H) (r) :
    u * v'.E p.e (p.C r) ≤ v.E p.e (p.C r) := by
  have j := o.j; have j' := o'.j; let w H := exp (v.γ * p.e H - v.U 0 H + v'.U 0 H) * g H
  --> j : Jt v.U;  j' : Jt v'.U
  have d H (k : H ≥ 0) : ∃ d, HD w d H ∧ d ≤ 0 := ⟨_, by unfold w; hd [j.d, j'.d, R.de H, (h H k).1], by lc exp (v.γ * p.e H - v.U 0 H + v'.U 0 H) * (h H k).2.2.2⟩
  have : T1 w := .of (w 0) 0 ⟨(Tm.me tme).exp.mul t.me, fun H k => by have := u0.trans_le (h H k).2.1; rw [abs_of_pos pos]; /-> H : ℝ;  k : H ≥ 0;  this : 0 < g H  ⊢ w H ≤ w 0 * (2 + H) ^ 0 -/ linarith [mvt_le k fun z a _ => d z a]⟩
  have e (F : ℝ → ℝ) : v'.E p.e (fun H => w H * F H) = v.Z p.e (fun _ => 1) / v'.Z p.e (fun _ => 1) * v.E p.e fun H => g H * F H := by
    rw [o.E_eq R.lp, o'.E_eq R.lp, div_mul_div_cancel₀' (o.Z0 R.lp).ne']; /-> ⊢ ((v'.Z p.e fun H => w H * F H) / v'.Z p.e fun x => 1) = (v.Z p.e fun H => g H * F H) / v'.Z p.e fun x => 1 -/ simp [Env.Z, z, w, ← mul_assoc, ← exp_add]
  --> e : ∀ (F : ℝ → ℝ), (v'.E p.e fun H => w H * F H) = ((v.Z p.e fun x => 1) / v'.Z p.e fun x => 1) * v.E p.e fun H => g H * F H
  have c := o'.cheb R.lp d fun H k => ⟨_, R.dC r H, R.K0 k r⟩; have e1 := e fun _ => 1; simp only [mul_one] at e1
  --> c : 0 ≤ v'.cov p.e w (p.C r)
  --> e1 : (v'.E p.e fun H => w H) = ((v.Z p.e fun x => 1) / v'.Z p.e fun x => 1) * v.E p.e fun H => g H
  rw [Env.cov, e, e1, mul_assoc, ← mul_sub, mul_nonneg_iff_of_pos_left (div_pos (o.Z0 R.lp) (o'.Z0 R.lp)), sub_nonneg] at c
  --> c : (v.E p.e fun H => g H) * v'.E p.e (p.C r) ≤ v.E p.e fun H => g H * p.C r H
  have := o'.ge R.lp fun H _ => R.C0 r H; grw [o.ge R.lp (h · · |>.2.1), c]; /-> this : 0 ≤ v'.E p.e (p.C r)  ⊢ (v.E p.e fun H => g H * p.C r H) ≤ v.E p.e (p.C r) -/ exact o.mono R.lp fun H k => mul_le_of_le_one_left (R.C0 ..) (h H k).2.2.1
namespace Pat
variable (P)
def Ge (lo hi K w e) := ∀ z ∈ Set.Icc lo hi, ∀ Λ, P.Ad z Λ → ov (P.TT z Λ) Λ ≤ e → ov K Λ ≤ w
structure Sl (s u N r S) : Prop where
  a : P.Ad s N
  u' : ov (u * P.TT s N ·) N ≤ r
  l : ov N (u * P.TT s N ·) ≤ r
  S : P.S s N ≤ S
def In (lo hi K W N al) (C : ℝ → (T → ℝ) → Prop) := ∀ s ∈ Set.Icc lo hi, ∀ Λ, P.Ad s Λ → ov K Λ ≤ W → al + ov Λ N ≤ P.α 1 s → C s Λ
def M0' (A s Λ) := (P.v s).MC (P.pa s Λ) A fun _ => 0
structure MJ (lo hi K W N al A) : Prop where
  O : P.Ok1
  R : ∀ s ∈ P.I, P.Res s
  g : P.Ge lo hi K W 1e-4
  m : P.In lo hi K W N al fun s Λ => P.α 3 s = 0 ∧ P.M4 A s Λ ∧ A * (P.α 1 s - ms Λ) ≤ 0.9
  A : 0 < A ∧ A ≤ 10
variable {P}
lemma Ok1.core (O : P.Ok1) (na : P.Ad s N) (nu : ov (u * P.TT s N ·) N ≤ r) (nS : P.S s N ≤ S) (p : 0 ≤ Λ) (u0 : 0 ≤ u) (h : ∀ L, P.Ad s L → Λ ⊓ N ≤ L → L ≤ N → P.M0' A s L) : let V := P.X s (Λ ⊓ N) - P.X s N
    0 ≤ V ∧ P.S s (Λ ⊓ N) ≤ S + A * V ∧ u * ms (P.TT s (Λ ⊓ N)) ≤ ms (Λ ⊓ N) + ov (u * P.TT s (Λ ⊓ N) ·) Λ + r ∧ ov N Λ * (1 - u * S) + u * V * (1 - A * (P.α 1 s - ms (Λ ⊓ N))) ≤ ov (u * P.TT s (Λ ⊓ N) ·) Λ + ov N (u * P.TT s N ·) := by
  have p := le_inf p na.2.1; have ⟨a, b⟩ := O.m1 na p inf_le_right; have ⟨c, d⟩ := O.m2 na p inf_le_right h; have b t := mul_le_mul_of_nonneg_left (b t) u0
  --> p : 0 ≤ Λ ⊓ N;  a : P.Ad s (Λ ⊓ N);  b✝ : P.TT s (Λ ⊓ N) ≤ P.TT s N;  c : P.X s N ≤ P.X s (Λ ⊓ N)
  --> d : P.S s (Λ ⊓ N) - P.S s N ≤ A * (P.X s (Λ ⊓ N) - P.X s N)
  --> b : ∀ (t : T), u * P.TT s (Λ ⊓ N) t ≤ u * P.TT s N t
  have e : u * ms (P.TT s (Λ ⊓ N)) + ms N ≤ ms (Λ ⊓ N) + u * ms (P.TT s N) + ov (u * P.TT s (Λ ⊓ N) ·) Λ + ov N (u * P.TT s N ·) := ?_
  refine ⟨lin, nl[nS], ?_, by have := ov.nl N Λ; /-> this : 0 ≤ ov N Λ  ⊢ ov N Λ * (1 - u * S) + u * (P.X s (Λ ⊓ N) - P.X s N) * (1 - A * (P.α 1 s - ms (Λ ⊓ N))) ≤ … -/ lc e - u * (O.msT a - O.msT na) + u * mul_le_mul_of_nonneg_left d (sub_nonneg.2 a.2.2) + (1 - u * P.S s N) * (ov_sub Λ N).2 + u * ov N Λ * nS⟩
  --> ⊢ u * ms (P.TT s (Λ ⊓ N)) ≤ ms (Λ ⊓ N) + ov (fun x => u * P.TT s (Λ ⊓ N) x) Λ + r
  grw [← nu]; /-> ⊢ u * ms (P.TT s (Λ ⊓ N)) ≤ ms (Λ ⊓ N) + ov (fun x => u * P.TT s (Λ ⊓ N) x) Λ + ov (fun x => u * P.TT s N x) N -/ all_goals simp only [ov, ← ms_cmul, ← ms_add]; refine ms_mono fun t => ?_; have := b t; dsimp; clear * - this; generalize u * P.TT s _ t = x, u * P.TT s N t = y at *; grind
theorem jobA (O : P.Ok1) (O' : P'.Ok1) (u0 : 0 < u) (γ : (P'.v s).γ = 0) (t : T1 g) (a : P.Ad z Λ) (a' : P'.Ad s Λ) (b : P.α 1 z ≤ P'.α 1 s)
    (h : ∀ H ≥ 0, HD g (g' H) H ∧ u ≤ g H ∧ g H ≤ 1 ∧ g H * P'.U 0 s 1 H + g' H ≤ g H * (P.v z).D (P.pa z Λ) H) : (u * P'.TT s Λ ·) ≤ P.TT z Λ := fun r => by
  --> ⊢ (fun x => u * P'.TT s Λ x) r ≤ P.TT z Λ r
  have o := O'.o a'.1; have R := O.rg a; have R' := O'.rg a'
  --> o : (P'.v s).Ok;  R : (P.pa z Λ).Rg;  R' : (P'.pa s Λ).Rg
  refine le_trans (mul_le_mul_of_nonneg_left ?_ u0.le) (transfer (O.o a.1) o γ R u0 t h r); rw [TT, Env.E0 γ _ (P.pa z Λ).e]
  --> ⊢ (P'.v s).E (P.pa z Λ).e ((P'.pa s Λ).C r) ≤ (P'.v s).E (P.pa z Λ).e ((P.pa z Λ).C r)
  exact o.mono R.lp fun H k => Cv_anti a.2.1 (R.h0 k) (by simp only [Pa.hs_eq, Pa.θ]; have := R.mnn k; have := sub_nonneg.2 a'.2.2; gcongr; exact R'.cmp' R k (by simpa [ov_zero])) r
theorem jobT (O' : P'.Ok1) (n : P'.Sl s u N r S) (u0 : 0 < u) (γ : (P'.v s).γ = 0) (y : χ₀ N 0 ≤ A) (l : ∀ H ≥ 0, 0 ≤ P'.U 0 s 1 H) (v : (P'.v s).E (P'.pa s N).e (P'.U 0 s 1) - P'.X s N ≤ V) (θ' : A * (P'.α 1 s - ms N + w) ≤ 1) (c0 : 0 ≤ c)
    (c1 : A * P'.α 1 s - 1 ≤ c * ms N) (w0 : 0 < w) (w1 : e + r < w * (1 - u * (S + V * c))) (W0 : 0 < W) (W1 : e + r < W * (1 - u * S)) (a : P'.Ad s Λ) (f : ov (u * P'.TT s Λ ·) Λ ≤ e) : ov N Λ ≤ W := by
  have o := O'.o a.1; have A0 := χ₀_pos.trans_le y; have ⟨d, e'⟩ := O'.m1 a (le_inf a.2.1 n.a.2.1) inf_le_left
  --> o : (P'.v s).Ok;  A0 : 0 < A;  d : P'.Ad s (Λ ⊓ N);  e' : P'.TT s (Λ ⊓ N) ≤ P'.TT s Λ
  have Z {w x} (w0 : 0 < w) (w1 : e + r < w * x) (h : ov N Λ * x ≤ e + r) : ov N Λ ≤ w := le_of_mul_le_mul_right (h.trans w1.le) (by lc (w1 + ov_nn.trans n.l + ov_nn.trans f) / w)
  obtain ⟨v0, -, -, k⟩ := O'.core n.a n.u' n.S a.2.1 u0.le fun L a _ b => ⟨A0, fun _ _ => 0, fun _ => ⟨.const, fun _ _ => hasDerivAt_const ..⟩, rfl, fun H k => by
    --> L : T → ℝ;  a : P'.Ad s L;  x✝ : Λ ⊓ N ≤ L;  b : L ≤ N;  H : ℝ;  k : H ≥ 0
    --> ⊢ 0 ≤ (P'.v s).D (P'.pa s L) H ∧ (P'.pa s L).y H * (P'.v s).D (P'.pa s L) H ≤ A * ((P'.v s).D (P'.pa s L) H - (P'.v s).γ * (P'.pa s L).m H - (fun x x_1 => 0) 0 H) ∧ 0 ≤ (fun x x_1 => 0) 1 H * (P'.v s).D (P'.pa s L) H + ((fun x x_1 => 0) 0 H + (P'.v s).γ * (P'.pa s L).m H) * (P'.v s).U 2 H - (fun x x_1 => 0) 2 H + 2 * (fun x => 0) H
    have := χ₀_bar a.2.1 n.a.2.1 y ((P'.pa s L).hs H); simp [ov_zero b] at this; simp only [Env.D, γ]; /-> this : χ₀ L ((P'.pa s L).hs H) ≤ A  ⊢ 0 ≤ (P'.v s).U 1 H - 0 * (P'.pa s L).m H ∧ (P'.pa s L).y H * ((P'.v s).U 1 H - 0 * (P'.pa s L).m H) ≤ A * ((P'.v s).U 1 H - 0 * (P'.pa s L).m H - 0 * (P'.pa s L).m H - 0) ∧ 0 ≤ 0 * ((P'.v s).U 1 H - 0 * (P'.pa s L).m H) + (0 + 0 * (P'.pa s L).m H) * (P'.v s).U 2 H - 0 + 2 * 0 -/ simpa [l H k] using! mul_le_mul_of_nonneg_right this (l H k)⟩
  --> v0 : 0 ≤ P'.X s (Λ ⊓ N) - P'.X s N
  --> k : ov N Λ * (1 - u * S) + u * (P'.X s (Λ ⊓ N) - P'.X s N) * (1 - A * (P'.α 1 s - ms (Λ ⊓ N))) ≤ ov (fun x => u * P'.TT s (Λ ⊓ N) x) Λ + ov N fun x => u * P'.TT s N x
  grw [n.l, ov_mono (Λ := (u * P'.TT s _ ·)) (Λ' := (u * P'.TT s Λ ·)) (fun r => mul_le_mul_of_nonneg_left (e' r) u0.le) le_rfl, f] at k
  --> k : ov N Λ * (1 - u * S) + u * (P'.X s (Λ ⊓ N) - P'.X s N) * (1 - A * (P'.α 1 s - ms (Λ ⊓ N))) ≤ e + r
  · have R := O'.rg d; have j := O'.U.j d.1 0
    --> R : (P'.pa s (Λ ⊓ N)).Rg;  j : Jt (P'.U 0 s)
    have x : P'.X s (Λ ⊓ N) - P'.X s N ≤ V := by grw [← v, X, ← o.stein R.lp (fun H _ => R.dm H) R.m0, o.mono R.lp (φ := P'.U 0 s 1) (fun H k => by rw [γ, v_U]; nl [l H k]) (by dsimp; tm []), Env.E0 γ]
    have := (ov_sub Λ N).2; have m := ms_nn d.2.1; have r0 := ov_nn.trans n.l; generalize P'.X s _ - _ = X at v0 k x; have w2 := ov.nl N Λ
    --> this : ms (Λ ⊓ N) = ms N - ov N Λ;  m : 0 ≤ ms (Λ ⊓ N);  r0 : 0 ≤ r;  X : ℝ;  v0 : 0 ≤ X
    --> k : ov N Λ * (1 - u * S) + u * X * (1 - A * (P'.α 1 s - ms (Λ ⊓ N))) ≤ e + r;  x : X ≤ V
    --> w2 : 0 ≤ ov N Λ
    have w := Z w0 w1 (by grw [show A * (P'.α 1 s - ms (Λ ⊓ N)) ≤ 1 + c * ov N Λ by grw [← w0] at θ'; clear * - this m θ' c1; cases le_total A c <;> nl] at k; /-> k : ov N Λ * (1 - u * S) + u * X * (1 - (1 + c * ov N Λ)) ≤ e + r  ⊢ ov N Λ * (1 - u * (S + V * c)) ≤ e + r -/ lc k + u * c * ov N Λ * x)
    --> θ' : A * (P'.α 1 s - ms N + w✝) ≤ 1;  w0 : 0 < w✝;  w1 : e + r < w✝ * (1 - u * (S + V * c))
    --> w : ov N Λ ≤ w✝
    exact Z W0 W1 (by lc k + u * X * (θ' + A * (w - this)))
lemma ov_inf (K Λ N : T → ℝ) : ov K (Λ ⊓ N) ≤ ov K Λ + ov K N := (ov_le (by dsimp; grind)).trans ms_add.le
namespace MJ
variable (J : P.MJ s hi K W N al A) (n : P.Sl s 1 N r S) (r1 : r + (hi - s) * P.ε ≤ 9e-5) (b : al ≤ ms K - W)
include J n r1 b
lemma lw (j : z ∈ Set.Icc s hi) (a : P.Ad z (Λ ⊓ N)) (k : ov K (Λ ⊓ N) ≤ W) (L) (d : P.Ad z L) (l : Λ ⊓ N ≤ L) : P.M0' A z L ∧ P.M4 A z L ∧ A * (P.α 1 z - ms L) ≤ 0.9 :=
  have h := J.m z j L d ((ov_mono le_rfl l).trans k) (by linarith [ov_mono (le_refl N) l, ov_sub L N, ov_sub (Λ ⊓ N) N, ov_zero (inf_le_right : Λ ⊓ N ≤ N), ov_sub K (Λ ⊓ N), ov.nl (Λ ⊓ N) K, d.2.2])
  ⟨by simpa [h.1] using! h.2.1.1, h.2⟩
theorem left (l : s ≤ hi) (S1 : S < 1) (p : 0 ≤ Λ) (m : ov (P.TT s (Λ ⊓ N)) Λ ≤ c) (c1 : c ≤ 1e-5) : ov N Λ * (1 - S) ≤ c + r ∧ (P.Ad s Λ → P.TT s Λ = Λ → c = 0 → ov Λ N * (1 - S - 100 * r) ≤ r) := by
  have d := (J.O.m1 n.a (le_inf p n.a.2.1) inf_le_right); have u := n.u'; simp only [one_mul] at u; have e0 : 0 ≤ (hi - s) * P.ε := mul_nonneg (sub_nonneg.2 l) nl[(J.R s n.a.1).γ]
  --> d : P.Ad s (Λ ⊓ N) ∧ P.TT s (Λ ⊓ N) ≤ P.TT s N;  u : ov (fun x => P.TT s N x) N ≤ r
  have h := J.lw n r1 b ⟨le_rfl, l⟩ d.1 (J.g s ⟨le_rfl, l⟩ _ d.1 (by grw [ov_inf, m, ov_mono d.2 le_rfl]; /-> ⊢ c + ov (P.TT s N) N ≤ 1e-4 -/ linarith))
  --> h : ∀ (L : T → ℝ), P.Ad s L → Λ ⊓ N ≤ L → P.M0' A s L ∧ P.M4 A s L ∧ A * (P.α 1 s - ms L) ≤ 0.9
  have ⟨v0, k1, k2, k⟩ := J.O.core n.a n.u' n.S p pos fun L a b _ => (h L a b).1; have θ := (h _ d.1 le_rfl).2.2
  --> v0 : 0 ≤ P.X s (Λ ⊓ N) - P.X s N;  k1 : P.S s (Λ ⊓ N) ≤ S + A * (P.X s (Λ ⊓ N) - P.X s N)
  --> k2 : 1 * ms (P.TT s (Λ ⊓ N)) ≤ ms (Λ ⊓ N) + ov (fun x => 1 * P.TT s (Λ ⊓ N) x) Λ + r
  --> k : ov N Λ * (1 - 1 * S) + 1 * (P.X s (Λ ⊓ N) - P.X s N) * (1 - A * (P.α 1 s - ms (Λ ⊓ N))) ≤ ov (fun x => 1 * P.TT s (Λ ⊓ N) x) Λ + ov N fun x => 1 * P.TT s N x
  --> θ : A * (P.α 1 s - ms (Λ ⊓ N)) ≤ 0.9
  grw [n.l, θ] at k; simp only [one_mul] at k k2; grw [m] at k k2; have S1 := sub_pos.2 S1
  --> k : ov N Λ * (1 - S) + (P.X s (Λ ⊓ N) - P.X s N) * (1 - 0.9) ≤ c + r
  --> k2 : ms (P.TT s (Λ ⊓ N)) ≤ ms (Λ ⊓ N) + c + r;  S1 : 0 < 1 - S
  refine ⟨lin, fun a f e => ?_⟩; subst e
  --> a : P.Ad s Λ;  f : P.TT s Λ = Λ;  m : ov (P.TT s (Λ ⊓ N)) Λ ≤ 0;  c1 : 0 ≤ 1e-5
  --> k : ov N Λ * (1 - S) + (P.X s (Λ ⊓ N) - P.X s N) * (1 - 0.9) ≤ 0 + r
  --> k2 : ms (P.TT s (Λ ⊓ N)) ≤ ms (Λ ⊓ N) + 0 + r  ⊢ ov Λ N * (1 - S - 100 * r) ≤ r
  have ⟨x, y⟩ := J.O.m2 a d.1.2.1 inf_le_left fun L a b _ => (h L a b).1
  --> x : P.X s Λ ≤ P.X s (Λ ⊓ N);  y : P.S s (Λ ⊓ N) - P.S s Λ ≤ A * (P.X s (Λ ⊓ N) - P.X s Λ)
  have t := J.O.msT a; rw [f] at t; have ⟨A0, A1⟩ := J.A; have o := ov_sub Λ N; have := ov.nl Λ N; grw [A1] at k1
  --> k1 : P.S s (Λ ⊓ N) ≤ S + 10 * (P.X s (Λ ⊓ N) - P.X s N)
  --> t : ms Λ = P.X s Λ - (P.α 1 s - ms Λ) * P.S s Λ;  A0 : 0 < A;  A1 : A ≤ 10
  --> o : ov Λ N - ov N Λ = ms Λ - ms N ∧ ms (Λ ⊓ N) = ms N - ov N Λ;  this : 0 ≤ ov Λ N
  grw [show 1 - S - 100 * r ≤ 1 - P.S s (Λ ⊓ N) by lc k1 + 100 * (k + (1 - S) * ov.nl N Λ)]
  --> ⊢ ov Λ N * (1 - P.S s (Λ ⊓ N)) ≤ r
  lc k2 - J.O.msT d.1 + t + mul_le_mul_of_nonneg_left y (sub_nonneg.2 a.2.2) + mul_le_mul_of_nonneg_left (show A * (P.α 1 s - ms Λ) ≤ 1 by lc θ + A * (this + o.1 + o.2)) (sub_nonneg.2 x) + (1 - P.S s (Λ ⊓ N)) * (o.1 + o.2)
lemma uniq (l : s ≤ hi) (p : 0 ≤ Λ) (k : Λ ≤ Λ') (a : P.Ad s Λ') (f : P.TT s Λ = Λ) (g : P.TT s Λ' = Λ') (v : P.X s Λ' < P.α 1 s) : ms Λ' < P.α 1 s ∧ Λ = Λ' := by
  have d := (J.O.m1 n.a (le_inf p n.a.2.1) inf_le_right); have u := n.u'; simp only [one_mul] at u; have e0 : 0 ≤ (hi - s) * P.ε := mul_nonneg (sub_nonneg.2 l) nl[(J.R s n.a.1).γ]
  --> d : P.Ad s (Λ ⊓ N) ∧ P.TT s (Λ ⊓ N) ≤ P.TT s N;  u : ov (fun x => P.TT s N x) N ≤ r
  have c := (J.O.m1 a p k).1
  --> c : P.Ad s Λ
  have h := J.lw n r1 b ⟨le_rfl, l⟩ d.1 (J.g s ⟨le_rfl, l⟩ _ d.1 (by grw [ov_inf, ov_zero ((J.O.m1 c d.1.2.1 inf_le_left).2.trans f.le), ov_mono d.2 le_rfl]; /-> ⊢ 0 + ov (P.TT s N) N ≤ 1e-4 -/ linarith))
  --> h : ∀ (L : T → ℝ), P.Ad s L → Λ ⊓ N ≤ L → P.M0' A s L ∧ P.M4 A s L ∧ A * (P.α 1 s - ms L) ≤ 0.9
  have ⟨x, y⟩ := J.O.m2 a p k fun L a b _ => (h L a (inf_le_left.trans b)).1; have t := J.O.msT a; have u := J.O.msT c; rw [f] at u; rw [g] at t
  --> x : P.X s Λ' ≤ P.X s Λ;  y : P.S s Λ - P.S s Λ' ≤ A * (P.X s Λ - P.X s Λ')
  --> t : ms Λ' = P.X s Λ' - (P.α 1 s - ms Λ') * P.S s Λ';  u : ms Λ = P.X s Λ - (P.α 1 s - ms Λ) * P.S s Λ
  have ⟨θ, z⟩ : ms Λ' < P.α 1 s ∧ 0 < 1 - P.S s Λ' := by have := a.2.2; clear * - this t v; /-> this : ms Λ' ≤ P.α 1 s -/ nl
  refine ⟨θ, k.antisymm fun r => show (_ : ℝ) ≤ _ from ?_⟩; have := le_ms (fun t => sub_nonneg.2 (k t)) r; rw [ms_sub] at this
  --> n : P.Sl s 1 N r✝ S;  r1 : r✝ + (hi - s) * P.ε ≤ 9e-5;  u✝ : ov (fun x => P.TT s N x) N ≤ r✝;  r : T
  --> this : Q.ε * (Λ' r - Λ r) ≤ ms Λ' - ms Λ  ⊢ Λ' r ≤ Λ r
  refine le_of_mul_le_mul_left ?_ hε; /-> ⊢ Q.ε * Λ' r ≤ Q.ε * Λ r -/ lc this + (t - u + mul_le_mul_of_nonneg_left y (sub_nonneg.2 c.2.2) + mul_le_mul_of_nonneg_left (h _ c inf_le_left).2.2 (sub_nonneg.2 x) + x / 10) / (1 - P.S s Λ')
theorem right (j : z ∈ Set.Icc s hi) (a : P.Ad z Λ) (f : P.TT z Λ = Λ) (θ1 : P.α 1 s - ms N ≤ 0.284) (c0 : 0 < c) (c1 : c ≤ P.α 1 z - ms N) (v : P.Ad z N → ov K N ≤ W → V ≤ P.X z N - P.α 1 z)
    (w1 : r + (z - s + 6) * P.ε < c * (1 - S - (z - s) * P.ε + A * V)) : P.X z Λ < P.α 1 z - 6 * P.ε := by
  have ⟨d, e⟩ := J.O.m1 a (le_inf a.2.1 n.a.2.1) inf_le_left; have d' : P.Ad z N := ⟨a.1, n.a.2.1, lin⟩; have e := ov_zero (e.trans f.le)
  --> d : P.Ad z (Λ ⊓ N);  e✝ : P.TT z (Λ ⊓ N) ≤ P.TT z Λ;  e : ov (P.TT z (Λ ⊓ N)) Λ = 0
  have u := n.u'; simp only [one_mul] at u; have e0 : 0 < P.ε := nl[(J.R z a.1).γ]; have r0 := ov_nn.trans u; have l : (z - s) * P.ε ∈ Set.Icc 0 ((hi - s) * P.ε) := nlin
  --> u : ov (fun x => P.TT s N x) N ≤ r;  r0 : 0 ≤ r
  have g := J.g s nlin N n.a nlin; have v := v d' g
  --> g : ov K N ≤ W;  v : V ≤ P.X z N - P.α 1 z
  have ⟨m, m'⟩ := J.O.m4 J.R n.a d' j.1 fun c m d => (J.lw (Λ := N) n r1 b nlin (by simpa) (by simpa) _ d inf_le_right).2.1
  --> m : ov (P.TT z N) (P.TT s N) ≤ (z - s) * P.ε
  --> m' : P.α 1 s - ms N ≤ 0.284 → P.S z N - P.S s N ≤ (z - s) * P.ε
  have u := (ov_tri ..).trans (add_le_add m u)
  --> u : ov (P.TT z N) N ≤ (z - s) * P.ε + r
  have h := J.lw n r1 b j d (J.g z j _ d (by grw [ov_inf, e, ov_mono (J.O.m1 d' d.2.1 inf_le_right).2 le_rfl]; /-> ⊢ 0 + ov (P.TT z N) N ≤ 1e-4 -/ nl))
  --> h : ∀ (L : T → ℝ), P.Ad z L → Λ ⊓ N ≤ L → P.M0' A z L ∧ P.M4 A z L ∧ A * (P.α 1 z - ms L) ≤ 0.9
  obtain ⟨-, k1, k, -⟩ := J.O.core (u := 1) (r := (z - s) * P.ε + r) (S := S + (z - s) * P.ε) d' (by simpa) nl[m' θ1, n.S] a.2.1 pos fun L a b _ => (h L a b).1
  --> k1 : P.S z (Λ ⊓ N) ≤ S + (z - s) * P.ε + A * (P.X z (Λ ⊓ N) - P.X z N)
  --> k : 1 * ms (P.TT z (Λ ⊓ N)) ≤ ms (Λ ⊓ N) + ov (fun x => 1 * P.TT z (Λ ⊓ N) x) Λ + ((z - s) * P.ε + r)
  have θ := (h _ d le_rfl).2.2; simp only [one_mul, e, J.O.msT d] at k; have A0 := J.A.1
  --> θ : A * (P.α 1 z - ms (Λ ⊓ N)) ≤ 0.9
  --> k : P.X z (Λ ⊓ N) - (P.α 1 z - ms (Λ ⊓ N)) * P.S z (Λ ⊓ N) ≤ ms (Λ ⊓ N) + 0 + ((z - s) * P.ε + r)
  --> A0 : 0 < A
  grw [(J.O.m2 a d.2.1 inf_le_left fun L a b _ => (h L a b).1).1]
  --> ⊢ P.X z (Λ ⊓ N) < P.α 1 z - 6 * P.ε
  grw [← ms_mono (inf_le_right : Λ ⊓ N ≤ N)] at c1; generalize e : P.α 1 z - ms (Λ ⊓ N) = t at *; have t0 := c0.trans_le c1
  --> t : ℝ;  e : P.α 1 z - ms (Λ ⊓ N) = t;  c1 : c ≤ t;  θ : A * t ≤ 0.9
  --> k : P.X z (Λ ⊓ N) - t * P.S z (Λ ⊓ N) ≤ ms (Λ ⊓ N) + 0 + ((z - s) * P.ε + r);  t0 : 0 < t
  have p : 0 < 1 - S - (z - s) * P.ε + A * V := pos_of_mul_pos_right nl[l.1] c0.le; grw [c1] at w1
  --> w1 : r + (z - s + 6) * P.ε < t * (1 - S - (z - s) * P.ε + A * V)
  exact lt_of_mul_lt_mul_left (a := 1 - A * t) (by lc k + w1 + t * (k1 + A * v) - e) lin
end MJ
end Pat
end Q
end
end

section -- Q.Sol
noncomputable section
open Finset Real Filter Topology
set_option autoImplicit false
set_option maxHeartbeats 400000
namespace Q open Pr
variable {c s z A r w W S hi al γ : ℝ} {P : Pat} [Ch] {Λ Λ' N K : T → ℝ} {v : Env} {p : Pa}
lemma Pa.Rg.yχ (R : p.Rg) (H) : p.y H + p.θ * (p.χ H * p.y H) = p.χ H := by rw [Pa.χ]; /-> ⊢ p.y H + p.θ * (p.y H * p.i H * p.y H) = p.y H * p.i H -/ lc -p.y H * R.i1 H
lemma Pa.Rg.big (R : p.Rg) (θ : 0 ≤ p.θ) (H) : p.y H ≤ p.χ H ∧ p.χ H ≤ 1e9 := by
  have := R.χ0 H; have e := R.yχ H; have y := p.y0 H; refine ⟨nlin, ?_⟩; unfold Pa.θ at e; have a : _ * p.y H ≤ 1 := χ₀_ap R.1 _; /-> this : 0 < p.χ H;  e : p.y H + (p.a - ms p.Λ) * (p.χ H * p.y H) = p.χ H;  y : 0 < p.y H;  a : (1 - ms p.Λ) * p.y H ≤ 1  ⊢ p.χ H ≤ 1e9 -/ lc 1e9 * ((p.χ H * a - e) / p.y H + p.χ H * R.2)
lemma Pa.Rg.low {q : Pa} (R : p.Rg) (R' : q.Rg) (k : 0 ≤ s) (l : al + ov q.Λ p.Λ ≤ q.a) (x : al ≤ p.a) (h : p.χ 0 ≤ A) : p.m s ≤ (1 + (p.a - al) * A) * q.m s := by
  have K : Pa.Rg ⟨p.Λ, al⟩ := ⟨R.1, x.trans R.2⟩; have x := sub_nonneg.2 x; have := (R.χ0 0).trans_le h; have m := K.mnn k; grw [← R'.cmp' K k l]
  --> x : 0 ≤ p.a - al;  this : 0 < A;  m : 0 ≤ { Λ := p.Λ, a := al }.m s
  --> ⊢ p.m s ≤ (1 + (p.a - al) * A) * { Λ := p.Λ, a := al }.m s
  have e := R.uniq (H := s - (p.a - al) * Pa.m ⟨p.Λ, al⟩ s) (x := Pa.m ⟨p.Λ, al⟩ s) (congrArg (mg _) (by simp only [Pa.hs_eq, Pa.θ]; /-> ⊢ s + (al - ms p.Λ) * { Λ := p.Λ, a := al }.m s = s - (p.a - al) * { Λ := p.Λ, a := al }.m s + (p.a - ms p.Λ) * { Λ := p.Λ, a := al }.m s -/ ring))
  --> e : p.m (s - (p.a - al) * { Λ := p.Λ, a := al }.m s) = { Λ := p.Λ, a := al }.m s
  have k' := R.mm.le_iff_le.1 (R.m0.trans_le (e ▸ m)); grw [R.m_tan k' k, e, sub_sub_cancel, R.χa le_rfl k', h]; /-> k' : 0 ≤ s - (p.a - al) * { Λ := p.Λ, a := al }.m s  ⊢ { Λ := p.Λ, a := al }.m s + A * ((p.a - al) * { Λ := p.Λ, a := al }.m s) ≤ … -/ linarith
lemma Env.Ok'.x0 (o : v.Ok' 2e-4 1e-3) (l : ∀ H ≥ 0, 0 ≤ v.U 1 H) (R : p.Rg) (g : v.γ ≤ 0.01) (m : 0.27 ≤ p.m 0.25) : 1 ≤ v.E p.e p.χ := by
  have j := o.j; have g0 := o.γ; have a := o.mean R.lp (c := 0.015) pos lin; have b := o.mom R.lp 0
  --> j : Jt v.U;  g0 : 0 ≤ v.γ;  a : (v.E p.e fun x => x) ≤ 15e-3
  --> b : (v.E p.e fun x => x ^ (0 + 2)) ≤ (1e-3 * v.E p.e fun x => x ^ (0 + 1)) + 2e-4 * (↑0 + 1) * v.E p.e fun x => x ^ 0
  have c := o.ok.stein R.lp (g := fun H => p.m H - 1.08 * (H - H ^ 2)) (g' := fun H => p.χ H - 1.08 + 2.16 * H) (fun H _ => .cg (by hd [R.dm H]) (by simp; ring)) (by simp [R.m0])
  --> c : (v.E p.e fun H => (p.m H - 1.08 * (H - H ^ 2)) * (v.U 1 H - v.γ * p.m H)) = v.E p.e fun H => p.χ H - 1.08 + 2.16 * H
  have := (o.ok.mono R.lp (g := fun H => -0.01 * (1 + 2 * H ^ 2)) fun H k => ?_).trans c.le; simp at this b; /-> this : -(1e-2 * (1 + 2 * v.E p.e fun x => x ^ 2)) ≤ v.E p.e p.χ - 1.08 + 2.16 * v.E p.e fun x => x;  b : (v.E p.e fun x => x ^ 2) ≤ (1e-3 * v.E p.e fun x => x) + 2e-4 -/ linarith
  --> H : ℝ;  k : H ≥ 0  ⊢ -1e-2 * (1 + 2 * H ^ 2) ≤ (p.m H - 1.08 * (H - H ^ 2)) * (v.U 1 H - v.γ * p.m H)
  have u := R.mnn k; have : 0 ≤ p.m H - 1.08 * (H - H ^ 2) := by
    --> u : 0 ≤ p.m H
    cases' le_total H 0.25 with l l; have a := R.m_tan k le_rfl; have b := R.m_tan k (k.trans l); rw [R.m0] at a; /-> l : H ≤ 0.25;  a : 0 ≤ p.m H + p.χ H * (0 - H);  b : p.m 0.25 ≤ p.m H + p.χ H * (0.25 - H) -/ lc 4 * (H * (m + b) + mul_le_mul_of_nonneg_left a (sub_nonneg.2 l))
    --> l : 0.25 ≤ H
    linarith [R.mm.monotone l, sq_nonneg (H - 0.5)]
  --> u : 0 ≤ p.m H
  grw [← show -0.01 ≤ v.U 1 H - v.γ * p.m H from nl[l H k]]; /-> ⊢ -1e-2 * (1 + 2 * H ^ 2) ≤ (p.m H - 1.08 * (H - H ^ 2)) * -1e-2 -/ nl
namespace Pat
lemma Ok1.lipT (O : P.Ok1) (b : P.Ad s Λ') (a : 0 ≤ Λ) (l : Λ ≤ Λ') (h : ∀ L, P.Ad s L → Λ ≤ L → L ≤ Λ' → 6 * P.X s L - P.α 2 s ≤ 2 * c) (t) : P.TT s Λ' t ≤ P.TT s Λ t + (ms Λ' - ms Λ) * c := by
  have g := O.seg (O.m1 b a l).1 b; simp only [sub_self, mul_zero, add_zero] at g; have o := O.o b.1; have d t := sub_nonneg.2 (l t)
  --> g : P.Seg (fun x => s) (fun x t => Λ t + x * (Λ' t - Λ t)) 0 (Λ' - Λ);  o : (P.v s).Ok
  --> d : ∀ (t : T), 0 ≤ Λ' t - Λ t
  have := mvw (c := Ch.ε * ms fun r => (Λ' r - Λ r) * c) fun x m => ⟨_, g.dT m (if · = t then 1 else 0), ?_⟩
  --> this : (P.v s).E (P.pa s fun t => Λ t + 1 * (Λ' t - Λ t)).e (ip (fun x => if x = t then 1 else 0) (P.pa s fun t => Λ t + 1 * (Λ' t - Λ t)).C) - (P.v s).E (P.pa s fun t => Λ t + 0 * (Λ' t - Λ t)).e (ip (fun x => if x = t then 1 else 0) (P.pa s fun t => Λ t + 0 * (Λ' t - Λ t)).C) ≤ Q.ε * ms fun r => (Λ' r - Λ r) * c
  · rw [ms_mulc, ms_sub] at this; generalize (ms Λ' - _) = y at *; simp [ms_eq] at this; /-> y : ℝ;  this : Q.ε * (P.v s).E (P.pa s fun t => Λ' t).e ((P.pa s fun t => Λ' t).C t) ≤ Q.ε * (y * c) + Q.ε * (P.v s).E (P.pa s fun t => Λ t).e ((P.pa s fun t => Λ t).C t)  ⊢ P.TT s Λ' t ≤ P.TT s Λ t + y * c -/ exact le_of_mul_le_mul_left (by unfold TT; linarith) hε
  --> x : ℝ;  m : x ∈ Set.Icc 0 1
  --> ⊢ (ms fun t_1 => (if t_1 = t then 1 else 0) * ms fun r => (Λ' - Λ) r * (P.v s).M (P.pa s fun t => Λ t + x * (Λ' t - Λ t)) t_1 r) + 0 * P.L4 s (P.pa s fun t => Λ t + x * (Λ' t - Λ t)) (ip (fun x => if x = t then 1 else 0) (P.pa s fun t => Λ t + x * (Λ' t - Λ t)).C) (ip (fun x => if x = t then 1 else 0) (P.pa s fun t => Λ t + x * (Λ' t - Λ t)).K) ≤ Q.ε * ms fun r => (Λ' r - Λ r) * c
  rw [ms_eq]; simp only [ite_mul, zero_mul, one_mul, add_zero, Fintype.sum_ite_eq', Pi.sub_apply]; gcongr with r; /-> r : T  ⊢ 0 ≤ Λ' r - Λ r -/ exact d r
  --> r : T  ⊢ (P.v s).M (P.pa s fun t => Λ t + x * (Λ' t - Λ t)) t r ≤ c
  have A := g.a x m; have k := h _ A (fun t => show (_ : ℝ) ≤ _ from nl[d t]) fun t => show (_ : ℝ) ≤ _ from nl[d t]; have R := O.rg A; have θ : 0 ≤ (P.pa s _).θ := sub_nonneg.2 A.2.2
  --> A : P.Ad s fun t => Λ t + x * (Λ' t - Λ t)
  --> k : (6 * P.X s fun t => Λ t + x * (Λ' t - Λ t)) - P.α 2 s ≤ 2 * c
  --> R : (P.pa s fun t => Λ t + x * (Λ' t - Λ t)).Rg;  θ : 0 ≤ (P.pa s fun t => Λ t + x * (Λ' t - Λ t)).θ
  rw [X, sub_eq_add_neg, ← v_γ] at k; generalize P.pa s _ = p at k R θ ⊢; have g := o.γ; have C t H : p.C t H ≤ 1 := (sub_le_self _ (sq_nonneg _)).trans (Pr.le _ nlin)
  --> p : Pa;  k : 6 * (P.v s).E p.e p.χ + (P.v s).γ ≤ 2 * c;  R : p.Rg;  θ : 0 ≤ p.θ;  g : 0 ≤ (P.v s).γ
  --> ⊢ (P.v s).M p t r ≤ c
  grw [Env.M, Env.cov, o.mono R.lp (g := p.N t r) (φ := (6 * p.χ ·)) fun H k => ?_, o.le R.lp fun H _ => mul_le_one₀ (C r H) (R.C0 t H) (C t H), ← mul_nonneg (o.ge R.lp fun H _ => R.C0 r H) (o.ge R.lp fun H _ => R.C0 t H), Env.cmul]; /-> ⊢ (6 * (P.v s).E p.e p.χ + (P.v s).γ * (1 - 0)) / 2 ≤ c -/ linarith
  --> H : ℝ;  k : H ≥ 0  ⊢ p.N t r H ≤ 6 * p.χ H
  have ⟨a, b⟩ := K_bd R.1 (R.h0 k) r t; rw [K2_symm, ← Pa.y] at b; rw [← Pa.m, ← Pa.y] at a; have χ := R.χ0 H; have y := p.y0 H
  --> a : K1 p.Λ (p.hs H) r ∈ Set.Icc (-2 * p.m H * p.y H) 0
  --> b : K2 p.Λ (p.hs H) t r ∈ Set.Icc 0 (6 * p.y H);  χ : 0 < p.χ H;  y : 0 < p.y H
  rw [Pa.N]; /-> ⊢ K2 p.Λ (p.hs H) t r + K1 p.Λ (p.hs H) r * (p.θ * p.K t H) ≤ 6 * p.χ H -/ lc b.2 + 6 * R.yχ H + p.θ * le_of_abs_le (amul (show |K1 p.Λ (p.hs H) r| ≤ 2 * p.y H by clear * - a; nl) (show |p.K t H| ≤ 3 * p.χ H by clear * - k R χ; nl [R.K0 k t, R.Klo k t]))
lemma Ok1.exrp (O : P.Ok1) (b : P.Ad s Λ) (f : P.TT s Λ = Λ) : ∃ L, 0 ≤ L ∧ L ≤ Λ ∧ P.TT s L = L ∧ RP L := by
  let L n := (P.TT s)^[n] 0; have e n : L (n + 1) = P.TT s (L n) := Function.iterate_succ_apply' ..; have m {L} a l := f ▸ O.m1 (Λ := L) b a l
  --> m : ∀ {L : T → ℝ}, 0 ≤ L → L ≤ Λ → P.Ad s L ∧ P.TT s L ≤ Λ
  have k n : 0 ≤ L n ∧ L n ≤ Λ ∧ L n ≤ L (n + 1) ∧ RP (L n) := by
    induction' n with n k; /-> ⊢ 0 ≤ L 0 ∧ L 0 ≤ Λ ∧ L 0 ≤ L (0 + 1) ∧ RP (L 0) -/ exact ⟨le_rfl, b.2.1, fun t => (O.T0 (m le_rfl b.2.1).1 t).1, fun _ => rfl, .const le_rfl⟩
    --> k : 0 ≤ L n ∧ L n ≤ Λ ∧ L n ≤ L (n + 1) ∧ RP (L n)
    --> ⊢ 0 ≤ L (n + 1) ∧ L (n + 1) ≤ Λ ∧ L (n + 1) ≤ L (n + 1 + 1) ∧ RP (L (n + 1))
    have ⟨a, l⟩ := m k.1 k.2.1; have p t := (O.T0 a t).1; have R := O.rg a; simp only [e] at k ⊢
    --> a : P.Ad s (L n);  l : P.TT s (L n) ≤ Λ;  p : ∀ (t : T), 0 ≤ P.TT s (L n) t;  R : (P.pa s (L n)).Rg
    --> k : 0 ≤ L n ∧ L n ≤ Λ ∧ L n ≤ P.TT s (L n) ∧ RP (L n)
    --> ⊢ 0 ≤ P.TT s (L n) ∧ P.TT s (L n) ≤ Λ ∧ P.TT s (L n) ≤ P.TT s (P.TT s (L n)) ∧ RP (P.TT s (L n))
    refine ⟨p, l, (O.m1 (m p l).1 k.1 k.2.2.1).2, fun t => Env.cg fun _ => Cv_neg _, .of (by simp [add_comm]) fun u => ?_⟩
    --> u : Hf → ℝ  ⊢ 0 ≤ PSD.Q (fun a b => P.TT s (L n) (↑↑a + ↑↑b)) u u
    simp only [PSD.Q, TT, ← Env.cmul, ← Env.sum]; /-> ⊢ 0 ≤ (P.v s).E (P.pa s (L n)).e fun x => ∑ i, ∑ i_1, u i * u i_1 * (P.pa s (L n)).C (↑↑i + ↑↑i_1) x -/ exact (O.o b.1).ge R.lp fun H _ => (k.2.2.2.cv _).2.nn u
  have M t : Monotone (L · t) := monotone_nat_of_le_succ fun n => (k n).2.2.1 t
  obtain ⟨K, c⟩ : ∃ K : T → ℝ, ∀ t, Tendsto (L · t) atTop (𝓝 (K t)) := ⟨_, fun t => tendsto_atTop_ciSup (M t) ⟨_, Set.forall_mem_range.2 fun n => (k n).2.1 t⟩⟩
  have l n t := (M t).ge_of_tendsto (c t) n; have u t := le_of_tendsto' (c t) fun n => (k n).2.1 t; have a := (m (l 0) u).1
  --> l : ∀ (n : ℕ) (t : T), L n t ≤ K t;  u : ∀ (t : T), K t ≤ Λ t;  a : P.Ad s K
  refine ⟨K, l 0, u, funext fun t => le_antisymm ?_ (le_of_tendsto' (c t) fun n => ((k n).2.2.1.trans (e n ▸ (O.m1 a (k n).1 (l n)).2)) t), fun t => tendsto_nhds_unique ((c _).congr fun n => (k n).2.2.2.1 t) (c t),
    .of (by simp [add_comm]) fun u => ge_of_tendsto' (tendsto_finset_sum _ fun _ _ => tendsto_finset_sum _ fun _ _ => (c _).const_mul _) fun n => (k n).2.2.2.2.nn u⟩
  --> t : T  ⊢ P.TT s K t ≤ K t
  refine (ge_of_tendsto' (((((tendsto_finset_sum univ fun t _ => c t).const_mul Ch.ε).const_sub (ms K)).mul_const (3e9 - P.α 2 s / 2)).const_add (K t)) fun n => ?_).trans (by simp [ms_eq])
  --> n : ℕ  ⊢ P.TT s K t ≤ K t + (ms K - Q.ε * ∑ c, L n c) * (3e9 - P.α 2 s / 2)
  grw [← l (n + 1) t, e, ← ms_eq]; /-> ⊢ P.TT s K t ≤ P.TT s (L n) t + (ms K - ms (L n)) * (3e9 - P.α 2 s / 2) -/ exact O.lipT a (k n).1 (l n) (fun L a _ _ => by have R := O.rg a; grw [X, (O.o b.1).le R.lp fun H _ => (R.big (sub_nonneg.2 a.2.2) H).2]; linarith) t
theorem MJ.val (J : P.MJ s hi K W N al A) (n : P.Sl s 1 N r S) (r1 : r + (hi - s) * P.ε ≤ 9e-5) (b : al ≤ ms K - W) (l : s ≤ hi) (S1 : S + 100 * r < 1) (w1 : r ≤ w * (1 - S - 100 * r)) (N1 : N ≤ 1) (e : ms (fun t => |P.TT s N t - N t|) ≤ r)
    (a : P.Ad s Λ) (f : P.TT s Λ = Λ) : ov N Λ ≤ w ∧ ov Λ N ≤ w ∧ ms (fun t => (N t - Λ t) ^ 2) ≤ r + 7.2 * w ^ 2 := by
  have r0 := ov_nn.trans n.l; have O := J.O; have p := le_inf a.2.1 n.a.2.1; have ⟨d, m⟩ := O.m1 a p inf_le_left; have m' := (O.m1 n.a p inf_le_right).2; rw [f] at m
  --> r0 : 0 ≤ r;  O : P.Ok1;  p : 0 ≤ Λ ⊓ N;  d : P.Ad s (Λ ⊓ N);  m : P.TT s (Λ ⊓ N) ≤ Λ
  --> m' : P.TT s (Λ ⊓ N) ≤ P.TT s N
  have ⟨x, y⟩ := J.left n r1 b l lin a.2.1 (ov_zero m).le pos; have x : ov N Λ ≤ w := le_of_mul_le_mul_right (a := 1 - S - 100 * r) (by lc x + w1 + 100 * r * ov.nl N Λ) lin
  --> y : P.Ad s Λ → P.TT s Λ = Λ → 0 = 0 → ov Λ N * (1 - S - 100 * r) ≤ r
  have y := le_of_mul_le_mul_right ((y a f rfl).trans w1) lin; have u := n.u'; simp only [one_mul] at u; have g := (J.R s a.1).γ; have e0 : 0 ≤ (hi - s) * P.ε := mul_nonneg lin lin
  --> y : ov Λ N ≤ w;  u : ov (fun x => P.TT s N x) N ≤ r
  --> g : -P.α 2 s ≤ 1.1 ∧ P.α 3 s ≤ 0 ∧ 1e-50 ≤ P.ε ∧ 0.6 ≤ P.α 1 s ∧ P.α 1 s ≤ 1 - 1e-9
  have h := J.lw n r1 b ⟨le_rfl, l⟩ d (J.g s ⟨le_rfl, l⟩ _ d (by grw [ov_inf, ov_zero m, ov_mono m' le_rfl]; linarith))
  --> h : ∀ (L : T → ℝ), P.Ad s L → Λ ⊓ N ≤ L → P.M0' A s L ∧ P.M4 A s L ∧ A * (P.α 1 s - ms L) ≤ 0.9
  obtain ⟨v0, -, -, k⟩ := O.core n.a n.u' n.S a.2.1 pos fun L a b _ => (h L a b).1; grw [n.l, (h _ d le_rfl).2.2] at k; simp only [one_mul, ov_zero m] at k
  --> v0 : 0 ≤ P.X s (Λ ⊓ N) - P.X s N
  --> k : ov N Λ * (1 - S) + (P.X s (Λ ⊓ N) - P.X s N) * (1 - 0.9) ≤ 0 + r
  have X {L} (A : P.Ad s L) l := O.lipT (c := 3.6) A p l fun L A l _ => by
    --> J : P.MJ s hi K W N al A✝¹
    --> h : ∀ (L : T → ℝ), P.Ad s L → Λ ⊓ N ≤ L → P.M0' A✝¹ s L ∧ P.M4 A✝¹ s L ∧ A✝¹ * (P.α 1 s - ms L) ≤ 0.9
    --> A✝ : P.Ad s L✝;  l✝ : Λ ⊓ N ≤ L✝;  L : T → ℝ;  A : P.Ad s L;  l : Λ ⊓ N ≤ L;  x✝ : L ≤ L✝
    --> ⊢ 6 * P.X s L - P.α 2 s ≤ 2 * 3.6
    linarith [(O.m2 A p l fun L a b _ => (h L a b).1).1, O.msT n.a, ov_sub (P.TT s N) N, ov.nl N (P.TT s N), mul_nonneg (ov.nl N Λ) (show 0 ≤ 1 - S from lin), mul_le_of_le_one_right (sub_nonneg.2 n.a.2.2) (n.S.trans lin)]
  --> X : ∀ {L : T → ℝ}, P.Ad s L → Λ ⊓ N ≤ L → ∀ (t : T), P.TT s L t ≤ P.TT s (Λ ⊓ N) t + (ms L - ms (Λ ⊓ N)) * 3.6
  refine ⟨x, y, (ms_mono (g := fun t => |P.TT s N t - N t| + 3.6 * w * (max (N t - Λ t) 0 + max (Λ t - N t) 0)) fun t => ?_).trans ?_⟩
  --> t : T  ⊢ (N t - Λ t) ^ 2 ≤ |P.TT s N t - N t| + 3.6 * w * (max (N t - Λ t) 0 + max (Λ t - N t) 0)
  · have i := X a inf_le_left t; have j := X n.a inf_le_right t; have o := ov_sub Λ N; have q := (O.T0 a t).2.trans (sub_le_self _ (have R := O.rg a; (O.o a.1).ge R.lp fun _ _ => sq_nonneg _)); rw [f] at i q
    --> i : Λ t ≤ P.TT s (Λ ⊓ N) t + (ms Λ - ms (Λ ⊓ N)) * 3.6
    --> j : P.TT s N t ≤ P.TT s (Λ ⊓ N) t + (ms N - ms (Λ ⊓ N)) * 3.6
    --> o : ov Λ N - ov N Λ = ms Λ - ms N ∧ ms (Λ ⊓ N) = ms N - ov N Λ;  q : Λ t ≤ 1
    have c : |N t - Λ t| ≤ |P.TT s N t - N t| + 3.6 * w := by have := m t; have := m' t; /-> this✝ : P.TT s (Λ ⊓ N) t ≤ Λ t;  this : P.TT s (Λ ⊓ N) t ≤ P.TT s N t -/ nl
    have : |N t - Λ t| ≤ 1 := abs_sub_le_of_nonneg_of_le (n.a.2.1 t) (N1 t) (a.2.1 t) q
    rw [← neg_sub (N t) (Λ t), max_zero_add_max_neg_zero_eq_abs_self, ← sq_abs]; /-> ⊢ |N t - Λ t| ^ 2 ≤ |P.TT s N t - N t| + 3.6 * w * |N t - Λ t| -/ lc |N t - Λ t| * c + |P.TT s N t - N t| * this
  --> ⊢ (ms fun t => |P.TT s N t - N t| + 3.6 * w * (max (N t - Λ t) 0 + max (Λ t - N t) 0)) ≤ r + 7.2 * w ^ 2
  have := ov_nn.trans x; rw [ms_add, ms_cmul, ms_add, ← ov, ← ov]; /-> this : 0 ≤ w  ⊢ (ms fun t => |P.TT s N t - N t|) + 3.6 * w * (ov N Λ + ov Λ N) ≤ r + 7.2 * w ^ 2 -/ lc e + 3.6 * w * (x + y)
end Pat
lemma RP.lc (h : RP Λ) {n : ℕ} (l : n < Ch.L) : Λ ↑(n + 1) ^ 2 ≤ Λ n * Λ ↑(n + 2) := by
  have k a (l : a < Ch.L) : Λ (a + (a + 1)) ^ 2 ≤ Λ (a + a) * Λ (a + 1 + (a + 1)) := by
    obtain ⟨_, _, f, e⟩ := h.2; have := sum_mul_sq_le_sq_mul_sq univ (f · ⟨a, by omega⟩) (f · ⟨a + 1, by omega⟩); simp only [sq] at this; rw [← e, ← e, ← e] at this; /-> w✝¹ : Type;  w✝ : Fintype w✝¹;  f : w✝¹ → Hf → ℝ;  e : ∀ (x y : Hf), (fun a b => Λ (↑↑a + ↑↑b)) x y = ∑ i, f i x * f i y;  this : (fun a b => Λ (↑↑a + ↑↑b)) ⟨a, ⋯⟩ ⟨a + 1, ⋯⟩ * (fun a b => Λ (↑↑a + ↑↑b)) ⟨a, ⋯⟩ ⟨a + 1, ⋯⟩ ≤ (fun a b => Λ (↑↑a + ↑↑b)) ⟨a, ⋯⟩ ⟨a, ⋯⟩ * (fun a b => Λ (↑↑a + ↑↑b)) ⟨a + 1, ⋯⟩ ⟨a + 1, ⋯⟩ -/ simpa [sq] using this
  obtain ⟨a, rfl | rfl⟩ := n.even_or_odd'; /-> a : ℕ;  l : 2 * a < Ch.L  ⊢ Λ ↑(2 * a + 1) ^ 2 ≤ Λ ↑(2 * a) * Λ ↑(2 * a + 2) -/ convert k a (by omega) using 3 <;> push_cast <;> ring
  --> a : ℕ;  l : 2 * a + 1 < Ch.L  ⊢ Λ ↑(2 * a + 1 + 1) ^ 2 ≤ Λ ↑(2 * a + 1) * Λ ↑(2 * a + 1 + 2)
  have ⟨b, e⟩ := Nat.exists_eq_add_of_lt (show a < Ch.L by omega); have z := T_zero; rw [congrArg Nat.cast e] at z
  --> b : ℕ;  e : Ch.L = a + b + 1;  z : 2 * ↑(a + b + 1) + 1 = 0
  rw [mul_comm (Λ _)]; /-> ⊢ Λ ↑(2 * a + 1 + 1) ^ 2 ≤ Λ ↑(2 * a + 1 + 2) * Λ ↑(2 * a + 1) -/ convert k b (by omega) using 2 <;> rw [← h.1] <;> congr 1 <;> push_cast at z ⊢ <;> linear_combination -z
lemma RP.rate (h : RP Λ) (p : ∀ t, 0 ≤ Λ t) (a : 0 < Λ 0) (b : 0 < Λ 1) : ∃ r : ℕ → ℝ, ∀ n ≤ Ch.L, 0 < Λ n ∧ Λ ↑(n + 1) = r n * Λ n ∧ r n ≤ 1 ∧ ∀ m ≤ n, r m ≤ r n := by
  let r (n : ℕ) := Λ ↑(n + 1) / Λ n
  have k n (l : n ≤ Ch.L) : 0 < Λ n ∧ 0 < Λ ↑(n + 1) ∧ ∀ m ≤ n, r m ≤ r n := by
    induction' n with n k; simp [a, b]; have ⟨a, b, c⟩ := k (by omega); have := h.lc l
    --> k : n ≤ Ch.L → 0 < Λ ↑n ∧ 0 < Λ ↑(n + 1) ∧ ∀ m ≤ n, r m ≤ r n;  l : n + 1 ≤ Ch.L;  a : 0 < Λ ↑n
    --> b : 0 < Λ ↑(n + 1);  c : ∀ m ≤ n, r m ≤ r n;  this : Λ ↑(n + 1) ^ 2 ≤ Λ ↑n * Λ ↑(n + 2)
    --> ⊢ 0 < Λ ↑(n + 1) ∧ 0 < Λ ↑(n + 1 + 1) ∧ ∀ m ≤ n + 1, r m ≤ r (n + 1)
    exact ⟨b, pos_of_mul_pos_right (this.trans_lt' pos) a.le, fun m l => (Nat.of_le_succ l).elim (fun l => (c m l).trans ((div_le_div_iff₀ a b).2 lin)) (· ▸ le_rfl)⟩
  refine ⟨r, fun n l => have ⟨a, _, c⟩ := k n l; ⟨a, by simp only [r]; fld, ((k _ le_rfl).2.2 n l).trans (div_le_one_of_le₀ (le_of_eq ?_) (p _)), c⟩⟩
  --> n : ℕ;  l : n ≤ Ch.L;  a : 0 < Λ ↑n;  left✝ : 0 < Λ ↑(n + 1);  c : ∀ m ≤ n, r m ≤ r n
  --> ⊢ Λ ↑(Ch.L + 1) = Λ ↑Ch.L
  rw [← h.1]; congr 1; push_cast; /-> ⊢ -(↑Ch.L + 1) = ↑Ch.L -/ linear_combination -T_zero
lemma Phys.cut {q ρ} (h : Phys q Λ) (F : Fine) (q1 : q ≤ z) (z1 : z ≤ 0.9) (c0 : 1e-3 ≤ c) (c1 : c ≤ 0.1) (r : ρ ∈ I1) (k : (1.001 - q) * (1 - ρ) + 1e-9 ≤ c * (1 + log ((1 - z) / c))) (w1 : 2.001 - z ≤ w * (1 - z)) (w2 : w ≤ 99) :
    ms (Fam.cut Λ c) ≤ 1.001 * ρ + 1e-9 ∧ ∀ t, (1 - z) * (1 - ε * w) ^ nd t ≤ Λ t := by
  obtain ⟨q0, p, R, ⟨a, b⟩, d, m⟩ := h; have e := F.1; have e0 := hε; have c2 : 0 < c := lin; have a0 : 0 < Λ 0 := lin; have d3 : Λ 0 - Λ 1 ≤ 3e-70 := by lc d + ε * (b + q0.1) + 2.002 * e
  --> q0 : q ∈ Set.Icc 0 1;  p : 0 ≤ Λ;  R : RP Λ;  a : 1 - q ≤ Λ 0;  b : Λ 0 ≤ 1.001 - q
  --> d : Λ 0 - Λ 1 ≤ ε * (1.001 + Λ 0);  m : ms Λ ≤ 1.001;  e : ε ≤ 1e-70;  e0 : 0 < ε
  obtain ⟨x, X⟩ := R.rate p a0 lin; have x0 := (X 0 pos).2.1; simp at x0; constructor; swap
  --> x : ℕ → ℝ;  X : ∀ n ≤ Ch.L, 0 < Λ ↑n ∧ Λ ↑(n + 1) = x n * Λ ↑n ∧ x n ≤ 1 ∧ ∀ m ≤ n, x m ≤ x n
  --> x0 : Λ 1 = x 0 * Λ 0  ⊢ ∀ (t : T), (1 - z) * (1 - ε * w) ^ nd t ≤ Λ t
  · intro t; rw [← nd_ev R.1 t]; have := nd_le t; generalize nd t = n at *; induction' n with n i; simp; /-> t : T;  this : 0 ≤ Ch.L  ⊢ 1 ≤ Λ 0 + z -/ linarith
    --> t : T;  n : ℕ;  i : n ≤ Ch.L → (1 - z) * (1 - ε * w) ^ n ≤ Λ ↑n;  this : n + 1 ≤ Ch.L
    --> ⊢ (1 - z) * (1 - ε * w) ^ (n + 1) ≤ Λ ↑(n + 1)
    have ⟨_, b, _, c⟩ := X n (by omega); grw [b, ← c 0 pos, pow_succ, ← mul_assoc, i (by omega), mul_comm]; gcongr
    --> c0 : 1e-3 ≤ c✝;  c1 : c✝ ≤ 0.1;  k : (1.001 - q) * (1 - ρ) + 1e-9 ≤ c✝ * (1 + log ((1 - z) / c✝))
    --> c2 : 0 < c✝;  left✝¹ : 0 < Λ ↑n;  b : Λ ↑(n + 1) = x n * Λ ↑n;  left✝ : x n ≤ 1
    --> c : ∀ m ≤ n, x m ≤ x n  ⊢ 1 - ε * w ≤ x 0
    · have : 1.001 + Λ 0 ≤ w * Λ 0 := by clear * - w1 a q1 z1; /-> c : ℝ -/ nl
      lc (d + x0 + ε * this) / Λ 0
    --> c0 : 1e-3 ≤ c✝;  c1 : c✝ ≤ 0.1;  k : (1.001 - q) * (1 - ρ) + 1e-9 ≤ c✝ * (1 + log ((1 - z) / c✝))
    --> c2 : 0 < c✝;  left✝¹ : 0 < Λ ↑n;  b : Λ ↑(n + 1) = x n * Λ ↑n;  left✝ : x n ≤ 1
    --> c : ∀ m ≤ n, x m ≤ x n  ⊢ 0 ≤ 1 - ε * w
    lc ε * w2 + 99 * e
  --> x : ℕ → ℝ;  X : ∀ n ≤ Ch.L, 0 < Λ ↑n ∧ Λ ↑(n + 1) = x n * Λ ↑n ∧ x n ≤ 1 ∧ ∀ m ≤ n, x m ≤ x n
  --> x0 : Λ 1 = x 0 * Λ 0  ⊢ ms (Fam.cut Λ c) ≤ 1.001 * ρ + 1e-9
  let ψ y := 1 - c / max y c - ρ; have M : Monotone ψ := fun _ _ _ => by unfold ψ; /-> x✝ : x✝² ≤ x✝¹  ⊢ 1 - c / max x✝² c - ρ ≤ 1 - c / max x✝¹ c - ρ -/ gcongr
  have A i j (l : i ≤ j) (k : j ≤ Ch.L) : Λ j ≤ Λ i := by induction' l with j _ i; rfl; have := X j (by omega); grw [this.2.1, ← i (by omega)]; clear * - this; /-> this : 0 < Λ ↑j ∧ Λ ↑(j + 1) = x j * Λ ↑j ∧ x j ≤ 1 ∧ ∀ m ≤ j, x m ≤ x j  ⊢ x j * Λ ↑j ≤ Λ ↑j -/ nl
  have L : Λ Ch.L ≤ 1e-30 := by
    have := ms_mono fun t => (A _ _ (nd_le t) le_rfl).trans (nd_ev R.1 t).le; have p : 0 ≤ Λ Ch.L := p _; grw [ms_const, ← F.β1] at this; /-> this : 1e35 * Λ ↑Ch.L ≤ ms Λ -/ linarith
  have ⟨y, y1, Y⟩ : ∃ y ≤ 1, ∀ n ≤ Ch.L, (x n - y) * ψ (Λ n) ≤ 0 := by
    classical
    by_cases! h : ∃ n ≤ Ch.L, ψ (Λ n) ≤ 0; swap; /-> h : ∀ n ≤ Ch.L, 0 < ψ (Λ ↑n) -/ exact ⟨1, le_rfl, fun n l => mul_nonpos_of_nonpos_of_nonneg (by simp [X n l]) (h n l).le⟩
    --> h : ∃ n ≤ Ch.L, ψ (Λ ↑n) ≤ 0
    have ⟨u, v⟩ := Nat.find_spec h; refine ⟨_, (X _ u).2.2.1, fun n l => mul_nonpos_iff.2 ((le_or_gt (Nat.find h) n).imp (fun k => ?_) fun k => ?_)⟩
    --> u : Nat.find h ≤ Ch.L;  v : ψ (Λ ↑(Nat.find h)) ≤ 0;  n : ℕ;  l : n ≤ Ch.L;  k : Nat.find h ≤ n
    --> ⊢ 0 ≤ x n - x (Nat.find h) ∧ ψ (Λ ↑n) ≤ 0
    exacts [⟨sub_nonneg.2 ((X n l).2.2.2 _ k), (M (A _ _ k l)).trans v⟩, ⟨sub_nonpos.2 ((X _ u).2.2.2 _ k.le), le_of_not_ge fun v => Nat.find_min h k ⟨l, v⟩⟩]
  let G (n : ℕ) := max (Λ n) c - c * log (max (Λ n) c) - (ρ - 1e-30) * Λ n
  have s : (1 - y) * ∑ n ∈ range Ch.L, (Fam.cut Λ c n - ρ * Λ n) ≤ G 0 - G Ch.L := by
    rw [← sum_range_sub', mul_sum]; refine sum_le_sum fun n l => ?_; have l := mem_range.1 l; have ⟨u, v, _, i⟩ := X n l.le; have Y := Y n l.le; have j := A n _ n.le_succ l
    --> n : ℕ;  l✝ : n ∈ range Ch.L;  l : n < Ch.L;  u : 0 < Λ ↑n;  v : Λ ↑(n + 1) = x n * Λ ↑n
    --> left✝ : x n ≤ 1;  i : ∀ m ≤ n, x m ≤ x n;  Y : (x n - y) * ψ (Λ ↑n) ≤ 0;  j : Λ ↑n.succ ≤ Λ ↑n
    --> ⊢ (1 - y) * (Fam.cut Λ c ↑n - ρ * Λ ↑n) ≤ G n - G (n + 1)
    have o : Λ n - Λ ↑(n + 1) ≤ 3e-70 := by have := A 0 n pos l.le; have i := i 0 pos; rename x n ≤ 1 => k; rw [Nat.cast_zero] at this; clear * - this i k v x0 d3 a0; /-> k : x n ≤ 1;  this : Λ ↑n ≤ Λ 0;  i : x 0 ≤ x n -/ nl
    have : Fam.cut Λ c n = Λ n * (ψ (Λ n) + ρ) := by simp only [ψ, Fam.cut]; clear * - c2; /-> ⊢ max (Λ ↑n - c) 0 = Λ ↑n * (1 - c / max (Λ ↑n) c - ρ + ρ) -/ grind
    suffices ∀ a b, b ≤ a → a - b ≤ 3e-70 → (a - b) * (ψ a + ρ - 1e-30) ≤ max a c - max b c - c * (log (max a c) - log (max b c)) by simp only [G]; /-> this : ∀ (a b : ℝ), b ≤ a → a - b ≤ 3e-70 → (a - b) * (ψ a + ρ - 1e-30) ≤ max a c - max b c - c * (log (max a c) - log (max b c))  ⊢ … ≤ max (Λ ↑n) c - c * log (max (Λ ↑n) c) - (ρ - 1e-30) * Λ ↑n - (max (Λ ↑(n + 1)) c - c * log (max (Λ ↑(n + 1)) c) - (ρ - 1e-30) * Λ ↑(n + 1)) -/ lc this _ _ j o + Λ n * Y + ψ (Λ n) * v + (1 - y) * ‹Fam.cut .. = _›
    clear * - c0 c2; intro a b l k; grw [← log_div pos pos, log_le_sub_one_of_pos pos]; simp only [ψ, max_def]; split_ifs <;> first | (have : 0 < a := lin; have : 0 < b := lin) | have : 0 < a := lin | skip
    --> a b : ℝ;  l : b ≤ a;  k : a - b ≤ 3e-70;  h✝¹ : a ≤ c;  h✝ : b ≤ c
    --> ⊢ (a - b) * (1 - c / c - ρ + ρ - 1e-30) ≤ c - c - c * (c / c - 1)
    all_goals field_simp; nl
  have g : G 0 < G Ch.L := by
    grw [log_div lin pos, log_le_log (x := 1 - z) (y := Λ 0) lin lin] at k; simp only [G, Nat.cast_zero]; rw [max_eq_left lin, max_eq_right lin]; have p : 0 ≤ Λ Ch.L := p _; clear * - k r b q0 L p; /-> k : (1.001 - q) * (1 - ρ) + 1e-9 ≤ c * (1 + (log (Λ 0) - log c))  ⊢ Λ 0 - c * log (Λ 0) - (ρ - 1e-30) * Λ 0 < c - c * log c - (ρ - 1e-30) * Λ ↑Ch.L -/ nl
  have s := neg_of_mul_neg_right (s.trans_lt lin) lin; have := ms_nd fun n => Fam.cut Λ c n - ρ * Λ n
  --> s : ∑ n ∈ range Ch.L, (Fam.cut Λ c ↑n - ρ * Λ ↑n) < 0
  --> this : (ms fun t => Fam.cut Λ c ↑(nd t) - ρ * Λ ↑(nd t)) = 2 * (ε * ∑ n ∈ range (Ch.L + 1), (Fam.cut Λ c ↑n - ρ * Λ ↑n)) - ε * (Fam.cut Λ c ↑0 - ρ * Λ ↑0)
  rw [sum_range_succ] at this; simp only [Fam.cut, nd_ev R.1, ms_sub, ms_cmul, Nat.cast_zero] at this s; rw [max_eq_right (a := Λ Ch.L - c) lin] at this; unfold Fam.cut; have r0 := r.1
  --> s : ∑ n ∈ range Ch.L, (max (Λ ↑n - c) 0 - ρ * Λ ↑n) < 0
  --> this : (ms fun t => max (Λ t - c) 0) - ρ * ms Λ = 2 * (ε * (∑ x ∈ range Ch.L, (max (Λ ↑x - c) 0 - ρ * Λ ↑x) + (0 - ρ * Λ ↑Ch.L))) - ε * (max (Λ 0 - c) 0 - ρ * Λ 0)
  --> r0 : 0 ≤ ρ  ⊢ (ms fun t => max (Λ t - c) 0) ≤ 1.001 * ρ + 1e-9
  have p : 0 ≤ Λ Ch.L := p _; generalize (range Ch.L).sum (_ : ℕ → ℝ) = S at this s; generalize ms (fun _ => max _ _) = U at this ⊢; /-> S : ℝ;  s : S < 0;  U : ℝ;  this : U - ρ * ms Λ = 2 * (ε * (S + (0 - ρ * Λ ↑Ch.L))) - ε * (max (Λ 0 - c) 0 - ρ * Λ 0)  ⊢ U ≤ 1.001 * ρ + 1e-9 -/ lc this + ρ * m + ε * (2 * s + 2 * ρ * p + le_max_right (Λ 0 - c) 0 + Λ 0 * r.2 + b + q0.1) + 1.001 * e
lemma ms_min (F : Fine) (c0 : 0 < c) (l : c ≤ z) (z1 : z ≤ 1) (w0 : 0 < w) (w2 : w ≤ 99) : ms (fun t => min (z * (1 - ε * w) ^ nd t) c) ≤ 2 * c * (1 + log (z / c)) / w + 1e-9 := by
  have e0 := hε; have z0 := c0.trans_le l; have p : 0 ≤ 1 - ε * w := by lc ε * w2 + 99 * F.1
  --> e0 : 0 < ε;  z0 : 0 < z
  have := log_nonneg ((one_le_div c0).2 l); have a := Nat.le_ceil (log (z / c) / (ε * w)); have b := Nat.ceil_lt_add_one (a := log (z / c) / (ε * w)) pos; generalize ⌈_ / (ε * w)⌉₊ = n at a b
  --> this : 0 ≤ log (z / c);  n : ℕ;  a : log (z / c) / (ε * w) ≤ ↑n;  b : ↑n < log (z / c) / (ε * w) + 1
  have k : z * (1 - ε * w) ^ n ≤ c := by grw [one_sub_le_exp_neg, ← exp_nat_mul, mul_neg, ← a, div_mul_cancel₀ _ pos, exp_neg, exp_log pos]; /-> ⊢ z * (z / c)⁻¹ ≤ c -/ fld
  grw [ms_nd fun n => min (z * (1 - ε * w) ^ n) c, sub_le_self _ (b := ε * min _ _) pos, sum_le_sum_of_subset_of_nonneg (range_mono (Nat.le_add_left _ n)) fun _ _ _ => pos, sum_range_add,
    add_le_add (sum_le_sum fun _ _ => min_le_right ..) (sum_le_sum fun i _ => (min_le_left ..).trans (show _ ≤ c * (1 - ε * w) ^ i by grw [pow_add, ← mul_assoc, k])), mul_add ε, ← Sg.eq_1 (_ + 1), Sg_cmul, Sg_geo w0, sub_le_self 1 (b := _ ^ _) pos]
  --> ⊢ 2 * (ε * ∑ i ∈ range n, c + c * (1 / w)) ≤ 2 * c * (1 + log (z / c)) / w + 1e-9
  simp; grw [b]; have := F.1; generalize ε = e at *; /-> e : ℝ;  e0 : 0 < e;  p : 0 ≤ 1 - e * w;  a : log (z / c) / (e * w) ≤ ↑n;  b : ↑n < log (z / c) / (e * w) + 1;  k : z * (1 - e * w) ^ n ≤ c;  this : e ≤ 1e-70  ⊢ 2 * (e * ((log (z / c) / (e * w) + 1) * c) + c * w⁻¹) ≤ 2 * c * (1 + log (z / c)) / w + 1e-9 -/ lc 2 * (c * this + 1e-70 * (l + z1))
end Q
end
end

section -- Q.Err
noncomputable section
open Finset Real Filter Topology
set_option autoImplicit false
set_option maxHeartbeats 400000
namespace Q open Pr
variable {U : Type} [NormedAddCommGroup U] [InnerProductSpace ℝ U] {A Z : U →ₗ[ℝ] U} {Ω : U}
/-- An approximate ground state. -/
structure Gt (A Z : U →ₗ[ℝ] U) (γ d : ℝ) (ψ : U) : Prop where
  n : 1 + d ^ 2 / 1000 ≤ ‖ψ‖ ^ 2
  s : ‖ψ‖ ^ 2 ≤ 1 + d ^ 2 / 100
  r : ‖A ψ‖ ≤ min (d ^ 2 / 64) (γ ^ 2 * d / 81)
  z : |⟪ψ, Z ψ⟫| ≤ d ^ 2 / 10
  w : ∃ w, ‖w‖ ≤ 6 ∧ ‖A w - Z ψ‖ ≤ 8 * d
/-- An approximate orbit, with adjoint vectors. -/
def Ob [Ch] (A Z : U →ₗ[ℝ] U) (γ d : ℝ) (ψ : U) (N : ℕ) (α : ℕ → ℝ) := ∃ (ψ' : U) (u v R : ℕ → U) (a i : ℕ → ℝ),
  (∀ n, u (n + 1) = u n - ε • A (u n) + ε • R n ∧ 0 ≤ a n ∧ |⟪u n, u 0 - Z ψ⟫| ≤ a n * (d ^ 2 / 30) ∧ ∀ s, |⟪u n, R s⟫| ≤ a n * i s) ∧ ‖ψ - ψ'‖ ≤ d / 10 ∧ ‖u 0 - Z ψ‖ ≤ 0.07 * γ * d ∧
  Sg N (‖u ·‖) ≤ 4 ∧ Sg N (‖v ·‖) ≤ 6 ∧ Sg N a ≤ 3.1 ∧ Sg N (‖R ·‖) ≤ γ * d ∧ Sg N i ≤ d ^ 2 / 7 ∧ Sg N (fun n => ‖A (v n) - Z (u n) + α n • ψ'‖) ≤ 10 * d ∧
  Sg N (fun n => |⟪u n, Z ψ⟫ - α n|) ≤ d ^ 2 / 10 ∧ Sg N (|⟪u ·, ψ⟫|) ≤ d / 10
theorem Gt.err [FiniteDimensional ℝ U] {l γ d ψ φ m} (h : Gt A Z γ d ψ) (G : Gap (shf A l) Ω (γ ^ 2)) (n1 : ‖Ω‖ = 1) (sZ : Sy Z) (bZ : ∀ x, ‖Z x‖ ≤ 2 * ‖x‖) (em : ⟪Ω, Z Ω⟫ = m)
    (γ0 : 0 < γ) (γ1 : γ ≤ 0.03) (d0 : 0 < d) (d1 : d ≤ γ / 4) (φ1 : ‖φ‖ ≤ 1) (φΩ : 0.2 ≤ ⟪φ, Ω⟫ ^ 2) (φψ : 0.82 * ‖ψ‖ ^ 2 ≤ ⟪φ, ψ⟫ ^ 2)
    (bi : ∀ x, |γ * ⟪x, shf Z m x⟫| ≤ 2 * ⟪x, shf A l x⟫ + 2 * γ ^ 2 * ‖x‖ ^ 2) : |l| ≤ d ^ 2 / 64 ∧ |m| ≤ 0.71 * d ^ 2 ∧
    ∀ [Ch] {N α}, Sml (shf A l) → Ob A Z γ d ψ N α → Sg N (fun n => |⟪Ev (shf A l) n (shf Z m Ω), shf Z m Ω⟫ - α n|) ≤ 2.97 * d ^ 2 := by
  have eA x : A x = shf A l x + l • x := by simp
  generalize shf A l = B at *; have sA : Sy A := fun x y => by simp [eA, G.s x y]
  --> B : U →ₗ[ℝ] U;  G : Gap B Ω (γ ^ 2)
  --> bi : ∀ (x : U), |γ * ⟪x, (shf Z m) x⟫| ≤ 2 * ⟪x, B x⟫ + 2 * γ ^ 2 * ‖x‖ ^ 2
  --> eA : ∀ (x : U), A x = B x + l • x
  --> ⊢ |l| ≤ d ^ 2 / 64 ∧ |m| ≤ 0.71 * d ^ 2 ∧ ∀ [inst : Ch] {N : ℕ} {α : ℕ → ℝ}, Sml B → Ob A Z γ d ψ N α → (Sg N fun n => |⟪(Ev B n) ((shf Z m) Ω), (shf Z m) Ω⟫ - α n|) ≤ 2.97 * d ^ 2
  have zB x : ⟪Ω, B x⟫ = 0 := by simp [← G.s Ω, G.z]
  obtain ⟨c, δ, e, o⟩ : ∃ (c : ℝ) (δ : _), ψ = c • Ω + δ ∧ ⟪Ω, δ⟫ = 0 := ⟨⟪Ω, ψ⟫, _, (add_sub_cancel ..).symm, by simp [n1]⟩
  --> c : ℝ;  δ : U;  e : ψ = c • Ω + δ;  o : ⟪Ω, δ⟫ = 0
  have o' := (icomm ..).trans o; obtain ⟨n, s, r, z, w, sw, rw⟩ := h; have g := G.g δ o; have ⟨i, r⟩ := le_min_iff.1 r; have d2 : d ≤ 0.015 := lin
  --> o' : ⟪δ, Ω⟫ = 0;  n : 1 + d ^ 2 / 1000 ≤ ‖ψ‖ ^ 2;  s : ‖ψ‖ ^ 2 ≤ 1 + d ^ 2 / 100
  --> r✝ : ‖A ψ‖ ≤ min (d ^ 2 / 64) (γ ^ 2 * d / 81);  z : |⟪ψ, Z ψ⟫| ≤ d ^ 2 / 10;  w : U;  sw : ‖w‖ ≤ 6
  --> rw : ‖A w - Z ψ‖ ≤ 8 * d;  g : γ ^ 2 * ‖δ‖ ^ 2 ≤ ⟪δ, B δ⟫;  i : ‖A ψ‖ ≤ d ^ 2 / 64
  --> r : ‖A ψ‖ ≤ γ ^ 2 * d / 81
  have s1 : ‖ψ‖ ≤ 1.01 := le_of_sq_le_sq (by grw [s, d2]; norm_num) pos
  have nψ : ‖ψ‖ ^ 2 = c ^ 2 + ‖δ‖ ^ 2 := by simp [e, norm_add_sq_real, norm_smul, n1, o]
  have e1 : ⟪Ω, A ψ⟫ = l * c := by simp [eA, e, zB, o, n1, mul_comm]
  have e2 : ⟪δ, A ψ⟫ = ⟪δ, B δ⟫ + l * ‖δ‖ ^ 2 := by simp [eA, e, G.z, o']
  have l1 : -γ ^ 2 / 100 ≤ l := le_of_not_gt fun k => by
    --> k : l < -γ ^ 2 / 100  ⊢ False
    have c1 : |c| ≤ 0.01 := le_of_mul_le_mul_left (a := γ ^ 2) (by have := aip n1.le r; rw [e1, abs_mul] at this; lc 100 * (this + |c| * (neg_le_abs l + k) + γ ^ 2 * (d1 + γ1 / 4) / 81)) pos
    have b : ‖φ - ⟪φ, Ω⟫ • Ω‖ ≤ 0.895 := le_of_sq_le_sq (by grw [norm_sub_sq_real, φ1]; simp [norm_smul, n1]; linarith) pos
    have a := asq (aadd (amul c1 (aip φ1 n1.le)) (aip b (le_refl ‖δ‖)))
    --> a : (c * ⟪φ, Ω⟫ + ⟪φ - ⟪φ, Ω⟫ • Ω, δ⟫) ^ 2 ≤ (1e-2 * (1 * 1) + 0.895 * ‖δ‖) ^ 2
    rw [nψ] at φψ; simp [e, o] at a φψ; linarith [sq_nonneg (‖δ‖ - 1), sq_nonneg c, sq_nonneg ‖δ‖]
  have r2 := e2 ▸ le_of_abs_le (aip (le_refl ‖δ‖) r)
  --> r2 : ⟪δ, B δ⟫ + l * ‖δ‖ ^ 2 ≤ ‖δ‖ * (γ ^ 2 * d / 81)
  have δ1 : ‖δ‖ ≤ d / 80 := le_of_not_gt fun k => by have : 0 < ‖δ‖ := lin; /-> k : d / 80 < ‖δ‖  ⊢ False -/ exact lt_irrefl (0 : ℝ) (by lc r2 + g + ‖δ‖ ^ 2 * l1 + 0.99 * γ ^ 2 * ‖δ‖ * k)
  have δ2 := pow_le_pow_left₀ pos δ1 2
  --> δ2 : ‖δ‖ ^ 2 ≤ (d / 80) ^ 2
  have δ3 : ⟪δ, B δ⟫ ≤ γ ^ 2 * (d / 80) ^ 2 := by lc r2 + ‖δ‖ ^ 2 * l1 + γ ^ 2 * (d / 81 * δ1 + δ2 / 100)
  have cb {x a} (h : |c * x| ≤ a) : |x| ≤ a := by grw [← h, abs_mul, ← (one_le_sq_iff_one_le_abs c).1 (by lc δ2 + n + nψ), one_mul]
  have l2 := cb (acg (x := ⟪Ω, A ψ⟫) (y := c * l) (b := d ^ 2 / 64) (aip n1.le i) lin)
  --> l2 : |l| ≤ d ^ 2 / 64
  have c1 : |c| ≤ 1.01 := abs_le_of_sq_le_sq (by grw [← s1, nψ]; simp) pos
  have Zδ : ‖Z δ‖ ≤ d / 40 := (bZ δ).trans lin
  have adj v x (α : ℝ) {q} (s : ‖A v - Z x + α • ψ‖ ≤ q) : |⟪x, Z δ⟫| ≤ (‖v‖ / 30 + |α| / 6400) * d ^ 2 + d / 80 * q := by
    refine acg (aadd (asub (asub (aip (le_refl ‖v‖) i) (amul l2 (aip (le_refl ‖v‖) (nsm c1 n1.le)))) (aip δ1 s)) (amul (le_refl |α|) (aip δ1 δ1))) ?_ (by lc 0 * d0)
    --> ⊢ ⟪x, Z δ⟫ = ⟪v, A ψ⟫ - l * ⟪v, c • Ω⟫ - ⟪δ, A v - Z x + α • ψ⟫ + α * ⟪δ, δ⟫
    simp [e, eA, G.z, o', sZ.sw x, G.s.sw v, icomm v δ]; /-> ⊢ ⟪δ, Z x⟫ = ⟪δ, B v⟫ + (l * (c * ⟪v, Ω⟫) + l * ⟪δ, v⟫) - l * (c * ⟪v, Ω⟫) - (⟪δ, B v⟫ + l * ⟪δ, v⟫ - ⟪δ, Z x⟫ + α * ‖δ‖ ^ 2) + α * ‖δ‖ ^ 2 -/ ring
  have a1 : _ ≤ 0.3 * d ^ 2 := (adj w ψ 0 (q := 8 * d) (by simpa)).trans (by grw [sw, abs_zero]; /-> ⊢ (6 / 30 + 0 / 6400) * d ^ 2 + d / 80 * (8 * d) ≤ 0.3 * d ^ 2 -/ linarith)
  --> a1 : |⟪ψ, Z δ⟫| ≤ 0.3 * d ^ 2
  have m1 : |m| ≤ 0.71 * d ^ 2 := cb (cb (acg (aadd (asub z (aadd a1 a1)) (aip δ1 Zδ)) (by simp [e, em, sZ.sw δ Ω]; ring) (by lc 0 * d0)))
  refine ⟨l2, m1, fun {_ N α} S ⟨ψ', u, v, R, a, i, h, b0, b1, b2, b3, b4, b5, b6, b7, b8, b9⟩ => ?_⟩
  --> x✝¹ : Ch;  N : ℕ;  α : ℕ → ℝ;  S : Sml B;  x✝ : Ob A Z γ d ψ N α;  ψ' : U;  u v R : ℕ → U
  --> a i : ℕ → ℝ
  --> h : ∀ (n : ℕ), u (n + 1) = u n - ε • A (u n) + ε • R n ∧ 0 ≤ a n ∧ |⟪u n, u 0 - Z ψ⟫| ≤ a n * (d ^ 2 / 30) ∧ ∀ (s : ℕ), |⟪u n, R s⟫| ≤ a n * i s
  --> b0 : ‖ψ - ψ'‖ ≤ d / 10;  b1 : ‖u 0 - Z ψ‖ ≤ 7e-2 * γ * d;  b2 : (Sg N fun x => ‖u x‖) ≤ 4
  --> b3 : (Sg N fun x => ‖v x‖) ≤ 6;  b4 : Sg N a ≤ 3.1;  b5 : (Sg N fun x => ‖R x‖) ≤ γ * d
  --> b6 : Sg N i ≤ d ^ 2 / 7;  b7 : (Sg N fun n => ‖A (v n) - Z (u n) + α n • ψ'‖) ≤ 10 * d
  --> b8 : (Sg N fun n => |⟪u n, Z ψ⟫ - α n|) ≤ d ^ 2 / 10;  b9 : (Sg N fun x => |⟪u x, ψ⟫|) ≤ d / 10
  choose h1 h2 h3 h4 using h; let P y := y - ⟪Ω, y⟫ • Ω; let I := u 0 - Z ψ
  --> h1 : ∀ (n : ℕ), u (n + 1) = u n - ε • A (u n) + ε • R n;  h2 : ∀ (n : ℕ), 0 ≤ a n
  --> h3 : ∀ (n : ℕ), |⟪u n, u 0 - Z ψ⟫| ≤ a n * (d ^ 2 / 30);  h4 : ∀ (n s : ℕ), |⟪u n, R s⟫| ≤ a n * i s
  have D {y a} (p : 0 ≤ a) (h : ∀ w, ⟪Ω, w⟫ = 0 → |⟪y, w⟫| ≤ a * √⟪w, B w⟫) : Du B Ω (P y) a := ⟨by simp [P, n1], p, fun w o => by simpa [P, o] using h w o⟩
  have W w (o : ⟪Ω, w⟫ = 0) : ‖w‖ ≤ √⟪w, B w⟫ / γ := (le_div_iff₀ γ0).2 (le_sqrt_of_sq_le (by lc G.g w o))
  have e0 : c • shf Z m Ω - P (u 0) = P (-(I + Z δ)) := by simp [P, I, e, em]; module
  have t := G.two S (N := N) (u := fun n => P (u n)) (R := fun n => P (R n - l • u n)) (F := fun n => γ⁻¹ * (‖R n‖ + d ^ 2 / 64 * ‖u n‖)) (a := 0.121 * d) (x := c • shf Z m Ω)
    (fun n => by simp [P, h1, eA, zB, G.z]; module) (e0 ▸ D pos fun w p => by
      --> sw : ‖w✝‖ ≤ 6;  rw : ‖A w✝ - Z ψ‖ ≤ 8 * d;  p : ⟪Ω, w⟫ = 0
      --> ⊢ |⟪-(I + Z δ), w⟫| ≤ 0.121 * d * √⟪w, B w⟫
      have g' := G.g w p
      --> g' : γ ^ 2 * ‖w‖ ^ 2 ≤ ⟪w, B w⟫
      have k := discrim_le_zero (a := 8 * ⟪w, B w⟫) (b := 4 * γ * (⟪w, Z δ⟫ - m * ⟪δ, w⟫)) (c := 8 * γ ^ 2 * (d / 80) ^ 2) fun t => by
         --> t : ℝ  ⊢ 0 ≤ 8 * ⟪w, B w⟫ * (t * t) + 4 * γ * (⟪w, Z δ⟫ - m * ⟪δ, w⟫) * t + 8 * γ ^ 2 * (d / 80) ^ 2
         have := le_of_abs_le (asub (bi (t • w - δ)) (bi (t • w + δ)))
         --> this : γ * ⟪t • w - δ, (shf Z m) (t • w - δ)⟫ - γ * ⟪t • w + δ, (shf Z m) (t • w + δ)⟫ ≤ 2 * ⟪t • w - δ, B (t • w - δ)⟫ + 2 * γ ^ 2 * ‖t • w - δ‖ ^ 2 + (2 * ⟪t • w + δ, B (t • w + δ)⟫ + 2 * γ ^ 2 * ‖t • w + δ‖ ^ 2)
         simp [norm_add_sq_real, norm_sub_sq_real, norm_smul, mul_pow, sZ.sw δ w, icomm w δ] at this; lc this + 4 * t ^ 2 * g' + 4 * g + 8 * δ3
      --> k : discrim (8 * ⟪w, B w⟫) (4 * γ * (⟪w, Z δ⟫ - m * ⟪δ, w⟫)) (8 * γ ^ 2 * (d / 80) ^ 2) ≤ 0
      have k : |⟪w, Z δ⟫ - m * ⟪δ, w⟫| ≤ d / 20 * √⟪w, B w⟫ := abs_le_of_sq_le_sq (by rw [mul_pow, sq_sqrt (le_trans pos g')]; unfold discrim at k; lc k / (16 * γ ^ 2)) pos
      refine acg (aneg (aadd (aadd k (amul m1 (aip δ1 (W w p)))) (aip b1 (W w p)))) (by simp [I, icomm w]; ring) ?_
      --> ⊢ d / 20 * √⟪w, B w⟫ + 0.71 * d ^ 2 * (d / 80 * (√⟪w, B w⟫ / γ)) + 7e-2 * γ * d * (√⟪w, B w⟫ / γ) ≤ 0.121 * d * √⟪w, B w⟫
      field_simp; lc 20 * √⟪w, B w⟫ * (0.71 * d * d2 + 0.01065 * d1)) fun n => D pos fun w o => (aip (norm_sub_le_of_le le_rfl (nsm l2 le_rfl)) (W w o)).trans (by fld)
  --> t : (Sg N fun n => |⟪(Ev B n) (c • (shf Z m) Ω) - P (u n), c • (shf Z m) Ω⟫|) ≤ ((0.121 * d + Sg N fun n => γ⁻¹ * (‖R n‖ + d ^ 2 / 64 * ‖u n‖)) ^ 2 + Sg N fun n => |⟪P (u n), c • (shf Z m) Ω - P (u 0)⟫|) + Sg N fun s => Sg N fun n => |⟪P (u n), P (R s - l • u s)⟫|
  have O n : |⟪Ω, u n⟫| ≤ _ := cb (acg (asub (le_refl |⟪u n, ψ⟫|) (aip (le_refl ‖u n‖) δ1)) (by simp [e, icomm Ω]) le_rfl)
  --> O : ∀ (n : ℕ), |⟪Ω, u n⟫| ≤ |⟪u n, ψ⟫| + ‖u n‖ * (d / 80)
  have PP n {y b c} (p : |⟪u n, y⟫| ≤ b) (q : ‖y‖ ≤ c) : |⟪P (u n), P y⟫| ≤ _ := acg (asub p (amul (O n) (aip n1.le q))) (by simp [P, n1, mul_comm, icomm Ω (u n)]) le_rfl
  --> PP : ∀ (n : ℕ) {y : U} {b c : ℝ}, |⟪u n, y⟫| ≤ b → ‖y‖ ≤ c → |⟪P (u n), P y⟫| ≤ b + (|⟪u n, ψ⟫| + ‖u n‖ * (d / 80)) * (1 * c)
  have adj n := adj (v n) (u n) (α n) (le_of_eq_of_le (congrArg _ (by module)) (norm_add_le_of_le (le_refl ‖A (v n) - Z (u n) + α n • ψ'‖) (nsm (le_refl |α n|) b0)))
  --> adj : ∀ (n : ℕ), |⟪u n, Z δ⟫| ≤ (‖v n‖ / 30 + |α n| / 6400) * d ^ 2 + d / 80 * (‖A (v n) - Z (u n) + α n • ψ'‖ + |α n| * (d / 10))
  have k1 := Sg_mono (N := N) fun n => PP n (y := -(I + Z δ)) (acg (aneg (aadd (h3 n) (adj n))) (by simp [I]) le_rfl) ((norm_neg _).trans_le (norm_add_le_of_le b1 Zδ))
  --> k1 : (Sg N fun n => |⟪P (u n), P (-(I + Z δ))⟫|) ≤ Sg N fun n => a n * (d ^ 2 / 30) + ((‖v n‖ / 30 + |α n| / 6400) * d ^ 2 + d / 80 * (‖A (v n) - Z (u n) + α n • ψ'‖ + |α n| * (d / 10))) + (|⟪u n, ψ⟫| + ‖u n‖ * (d / 80)) * (1 * (7e-2 * γ * d + d / 40))
  have k2 := Sg_mono (N := N) fun s => Sg_mono (N := N) fun n => PP n (y := R s - l • u s) (acg (asub (h4 n s) (amul l2 (abs_real_inner_le_norm (u n) (u s)))) (by simp) le_rfl) (norm_sub_le_of_le le_rfl (nsm l2 le_rfl))
  --> k2 : (Sg N fun s => Sg N fun n => |⟪P (u n), P (R s - l • u s)⟫|) ≤ Sg N fun s => Sg N fun n => a n * i s + d ^ 2 / 64 * (‖u n‖ * ‖u s‖) + (|⟪u n, ψ⟫| + ‖u n‖ * (d / 80)) * (1 * (‖R s‖ + d ^ 2 / 64 * ‖u s‖))
  have k3 := Sg_mono (N := N) fun n => acg (y := α n) (asub (aip (le_refl ‖u n‖) ((bZ ψ).trans (c := 2.1) lin)) (le_refl |⟪u n, Z ψ⟫ - α n|)) lin le_rfl
  --> k3 : (Sg N fun n => |α n|) ≤ Sg N fun n => ‖u n‖ * 2.1 + |⟪u n, Z ψ⟫ - α n|
  refine (Sg_mono fun n => cb (cb (acg (aadd (le_refl |⟪Ev B n (c • shf Z m Ω) - P (u n), c • shf Z m Ω⟫|) (asub (asub (le_refl |⟪u n, Z ψ⟫ - α n|) (adj n)) (aadd (amul (amul c1 m1) (O n))
    (amul (show |c ^ 2 - 1| ≤ d ^ 2 / 100 from nl[sq_nonneg ‖δ‖]) (le_refl |α n|))))) (by simp [P, e, n1, em, icomm Ω (u n)]; ring) le_rfl))).trans ?_
  --> ⊢ (Sg N fun n => |⟪(Ev B n) (c • (shf Z m) Ω) - P (u n), c • (shf Z m) Ω⟫| + (|⟪u n, Z ψ⟫ - α n| + ((‖v n‖ / 30 + |α n| / 6400) * d ^ 2 + d / 80 * (‖A (v n) - Z (u n) + α n • ψ'‖ + |α n| * (d / 10))) + (1.01 * (0.71 * d ^ 2) * (|⟪u n, ψ⟫| + ‖u n‖ * (d / 80)) + d ^ 2 / 100 * |α n|))) ≤ 2.97 * d ^ 2
  have p1 := Sg_nn (N := N) h2; have p (u : ℕ → U) := Sg_nn (N := N) fun n => norm_nonneg (u n); have := p u; have := p R
  --> p1 : 0 ≤ Sg N a;  p : ∀ (u : ℕ → U), 0 ≤ Sg N fun n => ‖u n‖;  this✝ : 0 ≤ Sg N fun n => ‖u n‖
  --> this : 0 ≤ Sg N fun n => ‖R n‖
  grw [Sg_add, t, e0, k1, k2]; simp only [Sg_add, Sg_cmul, Sg_mulc, div_eq_mul_inv] at k3 ⊢; grw [k3, b3, b6, b4, b7, b8, b9, b2, b2, b5]
  --> k3 : (Sg N fun n => |α n|) ≤ (Sg N fun x => ‖u x‖) * 2.1 + Sg N fun n => |⟪u n, Z ψ⟫ - α n|  ⊢ (long)
  grw [show γ⁻¹ * (γ * d + d ^ 2 * 64⁻¹ * 4) ≤ 1.016 * d by field_simp; linarith, γ1]; clear * - d0 d2; nl
end Q
end
end

section -- Q.Leaf
noncomputable section
open Finset Real Filter Topology
set_option autoImplicit false
set_option maxHeartbeats 400000
namespace Q open Pr
variable {K N : ℕ} {γ d : ℝ} {M : Sb K} {u : Vc K}
structure Bt (Ω : Vc K →ₗ[ℝ] Vc K) (g u : Vc K) (γ : ℝ) : Prop where
  s : Sy Ω
  e : Ω u = g
  γ0 : 0 < γ
  γ1 : γ ≤ 0.03
  p x : 5.3 * γ ^ 2 * ‖x‖ ^ 2 ≤ ⟪x, Ω x⟫
  G : ∃ G > 0, G ≤ 0.4299 ∧ G - ⟪u, g⟫ ≤ min 0.0014 (50 * γ ^ 2) ∧ ∀ x, ⟪x, g⟫ ^ 2 ≤ G * ⟪x, shf Ω (5.2 * γ ^ 2) x⟫
  u : ‖u‖ ^ 2 ≤ 2.4
def trc [Ch] (α : ℕ → ℝ) (t : T) := if nd t < ⌈1e15 / ε⌉₊ then α (nd t) else 0
lemma trc_le [Ch] (α : ℕ → ℝ) : ms (|trc α ·|) ≤ 2 * Sg ⌈1e15 / ε⌉₊ (|α ·|) := by simpa only [trc, Sg, apply_ite abs, abs_zero] using ms_win (fun n => abs_nonneg (α n)) _
lemma trc_tl [Ch] {f : T → ℝ} (p : 0 ≤ f) (α : ℕ → ℝ) : ms (fun t => |f t - trc α t|) ≤ ms (fun t => |trc (f t - α ·) t|) + mom f / 1e15 := by
  rw [mom, ← ms_divc, ← ms_add]; gcongr with t; have p : 0 ≤ f t := p t
  --> t : T  ⊢ |f t - trc α t| ≤ |trc (fun x => f t - α x) t| + wd t * f t / 1e15
  unfold trc; split_ifs with h; nl; rw [Nat.lt_ceil, lt_div_iff₀ hε, ← wd] at h; rw [abs_zero]; /-> h : ¬wd t < 1e15  ⊢ |f t - 0| ≤ 0 + wd t * f t / 1e15 -/ nl
def Cert (M : Sb K) (u : Vc K) (γ d : ℝ) (α : Ch → ℕ → ℝ) := ∃ (ψ : Raw K) (h : ℝ), h = M.b - 2 * M.μ * ⟪u, M.g⟫ ∧ 0.571 * √(1 + h ^ 2) ≤ M.E - (1 + M.μ ^ 2) * ⟪u, M.g⟫ ∧
  0.821 * √(1 + h ^ 2) ≤ h * (ψ true 0 ^ 2 - ψ false 0 ^ 2) + 2 * ψ true 0 * ψ false 0 ∧ ∀ᶠ N in atTop, Gt (M.A N) (shf Zf M.μ) γ d (pj N ψ) ∧ ∀ᶜ ∀ n, Ob (M.A N) (shf Zf M.μ) γ d (pj N ψ) n (α ‹_›)
namespace Bt
variable (B : Bt M.Ω M.g u γ) (m : |M.μ| ≤ 1)
include B m
lemma ok : M.Ok (5.3 * γ ^ 2) (‖M.g‖ / γ ^ 2) := have := B.γ0; ⟨B.s, pos, B.p, m, by field_simp; /-> ⊢ 2 * ‖M.g‖ ≤ ‖M.g‖ * 5.3 -/ nl⟩
lemma dec : ∀ᶜ Dec M.Λ := by
  obtain ⟨G, p, a, -, g⟩ := B.G; have g := g u; simp [B.e] at g
  --> G : ℝ;  p : G > 0;  a : G ≤ 0.4299
  --> g✝ : ∀ (x : Vc K), ⟪x, M.g⟫ ^ 2 ≤ G * ⟪x, (shf M.Ω (5.2 * γ ^ 2)) x⟫
  --> g : ⟪u, M.g⟫ ^ 2 ≤ G * (⟪u, M.g⟫ - 5.2 * γ ^ 2 * ‖u‖ ^ 2)
  filter_upwards [(B.ok m).nn, (B.ok m).mass B.e (η := 1e-5) pos] with _ n ⟨_, k, l⟩; /-> a✝ : Ch;  n : (∀ (n : ℕ) (x : Vc K), 0 ≤ ⟪x, (Ev M.Ω n) x⟫ ∧ ‖(Ev M.Ω n) x‖ ≤ ‖x‖ ∧ 0 ≤ ⟪x, (Ev M.Ω n) (M.Ω x)⟫) ∧ 0 ≤ M.Λ;  left✝ : (ms fun t => |M.Λ t - M.la (nd t)|) ≤ 2 * 1e-5;  k : |ms M.Λ - 2 * ⟪u, M.g⟫| ≤ 5 * 1e-5;  l : mom M.Λ ≤ 2 * ‖u‖ ^ 2 + 2 * 1e-5 -/ exact ⟨n.2, nl[show ⟪u, M.g⟫ ≤ G from nl[show 0 ≤ G * γ ^ 2 * ‖u‖ ^ 2 from pos]], nl[B.u]⟩
lemma soft (z : Zr CU fun _ : Ch => M.pr) (r : ∀ᶜ |mg M.Λ M.h - M.μ| ≤ 0.001) (x) : 0 ≤ ⟪x, Sb.A {M with Ω := shf M.Ω (5.2 * γ ^ 2), E := M.E + 0.584 * (5.2 * γ ^ 2)} N x⟫ := by
  have p := B.γ0; have O := B.ok m; obtain ⟨G, G0, G1, G2, g⟩ := B.G; have γ1 := pow_le_pow_left₀ p.le B.γ1 2; rw [le_min_iff] at G2
  --> p : 0 < γ;  O : M.Ok (5.3 * γ ^ 2) (‖M.g‖ / γ ^ 2);  G : ℝ;  G0 : G > 0;  G1 : G ≤ 0.4299
  --> G2 : G - ⟪u, M.g⟫ ≤ 14e-4 ∧ G - ⟪u, M.g⟫ ≤ 50 * γ ^ 2
  --> g : ∀ (x : Vc K), ⟪x, M.g⟫ ^ 2 ≤ G * ⟪x, (shf M.Ω (5.2 * γ ^ 2)) x⟫;  γ1 : γ ^ 2 ≤ 3e-2 ^ 2
  set W : Sb K := {M with Ω := shf M.Ω _, E := M.E + _}
  --> ⊢ 0 ≤ ⟪x, (W.A N) x⟫
  have o : W.Ok (γ ^ 2 / 10) (20 * ‖W.g‖ / γ ^ 2) := ⟨B.s.sh _, pos, fun x => by simp [W]; lc B.p x, m, by fld⟩
  obtain ⟨v, e⟩ := LinearMap.surjective_of_injective ((injective_iff_map_eq_zero W.Ω).2 fun x h => by by_contra z; have := o.g x; simp [h] at this; exact this.not_gt pos) M.g
  --> v : Vc K;  e : W.Ω v = M.g
  have g : ⟪v, M.g⟫ ≤ G := by have := g v; erw [e] at this; /-> this : ⟪v, M.g⟫ ^ 2 ≤ G * ⟪v, M.g⟫ -/ nl
  have q : 0 < γ ^ 2 / 1e4 := pos
  refine o.vp' (z.le.ev ?_) x
  --> ⊢ ∀ᶠ (ω : Ch) in ↑CU, W.pr ≤ M.pr
  filter_upwards [r, B.dec m, O.mass B.e q, o.mass e q, O.far q ‖M.g‖, o.far q ‖M.g‖, eventually_all.2 fun i => (Zε.cm (B.s.l i)).le 1e-4 pos] with _ r D ⟨_, a, _⟩ ⟨_, b, _⟩ f f' s
  --> a✝ : Ch;  r : |mg M.Λ M.h - M.μ| ≤ 1e-3;  D : Dec M.Λ
  --> left✝¹ : (ms fun t => |M.Λ t - M.la (nd t)|) ≤ 2 * (γ ^ 2 / 1e4)
  --> a : |ms M.Λ - 2 * ⟪u, M.g⟫| ≤ 5 * (γ ^ 2 / 1e4);  right✝¹ : mom M.Λ ≤ 2 * ‖u‖ ^ 2 + 2 * (γ ^ 2 / 1e4)
  --> left✝ : (ms fun t => |W.Λ t - W.la (nd t)|) ≤ 2 * (γ ^ 2 / 1e4)
  --> b : |ms W.Λ - 2 * ⟪v, W.g⟫| ≤ 5 * (γ ^ 2 / 1e4);  right✝ : mom W.Λ ≤ 2 * ‖v‖ ^ 2 + 2 * (γ ^ 2 / 1e4)
  --> f : ∀ n ≥ Ch.L, ∀ (x : Vc K), ‖x‖ ≤ ‖M.g‖ → |⟪x, (Ev M.Ω n) M.g⟫| ≤ γ ^ 2 / 1e4 / (1 + β) ^ 2
  --> f' : ∀ n ≥ Ch.L, ∀ (x : Vc K), ‖x‖ ≤ ‖M.g‖ → |⟪x, (Ev W.Ω n) W.g⟫| ≤ γ ^ 2 / 1e4 / (1 + β) ^ 2
  --> s : ∀ (i : Fin (Module.finrank ℝ (Vc K))), ⋯.l i * ε ≤ 1e-4
  have k n : W.la n - M.la n ∈ Set.Icc 0 (1.914 * γ ^ 2 * ⟪v, M.g⟫) := by
    simp only [Sb.la, W, B.s.ip, Sy.eS, Sy.eE, mul_sum, ← sum_sub_distrib]; refine (forall_and.1 fun i => ?_).imp sum_nonneg' fun h => sum_le_sum fun i _ => h i
    --> i : Fin (Module.finrank ℝ (Vc K))
    --> ⊢ 0 ≤ ⋯.e M.g i * ((1 - ε * (⋯.l i - 5.2 * γ ^ 2)) ^ n * ⋯.e M.g i) - ⋯.e M.g i * ((1 - ε * ⋯.l i) ^ n * ⋯.e M.g i) ∧ ⋯.e M.g i * ((1 - ε * (⋯.l i - 5.2 * γ ^ 2)) ^ n * ⋯.e M.g i) - ⋯.e M.g i * ((1 - ε * ⋯.l i) ^ n * ⋯.e M.g i) ≤ 1.914 * γ ^ 2 * (⋯.e v i * ⋯.e M.g i)
    rw [show B.s.e M.g i = (B.s.l i - 5.2 * γ ^ 2) * B.s.e v i by rw [sub_mul, ← Sy.eA, ← congrArg B.s.e e]; /-> ⊢ ⋯.e (W.Ω v) i = ⋯.e (M.Ω v) i - 5.2 * γ ^ 2 * ⋯.e v i -/ simp [Sy.e, W]]
    have l := B.s.low B.p i; have s := s i; generalize B.s.e v i = v, B.s.l i = w at l s ⊢; clear * - l s p
    --> v w : ℝ;  l : 5.3 * γ ^ 2 ≤ w;  s : w * ε ≤ 1e-4
    --> ⊢ 0 ≤ (w - 5.2 * γ ^ 2) * v * ((1 - ε * (w - 5.2 * γ ^ 2)) ^ n * ((w - 5.2 * γ ^ 2) * v)) - (w - 5.2 * γ ^ 2) * v * ((1 - ε * w) ^ n * ((w - 5.2 * γ ^ 2) * v)) ∧ (w - 5.2 * γ ^ 2) * v * ((1 - ε * (w - 5.2 * γ ^ 2)) ^ n * ((w - 5.2 * γ ^ 2) * v)) - (w - 5.2 * γ ^ 2) * v * ((1 - ε * w) ^ n * ((w - 5.2 * γ ^ 2) * v)) ≤ 1.914 * γ ^ 2 * (v * ((w - 5.2 * γ ^ 2) * v))
    obtain ⟨x, rfl⟩ : ∃ x, w = x + 5.2 * γ ^ 2 := ⟨_, (sub_add_cancel ..).symm⟩
    have x0 : 0 < x := nlin; have a : 0 ≤ 1 - ε * (x + 5.2 * γ ^ 2) := lin; have b : 1 - ε * (x + 5.2 * γ ^ 2) ≤ 1 - ε * x := nlin
    rw [add_sub_cancel_right]; refine ⟨by lc (x * v) ^ 2 * pow_le_pow_left₀ a b n, ?_⟩; cases' n with n; simp; ring_nf; /-> ⊢ 0 ≤ γ ^ 2 * v ^ 2 * x * (957 / 500) -/ positivity
    --> ⊢ x * v * ((1 - ε * x) ^ (n + 1) * (x * v)) - x * v * ((1 - ε * (x + 5.2 * γ ^ 2)) ^ (n + 1) * (x * v)) ≤ 1.914 * γ ^ 2 * (v * (x * v))
    have c := le_of_abs_le (abs_pow_sub_pow_le (1 - ε * x) (1 - ε * (x + 5.2 * γ ^ 2)) (n + 1)); have y := a.trans b; rw [abs_of_nonneg lin, abs_of_nonneg y, abs_of_nonneg a, max_eq_left b] at c
    --> c : (1 - ε * x) ^ (n + 1) - (1 - ε * (x + 5.2 * γ ^ 2)) ^ (n + 1) ≤ (1 - ε * x - (1 - ε * (x + 5.2 * γ ^ 2))) * ↑(n + 1) * (1 - ε * x) ^ (n + 1 - 1)
    --> y : 0 ≤ 1 - ε * x
    have d : ↑(n + 1) * (ε * x) * ((1 - ε * x) ^ n * 0.9999) ≤ 0.368 := by
      grw [show 0.9999 ≤ 1 - ε * x from lin, ← pow_succ, one_sub_le_exp_neg, ← exp_nat_mul, mul_neg, mul_exp_neg_le_exp_neg_one, exp_neg_one_lt_d9]; /-> ⊢ 0.3678794412 ≤ 0.368 -/ norm_num
    push_cast at c d; /-> c : … ≤ … * (↑n + 1) * (1 - ε * x) ^ n;  d : (↑n + 1) * (ε * x) * ((1 - ε * x) ^ n * 0.9999) ≤ 0.368 -/ lc (x * v) ^ 2 * c + 5.2 * γ ^ 2 * x * v ^ 2 / 0.9999 * d
  have y (x : ℝ) (h : |x| ≤ γ ^ 2 / 1e4 / (1 + β) ^ 2) := abs_le.1 (h.trans (div_le_self q.le (one_le_pow₀ (by simp [hβ.le]))))
  --> y : ∀ (x : ℝ), |x| ≤ γ ^ 2 / 1e4 / (1 + β) ^ 2 → -(γ ^ 2 / 1e4) ≤ x ∧ x ≤ γ ^ 2 / 1e4
  rw [abs_le, show W.g = M.g from rfl] at b; rw [abs_le] at a
  --> a : -(5 * (γ ^ 2 / 1e4)) ≤ ms M.Λ - 2 * ⟪u, M.g⟫ ∧ ms M.Λ - 2 * ⟪u, M.g⟫ ≤ 5 * (γ ^ 2 / 1e4)
  --> b : -(5 * (γ ^ 2 / 1e4)) ≤ ms W.Λ - 2 * ⟪v, M.g⟫ ∧ ms W.Λ - 2 * ⟪v, M.g⟫ ≤ 5 * (γ ^ 2 / 1e4)
  have := D.pert (Λ' := W.Λ) (κ := 0.824 * γ ^ 2) (fun t => by
    --> t : T  ⊢ W.Λ t - M.Λ t ∈ Set.Icc 0 (0.824 * γ ^ 2)
    rw [Sb.Λ_nd, Sb.Λ_nd]; split_ifs; nl; have c := k (nd t); have d := (k (2 * Ch.L + 1 - nd t)).1; unfold Sb.la at *
    --> left✝¹ : (ms fun t => |M.Λ t - ⟪M.g, (Ev M.Ω (nd t)) M.g⟫|) ≤ 2 * (γ ^ 2 / 1e4)
    --> left✝ : (ms fun t => |W.Λ t - ⟪W.g, (Ev W.Ω (nd t)) W.g⟫|) ≤ 2 * (γ ^ 2 / 1e4)
    --> k : ∀ (n : ℕ), ⟪W.g, (Ev W.Ω n) W.g⟫ - ⟪M.g, (Ev M.Ω n) M.g⟫ ∈ Set.Icc 0 (1.914 * γ ^ 2 * ⟪v, M.g⟫)
    --> h✝ : ¬t = 0
    --> c : ⟪W.g, (Ev W.Ω (nd t)) W.g⟫ - ⟪M.g, (Ev M.Ω (nd t)) M.g⟫ ∈ Set.Icc 0 (1.914 * γ ^ 2 * ⟪v, M.g⟫)
    --> d : 0 ≤ ⟪W.g, (Ev W.Ω (2 * Ch.L + 1 - nd t)) W.g⟫ - ⟪M.g, (Ev M.Ω (2 * Ch.L + 1 - nd t)) M.g⟫
    --> ⊢ ⟪W.g, (Ev W.Ω (nd t)) W.g⟫ + ⟪W.g, (Ev W.Ω (2 * Ch.L + 1 - nd t)) W.g⟫ - (⟪M.g, (Ev M.Ω (nd t)) M.g⟫ + ⟪M.g, (Ev M.Ω (2 * Ch.L + 1 - nd t)) M.g⟫) ∈ Set.Icc 0 (0.824 * γ ^ 2)
    exact ⟨by lc c.1 + d, by linarith! [c.2, mul_le_mul_of_nonneg_left (g.trans G1) q.le, y _ (f _ (nd_far t) _ le_rfl), y _ (f' _ (nd_far t) _ le_rfl)]⟩) lin lin m r
  --> this : e0 W.Λ (M.b - M.μ * ms W.Λ) + M.μ ^ 2 * ms W.Λ / 2 ≤ e0 M.Λ (M.b - M.μ * ms M.Λ) + M.μ ^ 2 * ms M.Λ / 2 + 3.575 * (0.824 * γ ^ 2) + 85e-5 * (ms W.Λ - ms M.Λ)
  simp only [Sb.pr, Sb.h, W] at this a b ⊢; linarith
theorem leaf {α} (C : Cert M u γ d α) (d0 : 1e-5 ≤ d) (d1 : d ≤ γ / 4) (ro : ∀ᶜ |mg M.Λ M.h - M.μ| ≤ 0.001) :
    ∀ᶜ |M.pr| ≤ d ^ 2 / 60 ∧ |mg M.Λ M.h - M.μ| ≤ 0.72 * d ^ 2 ∧ ms (fun t => |Cv M.Λ M.h t - trc (α ‹_›) t|) ≤ 5.95 * d ^ 2 := by
  obtain ⟨ψ, h, eh, c1, c2, C⟩ := C; have p := B.γ0; have γ1 := B.γ1; let W := {M with E := M.E + M.PR}; have O : W.Ok _ _ := (B.ok m).sh _ _
  --> ψ : Raw K;  h : ℝ;  eh : h = M.b - 2 * M.μ * ⟪u, M.g⟫
  --> c1 : 0.571 * √(1 + h ^ 2) ≤ M.E - (1 + M.μ ^ 2) * ⟪u, M.g⟫
  --> c2 : 0.821 * √(1 + h ^ 2) ≤ h * (ψ true 0 ^ 2 - ψ false 0 ^ 2) + 2 * ψ true 0 * ψ false 0
  --> C : ∀ᶠ (N : ℕ) in atTop, Gt (M.A N) (shf Zf M.μ) γ d ((pj N) ψ) ∧ ∀ᶠ (x : Ch) in ↑CU, ∀ (n : ℕ), Ob (M.A N) (shf Zf M.μ) γ d ((pj N) ψ) n (α x)
  --> p : 0 < γ;  γ1 : γ ≤ 3e-2;  O : W.Ok (5.3 * γ ^ 2) (‖M.g‖ / γ ^ 2)
  have z : Zr CU fun _ : Ch => W.pr := (B.ok m).Zb.1.cg fun _ => (sub_sub ..).symm
  --> z : Zr ↑CU fun x => W.pr
  have eA N x : W.A N x = M.A N x + M.PR • x := by simpa using M.A_sh 0 M.PR x
  have P : W.PR = 0 := z.limUnder_eq; have vp {N} := O.vp (n := N) P.le
  --> vp : ∀ {N : ℕ} (x : Fk K N), 0 ≤ ⟪x, (W.A N) x⟫
  have dd : 1e-10 ≤ d ^ 2 ∧ d ^ 2 ≤ γ ^ 2 ∧ γ ^ 2 ≤ 1e-3 := by clear * - d0 d1 γ1; nl
  obtain ⟨_ | N, l, ⟨gt, ob⟩, lo, co⟩ := ((eventually_gt_atTop 0).and (C.and ((O.low P (κ := 1e-30) pos).and (O.corr P (pow_pos p 2) (η := 1e-30) pos 1e15)))).exists; omega
  --> N : ℕ;  l : 0 < N + 1;  gt : Gt (M.A (N + 1)) (shf Zf M.μ) γ d ((pj (N + 1)) ψ)
  --> ob : ∀ᶠ (x : Ch) in ↑CU, ∀ (n : ℕ), Ob (M.A (N + 1)) (shf Zf M.μ) γ d ((pj (N + 1)) ψ) n (α x)
  --> lo : ∀ (l : ℝ), (∀ (x : Fk K (N + 1)), l * ‖x‖ ^ 2 ≤ ⟪x, (W.A (N + 1)) x⟫) → l ≤ 1e-30
  --> co : ∀ (Ω : Fk K (N + 1)) (l : ℝ), ‖Ω‖ = 1 → Gap (shf (W.A (N + 1)) l) Ω (γ ^ 2) → (∀ (x : Fk K (N + 1)), l * ‖x‖ ^ 2 ≤ ⟪x, (W.A (N + 1)) x⟫) → ∀ᶠ (x : Ch) in ↑CU, ∀ (n i : ℕ), ↑n * ε ≤ 1e15 → |(↑(imp W.Λ W.h) fun s => sg (s ↑n) ^ i * sg (s 0)) - ⟪Ω, (Zf ^ 1) ((Ev (shf (W.A (N + 1)) l) n) ((Zf ^ i) Ω))⟫| ≤ 3 * 1e-30
  have r1 : 1 ≤ √(1 + h ^ 2) := one_le_sqrt.2 (by simp [sq_nonneg]); have r2 := sq_sqrt (x := 1 + h ^ 2) pos; generalize √(1 + h ^ 2) = r at *
  --> r : ℝ;  c1 : 0.571 * r ≤ M.E - (1 + M.μ ^ 2) * ⟪u, M.g⟫
  --> c2 : 0.821 * r ≤ h * (ψ true 0 ^ 2 - ψ false 0 ^ 2) + 2 * ψ true 0 * ψ false 0;  r1 : 1 ≤ r
  --> r2 : r ^ 2 = 1 + h ^ 2
  obtain ⟨s, s1, s2⟩ : ∃ s : Bool → ℝ, ∑ σ, s σ ^ 2 = 1 ∧ ∀ x y, 2 * r * (s true * x + s false * y) ^ 2 = (r + h) * x ^ 2 + (r - h) * y ^ 2 + 2 * x * y := by
    clear * - r1 r2; have : 0 < r + h := nlin; have := sq_sqrt (x := 2 * r * (r + h)) pos
    --> this : √(2 * r * (r + h)) ^ 2 = 2 * r * (r + h)
    refine ⟨fun σ => (if σ then r + h else 1) / √(2 * r * (r + h)), ?_⟩; generalize √_ = q at *; simp; /-> q : ℝ;  this : q ^ 2 = 2 * r * (r + h)  ⊢ ((r + h) / q) ^ 2 + (q ^ 2)⁻¹ = 1 ∧ ∀ (x y : ℝ), 2 * r * ((r + h) / q * x + q⁻¹ * y) ^ 2 = … -/ grind
  have P1 : -0.001 ≤ M.PR := by
    have a := vp (pj (N + 1) ψ); simp [eA] at a; have n := gt.n; have := aip (x := pj _ ψ) le_rfl (gt.r.trans (c := 1e-3) (min_le_of_left_le lin)); clear * - a n this; /-> a : 0 ≤ ⟪(pj (N + 1)) ψ, (M.A (N + 1)) ((pj (N + 1)) ψ)⟫ + M.PR * ‖(pj (N + 1)) ψ‖ ^ 2;  n : 1 + d ^ 2 / 1000 ≤ ‖(pj (N + 1)) ψ‖ ^ 2;  this : |⟪(pj (N + 1)) ψ, (M.A (N + 1)) ((pj (N + 1)) ψ)⟫| ≤ ‖(pj (N + 1)) ψ‖ * 1e-3 -/ nl
  have : Nonempty (Bx K (N + 1)) := ⟨0, by simp⟩; obtain ⟨Ω, l, n1, e, gs⟩ := (W.sy B.s (N + 1)).gs
  --> Ω : Fk K (N + 1);  l : ℝ;  n1 : ‖Ω‖ = 1;  e : (shf (W.A (N + 1)) l) Ω = 0
  --> gs : ∀ (x : Fk K (N + 1)), l * ‖x‖ ^ 2 ≤ ⟪x, (W.A (N + 1)) x⟫
  have l0 : 0 ≤ l := by simpa [show W.A _ Ω = l • Ω from sub_eq_zero.1 e, n1] using vp Ω
  have l1 := lo l gs; let φ := ∑ σ, s σ • @cc K (N + 1) (σ, 0)
  --> l1 : l ≤ 1e-30
  have f v : ⟪φ, pj _ v⟫ = s true * v true 0 + s false * v false 0 := by
    simp [φ, pj_ip, Q.co, show ∀ m : Ms K, mo 0 m = if m = 0 then 1 else 0 from Multiset.induction (by simp) (by simp), Sn, fw]
  --> f : ∀ (v : Raw K), ⟪φ, (pj (N + 1)) v⟫ = s true * v true 0 + s false * v false 0
  obtain ⟨G, o⟩ := Gap.of (y := φ) ((W.sy B.s _).sh l) e n1 (pow_pos p 2) fun x => by
    --> x : Fk K (N + 1)  ⊢ γ ^ 2 * (‖x‖ ^ 2 - 5 * ⟪φ, x⟫ ^ 2) ≤ ⟪x, (shf (W.A (N + 1)) l) x⟫
    have a := W.gap (δ := 5.2 * γ ^ 2) B.s (fun x => le_trans pos (B.p x)) B.e s1 r1 pos (fun x y => by simp only [W]; lc (x ^ 2 + y ^ 2) * (c1 + P1 + r1 / 1000) - s2 x y - (x ^ 2 - y ^ 2) * eh) x (vp x) (soft (M := W) B m z ro x)
    --> a : 5.2 * γ ^ 2 * (0.201 * ‖x‖ ^ 2 - ⟪∑ σ, s σ • cc (N + 1) (σ, 0), x⟫ ^ 2) ≤ (1 + 5.2 * γ ^ 2 / 2) * ⟪x, (W.A (N + 1)) x⟫
    have b := gs x; simp only [shf_ap, inner_sub_right, real_inner_smul_right, real_inner_self_eq_norm_sq, φ]
    --> b : l * ‖x‖ ^ 2 ≤ ⟪x, (W.A (N + 1)) x⟫
    --> ⊢ γ ^ 2 * (‖x‖ ^ 2 - 5 * ⟪∑ σ, s σ • cc (N + 1) (σ, 0), x⟫ ^ 2) ≤ ⟪x, (W.A (N + 1)) x⟫ - l * ‖x‖ ^ 2
    lc (a + ‖x‖ ^ 2 * (2 * l1 + 1e-9 * (dd.1 + dd.2.1)) + mul_le_mul_of_nonneg_right (show 1 + 2.6 * γ ^ 2 ≤ 1.04 from lin) (vp x)) / 1.04
  --> G : Gap (shf (W.A (N + 1)) l) Ω (γ ^ 2);  o : 0.2 ≤ ⟪φ, Ω⟫ ^ 2
  have co := co Ω l n1 G gs; generalize em : ⟪Ω, Zf Ω⟫ = μ
  --> co : ∀ᶠ (x : Ch) in ↑CU, ∀ (n i : ℕ), ↑n * ε ≤ 1e15 → |(↑(imp W.Λ W.h) fun s => sg (s ↑n) ^ i * sg (s 0)) - ⟪Ω, (Zf ^ 1) ((Ev (shf (W.A (N + 1)) l) n) ((Zf ^ i) Ω))⟫| ≤ 3 * 1e-30
  --> μ : ℝ;  em : ⟪Ω, Zf Ω⟫ = μ
  have k : ∀ᶜ |mg M.Λ M.h - μ| ≤ 3 * 1e-30 := co.mono fun _ c => by simpa [em] using! c 0 0 (by norm_num)
  have μ1 : |μ| ≤ 1 := acg (aip n1.le ((Zf_bd m Ω).1.trans n1.le)) em.symm
  have e1 : shf (M.A (N + 1)) (l - M.PR) = shf (W.A _) l := by ext1; simp [eA]; /-> ⊢ (M.A (N + 1)) x✝ - (l - M.PR) • x✝ = (M.A (N + 1)) x✝ + M.PR • x✝ - l • x✝ -/ module
  --> e1 : shf (M.A (N + 1)) (l - M.PR) = shf (W.A (N + 1)) l
  have e2 : shf (shf (@Zf K (N + 1)) M.μ) (μ - M.μ) = shf Zf μ := by ext1; simp; /-> ⊢ Zf x✝ - M.μ • x✝ - (μ - M.μ) • x✝ = Zf x✝ - μ • x✝ -/ module
  have er := gt.err (m := μ - M.μ) (e1 ▸ G) n1 (Zf_sy.sh _) (fun x => (Zf_bd m x).2) (by simp [em, n1]) p γ1 lin d1
    (le_of_sq_le_sq (by rw [← real_inner_self_eq_norm_sq, inner_sum]; simp [f, Q.co] at s1 ⊢; linarith) pos) o
    (by grw [f, gt.s]; /-> ⊢ 0.82 * (1 + d ^ 2 / 100) ≤ (s true * ψ true 0 + s false * ψ false 0) ^ 2 -/ lc (2 * c2 + 2 * r * sq_nonneg (s true * ψ false 0 + s false * -ψ true 0) + s2 (ψ false 0) (-ψ true 0) - s2 (ψ true 0) (ψ false 0)) / 2 / r + dd.2.1 + dd.2.2)
  rw [e1, e2] at er; obtain ⟨a1, a2, a3⟩ := er fun x => by
    --> er : (∀ (x : Fk K (N + 1)), |γ * ⟪x, (shf Zf μ) x⟫| ≤ 2 * ⟪x, (shf (W.A (N + 1)) l) x⟫ + 2 * γ ^ 2 * ‖x‖ ^ 2) → |l - M.PR| ≤ d ^ 2 / 64 ∧ |μ - M.μ| ≤ 0.71 * d ^ 2 ∧ ∀ [inst : Ch] {N_1 : ℕ} {α : ℕ → ℝ}, Sml (shf (W.A (N + 1)) l) → Ob (M.A (N + 1)) (shf Zf M.μ) γ d ((pj (N + 1)) ψ) N_1 α → (Sg N_1 fun n => |⟪(Ev (shf (W.A (N + 1)) l) n) ((shf Zf μ) Ω), (shf Zf μ) Ω⟫ - α n|) ≤ 2.97 * d ^ 2
    --> x : Fk K (N + 1)  ⊢ |γ * ⟪x, (shf Zf μ) x⟫| ≤ 2 * ⟪x, (shf (W.A (N + 1)) l) x⟫ + 2 * γ ^ 2 * ‖x‖ ^ 2
    have k (κ : ℝ) (h : |κ| ≤ 1) := (O.sh (W.b + κ) (W.E + (κ * μ + 3.6 * κ ^ 2 + 3e-30))).vp' (z.le.ev <| (k.and (B.dec m)).mono fun _ ⟨k, D⟩ => by
      --> eh : h✝ = M.b - 2 * M.μ * ⟪u, M.g⟫
      --> c2 : 0.821 * r ≤ h✝ * (ψ true 0 ^ 2 - ψ false 0 ^ 2) + 2 * ψ true 0 * ψ false 0
      --> r2 : r ^ 2 = 1 + h✝ ^ 2
      --> s2 : ∀ (x y : ℝ), 2 * r * (s true * x + s false * y) ^ 2 = (r + h✝) * x ^ 2 + (r - h✝) * y ^ 2 + 2 * x * y
      --> κ : ℝ;  h : |κ| ≤ 1;  x✝¹ : Ch;  x✝ : |mg M.Λ M.h - μ| ≤ 3 * 1e-30 ∧ Dec M.Λ
      --> k : |mg M.Λ M.h - μ| ≤ 3 * 1e-30;  D : Dec M.Λ
      --> ⊢ { Ω := W.Ω, g := W.g, μ := W.μ, b := W.b + κ, E := W.E + (κ * μ + 3.6 * κ ^ 2 + 3e-30) }.pr ≤ W.pr
      show e0 M.Λ (M.b + κ - M.μ * ms M.Λ) + M.μ ^ 2 * ms M.Λ / 2 - (W.E + _) ≤ e0 M.Λ M.h + M.μ ^ 2 * ms M.Λ / 2 - _
      --> ⊢ e0 M.Λ (M.b + κ - M.μ * ms M.Λ) + M.μ ^ 2 * ms M.Λ / 2 - (W.E + (κ * μ + 3.6 * κ ^ 2 + 3e-30)) ≤ e0 M.Λ M.h + M.μ ^ 2 * ms M.Λ / 2 - W.E
      rw [add_sub_right_comm M.b, ← Sb.h]; lc le_of_abs_le (aadd (D.e M.h (M.h + κ)) (amul h k))) x
    --> k : ∀ (κ : ℝ), |κ| ≤ 1 → 0 ≤ ⟪x, ({ Ω := W.Ω, g := W.g, μ := W.μ, b := W.b + κ, E := W.E + (κ * μ + 3.6 * κ ^ 2 + 3e-30) }.A (N + 1)) x⟫
    have h : |γ / 2| ≤ 1 := nlin; have a := k _ h; have b := k _ (aneg h); rw [Sb.A_sh] at a b; simp at a b ⊢
    --> a : 0 ≤ ⟪x, (W.A (N + 1)) x⟫ - γ / 2 * ⟪x, Zf x⟫ + (γ / 2 * μ + 3.6 * (γ / 2) ^ 2 + 3e-30) * ‖x‖ ^ 2
    --> b : 0 ≤ ⟪x, (W.A (N + 1)) x⟫ + γ / 2 * ⟪x, Zf x⟫ + (-(γ / 2 * μ) + 3.6 * (γ / 2) ^ 2 + 3e-30) * ‖x‖ ^ 2
    --> ⊢ |γ| * |⟪x, Zf x⟫ - μ * ‖x‖ ^ 2| ≤ 2 * (⟪x, (W.A (N + 1)) x⟫ - l * ‖x‖ ^ 2) + 2 * γ ^ 2 * ‖x‖ ^ 2
    have := mul_le_mul_of_nonneg_right (show l + 3e-30 ≤ γ ^ 2 / 10 from lin) (sq_nonneg ‖x‖); rw [← abs_mul]; /-> this : (l + 3e-30) * ‖x‖ ^ 2 ≤ γ ^ 2 / 10 * ‖x‖ ^ 2  ⊢ |γ * (⟪x, Zf x⟫ - μ * ‖x‖ ^ 2)| ≤ 2 * (⟪x, (W.A (N + 1)) x⟫ - l * ‖x‖ ^ 2) + 2 * γ ^ 2 * ‖x‖ ^ 2 -/ nl
  --> er : (∀ (x : Fk K (N + 1)), |γ * ⟪x, (shf Zf μ) x⟫| ≤ 2 * ⟪x, (shf (W.A (N + 1)) l) x⟫ + 2 * γ ^ 2 * ‖x‖ ^ 2) → |l - M.PR| ≤ d ^ 2 / 64 ∧ |μ - M.μ| ≤ 0.71 * d ^ 2 ∧ ∀ [inst : Ch] {N_1 : ℕ} {α : ℕ → ℝ}, Sml (shf (W.A (N + 1)) l) → Ob (M.A (N + 1)) (shf Zf M.μ) γ d ((pj (N + 1)) ψ) N_1 α → (Sg N_1 fun n => |⟪(Ev (shf (W.A (N + 1)) l) n) ((shf Zf μ) Ω), (shf Zf μ) Ω⟫ - α n|) ≤ 2.97 * d ^ 2
  --> a1 : |l - M.PR| ≤ d ^ 2 / 64;  a2 : |μ - M.μ| ≤ 0.71 * d ^ 2
  --> a3 : ∀ [inst : Ch] {N_1 : ℕ} {α : ℕ → ℝ}, Sml (shf (W.A (N + 1)) l) → Ob (M.A (N + 1)) (shf Zf M.μ) γ d ((pj (N + 1)) ψ) N_1 α → (Sg N_1 fun n => |⟪(Ev (shf (W.A (N + 1)) l) n) ((shf Zf μ) Ω), (shf Zf μ) Ω⟫ - α n|) ≤ 2.97 * d ^ 2
  filter_upwards [co, k, ob, B.dec m, Csml (shf (W.A (N + 1)) l), z.ab.le 1e-30 pos] with c co k ob D sm z
  --> c : Ch
  --> co : ∀ (n i : ℕ), ↑n * ε ≤ 1e15 → |(↑(imp W.Λ W.h) fun s => sg (s ↑n) ^ i * sg (s 0)) - ⟪Ω, (Zf ^ 1) ((Ev (shf (W.A (N + 1)) l) n) ((Zf ^ i) Ω))⟫| ≤ 3 * 1e-30
  --> k : |mg M.Λ M.h - μ| ≤ 3 * 1e-30
  --> ob : ∀ (n : ℕ), Ob (M.A (N + 1)) (shf Zf M.μ) γ d ((pj (N + 1)) ψ) n (α c);  D : Dec M.Λ
  --> sm : Sml (shf (W.A (N + 1)) l);  z : |W.pr| ≤ 1e-30
  --> ⊢ |M.pr| ≤ d ^ 2 / 60 ∧ |mg M.Λ M.h - M.μ| ≤ 0.72 * d ^ 2 ∧ (ms fun t => |Cv M.Λ M.h t - trc (α c) t|) ≤ 5.95 * d ^ 2
  refine ⟨acg (asub (aadd z (abs_of_nonneg l0).le) a1) (by rw [show W.pr = M.pr - M.PR from (sub_sub ..).symm]; ring), acg (aadd k a2), ?_⟩
  --> ⊢ (ms fun t => |Cv M.Λ M.h t - trc (α c) t|) ≤ 5.95 * d ^ 2
  grw [trc_tl (Cv0 D.p _), D.mom, show (fun t => |trc (Cv M.Λ M.h t - α c ·) t|) = (|trc (fun n => Cv M.Λ M.h n - α c n) ·|) by simp only [trc, nd_ev Cv_neg], trc_le, Sg,
    sum_le_sum fun n h => acg (aadd (asub (co n 1 ((lt_div_iff₀ hε).1 (Nat.lt_ceil.1 (mem_range.1 h))).le) (amul k (aadd (mg.nl M.Λ M.h) μ1))) (le_refl |⟪Ev (shf (W.A _) l) n (shf Zf μ Ω), shf Zf μ Ω⟫ - α c n|))
      (by simp [Ev_ker G.z, ← Zf_sy Ω (Ev _ _ _), G.s.ev n (Zf Ω), Zf_sy Ω Ω, em, n1, norm_smul, show Cv W.Λ W.h = Cv M.Λ M.h from rfl, show mg W.Λ W.h = mg M.Λ M.h from rfl]; ring) le_rfl,
    sum_add_distrib, mul_add ε, sum_const, ← Sg.eq_1, a3 sm (ob _), card_range, nsmul_eq_mul, Nat.ceil_lt_add_one pos]
  --> ⊢ 2 * (ε * ((1e15 / ε + 1) * (3 * 1e-30 + 3 * 1e-30 * (1 + 1))) + 2.97 * d ^ 2) + 281 / 1e15 ≤ 5.95 * d ^ 2
  lc 0.01 * dd.1 + 18e-30 * Ch.hε1
end Bt
end Q
end
end

section -- Q.Dct
noncomputable section
open Finset Real Filter Topology
set_option autoImplicit false
set_option maxHeartbeats 400000
namespace Q open Pr
namespace Z open Numerics
class Fc : Prop where h : Facts
class On (f : ℕ) : Prop where h : fo f = 1
open Lean in elab "kernel_rfl" : tactic => Elab.Tactic.liftMetaFinishingTactic fun g => do g.assign (← Meta.mkEqRefl (← g.getType').appArg!)
variable {S S' : ℝ → Prop} {f φ : ℝ → ℝ} {F G : ℝ → ℝ → ℝ} {m n N g k j v u t p : ℕ} {d e : ℕ → ℕ} {c s x H lo hi y : ℝ}
def Pz (S : ℝ → Prop) (n) (f : ℝ → ℝ) := ∃ p : Polynomial ℝ, p.natDegree ≤ n ∧ ∀ x, S x → f x = p.eval x
namespace Pz
lemma c' (c) : Pz S n fun _ => c := ⟨.C c, by simp⟩
lemma id : Pz S 1 (·) := ⟨.X, by simp⟩
lemma add : Pz S n f → Pz S n φ → Pz S n fun x => f x + φ x | ⟨p, a, b⟩, ⟨q, c, d⟩ => ⟨p + q, p.natDegree_add_le_of_degree_le a c, by simp_all⟩
lemma mul : Pz S m f → Pz S n φ → Pz S (m + n) fun x => f x * φ x | ⟨p, a, b⟩, ⟨q, c, d⟩ => ⟨p * q, p.natDegree_mul_le_of_le a c, by simp_all⟩
lemma cg (h : Pz S m f) (e : ∀ x, S x → φ x = f x := by intros; ring) (l : m ≤ n := by omega) : Pz S n φ := h.imp fun _ h => ⟨h.1.trans l, fun x s => (e x s).trans (h.2 x s)⟩
lemma z (g n) : Pz S n (zz g · ^ n) := by
  induction' n with n h; exact (c' (n := 0) 1).cg; /-> h : Pz S n fun x => zz g x ^ n  ⊢ Pz S (n + 1) fun x => zz g x ^ (n + 1) -/ exact (h.mul ((c' ((z0 g + z1 g) / 2)).add (id.mul (c' (n := 0) ((z0 g - z1 g) / 2))))).cg (by intros; unfold zz; /-> x✝ : ℝ;  a✝ : S x✝  ⊢ ((z0 g + z1 g + (z0 g - z1 g) * x✝) / 2) ^ (n + 1) = ((z0 g + z1 g + (z0 g - z1 g) * x✝) / 2) ^ n * ((z0 g + z1 g) / 2 + x✝ * ((z0 g - z1 g) / 2)) -/ ring)
end Pz
lemma Ch1e (h : |x| ≤ 1) : Ch1 k x = (Polynomial.Chebyshev.T ℝ k).eval x := by
  rw [Ch1, ← arccos]; split_ifs with e; simp [e]; nth_rw 2 [← cos_arccos (abs_le.1 h).1 (abs_le.1 h).2]; /-> e : ¬k = 0  ⊢ cos (↑k * arccos x) = Polynomial.eval (cos (arccos x)) (Polynomial.Chebyshev.T ℝ ↑k) -/ simp
lemma dorth (a : j < N) (b : k < N) : ∑ h ∈ range N, dw N j h * (Polynomial.Chebyshev.T ℝ k).eval (xn N h) = if j = k then 1 else 0 := by
  have N0 := a.pos
  --> N0 : 0 < N
  have (i : ℤ) (l : |i| < 2 * N) : ∑ h ∈ range N, (Polynomial.Chebyshev.T ℝ i).eval (xn N h) = if i = 0 then (N : ℝ) else 0 := by
    split_ifs with e; simp [e]; /-> e : ¬i = 0  ⊢ ∑ h ∈ range N, Polynomial.eval (xn N h) (Polynomial.Chebyshev.T ℝ i) = 0 -/ simpa [Polynomial.Chebyshev.sumZeroes, N0.ne', xn, div_mul_eq_mul_div] using Polynomial.Chebyshev.sumZeroes_T_of_not_dvd fun h => e (Int.eq_zero_of_abs_lt_dvd h l)
  have e := congrArg (fun p => ∑ h ∈ range N, p.eval (xn N h)) (Polynomial.Chebyshev.T_mul_T ℝ j k)
  --> e : ∑ h ∈ range N, Polynomial.eval (xn N h) (2 * Polynomial.Chebyshev.T ℝ ↑j * Polynomial.Chebyshev.T ℝ ↑k) = ∑ h ∈ range N, Polynomial.eval (xn N h) (Polynomial.Chebyshev.T ℝ (↑j + ↑k) + Polynomial.Chebyshev.T ℝ (↑j - ↑k))
  simp [sum_add_distrib, mul_assoc, ← mul_sum] at e; rw [this _ (abs_lt.2 (by omega)), this _ (abs_lt.2 (by omega))] at e
  --> e : 2 * ∑ i ∈ range N, Polynomial.eval (xn N i) (Polynomial.Chebyshev.T ℝ ↑j) * Polynomial.eval (xn N i) (Polynomial.Chebyshev.T ℝ ↑k) = (if ↑j + ↑k = 0 then ↑N else 0) + if ↑j - ↑k = 0 then ↑N else 0
  simp only [dw, fun h => @Ch1e j (xn N h) (abs_cos_le_one _), mul_assoc, ← mul_sum]; /-> ⊢ ↑(if j = 0 then 1 else 2) / ↑N * ∑ i ∈ range N, Polynomial.eval (xn N i) (Polynomial.Chebyshev.T ℝ ↑j) * Polynomial.eval (xn N i) (Polynomial.Chebyshev.T ℝ ↑k) = if j = k then 1 else 0 -/ split_ifs at e ⊢ <;> first | omega | (push_cast; field_simp; linarith)
lemma Pz.dct (h : Pz S n f) (l : n < N) (k : ∀ h < N, S (xn N h)) (s : S (cos x)) : f (cos x) = ∑ l ∈ range (n + 1), (∑ h ∈ range N, dw N l h * f (xn N h)) * cos (l * x) := by
  obtain ⟨p, a, e⟩ := h; have m := p.mem_degreeLE.2 (p.degree_le_of_natDegree_le a)
  --> p : Polynomial ℝ;  a : p.natDegree ≤ n;  e : ∀ (x : ℝ), S x → f x = Polynomial.eval x p
  --> m : p ∈ Polynomial.degreeLE ℝ ↑n
  rw [← Polynomial.degreeLT_succ_eq_degreeLE, ← (Polynomial.Chebyshev.chebyshevTsequence ℝ).span_degreeLT (by simp), ← coe_range, Submodule.mem_span_image_finset_iff_exists_fun'] at m
  --> m : ∃ c, ∑ i ∈ range (n + 1), c i • ↑(Polynomial.Chebyshev.chebyshevTsequence ℝ) i = p
  obtain ⟨c, rfl⟩ := m; simp [Polynomial.eval_finsetSum, Polynomial.Chebyshev.chebyshevTsequence] at e; rw [e _ s]; refine sum_congr rfl fun i m => ?_
  --> c : ℕ → ℝ
  --> a : (∑ i ∈ range (n + 1), c i • ↑(Polynomial.Chebyshev.chebyshevTsequence ℝ) i).natDegree ≤ n
  --> e : ∀ (x : ℝ), S x → f x = ∑ x_1 ∈ range (n + 1), c x_1 * Polynomial.eval x (Polynomial.Chebyshev.T ℝ ↑x_1)
  --> i : ℕ;  m : i ∈ range (n + 1)
  --> ⊢ c i * Polynomial.eval (cos x) (Polynomial.Chebyshev.T ℝ ↑i) = (∑ h ∈ range N, dw N i h * f (xn N h)) * cos (↑i * x)
  have l {i} (h : i ∈ range (n + 1)) := (mem_range.1 h).trans_le l
  --> l : ∀ {i : ℕ}, i ∈ range (n + 1) → i < N
  rw [sum_congr rfl fun h m => by rw [e _ (k h (mem_range.1 m)), mul_sum], sum_comm]; simp only [mul_left_comm (dw ..), ← mul_sum]
  --> ⊢ … = (∑ x ∈ range (n + 1), c x * ∑ i_1 ∈ range N, dw N i i_1 * Polynomial.eval (xn N i_1) (Polynomial.Chebyshev.T ℝ ↑x)) * cos (↑i * x)
  rw [sum_congr rfl fun _ h => by rw [dorth (l m) (l h)]]; /-> ⊢ … = (∑ x ∈ range (n + 1), c x * if i = x then 1 else 0) * cos (↑i * x) -/ simp [m, -mem_range]
def Sx (g x) := |x| ≤ 1 ∧ 0 < zz g x
def Dg (g) (d : ℕ → ℕ) (F : ℝ → ℝ → ℝ) := (∀ x, Pz ⊤ (d 0) (F · x)) ∧ ∀ s, Pz (Sx g) (d 1 + d 2) fun x => zz g x ^ d 2 * F s x
lemma Dg.c_ (c) : Dg g (fun _ => 0) fun _ _ => c := ⟨fun _ => .c' _, fun _ => by simp [Pz.c']⟩
lemma Dg.up (h : Dg g d F) (l : ∀ o, d o ≤ e o := by simp) : Dg g e F :=
  ⟨fun x => (h.1 x).cg (by simp) (l 0), fun s => ((Pz.z g (e 2 - d 2)).mul (h.2 s)).cg (by simp [← mul_assoc, ← pow_add, l]) (by have := l 1; have := l 2; /-> this✝ : d 1 ≤ e 1;  this : d 2 ≤ e 2  ⊢ e 2 - d 2 + (d 1 + d 2) ≤ e 1 + e 2 -/ omega)⟩
lemma Dg.s_ : Dg g (d3 0 1 ·) fun s _ => s := ⟨fun _ => .id, by simp [d3, Pz.c']⟩
lemma Pz.dg (h : Pz (Sx g) n f) : Dg g (d3 1 n ·) fun _ x => f x := ⟨fun _ => .c' _, by simpa [d3]⟩
lemma Dg.x_ : Dg g (d3 1 1 ·) fun _ x => x := Pz.id.dg
lemma Dg.fix (h : Dg g d F) (c) : Dg g d fun _ x => F c x := ⟨fun _ => .c' _, fun _ => h.2 c⟩
lemma Dg.mul (h : Dg g d F) (k : Dg g e G) : Dg g (fun o => d o + e o) fun s x => F s x * G s x := ⟨fun x => (h.1 x).mul (k.1 x), fun s => by dsimp; /-> ⊢ Pz (Sx g) (d 1 + e 1 + (d 2 + e 2)) fun x => zz g x ^ (d 2 + e 2) * (F s x * G s x) -/ exact ((h.2 s).mul (k.2 s)).cg⟩
lemma Dg.add' (h : Dg g d F) (k : Dg g d G) : Dg g d fun s x => F s x + G s x := ⟨fun x => (h.1 x).add (k.1 x), fun s => ((h.2 s).add (k.2 s)).cg⟩
lemma Dg.add (h : Dg g d F) (k : Dg g e G) : Dg g (fun o => max (d o) (e o)) fun s x => F s x + G s x := .add' h.up k.up
lemma Dg.neg (h : Dg g d F) : Dg g d fun s x => -F s x := by simpa using h.mul (.c_ (-1))
lemma Dg.div (h : Dg g d F) : Dg g d fun s x => F s x / c := h.mul (.c_ _)
lemma Dg.sub (h : Dg g d F) (k : Dg g e G) : Dg g (fun o => max (d o) (e o)) fun s x => F s x - G s x := h.add k.neg
lemma Dg.pow (h : Dg g d F) : Dg g (fun o => n * d o) fun s x => F s x ^ n := by induction' n with n k; simp [Dg.c_]; /-> k : Dg g (fun o => n * d o) fun s x => F s x ^ n  ⊢ Dg g (fun o => (n + 1) * d o) fun s x => F s x ^ (n + 1) -/ simpa [add_mul, pow_succ] using k.mul h
lemma Dg.inv : Dg g (d3 2 1 ·) fun _ x => 1 / zz g x := ⟨fun _ => .c' _, fun _ => (Pz.c' 1).cg (fun _ h => by simp [d3, h.2.ne']) le_rfl⟩
lemma Dg.ite {p} [Decidable p] (h : Dg g d F) (k : Dg g e G) : Dg g (fun o => if p then d o else e o) fun s x => if p then F s x else G s x := by split_ifs <;> assumption
lemma Dg.ite' {p} [Decidable p] (h : Dg g d F) (k : Dg g e G) : Dg g (fun o => max (d o) (e o)) fun s x => if p then F s x else G s x := by split_ifs; /-> h✝ : p  ⊢ Dg g (fun o => max (d o) (e o)) fun s x => F s x -/ exacts [h.up, k.up]
lemma Dg.sum' {F : ℕ → _} (h : ∀ i < n, Dg g d (F i)) : Dg g d fun s x => ∑ i ∈ range n, F i s x := by
  induction' n with n k; exact (Dg.c_ 0).up; /-> k : (∀ i < n, Dg g d (F i)) → Dg g d fun s x => ∑ i ∈ range n, F i s x;  h : ∀ i < n + 1, Dg g d (F i)  ⊢ Dg g d fun s x => ∑ i ∈ range (n + 1), F i s x -/ simpa only [sum_range_succ] using (k fun i l => h i l.step).add' (h n (by simp))
lemma Dg.sum {F : ℕ → _} {d : ℕ → _} (h : ∀ i, Dg g (d i) (F i)) : Dg g (fun o => e o + ∑ i ∈ range n, (d i o - e o)) fun s x => ∑ i ∈ range n, F i s x :=
  .sum' fun i l => (h i).up fun o => tsub_le_iff_left.1 (single_le_sum (f := (d · o - e o)) (by simp) (mem_range.2 l))
lemma Dg.Ch1' : Dg g (d3 1 k ·) fun _ x => Ch1 k x := Pz.dg ⟨_, by simp, fun _ h => Ch1e h.1⟩
lemma Dg.Chm' : Dg g (d3 1 15 ·) fun _ x => Chm k x := Dg.Ch1'.up fun o => by unfold d3; /-> ⊢ (if o = 1 then min k 15 else 0) ≤ if o = 1 then 15 else 0 -/ split <;> omega
lemma hr0 : hr j v k 0 x = 0 ∧ hr j v k (n + 1) x = cf j v k + x * hr j v (k + 1) n x := by constructor <;> rw [hr] <;> simp
lemma Dg.hr' : Dg g (d3 1 n ·) fun _ x => hr j v k n (1 - 2 * zz g x) := by
  induction' n with n h generalizing k; simp only [(hr0 (n := 0)).1]; /-> ⊢ Dg g (fun x => d3 1 0 x) fun x x_1 => 0 -/ exact (Dg.c_ _).up
  --> h : ∀ {k : ℕ}, Dg g (fun x => d3 1 n x) fun x x_1 => hr j v k n (1 - 2 * zz g x_1)
  --> ⊢ Dg g (fun x => d3 1 (n + 1) x) fun x x_1 => hr j v k (n + 1) (1 - 2 * zz g x_1)
  simp only [hr0.2]; /-> ⊢ Dg g (fun x => d3 1 (n + 1) x) fun x x_1 => cf j v k + (1 - 2 * zz g x_1) * hr j v (k + 1) n (1 - 2 * zz g x_1) -/ exact ((Dg.c_ _).add (((Dg.c_ _).sub ((Dg.c_ _).mul ((Dg.c_ _).add ((Dg.c_ _).mul .x_)).div)).mul h)).up fun o => by unfold d3; /-> o : ℕ  ⊢ max 0 (max 0 (0 + max 0 (0 + if o = 1 then 1 else 0)) + if o = 1 then n else 0) ≤ if o = 1 then n + 1 else 0 -/ split <;> omega
lemma grid (h : x ∈ Set.Icc 0 π) (p : ℕ) : ∃ μ : Pr (Fin (4 ^ p + 1)), ∀ l : ℝ, |μ (fun y => cos (l * (y * π / (4 ^ p : ℕ)))) - cos (l * x)| ≤ 2.5 * l ^ 2 / (4 ^ p : ℕ) ^ 2 := by
  have M0 : 0 < 4 ^ p := pos; revert M0; generalize (4 : ℕ) ^ p = M; intro M0
  --> M : ℕ;  M0 : 0 < M
  --> ⊢ ∃ μ, ∀ (l : ℝ), |(↑μ fun y => cos (l * (↑↑y * π / ↑M))) - cos (l * x)| ≤ 2.5 * l ^ 2 / ↑M ^ 2
  obtain ⟨t, rfl, a, b⟩ : ∃ t, t * π / M = x ∧ 0 ≤ t ∧ t ≤ M := ⟨x * M / π, by fld, by have := h.1; positivity, by grw [h.2]; /-> ⊢ π * ↑M / π ≤ ↑M -/ fld⟩
  --> ⊢ ∃ μ, ∀ (l : ℝ), |(↑μ fun y => cos (l * (↑↑y * π / ↑M))) - cos (l * (t * π / ↑M))| ≤ 2.5 * l ^ 2 / ↑M ^ 2
  obtain ⟨y, l, a, b⟩ : ∃ y < M, y ≤ t ∧ t ≤ y + 1 := by
    rcases b.lt_or_eq with b | rfl; /-> b : t < ↑M -/ exacts [⟨_, (Nat.floor_lt a).2 b, Nat.floor_le a, (Nat.lt_floor_add_one t).le⟩, ⟨M - 1, by norm_cast; /-> h : ↑M * π / ↑M ∈ Set.Icc 0 π;  a : 0 ≤ ↑M;  b : ↑M ≤ ↑M  ⊢ M - 1 < M ∧ M - 1 ≤ M ∧ M ≤ M - 1 + 1 -/ omega⟩]
  refine ⟨⟨fun f => (y + 1 - t) * f ⟨y, l.step⟩ + (t - y) * f ⟨y + 1, by omega⟩, Bool, inferInstance, (cond · (y + 1 - t) (t - y)), (cond · ⟨y, l.step⟩ ⟨y + 1, by omega⟩), by simp [a, b]⟩, fun l => ?_⟩
  --> l : ℝ
  --> ⊢ |(↑{ E := fun f => (↑y + 1 - t) * f ⟨y, ⋯⟩ + (t - ↑y) * f ⟨y + 1, ⋯⟩, rep := ⋯ } fun y => cos (l * (↑↑y * π / ↑M))) - cos (l * (t * π / ↑M))| ≤ 2.5 * l ^ 2 / ↑M ^ 2
  have k y := (Ty.of (L := 1) (C := 1) hasDerivAt_cos (by simp [abs_sin_le_one]) (fun x y => acg (aneg (abs_sin_sub_sin_le x y))) (l * (t * π / M))).2 (l * (y * π / M) - l * (t * π / M))
  --> k : ∀ (y : ℝ), |cos (l * (t * π / ↑M) + (l * (y * π / ↑M) - l * (t * π / ↑M))) - cos (l * (t * π / ↑M)) - -sin (l * (t * π / ↑M)) * (l * (y * π / ↑M) - l * (t * π / ↑M))| ≤ 1 * |l * (y * π / ↑M) - l * (t * π / ↑M)| ^ 2
  simp only [add_sub_cancel, sq_abs] at k
  --> k : ∀ (y : ℝ), |cos (l * (y * π / ↑M)) - cos (l * (t * π / ↑M)) - …| ≤ 1 * (l * (y * π / ↑M) - l * (t * π / ↑M)) ^ 2
  refine acg (aadd (amul (abs_of_nonneg (sub_nonneg.2 b)).le (k y)) (amul (abs_of_nonneg (sub_nonneg.2 a)).le (k (y + 1)))) (by push_cast; ring) ?_
  --> ⊢ (↑y + 1 - t) * (1 * (l * (↑y * π / ↑M) - l * (t * π / ↑M)) ^ 2) + (t - ↑y) * (1 * (l * ((↑y + 1) * π / ↑M) - l * (t * π / ↑M)) ^ 2) ≤ 2.5 * l ^ 2 / ↑M ^ 2
  lc (l / M) ^ 2 * (π ^ 2 * sq_nonneg (t - y - 1 / 2) + pow_le_pow_left₀ pi_pos.le pi_lt_d2.le 2 / 4)
lemma grid2 (C : ℕ → ℕ → ℝ) (E : ℕ → ℕ → ℝ) (e : ∀ p q, E p q = ∑ i ∈ range m, ∑ l ∈ range n, |C i l| * ((i ^ p * l ^ q) ^ 2 : ℕ)) (p q : ℕ) (a : x ∈ Set.Icc 0 π) (b : y ∈ Set.Icc 0 π) :
    (if ∑ y ∈ range (4 ^ q + 1), ∑ w ∈ range (4 ^ p + 1), (if ∑ i ∈ range m, (∑ l ∈ range n, C i l * gr q y l) * gr p w i < 2.5 * (E 1 0 / ((4 ^ p) ^ 2 : ℕ) + E 0 1 / ((4 ^ q) ^ 2 : ℕ)) + c then 1 else 0) = 0 then 0 else -E 0 0 - c) + c
      ≤ ∑ i ∈ range m, (∑ l ∈ range n, C i l * cos (l * y)) * cos (i * x) := by
  split_ifs with h; swap
  --> h : ¬(∑ y ∈ range (4 ^ q + 1), ∑ w ∈ range (4 ^ p + 1), if ∑ i ∈ range m, (∑ l ∈ range n, C i l * gr q y l) * gr p w i < 2.5 * (E 1 0 / ↑((4 ^ p) ^ 2) + E 0 1 / ↑((4 ^ q) ^ 2)) + c then 1 else 0) = 0
  --> ⊢ -E 0 0 - c + c ≤ ∑ i ∈ range m, (∑ l ∈ range n, C i l * cos (↑l * y)) * cos (↑i * x)
  · simp only [e, sub_add_cancel, ← sum_neg_distrib, sum_mul]; gcongr; /-> a : x✝¹ ∈ Set.Icc 0 π;  a✝¹ : x✝ ∈ range m;  x : ℕ;  a✝ : x ∈ range n  ⊢ -(|C x✝ x| * ↑((x✝ ^ 0 * x ^ 0) ^ 2)) ≤ C x✝ x * cos (↑x * y) * cos (↑x✝ * x✝¹) -/ exact neg_le_of_abs_le ((amul (amul le_rfl (abs_cos_le_one _)) (abs_cos_le_one _)).trans (by simp))
  --> h : (∑ y ∈ range (4 ^ q + 1), ∑ w ∈ range (4 ^ p + 1), if ∑ i ∈ range m, (∑ l ∈ range n, C i l * gr q y l) * gr p w i < 2.5 * (E 1 0 / ↑((4 ^ p) ^ 2) + E 0 1 / ↑((4 ^ q) ^ 2)) + c then 1 else 0) = 0
  --> ⊢ 0 + c ≤ ∑ i ∈ range m, (∑ l ∈ range n, C i l * cos (↑l * y)) * cos (↑i * x)
  obtain ⟨μ, a⟩ := grid a p; obtain ⟨ν, b⟩ := grid b q; simp only [sum_range (n := _ + 1), sum_eq_zero_iff, ite_eq_right_iff, one_ne_zero, imp_false, not_lt, mem_univ, gr, Fin.is_le, if_true, true_imp_iff] at h
  --> μ : Pr (Fin (4 ^ p + 1))
  --> a : ∀ (l : ℝ), |(↑μ fun y => cos (l * (↑↑y * π / ↑(4 ^ p)))) - cos (l * x)| ≤ 2.5 * l ^ 2 / ↑(4 ^ p) ^ 2
  --> ν : Pr (Fin (4 ^ q + 1))
  --> b : ∀ (l : ℝ), |(↑ν fun y => cos (l * (↑↑y * π / ↑(4 ^ q)))) - cos (l * y)| ≤ 2.5 * l ^ 2 / ↑(4 ^ q) ^ 2
  --> h : ∀ (i : Fin (4 ^ q + 1)) (i_1 : Fin (4 ^ p + 1)), … ≤ ∑ x ∈ range m, (∑ x_1 ∈ range n, C x x_1 * cos (↑x_1 * (↑↑i * π / ↑(4 ^ q)))) * cos (↑x * (↑↑i_1 * π / ↑(4 ^ p)))
  have := ν.ge fun y => μ.ge (h y); simp only [Pr.sum, Pr.cmul, Pr.mulc] at this; refine (add_le_add_left (Nl.le this) c).trans ?_; rw [← sub_sub, sub_add_cancel]
  --> this : 2.5 * (E 1 0 / ↑((4 ^ p) ^ 2) + E 0 1 / ↑((4 ^ q) ^ 2)) + c ≤ ∑ x ∈ range m, (∑ x_1 ∈ range n, C x x_1 * ↑ν fun x => cos (↑x_1 * (↑↑x * π / ↑(4 ^ q)))) * ↑μ fun x_1 => cos (↑x * (↑↑x_1 * π / ↑(4 ^ p)))
  --> ⊢ (∑ x ∈ range m, (∑ x_1 ∈ range n, C x x_1 * ↑ν fun x => cos (↑x_1 * (↑↑x * π / ↑(4 ^ q)))) * ↑μ fun x_1 => cos (↑x * (↑↑x_1 * π / ↑(4 ^ p)))) - 2.5 * (E 1 0 / ↑((4 ^ p) ^ 2) + E 0 1 / ↑((4 ^ q) ^ 2)) ≤ …
  simp only [e, sum_div, ← sum_add_distrib, mul_sum, sum_mul, ← sum_sub_distrib]; gcongr with i _ l
  --> i : ℕ;  a✝¹ : i ∈ range m;  l : ℕ;  a✝ : l ∈ range n
  --> ⊢ ((C i l * ↑ν fun x => cos (↑l * (↑↑x * π / ↑(4 ^ q)))) * ↑μ fun x => cos (↑i * (↑↑x * π / ↑(4 ^ p)))) - 2.5 * (|C i l| * ↑((i ^ 1 * l ^ 0) ^ 2) / ↑((4 ^ p) ^ 2) + |C i l| * ↑((i ^ 0 * l ^ 1) ^ 2) / ↑((4 ^ q) ^ 2)) ≤ C i l * cos (↑l * y) * cos (↑i * x)
  have := le_of_abs_le (amul (le_refl |C i l|) (aadd (amul (a i) (abs_cos_le_one (l * y))) (amul (b l) (μ.bd fun y => abs_cos_le_one (i * (y * π / (4 ^ p : ℕ))))))); push_cast at this ⊢; lc this
def Xg (g) (x H : ℝ) := |x| ≤ 1 ∧ 0 ≤ H ∧ zz g x = (1 + H)⁻¹ ∧ 0 ≤ z0 g ∧ z0 g < z1 g
lemma Xg.ex (p : 0 ≤ H) (a : z0 g ≤ (1 + H)⁻¹) (b : (1 + H)⁻¹ ≤ z1 g) (c : 0 ≤ z0 g) (d : z0 g < z1 g) : ∃ x, Xg g x H :=
  have := sub_pos.2 d; ⟨(z0 g + z1 g - 2 * (1 + H)⁻¹) / (z1 g - z0 g), by rw [abs_div, abs_of_pos this, div_le_one this]; nl, p, by rw [zz]; fld, c, d⟩
lemma Xg.HX (X : Xg g x H) : HX g x = H := by simp [Numerics.HX, X.2.2.1]
lemma Xg.z (X : Xg g x H) : z0 g ≤ (1 + H)⁻¹ ∧ (1 + H)⁻¹ ≤ z1 g := by rw [← X.2.2.1, zz]; /-> ⊢ z0 g ≤ (z0 g + z1 g + (z0 g - z1 g) * x) / 2 ∧ (z0 g + z1 g + (z0 g - z1 g) * x) / 2 ≤ z1 g -/ nl [X.1, X.2.2.2]
def Ck (k) (F : ℕ → ℕ → ℕ → ℕ → ℕ → ℝ → ℝ → ℝ) := ((fun j v u t g s => FT k j v u t g s (Al (PK k j v) 1 s) (Al (PK k j v) 2 s) (Al (PK k j v) 3 s)) = fun j v u t g s h => F j v u t g s (xn 212 h)) ∧ ∀ j v u t g, Dg g (FD k j v u t g) (F j v u t g)
lemma lb0 : lb k j v u t g lo hi c ≤ 0 := min_le_left ..
lemma trunc {a R : ℕ → ℝ} (l : n ≤ m) (h : ∀ i, |a i| ≤ R i) : ∑ i ∈ range n, a i - ∑ i ∈ range (m - n), R (n + i) ≤ ∑ i ∈ range m, a i := by
  obtain ⟨k, rfl⟩ := Nat.le.dest l; rw [sum_range_add, n.add_sub_cancel_left, sub_eq_add_neg, ← sum_neg_distrib]; gcongr; /-> k : ℕ;  l : n ≤ n + k;  x : ℕ;  a✝ : x ∈ range k  ⊢ -R (n + x) ≤ a (n + x) -/ exact neg_le_of_abs_le (h _)
lemma Ck.lb {F} (C : Ck k F) (h : -1e50 < lb k j v u t g lo hi c) (i : s ∈ Set.Icc lo hi) (X : Xg g x H) (z : k % 2 = 1 ∧ g = 0 → Sx g (-1) ∧ 1 + x ≠ 0 ∧ ∀ s, F j v u t g s (-1) = 0) :
    lb k j v u t g lo hi c ≤ zz g x ^ FD k j v u t g 2 * F j v u t g s x / if k % 2 = 1 ∧ g = 0 then 1 + x else 1 := by
  revert h; unfold Numerics.lb; extract_lets m b n _ _ Z F' G R D A T W; intro h; by_cases l : 212 < n; norm_num [l] at h; grw [if_neg l, min_le_right]; rw [not_lt] at l; clear h
  --> m b n : ℕ;  s✝ : ℕ → ℝ;  L✝ : ℕ → ℕ → ℝ;  Z : ℕ → ℝ;  F' G : ℕ → ℕ → ℝ;  R D : ℕ → ℝ;  A : ℕ → ℕ → ℝ
  --> T : ℝ → ℕ → ℝ;  W : ℝ → ℝ;  l : n ≤ 212  ⊢ (if D 0 < c then -D 0 else W (D 0 * 1e-13 + 1e-99)) ≤ …
  obtain ⟨y, y1, rfl⟩ : ∃ y, |y| ≤ 1 ∧ (lo + hi + (hi - lo) * y) / 2 = s := by
    clear * - i; cases' le_or_gt (hi - lo) 0 with h h; /-> h : hi - lo ≤ 0 -/ exacts [⟨0, by simp, nlin⟩, ⟨(2 * s - lo - hi) / (hi - lo), by rw [abs_div, abs_of_pos h, div_le_one h]; nl, by fld⟩]
  --> ⊢ … ≤ zz g x ^ FD k j v u t g 2 * F j v u t g ((lo + hi + (hi - lo) * y) / 2) x / …
  have a x : arccos x ∈ Set.Icc 0 π := ⟨arccos_nonneg _, arccos_le_pi _⟩; have e {x} (h : |x| ≤ 1) := cos_arccos (abs_le.1 h).1 (abs_le.1 h).2
  --> e : ∀ {x : ℝ}, |x| ≤ 1 → cos (arccos x) = x
  apply le_of_le_of_eq (b := ∑ i ∈ range m, (∑ l ∈ range n, (∑ h ∈ range 212, dx l h * G i h) * cos (l * arccos x)) * cos (i * arccos y))
  --> ⊢ … ≤ ∑ i ∈ range m, (∑ l ∈ range n, (∑ h ∈ range 212, dx l h * G i h) * cos (↑l * arccos x)) * cos (↑i * arccos y)
  · have r i : |(∑ l ∈ range n, (∑ h ∈ range 212, dx l h * G i h) * cos (l * arccos x)) * cos (i * arccos y)| ≤ R i := by
      have (l h : ℕ) : |dx l h| ≤ 2 / 212 * 1 := amul (by split <;> norm_num) (by unfold Ch1; /-> l h : ℕ  ⊢ |if l = 0 then 1 else cos (↑l * (π / 2 - arcsin (xn 212 h)))| ≤ 1 -/ split <;> simp only [abs_cos_le_one, abs_one.le])
      grw [amul (abs_sum_le_sum_abs ..) (abs_cos_le_one _), sum_le_sum fun _ _ => amul ((abs_sum_le_sum_abs ..).trans (sum_le_sum fun _ _ => amul (this ..) le_rfl)) (abs_cos_le_one _)]
      --> ⊢ (∑ i_1 ∈ range n, (∑ i_2 ∈ range 212, 2 / 212 * 1 * |G i i_2|) * 1) * 1 ≤ R i
      simp [← mul_sum, R]; grw [l]; push_cast; /-> ⊢ 212 * (2 / 212 * ∑ i_1 ∈ range 212, |G i i_1|) ≤ 2 * ∑ i_1 ∈ range 212, |G i i_1| -/ linarith
    suffices ∀ z o, T z o ≤ _ by split; simpa [D] using trunc m.zero_le r; simp only [W]; split_ifs with _ h; /-> this : ∀ (z : ℝ) (o : ℕ), T z o ≤ ?m.1077 z o;  h✝ : ¬D 0 < c;  _ : rexp (-log (∑ h ∈ range 212, ∑ a ∈ range m, 1 / (|F' h a| + (D 0 * 1e-13 + 1e-99)) ^ 8) / 8) < ∑ h ∈ range 212, ∑ a ∈ range m, max (-F' h a) 0  ⊢ T (max (rexp (-log (∑ h ∈ range 212, ∑ a ∈ range m, 1 / (|F' h a| + (D 0 * 1e-13 + 1e-99)) ^ 8) / 8)) (c / 9)) 0 ≤ … -/ exacts [this .., h.trans (this ..), this .., this ..]
    --> ⊢ ∀ (z : ℝ) (o : ℕ), T z o ≤ …
    intro z o; dsimp -zeta only [T]; extract_lets M B N E p q w
    --> z : ℝ;  o M : ℕ;  B : ℕ → ℝ;  N : ℕ;  E : ℕ → ℕ → ℝ;  p q : ℕ;  w : ℝ
    --> ⊢ (if (∑ y ∈ range (4 ^ q + 1), ∑ w ∈ range (4 ^ p + 1), if ∑ i ∈ range M, V✝ y i * gr p w i < e✝ then 1 else 0) = 0 then 0 else -E 0 0 - w) ≤ …
    have := trunc (a := fun l => ∑ i ∈ range M, A i l * cos (l * arccos x) * cos (i * arccos y)) (n := N) (R := B) inf_le_left fun l => (abs_sum_le_sum_abs ..).trans (sum_le_sum fun _ _ => (amul (amul le_rfl (abs_cos_le_one _)) (abs_cos_le_one _)).trans (by simp))
    --> this : ∑ i ∈ range N, ∑ i_1 ∈ range M, A i_1 i * cos (↑i * arccos x) * cos (↑i_1 * arccos y) - ∑ i ∈ range (n - N), B (N + i) ≤ ∑ i ∈ range n, ∑ i_1 ∈ range M, A i_1 i * cos (↑i * arccos x) * cos (↑i_1 * arccos y)
    simp only [sum_comm (t := range M), ← sum_mul] at this
    --> this : ∑ x_1 ∈ range M, (∑ i ∈ range N, A x_1 i * cos (↑i * arccos x)) * cos (↑x_1 * arccos y) - ∑ i ∈ range (n - N), B (N + i) ≤ ∑ x_1 ∈ range M, (∑ i ∈ range n, A x_1 i * cos (↑i * arccos x)) * cos (↑x_1 * arccos y)
    exact le_trans (by have k := grid2 (c := w) A E (fun _ _ => rfl) p q (a y) (a x); exact (le_sub_iff_add_le.2 k).trans (by unfold w D A at *; linarith only [this])) (trunc (n := M) inf_le_left r)
  --> ⊢ ∑ i ∈ range m, (∑ l ∈ range n, (∑ h ∈ range 212, dx l h * G i h) * cos (↑l * arccos x)) * cos (↑i * arccos y) = …
  clear W T A; obtain ⟨d1, d2⟩ := C.2 j v u t g
  --> d1 : ∀ (x : ℝ), Pz ⊤ (FD k j v u t g 0) fun x_1 => F j v u t g x_1 x
  --> d2 : ∀ (s : ℝ), Pz (Sx g) (FD k j v u t g 1 + FD k j v u t g 2) fun x => zz g x ^ FD k j v u t g 2 * F j v u t g s x
  let w (x : ℝ) := if k % 2 = 1 ∧ g = 0 then 1 + x else 1; let f y x := zz g x ^ b * F j v u t g ((lo + hi + (hi - lo) * y) / 2) x / w x
  have A : Pz ⊤ (if lo = hi then 0 else FD k j v u t g 0) (f · x) := by
    split_ifs with e; simp [f, e, Pz.c']; obtain ⟨p, a, e⟩ := d1 x
    --> e✝ : ¬lo = hi;  p : Polynomial ℝ;  a : p.natDegree ≤ FD k j v u t g 0
    --> e : ∀ (x_1 : ℝ), ⊤ x_1 → (fun x_2 => F j v u t g x_2 x) x_1 = Polynomial.eval x_1 p
    --> ⊢ Pz ⊤ (FD k j v u t g 0) fun x_1 => f x_1 x
    exact ⟨(zz g x ^ b / w x) • p.comp (.C ((hi - lo) / 2) * .X + .C ((lo + hi) / 2)), by grw [Polynomial.natDegree_smul_le, p.natDegree_comp_le, Polynomial.natDegree_linear_le, a, mul_one], fun _ _ => by simp [f, e]; /-> x✝ : ⊤ x✝¹  ⊢ zz g x ^ b * Polynomial.eval ((lo + hi + (hi - lo) * x✝¹) / 2) p / w x = zz g x ^ b / w x * Polynomial.eval ((hi - lo) / 2 * x✝¹ + (lo + hi) / 2) p -/ ring_nf⟩
  have B y : Pz (fun x => Sx g x ∧ w x ≠ 0) (FD k j v u t g 1 + b) (f y) := by
    obtain ⟨p, a, e⟩ := d2 ((lo + hi + (hi - lo) * y) / 2); simp only [f, w] at e ⊢; split_ifs with h; swap; /-> p : Polynomial ℝ;  a : p.natDegree ≤ FD k j v u t g 1 + FD k j v u t g 2;  e : ∀ (x : ℝ), Sx g x → zz g x ^ FD k j v u t g 2 * F j v u t g ((lo + hi + (hi - lo) * y) / 2) x = Polynomial.eval x p;  h : ¬(k % 2 = 1 ∧ g = 0)  ⊢ Pz (fun x => Sx g x ∧ 1 ≠ 0) (FD k j v u t g 1 + b) fun x => zz g x ^ b * F j v u t g ((lo + hi + (hi - lo) * y) / 2) x / 1 -/ exact ⟨p, a, fun x h => (div_one _).trans (e x h.1)⟩
    --> p : Polynomial ℝ;  a : p.natDegree ≤ FD k j v u t g 1 + FD k j v u t g 2
    --> e : ∀ (x : ℝ), Sx g x → zz g x ^ FD k j v u t g 2 * F j v u t g ((lo + hi + (hi - lo) * y) / 2) x = Polynomial.eval x p
    --> h : k % 2 = 1 ∧ g = 0
    --> ⊢ Pz (fun x => Sx g x ∧ 1 + x ≠ 0) (FD k j v u t g 1 + b) fun x => zz g x ^ b * F j v u t g ((lo + hi + (hi - lo) * y) / 2) x / (1 + x)
    refine ⟨p /ₘ (.X - .C (-1)), (Polynomial.natDegree_le_natDegree (p.degree_divByMonic_le _)).trans a, fun x k => ?_⟩
    --> C : Ck k✝ F;  X : Xg g x✝ H
    --> z : k✝ % 2 = 1 ∧ g = 0 → Sx g (-1) ∧ 1 + x✝ ≠ 0 ∧ ∀ (s : ℝ), F j v u t g s (-1) = 0
    --> d1 : ∀ (x : ℝ), Pz ⊤ (FD k✝ j v u t g 0) fun x_1 => F j v u t g x_1 x
    --> d2 : ∀ (s : ℝ), Pz (Sx g) (FD k✝ j v u t g 1 + FD k✝ j v u t g 2) fun x => zz g x ^ FD k✝ j v u t g 2 * F j v u t g s x
    --> A : Pz ⊤ (if lo = hi then 0 else FD k✝ j v u t g 0) fun x => f x x✝
    --> a : p.natDegree ≤ FD k✝ j v u t g 1 + FD k✝ j v u t g 2
    --> e : ∀ (x : ℝ), Sx g x → zz g x ^ FD k✝ j v u t g 2 * … = Polynomial.eval x p;  h : k✝ % 2 = 1 ∧ g = 0
    --> k : (fun x => Sx g x ∧ 1 + x ≠ 0) x
    --> ⊢ (fun x => …) x = Polynomial.eval x (p /ₘ (Polynomial.X - Polynomial.C (-1)))
    beta_reduce; rw [e x k.1, div_eq_iff k.2]; nth_rw 1 [← p.mul_divByMonic_eq_iff_isRoot.2 ((e _ (z h).1).symm.trans (by simp [z h]))]; simp; /-> ⊢ (x + 1) * Polynomial.eval x (p /ₘ (Polynomial.X + 1)) = Polynomial.eval x (p /ₘ (Polynomial.X + 1)) * (1 + x) -/ ring
  have B y := (B y).dct (x := arccos x) l (fun h l => by
    --> y1 : |y✝| ≤ 1;  i : (lo + hi + (hi - lo) * y✝) / 2 ∈ Set.Icc lo hi;  h : ℕ;  l : h < 212
    --> ⊢ Sx g (xn 212 h) ∧ w (xn 212 h) ≠ 0
    have : -1 < xn 212 h ∧ xn 212 h < 1 := by
      have := l.pos; rw [← cos_pi, ← cos_zero]; have a : ↑(2 * h + 1) * π / (2 * 212 : ℕ) < π := by field_simp; norm_cast; /-> this : 0 < 212  ⊢ 2 * h + 1 < 2 * 212 -/ omega
      --> this : 0 < 212  ⊢ cos π < xn 212 h ∧ xn 212 h < cos 0
      exact ⟨cos_lt_cos_of_nonneg_of_le_pi pos le_rfl a, cos_lt_cos_of_nonneg_of_le_pi le_rfl a.le pos⟩
    have o := X.2.2.2; simp only [Sx, zz, w]; clear * - this o; exact ⟨nlin, by split <;> linarith⟩) (by rw [e X.1, Sx, X.2.2.1]; have := X.2.1; /-> y1 : |y✝| ≤ 1;  i : (lo + hi + (hi - lo) * y✝) / 2 ∈ Set.Icc lo hi;  this : 0 ≤ H  ⊢ (|x| ≤ 1 ∧ 0 < (1 + H)⁻¹) ∧ w x ≠ 0 -/ exact ⟨⟨X.1, pos⟩, by unfold w; split; /-> h✝ : k % 2 = 1 ∧ g = 0  ⊢ 1 + x ≠ 0 -/ exacts [(z ‹_›).2.1, pos]⟩)
  --> B : ∀ (y : ℝ), f y (cos (arccos x)) = ∑ l ∈ range (FD k j v u t g 1 + b + 1), (∑ h ∈ range 212, dw 212 l h * f y (xn 212 h)) * cos (↑l * arccos x)
  have A := A.dct (x := arccos y) (Nat.lt_succ_self _) (by simp) trivial; rw [e y1] at A; rw [e X.1] at B
  --> B : ∀ (y : ℝ), f y x = …
  --> A : f y x = ∑ l ∈ range (… + 1), (∑ h ∈ range (if lo = hi then 0 else FD k j v u t g 0).succ, dw (if lo = hi then 0 else FD k j v u t g 0).succ l h * f (xn (if lo = hi then 0 else FD k j v u t g 0).succ h) x) * cos (↑l * arccos y)
  refine .symm (A.trans (sum_congr rfl fun i _ => ?_)); congr 1; simp only [B, G, sum_mul, mul_sum]; rw [← sum_comm_cycle]; congr! 3 with l _ h _ a k; rw [dy, if_pos (mem_range.1 k), dx]; have := C.1; simp only [funext_iff] at this; simp +zetaDelta only [this, Nat.succ_eq_add_one,zz_a, zz]; ring
variable [Fc]
@[simp] lemma zc : z1 0 = 1 ∧ z0 0 = 0.125 ∧ z1 1 = 0.125 ∧ z0 1 = 0 ∧ rn 0 = 0 := have ⟨a, b, c, d, e, _⟩ := Fc.h.1; ⟨a, b, c, d, e⟩
lemma X0 : Xg 0 (-1) 0 := by norm_num [Xg, zz]
lemma exX (p : 0 ≤ H) : ∃ g < 2, ∃ x, Xg g x H := (le_total 0.125 (1 + H)⁻¹).elim (fun h => ⟨0, pos, Xg.ex p (by simpa) (by simp; nl) (by norm_num) (by norm_num)⟩) fun h => ⟨1, by simp, Xg.ex p (by simp; positivity) (by simpa) (by simp) (by norm_num)⟩
lemma Xg.tl (X : Xg 1 x H) : 7 ≤ H := by have := X.z.2; simp at this; /-> this : (1 + H)⁻¹ ≤ 0.125 -/ nl [X.2.1]
lemma Ck.nn {F} (C : Ck k F) (h : 0 ≤ Numerics.lb k j v u t g lo hi c) (i : s ∈ Set.Icc lo hi) (X : Xg g x H) (z : k % 2 = 0 ∨ ∀ s, F j v u t 0 s (-1) = 0) : 0 ≤ F j v u t g s x := by
  have p : 0 < zz g x := by rw [X.2.2.1]; have := X.2.1; /-> this : 0 ≤ H  ⊢ 0 < (1 + H)⁻¹ -/ positivity
  have a z := h.trans (C.lb lin i X z); split_ifs at a with e; swap; /-> e : ¬(k % 2 = 1 ∧ g = 0);  a : (k % 2 = 1 ∧ g = 0 → Sx g (-1) ∧ 1 + x ≠ 0 ∧ ∀ (s : ℝ), F j v u t g s (-1) = 0) → 0 ≤ zz g x ^ FD k j v u t g 2 * F j v u t g s x / 1 -/ simpa [e, p] using a
  --> e : k % 2 = 1 ∧ g = 0
  --> a : (k % 2 = 1 ∧ g = 0 → Sx g (-1) ∧ 1 + x ≠ 0 ∧ ∀ (s : ℝ), F j v u t g s (-1) = 0) → 0 ≤ zz g x ^ FD k j v u t g 2 * F j v u t g s x / (1 + x)
  obtain ⟨e, rfl⟩ := e; have z := z.resolve_left (by omega); rcases (abs_le.1 X.1).1.eq_or_lt with rfl | l; /-> e : k % 2 = 1;  h : 0 ≤ Numerics.lb k j v u t 0 lo hi c;  z : ∀ (s : ℝ), F j v u t 0 s (-1) = 0;  X : Xg 0 (-1) H;  p : 0 < zz 0 (-1);  a : (k % 2 = 1 ∧ 0 = 0 → Sx 0 (-1) ∧ 1 + -1 ≠ 0 ∧ ∀ (s : ℝ), F j v u t 0 s (-1) = 0) → 0 ≤ zz 0 (-1) ^ FD k j v u t 0 2 * F j v u t 0 s (-1) / (1 + -1)  ⊢ 0 ≤ F j v u t 0 s (-1) -/ rw [z]
  --> e : k % 2 = 1;  h : 0 ≤ Numerics.lb k j v u t 0 lo hi c;  X : Xg 0 x H;  p : 0 < zz 0 x
  --> a : (k % 2 = 1 ∧ 0 = 0 → Sx 0 (-1) ∧ 1 + x ≠ 0 ∧ ∀ (s : ℝ), F j v u t 0 s (-1) = 0) → 0 ≤ zz 0 x ^ FD k j v u t 0 2 * F j v u t 0 s x / (1 + x)
  --> z : ∀ (s : ℝ), F j v u t 0 s (-1) = 0;  l : -1 < x  ⊢ 0 ≤ F j v u t 0 s x
  have l : 0 < 1 + x := lin; simpa [le_div_iff₀ l, p] using a fun _ => ⟨by simp [Sx, X0.2.2.1], l.ne', z⟩
def Exb (p) (lo hi y : ℝ) (F : ℕ → ℝ → ℝ → ℝ) := ∃ A B n, 0 ≤ A ∧ 0 ≤ B ∧ A + B * Numerics.mt p n ≤ y ∧ ∀ s ∈ Set.Icc lo hi, ∀ g < 2, ∀ x H, Xg g x H → -F g s x ≤ A + B * H ^ n
lemma Ck.exb {F} (C : Ck k F) (e : k % 2 = 0) (h : -y ≤ ex k j v u t p lo hi y ∧ y ≤ 1) : Exb p lo hi y (F j v u t) := by
  have a g c := neg_nonneg.2 (lb0 : Numerics.lb k j v u t g lo hi c ≤ 0); have c g c h s x H i X := C.lb (c := c) (j := j) (v := v) (u := u) (t := t) h (i : s ∈ Set.Icc lo hi) (X : Xg g x H) (by omega)
  --> a : ∀ (g : ℕ) (c : ℝ), 0 ≤ -Numerics.lb k j v u t g lo hi c
  --> c : ∀ (g : ℕ) (c : ℝ), -1e50 < Numerics.lb k j v u t g lo hi c → ∀ (s x H : ℝ), s ∈ Set.Icc lo hi → Xg g x H → Numerics.lb k j v u t g lo hi c ≤ zz g x ^ FD k j v u t g 2 * F j v u t g s x / if k % 2 = 1 ∧ g = 0 then 1 + x else 1
  rw [ex] at h; generalize FD k j v u t = b, Numerics.lb k j v u t = L at a c h; have a0 := a 0 (-1); have a1 := a 1 (y / tau p (b 1 2)); generalize y / _ = w at h a1; have ⟨t1, t2⟩ := max_le_iff.1 (le_refl (tau p (b 1 2)))
  --> b : ℕ → ℕ → ℕ;  L : ℕ → ℝ → ℝ → ℝ → ℝ;  a : ∀ (g : ℕ) (c : ℝ), 0 ≤ -L g lo hi c
  --> c : ∀ (g : ℕ) (c : ℝ), -1e50 < L g lo hi c → ∀ (s x H : ℝ), s ∈ Set.Icc lo hi → Xg g x H → L g lo hi c ≤ zz g x ^ b g 2 * F j v u t g s x / …
  --> a0 : 0 ≤ -L 0 lo hi (-1);  w : ℝ
  --> h : -y ≤ ↑(8 ^ b 0 2) * L 0 lo hi (-1) + tau p (b 1 2) * L 1 lo hi w ∧ y ≤ 1;  a1 : 0 ≤ -L 1 lo hi w
  --> t1 : ↑(8 ^ b 1 2) * Numerics.mt p (pn p + b 1 2) / 7 ^ (pn p + b 1 2) ≤ tau p (b 1 2)
  --> t2 : 1e-30 ≤ tau p (b 1 2)
  refine ⟨8 ^ b 0 2 * -L 0 lo hi (-1), 8 ^ b 1 2 * -L 1 lo hi w / 7 ^ (pn p + b 1 2), pn p + b 1 2, pos, pos, by push_cast at h t1; lc h.1 + -L 1 lo hi w * t1, fun s i g l x H X => ?_⟩
  --> s : ℝ;  i : s ∈ Set.Icc lo hi;  g : ℕ;  l : g < 2;  x H : ℝ;  X : Xg g x H
  --> ⊢ -F j v u t g s x ≤ 8 ^ b 0 2 * -L 0 lo hi (-1) + 8 ^ b 1 2 * -L 1 lo hi w / 7 ^ (pn p + b 1 2) * H ^ (pn p + b 1 2)
  have H0 := X.2.1; have z := X.z; have c := c g (if g = 0 then -1 else w) (by have := one_le_pow₀ (n := b 0 2) (a := (8 : ℝ)) lin; push_cast at h; clear t1 z; interval_cases g <;> simp only [one_ne_zero, reduceIte] <;> nl) s x H i X
  --> H0 : 0 ≤ H;  z : z0 g ≤ (1 + H)⁻¹ ∧ (1 + H)⁻¹ ≤ z1 g;  c : L g lo hi (if g = 0 then -1 else w) ≤ …
  simp [e, X.2.2.1] at c; rw [le_inv_mul_iff₀ pos] at c; grw [← c, ← mul_neg]; interval_cases g <;> simp only [one_ne_zero, reduceIte]
  --> l : 0 < 2;  X : Xg 0 x H;  z : z0 0 ≤ (1 + H)⁻¹ ∧ (1 + H)⁻¹ ≤ z1 0
  --> c : (1 + H) ^ b 0 2 * L 0 lo hi (if 0 = 0 then -1 else w) ≤ F j v u t 0 s x
  --> ⊢ (1 + H) ^ b 0 2 * -L 0 lo hi (-1) ≤ …
  · grw [show 1 + H ≤ 8 by simp at z; clear * - z H0; nl]; /-> ⊢ 8 ^ b 0 2 * -L 0 lo hi (-1) ≤ … -/ exact le_add_of_nonneg_right pos
  --> l : 1 < 2;  X : Xg 1 x H;  z : z0 1 ≤ (1 + H)⁻¹ ∧ (1 + H)⁻¹ ≤ z1 1
  --> c : (1 + H) ^ b 1 2 * L 1 lo hi (if 1 = 0 then -1 else w) ≤ F j v u t 1 s x
  --> ⊢ (1 + H) ^ b 1 2 * -L 1 lo hi w ≤ …
  grw [show 1 + H ≤ 8 * (H / 7) by linarith [X.tl], ← mul_one (_ ^ b 1 2), one_le_pow₀ (n := pn p) (a := H / 7) (by linarith [X.tl])]
  --> ⊢ (8 * (H / 7)) ^ b 1 2 * (H / 7) ^ pn p * -L 1 lo hi w ≤ …
  exact le_add_of_nonneg_of_le pos (by simp only [mul_pow, div_pow, pow_add]; /-> ⊢ 8 ^ b 1 2 * (H ^ b 1 2 / 7 ^ b 1 2) * (H ^ pn p / 7 ^ pn p) * -L 1 lo hi w ≤ 8 ^ b 1 2 * -L 1 lo hi w / (7 ^ pn p * 7 ^ b 1 2) * (H ^ pn p * H ^ b 1 2) -/ fld)
lemma hr_eq : hr j v k n x = ∑ i ∈ range n, cf j v (k + i) * x ^ i := by
  induction' n with n h generalizing k; simp [(hr0 (n := 0)).1]; rw [hr0.2, h, sum_range_succ', add_comm, mul_sum]; simp; congr! 1; /-> h : ∀ {k : ℕ}, hr j v k n x = ∑ i ∈ range n, cf j v (k + i) * x ^ i;  a✝ : x✝ ∈ range n  ⊢ x * (cf j v (k + 1 + x✝) * x ^ x✝) = cf j v (k + (x✝ + 1)) * x ^ (x✝ + 1) -/ ring_nf
def Rw (r d) (H : ℝ) := ∑ i ∈ range (rn r + d), cf r d i * (1 - 2 * (1 + H)⁻¹) ^ i + sl r * if d = 0 then H else 0 ^ (d - 1)
lemma Xg.HL (X : Xg g x H) (d) : HL d g x = if d = 0 then H else 0 ^ (d - 1) := by simp [Numerics.HL, X.HX]
lemma Xg.rw (X : Xg g x H) (r d) : rw0 r d g x = Rw r d H := by simp [rw0, X.HL, hr_eq, X.2.2.1, Rw]
lemma Xg.ro (X : Xg g x H) (r d) : ro r d g x = Rw r d H := by simp +contextual [Numerics.ro, rw1, X.rw]
lemma cfd (r d) (x : ℝ) : ∑ i ∈ range (rn r + (d + 1)), cf r (d + 1) i * x ^ i = ∑ i ∈ range (rn r + d), cf r d i * (i * x ^ (i - 1) * ((1 - x) ^ 2 / 2)) := by
  have z k (h : rn r + d ≤ k) : cf r d k = 0 := by rw [cf, if_pos h]
  suffices ∀ n ≤ rn r + d, ∑ i ∈ range (n + 1), cf r (d + 1) i * x ^ i = ∑ i ∈ range n, cf r d i * (i * x ^ (i - 1) * ((1 - x) ^ 2 / 2)) + cf r d n * n * (x ^ (n - 1) / 2 - x ^ n) + cf r d (n + 1) * (n + 1) * x ^ n / 2 by simp [← add_assoc, this, z]
  intro n l; induction' n with n h <;> rw [sum_range_succ, cf, if_neg (by omega)]; simp; rw [h (by omega), sum_range_succ]; /-> n : ℕ;  h : n ≤ rn r + d → ∑ i ∈ range (n + 1), cf r (d + 1) i * x ^ i = ∑ i ∈ range n, cf r d i * (↑i * x ^ (i - 1) * ((1 - x) ^ 2 / 2)) + cf r d n * ↑n * (x ^ (n - 1) / 2 - x ^ n) + cf r d (n + 1) * (↑n + 1) * x ^ n / 2;  l : n + 1 ≤ rn r + d  ⊢ (long) -/ cases n <;> simp <;> ring
@[simp] lemma Rw1 (r) : Rw r 1 0 = 0 := by
  rw [Rw, cfd, sl]; simp [← sum_add_distrib]; refine sum_eq_zero fun i _ => ?_; cases i <;> simp; /-> x✝ : n✝ + 1 ∈ range (rn r)  ⊢ cf r 0 (n✝ + 1) * ((↑n✝ + 1) * (1 - 2) ^ n✝ * (2 ^ 2 / 2)) + cf r 0 (n✝ + 1) * (2 * (↑n✝ + 1) * (-1) ^ (n✝ + 1)) = 0 -/ ring
macro "nz " f:ident : tactic => `(tactic| simp [$f:ident, EL, she, sha, ev, kf, X0.ro, X0.HL, X0.HX, X0.2.2.1] <;> (rcases ‹_ ∨ _› with h | h <;> simp [h]))
open Lean in elab "kernel_exact " t:term : tactic => Elab.Tactic.withMainContext do (← Elab.Tactic.getMainGoal).assign (← Elab.Tactic.elabTerm t none)
end Z
end Q
end
end

section -- Q.Fx
noncomputable section
open Finset Real Filter Topology
set_option autoImplicit false
set_option maxHeartbeats 400000
namespace Q open Pr
namespace Z open Numerics
variable {a b e e' m m' p p' n u h g : ℕ} {x y w H : ℝ} {V E M P d S : ℕ → ℕ} {f : ℕ → ℝ} {F : ℝ → ℝ}
lemma zrk (a) : ∃ n, a = 2 * n + 0 ∨ a = 2 * n + 1 := a.even_or_odd'
lemma zr_eq : zr a = (if a % 2 = 0 then (a / 2 : ℕ) else -(a / 2 : ℕ) : ℤ) / 2 ^ 57 := by rw [zr]; generalize a / 2 = n; /-> n : ℕ  ⊢ (1 - 2 * ↑(a % 2)) * ↑n / 144115188075855872 = ↑(if a % 2 = 0 then ↑n else -↑n) / 2 ^ 57 -/ cases' a.mod_two_eq_zero_or_one with h h <;> norm_num [h]
lemma zr_ab : |zr a| = (a / 2 : ℕ) / 2 ^ 57 := by rw [zr_eq]; generalize a / 2 = n; /-> n : ℕ  ⊢ |↑(if a % 2 = 0 then ↑n else -↑n) / 2 ^ 57| = ↑n / 2 ^ 57 -/ split <;> simp [abs_div]
lemma zr_le (h : a / 2 + 1 ≤ m) : |zr a| ≤ (m - 1) / 2 ^ 57 := by grw [zr_ab, ← h]; /-> ⊢ ↑(a / 2) / 2 ^ 57 ≤ (↑(a / 2 + 1) - 1) / 2 ^ 57 -/ simp
lemma zr_a : zr (za a b) = zr a + zr b := by simp only [zr_eq, ← add_div, ← Int.cast_add, za]; congr 2; /-> ⊢ (if (max a b + min a b / 2 * 4 * ((a % 2 + b % 2 + 1) % 2) - min a b / 2 * 2) % 2 = 0 then ↑((max a b + min a b / 2 * 4 * ((a % 2 + b % 2 + 1) % 2) - min a b / 2 * 2) / 2) else -↑((max a b + min a b / 2 * 4 * ((a % 2 + b % 2 + 1) % 2) - min a b / 2 * 2) / 2)) = (if a % 2 = 0 then ↑(a / 2) else -↑(a / 2)) + if b % 2 = 0 then ↑(b / 2) else -↑(b / 2) -/ cases' (a % 2 + b % 2 + 1).mod_two_eq_zero_or_one with h h <;> rw [h] <;> grind only [= Nat.max_def, = Nat.min_def]
lemma zr_n : zr (zn a) = -zr a := by simp only [zr_eq, ← neg_div, ← Int.cast_neg, zn]; congr 2; /-> ⊢ (if (a / 2 * 2 + (a + 1) % 2) % 2 = 0 then ↑((a / 2 * 2 + (a + 1) % 2) / 2) else -↑((a / 2 * 2 + (a + 1) % 2) / 2)) = -if a % 2 = 0 then ↑(a / 2) else -↑(a / 2) -/ grind only
lemma zr_k : zr (2 * n + a % 2) = (-1) ^ a * n / 2 ^ 57 := by rw [zr, neg_one_pow_eq_pow_mod_two]; /-> ⊢ (1 - 2 * ↑((2 * n + a % 2) % 2)) * ↑((2 * n + a % 2) / 2) / 144115188075855872 = (-1) ^ (a % 2) * ↑n / 2 ^ 57 -/ cases' a.mod_two_eq_zero_or_one with h h <;> norm_num [h, Nat.mul_add_div]
lemma zr_s (a) : zr a = (-1) ^ a * (a / 2 : ℕ) / 2 ^ 57 := by rw [← zr_k, a.div_add_mod]
lemma ndv (a b : ℕ) : |(a / b : ℝ) - (a / b : ℕ)| ≤ 1 := Nat.floor_div_eq_div (K := ℝ) a b ▸ Nat.abs_sub_floor_le pos
lemma ndu (a b : ℕ) : (a / b : ℝ) ≤ (a / b : ℕ) + 1 := sub_le_iff_le_add'.1 (le_of_abs_le (ndv a b))
lemma zr_m (a b) : |zr a * zr b - zr (zm a b)| ≤ 2 / 2 ^ 57 := by
  rw [zm, ← Nat.add_mod, zr_k, zr_s a, zr_s b, ← a.div_div_eq_div_mul 2 536870912, ← b.div_div_eq_div_mul 2 268435456]; generalize a / 2 = m, b / 2 = n
  --> m n : ℕ
  --> ⊢ |(-1) ^ a * ↑m / 2 ^ 57 * ((-1) ^ b * ↑n / 2 ^ 57) - (-1) ^ (a + b) * ↑(m / 536870912 * (n / 268435456) + (m / 536870912 * (n % 268435456) * 2 + m % 536870912 * (n / 268435456)) / 536870912) / 2 ^ 57| ≤ 2 / 2 ^ 57
  conv_lhs => enter [1, 1]; rw [← m.div_add_mod 536870912, ← n.div_add_mod 268435456]
  --> ⊢ |(-1) ^ a * ↑(536870912 * (m / 536870912) + m % 536870912) / 2 ^ 57 * ((-1) ^ b * ↑(268435456 * (n / 268435456) + n % 268435456) / 2 ^ 57) - …| ≤ 2 / 2 ^ 57
  have k (a b : ℕ) (h : 0 < b) : |((a % b : ℕ) : ℝ)| ≤ b := by simp [(a.mod_lt h).le]
  exact acg (adiv (c := 2 ^ 57) (amul (abs_neg_one_pow (a + b)).le (aadd (ndv (m / 536870912 * (n % 268435456) * 2 + m % 536870912 * (n / 268435456)) 536870912) (adiv (c := 2 ^ 57) (amul (k m 536870912 pos) (k n 268435456 pos)))))) (by push_cast; ring) (by norm_num)
def Ap (a e m p : ℕ) (x : ℝ) := p = 0 → |x - zr a| ≤ e / 2 ^ 57 ∧ |x| ≤ m / 2 ^ 57 ∧ |zr a| ≤ m / 2 ^ 57
def Qp (u a e _ p : ℕ) (x : ℝ) := p = 0 → 0 ≤ x ∧ x ≤ ((u + 1) / 2 ^ 57) ^ 2 * (1.02 * a + 51 * e)
macro "wt" : tactic => `(tactic| (simp [om, oW, Numerics.sw] <;> (try split) <;> with_unfolding_all ring))
namespace Ap
lemma zero : Ap 0 0 0 0 0 := by simp [Ap, zr]
lemma ex : Ap a 0 (a / 2 + 1) 0 (zr a) := fun _ => by simp; grw [zr_le le_rfl]; push_cast; /-> ⊢ (↑(a / 2) + 1 - 1) / 2 ^ 57 ≤ (↑(a / 2) + 1) / 2 ^ 57 -/ linarith
lemma cv : Ap a 1 m (zp x a m) x := fun h => by
  --> ⊢ |x - zr a| ≤ ↑1 / 2 ^ 57 ∧ |x| ≤ ↑m / 2 ^ 57 ∧ |zr a| ≤ ↑m / 2 ^ 57
  unfold zp at h; split_ifs at h with k; have := zr_le k.2; /-> k : |x - zr a| ≤ 1 / 144115188075855872 ∧ a / 2 + 1 ≤ m;  h : 0 = 0;  this : |zr a| ≤ (↑m - 1) / 2 ^ 57 -/ exact ⟨k.1.trans (by norm_num), acg (aadd k.1 this), this.trans lin⟩
lemma ah (H : h < 104) : Ap (V h) 1 m (∑ h ∈ range 104, zp (f h) (V h) m) (f h) := fun e => cv (sum_eq_zero_iff.1 e h (mem_range.2 H))
lemma add (h : Ap a e m p x) (k : Ap b e' m' p' y) : Ap (za a b) (e + e') (m + m') (p + p') (x + y) := fun z => by
  --> ⊢ |x + y - zr (za a b)| ≤ ↑(e + e') / 2 ^ 57 ∧ |x + y| ≤ ↑(m + m') / 2 ^ 57 ∧ |zr (za a b)| ≤ ↑(m + m') / 2 ^ 57
  have ⟨a, b, c⟩ := h (by omega); have ⟨u, v, w⟩ := k (by omega); push_cast [zr_a]; /-> h : Ap a✝ e m p x;  k : Ap b✝ e' m' p' y;  a : |x - zr a✝| ≤ ↑e / 2 ^ 57;  b : |x| ≤ ↑m / 2 ^ 57;  c : |zr a✝| ≤ ↑m / 2 ^ 57;  u : |y - zr b✝| ≤ ↑e' / 2 ^ 57;  v : |y| ≤ ↑m' / 2 ^ 57;  w : |zr b✝| ≤ ↑m' / 2 ^ 57  ⊢ |x + y - (zr a✝ + zr b✝)| ≤ (↑e + ↑e') / 2 ^ 57 ∧ |x + y| ≤ (↑m + ↑m') / 2 ^ 57 ∧ |zr a✝ + zr b✝| ≤ (↑m + ↑m') / 2 ^ 57 -/ exact ⟨acg (aadd a u), acg (aadd b v), acg (aadd c w)⟩
lemma sub (h : Ap a e m p x) (k : Ap b e' m' p' y) : Ap (za a (zn b)) (e + e') (m + m') (p + p') (x - y) := h.add fun z => by simpa [zr_n, neg_add_eq_sub, abs_sub_comm] using k z
lemma mul (h : Ap a e m p x) (k : Ap b e' m' p' y) : Ap (zm a b) ((e * (m' / 562949953421312 + 1) + e' * (m / 562949953421312 + 1)) / 256 + 3) (zm (2 * m) (2 * m') / 2 + 4) (p + p') (x * y) := fun z => by
  --> ⊢ |x * y - zr (zm a b)| ≤ ↑((e * (m' / 562949953421312 + 1) + e' * (m / 562949953421312 + 1)) / 256 + 3) / 2 ^ 57 ∧ |x * y| ≤ ↑(zm (2 * m) (2 * m') / 2 + 4) / 2 ^ 57 ∧ |zr (zm a b)| ≤ ↑(zm (2 * m) (2 * m') / 2 + 4) / 2 ^ 57
  have q := zr_m a b; have ⟨a, b, c⟩ := h (by omega); have ⟨u, v, w⟩ := k (by omega); have i := ndu (e * (m' / 562949953421312 + 1) + e' * (m / 562949953421312 + 1)) 256; have j := le_of_abs_le (aadd (zr_m (2 * m) (2 * m')) (@zr_ab (zm (2 * m) (2 * m'))).le); rw [sub_add_cancel] at j; norm_num [zr] at j; push_cast at i j ⊢
  --> h : Ap a✝ e m p x;  k : Ap b✝ e' m' p' y;  q : |zr a✝ * zr b✝ - zr (zm a✝ b✝)| ≤ 2 / 2 ^ 57
  --> a : |x - zr a✝| ≤ ↑e / 2 ^ 57;  b : |x| ≤ ↑m / 2 ^ 57;  c : |zr a✝| ≤ ↑m / 2 ^ 57
  --> u : |y - zr b✝| ≤ ↑e' / 2 ^ 57;  v : |y| ≤ ↑m' / 2 ^ 57;  w : |zr b✝| ≤ ↑m' / 2 ^ 57
  --> j : ↑m / 144115188075855872 * (↑m' / 144115188075855872) ≤ 1 / 72057594037927936 + ↑(zm (2 * m) (2 * m') / 2) / 144115188075855872
  --> i : (↑e * (↑(m' / 562949953421312) + 1) + ↑e' * (↑(m / 562949953421312) + 1)) / 256 ≤ ↑((e * (m' / 562949953421312 + 1) + e' * (m / 562949953421312 + 1)) / 256) + 1
  --> ⊢ |x * y - zr (zm a✝ b✝)| ≤ (↑(… / 256) + 3) / 2 ^ 57 ∧ |x * y| ≤ (↑(zm (2 * m) (2 * m') / 2) + 4) / 2 ^ 57 ∧ |zr (zm a✝ b✝)| ≤ (↑(zm (2 * m) (2 * m') / 2) + 4) / 2 ^ 57
  exact ⟨acg (aadd (aadd (amul a v) (amul u c)) q) (by ring) (by have a := ndu m 562949953421312; have b := ndu m' 562949953421312; push_cast at a b; lc (i + ((e : ℝ) * b + (e' : ℝ) * a) / 256) / 2 ^ 57), acg (amul b v), acg (asub (amul c w) q)⟩
lemma sq (h : Ap a e m p x) : Ap (zm a a) ((e * (m / 562949953421312 + 1) + e * (m / 562949953421312 + 1)) / 256 + 3) (zm (2 * m) (2 * m) / 2 + 4) (p + p) (x ^ 2) := pow_two x ▸ h.mul h
lemma div (h : Ap a e m p x) (k : w = b) : Ap (zd a b) (e / b + 2) (m / b + 1) p (x / w) := fun z => by
  --> ⊢ |x / w - zr (zd a b)| ≤ ↑(e / b + 2) / 2 ^ 57 ∧ |x / w| ≤ ↑(m / b + 1) / 2 ^ 57 ∧ |zr (zd a b)| ≤ ↑(m / b + 1) / 2 ^ 57
  subst k; have ⟨u, v, w⟩ := h z; have k {x : ℝ} (h : |x| ≤ m / 2 ^ 57) : |x / b| ≤ (m / b + 1 : ℕ) / 2 ^ 57 := (adiv h).trans (by simp; lc ndu m b / 2 ^ 57); refine ⟨acg (aadd (adiv (c := b) u) (adiv (c := 2 ^ 57) (amul (abs_neg_one_pow a).le (ndv (a / 2) b)))) (by rw [zd, zr_k, zr_s]; ring) (by simp; lc ndu e b / 2 ^ 57), k v, (k w).trans' ?_⟩
  --> u : |x - zr a| ≤ ↑e / 2 ^ 57;  v : |x| ≤ ↑m / 2 ^ 57;  w : |zr a| ≤ ↑m / 2 ^ 57
  --> ⊢ |zr (zd a b)| ≤ |zr a / ↑b|
  simp only [abs_div, zr_ab, b.abs_cast]; rw [div_right_comm]; gcongr; grw [← Nat.cast_div_le, zd, Nat.cast_le]; /-> ⊢ (2 * (a / 2 / b) + a % 2) / 2 ≤ a / 2 / b -/ omega
lemma cut {c} [Decidable c] (h : Ap a e m p x) : Ap (ite c a 0) (ite c e m) m p x := fun z => by split; exact h z; simp [zr, h z]; /-> h✝ : ¬c  ⊢ 0 ≤ ↑m / 2 ^ 57 -/ positivity
lemma ite {c} [Decidable c] (h : Ap a e m p x) (k : Ap b e' m' p' y) : Ap (ite c a b) (ite c e e') (ite c m m') (ite c p p') (ite c x y) := by split_ifs <;> assumption
lemma big (h : ∀ i, Ap (V i) (E i) (M i) (P i) (f i)) : Ap (za (2 * ∑ i ∈ range n, zh (V i) 0) (zn (2 * ∑ i ∈ range n, zh (V i) 1))) ((range n).sum E) ((range n).sum M) ((range n).sum P) ((range n).sum f) := fun z => by
  --> ⊢ |(range n).sum f - zr (za (2 * ∑ i ∈ range n, zh (V i) 0) (zn (2 * ∑ i ∈ range n, zh (V i) 1)))| ≤ ↑((range n).sum E) / 2 ^ 57 ∧ |(range n).sum f| ≤ ↑((range n).sum M) / 2 ^ 57 ∧ |zr (za (2 * ∑ i ∈ range n, zh (V i) 0) (zn (2 * ∑ i ∈ range n, zh (V i) 1)))| ≤ ↑((range n).sum M) / 2 ^ 57
  have a (n : ℕ) : zr (2 * n) = n / 2 ^ 57 := by norm_num [zr]
  have b (a : ℕ) : (zh a 0 - zh a 1 : ℝ) / 2 ^ 57 = zr a := by cases' a.mod_two_eq_zero_or_one with h h <;> norm_num [h, zh, zr]
  simp only [zr_a, zr_n, a, ← sub_eq_add_neg, ← sub_div]; simp only [Nat.cast_sum, ← sum_sub_distrib, sum_div, b]
  --> ⊢ |∑ x ∈ range n, (f x - zr (V x))| ≤ ∑ i ∈ range n, ↑(E i) / 2 ^ 57 ∧ |(range n).sum f| ≤ ∑ i ∈ range n, ↑(M i) / 2 ^ 57 ∧ |∑ x ∈ range n, zr (V x)| ≤ ∑ i ∈ range n, ↑(M i) / 2 ^ 57
  and_intros <;> grw [abs_sum_le_sum_abs] <;> gcongr 1 with i m <;> simp [h i (sum_eq_zero_iff.1 z i m)]
lemma zr_u : zr (zu a b) = (a - b : ℤ) / 2 ^ 57 := by rw [zr_eq, zu]; congr 2; /-> ⊢ (if zx a b (min 1 ((b + 1152921504606846976 - a) / 1152921504606846976)) % 2 = 0 then ↑(zx a b (min 1 ((b + 1152921504606846976 - a) / 1152921504606846976)) / 2) else -↑(zx a b (min 1 ((b + 1152921504606846976 - a) / 1152921504606846976)) / 2)) = ↑a - ↑b -/ by_cases h : a ≤ b <;> [rw [show min 1 ((b + 1152921504606846976 - a) / 1152921504606846976) = 1 by omega]; rw [show min 1 ((b + 1152921504606846976 - a) / 1152921504606846976) = 0 by omega]] <;> grind only [zx]
lemma sum (h : ∀ i, Ap (V i) (E i) (M i) (P i) (f i)) : Ap (if ∑ i ∈ range n, zo (V i) < 1152921504606846976 then zu (∑ i ∈ range n, zo (V i)) (n * 9007199254740992) else za (2 * ∑ i ∈ range n, zh (V i) 0) (zn (2 * ∑ i ∈ range n, zh (V i) 1))) ((range n).sum E) ((range n).sum M) ((range n).sum P) ((range n).sum f) := fun z => by
  split_ifs with k; swap; /-> k : ¬∑ i ∈ range n, zo (V i) < 1152921504606846976  ⊢ |(range n).sum f - zr (za (2 * ∑ i ∈ range n, zh (V i) 0) (zn (2 * ∑ i ∈ range n, zh (V i) 1)))| ≤ ↑((range n).sum E) / 2 ^ 57 ∧ |(range n).sum f| ≤ ↑((range n).sum M) / 2 ^ 57 ∧ |zr (za (2 * ∑ i ∈ range n, zh (V i) 0) (zn (2 * ∑ i ∈ range n, zh (V i) 1)))| ≤ ↑((range n).sum M) / 2 ^ 57 -/ exact big h z
  --> k : ∑ i ∈ range n, zo (V i) < 1152921504606846976
  --> ⊢ |(range n).sum f - zr (zu (∑ i ∈ range n, zo (V i)) (n * 9007199254740992))| ≤ ↑((range n).sum E) / 2 ^ 57 ∧ |(range n).sum f| ≤ ↑((range n).sum M) / 2 ^ 57 ∧ |zr (zu (∑ i ∈ range n, zo (V i)) (n * 9007199254740992))| ≤ ↑((range n).sum M) / 2 ^ 57
  suffices e : zr (zu (∑ i ∈ range n, zo (V i)) (n * 9007199254740992)) = _ by rw [e]; /-> e : zr (zu (∑ i ∈ range n, zo (V i)) (n * 9007199254740992)) = ?m.96  ⊢ |(range n).sum f - ?m.96| ≤ ↑((range n).sum E) / 2 ^ 57 ∧ … ∧ |?m.96| ≤ ↑((range n).sum M) / 2 ^ 57 -/ exact big h z
  --> ⊢ … = zr (za (2 * ∑ i ∈ range n, zh (V i) 0) (zn (2 * ∑ i ∈ range n, zh (V i) 1)))
  have : ∑ i ∈ range n, (zo (V i) + zh (V i) 1 : ℝ) = ∑ i ∈ range n, (9007199254740992 + zh (V i) 0 : ℝ) := sum_congr rfl fun i m => by
    --> i : ℕ;  m : i ∈ range n  ⊢ ↑(zo (V i)) + ↑(zh (V i) 1) = 9007199254740992 + ↑(zh (V i) 0)
    have := (single_le_sum (by simp) m).trans_lt k; norm_cast; revert this; /-> ⊢ zo (V i) < 1152921504606846976 → zo (V i) + zh (V i) 1 = 9007199254740992 + zh (V i) 0 -/ cases' (V i).mod_two_eq_zero_or_one with h h <;> simp [zo, zh, h] <;> split <;> omega
  rw [zr_u, zr_a, zr_n]; simp [sum_add_distrib, zr] at this ⊢; /-> this : ∑ x ∈ range n, ↑(zo (V x)) + ∑ x ∈ range n, ↑(zh (V x) 1) = ↑n * 9007199254740992 + ∑ x ∈ range n, ↑(zh (V x) 0)  ⊢ (∑ x ∈ range n, ↑(zo (V x)) - ↑n * 9007199254740992) / 2 ^ 57 = (∑ x ∈ range n, ↑(zh (V x) 0)) / 144115188075855872 + -((∑ x ∈ range n, ↑(zh (V x) 1)) / 144115188075855872) -/ linarith
end Ap
namespace Qp
lemma sq (h : Ap a e m p x) : Qp u (zq a u) ((e / (u + 1) + 2) ^ 2) 0 p (x ^ 2) := fun z => ⟨pos, by
  --> ⊢ x ^ 2 ≤ ((↑u + 1) / 2 ^ 57) ^ 2 * (1.02 * ↑(zq a u) + 51 * ↑((e / (u + 1) + 2) ^ 2))
  have i := add_le_add (ndu e (u + 1)) (ndu (a / 2) (u + 1)); rw [zq]; generalize e / _ = k, a / 2 / _ = l at i ⊢; push_cast at i ⊢
  --> k l : ℕ;  i : ↑e / (↑u + 1) + ↑(a / 2) / (↑u + 1) ≤ ↑k + 1 + (↑l + 1)
  --> ⊢ x ^ 2 ≤ ((↑u + 1) / 2 ^ 57) ^ 2 * (1.02 * (↑l * ↑l) + 51 * (↑k + 2) ^ 2)
  grw [asq (a := (u + 1) / 2 ^ 57 * (l + k + 2)) (acg (aadd (h z).1 (@zr_ab a).le) (sub_add_cancel ..).symm (by lc (u + 1) / 2 ^ 57 * i)), mul_pow]; gcongr; /-> ⊢ (↑l + ↑k + 2) ^ 2 ≤ 1.02 * (↑l * ↑l) + 51 * (↑k + 2) ^ 2 -/ linarith [sq_nonneg (l - 50 * (k + 2) : ℝ)]⟩
lemma add (h : Qp u a e m p x) (k : Qp u b e' m' p' y) : Qp u (a + b) (e + e') (m + m') (p + p') (x + y) := fun z => by
  --> ⊢ 0 ≤ x + y ∧ x + y ≤ ((↑u + 1) / 2 ^ 57) ^ 2 * (1.02 * ↑(a + b) + 51 * ↑(e + e'))
  have ⟨a, b⟩ := h (by omega); have ⟨u, v⟩ := k (by omega); push_cast; /-> h : Qp u✝ a✝ e m p x;  k : Qp u✝ b✝ e' m' p' y;  a : 0 ≤ x;  b : x ≤ ((↑u✝ + 1) / 2 ^ 57) ^ 2 * (1.02 * ↑a✝ + 51 * ↑e);  u : 0 ≤ y;  v : y ≤ ((↑u✝ + 1) / 2 ^ 57) ^ 2 * (1.02 * ↑b✝ + 51 * ↑e')  ⊢ 0 ≤ x + y ∧ x + y ≤ ((↑u✝ + 1) / 2 ^ 57) ^ 2 * (1.02 * (↑a✝ + ↑b✝) + 51 * (↑e + ↑e')) -/ exact ⟨pos, lin⟩
lemma w' (h : Qp u n e m p x) (k : w = a / b) : Qp u (a * n / b + 1) (a * e / b + 1) m p (w * x) := fun z => by
  --> ⊢ 0 ≤ w * x ∧ w * x ≤ ((↑u + 1) / 2 ^ 57) ^ 2 * (1.02 * ↑(a * n / b + 1) + 51 * ↑(a * e / b + 1))
  subst k; have ⟨u, v⟩ := h z; refine ⟨pos, ?_⟩; push_cast; grw [← ndu, ← ndu, v]; push_cast; apply le_of_eq; /-> h : Qp u✝ n e m p x;  u : 0 ≤ x;  v : x ≤ ((↑u✝ + 1) / 2 ^ 57) ^ 2 * (1.02 * ↑n + 51 * ↑e)  ⊢ ↑a / ↑b * (((↑u✝ + 1) / 2 ^ 57) ^ 2 * (1.02 * ↑n + 51 * ↑e)) = ((↑u✝ + 1) / 2 ^ 57) ^ 2 * (1.02 * (↑a * ↑n / ↑b) + 51 * (↑a * ↑e / ↑b)) -/ ring
lemma ite {c} [Decidable c] (h : Qp u a e m p x) (k : Qp u b e' m' p' y) : Qp u (ite c a b) (ite c e e') (ite c m m') (ite c p p') (ite c x y) := by split_ifs <;> assumption
lemma sum (h : ∀ i, Qp u (V i) (E i) (M i) (P i) (f i)) : Qp u ((range n).sum V) ((range n).sum E) ((range n).sum M) ((range n).sum P) ((range n).sum f) := by
  induction' n with n k; simp [Qp]; /-> k : Qp u ((range n).sum V) ((range n).sum E) ((range n).sum M) ((range n).sum P) ((range n).sum f)  ⊢ Qp u ((range (n + 1)).sum V) ((range (n + 1)).sum E) ((range (n + 1)).sum M) ((range (n + 1)).sum P) ((range (n + 1)).sum f) -/ simpa only [sum_range_succ] using k.add (h n)
lemma sf (h : Qp (u + (u + 1) * b) n e m p x) : Qp u (a * n / 256 + 1) (a * e / 256 + 1) m (p + zw w b a) (w * x) := fun z => by
  --> ⊢ 0 ≤ w * x ∧ w * x ≤ ((↑u + 1) / 2 ^ 57) ^ 2 * (1.02 * ↑(a * n / 256 + 1) + 51 * ↑(a * e / 256 + 1))
  simp [zw] at z; have ⟨z, i, j⟩ := z; have ⟨_, v⟩ := h z; refine ⟨pos, ?_⟩; push_cast; grw [← ndu, ← ndu, v]; push_cast; /-> z✝ : p = 0 ∧ 0 ≤ w ∧ w * (↑b + 1) ^ 2 ≤ ↑a / 256;  z : p = 0;  i : 0 ≤ w;  j : w * (↑b + 1) ^ 2 ≤ ↑a / 256;  left✝ : 0 ≤ x;  v : x ≤ ((↑(u + (u + 1) * b) + 1) / 2 ^ 57) ^ 2 * (1.02 * ↑n + 51 * ↑e)  ⊢ w * (((↑u + (↑u + 1) * ↑b + 1) / 2 ^ 57) ^ 2 * (1.02 * ↑n + 51 * ↑e)) ≤ ((↑u + 1) / 2 ^ 57) ^ 2 * (1.02 * (↑a * ↑n / 256) + 51 * (↑a * ↑e / 256)) -/ lc ((u + 1) / 2 ^ 57) ^ 2 * (1.02 * n + 51 * e) * j
lemma cut {c} [Decidable c] (h : Ap a e m p x) : Qp u (if c then zq a u else 0) (if c then (e / (u + 1) + 2) ^ 2 else (m / (u + 1) + 1) ^ 2 / 51 + 1) 0 p (x ^ 2) := by
  split; exact sq h; refine fun z => ⟨pos, ?_⟩; push_cast; grw [← ndu]; push_cast; grw [← ndu, asq (h z).2.1]; push_cast; apply le_of_eq; /-> h✝ : ¬c;  z : p = 0  ⊢ (↑m / 2 ^ 57) ^ 2 = ((↑u + 1) / 2 ^ 57) ^ 2 * (1.02 * 0 + 51 * ((↑m / (↑u + 1)) ^ 2 / 51)) -/ fld
end Qp
def Kk := ∀ v < 2, ∀ g < 1, ∀ s x H, s ∈ Set.Icc 0 0.56 → Xg g x H → (∑ y ∈ range 104, ((1 - s * xn 104 y) * kq v y x) ^ 2) / 2.4 + 1e-9 ≤ (1.38 + 0.345 * v) * ((1 - s * x) ^ 2 * ∑ l ∈ range (46 - 18 * v), (if l = 0 then 1 else 2 : ℕ) / 104 * Cy l x * Cy l x)
variable [Fc] (K : Kk) (D : Dg g d fun _ => F) (z : z1 g ≤ 3.5 * z0 g) (X : Xg g x H)
lemma via {c} (h : |x - c| ≤ y ∧ c + y ≤ w) : x ≤ w := nlin
include K D z X
lemma nodes (l : u < 2) (a : d 1 ≤ 56 + 18 * u) (b : d 2 ≤ 2) (h : ∀ h < 104, 0 ≤ F (xn 104 h) ∧ F (xn 104 h) ≤ y) : F x ≤ (1.38 + 0.345 * u) * y := by
  obtain ⟨x1, H0, Z, z2, z3⟩ := X; have y0 := (h 0 pos).elim le_trans; have c0 : 0 < z0 g + z1 g := lin; have o : 0 < zz 0 x ∧ zz 0 x ≤ 1 := by simp [zz]; /-> x1 : |x| ≤ 1;  H0 : 0 ≤ H;  Z : zz g x = (1 + H)⁻¹;  z2 : 0 ≤ z0 g;  z3 : z0 g < z1 g;  y0 : 0 ≤ y  ⊢ 0 < 0.125 + 1 + (0.125 - 1) * x ∧ (0.125 + 1 + (0.125 - 1) * x) / 2 ≤ 1 -/ nl
  --> x1 : |x| ≤ 1;  H0 : 0 ≤ H;  Z : zz g x = (1 + H)⁻¹;  z2 : 0 ≤ z0 g;  z3 : z0 g < z1 g;  y0 : 0 ≤ y
  have K := K u l 0 pos ((z1 g - z0 g) / (z0 g + z1 g)) x ((zz 0 x)⁻¹ - 1) ⟨div_nonneg lin pos, (div_le_iff₀ c0).2 lin⟩ ⟨x1, by simp [one_le_inv₀, o], by norm_num⟩
  --> K : (∑ y ∈ range 104, ((1 - (z1 g - z0 g) / (z0 g + z1 g) * xn 104 y) * kq u y x) ^ 2) / 2.4 + 1e-9 ≤ (1.38 + 0.345 * ↑u) * ((1 - (z1 g - z0 g) / (z0 g + z1 g) * x) ^ 2 * ∑ l ∈ range (46 - 18 * u), ↑(if l = 0 then 1 else 2) / 104 * Cy l x * Cy l x)
  have e (x : ℝ) : 1 - (z1 g - z0 g) / (z0 g + z1 g) * x = 2 / (z0 g + z1 g) * zz g x := by rw [zz]; /-> ⊢ 1 - (z1 g - z0 g) / (z0 g + z1 g) * x = 2 / (z0 g + z1 g) * ((z0 g + z1 g + (z0 g - z1 g) * x) / 2) -/ fld
  let B t := ∑ l ∈ range (46 - 18 * u), (if l = 0 then 1 else 2 : ℕ) / 104 * Cy l t * Cy l x; change _ ≤ _ * (_ * B x) at K
  --> K : … ≤ (1.38 + 0.345 * ↑u) * (… * B x)
  have G : Dg g (d3 1 (45 - 18 * u)) fun _ => B := .sum' fun l _ => (((Dg.c_ _).mul .Ch1').mul (.c_ _)).up fun o => by unfold d3; /-> l : ℕ;  x✝ : l < 46 - 18 * u;  o : ℕ  ⊢ (0 + if o = 1 then l else 0) + 0 ≤ if o = 1 then 45 - 18 * u else 0 -/ split <;> omega
  --> G : Dg g (d3 1 (45 - 18 * u)) fun x => B
  have q := (((Pz.z g (2 - d 2)).mul ((D.mul G).2 0)).cg (n := 103) (φ := fun t => zz g t ^ 2 * (F t * B t)) (by simp [d3, ← mul_assoc, ← pow_add, b]) (by simp [d3]; omega)).dct (x := arccos x) (N := 104) (by simp)
    (fun h _ => by have : |xn 104 h| ≤ 1 := abs_cos_le_one _; rw [Sx, zz]; clear * - this z z3; /-> h : ℕ  ⊢ |xn 104 h| ≤ 1 ∧ 0 < (z0 g + z1 g + (z0 g - z1 g) * xn 104 h) / 2 -/ nl)
  --> q : Sx g (cos (arccos x)) → zz g (cos (arccos x)) ^ 2 * (F (cos (arccos x)) * B (cos (arccos x))) = ∑ l ∈ range (103 + 1), (∑ h ∈ range 104, dw 104 l h * (zz g (xn 104 h) ^ 2 * (F (xn 104 h) * B (xn 104 h)))) * cos (↑l * arccos x)
  rw [cos_arccos (abs_le.1 x1).1 (abs_le.1 x1).2] at q; have q := q ⟨x1, Z ▸ pos⟩
  --> q✝ : Sx g x → zz g x ^ 2 * (F x * B x) = ∑ l ∈ range (103 + 1), (∑ h ∈ range 104, dw 104 l h * (zz g (xn 104 h) ^ 2 * (F (xn 104 h) * B (xn 104 h)))) * cos (↑l * arccos x)
  --> q : zz g x ^ 2 * (F x * B x) = …
  have : zz g x ^ 2 * (F x * B x) ≤ y * ((∑ y ∈ range 104, zz g (xn 104 y) ^ 2 * kq u y x ^ 2) / 2.4) := by
    simp only [q, sum_mul, sum_div, mul_sum]; rw [sum_comm]; gcongr 1 with i m; rw [mem_range] at m; have ⟨a, b⟩ := h i m
    --> i : ℕ;  m : i < 104;  a : 0 ≤ F (xn 104 i);  b : F (xn 104 i) ≤ y
    --> ⊢ ∑ x_1 ∈ range (103 + 1), dw 104 x_1 i * (zz g (xn 104 i) ^ 2 * (F (xn 104 i) * B (xn 104 i))) * cos (↑x_1 * arccos x) ≤ y * (zz g (xn 104 i) ^ 2 * kq u i x ^ 2 / 2.4)
    have c (l : ℕ) : cos (l * arccos x) = Cy l x := by simp +contextual [Cy, Ch1, arccos]
    simp only [c, kq, dy, if_pos m, mul_right_comm (dw ..), ← sum_mul]; rw [show ∑ l ∈ range (46 - 18 * u), dw 104 l i * Cy l x = B (xn 104 i) from rfl]; generalize ∑ l ∈ range 104, dw 104 l i * Cy l x = A, xn 104 i = t at a b ⊢
    --> A t : ℝ;  a : 0 ≤ F t;  b : F t ≤ y
    --> ⊢ A * (zz g t ^ 2 * (F t * B t)) ≤ y * (zz g t ^ 2 * (0.6 * A + B t) ^ 2 / 2.4)
    lc zz g t ^ 2 / 2.4 * ((0.6 * A + B t) ^ 2 * b + (0.6 * A - B t) ^ 2 * a)
  refine le_of_mul_le_mul_right ?_ (pos_of_mul_pos_right (K.trans_lt' pos) pos); simp only [e, mul_pow, mul_assoc, ← mul_sum] at K ⊢; /-> K : ((2 / (z0 g + z1 g)) ^ 2 * ∑ i ∈ range 104, zz g (xn 104 i) ^ 2 * kq u i x ^ 2) / 2.4 + 1e-9 ≤ (1.38 + 0.345 * ↑u) * ((2 / (z0 g + z1 g)) ^ 2 * (zz g x ^ 2 * B x))  ⊢ F x * ((2 / (z0 g + z1 g)) ^ 2 * (zz g x ^ 2 * B x)) ≤ (1.38 + 0.345 * ↑u) * (y * ((2 / (z0 g + z1 g)) ^ 2 * (zz g x ^ 2 * B x))) -/ lc y * K + (2 / (z0 g + z1 g)) ^ 2 * this + 1e-9 * y0
lemma Qp.fin (a : d 1 ≤ 56 ∧ d 2 ≤ 2 ∧ p = 0 ∧ ∑ h ∈ range 104, (if 1.38 * ((u + 1 : ℕ) / 144115188075855872) ^ 2 * (1.02 * V h + 51 * e) ≤ y then 0 else 1) = 0) (k : ∀ h < 104, Qp u (V h) e m p (F (xn 104 h))) : F x ≤ y :=
  have ⟨a, b, c, e⟩ := a; (nodes K D z X (u := 0) (y := y * 50 / 69) pos a b fun h l => (k h l c).imp_right fun k => by have := sum_eq_zero_iff.1 e h (mem_range.2 l); simp at this; linarith).trans (by push_cast; /-> ⊢ (1.38 + 0.345 * 0) * (y * 50 / 69) ≤ y -/ linarith)
lemma Ap.fin (a : d 1 ≤ 74 ∧ d 2 ≤ 2 ∧ p = 0 ∧ ∑ h ∈ range 104, (if 2.45 * (V h / 2 + e : ℕ) / 144115188075855872 ≤ y then 0 else 1) = 0) (k : ∀ h < 104, Ap (V h) e m p (F (xn 104 h))) : |F x| ≤ y := by
  have ⟨a, b, c, e⟩ := a; have k h l := acg (b := y * 20 / 49) (aadd (k h l c).1 (@zr_ab (V h)).le) rfl (by have := sum_eq_zero_iff.1 e h (mem_range.2 l); simp at this; linarith)
  --> a✝ : d 1 ≤ 74 ∧ d 2 ≤ 2 ∧ p = 0 ∧ (∑ h ∈ range 104, if 2.45 * ↑(V h / 2 + e✝) / 144115188075855872 ≤ y then 0 else 1) = 0
  --> k✝ : ∀ h < 104, Ap (V h) e✝ m p (F (xn 104 h));  a : d 1 ≤ 74;  b : d 2 ≤ 2;  c : p = 0
  --> e : (∑ h ∈ range 104, if 2.45 * ↑(V h / 2 + e✝) / 144115188075855872 ≤ y then 0 else 1) = 0
  --> k : ∀ h < 104, |F (xn 104 h) - zr (V h) + zr (V h)| ≤ y * 20 / 49
  have k (s : ℝ) (q : |s| ≤ 1) := nodes K (((Dg.c_ s).mul D).add (.c_ (y * 20 / 49))) z X (y := y * 40 / 49) one_lt_two (by simpa) (by simpa) fun h l => by constructor <;> linarith [abs_le.1 (amul q (k h l))]
  --> k : ∀ (s : ℝ), |s| ≤ 1 → s * F x + y * 20 / 49 ≤ (1.38 + 0.345 * ↑1) * (y * 40 / 49)
  push_cast at k; /-> k : ∀ (s : ℝ), |s| ≤ 1 → s * F x + y * 20 / 49 ≤ (1.38 + 0.345 * 1) * (y * 40 / 49) -/ nl [k 1 (by simp), k (-1) (by simp)]
end Z
end Q
end
end

section -- Q.Sta
noncomputable section
open Finset Real Filter Topology
set_option autoImplicit false
set_option maxHeartbeats 400000
namespace Q open Pr
namespace Z open Numerics
variable [Fc] {g i j t N l : ℕ} {x H : ℝ} {φ ψ : ℕ → ℕ → ℝ}
abbrev vec (n) (f : ℕ → ℝ) : Vc n := .toLp 2 (f ·)
def mat (n) (f : ℕ → ℕ → ℝ) : Vc n →ₗ[ℝ] Vc n := Matrix.toEuclideanLin (.of (f · ·))
@[simp] lemma mat_ap {n f} (x : Vc n) (i) : mat n f x i = ∑ j : Fin n, f i j * x j := rfl
abbrev SB (b) (μ h E : ℝ) : Sb (bK b) := ⟨mat _ (Om b), vec _ (gv b), μ, h, E⟩
def IN (g i) := go g ≤ i ∧ i < go g + gn g
class Gk (g) : Prop where
  a : g < NG
  b : 2 ≤ g
  l : gl g < NL
variable [G : Gk g] {m m' : Ms (bK (gB g))}
lemma IN.ex (h : IN g i) : ∃ n < gn g, go g + n = i := ⟨i - go g, by unfold IN at h; /-> h : go g ≤ i ∧ i < go g + gn g  ⊢ i - go g < gn g ∧ go g + (i - go g) = i -/ omega⟩
lemma ch0 (k : Fin (bK (gB g))) : ch 0 k = 0 := (g1 G.a G.b).2.2.2.2.2 _ (k.2.trans_le (k1 (l1 G.l).1).1)
open Classical in def nxt (k : Fin (bK (gB g))) (i) := if IN g i then ch i k else 0
lemma nxt_eq (h : i = 0 ∨ IN g i) (k : Fin (bK (gB g))) : nxt k i = ch i k ∧ (ch i k = 0 ∨ IN g (ch i k)) := by
  rcases h with rfl | h; simp [nxt, ch0]; refine ⟨if_pos h, ?_⟩; obtain ⟨n, l, rfl⟩ := h.ex; /-> n : ℕ;  l : n < gn g;  h : IN g (go g + n)  ⊢ ch (go g + n) ↑k = 0 ∨ IN g (ch (go g + n) ↑k) -/ exact (g3 G.a G.b l k.2).1.imp_right (·.1)
instance : LeftCommutative (@nxt g) := ⟨fun k l i => by
  --> ⊢ nxt k (nxt l i) = nxt l (nxt k i)
  by_cases h : IN g i; swap; simp only [nxt.eq_1 _ i, if_neg h, nxt_eq (.inl rfl), ch0]; simp only [nxt_eq (.inr h), fun k => nxt_eq (nxt_eq (.inr h) k).2]; obtain ⟨n, a, rfl⟩ := h.ex; /-> n : ℕ;  a : n < gn g;  h : IN g (go g + n)  ⊢ ch (ch (go g + n) ↑l) ↑k = ch (ch (go g + n) ↑k) ↑l -/ exact (g3 G.a G.b a l.2).2.1 _ k.2⟩
def ix (m : Ms (bK (gB g))) := m.foldr nxt (go g)
lemma ix_in (m : Ms (bK (gB g))) : ix m = 0 ∨ IN g (ix m) := by
  induction' m using Multiset.induction with k m h; simp [ix, IN, g1 G.a G.b]; rw [ix] at *; rw [Multiset.foldr_cons]; /-> k : Fin (bK (gB g));  m : Multiset (Fin (bK (gB g)));  h : Multiset.foldr nxt (go g) m = 0 ∨ IN g (Multiset.foldr nxt (go g) m)  ⊢ nxt k (Multiset.foldr nxt (go g) m) = 0 ∨ IN g (nxt k (Multiset.foldr nxt (go g) m)) -/ simp [nxt_eq h]
@[simp] lemma ix_cons (k) : ix (k ::ₘ m) = ch (ix m) k := (m.foldr_cons ..).trans (nxt_eq (ix_in m) k).1
lemma ix_ex (h : ix m ≠ 0) : ∃ n < gn g, go g + n = ix m := ((ix_in m).resolve_left h).ex
lemma ch_lt (h : ch i j ≠ 0) : i < ch i j := by grind [ch]
lemma ix_cn (h : ix m ≠ 0) : m.card ≤ ix m ∧ ∀ k, m.count k = cn (ix m) k := by
  induction' m using Multiset.induction with k m i; simp [ix, cn, g1 G.a G.b]; rw [ix_cons] at *; have z : ix m ≠ 0 := fun e => h (e ▸ ch0 k)
  --> k : Fin (bK (gB g));  m : Multiset (Fin (bK (gB g)))
  --> i : ix m ≠ 0 → m.card ≤ ix m ∧ ∀ (k : Fin (bK (gB g))), Multiset.count k m = cn (ix m) ↑k
  --> h : ch (ix m) ↑k ≠ 0
  --> ⊢ (k ::ₘ m).card ≤ ch (ix m) ↑k ∧ ∀ (k_1 : Fin (bK (gB g))), Multiset.count k_1 (k ::ₘ m) = cn (ch (ix m) ↑k) ↑k_1
  obtain ⟨n, a, e⟩ := ix_ex z; have := ((e ▸ g3 G.a G.b a k.2).1.resolve_left h).2; /-> n : ℕ;  a : n < gn g;  e : go g + n = ix m;  this : ∀ l < bK (gB g), cn (ch (ix m) ↑k) l = cn (ix m) l + if l = ↑k then 1 else 0 -/ simp [this, m.count_cons, (i z).2, Fin.ext_iff, (i z).1.trans_lt (ch_lt h)]
lemma ix_inj (h : ix m ≠ 0) (e : ix m = ix m') : m = m' := Multiset.ext' fun _ => by rw [(ix_cn h).2, (ix_cn (e ▸ h)).2, e]
lemma IN.ix (h : IN g i) : ∃ m : Ms (bK (gB g)), ix m = i := by
  induction' i using Nat.strong_induction_on with i k; obtain ⟨n, a, rfl⟩ := h.ex; obtain ⟨rfl | p, b⟩ := (g2 G.a G.b a).2.2.2.2; /-> a : 0 < gn g;  k : ∀ m < go g + 0, IN g m → ∃ m_1, Z.ix m_1 = m;  h : IN g (go g + 0);  b : ∀ p < sn (go g + 0), se (go g + 0) p < bK (gB g) ∧ (go g ≤ go g + 0 - dpar (go g + 0) p ∧ go g + 0 - dpar (go g + 0) p < go g + gn g) ∧ ch (go g + 0 - dpar (go g + 0) p) (se (go g + 0) p) = go g + 0  ⊢ ∃ m, Z.ix m = go g + 0 -/ exact ⟨0, rfl⟩
  --> n : ℕ;  a : n < gn g;  k : ∀ m < go g + n, IN g m → ∃ m_1, Z.ix m_1 = m;  h : IN g (go g + n)
  --> b : ∀ p < sn (go g + n), se (go g + n) p < bK (gB g) ∧ (go g ≤ go g + n - dpar (go g + n) p ∧ go g + n - dpar (go g + n) p < go g + gn g) ∧ ch (go g + n - dpar (go g + n) p) (se (go g + n) p) = go g + n
  --> p : 0 < sn (go g + n)  ⊢ ∃ m, Z.ix m = go g + n
  have ⟨a, b, c⟩ := b _ p; have ⟨m, e⟩ := k _ ((ch_lt (by rw [c]; simp [(g1 G.a G.b).1.ne'])).trans_eq c) b; /-> a : se (go g + n) 0 < bK (gB g);  b : go g ≤ go g + n - dpar (go g + n) 0 ∧ go g + n - dpar (go g + n) 0 < go g + gn g;  c : ch (go g + n - dpar (go g + n) 0) (se (go g + n) 0) = go g + n;  m : Ms (bK (gB g));  e : Z.ix m = go g + n - dpar (go g + n) 0 -/ exact ⟨⟨_, a⟩ ::ₘ m, by simp [e, c]⟩
lemma ix_se (h : ix m ≠ 0) (f : ℕ → ℝ) (F : _ → ℝ) (k : ∀ p k n, m = k ::ₘ n → se (ix m) p = k → ix m - dpar (ix m) p = ix n → f p = F k) : ∑ p ∈ range (sn (ix m)), nt (sm (ix m) p) * f p = ∑ k, m.count k * F k := by
  simp only [(ix_cn h).2, cn, Nat.cast_sum, sum_mul]; rw [sum_comm]; refine sum_congr rfl fun p l => ?_; obtain ⟨n, a, e⟩ := ix_ex h
  --> p : ℕ;  l : p ∈ range (sn (ix m));  n : ℕ;  a : n < gn g;  e : go g + n = ix m
  --> ⊢ nt (sm (ix m) p) * f p = ∑ x, ↑(if se (ix m) p = ↑x then sm (ix m) p else 0) * F x
  have ⟨a, b, c⟩ := (e ▸ g2 G.a G.b a).2.2.2.2.2 p (mem_range.1 l); have ⟨n, e⟩ := IN.ix b
  --> a✝ : n✝ < gn g;  e✝ : go g + n✝ = ix m;  a : se (ix m) p < bK (gB g)
  --> b : go g ≤ ix m - dpar (ix m) p ∧ ix m - dpar (ix m) p < go g + gn g
  --> c : ch (ix m - dpar (ix m) p) (se (ix m) p) = ix m;  n : Ms (bK (gB g))
  --> e : ix n = ix m - dpar (ix m) p
  rw [Fintype.sum_eq_single ⟨_, a⟩ (by simp +contextual [Fin.ext_iff, eq_comm]), k p ⟨_, a⟩ n (ix_inj h (by simp [e, c])) rfl e.symm]; /-> ⊢ nt (sm (ix m) p) * F ⟨se (ix m) p, a⟩ = ↑(if se (ix m) p = ↑⟨se (ix m) p, a⟩ then sm (ix m) p else 0) * F ⟨se (ix m) p, a⟩ -/ simp [nt]
lemma ix_big (l : go g + gn g ≤ m.card) : ix m = 0 := by by_contra h; have := (ix_cn h).1; have := ix_ex h; /-> h : ¬ix m = 0;  this✝ : Multiset.card m ≤ ix m;  this : ∃ n < gn g, go g + n = ix m  ⊢ False -/ omega
lemma ix_sum (l : go g + gn g ≤ N) (F : ℕ → ℕ → ℝ) (z : ∀ e, F 0 e = 0) : ∑ σ, Sn N (fun m : Ms (bK (gB g)) => F (ix m) (!σ).toNat) = ∑ n ∈ range (gn g), sf (go g + n) * ∑ e ∈ range 2, F (go g + n) e := by
  rw [← Sn_sum]; have k {m : Ms (bK (gB g))} (h : fw m * ∑ σ, F (ix m) (!σ).toNat ≠ 0) : ix m ≠ 0 := fun e => by simp [e, z] at h
  --> ⊢ (Sn N fun x => ∑ k, F (ix x) (!k).toNat) = ∑ n ∈ range (gn g), sf (go g + n) * ∑ e ∈ range 2, F (go g + n) e
  have e {m : Ms (bK (gB g))} (h : ix m ≠ 0) : fw m * ∑ σ, F (ix m) (!σ).toNat = sf (go g + (ix m - go g)) * ∑ e ∈ range 2, F (go g + (ix m - go g)) e := by
    obtain ⟨n, a, e⟩ := ix_ex h; /-> n : ℕ;  a : n < gn g;  e : go g + n = ix m -/ simp [fw, (ix_cn h).2, ← e, sf, (g2 G.a G.b a).2.1, prod_range, sum_range_succ]
  refine sum_bij_ne_zero (fun m _ _ => ix m - go g) (fun _ _ h => by have := ix_ex (k h); simp; omega) (fun _ _ a _ _ b _ => ix_inj (k a) (by have := ix_ex (k a); have := ix_ex (k b); omega)) (fun n a b => ?_) fun _ _ h => e (k h)
  --> n : ℕ;  a : n ∈ range (gn g);  b : sf (go g + n) * ∑ e ∈ range 2, F (go g + n) e ≠ 0
  --> ⊢ ∃ a, ∃ (_ : a ∈ Bx (bK (gB g)) N) (_ : fw a * (fun x => ∑ k, F (ix x) (!k).toNat) a ≠ 0), ix a - go g = n
  have ⟨m, c⟩ := IN.ix (g := g) (i := go g + n) (by simpa [IN] using a); have z : ix m ≠ 0 := by simp [c, (g1 G.a G.b).1.ne']
  --> m : Ms (bK (gB g));  c : ix m = go g + n
  exact ⟨m, by have := _root_.mt ix_big z; simp; omega, by rwa [e z, c, Nat.add_sub_cancel_left], by omega⟩
lemma st0 (g) [G : Gk g] (l : t < 4 := by omega) : st 0 t = 0 := (g1 G.a G.b).2.2.2.2.1 t l
lemma ix_st (m : Ms (bK (gB g))) (l : t < 4) : 1 ≤ om t (ix m) ∧ st (ix m) 2 ≤ lJ (gl g) ∧ st (ix m) t ≤ (if t < 2 then 1 else st (ix m) 2) ∧ ∀ k : Fin (bK (gB g)), st (ch (ix m) k) t ≤ st (ix m) t := by
  by_cases h : ix m = 0; simp [h, ch0, om, g1 G.a G.b, l]; obtain ⟨n, a, e⟩ := ix_ex h; have ⟨b, _, c, d, _⟩ := e ▸ g2 G.a G.b a
  --> h : ¬ix m = 0;  n : ℕ;  a : n < gn g;  e : go g + n = ix m;  b : 1 ≤ Numerics.sw (ix m)
  --> left✝ : sK (ix m) = bK (gB g);  c : st (ix m) 2 ≤ lJ (gl g)
  --> d : ∀ t < 4, st (ix m) t ≤ if t < 2 then 1 else st (ix m) 2
  --> right✝ : (n = 0 ∨ 0 < sn (ix m)) ∧ ∀ p < sn (ix m), se (ix m) p < bK (gB g) ∧ (go g ≤ ix m - dpar (ix m) p ∧ ix m - dpar (ix m) p < go g + gn g) ∧ ch (ix m - dpar (ix m) p) (se (ix m) p) = ix m
  exact ⟨by unfold om; split; exacts [b, le_rfl], c, d _ l, fun k => (e ▸ g3 G.a G.b a k.2).2.2 _ l⟩
lemma ix_nc (l : t < 4) (h : j < st (ix m) t) : ix m ≠ 0 ∧ ∃ o, bK (gB g) = nc t j (ix m) + o ∧ (∀ k < nc t j (ix m), j < st (ch (ix m) k) t) ∧
    ∀ k < o, ¬j < st (ch (ix m) (nc t j (ix m) + k)) t ∧ om t (ch (ix m) (nc t j (ix m) + k)) ≤ om t (ch (ix m) (nc t j (ix m))) := by
  have z : ix m ≠ 0 := fun e => by simp [e, st0 g l] at h
  obtain ⟨n, a, e⟩ := ix_ex z; have ⟨a, b⟩ := e ▸ g4 G.a G.b a l (e ▸ h); /-> n : ℕ;  a✝ : n < gn g;  e : go g + n = ix m;  a : nc t j (ix m) ≤ bK (gB g);  b : ∀ k < bK (gB g), if k < nc t j (ix m) then j < st (ch (ix m) k) t else st (ch (ix m) k) t ≤ j ∧ om t (ch (ix m) k) ≤ om t (ch (ix m) (nc t j (ix m))) -/ refine ⟨z, _, (Nat.add_sub_of_le a).symm, fun k l => by simpa [l] using b k (by omega), fun k l => by simpa using b (nc t j (ix m) + k) (by omega)⟩
variable (g)
abbrev RR (φ : ℕ → ℕ → ℝ) : Raw (bK (gB g)) := fun σ m => φ (ix m) (!σ).toNat
abbrev MM (x) := SB (gB g) (lc 0 g x) (HX g x + la (gl g) * lc 0 g x) (lc 1 g x + HX g x)
abbrev VV (t j x) := RR g (vv t j · · g x)
variable {g}
lemma zs_eq (σ) : zs (!σ).toNat g x = sg σ - lc 0 g x := by cases σ <;> simp [zs]
lemma an_eq (l : t < 4) (c : ℕ → ℝ) (e) : ∑ k : Fin (bK (gB g)), c k * vv t j (ch (ix m) k) e g x = if j < st (ix m) t then ∑ k ∈ range (nc t j (ix m)), c k * ser (2 * Numerics.cs t (ix m) k + (2 * j + e)) x else 0 := by
  split_ifs with h; swap; /-> h : ¬j < st (ix m) t  ⊢ ∑ k, c ↑k * vv t j (ch (ix m) ↑k) e g x = 0 -/ exact sum_eq_zero fun k _ => by rw [vv, if_neg fun a => h (a.trans_le ((ix_st m l).2.2.2 k)), mul_zero]
  --> h : j < st (ix m) t
  --> ⊢ ∑ k, c ↑k * vv t j (ch (ix m) ↑k) e g x = ∑ k ∈ range (nc t j (ix m)), c k * ser (2 * Numerics.cs t (ix m) k + (2 * j + e)) x
  obtain ⟨-, o, a, u, b⟩ := ix_nc l h; generalize ix m = i at *; rw [← sum_range fun k => c k * vv t j (ch i k) e g x, a, sum_range_add]
  --> o i : ℕ;  h : j < st i t;  a : bK (gB g) = nc t j i + o;  u : ∀ k < nc t j i, j < st (ch i k) t
  --> b : ∀ k < o, ¬j < st (ch i (nc t j i + k)) t ∧ om t (ch i (nc t j i + k)) ≤ om t (ch i (nc t j i))
  --> ⊢ ∑ x_1 ∈ range (nc t j i), c x_1 * vv t j (ch i x_1) e g x + ∑ x_1 ∈ range o, c (nc t j i + x_1) * vv t j (ch i (nc t j i + x_1)) e g x = ∑ k ∈ range (nc t j i), c k * ser (2 * Numerics.cs t i k + (2 * j + e)) x
  refine (add_eq_left.2 ?_).trans (sum_congr rfl fun k l => by simp [vv, u k (mem_range.1 l), Numerics.cs, mul_add, add_assoc]); /-> ⊢ ∑ x_1 ∈ range o, c (nc t j i + x_1) * vv t j (ch i (nc t j i + x_1)) e g x = 0 -/ exact sum_eq_zero fun k l => by simp [vv, b k (mem_range.1 l)]
lemma W_eq (l : t < 4) (σ k) : (MM g x).W (VV g t j x) σ m k = if j < st (ix m) t then ww t j (ix m) (!σ).toNat k g x else 0 := by
  simp [Sb.W, VV, RR, an_eq l, ww, zs_eq]; split_ifs with h; rfl; /-> h : ¬j < st (ix m) t  ⊢ 0 - (sg σ - lc 0 g x) * vv t j (ix m) (!σ).toNat g x * gv (gB g) ↑k = 0 -/ simp [vv, h]
lemma res1 (l : t < 4) (σ) (s : ℕ → ℝ) : Sn (N + 1) (fun m => om t (ix m) * ((MM g x).H (VV g t j x) σ m - s (ix m)) ^ 2) ≤ Sn (N + 1) fun m : Ms (bK (gB g)) => let i := ix m
    if j < st i t then om t i * (hh t j i (!σ).toNat g x - s i) ^ 2 + 1.2 * (sN i + 1 : ℕ) * om t (ch i (nc t j i)) * out t j i (!σ).toNat g x else 6 * om t i * s i ^ 2 := by
  let F k m := if j < st (ix m) t then 0 else 1.2 * m.card * om t (ix m) * (MM g x).W (VV g t j x) σ (m.erase k) k ^ 2
  have p (m : Ms (bK (gB g))) := zero_le_one.trans (ix_st m l).1
  --> p : ∀ (m : Ms (bK (gB g))), 0 ≤ om t (ix m)
  refine (Sn_mono (G := fun m => om t (ix m) * (if j < st (ix m) t then (hh t j (ix m) (!σ).toNat g x - s (ix m)) ^ 2 else 6 * s (ix m) ^ 2) + ∑ k, m.count k * F k m) fun m _ => ?_).trans ?_
  --> m : Ms (bK (gB g));  x✝ : Multiset.card m < N + 1
  --> ⊢ … ≤ (om t (ix m) * if j < st (ix m) t then (hh t j (ix m) (!σ).toNat g x - s (ix m)) ^ 2 else 6 * s (ix m) ^ 2) + ∑ k, ↑(Multiset.count k m) * F k m
  · simp only [Sb.H_ap, F, ipV, VV, RR, ix_cons, an_eq l]; split_ifs with h
    --> h : j < st (ix m) t
    --> ⊢ om t (ix m) * ((lc 1 g x + HX g x - (HX g x + la (gl g) * lc 0 g x) * sg σ) * vv t j (ix m) (!σ).toNat g x - vv t j (ix m) (!!σ).toNat g x - (sg σ - lc 0 g x) * ∑ k ∈ range (nc t j (ix m)), gv (gB g) k * ser (2 * Numerics.cs t (ix m) k + (2 * j + (!σ).toNat)) x + cr ((MM g x).W (RR g fun x1 x2 => vv t j x1 x2 g x) σ) m - s (ix m)) ^ 2 ≤ om t (ix m) * … + ∑ x, ↑(Multiset.count x m) * 0
    · rw [hh, ix_se (ix_nc l h).1 _ (fun k => (MM g x).W (VV g t j x) σ (m.erase k) k) fun p k n a b c => by rw [b, c, W_eq l]; subst a; simp at h; /-> p : ℕ;  k : Fin (bK (gB g));  n : Multiset (Fin (bK (gB g)));  x✝ : (k ::ₘ n).card < N + 1;  b : se (ix (k ::ₘ n)) p = ↑k;  c : ix (k ::ₘ n) - dpar (ix (k ::ₘ n)) p = ix n;  h : j < st (ch (ix n) ↑k) t  ⊢ ww t j (ix n) (!σ).toNat (↑k) g x = if j < st (ix ((k ::ₘ n).erase k)) t then ww t j (ix ((k ::ₘ n).erase k)) (!σ).toNat (↑k) g x else 0 -/ simp [h.trans_le ((ix_st n l).2.2.2 k)]]
      --> ⊢ … ≤ om t (ix m) * (dg (!σ).toNat g x * vv t j (ix m) (!σ).toNat g x - vv t j (ix m) (1 - (!σ).toNat) g x - zs (!σ).toNat g x * ∑ k ∈ range (nc t j (ix m)), gv (gB g) k * ser (2 * Numerics.cs t (ix m) k + (2 * j + (!σ).toNat)) x + ∑ k, ↑(Multiset.count k m) * ((MM g x).W (VV g t j x) σ (Multiset.erase m k)).ofLp k - s (ix m)) ^ 2 + ∑ x, ↑(Multiset.count x m) * 0
      rw [← cr]; generalize cr _ _ = c; apply le_of_eq; /-> c : ℝ  ⊢ om t (ix m) * (… + c - s (ix m)) ^ 2 = om t (ix m) * (… + c - s (ix m)) ^ 2 + ∑ x, ↑(Multiset.count x m) * 0 -/ cases σ <;> simp [zs, dg, -mul_eq_mul_left_iff] <;> ring
    --> h : ¬j < st (ix m) t  ⊢ (long)
    have c := sum_sq_le_sum_mul_sum_of_sq_eq_mul univ (f := fun k => (m.count k : ℝ)) (r := fun k => m.count k * (MM g x).W (VV g t j x) σ (m.erase k) k) (g := fun k => m.count k * (MM g x).W (VV g t j x) σ (m.erase k) k ^ 2) (by simp) (fun _ _ => pos) fun _ _ => by ring
    --> c : (∑ i, ↑(Multiset.count i m) * ((MM g x).W (VV g t j x) σ (Multiset.erase m i)).ofLp i) ^ 2 ≤ (∑ i, ↑(Multiset.count i m)) * ∑ i, ↑(Multiset.count i m) * ((MM g x).W (VV g t j x) σ (Multiset.erase m i)).ofLp i ^ 2
    --> ⊢ (long)
    rw [sum_cnt, ← cr] at c; rw [vv, vv, if_neg h, if_neg h]; simp only [mul_left_comm (m.count _ : ℝ), ← mul_sum]; generalize cr _ _ = a, univ.sum (_ : Fin _ → ℝ) = b at c ⊢
    --> a b : ℝ;  c : a ^ 2 ≤ ↑(Multiset.card m) * b
    --> ⊢ om t (ix m) * ((lc 1 g x + HX g x - (HX g x + la (gl g) * lc 0 g x) * sg σ) * 0 - 0 - (sg σ - lc 0 g x) * 0 + a - s (ix m)) ^ 2 ≤ om t (ix m) * (6 * s (ix m) ^ 2) + 1.2 * ↑(Multiset.card m) * om t (ix m) * b
    have := p m; /-> this : 0 ≤ om t (ix m) -/ lc om t (ix m) * (1.2 * c + sq_nonneg (a + 5 * s (ix m)) / 5)
  --> ⊢ (Sn (N + 1) fun m => (om t (ix m) * if j < st (ix m) t then (hh t j (ix m) (!σ).toNat g x - s (ix m)) ^ 2 else 6 * s (ix m) ^ 2) + ∑ k, ↑(Multiset.count k m) * F k m) ≤ …
  simp only [Sn_add, Sn_sum, Sn_adj]; grw [← Sn_sum, show Sn N (fun m => ∑ k, F k (k ::ₘ m)) ≤ Sn (N + 1) _ from sum_le_sum_of_subset_of_nonneg (fun _ => by simp; omega) fun m _ _ => mul_nonneg (fw0 _).le (sum_nonneg' fun k => by have := p (k ::ₘ m); unfold F; positivity), ← Sn_add]
  --> ⊢ (Sn (N + 1) fun m => … + ∑ k, F k (k ::ₘ m)) ≤ Sn (N + 1) fun m => if j < st (ix m) t then om t (ix m) * (hh t j (ix m) (!σ).toNat g x - s (ix m)) ^ 2 + 1.2 * ↑(sN (ix m) + 1) * om t (ch (ix m) (nc t j (ix m))) * out t j (ix m) (!σ).toNat g x else 6 * om t (ix m) * s (ix m) ^ 2
  gcongr with m; simp only [F, m.erase_cons_head, W_eq l, ix_cons, m.card_cons]; split_ifs with h; swap; simp; /-> m : Ms (bK (gB g));  a✝ : Multiset.card m < N + 1;  h : ¬j < st (ix m) t  ⊢ om t (ix m) * (6 * s (ix m) ^ 2) ≤ 6 * om t (ix m) * s (ix m) ^ 2 -/ linarith
  --> m : Ms (bK (gB g));  a✝ : Multiset.card m < N + 1;  h : j < st (ix m) t
  --> ⊢ (… + ∑ x_1, if j < st (ch (ix m) ↑x_1) t then 0 else 1.2 * ↑(Multiset.card m + 1) * om t (ch (ix m) ↑x_1) * ww t j (ix m) (!σ).toNat (↑x_1) g x ^ 2) ≤ om t (ix m) * (hh t j (ix m) (!σ).toNat g x - s (ix m)) ^ 2 + …
  obtain ⟨z, o, a, b, c⟩ := ix_nc l h; have e := ix_se z 1 1 (by simp); simp only [Pi.one_apply, mul_one, sum_cnt] at e; simp only [nt] at e; norm_cast at e; rw [sN, e]; gcongr; generalize ix m = i, m.card = n at a b c ⊢
  --> z : ix m ≠ 0;  o : ℕ;  e : ∑ x ∈ range (sn (ix m)), sm (ix m) x = Multiset.card m;  i n : ℕ
  --> a : bK (gB g) = nc t j i + o;  b : ∀ k < nc t j i, j < st (ch i k) t
  --> c : ∀ k < o, ¬j < st (ch i (nc t j i + k)) t ∧ om t (ch i (nc t j i + k)) ≤ om t (ch i (nc t j i))
  --> ⊢ (∑ x_1, if j < st (ch i ↑x_1) t then 0 else 1.2 * ↑(n + 1) * om t (ch i ↑x_1) * ww t j i (!σ).toNat (↑x_1) g x ^ 2) ≤ 1.2 * ↑(n + 1) * om t (ch i (nc t j i)) * out t j i (!σ).toNat g x
  rw [show out t j i (!σ).toNat g x = ∑ k ∈ range o, ww t j i (!σ).toNat (nc t j i + k) g x ^ 2 by unfold out; split_ifs with h; simp [h, a, ww, gs, sq_sqrt, sum_nonneg, sq_nonneg, gg, mul_sum, mul_pow]; /-> h : ¬nc t j i = 0  ⊢ ∑ k ∈ range (bK (gB g) - nc t j i), … = ∑ k ∈ range o, ww t j i (!σ).toNat (nc t j i + k) g x ^ 2 -/ simp [a],
    ← sum_range fun k => if j < st (ch i k) t then 0 else _ * om t (ch i k) * ww t j i _ k g x ^ 2, a, sum_range_add, sum_eq_zero fun k l => if_pos (b k (mem_range.1 l)), zero_add, mul_sum]
  --> ⊢ (∑ x_1 ∈ range o, if j < st (ch i (nc t j i + x_1)) t then 0 else 1.2 * ↑(n + 1) * om t (ch i (nc t j i + x_1)) * ww t j i (!σ).toNat (nc t j i + x_1) g x ^ 2) ≤ ∑ i_1 ∈ range o, … * ww t j i (!σ).toNat (nc t j i + i_1) g x ^ 2
  gcongr with k l; have c := c k (mem_range.1 l); /-> k : ℕ;  l : k ∈ range o;  c : ¬j < st (ch i (nc t j i + k)) t ∧ om t (ch i (nc t j i + k)) ≤ om t (ch i (nc t j i))  ⊢ (if j < st (ch i (nc t j i + k)) t then 0 else 1.2 * ↑(n + 1) * om t (ch i (nc t j i + k)) * ww t j i (!σ).toNat (nc t j i + k) g x ^ 2) ≤ … * ww t j i (!σ).toNat (nc t j i + k) g x ^ 2 -/ grw [if_neg c.1, c.2]
lemma vv_sum (l : st i t ≤ N) {F : ℕ → ℝ} (z : ∀ j, ¬j < st i t → F j = 0 := by intro _ h; simp [vv, h]) : ∑ j ∈ range N, F j = ∑ j ∈ range (st i t), F j := (sum_subset (range_mono l) fun j _ h => z j (by simpa using h)).symm
lemma res2 (l : t < 4) (n : go g + gn g ≤ N + 1) : ∑ j ∈ range (if t < 2 then 1 else lJ (gl g)), ∑ σ, Sn (N + 1) (fun m => om t (ix m) * ((MM g x).H (VV g t j x) σ m - src t j (ix m) (!σ).toNat g x) ^ 2) ≤
    ∑ n ∈ range (gn g), sf (go g + n) * ∑ e ∈ range 2, res t (go g + n) e g x := by
  refine (sum_le_sum fun j _ => sum_le_sum fun σ _ => res1 l σ (src t j · _ g x)).trans_eq (.trans ?_ (ix_sum n (res t · · g x) (by simp [res, tl, src, vv, g1 G.a G.b, l])))
  --> ⊢ (∑ i ∈ …, ∑ i_1, Sn (N + 1) fun m => have i_2 := ix m; if i < st i_2 t then om t i_2 * (hh t i i_2 (!i_1).toNat g x - src t i i_2 (!i_1).toNat g x) ^ 2 + 1.2 * ↑(sN i_2 + 1) * om t (ch i_2 (nc t i i_2)) * out t i i_2 (!i_1).toNat g x else 6 * om t i_2 * src t i i_2 (!i_1).toNat g x ^ 2) = ∑ σ, Sn (N + 1) fun m => res t (ix m) (!σ).toNat g x
  rw [sum_comm]; congr! 1 with σ; simp only [Sn]; rw [sum_comm]; congr! 1 with m; obtain ⟨-, a, b, -⟩ := ix_st m l; generalize ix m = i, (!σ).toNat = e at a b ⊢
  --> σ : Bool;  a✝¹ : σ ∈ univ;  m : Ms (bK (gB g));  a✝ : m ∈ Bx (bK (gB g)) (N + 1);  i e : ℕ
  --> a : st i 2 ≤ lJ (gl g);  b : st i t ≤ if t < 2 then 1 else st i 2
  --> ⊢ (∑ x_1 ∈ …, fw m * if x_1 < st i t then om t i * (hh t x_1 i e g x - src t x_1 i e g x) ^ 2 + 1.2 * ↑(sN i + 1) * om t (ch i (nc t x_1 i)) * out t x_1 i e g x else 6 * om t i * src t x_1 i e g x ^ 2) = fw m * res t i e g x
  have s {n} (l : st i t ≤ n) (F : ℕ → ℝ) := Nat.add_sub_of_le l ▸ sum_range_add F (st i t) (n - st i t)
  --> s : ∀ {n : ℕ}, st i t ≤ n → ∀ (F : ℕ → ℝ), ∑ x ∈ range n, F x = ∑ x ∈ range (st i t), F x + ∑ x ∈ range (n - st i t), F (st i t + x)
  rw [← mul_sum, s (by grind only), sum_ite_of_true (by simp), sum_ite_of_false (by simp), ← mul_sum, res, tl];
end Z
end Q
end
end

section -- Q.Orb
noncomputable section
open Finset Real Filter Topology
set_option autoImplicit false
set_option maxHeartbeats 400000
namespace Q open Pr
namespace Z open Numerics
variable [Fc] {l b n N t : ℕ} {c y : ℕ → ℝ} {B : ℝ} {U V : Type} [NormedAddCommGroup U] [InnerProductSpace ℝ U] [NormedAddCommGroup V] [InnerProductSpace ℝ V] {u v : ℕ → U} {f G : ℕ → ℕ → ℝ}
def Qd (n) (f : ℕ → ℕ → ℝ) (x : Vc n) := ∑ i : Fin n, ∑ j : Fin n, x i * f i j * x j
lemma Qd_eq (x : Vc n) : ⟪x, mat n f x⟫ = Qd n f x := by simp [ipV, Qd, mul_sum, mul_assoc]
lemma Qd0 (h : psd n f) (x) : 0 ≤ Qd n f x := by simpa [sum_range] using! h fun i => if h : i < n then x ⟨i, h⟩ else 0
@[simp] lemma Qd_s (x : Vc n) : Qd n (fun i j => f i j + G i j) x = Qd n f x + Qd n G x ∧ Qd n (fun i j => f i j - G i j) x = Qd n f x - Qd n G x := by simp [Qd, mul_add, add_mul, mul_sub, sub_mul, sum_add_distrib]
@[simp] lemma Qd_c (x : Vc n) : Qd n (B * f · ·) x = B * Qd n f x := by simp only [Qd, mul_sum]; congr! 2; /-> x✝¹ : Fin n;  a✝¹ : x✝¹ ∈ univ;  x✝ : Fin n;  a✝ : x✝ ∈ univ  ⊢ x.ofLp x✝¹ * (B * f ↑x✝¹ ↑x✝) * x.ofLp x✝ = B * (x.ofLp x✝¹ * f ↑x✝¹ ↑x✝ * x.ofLp x✝) -/ ring
@[simp] lemma Qd_v (x : Vc n) : Qd n (c · * c ·) x = ⟪vec n c, x⟫ ^ 2 := by simp only [Qd, ipV, sq, sum_mul_sum]; congr! 2; /-> x✝¹ : Fin n;  a✝¹ : x✝¹ ∈ univ;  x✝ : Fin n;  a✝ : x✝ ∈ univ  ⊢ x.ofLp x✝¹ * (c ↑x✝¹ * c ↑x✝) * x.ofLp x✝ = c ↑x✝¹ * x.ofLp x✝¹ * (c ↑x✝ * x.ofLp x✝) -/ ring
@[simp] lemma Qd_i (x : Vc n) : Qd n (if · = · then B else 0) x = B * ‖x‖ ^ 2 := by simp [Qd, nV, mul_sum, Fin.val_inj]; congr! 1; /-> x✝ : Fin n;  a✝ : x✝ ∈ univ  ⊢ x.ofLp x✝ * B * x.ofLp x✝ = B * x.ofLp x✝ ^ 2 -/ ring
lemma Qd_l (x : Vc n) : Qd n (fun i j => ∑ k ∈ range n, f k i * (G k j + G j k)) x = ⟪mat n f x, mat n G x⟫ + ⟪x, mat n G (mat n f x)⟫ := by
  rw [show ⟪x, mat n G _⟫ = ⟪mat n f x, mat n (flip G) x⟫ by generalize mat n f x = y; simp only [ipV, mat_ap, mul_sum, flip]; rw [sum_comm]; congr! 2; /-> y : Vc n;  x✝¹ : Fin n;  a✝¹ : x✝¹ ∈ univ;  x✝ : Fin n;  a✝ : x✝ ∈ univ  ⊢ x.ofLp x✝ * (G ↑x✝ ↑x✝¹ * y.ofLp x✝¹) = y.ofLp x✝¹ * (G ↑x✝ ↑x✝¹ * x.ofLp x✝) -/ ring]
  --> ⊢ … = ⟪(mat n f) x, (mat n G) x⟫ + ⟪(mat n f) x, (mat n (flip G)) x⟫
  simp only [Qd, flip, ipV, mat_ap, ↓sum_mul_sum, sum_range, mul_sum, sum_mul, ← sum_add_distrib]; rw [sum_comm, sum_comm_cycle]; congr! 3; /-> x✝² : Fin n;  a✝² : x✝² ∈ univ;  x✝¹ : Fin n;  a✝¹ : x✝¹ ∈ univ;  x✝ : Fin n;  a✝ : x✝ ∈ univ  ⊢ x.ofLp x✝ * (f ↑x✝² ↑x✝ * (G ↑x✝² ↑x✝¹ + G ↑x✝¹ ↑x✝²)) * x.ofLp x✝¹ = f ↑x✝² ↑x✝ * x.ofLp x✝ * (G ↑x✝² ↑x✝¹ * x.ofLp x✝¹) + f ↑x✝² ↑x✝ * x.ofLp x✝ * (G ↑x✝¹ ↑x✝² * x.ofLp x✝¹) -/ ring
lemma BT (h : b < NB) (μ x E) : Bt (SB b μ x E).Ω (SB b μ x E).g (vec _ (bu b)) (bg b) := by
  obtain ⟨-, a1, a2, a3, a4, a5, a6, -⟩ := k1 h; simp [bm, sum_range, -le_inf_iff] at a5 a6
  --> a1 : 0 < bg b;  a2 : bg b ≤ 3e-2;  a3 : 0 < bG b;  a4 : bG b ≤ 0.4299
  --> a5 : bG b ≤ min 14e-4 (50 * bg b ^ 2) + ∑ i, bu b ↑i * gv b ↑i;  a6 : ∑ i, bu b ↑i ^ 2 ≤ 2.4
  refine ⟨fun x y => ?_, by ext; simp [gv, sum_range], a1, a2, fun x => by simpa [Qd_eq] using Qd0 (k3 h).1 x, ⟨_, a3, a4, by rwa [ipV, sub_le_iff_le_add], fun x => by simpa [Qd_eq, icomm x (vec ..)] using Qd0 (k3 h).2 x⟩, by rwa [nV]⟩
  --> x y : Vc (bK b)  ⊢ ⟪(SB b μ x✝ E).Ω x, y⟫ = ⟪x, (SB b μ x✝ E).Ω y⟫
  simp only [ipV, mat_ap, mul_sum, sum_mul]; rw [sum_comm]; congr! 2 with i _ j; rw [k2 h i.2 j.2]; /-> i : Fin (bK b);  a✝¹ : i ∈ univ;  j : Fin (bK b);  a✝ : j ∈ univ  ⊢ Om b ↑j ↑i * x.ofLp i * y.ofLp j = x.ofLp i * (Om b ↑j ↑i * y.ofLp j) -/ ring
variable (l) in abbrev AD := mat (lJ l) fun i j => Dm l j i
section
variable [Ch] (l b n u)
def Lb := (SB b 0 0 0).Λ
def ph : ℕ → ℕ → ℝ | 0, i => fv l i | n + 1, i => ph n i - ε * ∑ j ∈ range (lJ l), Dm l i j * ph n j
def PV := ∑ j ∈ range (lJ l), ph l n j • u j
variable {l n u}
lemma PV1 : PV l (n + 1) u = PV l n u - ε • PV l n fun j => ∑ i ∈ range (lJ l), Dm l i j • u i := by
  simp [PV, ph, sub_smul, mul_sum, sum_smul, smul_sum]; rw [sum_comm]; congr! 2; /-> a✝¹ : x✝¹ ∈ range (lJ l);  a✝ : x✝ ∈ range (lJ l)  ⊢ (ε * (Dm l x✝ x✝¹ * ph l n x✝¹)) • u x✝ = ε • ph l n x✝¹ • Dm l x✝ x✝¹ • u x✝ -/ module
lemma PVm (A : U →ₗ[ℝ] V) : A (PV l n u) = PV l n fun j => A (u j) := by simp [PV]
lemma PVi (x : U) : ⟪PV l n u, x⟫ = PV l n (⟪u ·, x⟫) := by simp [PV]
lemma PVs : PV l n u - PV l n v = PV l n fun j => u j - v j := by simp [PV, smul_sub]
lemma PVe : PV l n c = ⟪vec _ (fv l), Ev (AD l) n (vec _ c)⟫ := by
  induction' n with n h generalizing c; simp [PV, ph, ipV, sum_range]; simp [PV1, h, Ev1', sum_range]; /-> h : ∀ {c : ℕ → ℝ}, PV l n c = ⟪vec (lJ l) (fv l), (Ev (AD l) n) (vec (lJ l) c)⟫  ⊢ ⟪vec (lJ l) (fv l), (Ev (AD l) n) (vec (lJ l) fun j => ∑ i, Dm l (↑i) j * c ↑i)⟫ = ⟪vec (lJ l) (fv l), (Ev (AD l) n) ((AD l) (vec (lJ l) c))⟫ ∨ ε = 0 -/ exact .inl rfl
lemma PVg (h : l < NL) : PV l n (lG l) = (SB (lt l) 0 0 0).la n := by
  obtain ⟨o, e⟩ := Nat.exists_eq_add_of_le' (l1 h).2.1; have k (k : Fin _) := l3 h k.2; unfold lG Sb.la; simp [e] at k ⊢
  --> o : ℕ;  e : lJ l = o + bK (lt l)
  --> k : ∀ (k : Fin (bK (lt l))), 1024 * mw l (o + ↑k) = bu (lt l) ↑k ∧ ∀ j < o + bK (lt l), Dm l (o + ↑k) j = if o ≤ j then Om (lt l) (↑k) (j - o) else 0
  --> ⊢ (PV l n fun j => if o ≤ j then 1024 * gv (lt l) (j - o) else 0) = ⟪vec (bK (lt l)) (gv (lt l)), (Ev (mat (bK (lt l)) (Om (lt l))) n) (vec (bK (lt l)) (gv (lt l)))⟫
  suffices ∀ y, PV l n (fun j => if o ≤ j then 1024 * y (j - o) else 0) = ⟪vec (bK (lt l)) (gv (lt l)), Ev (mat _ (Om (lt l))) n (vec _ y)⟫ from this _
  --> ⊢ ∀ (y : ℕ → ℝ), (PV l n fun j => if o ≤ j then 1024 * y (j - o) else 0) = ⟪vec (bK (lt l)) (gv (lt l)), … (vec (bK (lt l)) y)⟫
  have s (F : ℕ → ℝ) : (∑ j ∈ range (lJ l), if o ≤ j then F j else 0) = ∑ k : Fin (bK (lt l)), F (o + k) := by rw [e, sum_range_add, sum_ite_of_false (by simp)]; /-> ⊢ (∑ x ∈ range o, 0 + ∑ x ∈ range (bK (lt l)), if o ≤ o + x then F (o + x) else 0) = ∑ k, F (o + ↑k) -/ simp [sum_range]
  induction' n with n i <;> intro y
  --> y : ℕ → ℝ
  --> ⊢ (PV l 0 …) = ⟪vec (bK (lt l)) (gv (lt l)), (Ev (mat (bK (lt l)) (Om (lt l))) 0) (vec (bK (lt l)) y)⟫
  · simp [PV, s, ipV, ph]; congr! 1 with i; rw [fv, sum_congr rfl fun j m => by rw [(k i).2 j (by simpa [e] using m)]]
    --> i : Fin (bK (lt l));  a✝ : i ∈ univ
    --> ⊢ (∑ j ∈ range (lJ l), (if o ≤ j then Om (lt l) (↑i) (j - o) else 0) * mw l j) * (1024 * y ↑i) = gv (lt l) ↑i * y ↑i
    simp [s, gv, sum_range (n := bK _), ← fun i => (k i).1, sum_mul]; congr! 1; /-> a✝ : x✝ ∈ univ  ⊢ Om (lt l) ↑i ↑x✝ * mw l (o + ↑x✝) * (1024 * y ↑i) = Om (lt l) ↑i ↑x✝ * (1024 * mw l (o + ↑x✝)) * y ↑i -/ ring
  --> i : ∀ (y : ℕ → ℝ), (PV l n fun j => if o ≤ j then 1024 * y (j - o) else 0) = ⟪vec (bK (lt l)) (gv (lt l)), (Ev (mat (bK (lt l)) (Om (lt l))) n) (vec (bK (lt l)) y)⟫
  --> y : ℕ → ℝ
  --> ⊢ (PV l (n + 1) …) = ⟪vec (bK (lt l)) (gv (lt l)), (Ev (mat (bK (lt l)) (Om (lt l))) (n + 1)) (vec (bK (lt l)) y)⟫
  rw [PV1, Ev1']; simp [i, s]; left; refine .trans (sum_congr rfl fun j m => ?_) (i fun j => ∑ k : Fin (bK (lt l)), Om (lt l) j k * y k)
  --> j : ℕ;  m : j ∈ range (lJ l)
  --> ⊢ ph l n j • (fun j => ∑ x, Dm l (o + ↑x) j * (1024 * y ↑x)) j = ph l n j • (fun j => if o ≤ j then 1024 * ∑ k, Om (lt l) (j - o) ↑k * y ↑k else 0) j
  simp [e] at m; congr 1; simp [k, m, mul_sum]; congr! 2 with _ i; rw [k2 (l1 h).1 i.2 (by omega)]; /-> m : j < o + bK (lt l);  a✝¹ : o ≤ j;  i : Fin (bK (lt l));  a✝ : i ∈ univ  ⊢ Om (lt l) (j - o) ↑i * (1024 * y ↑i) = 1024 * (Om (lt l) (j - o) ↑i * y ↑i) -/ ring
def ww' (n : ℕ) := 0.05 + n * ε + 0.002 * (n * ε) ^ 2
lemma wcs (p : 0 ≤ B) (h : Sg N (fun n => ww' n * c n ^ 2) ≤ B ^ 2) : Sg N c ≤ 3.05 * B := by
  have k : Sg N (ww' ·)⁻¹ ≤ 1.001 * (log ((N * ε + 0.049) / (N * ε + 500)) - log (0.049 / 500)) := by
    clear h; induction' N with n k; simp; grw [Sg1, k]; simp only [ww', Pi.inv_apply]; push_cast; rw [add_one_mul]; have p : 0 ≤ n * ε := pos; generalize n * ε = t at p ⊢
    --> n : ℕ
    --> k : Sg n (fun x => ww' x)⁻¹ ≤ 1.001 * (log ((↑n * ε + 49e-3) / (↑n * ε + 500)) - log (49e-3 / 500))
    --> t : ℝ;  p : 0 ≤ t
    --> ⊢ 1.001 * (log ((t + 49e-3) / (t + 500)) - log (49e-3 / 500)) + ε * (5e-2 + t + 2e-3 * t ^ 2)⁻¹ ≤ 1.001 * (log ((t + ε + 49e-3) / (t + ε + 500)) - log (49e-3 / 500))
    have a := one_sub_inv_le_log_of_pos (x := (t + ε + 0.049) / (t + ε + 500) / ((t + 0.049) / (t + 500))) pos; rw [log_div pos pos] at a
    --> a : 1 - ((t + ε + 49e-3) / (t + ε + 500) / ((t + 49e-3) / (t + 500)))⁻¹ ≤ log ((t + ε + 49e-3) / (t + ε + 500)) - log ((t + 49e-3) / (t + 500))
    have : ε * (0.05 + t + 0.002 * t ^ 2)⁻¹ / 1.001 ≤ _ := le_trans (by clear * - p; field_simp; nl) a; /-> this : ε * (5e-2 + t + 2e-3 * t ^ 2)⁻¹ / 1.001 ≤ log ((t + ε + 49e-3) / (t + ε + 500)) - log ((t + 49e-3) / (t + 500)) -/ lc 1.001 * this
  have a := log_le_sub_one_of_pos (x := (0.049 / 500)⁻¹ / 2 ^ 13) pos; rw [log_div pos pos, log_inv, log_pow] at a
  --> a : -log (49e-3 / 500) - ↑13 * log 2 ≤ (49e-3 / 500)⁻¹ / 2 ^ 13 - 1
  grw [log_nonpos pos (div_le_one_of_le₀ lin pos)] at k; rw [← div_le_iff₀' pos]; refine le_of_forall_gt_imp_ge_of_dense fun x l => ?_; have x0 := p.trans_lt l; grw [l] at h
  --> k : Sg N (fun x => ww' x)⁻¹ ≤ 1.001 * (0 - log (49e-3 / 500));  x : ℝ
  --> h : (Sg N fun n => ww' n * c n ^ 2) < x ^ 2;  l : B < x;  x0 : 0 < x  ⊢ Sg N c / 3.05 ≤ x
  have := Sg_mono (N := N) fun n => show 6.1 * x * c n ≤ 3.05 ^ 2 * (ww' n * c n ^ 2) + x ^ 2 * (ww' ·)⁻¹ n by
    have : 0 < ww' n := by unfold ww'; /-> ⊢ 0 < 5e-2 + ↑n * ε + 2e-3 * (↑n * ε) ^ 2 -/ positivity
    dsimp; /-> ⊢ 6.1 * x * c n ≤ 3.05 ^ 2 * (ww' n * c n ^ 2) + x ^ 2 * (ww' n)⁻¹ -/ lc sq_nonneg (3.05 * ww' n * c n - x) / ww' n
  --> this : (Sg N fun n => 6.1 * x * c n) ≤ Sg N fun n => 3.05 ^ 2 * (ww' n * c n ^ 2) + x ^ 2 * (fun x => ww' x)⁻¹ n
  simp only [Sg_add, Sg_cmul] at this; push_cast at a; /-> a : -log (49e-3 / 500) - 13 * log 2 ≤ (49e-3 / 500)⁻¹ / 2 ^ 13 - 1;  this : 6.1 * x * Sg N c ≤ (3.05 ^ 2 * Sg N fun x => ww' x * c x ^ 2) + x ^ 2 * Sg N (fun x => ww' x)⁻¹ -/ lc (this + 3.05 ^ 2 * h + x ^ 2 * (k + 1.001 * (a + 13 * log_two_lt_d9))) / x / 18.605
structure Bk : Prop where
  D : Dec (Lb b)
  m : |ms (Lb b) - bm b| ≤ 1e-20
  u : Lb b ≤ 1
  s : ∀ v < 2, (-1) ^ v * ms (Lb b · ^ 2) ≤ bs2 b v
  t : ms (fun t => |Lb b t - trc (SB b 0 0 0).la t|) ≤ 6e-15
variable (l) in structure Ly : Prop where
  w (N c : _) : Sg N (fun n => ww' n * PV l n c ^ 2) ≤ Qd _ (Gm l 2) (vec (lJ l) c)
  m (c : _) : |ms (trc (PV l · c)) - 2 * ∑ j ∈ range (lJ l), mw l j * c j| ≤ 1e-20 * ‖vec (lJ l) c‖
  l' : l < NL
lemma Ly.nm [FiniteDimensional ℝ U] (h : Ly l) (p : 0 ≤ B) (k : ∑ j ∈ range (lJ l), ‖u j‖ ^ 2 ≤ B ^ 2) : Sg N (‖PV l · u‖) ≤ 3.05 * B := by
  refine wcs p (le_trans ?_ k); simp only [← (stdOrthonormalBasis ℝ U).sum_sq_inner_left, PVi, Sg, mul_sum]; simp only [sum_comm (t := univ)]; gcongr 1 with i
  --> i : Fin (Module.finrank ℝ U);  a✝ : i ∈ univ
  --> ⊢ ∑ x ∈ range N, ε * (ww' x * (PV l x fun x => ⟪u x, (stdOrthonormalBasis ℝ U) i⟫) ^ 2) ≤ ∑ x ∈ range (lJ l), ⟪u x, (stdOrthonormalBasis ℝ U) i⟫ ^ 2
  rw [← mul_sum]; refine (h.w ..).trans ?_; /-> ⊢ Qd (lJ l) (Gm l 2) (vec (lJ l) …) ≤ … -/ simpa [nV, sum_range] using Qd0 (l5 h.l').1 (vec _ (⟪u ·, stdOrthonormalBasis ℝ U i⟫))
lemma Ly.ab (h : Ly l) (p : 0 ≤ B) (k : ∑ j ∈ range (lJ l), y j ^ 2 ≤ B ^ 2) (e : ∀ j < lJ l, |c j| ≤ y j) : Sg N (|PV l · c|) ≤ 3.05 * B :=
  h.nm (u := c) p (le_trans (by gcongr with j m; exact e j (mem_range.1 m)) k)
end
lemma bk (h : b < NB) : ∀ᶜ Bk b := by
  have B := BT h 0 0 0; have O := B.ok (by simp); have g : ‖(SB b 0 0 0).g‖ ^ 2 ≤ 0.99 := by simpa [gg, nV, sum_range] using (k1 h).2.2.2.2.2.2.2
  --> B : Bt (SB b 0 0 0).Ω (SB b 0 0 0).g (vec (bK b) (bu b)) (bg b)
  --> O : (SB b 0 0 0).Ok (5.3 * bg b ^ 2) (‖(SB b 0 0 0).g‖ / bg b ^ 2)
  filter_upwards [B.dec (by simp), O.mass B.e (η := 1e-21) pos, O.nn, O.far (η := 0.01) pos ‖(SB b 0 0 0).g‖, eventually_all.2 fun v : Fin 2 => O.sq (c := (-1) ^ v.1) (P := mat _ (PM b v)) (le_of_sq_le_sq lin pos)
    (fun y => by have := Qd0 (k4 h v.2) y; simp [Qd_l] at this; linarith) (by simp)] with _ D ⟨a, m, _⟩ n f s
  --> a✝ : Ch;  D : Dec (SB b 0 0 0).Λ
  --> a : (ms fun t => |(SB b 0 0 0).Λ t - (SB b 0 0 0).la (nd t)|) ≤ 2 * 1e-21
  --> m : |ms (SB b 0 0 0).Λ - 2 * ⟪vec (bK b) (bu b), vec (bK b) (gv b)⟫| ≤ 5 * 1e-21
  --> right✝ : mom (SB b 0 0 0).Λ ≤ 2 * ‖vec (bK b) (bu b)‖ ^ 2 + 2 * 1e-21
  --> n : (∀ (n : ℕ) (x : Vc (bK b)), 0 ≤ ⟪x, (Ev (mat (bK b) (Om b)) n) x⟫ ∧ ‖(Ev (mat (bK b) (Om b)) n) x‖ ≤ ‖x‖ ∧ 0 ≤ ⟪x, (Ev (mat (bK b) (Om b)) n) ((mat (bK b) (Om b)) x)⟫) ∧ 0 ≤ (SB b 0 0 0).Λ
  --> f : ∀ n ≥ Ch.L, ∀ (x : Vc (bK b)), ‖x‖ ≤ ‖vec (bK b) (gv b)‖ → |⟪x, (Ev (mat (bK b) (Om b)) n) (vec (bK b) (gv b))⟫| ≤ 1e-2 / (1 + β) ^ 2
  --> s : ∀ (i : Fin 2), ((-1) ^ ↑i * ms fun x => (SB b 0 0 0).Λ x ^ 2) ≤ 2 * ⟪vec (bK b) (gv b), (mat (bK b) (PM b ↑i)) (vec (bK b) (gv b))⟫ + 1e-20
  refine ⟨D, acg m (by simp [Lb, bm, ipV, sum_range]), fun t => ?_, fun v l => by simpa [bs2, ipV, sum_range, Lb] using s ⟨v, l⟩, ?_⟩ <;> unfold Lb
  --> t : T  ⊢ (SB b 0 0 0).Λ t ≤ 1 t
  · rw [Sb.Λ_nd]; split; simp; /-> h✝ : ¬t = 0  ⊢ (SB b 0 0 0).la (nd t) + (SB b 0 0 0).la (2 * Ch.L + 1 - nd t) ≤ 1 t -/ exact (le_of_abs_le (aadd (aip le_rfl (n.1 ..).2.1) ((f _ (nd_far t) _ le_rfl).trans (div_le_self pos (one_le_pow₀ (by simp [hβ.le])))))).trans (by dsimp; /-> ⊢ ‖vec (bK b) (gv b)‖ * ‖vec (bK b) (gv b)‖ + 1e-2 ≤ 1 -/ linarith)
  --> ⊢ (ms fun t => |(SB b 0 0 0).Λ t - trc (SB b 0 0 0).la t|) ≤ 6e-15
  grw [trc_tl D.p, D.m, (ms_mono fun t => by unfold trc; split <;> simp).trans a]; /-> ⊢ 2 * 1e-21 + 5 / 1e15 ≤ 6e-15 -/ norm_num
lemma ly' (h : l < NL) : ∀ᶜ Ly l := by
  have k t a {f} (e : ∀ y, Qd _ (fun i j => if t = 0 then fv l i * fv l j else if t = 1 then Gm l 0 i j else 0.05 * (fv l i * fv l j) + 1.001 * Gm l 0 i j + 0.004 * Gm l 1 i j) y = f y) :=
    lya (A := AD l) (f := f) (mat _ (Gm l t)) fun y => by have := Qd0 (l4 h (a : t < 3)).2 y; simp [Qd_l, e] at this; linarith
  filter_upwards [k 0 (by simp) fun _ => rfl, k 1 (by simp) fun _ => rfl, k 2 (by simp) fun _ => rfl, (Zε.cm ‖vec (lJ l) (fv l)‖).le 1e-21 pos, Cβ 2e15,
    lya (A := AD l) (f := (1e-6 * ‖·‖ ^ 2)) 1 fun y => by have := Qd0 (l5 h).2.1 y; simp [icomm _ y, Qd_eq] at this ⊢; linarith [sq_nonneg ‖y‖]] with _ a0 a1 a2 z ⟨_, L⟩ d
  --> a✝ : Ch
  --> a0 : ∀ (x : Vc (lJ l)) (n : ℕ), ε * Qd (lJ l) (fun i j => if 0 = 0 then fv l i * fv l j else if 0 = 1 then Gm l 0 i j else 5e-2 * (fv l i * fv l j) + 1.001 * Gm l 0 i j + 4e-3 * Gm l 1 i j) ((Ev (AD l) n) x) + ⟪(Ev (AD l) (n + 1)) x, (mat (lJ l) (Gm l 0)) ((Ev (AD l) (n + 1)) x)⟫ ≤ ⟪(Ev (AD l) n) x, (mat (lJ l) (Gm l 0)) ((Ev (AD l) n) x)⟫
  --> a1 : ∀ (x : Vc (lJ l)) (n : ℕ), ε * Qd (lJ l) (fun i j => if 1 = 0 then fv l i * fv l j else if 1 = 1 then Gm l 0 i j else 5e-2 * (fv l i * fv l j) + 1.001 * Gm l 0 i j + 4e-3 * Gm l 1 i j) ((Ev (AD l) n) x) + ⟪(Ev (AD l) (n + 1)) x, (mat (lJ l) (Gm l 1)) ((Ev (AD l) (n + 1)) x)⟫ ≤ ⟪(Ev (AD l) n) x, (mat (lJ l) (Gm l 1)) ((Ev (AD l) n) x)⟫
  --> a2 : ∀ (x : Vc (lJ l)) (n : ℕ), ε * Qd (lJ l) (fun i j => if 2 = 0 then fv l i * fv l j else if 2 = 1 then Gm l 0 i j else 5e-2 * (fv l i * fv l j) + 1.001 * Gm l 0 i j + 4e-3 * Gm l 1 i j) ((Ev (AD l) n) x) + ⟪(Ev (AD l) (n + 1)) x, (mat (lJ l) (Gm l 2)) ((Ev (AD l) (n + 1)) x)⟫ ≤ ⟪(Ev (AD l) n) x, (mat (lJ l) (Gm l 2)) ((Ev (AD l) n) x)⟫
  --> z : ‖vec (lJ l) (fv l)‖ * ε ≤ 1e-21;  left✝ : 2e15 * (1 - log ε) ≤ β;  L : 2e15 ≤ β
  --> d : ∀ (x : Vc (lJ l)) (n : ℕ), ε * (1e-6 * ‖(Ev (AD l) n) x‖ ^ 2) + ⟪(Ev (AD l) (n + 1)) x, 1 ((Ev (AD l) (n + 1)) x)⟫ ≤ ⟪(Ev (AD l) n) x, 1 ((Ev (AD l) n) x)⟫
  simp [Qd_eq] at a0 a1 a2 d; clear k; refine ⟨fun N c => ?_, fun c => ?_, h⟩ <;> simp only [PVe]
  --> a0 : ∀ (x : Vc (lJ l)) (n : ℕ), ε * ⟪vec (lJ l) (fv l), (Ev (AD l) n) x⟫ ^ 2 + Qd (lJ l) (Gm l 0) ((Ev (AD l) (n + 1)) x) ≤ Qd (lJ l) (Gm l 0) ((Ev (AD l) n) x)
  --> a1 : ∀ (x : Vc (lJ l)) (n : ℕ), ε * Qd (lJ l) (fun i j => Gm l 0 i j) ((Ev (AD l) n) x) + Qd (lJ l) (Gm l 1) ((Ev (AD l) (n + 1)) x) ≤ Qd (lJ l) (Gm l 1) ((Ev (AD l) n) x)
  --> a2 : ∀ (x : Vc (lJ l)) (n : ℕ), ε * (5e-2 * ⟪vec (lJ l) (fv l), (Ev (AD l) n) x⟫ ^ 2 + 1.001 * Qd (lJ l) (Gm l 0) ((Ev (AD l) n) x) + 4e-3 * Qd (lJ l) (Gm l 1) ((Ev (AD l) n) x)) + Qd (lJ l) (Gm l 2) ((Ev (AD l) (n + 1)) x) ≤ Qd (lJ l) (Gm l 2) ((Ev (AD l) n) x)
  --> d : ∀ (x : Vc (lJ l)) (n : ℕ), ε * (1e-6 * ‖(Ev (AD l) n) x‖ ^ 2) + ‖(Ev (AD l) (n + 1)) x‖ ^ 2 ≤ ‖(Ev (AD l) n) x‖ ^ 2
  --> N : ℕ;  c : ℕ → ℝ
  --> ⊢ (Sg N fun n => ww' n * ⟪vec (lJ l) (fv l), (Ev (AD l) n) (vec (lJ l) c)⟫ ^ 2) ≤ Qd (lJ l) (Gm l 2) (vec (lJ l) c)
  · generalize vec _ c = x; let q t n := Qd _ (Gm l t) (Ev (AD l) n x); have p n : 0 ≤ q 0 n ∧ 0 ≤ q 1 n ∧ 0 ≤ q 2 n := by and_intros <;> exact Qd0 (l4 h (by simp)).1 _
    --> x : Vc (lJ l)
    --> ⊢ (Sg N fun n => ww' n * ⟪vec (lJ l) (fv l), (Ev (AD l) n) x⟫ ^ 2) ≤ Qd (lJ l) (Gm l 2) x
    refine le_trans (le_add_of_nonneg_right (b := (N * ε + 0.002 * (N * ε) ^ 2) * q 0 N + 0.004 * N * ε * q 1 N + q 2 N) (have ⟨_, _, _⟩ := p N; pos)) ?_
    --> ⊢ … + ((↑N * ε + 2e-3 * (↑N * ε) ^ 2) * q 0 N + 4e-3 * ↑N * ε * q 1 N + q 2 N) ≤ Qd (lJ l) (Gm l 2) x
    induction' N with n i; simp [q]; rw [Sg1, ww'.eq_1 n]; have p := (p n).1; push_cast; unfold q at *
    --> p✝ : ∀ (n : ℕ), 0 ≤ Qd (lJ l) (Gm l 0) ((Ev (AD l) n) x) ∧ 0 ≤ Qd (lJ l) (Gm l 1) ((Ev (AD l) n) x) ∧ 0 ≤ Qd (lJ l) (Gm l 2) ((Ev (AD l) n) x)
    --> n : ℕ
    --> i : (Sg n fun n => ww' n * ⟪vec (lJ l) (fv l), (Ev (AD l) n) x⟫ ^ 2) + ((↑n * ε + 2e-3 * (↑n * ε) ^ 2) * Qd (lJ l) (Gm l 0) ((Ev (AD l) n) x) + 4e-3 * ↑n * ε * Qd (lJ l) (Gm l 1) ((Ev (AD l) n) x) + Qd (lJ l) (Gm l 2) ((Ev (AD l) n) x)) ≤ Qd (lJ l) (Gm l 2) x
    --> p : 0 ≤ Qd (lJ l) (Gm l 0) ((Ev (AD l) n) x)
    --> ⊢ (Sg n …) + ε * ((5e-2 + ↑n * ε + 2e-3 * (↑n * ε) ^ 2) * ⟪vec (lJ l) (fv l), (Ev (AD l) n) x⟫ ^ 2) + (((↑n + 1) * ε + 2e-3 * ((↑n + 1) * ε) ^ 2) * Qd (lJ l) (Gm l 0) ((Ev (AD l) (n + 1)) x) + 4e-3 * (↑n + 1) * ε * Qd (lJ l) (Gm l 1) ((Ev (AD l) (n + 1)) x) + Qd (lJ l) (Gm l 2) ((Ev (AD l) (n + 1)) x)) ≤ Qd (lJ l) (Gm l 2) x
    lc i + a2 x n + 0.004 * (n + 1) * ε * a1 x n + ((n + 1) * ε + 0.002 * ((n + 1) * ε) ^ 2) * a0 x n + (ε / 1000 + ε ^ 2 / 500) * p
  --> a0 : ∀ (x : Vc (lJ l)) (n : ℕ), ε * ⟪vec (lJ l) (fv l), (Ev (AD l) n) x⟫ ^ 2 + Qd (lJ l) (Gm l 0) ((Ev (AD l) (n + 1)) x) ≤ Qd (lJ l) (Gm l 0) ((Ev (AD l) n) x)
  --> a1 : ∀ (x : Vc (lJ l)) (n : ℕ), ε * Qd (lJ l) (fun i j => Gm l 0 i j) ((Ev (AD l) n) x) + Qd (lJ l) (Gm l 1) ((Ev (AD l) (n + 1)) x) ≤ Qd (lJ l) (Gm l 1) ((Ev (AD l) n) x)
  --> a2 : ∀ (x : Vc (lJ l)) (n : ℕ), ε * (5e-2 * ⟪vec (lJ l) (fv l), (Ev (AD l) n) x⟫ ^ 2 + 1.001 * Qd (lJ l) (Gm l 0) ((Ev (AD l) n) x) + 4e-3 * Qd (lJ l) (Gm l 1) ((Ev (AD l) n) x)) + Qd (lJ l) (Gm l 2) ((Ev (AD l) (n + 1)) x) ≤ Qd (lJ l) (Gm l 2) ((Ev (AD l) n) x)
  --> d : ∀ (x : Vc (lJ l)) (n : ℕ), ε * (1e-6 * ‖(Ev (AD l) n) x‖ ^ 2) + ‖(Ev (AD l) (n + 1)) x‖ ^ 2 ≤ ‖(Ev (AD l) n) x‖ ^ 2
  --> c : ℕ → ℝ
  --> ⊢ |ms (trc fun x => ⟪vec (lJ l) (fv l), (Ev (AD l) x) (vec (lJ l) c)⟫) - 2 * ∑ j ∈ range (lJ l), mw l j * c j| ≤ 1e-20 * ‖vec (lJ l) c‖
  have a := Nat.le_ceil (1e15 / ε); have b : ⌈1e15 / ε⌉₊ ≤ Ch.L + 1 := Nat.ceil_le.2 (by push_cast; unfold β at L; /-> L : 2e15 ≤ ε * (2 * ↑Ch.L + 1);  a : 1e15 / ε ≤ ↑⌈1e15 / ε⌉₊  ⊢ 1e15 / ε ≤ ↑Ch.L + 1 -/ lc L / 2 / ε)
  --> a : 1e15 / ε ≤ ↑⌈1e15 / ε⌉₊
  unfold trc; rw [ms_nd fun n => if n < _ then ⟪_, Ev _ n _⟫ else 0, if_pos (Nat.ceil_pos.2 pos), ← Nat.add_sub_of_le b, sum_range_add, sum_ite_of_true (by simp), sum_range (n := lJ l), ← ipV (vec _ (mw l)) (vec _ c)]
  --> ⊢ |2 * (ε * (∑ x ∈ range ⌈1e15 / ε⌉₊, … + ∑ x ∈ range (Ch.L + 1 - ⌈1e15 / ε⌉₊), if ⌈1e15 / ε⌉₊ + x < ⌈1e15 / ε⌉₊ then ⟪vec (lJ l) (fv l), (Ev (AD l) (⌈1e15 / ε⌉₊ + x)) (vec (lJ l) c)⟫ else 0)) - ε * ⟪vec (lJ l) (fv l), (Ev (AD l) 0) (vec (lJ l) c)⟫ - 2 * ⟪vec (lJ l) (mw l), vec (lJ l) c⟫| ≤ 1e-20 * ‖vec (lJ l) c‖
  clear b a0 a1 a2; generalize ⌈1e15 / ε⌉₊ = n, vec _ c = x at a ⊢; have p : 0 ≤ 1 - 1e-6 * ε := by linarith [Ch.hε1]
  --> n : ℕ;  x : Vc (lJ l);  a : 1e15 / ε ≤ ↑n
  --> ⊢ |2 * (ε * (∑ x_1 ∈ range n, ⟪vec (lJ l) (fv l), (Ev (AD l) x_1) x⟫ + ∑ x_1 ∈ range (Ch.L + 1 - n), if n + x_1 < n then ⟪vec (lJ l) (fv l), (Ev (AD l) (n + x_1)) x⟫ else 0)) - ε * ⟪vec (lJ l) (fv l), (Ev (AD l) 0) x⟫ - 2 * ⟪vec (lJ l) (mw l), x⟫| ≤ 1e-20 * ‖x‖
  have e y : ⟪vec _ (mw l), AD l y⟫ = ⟪vec _ (fv l), y⟫ := by simp [ipV, fv, sum_range, mul_sum, sum_mul]; rw [sum_comm]; congr! 2; /-> x✝¹ : Fin (lJ l);  a✝¹ : x✝¹ ∈ univ;  x✝ : Fin (lJ l);  a✝ : x✝ ∈ univ  ⊢ mw l ↑x✝ * (Dm l ↑x✝¹ ↑x✝ * y.ofLp x✝¹) = Dm l ↑x✝¹ ↑x✝ * mw l ↑x✝ * y.ofLp x✝¹ -/ ring
  --> e : ∀ (y : Vc (lJ l)), ⟪vec (lJ l) (mw l), (AD l) y⟫ = ⟪vec (lJ l) (fv l), y⟫
  have k n : ε * ∑ k ∈ range n, ⟪vec _ (fv l), Ev (AD l) k x⟫ = ⟪vec _ (mw l), x - Ev (AD l) n x⟫ ∧ ‖Ev (AD l) n x‖ ^ 2 ≤ (1 - 1e-6 * ε) ^ n * ‖x‖ ^ 2 := by
    induction' n with n k; simp; /-> k : ε * ∑ k ∈ range n, ⟪vec (lJ l) (fv l), (Ev (AD l) k) x⟫ = ⟪vec (lJ l) (mw l), x - (Ev (AD l) n) x⟫ ∧ ‖(Ev (AD l) n) x‖ ^ 2 ≤ (1 - 1e-6 * ε) ^ n * ‖x‖ ^ 2  ⊢ ε * ∑ k ∈ range (n + 1), … = ⟪vec (lJ l) (mw l), x - (Ev (AD l) (n + 1)) x⟫ ∧ ‖(Ev (AD l) (n + 1)) x‖ ^ 2 ≤ (1 - 1e-6 * ε) ^ (n + 1) * ‖x‖ ^ 2 -/ exact ⟨by simp [sum_range_succ, mul_add, k, Ev1, e]; ring, by lc d x n + (1 - 1e-6 * ε) * k.2⟩
  --> k : ∀ (n : ℕ), ε * ∑ k ∈ range n, ⟪vec (lJ l) (fv l), (Ev (AD l) k) x⟫ = ⟪vec (lJ l) (mw l), x - (Ev (AD l) n) x⟫ ∧ ‖(Ev (AD l) n) x‖ ^ 2 ≤ (1 - 1e-6 * ε) ^ n * ‖x‖ ^ 2
  have : ‖Ev (AD l) n x‖ ≤ 1e-22 * ‖x‖ := le_of_sq_le_sq (by
    --> ⊢ ‖(Ev (AD l) n) x‖ ^ 2 ≤ (1e-22 * ‖x‖) ^ 2
    grw [(k n).2, one_sub_le_exp_neg, ← exp_nat_mul, show n * -(1e-6 * ε) ≤ -1e9 by lc 1e-6 * ε * a, exp_neg, ← pow_div_factorial_le_exp _ pos 6, mul_pow]; gcongr; norm_num [Nat.factorial]) pos
  exact acg (asub (amul (aneg abs_two.le) (aip (x := vec _ (mw l)) (a := 10) (le_of_sq_le_sq (by grw [nV, ← sum_range (mw l · ^ 2), (l5 h).2.2]; norm_num) pos) this)) (amul (abs_of_pos hε).le (abs_real_inner_le_norm (vec _ (fv l)) x)))
    (by simp [k]; ring) (by lc ‖x‖ * z + 7e-21 * norm_nonneg x)
end Z
end Q
end
end

section -- Q.Lf
noncomputable section
open Finset Real Filter Topology
set_option autoImplicit false
set_option maxHeartbeats 400000
namespace Q open Pr
namespace Z open Numerics export Numerics (sw an mt)
variable [Fc] {g l r d N : ℕ} {x H : ℝ}
def dia {K} (c : Ms K → ℝ) : Fk K N →ₗ[ℝ] Fk K N := ⟨⟨fun v => .toLp 2 fun p => v p * c p.2, fun _ _ => by ext; apply add_mul⟩, fun _ _ => by ext; /-> i✝ : Bool × ↥(Bx K N)  ⊢ ({ toFun := fun v => WithLp.toLp 2 fun p => v.ofLp p * c ↑p.2, map_add' := ⋯ }.toFun (x✝¹ • x✝)).ofLp i✝ = ((RingHom.id ℝ) x✝¹ • { toFun := fun v => WithLp.toLp 2 fun p => v.ofLp p * c ↑p.2, map_add' := ⋯ }.toFun x✝).ofLp i✝ -/ apply mul_assoc⟩
lemma dia_pj {K} (c : Ms K → ℝ) (v) : dia c (pj N v) = pj N fun σ m => c m * v σ m := by ext; simp [dia, pj]; /-> i✝ : Bool × ↥(Bx K N)  ⊢ v i✝.1 ↑i✝.2 * √(fw ↑i✝.2) * c ↑i✝.2 = c ↑i✝.2 * v i✝.1 ↑i✝.2 * √(fw ↑i✝.2) -/ ring
lemma I0 : (0 : ℝ) ∈ Set.Icc 0 0 := by simp
lemma cert [G : Gk g] (X : Xg g x H) : Cert (MM g x) (vec _ (bu (gB g))) (bg (gB g)) (ld (gl g)) fun _ n => PV (gl g) n (cv · g x) := by
  obtain ⟨a0, a1, a2, a3⟩ := ga G.a G.b I0 X; have r := sqrt_le_iff.2 ⟨a0, a1⟩; have e : ⟪vec _ (bu (gB g)), (MM g x).g⟫ = bm (gB g) / 2 := by simp [bm, ipV, sum_range]
  --> a0 : 0 ≤ lc 2 g x + HX g x;  a1 : 1 + hf g x ^ 2 ≤ (lc 2 g x + HX g x) ^ 2
  --> a2 : 0.571 * (lc 2 g x + HX g x) ≤ lc 1 g x + HX g x - (1 + lc 0 g x ^ 2) * bm (gB g) / 2
  --> a3 : 0.821 * (lc 2 g x + HX g x) ≤ hf g x * (vv 0 0 (go g) 0 g x ^ 2 - vv 0 0 (go g) 1 g x ^ 2) + 2 * vv 0 0 (go g) 0 g x * vv 0 0 (go g) 1 g x
  --> r : √(1 + hf g x ^ 2) ≤ lc 2 g x + HX g x
  --> e : ⟪vec (bK (gB g)) (bu (gB g)), (MM g x).g⟫ = bm (gB g) / 2
  refine ⟨VV g 0 0 x, hf g x, by rw [e, hf]; ring, by grw [r, a2, e, mul_div_assoc], by grw [r]; exact a3, (eventually_gt_atTop (go g + gn g)).mono ?_⟩; clear a0 a1 a2 a3 r e
  --> ⊢ ∀ (x_1 : ℕ), go g + gn g < x_1 → Gt ((MM g x).A x_1) (shf Zf (MM g x).μ) (bg (gB g)) (ld (gl g)) ((pj x_1) (VV g 0 0 x)) ∧ ∀ᶠ (x_2 : Ch) in ↑CU, ∀ (n : ℕ), Ob ((MM g x).A x_1) (shf Zf (MM g x).μ) (bg (gB g)) (ld (gl g)) ((pj x_1) (VV g 0 0 x)) n ((fun x_3 n => PV (gl g) n fun x_4 => cv x_4 g x) x_2)
  rintro (_ | N) n; omega; have n := n.le; have d0 : 0 < ld (gl g) := lt_of_lt_of_le pos (l1 G.l).2.2.2.1; have γ0 : 0 < bg (gB g) := (k1 (l1 G.l).1).2.1
  --> N : ℕ;  n✝ : go g + gn g < N + 1;  n : go g + gn g ≤ N + 1
  --> ⊢ Gt ((MM g x).A (N + 1)) (shf Zf (MM g x).μ) (bg (gB g)) (ld (gl g)) ((pj (N + 1)) (VV g 0 0 x)) ∧ ∀ᶠ (x_1 : Ch) in ↑CU, ∀ (n : ℕ), Ob ((MM g x).A (N + 1)) (shf Zf (MM g x).μ) (bg (gB g)) (ld (gl g)) ((pj (N + 1)) (VV g 0 0 x)) n ((fun x_2 n => PV (gl g) n fun x_3 => cv x_3 g x) x_1)
  let V t j := pj (N + 1) (VV g t j x); let R t j := (MM g x).A _ (V t j) - pj _ (RR g (src t j · · g x)); let D t := @dia (N + 1) (bK (gB g)) fun m => √(om t (ix m))
  have p (m : Ms (bK (gB g))) {t} (l : t < 4) := one_pos.trans_le (ix_st m l).1
  --> p : ∀ (m : Ms (bK (gB g))) {t : ℕ}, t < 4 → 0 < om t (ix m)
  have r t (l : t < 4) : ∑ j ∈ range (if t < 2 then 1 else lJ (gl g)), ‖D t (R t j)‖ ^ 2 ≤ _ := le_trans (le_of_eq (sum_congr rfl fun j _ => by
    --> t : ℕ;  l : t < 4;  j : ℕ;  x✝ : j ∈ range (if t < 2 then 1 else lJ (gl g))
    --> ⊢ ‖(D t) (R t j)‖ ^ 2 = ∑ σ, Sn (N + 1) fun m => om t (ix m) * ((MM g x).H (VV g t j x) σ m - src t j (ix m) (!σ).toNat g x) ^ 2
    have : lf (V t j) = VV g t j x := by ext σ m; rw [lf_pj, ite_eq_left_iff]; intro; /-> σ : Bool;  m : Ms (bK (gB g));  a✝ : ¬Multiset.card m < N + 1  ⊢ 0 = VV g t j x σ m -/ simp [VV, RR, vv, ix_big (m := m) (by omega), st0 g l]
    simp only [R, Sb.A, LinearMap.comp_apply, this, D]; rw [← map_sub, dia_pj, pj_n2]; simp only [mul_pow, fun m => sq_sqrt (p m l).le, Pi.sub_apply, RR])) ((res2 l n).trans (g6 G.a G.b l I0 X))
  --> r : ∀ t < 4, ∑ j ∈ range (if t < 2 then 1 else lJ (gl g)), ‖(D t) (R t j)‖ ^ 2 ≤ (if t = 0 then min (ld (gl g) ^ 2 / 64) (bg (gB g) * (bg (gB g) * ld (gl g)) / 81) else if t = 1 then 8 * ld (gl g) else if t = 2 then bg (gB g) * ld (gl g) / 3.05 else 3.25 * ld (gl g)) ^ 2
  have D1 t (h : t ≠ 2) y : D t y = y := by simp [D, dia, om, h]
  have z t j : shf Zf (lc 0 g x) (V t j) = pj _ (RR g fun i e => zs e g x * vv t j i e g x) := by rw [shf_ap, Zf_pj, ← map_smul, ← map_sub]; congr; ext; /-> x✝¹ : Bool;  x✝ : Ms (bK (gB g))  ⊢ ((fun σ m => sg σ * VV g t j x σ m) - lc 0 g x • VV g t j x) x✝¹ x✝ = RR g (fun i e => zs e g x * vv t j i e g x) x✝¹ x✝ -/ simp [RR, VV, zs_eq, sub_mul]
  --> z : ∀ (t j : ℕ), (shf Zf (lc 0 g x)) (V t j) = (pj (N + 1)) (RR g fun i e => zs e g x * vv t j i e g x)
  have s t (m : Ms (bK (gB g))) (l : t < 4) : st (ix m) t ≤ if t < 2 then 1 else lJ (gl g) := by have := (ix_st m l).2; clear * - this; /-> this : st (ix m) 2 ≤ lJ (gl g) ∧ (st (ix m) t ≤ if t < 2 then 1 else st (ix m) 2) ∧ ∀ (k : Fin (bK (gB g))), st (ch (ix m) ↑k) t ≤ st (ix m) t -/ grind only
  have v t (l : t < 4) (c : ℕ → ℝ) := Eq.trans (a := ∑ j ∈ range (if t < 2 then 1 else lJ (gl g)), ∑ σ, Sn (N + 1) fun m => VV g t j x σ m ^ 2 / c (ix m))
    (by simp only [Sn, sum_comm (s := range _), ← mul_sum, ← sum_div]; congr! 4 with σ _ m; exact vv_sum (s t m l) fun _ h => by simp [VV, RR, vv, h]) (ix_sum n (fun i e => nr t i e g x / c i) (by simp [nr, st0 g l]))
  --> v : ∀ t < 4, ∀ (c : ℕ → ℝ), (∑ j ∈ range (if t < 2 then 1 else lJ (gl g)), ∑ σ, Sn (N + 1) fun m => VV g t j x σ m ^ 2 / c (ix m)) = ∑ n ∈ range (gn g), sf (go g + n) * ∑ e ∈ range 2, nr t (go g + n) e g x / c (go g + n)
  have w t (l : t < 4) := (v t l 1).trans_le (le_trans (by simp) (g7 G.a G.b l I0 X)); simp only [Pi.one_apply, div_one, ← pj_n2] at w
  --> w : ∀ t < 4, ∑ x_1 ∈ range (if t < 2 then 1 else lJ (gl g)), ‖(pj (N + 1)) (VV g t x_1 x)‖ ^ 2 ≤ if t = 0 then 1 + ld (gl g) ^ 2 / 100 else if t = 1 then 36 else if t = 2 then 1.71 else 3.8
  have ip t j (φ : ℕ → ℕ → ℝ) := Eq.trans (pj_ip (v := VV g t j x) (w := RR g φ)) ∘ ix_sum n fun i e => vv t j i e g x * φ i e
  --> ip : ∀ (t j : ℕ) (φ : ℕ → ℕ → ℝ), (∀ (e : ℕ), vv t j 0 e g x * φ 0 e = 0) → ⟪(pj (N + 1)) (VV g t j x), (pj (N + 1)) (RR g φ)⟫ = ∑ n ∈ range (gn g), sf (go g + n) * ∑ e ∈ range 2, vv t j (go g + n) e g x * φ (go g + n) e
  have li (c : ℕ → ℝ) : ∑ j ∈ range (lJ (gl g)), c j • V 2 j = pj _ (RR g fun i e => ∑ j ∈ range (st i 2), c j * vv 2 j i e g x) := by
    simp only [V, ← map_smul, ← map_sum]; congr; ext σ m; simp [VV, RR]; /-> σ : Bool;  m : Ms (bK (gB g))  ⊢ ∑ x_1 ∈ range (lJ (gl g)), c x_1 * vv 2 x_1 (ix m) (!σ).toNat g x = ∑ x_1 ∈ range (st (ix m) 2), c x_1 * vv 2 x_1 (ix m) (!σ).toNat g x -/ exact vv_sum (s 2 m (by simp))
  --> li : ∀ (c : ℕ → ℝ), ∑ j ∈ range (lJ (gl g)), c j • V 2 j = (pj (N + 1)) (RR g fun i e => ∑ j ∈ range (st i 2), c j * vv 2 j i e g x)
  obtain ⟨b0, b1, b2, b3, b4⟩ := g8 G.a G.b I0 X; have o := (g1 G.a G.b).2.2.2.2.1
  --> b0 : |∑ n ∈ range (gn g), sf (go g + n) * ∑ e ∈ range 2, vv 0 0 (go g + n) e g x ^ 2 - g1d g| ≤ ld (gl g) ^ 2 * 45e-4
  --> b1 : |∑ n ∈ range (gn g), sf (go g + n) * ∑ e ∈ range 2, vv 0 0 (go g + n) e g x * (zs e g x * vv 0 0 (go g + n) e g x)| ≤ ld (gl g) ^ 2 / 10
  --> b2 : ∑ n ∈ range (gn g), sf (go g + n) * ∑ e ∈ range 2, ini (go g + n) e g x ^ 2 ≤ (7e-2 * (bg (gB g) * ld (gl g))) ^ 2
  --> b3 : ∑ n ∈ range (gn g), sf (go g + n) * ∑ e ∈ range 2, sw (go g + n) * ini (go g + n) e g x ^ 2 ≤ (0.233 * (bg (gB g) * ld (gl g))) ^ 2
  --> b4 : ∑ n ∈ range (gn g), sf (go g + n) * ∑ e ∈ range 2, nr 2 (go g + n) e g x / sw (go g + n) ≤ (ld (gl g) / 7 / bg (gB g)) ^ 2
  --> o : ∀ t < 4, st 0 t = 0
  rw [← ix_sum n (vv 0 0 · · g x ^ 2) (by simp [vv, o]), ← pj_n2] at b0; rw [← ip 0 0 (fun i e => zs e g x * vv 0 0 i e g x) (by simp [vv, o]), ← z] at b1
  --> b0 : |‖(pj (N + 1)) fun σ m => vv 0 0 (ix m) (!σ).toNat g x‖ ^ 2 - g1d g| ≤ ld (gl g) ^ 2 * 45e-4
  --> b1 : |⟪(pj (N + 1)) (VV g 0 0 x), (shf Zf (lc 0 g x)) (V 0 0)⟫| ≤ ld (gl g) ^ 2 / 10
  rw [← ix_sum n (ini · · g x ^ 2) (by simp [ini, vv, o]), ← pj_n2] at b2; rw [← ix_sum n (fun i e => sw i * ini i e g x ^ 2) (by simp [ini, vv, o])] at b3; rw [← v 2 (by simp)] at b4
  --> b2 : ‖(pj (N + 1)) fun σ m => ini (ix m) (!σ).toNat g x‖ ^ 2 ≤ (7e-2 * (bg (gB g) * ld (gl g))) ^ 2
  --> b3 : (∑ σ, Sn (N + 1) fun m => sw (ix m) * ini (ix m) (!σ).toNat g x ^ 2) ≤ (0.233 * (bg (gB g) * ld (gl g))) ^ 2
  --> b4 : (∑ j ∈ range (if 2 < 2 then 1 else lJ (gl g)), ∑ σ, Sn (N + 1) fun m => VV g 2 j x σ m ^ 2 / sw (ix m)) ≤ (ld (gl g) / 7 / bg (gB g)) ^ 2
  refine ⟨⟨by rw [g1d] at b0; linarith [abs_le.1 b0], by simpa using w 0 pos, le_of_sq_le_sq (by simpa [D1, R, sq (bg _), mul_assoc, show RR g (src 0 0 · · g x) = 0 from rfl] using r 0 pos) pos, b1, V 1 0, le_of_sq_le_sq (by have := w 1; norm_num at this ⊢; exact this) pos,
    le_of_sq_le_sq (by rw [z]; simpa [D1, -map_sub] using! r 1 (by simp)) pos⟩, (ly' G.l).mono fun _ L M => ?_⟩
  --> x✝ : Ch;  L : Ly (gl g);  M : ℕ
  --> ⊢ Ob ((MM g x).A (N + 1)) (shf Zf (MM g x).μ) (bg (gB g)) (ld (gl g)) ((pj (N + 1)) (VV g 0 0 x)) M ((fun x_1 n => PV (gl g) n fun x_2 => cv x_2 g x) x✝)
  let E := @dia (N + 1) (bK (gB g)) fun m => (√(sw (ix m)))⁻¹; have p m : 0 < sw (ix m) := @p m 2 (by simp); set k := ld (gl g) / 7 / bg (gB g); have k0 : 0 < k := pos
  have cs a b : |⟪a, b⟫| ≤ k⁻¹ * ‖E a‖ * (k * ‖D 2 b‖) := acg (abs_real_inner_le_norm (E a) (D 2 b)) (by simp only [ipV]; congr! 1 with i; have := p i.2; simp [E, D, dia, om]; fld) (by fld)
  have i : PV (gl g) 0 (V 2) - shf Zf (lc 0 g x) (V 0 0) = pj _ (RR g (ini · · g x)) := by rw [PV, li, z, ← map_sub]; /-> ⊢ (pj (N + 1)) ((RR g fun i e => ∑ j ∈ range (st i 2), ph (gl g) 0 j * vv 2 j i e g x) - RR g fun i e => zs e g x * vv 0 0 i e g x) = … -/ rfl
  --> i : PV (gl g) 0 (V 2) - (shf Zf (lc 0 g x)) (V 0 0) = (pj (N + 1)) (RR g fun x1 x2 => ini x1 x2 g x)
  have r2 := L.nm (N := M) (B := bg (gB g) * ld (gl g) / 3.05) pos (r 2 (by simp)); simp only [← PVm] at r2
  --> r2 : (Sg M fun x => ‖(D 2) (PV (gl g) x (R 2))‖) ≤ 3.05 * (bg (gB g) * ld (gl g) / 3.05)
  have c j l := g9 G.a G.b (j := j) l I0 X
  --> c : ∀ j < lJ (gl g), |uz j 1 g x - cv j g x| ≤ ry (lr (gl g) + 2 + j) ∧ |uz j 0 g x| ≤ rx (lr (gl g) + 2 + j) ∧ |cv j g x - lc (j + 3) g x| ≤ ld (gl g) / 1000 ∧ |cv j g x| ≤ 9
  have u j v (l : j < lJ (gl g)) : uz j v g x = _ := .trans (by rw [uz, if_pos l]; congr! 1; simp +contextual [vv.eq_1 2, zv, -not_lt]) (ip 2 j (fun i e => zs e g x ^ v * vv 0 0 i e g x) (by simp [vv, o])).symm
  --> u : ∀ (j v : ℕ), j < lJ (gl g) → uz j v g x = ⟪(pj (N + 1)) (VV g 2 j x), (pj (N + 1)) (RR g fun i e => zs e g x ^ v * vv 0 0 i e g x)⟫
  refine ⟨V 0 0, (PV (gl g) · (V 2)), (PV (gl g) · (V 3)), (PV (gl g) · (R 2)), fun n => k⁻¹ * ‖E (PV (gl g) n (V 2))‖, fun n => k * ‖D 2 (PV (gl g) n (R 2))‖, fun n => ⟨?_, pos, ?_, fun _ => cs ..⟩, by simp [V]; /-> ⊢ 0 ≤ ld (gl g) / 10 -/ positivity,
    le_of_sq_le_sq (by rwa [i, mul_assoc]) pos, (L.nm (B := 1.31) pos ((w 2 (by simp)).trans (by norm_num))).trans lin, (L.nm (B := 1.96) pos ((w 3 (by simp)).trans (by norm_num))).trans lin, ?_, ?_, by grw [Sg_cmul, r2]; unfold k; fld, ?_, ?_, ?_⟩
  --> n : ℕ
  --> ⊢ (fun x => PV (gl g) x (V 2)) (n + 1) = (fun x => PV (gl g) x (V 2)) n - ε • ((MM g x).A (N + 1)) ((fun x => PV (gl g) x (V 2)) n) + ε • (fun x => PV (gl g) x (R 2)) n
  · simp only [PV1, li, R, ← PVs, PVm, src]; simp; /-> ⊢ (PV (gl g) n (V 2) - ε • PV (gl g) n fun j => (pj (N + 1)) (RR g fun i e => ∑ j_1 ∈ range (st i 2), Dm (gl g) j_1 j * vv 2 j_1 i e g x)) = (PV (gl g) n (V 2) - ε • PV (gl g) n fun j => ((MM g x).A (N + 1)) (V 2 j)) + ε • ((PV (gl g) n fun j => ((MM g x).A (N + 1)) (V 2 j)) - PV (gl g) n fun j => (pj (N + 1)) (RR g fun i e => ∑ j_1 ∈ range (st i 2), Dm (gl g) j_1 j * vv 2 j_1 i e g x)) -/ module
  --> n : ℕ
  --> ⊢ |⟪(fun x => PV (gl g) x (V 2)) n, (fun x => PV (gl g) x (V 2)) 0 - (shf Zf (MM g x).μ) ((pj (N + 1)) (VV g 0 0 x))⟫| ≤ (fun n => k⁻¹ * ‖E (PV (gl g) n (V 2))‖) n * (ld (gl g) ^ 2 / 30)
  · grw [cs, i, le_of_sq_le_sq (a := ‖D 2 _‖) (le_trans (by simp [D, dia_pj, pj_n2, mul_pow, om, (p _).le, RR]) b3) pos]; gcongr _ * ?_; unfold k; field_simp; /-> ⊢ 0.233 * 30 ≤ 7 -/ norm_num
  --> ⊢ (Sg M fun n => k⁻¹ * ‖E (PV (gl g) n (V 2))‖) ≤ 3.1
  · simp only [Sg_cmul, PVm]; grw [L.nm k0.le (le_trans (by simp [E, V, dia_pj, pj_n2, inv_mul_eq_div, div_pow, (p _).le]) b4)]; field_simp; /-> ⊢ 3.05 ≤ 3.1 -/ norm_num
  --> ⊢ (Sg M fun x => ‖(fun x => PV (gl g) x (R 2)) x‖) ≤ bg (gB g) * ld (gl g)
  · exact le_trans (Sg_mono fun _ => le_of_sq_le_sq (by simp only [nV, D, dia]; dsimp; gcongr 1 with i; grw [mul_pow, ← (ix_st i.2.1 (by simp)).1]; simp) pos) (r2.trans (by fld))
  --> ⊢ (Sg M fun n => ‖((MM g x).A (N + 1)) ((fun x => PV (gl g) x (V 3)) n) - (shf Zf (MM g x).μ) ((fun x => PV (gl g) x (V 2)) n) + … x✝ n • V 0 0‖) ≤ 10 * ld (gl g)
  · have a := L.nm (N := M) (B := 3.25 * ld (gl g)) pos (r 3 (by simp)); simp only [D1 3 (by simp)] at a
    --> a : (Sg M fun x => ‖PV (gl g) x fun j => R 3 j‖) ≤ 3.05 * (3.25 * ld (gl g))
    have b := L.ab (N := M) (B := ld (gl g) / 100) pos (by simp; grw [(l1 G.l).2.2.1]; push_cast; linarith [sq_nonneg (ld (gl g))]) (c · · |>.2.2.1)
    --> b : (Sg M fun x_1 => |PV (gl g) x_1 fun x1 => cv x1 g x - lc (x1 + 3) g x|) ≤ 3.05 * (ld (gl g) / 100)
    have : ‖V 0 0‖ ≤ 2 := le_of_sq_le_sq (by have := w 0; simp at this; grw [this, (l1 G.l).2.2.2.2.2.1]; norm_num) pos
    refine (Sg_mono fun n => le_trans (le_of_eq (congrArg _ ?_)) (norm_add_le_of_le (le_refl ‖PV (gl g) n (R 3)‖) (nsm (le_refl |PV (gl g) n fun j => cv j g x - lc (j + 3) g x|) this))).trans (by rw [Sg_add, Sg_mulc]; /-> ⊢ (Sg M fun n => ‖PV (gl g) n (R 3)‖) + (Sg M fun n => |PV (gl g) n fun j => cv j g x - lc (j + 3) g x|) * 2 ≤ 10 * ld (gl g) -/ linarith)
    --> n : ℕ  ⊢ … = PV (gl g) n (R 3) + (PV (gl g) n fun j => cv j g x - lc (j + 3) g x) • V 0 0
    have (j : _) : pj _ (RR g (src 3 j · · g x)) = shf Zf (lc 0 g x) (V 2 j) - lc (j + 3) g x • V 0 0 := by rw [z, ← map_smul, ← map_sub]; /-> ⊢ … = (pj (N + 1)) ((RR g fun i e => zs e g x * vv 2 j i e g x) - lc (j + 3) g x • VV g 0 0 x) -/ rfl
    --> this : ∀ (j : ℕ), (pj (N + 1)) (RR g fun x1 x2 => src 3 j x1 x2 g x) = (shf Zf (lc 0 g x)) (V 2 j) - lc (j + 3) g x • V 0 0
    simp [PV, R, this, -shf_ap, sum_smul, ← sum_sub_distrib, ← sum_add_distrib]; congr! 1; /-> a✝ : x✝ ∈ range (lJ (gl g))  ⊢ ph (gl g) n x✝ • ((MM g x).A (N + 1)) (V 3 x✝) - ph (gl g) n x✝ • (shf Zf (lc 0 g x)) (V 2 x✝) + (ph (gl g) n x✝ * cv x✝ g x) • V 0 0 = ph (gl g) n x✝ • (((MM g x).A (N + 1)) (V 3 x✝) - ((shf Zf (lc 0 g x)) (V 2 x✝) - lc (x✝ + 3) g x • V 0 0)) + (ph (gl g) n x✝ * (cv x✝ g x - lc (x✝ + 3) g x)) • V 0 0 -/ module
  --> ⊢ (Sg M fun n => |⟪(fun x => PV (gl g) x (V 2)) n, (shf Zf (MM g x).μ) ((pj (N + 1)) (VV g 0 0 x))⟫ - … x✝ n|) ≤ ld (gl g) ^ 2 / 10
  all_goals simp only [PVi, PVs]
  --> ⊢ (Sg M fun n => |PV (gl g) n fun j => ⟪V 2 j, (shf Zf (lc 0 g x)) ((pj (N + 1)) (VV g 0 0 x))⟫ - cv j g x|) ≤ ld (gl g) ^ 2 / 10
  exacts [(L.ab pos (g5 G.a G.b).1 fun j l => acg (c j l).1 (by rw [z, u j 1 l]; simp [V]) le_rfl).trans (by fld), (L.ab pos (g5 G.a G.b).2 fun j l => acg (c j l).2.1 (by simp [u j 0 l, V]) le_rfl).trans (by fld)]
lemma Rw.j (r) : Jt (Rw r) := fun d => ⟨by
  --> ⊢ T1 (Rw r d)
  have : T1 fun H => (1 + H)⁻¹ := .of 1 0 ⟨by fun_prop, nlin⟩
  unfold Rw; split_ifs <;> tm [], fun H p => by
  --> ⊢ HD (Rw r d) (Rw r (d + 1) H) H
  have := ((hasDerivAt_id' H).const_add 1).fun_inv pos; rw [Rw, cfd]; refine .fun_add (.fun_sum fun i _ => .cg (by hd [this]) (by simp; fld)) (.const_mul _ ?_); /-> this : HD (fun i => (1 + i)⁻¹) (-1 / (1 + H) ^ 2) H  ⊢ HD (fun i => if d = 0 then i else 0 ^ (d - 1)) (if d + 1 = 0 then H else 0 ^ (d + 1 - 1)) H -/ cases d <;> simp <;> hd []⟩
def Yh (l H) := 2 * ∑ j ∈ range (lJ l), mw l j * Rw (lr l + 2 + j) 0 H
lemma Xg.yh (X : Xg g x H) (l) : yh l g x = Yh l H := by simp [Numerics.yh, Yh, X.ro]
lemma ex0 (p : 0 ≤ H) (k : H ≤ 7) : ∃ x, Xg 0 x H := Xg.ex p (by simp; nl) (by simp; nl) (by norm_num) (by norm_num)
lemma piece (h : l < NL) (p : 0 ≤ H) (k : H ≤ 7) : ∃ g x, gl g = l ∧ Gk g ∧ Xg g x H := by
  obtain ⟨a, b, c, d⟩ := (l1 h).2.2.2.2.2.2.2.2.2.2.2; have z := (ex0 p k).choose_spec.z; simp [← b] at z
  --> a : z1 (lg l) = 1;  b : z0 (lg l + ln l) = 0.125;  c : lg l + ln l < NG;  d : 2 ≤ lg l
  --> z : z0 (lg l + ln l) ≤ (1 + H)⁻¹ ∧ (1 + H)⁻¹ ≤ 1
  have e : ∃ i, z0 (lg l + i) ≤ (1 + H)⁻¹ := ⟨_, z.1⟩; obtain ⟨i, s, m⟩ : ∃ i, z0 (lg l + i) ≤ _ ∧ ∀ j, z0 (lg l + j) ≤ (1 + H)⁻¹ → i ≤ j := ⟨_, Nat.find_spec e, fun _ => Nat.find_min' e⟩
  --> i : ℕ;  s : z0 (lg l + i) ≤ (1 + H)⁻¹;  m : ∀ (j : ℕ), z0 (lg l + j) ≤ (1 + H)⁻¹ → i ≤ j
  have := m _ z.1; obtain ⟨e, u, v, w⟩ := l2 h (Nat.lt_succ_of_le this); refine ⟨_, (Xg.ex p s ?_ u v).imp fun _ X => ⟨e, by constructor <;> omega, X⟩⟩
  --> this : i ≤ ln l;  e : gl (lg l + i) = l;  u : 0 ≤ z0 (lg l + i);  v : z0 (lg l + i) < z1 (lg l + i)
  --> w : i = ln l ∨ z0 (lg l + i) = z1 (lg l + i + 1)  ⊢ (1 + H)⁻¹ ≤ z1 (lg l + i)
  cases' i with i; exact z.2.trans a.ge; rw [← add_assoc, ← (l2 h (by omega)).2.2.2.resolve_left (by omega)]; /-> s : z0 (lg l + (i + 1)) ≤ (1 + H)⁻¹;  m : ∀ (j : ℕ), z0 (lg l + j) ≤ (1 + H)⁻¹ → i + 1 ≤ j;  this : i + 1 ≤ ln l;  e : gl (lg l + (i + 1)) = l;  u : 0 ≤ z0 (lg l + (i + 1));  v : z0 (lg l + (i + 1)) < z1 (lg l + (i + 1));  w : i + 1 = ln l ∨ z0 (lg l + (i + 1)) = z1 (lg l + (i + 1) + 1)  ⊢ (1 + H)⁻¹ ≤ z0 (lg l + i) -/ exact le_of_not_ge fun h => by simpa using m _ h
end Z
end Q
end
end

section -- Q.Lg
noncomputable section
open Finset Real Filter Topology
set_option autoImplicit false
set_option maxHeartbeats 400000
namespace Q open Pr
namespace Z open Numerics
variable [Fc] {l : ℕ} {H η : ℝ}
notation "I7" => Set.Icc (0 : ℝ) 7
section
variable [Ch] (l H)
abbrev LP : Pa := ⟨Lb (lt l), la l⟩
abbrev CA := trc (PV l · fun j => Rw (lr l + 2 + j) 0 H)
def Nx := ∃ h μ, |h - H - (LP l).θ * μ| ≤ 1e-20 ∧ |μ| ≤ 1 ∧ |μ - Rw (lr l) 1 H| ≤ ld l ^ 2 / 24 ∧ |e0 (Lb (lt l)) h - (LP l).θ * μ ^ 2 / 2 - Rw (lr l + 1) 0 H| ≤ ld l ^ 2 / 32 ∧
  |mg (Lb (lt l)) h - μ| ≤ 0.72 * ld l ^ 2 ∧ ∀ x, ms (fun t => |Cv (Lb (lt l)) x t - CA l H t|) ≤ 5.96 * ld l ^ 2 + 2300 * |x - h|
structure La : Prop where
  m : |(LP l).m H - Rw (lr l) 1 H| ≤ et0 l
  C : ms (fun t => |(LP l).C t H - CA l H t|) ≤ etc l
  y : |(LP l).y H - Yh l H| ≤ etc l
  χ : |(LP l).χ H - Rw (lr l) 2 H| ≤ et1 l
  e : |(LP l).e H - Rw (lr l + 1) 0 H| ≤ ld l ^ 2 / 30 + 9 * et0 l ^ 2
structure Lf : Prop extends Bk (lt l) where
  L : Ly l
  R : (LP l).Rg
  θ : 0 < (LP l).θ ∧ (LP l).θ ≤ th l
  y : χ₀ (Lb (lt l)) 0 ≤ ly l
  χ (H : ℝ) : (LP l).χ H ≤ lx l
  a : ∀ H ∈ I7, La l H
variable {l H}
lemma ms_tri {f g h : T → ℝ} (a : ms (fun t => |f t - g t|) ≤ H) (b : ms (fun t => |g t - h t|) ≤ η) : ms (fun t => |f t - h t|) ≤ H + η := by grw [← a, ← b, ← ms_add]; gcongr; /-> t : T  ⊢ |f t - h t| ≤ |f t - g t| + |g t - h t| -/ apply abs_sub_le
lemma trc_pv (c : ℕ → ℝ) (t) : trc (PV l · c) t = ∑ j ∈ range (lJ l), trc (ph l · j) t * c j := by simp [trc, PV]
lemma trc_sub (c y : ℕ → ℝ) (t) : trc (PV l · c) t - trc (PV l · y) t = trc (PV l · fun j => c j - y j) t := by simp [trc_pv, mul_sub]
lemma Bk.θ (B : Bk (lt l)) (h : l < NL) : (0 < (LP l).θ ∧ (LP l).θ ≤ th l) ∧ |(LP l).θ| ≤ 1 ∧ |(LP l).θ - th l| ≤ 2e-20 := by have ⟨a, b, _⟩ := (l1 h).2.2.2.2.2.2; unfold th Pa.θ at *; /-> a : 1e-9 ≤ la l - bm (lt l) + 1e-20;  b : la l - bm (lt l) + 1e-20 ≤ 1;  right✝ : la l ≤ 1 - 1e-9 ∧ (la l - bm (lt l) + 1e-20) * ly l ≤ 0.85 ∧ lx l ≤ 10 ∧ z1 (lg l) = 1 ∧ z0 (lg l + ln l) = 0.125 ∧ lg l + ln l < NG ∧ 2 ≤ lg l  ⊢ (0 < (LP l).a - ms (LP l).Λ ∧ (LP l).a - ms (LP l).Λ ≤ la l - bm (lt l) + 1e-20) ∧ |(LP l).a - ms (LP l).Λ| ≤ 1 ∧ |(LP l).a - ms (LP l).Λ - (la l - bm (lt l) + 1e-20)| ≤ 2e-20 -/ nl [abs_le.1 B.m]
end
lemma ld2 (h : l < NL) : 1e-10 ≤ ld l ^ 2 ∧ ld l ^ 2 ≤ 4e-6 := by obtain ⟨a, -, b, -⟩ := (l1 h).2.2.2; /-> a : 1e-5 ≤ ld l;  b : ld l ≤ 2e-3 -/ nl
lemma nx (h : l < NL) : ∀ᶜ ∀ H ∈ I7, Nx l H := by
  obtain ⟨δ, δ0, u⟩ := Metric.uniformContinuousOn_iff_le.1 (isCompact_Icc.uniformContinuousOn_of_continuous (s := I7) (continuousOn_id.prodMk (continuousOn_pi.2 fun (i : Fin (lr l + 2 + lJ l) × Fin 2) H m => ((Rw.j i.1).d (d := i.2) m.1).continuousAt.continuousWithinAt))) 1e-20 pos
  --> δ : ℝ;  δ0 : δ > 0
  --> u : ∀ x ∈ Set.Icc 0 7, ∀ y ∈ Set.Icc 0 7, dist x y ≤ δ → dist (id x, fun i => Rw (↑i.1) (↑i.2) x) (id y, fun i => Rw (↑i.1) (↑i.2) y) ≤ 1e-20
  simp only [Prod.dist_eq, max_le_iff, dist_pi_le_iff (r := 1e-20) pos, Real.dist_eq, Prod.forall, Fin.forall_iff, id] at u; have ⟨d0, d1⟩ := ld2 h
  --> u : ∀ x ∈ Set.Icc 0 7, ∀ y ∈ Set.Icc 0 7, |x - y| ≤ δ → |x - y| ≤ 1e-20 ∧ ∀ i < lr l + 2 + lJ l, ∀ i_1 < 2, |Rw i i_1 x - Rw i i_1 y| ≤ 1e-20
  --> d0 : 1e-10 ≤ ld l ^ 2;  d1 : ld l ^ 2 ≤ 4e-6
  suffices ∀ n : ℕ, ∀ᶜ ∀ H ∈ I7, H < n * δ → Nx l H from (this (⌊7 / δ⌋₊ + 1)).mono fun _ k H m => k H m (by push_cast; /-> this : ∀ (n : ℕ), ∀ᶠ (x : Ch) in ↑CU, ∀ H ∈ Set.Icc 0 7, H < ↑n * δ → Nx l H;  x✝ : Ch;  k : ∀ H ∈ Set.Icc 0 7, H < ↑(⌊7 / δ⌋₊ + 1) * δ → Nx l H;  H : ℝ;  m : H ∈ Set.Icc 0 7  ⊢ H < (↑⌊7 / δ⌋₊ + 1) * δ -/ lc m.2 + δ * Nat.lt_floor_add_one (7 / δ))
  --> ⊢ ∀ (n : ℕ), ∀ᶠ (x : Ch) in ↑CU, ∀ H ∈ Set.Icc 0 7, H < ↑n * δ → Nx l H
  intro n; induction' n with n i; /-> ⊢ ∀ᶠ (x : Ch) in ↑CU, ∀ H ∈ Set.Icc 0 7, H < ↑0 * δ → Nx l H -/ exact .of_forall fun _ H m k => by simp [m.1.not_gt] at k
  --> n : ℕ;  i : ∀ᶠ (x : Ch) in ↑CU, ∀ H ∈ Set.Icc 0 7, H < ↑n * δ → Nx l H
  --> ⊢ ∀ᶠ (x : Ch) in ↑CU, ∀ H ∈ Set.Icc 0 7, H < ↑(n + 1) * δ → Nx l H
  push_cast; rw [add_one_mul]; have z : n * δ = 0 ∨ δ ≤ n * δ := by cases n <;> simp [δ0]
  --> ⊢ ∀ᶠ (x : Ch) in ↑CU, ∀ H ∈ Set.Icc 0 7, H < ↑n * δ + δ → Nx l H
  generalize n * δ = G at i z ⊢; cases' lt_or_ge 7 G with k k; exact i.mono fun _ i H m _ => i H m (m.2.trans_lt k); have m : G ∈ I7 := ⟨by cases z <;> linarith, k⟩
  --> G : ℝ;  i : ∀ᶠ (x : Ch) in ↑CU, ∀ H ∈ Set.Icc 0 7, H < G → Nx l H;  z : G = 0 ∨ δ ≤ G;  k : G ≤ 7
  --> ⊢ ∀ᶠ (x : Ch) in ↑CU, ∀ H ∈ Set.Icc 0 7, H < G + δ → Nx l H
  obtain ⟨g, x, rfl, K, X⟩ := piece h m.1 k; obtain ⟨a, b, c⟩ := gd K.a K.b I0 X; rw [X.rw] at b c; obtain ⟨l0, -, J, l2, l3, -⟩ := l1 h
  --> g : ℕ;  x : ℝ;  h : gl g < NL
  --> u : ∀ x ∈ Set.Icc 0 7, ∀ y ∈ Set.Icc 0 7, |x - y| ≤ δ → |x - y| ≤ 1e-20 ∧ ∀ i < lr (gl g) + 2 + lJ (gl g), …
  --> d0 : 1e-10 ≤ ld (gl g) ^ 2;  d1 : ld (gl g) ^ 2 ≤ 4e-6
  --> i : ∀ᶠ (x : Ch) in ↑CU, ∀ H ∈ Set.Icc 0 7, H < G → Nx (gl g) H;  K : Gk g;  X : Xg g x G
  --> a : |lc 0 g x| ≤ 1;  b : |lc 0 g x - Rw (lr (gl g)) 1 G| ≤ ld (gl g) ^ 2 / 25
  --> c : |lc 1 g x + HX g x - la (gl g) * lc 0 g x ^ 2 / 2 - Rw (lr (gl g) + 1) 0 G| ≤ ld (gl g) ^ 2 / 70
  --> l0 : lt (gl g) < NB;  J : lJ (gl g) ≤ 96;  l2 : 1e-5 ≤ ld (gl g);  l3 : ld (gl g) ≤ bg (lt (gl g)) / 4
  --> ⊢ ∀ᶠ (x : Ch) in ↑CU, ∀ H ∈ Set.Icc 0 7, H < G + δ → Nx (gl g) H
  have e [Ch] : (MM g x).h = G + (LP (gl g)).θ * lc 0 g x := by rw [← X.HX]; show _ + la _ * _ - _ * ms (Lb (lt (gl g))) = _; unfold Pa.θ; /-> ⊢ HX g x + la (gl g) * lc 0 g x - (MM g x).μ * ms (Lb (lt (gl g))) = HX g x + ((LP (gl g)).a - ms (LP (gl g)).Λ) * lc 0 g x -/ ring
  have := Bt.leaf (M := MM g x) (BT (b := gB g) l0 ..) a (cert X) l2 l3 ((i.and (bk l0)).mono fun _ ⟨i, B⟩ => by
    --> x✝¹ : Ch;  x✝ : (∀ H ∈ Set.Icc 0 7, H < G → Nx (gl g) H) ∧ Bk (lt (gl g))
    --> i : ∀ H ∈ Set.Icc 0 7, H < G → Nx (gl g) H;  B : Bk (lt (gl g))
    --> ⊢ |mg (MM g x).Λ (MM g x).h - (MM g x).μ| ≤ 1e-3
    have t := (B.θ h).2.1; show |mg (Lb (lt (gl g))) (MM g x).h - lc 0 g x| ≤ _; rw [e]; have L {x y c} (k : _ ≤ c) := (B.D.lip x y).1.trans (mul_le_mul_of_nonneg_left k pos); rcases z with rfl | z
    --> t : |(LP (gl g)).θ| ≤ 1
    --> L : ∀ {x y c : ℝ}, |x - y| ≤ c → |mg (Lb (lt (gl g))) x - mg (Lb (lt (gl g))) y| ≤ 7.15 * c
    --> k : 0 ≤ 7;  m : 0 ∈ Set.Icc 0 7;  i✝ : ∀ᶠ (x : Ch) in ↑CU, ∀ H ∈ Set.Icc 0 7, H < 0 → Nx (gl g) H
    --> X : Xg g x 0;  b : |lc 0 g x - Rw (lr (gl g)) 1 0| ≤ ld (gl g) ^ 2 / 25
    --> c : |lc 1 g x + HX g x - la (gl g) * lc 0 g x ^ 2 / 2 - Rw (lr (gl g) + 1) 0 0| ≤ ld (gl g) ^ 2 / 70
    --> e : ∀ [inst : Ch], (MM g x).h = 0 + (LP (gl g)).θ * lc 0 g x
    --> x✝ : (∀ H ∈ Set.Icc 0 7, H < 0 → Nx (gl g) H) ∧ Bk (lt (gl g))
    --> i : ∀ H ∈ Set.Icc 0 7, H < 0 → Nx (gl g) H
    --> ⊢ |mg (Lb (lt (gl g))) (0 + (LP (gl g)).θ * lc 0 g x) - lc 0 g x| ≤ 1e-3
    · simp at b ⊢; /-> b : |lc 0 g x| ≤ ld (gl g) ^ 2 / 25  ⊢ |mg (Lb (lt (gl g))) ((LP (gl g)).θ * lc 0 g x) - lc 0 g x| ≤ 1e-3 -/ exact acg (asub (L ((sub_zero (_ * lc 0 g x)).symm ▸ amul t b)) b) (by simp)
    --> t : |(LP (gl g)).θ| ≤ 1
    --> L : ∀ {x y c : ℝ}, |x - y| ≤ c → |mg (Lb (lt (gl g))) x - mg (Lb (lt (gl g))) y| ≤ 7.15 * c
    --> z : δ ≤ G  ⊢ |mg (Lb (lt (gl g))) (G + (LP (gl g)).θ * lc 0 g x) - lc 0 g x| ≤ 1e-3
    have n : G - δ ∈ I7 := nlin; obtain ⟨y, μ, a1, -, a2, -, a3, -⟩ := i _ n lin; have ⟨u, v⟩ := u _ m _ n nlin; have v := asub (aadd b (v (lr (gl g)) (by omega) 1 (by simp))) a2
    --> y μ : ℝ;  a1 : |y - (G - δ) - (LP (gl g)).θ * μ| ≤ 1e-20
    --> a2 : |μ - Rw (lr (gl g)) 1 (G - δ)| ≤ ld (gl g) ^ 2 / 24
    --> a3 : |mg (Lb (lt (gl g))) y - μ| ≤ 0.72 * ld (gl g) ^ 2;  u : |G - (G - δ)| ≤ 1e-20
    --> v✝ : ∀ i < lr (gl g) + 2 + lJ (gl g), ∀ i_1 < 2, |Rw i i_1 G - Rw i i_1 (G - δ)| ≤ 1e-20
    --> v : |lc 0 g x - Rw (lr (gl g)) 1 G + (Rw (lr (gl g)) 1 G - Rw (lr (gl g)) 1 (G - δ)) - (μ - Rw (lr (gl g)) 1 (G - δ))| ≤ ld (gl g) ^ 2 / 25 + 1e-20 + ld (gl g) ^ 2 / 24
    exact acg (asub (aadd (@L (G + (LP (gl g)).θ * lc 0 g x) y _ (acg (asub (aadd u (amul t v)) a1) (by ring) le_rfl)) a3) v))
  --> this : ∀ᶠ (x_1 : Ch) in ↑CU, |(MM g x).pr| ≤ ld (gl g) ^ 2 / 60 ∧ |mg (MM g x).Λ (MM g x).h - (MM g x).μ| ≤ 0.72 * ld (gl g) ^ 2 ∧ (ms fun t => |Cv (MM g x).Λ (MM g x).h t - trc (fun n => PV (gl g) n fun x_2 => cv x_2 g x) t|) ≤ 5.95 * ld (gl g) ^ 2
  filter_upwards [i, this, bk l0, ly' h] with _ i ⟨f1, f2, f3⟩ B L H n k; refine (lt_or_ge H G).elim (i H n) fun j => ?_; have ⟨u, v⟩ := u _ m _ n nlin
  --> a✝ : Ch;  i : ∀ H ∈ Set.Icc 0 7, H < G → Nx (gl g) H;  f1 : |(MM g x).pr| ≤ ld (gl g) ^ 2 / 60
  --> f2 : |mg (MM g x).Λ (MM g x).h - lc 0 g x| ≤ 0.72 * ld (gl g) ^ 2
  --> f3 : (ms fun t => |Cv (MM g x).Λ (MM g x).h t - trc (fun n => PV (gl g) n fun x_1 => cv x_1 g x) t|) ≤ 5.95 * ld (gl g) ^ 2
  --> B : Bk (lt (gl g));  L : Ly (gl g);  H : ℝ;  n : H ∈ Set.Icc 0 7;  k : H < G + δ;  j : G ≤ H
  --> u : |G - H| ≤ 1e-20
  --> v : ∀ i < lr (gl g) + 2 + lJ (gl g), ∀ i_1 < 2, |Rw i i_1 G - Rw i i_1 H| ≤ 1e-20
  refine ⟨(MM g x).h, _, acg u (by rw [e]; ring), a, acg (aadd b (v (lr (gl g)) (by omega) 1 (by simp))), acg (aadd (aadd f1 c) (v (lr (gl g) + 1) (by omega) 0 pos)) (by unfold Sb.pr Pa.θ; ring!), f2,
    fun y => (ms_tri (B.D.lip y (MM g x).h).2 (ms_tri (η := 1e-18) f3 ?_)).trans lin⟩
  --> y : ℝ  ⊢ (ms fun t => |trc (fun n => PV (gl g) n fun x_1 => cv x_1 g x) t - CA (gl g) H t|) ≤ 1e-18
  simp only [trc_sub]; grw [trc_le, L.ab (B := 1e-19) (y := fun _ => 1e-20) pos (by simp; grw [J]; norm_num) fun j l => by simpa [cv, l, X.rw] using v _ (by omega) 0 pos]; /-> ⊢ 2 * (3.05 * 1e-19) ≤ 1e-18 -/ norm_num
lemma lf' (h : l < NL) : ∀ᶜ Lf l := by
  obtain ⟨l0, -, J, -, -, -, -, t1, a1, ty, x1, -⟩ := l1 h; filter_upwards [nx h, bk l0, ly' h] with _ n B L; have ⟨d0, d1⟩ := ld2 h; obtain ⟨⟨θ0, θ1⟩, θ2, θ3⟩ := B.θ h
  --> l0 : lt l < NB;  J : lJ l ≤ 96;  t1 : th l ≤ 1;  a1 : la l ≤ 1 - 1e-9;  ty : th l * ly l ≤ 0.85
  --> x1 : lx l ≤ 10;  a✝ : Ch;  n : ∀ H ∈ Set.Icc 0 7, Nx l H;  B : Bk (lt l);  L : Ly l
  --> d0 : 1e-10 ≤ ld l ^ 2;  d1 : ld l ^ 2 ≤ 4e-6;  θ0 : 0 < (LP l).θ;  θ1 : (LP l).θ ≤ th l
  --> θ2 : |(LP l).θ| ≤ 1;  θ3 : |(LP l).θ - th l| ≤ 2e-20
  have R : (LP l).Rg := ⟨B.D.p, a1⟩; have t := (abs_of_pos θ0).trans_le θ1; have t0 := θ0.trans_le θ1; have j : 0 < 1 - th l * ly l := lin
  --> t : |(LP l).θ| ≤ th l;  t0 : 0 < th l
  have Y {H x c} (m : H ∈ I7) (k : ms (fun t => |Cv (Lb (lt l)) x t - CA l H t|) ≤ c) : |χ₀ (Lb (lt l)) x - Yh l H| ≤ c + 1e-18 := by
    obtain ⟨g, x, rfl, K, X⟩ := piece h m.1 m.2; have := L.m fun j => Rw (lr (gl g) + 2 + j) 0 H
    --> g : ℕ;  h : gl g < NL;  l0 : lt (gl g) < NB;  J : lJ (gl g) ≤ 96;  t1 : th (gl g) ≤ 1
    --> a1 : la (gl g) ≤ 1 - 1e-9;  ty : th (gl g) * ly (gl g) ≤ 0.85;  x1 : lx (gl g) ≤ 10
    --> n : ∀ H ∈ Set.Icc 0 7, Nx (gl g) H;  B : Bk (lt (gl g));  L : Ly (gl g);  d0 : 1e-10 ≤ ld (gl g) ^ 2
    --> d1 : ld (gl g) ^ 2 ≤ 4e-6;  θ0 : 0 < (LP (gl g)).θ;  θ1 : (LP (gl g)).θ ≤ th (gl g)
    --> θ2 : |(LP (gl g)).θ| ≤ 1;  θ3 : |(LP (gl g)).θ - th (gl g)| ≤ 2e-20;  R : (LP (gl g)).Rg
    --> t : |(LP (gl g)).θ| ≤ th (gl g);  t0 : 0 < th (gl g);  j : 0 < 1 - th (gl g) * ly (gl g)
    --> k : (ms fun t => |Cv (Lb (lt (gl g))) x✝ t - CA (gl g) H t|) ≤ c;  K : Gk g;  X : Xg g x H
    --> this : |ms (trc fun x => PV (gl g) x fun j => Rw (lr (gl g) + 2 + j) 0 H) - 2 * ∑ j ∈ range (lJ (gl g)), mw (gl g) j * Rw (lr (gl g) + 2 + j) 0 H| ≤ 1e-20 * ‖vec (lJ (gl g)) fun j => Rw (lr (gl g) + 2 + j) 0 H‖
    --> ⊢ |χ₀ (Lb (lt (gl g))) x✝ - Yh (gl g) H| ≤ c + 1e-18
    grw [le_of_sq_le_sq (a := ‖vec _ _‖) (b := 90) (by grw [nV, sum_le_sum fun j _ => by simpa [cv, X.rw] using asq (g9 K.a K.b j.2 I0 X).2.2.2]; simp; grw [J]; norm_num) pos] at this
    --> this : … ≤ 1e-20 * 90
    exact acg (aadd ((ms_bd fun _ => le_rfl).trans k) this) (by simp [χ₀, Yh])
  have y : χ₀ (Lb (lt l)) 0 ≤ ly l := by
    obtain ⟨x, μ, a, -, b, -, -, c⟩ := n 0 (by simp); have := le_of_abs_le (Y (by simp) (c 0)); grw [acg (y := 0 - x) (aneg (aadd a (amul t b))) (by simp) le_rfl] at this
    --> x μ : ℝ;  a : |x - 0 - (LP l).θ * μ| ≤ 1e-20;  b : |μ - Rw (lr l) 1 0| ≤ ld l ^ 2 / 24
    --> c : ∀ (x_1 : ℝ), (ms fun t => |Cv (Lb (lt l)) x_1 t - CA l 0 t|) ≤ 5.96 * ld l ^ 2 + 2300 * |x_1 - x|
    --> this : χ₀ (Lb (lt l)) 0 - Yh l 0 ≤ 5.96 * ld l ^ 2 + 2300 * (1e-20 + th l * (ld l ^ 2 / 24)) + 1e-18
    simp only [ly, X0.ro, ← Yh.eq_1]; /-> ⊢ χ₀ (Lb (lt l)) 0 ≤ Yh l 0 + 6 * ld l ^ 2 + 100 * th l * ld l ^ 2 -/ linarith [show 0 ≤ th l * ld l ^ 2 from pos]
  have y1 x := (χ₀_max B.D.p x).trans y; have y2 H : (LP l).y H ≤ _ := y1 _; have y0 := χ₀_pos.trans_le y; have y3 : ly l ≤ 10 := (le_div_self y0.le j (sub_le_self _ pos)).trans x1
  --> y1 : ∀ (x : ℝ), χ₀ (Lb (lt l)) x ≤ ly l;  y2 : ∀ (H : ℝ), (LP l).y H ≤ ly l;  y0 : 0 < ly l
  have i H : |(LP l).i H| ≤ (1 - th l * ly l)⁻¹ := by rw [abs_of_pos (R.i0 H), Pa.i]; have := (LP l).y0 H; gcongr; /-> this : 0 < (LP l).y H  ⊢ (LP l).y H ≤ ly l -/ apply y2
  refine ⟨B, L, R, ⟨θ0, θ1⟩, y, fun H => le_of_abs_le (amul ((abs_of_pos χ₀_pos).trans_le (y1 _)) (i H)), fun H m => ?_⟩; obtain ⟨x, μ, a, μ1, b, e, f, c⟩ := n H m; have s := (LP l).hs_eq H
  --> H : ℝ;  m : H ∈ Set.Icc 0 7;  x μ : ℝ;  a : |x - H - (LP l).θ * μ| ≤ 1e-20;  μ1 : |μ| ≤ 1
  --> b : |μ - Rw (lr l) 1 H| ≤ ld l ^ 2 / 24
  --> e : |e0 (Lb (lt l)) x - (LP l).θ * μ ^ 2 / 2 - Rw (lr l + 1) 0 H| ≤ ld l ^ 2 / 32
  --> f : |mg (Lb (lt l)) x - μ| ≤ 0.72 * ld l ^ 2
  --> c : ∀ (x_1 : ℝ), (ms fun t => |Cv (Lb (lt l)) x_1 t - CA l H t|) ≤ 5.96 * ld l ^ 2 + 2300 * |x_1 - x|
  --> s : (LP l).hs H = H + (LP l).θ * (LP l).m H  ⊢ La l H
  have e1 : et0 l * (1 - th l * ly l) = 0.85 * ld l ^ 2 := div_mul_cancel₀ _ j.ne'; have e2 : 0.85 * ld l ^ 2 ≤ et0 l := le_div_self pos j (sub_le_self _ pos)
  have k : |(LP l).hs H - x| ≤ _ := acg (asub (amul t (le_refl |(LP l).m H - μ|)) a) lin le_rfl
  --> k : |(LP l).hs H - x| ≤ th l * |(LP l).m H - μ| + 1e-20
  have u : |(LP l).m H - μ| ≤ 0.9 * et0 l := by
    have := aadd (mvt (a := x) (b := (LP l).hs H) (fun _ _ => mg_hd ..) fun _ _ => (abs_of_pos χ₀_pos).trans_le (y1 _)) f; grw [sub_add_sub_cancel, k] at this
    --> this : |mg (Lb (lt l)) ((LP l).hs H) - μ| ≤ ly l * (th l * |(LP l).m H - μ| + 1e-20) + 0.72 * ld l ^ 2
    exact le_of_mul_le_mul_right (by unfold Pa.m at *; linarith) j
  grw [u] at k; have p : 0 ≤ th l * et0 l := mul_nonneg t0.le lin; have c := (c ((LP l).hs H)).trans (c := etc l - 1e-18) (by rw [etc]; linarith); have Y : |(LP l).y H - _| ≤ etc l := acg (Y m c) rfl
  --> k : |(LP l).hs H - x| ≤ th l * (0.9 * et0 l) + 1e-20
  --> c : (ms fun t => |Cv (Lb (lt l)) ((LP l).hs H) t - CA l H t|) ≤ etc l - 1e-18
  --> Y : |(LP l).y H - Yh l H| ≤ etc l
  refine ⟨acg (aadd u b), c.trans lin, Y, ?_, ?_⟩
  --> ⊢ |(LP l).χ H - Rw (lr l) 2 H| ≤ et1 l
  · obtain ⟨x, X⟩ := ex0 m.1 m.2; obtain ⟨-, -, a, b⟩ := l7 h one_pos I0 X; simp only [X.ro, X.yh] at a b
    --> a✝ : |x✝ - H - (LP l).θ * μ| ≤ 1e-20
    --> e : |e0 (Lb (lt l)) x✝ - (LP l).θ * μ ^ 2 / 2 - Rw (lr l + 1) 0 H| ≤ ld l ^ 2 / 32
    --> f : |mg (Lb (lt l)) x✝ - μ| ≤ 0.72 * ld l ^ 2
    --> c✝ : ∀ (x : ℝ), (ms fun t => |Cv (Lb (lt l)) x t - CA l H t|) ≤ 5.96 * ld l ^ 2 + 2300 * |x - x✝|
    --> k : |(LP l).hs H - x✝| ≤ th l * (0.9 * et0 l) + 1e-20;  X : Xg 0 x H;  a : |Rw (lr l) 2 H| ≤ 11
    --> b : |Rw (lr l) 2 H - Yh l H * (1 + th l * Rw (lr l) 2 H)| ≤ 0.99 * ld l ^ 2
    refine acg (amul (asub (aadd (amul Y (aadd abs_one.le (amul (abs_of_pos t0).le a))) (amul (amul ((abs_of_pos ((LP l).y0 H)).trans_le (y2 H)) θ3) a)) b) (i H)) (by rw [Pa.χ]; lc Rw (lr l) 2 H * R.i1 H) (mul_le_mul_of_nonneg_right lin pos)
  --> ⊢ |(LP l).e H - Rw (lr l + 1) 0 H| ≤ ld l ^ 2 / 30 + 9 * et0 l ^ 2
  have k := k.trans (c := et0 l) (by have : 0 ≤ et0 l := lin; grw [t1]; /-> ⊢ 1 * (0.9 * et0 l) + 1e-20 ≤ et0 l -/ linarith)
  --> k : |(LP l).hs H - x| ≤ et0 l
  exact acg (asub (asub (aadd (aadd (B.D.e x ((LP l).hs H)) e) (amul (f.trans (c := et0 l) lin) k)) (amul μ1 a)) (adiv (c := 2) (amul θ2 (apow u 2)))) (by rw [Pa.e]; lc μ * s) (by rw [abs_two]; /-> ⊢ 3.6 * ((LP l).hs H - x) ^ 2 + ld l ^ 2 / 32 + et0 l * et0 l + 1 * 1e-20 + 1 * (0.9 * et0 l) ^ 2 / 2 ≤ ld l ^ 2 / 30 + 9 * et0 l ^ 2 -/ linarith [asq k, sq_nonneg (et0 l)])
class Good [Ch] : Prop where
  F : Fine
  L {l : ℕ} : l < NL → Lf l
lemma good : ∃ _ : Ch, Good := by
  obtain ⟨c, a, ⟨b, _⟩, l⟩ := ((Zε.le 1e-70 pos).and ((Cβ 1e35).and (eventually_all.2 fun l : Fin NL => lf' l.2))).exists; /-> c : Ch;  a : ε ≤ 1e-70;  l : ∀ (i : Fin NL), Lf ↑i;  b : 1e35 * (1 - log ε) ≤ β;  right✝ : 1e35 ≤ β -/ exact ⟨c, ⟨a, lin⟩, (l ⟨_, ·⟩)⟩
end Z
end Q
end
end

section -- Q.Pch
noncomputable section
open Finset Real Filter Topology
set_option autoImplicit false
set_option maxHeartbeats 400000
namespace Q open Pr
namespace Z open Numerics
variable [Fc] {p g i k w : ℕ} {s x H e y lo hi b C : ℝ} {f f' φ : ℝ → ℝ}
def Dp (p k i) (s : ℝ) := df k i * (s - s0 p) ^ (k - i)
lemma df_hd (k i) (c : ℝ) : HD (fun s => df k i * (s - c) ^ (k - i)) (df k (i + 1) * (s - c) ^ (k - (i + 1))) s := .cg (by hd []) (by
  --> ⊢ df k i * (↑(k - i) * (s - c) ^ (k - i - 1) * (1 - 0)) = df k (i + 1) * (s - c) ^ (k - (i + 1))
  have := congrArg (Nat.cast (R := ℝ)) (k.choose_succ_right_eq i); simp [df, Nat.factorial, Nat.sub_sub] at this ⊢; /-> this : ↑(k.choose (i + 1)) * (↑i + 1) = ↑(k.choose i) * ↑(k - i)  ⊢ ↑(k.choose i) * ↑i.factorial * (↑(k - i) * (s - c) ^ (k - (i + 1))) = ↑(k.choose (i + 1)) * ((↑i + 1) * ↑i.factorial) * (s - c) ^ (k - (i + 1)) -/ lc -(i.factorial * (s - c) ^ (k - (i + 1))) * this)
def Sh (p w : ℕ) : F2 := fun i s d H => Dp p 0 i s * Rw (r0 p w) d H + Dp p 1 i s * (iw p 1 * (Rw (r1 p w) d H - Rw (r0 p w) d H)) + ∑ k ∈ range (nm p w), (iw p (k + 2) * Dp p (k + 2) i s - iw p 1 * Dp p 1 i s) * Rw (rm p w + k) d H
def UU (p : ℕ) : F2 := fun i s d H => (-1) ^ i * i.factorial * s⁻¹ ^ (i + 1) * (df 2 d * (H - 0) ^ (2 - d)) / 2 + s * Sh p 0 i s d H + i * Sh p 0 (i - 1) s d H
macro_rules | `(tactic| tm1) => `(tactic| (apply Jt.t; apply Rw.j))
lemma Sh.j (p w) : J2 lo hi (Sh p w) := fun i d => ⟨by
  --> ⊢ Tm (𝓟 (Set.Icc lo hi)) fun x => Sh p w i x d
  have (k : ℕ) : Tm (𝓟 (.Icc lo hi)) fun s _ => Dp p k i s := .cont (by unfold Dp; /-> k : ℕ  ⊢ ContinuousOn (fun s => df k i * (s - s0 p) ^ (k - i)) (Set.Icc lo hi) -/ fun_prop)
  --> this : ∀ (k : ℕ), Tm (𝓟 (Set.Icc lo hi)) fun s x => Dp p k i s
  unfold Sh; tm [this], fun s _ H k => by unfold Sh; constructor <;> hd [(Rw.j _).d, df_hd ..]⟩
lemma UU.j (p) (h : 0 < lo) : J2 lo hi (UU p) := fun i d => by
  --> ⊢ (Tm (𝓟 (Set.Icc lo hi)) fun x => UU p i x d) ∧ ∀ s ∈ Set.Icc lo hi, ∀ H ≥ 0, HD (UU p i s d) (UU p i s (d + 1) H) H ∧ HD (fun x => UU p i x d H) (UU p (i + 1) s d H) s
  have j := @Sh.j _ lo hi p 0; have a : Tm (𝓟 (.Icc lo hi)) fun s _ => s⁻¹ := .cont (continuousOn_id.inv₀ fun s m => (h.trans_le m.1).ne'); have : Tm (𝓟 (.Icc lo hi)) fun s _ => s := .cont continuousOn_id
  --> j : J2 lo hi (Sh p 0);  a : Tm (𝓟 (Set.Icc lo hi)) fun s x => s⁻¹
  --> this : Tm (𝓟 (Set.Icc lo hi)) fun s x => s
  unfold UU; refine ⟨by tm [j.t], fun s m H k => ⟨by hd [df_hd .., (j.j m _).d], ?_⟩⟩; have := h.trans_le m.1
  --> s : ℝ;  m : s ∈ Set.Icc lo hi;  H : ℝ;  k : H ≥ 0;  this : 0 < s
  --> ⊢ HD (fun x => (-1) ^ i * ↑i.factorial * x⁻¹ ^ (i + 1) * (df 2 d * (H - 0) ^ (2 - d)) / 2 + x * Sh p 0 i x d H + ↑i * Sh p 0 (i - 1) x d H) ((-1) ^ (i + 1) * ↑(i + 1).factorial * s⁻¹ ^ (i + 1 + 1) * (df 2 d * (H - 0) ^ (2 - d)) / 2 + s * Sh p 0 (i + 1) s d H + ↑(i + 1) * Sh p 0 (i + 1 - 1) s d H) s
  exact .cg (by hd [hasDerivAt_inv this.ne', ((j ..).2 s m H k).2]) (by cases i <;> simp [Nat.factorial] <;> ring)
lemma Al.d : HD (Al p i) (Al p (i + 1) s) s := .fun_sum fun _ _ => (df_hd ..).const_mul _
lemma Al.z (h : an p ≤ i) : Al p i s = 0 := sum_eq_zero fun k m => by simp [df, Nat.choose_eq_zero_of_lt ((mem_range.1 m).trans_le h)]
abbrev PE (p : ℕ) (e : ℝ) : Pat := ⟨s0 p, s1 p, e, UU p, Sh p 1, Al p⟩
abbrev PT (p) := PE p (pE p)
abbrev EV (p s) := (PT p).v s
structure At (p) (s : ℝ) : Prop where
  l : p < NP
  m : s ∈ Set.Icc (s0 p) (s1 p)
lemma at0 (h : p < NP) : At p (s0 p) ∧ At p (s1 p) := by and_intros <;> exact ⟨h, by simp [(p1 h).2.1.le]⟩
lemma At.s0 (c : At p s) : 0 < s := by linarith [(p1 c.l).1, c.m.1]
lemma At.j (c : At p s) (i := 0) : Jt (UU p i s) := (UU.j p c.s0).j ⟨le_rfl, le_rfl⟩ i
lemma Sh.t : Jt (Sh p w i s) := (Sh.j _ _).j ⟨le_rfl, le_rfl⟩ i
macro_rules | `(tactic| tm1) => `(tactic| first | (apply Jt.t; apply Sh.t) | (apply Jt.t; apply At.j (i := _); assumption))
lemma she_eq (d) : she p w i d g s x = sho p w i d g s x := by
  rw [she]; refine ite_eq_right_iff.2 ?_; rintro rfl; generalize Y : iw p 1 * (s - s0 p) = y; let T k := ∑ l ∈ range (nm p w - k), ro (rm p w + (k + l)) d g x * y ^ l
  --> y : ℝ;  Y : iw p 1 * (s - s0 p) = y  ⊢ (long)
  have e k z (h : z = T (k + 1)) : (if nm p w ≤ k then 0 else ro (rm p w + k) d g x + y * z) = T k := by
    split_ifs with l; simp [T, l]; simp only [h, T]; rw [show nm p w - k = nm p w - (k + 1) + 1 by omega, sum_range_succ', add_comm, mul_sum]; simp; congr! 1; /-> l : ¬nm p w ≤ k;  a✝ : x✝ ∈ range (nm p w - (k + 1))  ⊢ y * (ro (rm p w + (k + 1 + x✝)) d g x * y ^ x✝) = ro (rm p w + (k + (x✝ + 1))) d g x * y ^ (x✝ + 1) -/ ring_nf
  refine (congrArg (fun z => ro (r0 p w) d g x + y * (sha p w d g x + y * z)) (a₂ := T 0) ?_).trans ?_; (iterate 22 apply e); /-> ⊢ ∑ k ∈ range (nm p w - 22), ro (rm p w + (22 + k)) d g x * y ^ k = T (21 + 1) -/ rfl
  --> ⊢ ro (r0 p w) d g x + y * (sha p w d g x + y * T 0) = sho p w 0 d g s x
  simp [T, sho, sha, dp, df, ← Y, iw, mul_pow, ↓← inv_pow, mul_add, mul_sub _ _ (Finset.sum ..), mul_sum, sub_mul]; ring_nf
lemma Xg.S (X : Xg g x H) : (∀ r d, Numerics.ro r d g x = Rw r d H) ∧ Numerics.HX g x = H ∧ zz g x = (1 + H)⁻¹ ∧ (∀ p i s, alp p i g s = Al p i s) ∧ ∀ p w i d s, she p w i d g s x = Sh p w i s d H :=
  ⟨X.ro, X.HX, X.2.2.1, fun _ _ _ => rfl, by simp [she_eq, sho, X.ro, Sh, dp, Dp]⟩
lemma Xg.el (X : Xg g x H) (c : At p s) : EL p 0 g s x = s * UU p 0 s 1 H ∧ EL p 1 g s x = s * UU p 0 s 2 H := by have := c.s0; simp [EL, X.S, X.HL, UU, df]; /-> this : 0 < s  ⊢ H + s * s * Sh p 0 0 s 1 H = s * (s⁻¹ * (2 * H) / 2 + s * Sh p 0 0 s 1 H) ∧ 1 + s * s * Sh p 0 0 s 2 H = s * (s⁻¹ + s * Sh p 0 0 s 2 H) -/ constructor <;> fld
lemma exY (k : 0 ≤ H) : ∃ g < 2, ∃ x, Xg g x H ∧ (g = 0 ↔ H ≤ 7) := by
  by_cases h : H ≤ 7; exact ⟨0, pos, (ex0 k h).imp (by simp [h])⟩; obtain ⟨g, l, x, X⟩ := exX k; refine ⟨g, l, x, X, iff_of_false ?_ h⟩; rintro rfl; have := X.z.1; simp at this; /-> h : ¬H ≤ 7;  x : ℝ;  l : 0 < 2;  X : Xg 0 x H;  this : 0.125 ≤ (1 + H)⁻¹  ⊢ False -/ nl
namespace At
variable (c : At p s)
include c
lemma a : Al p 2 s ≤ 0 ∧ -Al p 2 s ≤ pg p ∧ Al p 3 s ≤ 0 ∧ 0.6 ≤ Al p 1 s ∧ Al p 1 s ≤ 1 - 1e-9 := p6 c.l one_pos c.m X0
lemma u (k : 0 ≤ H) : (0 ≤ UU p 0 s 1 H ∧ s * UU p 0 s 1 H ≤ 9 * (1 + H)) ∧ pc p * H ≤ s * (UU p 0 s 1 H + 2 * (pg p + Al p 2 s)) ∧ |Sh p 1 0 s 1 H| ≤ 1.1 := by
  obtain ⟨g, l, x, X⟩ := exX k; have := c.s0; have a := p3 c.l l c.m X; have b := p4 c.l l c.m X; have d := p5 c.l l c.m X; simp only [X.S, X.el c] at a b d
  --> g : ℕ;  l : g < 2;  x : ℝ;  X : Xg g x H;  this : 0 < s
  --> a : 0 ≤ s * UU p 0 s 1 H ∧ pc p * H ≤ s * UU p 0 s 1 H + 2 * s * (pg p + Al p 2 s) * (1 - (1 + H)⁻¹ ^ 2)
  --> b : s * UU p 0 s 1 H ≤ 9 * (1 + H);  d : |Sh p 1 0 s 1 H| ≤ 1.1
  exact ⟨⟨by lc a.1 / s, b⟩, by lc a.2 + 2 * s * (1 + H)⁻¹ ^ 2 * c.a.2.1, d⟩
lemma eta : (PT p).Eta s := fun H k => by obtain ⟨g, l, x, X⟩ := exX k; have a := p8 c.l l c.m X; simp only [X.S, X.el c] at a; /-> g : ℕ;  l : g < 2;  x : ℝ;  X : Xg g x H;  a : (-Al p 2 s - Al p 1 s) * (s * UU p 0 s 2 H + s * Al p 2 s * Al p 1 s) ≤ -s * Al p 2 s * Al p 1 s ^ 2  ⊢ (-(PT p).α 2 s - (PT p).α 1 s) * ((PT p).U 0 s 2 H + (PT p).α 2 s * (PT p).α 1 s) ≤ -(PT p).α 2 s * (PT p).α 1 s ^ 2 -/ exact le_of_mul_le_mul_left (by dsimp; linarith) c.s0
lemma ok (h : s ≤ C * pc p) (l : 2 * pg p * C ≤ b) : (EV p s).Ok' C b := by
  have s0 := c.s0; have : 0 < C := pos_of_mul_pos_left (s0.trans_le h) (le_trans pos (p1 c.l).2.2.2.1)
  --> s0 : 0 < s
  refine ⟨c.j, by simp [UU, Sh], by simp [c.a], this, fun H k => ?_⟩; dsimp; /-> H : ℝ;  k : H ≥ 0  ⊢ (H - b) / C ≤ UU p 0 s 1 H - 2 * -Al p 2 s -/ lc (c.u k).2.1 / s + H / s / C * h + l / C
lemma ok' : (EV p s).Ok' (pC p) (2 * pg p * pC p) := c.ok (c.m.2.trans (div_mul_cancel₀ _ (by linarith [p1 c.l])).ge) le_rfl
lemma o : (EV p s).Ok := c.ok'.ok
lemma O : (PE p e).Ok1 := ⟨⟨UU.j p (at0 c.l).1.s0, Sh.j _ _, Al.d, _, _, fun _ m => ok' ⟨c.l, m⟩⟩, fun m => have a := a ⟨c.l, m⟩; ⟨a.2.2.2.2, a.2.2.1⟩⟩
lemma mom (L : Lp f f') : ∀ n, (EV p s).E f (· ^ n) ≤ mt p n := Nat.twoStepInduction (by rw [mt]; simp) (by rw [mt]; simpa using c.ok'.mean L (c := 9) pos (by linarith [p1 c.l])) fun n a b => by
  --> ⊢ ((EV p s).E f fun x => x ^ (n + 2)) ≤ mt p (n + 2)
  have := c.ok'.s0; have : 0 ≤ pg p := by linarith [c.a]
  grw [c.ok'.mom L, a, b, mt.eq_def p (n + 2)]; simp; /-> ⊢ 2 * pg p * pC p * mt p (n + 1) + pC p * (↑n + 1) * mt p n ≤ pC p * (2 * pg p * mt p (n + 1) + (↑n + 1) * mt p n) -/ linarith
lemma tail (L : Lp f f') : ∃ G, T1 G ∧ (EV p s).E f G ≤ tau p 0 ∧ ∀ H ≥ 0, 0 ≤ G H ∧ (¬H ≤ 7 → 1 ≤ G H) :=
  ⟨(· ^ pn p / 7 ^ pn p), tme, by grw [Env.divc, c.mom L]; simp [tau], fun H k => ⟨pos, fun h => by rw [one_le_div pos]; gcongr; /-> ⊢ 7 ≤ H -/ linarith⟩⟩
lemma tiny (h : s ≤ 2e-40) (L : Lp f f') : (EV p s).E f (·) ≤ 1e-19 := have := p1 c.l; (c.ok (C := 2e-39) (b := 1e-30) lin lin).mean L pos lin
end At
def Eb (p s y) (F : ℕ → ℝ → ℝ) := At p s ∧ ∃ G, T1 G ∧ (∀ {f f'}, Lp f f' → (EV p s).E f G ≤ y) ∧ ∀ g < 2, ∀ x H, Xg g x H → 0 ≤ G H ∧ -F g x ≤ G H
lemma Exb.eb {F} (c : At p s) (m : s ∈ Set.Icc lo hi) : Exb p lo hi y F → Eb p s y (F · s) | ⟨A, B, n, a, b, d, e⟩ => ⟨c, (A + B * · ^ n), tme, fun L => by simp; grw [c.mom L, d], fun g l x H X => ⟨have := X.2.1; pos, e s m g l x H X⟩⟩
lemma Eb.two {F : ℕ → _} (h : ∀ v < 2, Eb p s y (F v)) : Eb p s (y + y) fun g x => min (F 0 g x) (F 1 g x) := by
  obtain ⟨c, G, _, a, b⟩ := h 0 pos; obtain ⟨-, K, _, d, e⟩ := h 1 one_lt_two
  --> c : At p s;  G : ℝ → ℝ;  left✝¹ : T1 G;  a : ∀ {f f' : ℝ → ℝ}, Lp f f' → (EV p s).E f G ≤ y
  --> b : ∀ g < 2, ∀ (x H : ℝ), Xg g x H → 0 ≤ G H ∧ -F 0 g x ≤ G H;  K : ℝ → ℝ;  left✝ : T1 K
  --> d : ∀ {f f' : ℝ → ℝ}, Lp f f' → (EV p s).E f K ≤ y
  --> e : ∀ g < 2, ∀ (x H : ℝ), Xg g x H → 0 ≤ K H ∧ -F 1 g x ≤ K H
  exact ⟨c, fun H => G H + K H, tme, fun L => by grw [Env.add, a L, d L], fun g l x H X => have ⟨_, _⟩ := b g l x H X; have ⟨_, _⟩ := e g l x H X; ⟨pos, neg_le.1 (le_min lin lin)⟩⟩
lemma Eb.st {F G} (h : Eb p s y F) (L : Lp f f') (J : Jt G) (z : G 1 0 = 0) (φ) (k : ∀ g < 2, ∀ x H, Xg g x H → (g = 0 ↔ H ≤ 7) → F g x ≤ φ H + s * (G 1 H * (UU p 0 s 1 H + Al p 2 s * f' H) - G 2 H)) (t : T1 φ := by tm []) : -y ≤ (EV p s).E f φ := by
  obtain ⟨c, K, _, a, b⟩ := h; have e := c.o.stein L (J 1).2 z
  --> c : At p s;  K : ℝ → ℝ;  left✝ : T1 K;  a : ∀ {f f' : ℝ → ℝ}, Lp f f' → (EV p s).E f K ≤ y
  --> b : ∀ g < 2, ∀ (x H : ℝ), Xg g x H → 0 ≤ K H ∧ -F g x ≤ K H
  --> e : ((EV p s).E f fun H => G 1 H * ((EV p s).U 1 H - (EV p s).γ * f' H)) = (EV p s).E f (G (1 + 1))
  have := c.o.mono L (g := (-K ·)) fun H p => have ⟨g, l, x, X, i⟩ := exY p; (neg_le.1 (b g l x H X).2).trans (k g l x H X i)
  --> this : ((EV p s).E f fun x => -K x) ≤ (EV p s).E f fun H => φ H + s * (G 1 H * (UU p 0 s 1 H + Al p 2 s * f' H) - G 2 H)
  simp at e this; /-> e : ((EV p s).E f fun H => G 1 H * (UU p 0 s 1 H + Al p 2 s * f' H)) = (EV p s).E f (G 2);  this : -(EV p s).E f K ≤ (EV p s).E f φ + s * (((EV p s).E f fun H => …) - (EV p s).E f (G 2)) -/ lc this + a L + s * e
lemma Jt.sm {G} (J : Jt G) (c : ℝ) : Jt (c * G · ·) := fun _ => ⟨tme, fun _ k => (J.d k).const_mul c⟩
lemma ab2 (h : ∀ v < 2, -y ≤ (-1) ^ v * x) : |x| ≤ y := nl[h 0 pos, h 1 one_lt_two]
lemma At.res (c : At p s) (l : pe p ≤ e) : (PE p e).Res s := by
  have a := c.a; have b := p1 c.l; have s0 := c.s0
  --> a : Al p 2 s ≤ 0 ∧ -Al p 2 s ≤ pg p ∧ Al p 3 s ≤ 0 ∧ 0.6 ≤ Al p 1 s ∧ Al p 1 s ≤ 1 - 1e-9
  --> b : 1e-40 ≤ Numerics.s0 p ∧ Numerics.s0 p < s1 p ∧ s1 p ≤ 8 ∧ 0.1 ≤ pc p ∧ pg p ≤ 1.1 ∧ pC p * (1 + 18 * pg p) ≤ 81 ∧ 1e-50 ≤ pe p ∧ 60 * pr p ≤ pe p ∧ pe p ≤ pE p ∧ 0 ≤ pr p
  --> s0 : 0 < s
  refine ⟨fun H k => have ⟨u, _, v⟩ := c.u k; ⟨v.trans lin, (abs_of_nonneg u.1).trans_le (by linarith [mul_le_mul_of_nonneg_right (b.1.trans c.m.1) u.1])⟩, by simp [Sh], by dsimp; nl, fun L => c.ok'.mean L pos lin, pr p, by dsimp; /-> ⊢ 60 * pr p ≤ e -/ linarith,
    (le_or_gt (an p) 2).imp (fun h => funext fun _ => Al.z h) fun h => by have := p7 c.l h one_pos c.m X0; simp only [X0.S] at this ⊢; lc this + mul_le_mul_of_nonpos_left l a.1, fun {f _} L => ?_⟩
  --> f x✝ : ℝ → ℝ;  L : Lp f x✝
  --> ⊢ ((PE p e).v s).Sm f (pr p) ((PE p e).R s) ∧ ((PE p e).v s).Sm f (pr p) ((PE p e).r s)
  suffices ∀ i < 2, (EV p s).Sm f (pr p) (if i = 0 then (PT p).R s else (PT p).r s) from ⟨this 0 pos, this 1 one_lt_two⟩
  intro i l; have := (Eb.two fun _ k => (p9 c.l l k).eb c c.m).st L (Jt.sm (Rw.j 0) 0) (by simp) (fun H => pr p / 2 - |(if i = 0 then (PT p).R s else (PT p).r s) H| * (1 + H)) (fun g _ x H X _ => ?_) (by unfold Pat.R Pat.r; /-> i : ℕ;  l : i < 2  ⊢ T1 fun H => pr p / 2 - |(if i = 0 then fun H => -(PT p).α 3 s * (PT p).Φ 0 s 0 H - (PT p).U 1 s 0 H - ((PT p).U 0 s 1 H ^ 2 - (PT p).U 0 s 2 H + s⁻¹) / 2 else fun H => (PT p).Φ 1 s 0 H + ((PT p).Φ 0 s 2 H - (PT p).α 2 s * (PT p).Φ 0 s 1 H ^ 2) / 2) H| * (1 + H) -/ split <;> tm [])
  --> i : ℕ;  l : i < 2
  --> this : -(pr p / 4 + pr p / 4) ≤ (EV p s).E f fun H => pr p / 2 - |(if i = 0 then (PT p).R s else (PT p).r s) H| * (1 + H)
  · simp [Env.Sm] at this ⊢; /-> this : -(pr p / 4) ≤ (pr p / 2 - (EV p s).E f fun H => …) + pr p / 4  ⊢ ((EV p s).E f fun H => |(if i = 0 then (PT p).R s else (PT p).r s) H| * (1 + H)) ≤ pr p -/ linarith
  --> L : Lp f x✝²;  i : ℕ;  l : i < 2;  g : ℕ;  x✝¹ : g < 2;  x H : ℝ;  X : Xg g x H;  x✝ : g = 0 ↔ H ≤ 7
  --> ⊢ (long)
  have {a b c d : ℝ} (e : a = b) : min (c + 1 * (a * d)) (c + -1 * (a * d)) ≤ c - |b| * d := by cases' abs_choice b with h h <;> simp [h, e, sub_eq_add_neg, -le_add_neg_iff_add_le]
  simp only [X.S, zero_mul, sub_self, mul_zero, add_zero, pow_zero, pow_one]; apply this; split; simp [Pat.R, UU, df]; fld; /-> h✝ : ¬i = 0  ⊢ Sh p 1 1 s 0 H + (Sh p 1 0 s 2 H - Al p 2 s * Sh p 1 0 s 1 H ^ 2) / 2 = (PT p).r s H -/ rfl
lemma itp [On NF] (h : p < fq 0) (l : p < NP) : (PE p (pe p)).Itp EP := by
  have c := (at0 l).1; have ⟨a, b, d, e⟩ := i1 h; refine ⟨c.O.1, fun _ m => At.res ⟨l, m⟩ le_rfl, ⟨c.s0.le, (p1 l).2.1, a, b, d⟩, fun s m H k => ?_, fun s m => ?_⟩ <;> have c := At.mk l m
  --> c✝ : At p (s0 p);  a : s1 p ≤ 0.35;  b : pe p ≤ EP;  d : EP ≤ 1e-8;  e : mt p 60 / 5 ^ 60 ≤ 1e-9
  --> s : ℝ;  m : s ∈ (PE p (pe p)).I;  H : ℝ;  k : H ≥ 0;  c : At p s
  --> ⊢ (∀ i < 3, ∀ d < 5, |(PE p (pe p)).Φ i s d H| ≤ 1e30 * (1 + 0 ^ d * H)) ∧ |(PE p (pe p)).Φ 0 s 1 H| ≤ 1.1 ∧ |(PE p (pe p)).Φ 0 s 2 H| ≤ 1.8 ∧ |(PE p (pe p)).Φ 0 s 3 H| ≤ 3 ∧ |(PE p (pe p)).r s H| ≤ 2e-10 + max (H - 5) 0 / 20 ∧ |(PE p (pe p)).r' s H| ≤ 2e-10 + max (H - 5) 0 / 20
  · obtain ⟨g, l, x, X, o⟩ := exY k; have a := i3 h l m X; have b v k := (i4 h (v := v) k l m X).trans (c := 2e-10 + max (H - 5) 0 / 20) (by simp only [o, X.S]; clear * - k; split <;> nl); simp only [X.S] at a b
    --> g : ℕ;  l : g < 2;  x : ℝ;  X : Xg g x H;  o : g = 0 ↔ H ≤ 7
    --> a : |Sh p 1 0 s 2 H| ≤ 1.8 ∧ |Sh p 1 0 s 3 H| ≤ 3 ∧ -1000000000000000000000000000000 ≤ Al p 3 s
    --> b : ∀ v < 2, |if v = 0 then if 1 = 0 then -Al p 3 s * Sh p 1 0 s 0 H - Sh p 0 0 s 0 H - s * Sh p 0 1 s 0 H - H * Sh p 0 0 s 1 H - ((s * Sh p 0 0 s 1 H) ^ 2 - s * Sh p 0 0 s 2 H) / 2 else Sh p 1 1 s 0 H + (Sh p 1 0 s 2 H - Al p 2 s * Sh p 1 0 s 1 H ^ 2) / 2 else Sh p 1 1 s 1 H + Sh p 1 0 s 3 H / 2 - Al p 2 s * Sh p 1 0 s 1 H * Sh p 1 0 s 2 H| ≤ 2e-10 + max (H - 5) 0 / 20
    exact ⟨fun i a d b => by have := i2 h a b l m X; cases d <;> simpa [X.S, show (1e30 : ℝ) = 1000000000000000000000000000000 by norm_num] using this, (c.u k).2.2, a.1, a.2.1, b 0 pos, b 1 one_lt_two⟩
  --> c✝ : At p (s0 p);  a : s1 p ≤ 0.35;  b : pe p ≤ EP;  d : EP ≤ 1e-8;  e : mt p 60 / 5 ^ 60 ≤ 1e-9
  --> s : ℝ;  m : s ∈ (PE p (pe p)).I;  c : At p s
  --> ⊢ (PE p (pe p)).Φ 1 s 1 0 = 0 ∧ |(PE p (pe p)).α 3 s| ≤ 1e30 ∧ ((PE p (pe p)).Es s fun H => max (H - 5) 0) ≤ 1e-9 ∧ |(PE p (pe p)).Es s ((PE p (pe p)).Φ 0 s 2) - (PE p (pe p)).α 1 s| ≤ 1e-5 ∧ |((PE p (pe p)).Es s fun x => (PE p (pe p)).Φ 0 s 2 x ^ 2) - 1| ≤ 1e-5
  have L : Lp (Sh p 1 0 s 0) (Sh p 1 0 s 1) := c.O.lp (fun _ m => At.res ⟨l, m⟩ le_rfl) m; have b := (i3 h two_pos m X0).2.2; simp only [X0.S] at b
  --> b : -1000000000000000000000000000000 ≤ Al p 3 s
  have k i (l : i < 2) : |(EV p s).E (Sh p 1 0 s 0) fun H => if i = 0 then Sh p 1 0 s 2 H - Al p 1 s else Sh p 1 0 s 2 H ^ 2 - 1| ≤ 1e-5 := ab2 fun v k => by
    --> i : ℕ;  l : i < 2;  v : ℕ;  k : v < 2
    --> ⊢ -1e-5 ≤ (-1) ^ v * (EV p s).E (Sh p 1 0 s 0) fun H => if i = 0 then Sh p 1 0 s 2 H - Al p 1 s else Sh p 1 0 s 2 H ^ 2 - 1
    have := ((i5 h l k).eb c m).st L (Jt.sm (@Sh.t _ p 0 (i + 2) s) ((-1) ^ v)) (by simp [Sh]) (fun H => 99e-7 + (-1) ^ v * if i = 0 then Sh p 1 0 s 2 H - Al p 1 s else Sh p 1 0 s 2 H ^ 2 - 1) (fun g _ x H X _ => by simp only [X.S, X.el c]; linarith) (by split <;> tm [])
    --> this : -1e-7 ≤ (EV p s).E (Sh p 1 0 s 0) fun H => 99e-7 + (-1) ^ v * if i = 0 then Sh p 1 0 s 2 H - Al p 1 s else Sh p 1 0 s 2 H ^ 2 - 1
    simp only [Env.add, Env.cmul, Env.const] at this; /-> this : -1e-7 ≤ 99e-7 + (-1) ^ v * (EV p s).E (Sh p 1 0 s 0) fun x => if i = 0 then Sh p 1 0 s 2 x - Al p 1 s else Sh p 1 0 s 2 x ^ 2 - 1 -/ linarith
  refine ⟨by simp [Sh], by dsimp; nl [c.a], (c.o.mono L (φ := (· ^ 60 / 5 ^ 60)) fun H k => max_le ?_ pos).trans (by grw [Env.divc, c.mom L, e]), by simpa using! k 0, by simpa using! k 1⟩
  --> H : ℝ;  k : H ≥ 0  ⊢ H - 5 ≤ H ^ 60 / 5 ^ 60
  have := one_add_mul_sub_le_pow (a := H / 5) lin 60; /-> this : 1 + ↑60 * (H / 5 - 1) ≤ (H / 5) ^ 60 -/ linarith [pow_nonneg k 60]
@[simp] lemma Sh.l : Sh p w 0 (s0 p) = Rw (r0 p w) := by ext; /-> x✝ : ℝ  ⊢ Sh p w 0 (s0 p) x✝¹ x✝ = Rw (r0 p w) x✝¹ x✝ -/ simp [Sh, Dp, df]
lemma Sh.r (h : p < NP) : Sh p w 0 (s1 p) = Rw (r1 p w) := by have := (sub_pos.2 (p1 h).2.1).ne'; ext; /-> this : s1 p - s0 p ≠ 0;  x✝ : ℝ  ⊢ Sh p w 0 (s1 p) x✝¹ x✝ = Rw (r1 p w) x✝¹ x✝ -/ simp [Sh, Dp, df, iw, this]
lemma Al.c (h : p < NP) (l : i < pl p) : Al p i (s0 p) = Al (par p) i (s1 (par p)) := by
  obtain ⟨a, -, b⟩ := p2 h (by omega); by_cases z : an p ≤ i; rw [Al.z z, Al.z (by omega)]; rw [Al, sum_eq_single_of_mem i (by simp; omega) fun k _ n => by simp [df, Nat.choose_eq_zero_iff]; omega, ac, if_pos ⟨a, l⟩, sum_mul]
  --> a : 0 < p;  b : min (pl p) (an (par p)) ≤ an p;  z : ¬an p ≤ i
  --> ⊢ ∑ i_1 ∈ range (an (p - 1 - pv p)), ac (p - 1 - pv p) i_1 * ↑(i_1.choose i) * (s1 (p - 1 - pv p) - s0 (p - 1 - pv p)) ^ (i_1 - i) * (df i i * (s0 p - s0 p) ^ (i - i)) = Al (par p) i (s1 (par p))
  refine sum_congr rfl fun _ _ => ?_; simp [df, par]; /-> x✝ : x✝¹ ∈ range (an (par p))  ⊢ ac (p - 1 - pv p) x✝¹ * ↑(x✝¹.choose i) * … ^ (x✝¹ - i) * ↑i.factorial = ac (p - 1 - pv p) x✝¹ * (↑(x✝¹.choose i) * ↑i.factorial * (s1 (p - 1 - pv p) - s0 (p - 1 - pv p)) ^ (x✝¹ - i)) -/ ring
end Z
end Q
end
end

section -- Q.Jb
noncomputable section
open Finset Real Filter Topology
set_option autoImplicit false
set_option maxHeartbeats 400000
namespace Q open Pr
namespace Z open Numerics
variable [Fc] [Ch] [Good] {p g i j l : ℕ} {s x H e y z a b f : ℝ} {Λ M : T → ℝ}
abbrev NN (j) := Lb (lt (jN j))
abbrev KK (j) := Lb (lt (jK j))
abbrev PJ (j) := PT (jp j)
structure Aj (j) (s : ℝ) : Prop where
  l : j < NJ
  m : s ∈ Set.Icc (ja j) (jb j)
lemma aj0 (h : j < NJ) : Aj j (ja j) ∧ Aj j (jb j) := by and_intros <;> exact ⟨h, by simp [j1 h]⟩
lemma Aj.c (c : Aj j s) : At (jp j) s := have ⟨l, _, _, a, _, b, _⟩ := j1 c.l; ⟨l, a.trans c.m.1, c.m.2.trans b⟩
lemma Aj.N (c : Aj j s) : Lf (jN j) := Good.L (j1 c.l).2.2.1
lemma Aj.al (c : Aj j s) : Al (jp j) 1 s ∈ Set.Icc (Al (jp j) 1 (jb j)) (j0 j) := have O := c.c.O (e := 0); ⟨(O.anti c.c.m (aj0 c.l).2.c.m c.m.2).1, (O.anti (aj0 c.l).1.c.m c.c.m c.m.1).1⟩
lemma Xg.i7 (X : Xg 0 x H) : H ∈ I7 := ⟨X.2.1, by have := X.z.1; simp at this; /-> this : 0.125 ≤ (1 + H)⁻¹  ⊢ H ≤ 7 -/ nl⟩
lemma Lf.mm (L : Lf l) (m : H ∈ I7) : |(LP l).m H - Rw (lr l) 1 H| ≤ et1 l * H := by
  have k z (h) : z ∈ I7 := Set.uIcc_subset_Icc (a₁ := 0) (by simp) m h
  simpa [L.R.m0, abs_of_nonneg m.1] using mvt (fun z h => (L.R.dm z).fun_sub ((Rw.j _).d (k z h).1)) fun z h => (L.a z (k z h)).χ
lemma Lf.low (L : Lf l) {q : Pa} (r : q.Rg) (k : H ∈ I7) (h : a + ov q.Λ (Lb (lt l)) ≤ q.a) (x : a ≤ la l) : 0 < 1 + (la l - a) * lx l ∧ Rw (lr l) 1 H - et1 l * H ≤ q.m H * (1 + (la l - a) * lx l) ∧
    Rw (lr l) 1 H - et1 l * H - (la l - a) * ((Rw (lr l) 1 H + et1 l * H) * (Rw (lr l) 2 H + et1 l + lC l * (la l - a))) ≤ q.m H := by
  have R := L.R; have K : Pa.Rg ⟨Lb (lt l), a⟩ := ⟨R.1, x.trans R.2⟩; have x := sub_nonneg.2 x; have := (R.χ0 0).trans_le (L.χ 0); have m := K.mnn k.1; grw [← r.cmp' K k.1 h]
  --> R : (LP l).Rg;  x : 0 ≤ la l - a;  this : 0 < lx l;  m : 0 ≤ { Λ := Lb (lt l), a := a }.m H
  --> ⊢ 0 < 1 + (la l - a) * lx l ∧ Rw (lr l) 1 H - et1 l * H ≤ { Λ := Lb (lt l), a := a }.m H * (1 + (la l - a) * lx l) ∧ … ≤ { Λ := Lb (lt l), a := a }.m H
  have e := R.uniq (H := H - (la l - a) * Pa.m ⟨Lb (lt l), a⟩ H) (x := Pa.m ⟨Lb (lt l), a⟩ H) (congrArg (mg _) (by simp only [Pa.hs_eq, Pa.θ]; /-> ⊢ H + (a - ms (Lb (lt l))) * { Λ := Lb (lt l), a := a }.m H = H - (la l - a) * { Λ := Lb (lt l), a := a }.m H + (la l - ms (Lb (lt l))) * { Λ := Lb (lt l), a := a }.m H -/ ring))
  --> e : (LP l).m (H - (la l - a) * { Λ := Lb (lt l), a := a }.m H) = { Λ := Lb (lt l), a := a }.m H
  have m1 := le_of_abs_le (Pa.m1 ⟨Lb (lt l), a⟩ H); generalize Pa.m ⟨_, a⟩ H = y, la l - a = d at e m m1 x; have k' := R.mm.le_iff_le.1 (R.m0.trans_le (e ▸ m)); have p : H - d * y ≤ H := sub_le_self _ pos
  --> y d : ℝ;  e : (LP l).m (H - d * y) = y;  m : 0 ≤ y;  m1 : y ≤ 1;  x : 0 ≤ d;  k' : 0 ≤ H - d * y
  --> ⊢ 0 < 1 + d * lx l ∧ Rw (lr l) 1 H - et1 l * H ≤ y * (1 + d * lx l) ∧ Rw (lr l) 1 H - et1 l * H - d * ((Rw (lr l) 1 H + et1 l * H) * (Rw (lr l) 2 H + et1 l + lC l * d)) ≤ y
  have t := R.m_tan k' k.1; have u := R.mm.monotone p; rw [e] at t u; have ⟨a, b⟩ := abs_le.1 (L.mm k); refine ⟨pos, by lc a + t + d * y * L.χ (H - d * y), ?_⟩
  --> h : a✝ + ov q.Λ (Lb (lt l)) ≤ q.a;  x✝ : a✝ ≤ la l;  K : { Λ := Lb (lt l), a := a✝ }.Rg
  --> t : (LP l).m H ≤ y + (LP l).χ (H - d * y) * (H - (H - d * y));  u : y ≤ (LP l).m H
  --> a : -(et1 l * H) ≤ (LP l).m H - Rw (lr l) 1 H;  b : (LP l).m H - Rw (lr l) 1 H ≤ et1 l * H
  --> ⊢ Rw (lr l) 1 H - et1 l * H - d * ((Rw (lr l) 1 H + et1 l * H) * (Rw (lr l) 2 H + et1 l + lC l * d)) ≤ y
  have C {z} a (b : z ≤ 7) : 0 ≤ lC l ∧ -Rw (lr l) 3 z ≤ lC l := have ⟨x, X⟩ := ex0 a b; X.ro .. ▸ (l7 L.L.l' one_pos I0 X).imp_right (·.1)
  have := mvt_le p fun z a b => ⟨_, ((Rw.j _).d (k'.trans a)).fun_neg, (C (k'.trans a) (b.trans k.2)).2⟩; have χ := R.χ0 (H - d * y)
  --> this : -Rw (lr l) 2 H - -Rw (lr l) 2 (H - d * y) ≤ lC l * (H - (H - d * y))
  --> χ : 0 < (LP l).χ (H - d * y)
  grw [← mul_le_mul (a := y) (b := _ + et1 l * H) (d := Rw (lr l) 2 H + et1 l + lC l * d) (show _ ≤ Rw (lr l) 1 H + _ from lin) (by lc this + le_of_abs_le (L.a _ ⟨k', p.trans k.2⟩).χ + d * mul_le_mul_of_nonneg_left m1 (C k.1 k.2).1) χ.le lin]; /-> ⊢ Rw (lr l) 1 H - et1 l * H - d * (y * (LP l).χ (H - d * y)) ≤ y -/ linarith
structure Hy (j s Λ) : Prop extends Aj j s where
  A : (PJ j).Ad s Λ
  k : ov (KK j) Λ ≤ jW j
  n : jl j + ov Λ (NN j) ≤ Al (jp j) 1 s
lemma Aj.up (c : Aj j s) (A : (PJ j).Ad s Λ) (k : ov (KK j) Λ ≤ jW j) (X : Xg g x H) (l : g < 2) : ((PJ j).pa s Λ).m H ≤ ev j 1 g x := by
  rw [ev, if_neg one_ne_zero]; split; exact le_of_abs_le (Pa.m1 ..); obtain rfl : g = 0 := by omega
  --> ⊢ ((PJ j).pa s Λ).m H ≤ ro (lr (jK j)) 1 0 x + et1 (jK j) * HX 0 x
  have L := Good.L (j1 c.l).2.1; simp only [X.S]; /-> L : Lf (jK j)  ⊢ ((PJ j).pa s Λ).m H ≤ Rw (lr (jK j)) 1 H + et1 (jK j) * H -/ linarith [le_of_abs_le (L.mm X.i7), L.R.cmp' (c.c.O.rg A) X.2.1 ((add_le_add c.al.2 k).trans (j3 c.l (by omega)))]
lemma mn2 {m} (l : a ≤ m) (k : m ≤ b) (h : ∀ t ∈ I1, m = a + t * (b - a) → x + t * (y - x) ≤ z) : min x y ≤ z := by
  obtain ⟨t, m, e⟩ := segment_eq_image' ℝ a b ▸ Icc_subset_segment ⟨l, k⟩; have := h t m e.symm; clear * - this m; /-> t : ℝ;  m : t ∈ Set.Icc 0 1;  this : x + t * (y - x) ≤ z -/ nl
namespace Hy
variable (c : Hy j s Λ)
include c
lemma R : ((PJ j).pa s Λ).Rg := c.c.O.rg c.A
lemma mn (X : Xg g x H) (l : g < 2) : (∀ t ∈ I1, ((PJ j).pa s Λ).m H = ev j 0 g x + t * (ev j 1 g x - ev j 0 g x) → a + t * (b - a) ≤ z) → min a b ≤ z := by
  refine mn2 ?_ (c.up c.A c.k X l); interval_cases g; swap; /-> X : Xg 1 x H;  l : 1 < 2  ⊢ ev j 0 1 x ≤ ((PJ j).pa s Λ).m H -/ exact c.R.mnn X.2.1
  --> X : Xg 0 x H;  l : 0 < 2  ⊢ ev j 0 0 x ≤ ((PJ j).pa s Λ).m H
  have ⟨a, b, d⟩ := c.N.low c.R X.i7 c.n (by simp [j1 c.l]); simp only [ev, X.S, if_true, zero_ne_one, if_false]; split; exacts [(div_le_iff₀ a).2 b, d]
lemma X : (PJ j).X s Λ = (EV (jp j) s).E ((PJ j).pa s Λ).e fun H => ((PJ j).pa s Λ).m H * (EV (jp j) s).D ((PJ j).pa s Λ) H := have R := c.R; (c.c.o.stein R.lp (fun H _ => R.dm H) R.m0).symm
lemma xu (t : jt j = 3) : (PJ j).X s Λ ≤ Al (jp j) 1 s - jc j := by
  have R := c.R; have s0 := c.c.s0; have J := c.c.o.j
  --> R : ((PJ j).pa s Λ).Rg;  s0 : 0 < s;  J : Jt (EV (jp j) s).U
  have := (Eb.two fun _ v => (Z.xu c.l t v).eb c.c c.m).st R.lp (Rw.j (jr j)) (Rw1 _) (fun H => s * (Al (jp j) 1 s - jc j - ((PJ j).pa s Λ).m H * (EV (jp j) s).D ((PJ j).pa s Λ) H) - ry (jr j)) fun g l x H X _ => c.mn X l fun t m e => by
    --> g : ℕ;  l : g < 2;  x H : ℝ;  X : Xg g x H;  x✝ : g = 0 ↔ H ≤ 7;  t : ℝ;  m : t ∈ Set.Icc 0 1
    --> e : ((PJ j).pa s Λ).m H = ev j 0 g x + t * (ev j 1 g x - ev j 0 g x)  ⊢ (long)
    simp only [Env.D, e, X.S, X.el c.c, Pat.v_U, Pat.v_γ]; lc s * (ev j 0 g x + t * (ev j 1 g x - ev j 0 g x) - Rw (jr j + 1) 1 H) ^ 2 * c.c.a.1
  --> this : -(ry (jr j) / 2 + ry (jr j) / 2) ≤ (EV (jp j) s).E ((PJ j).pa s Λ).e fun H => s * (Al (jp j) 1 s - jc j - ((PJ j).pa s Λ).m H * (EV (jp j) s).D ((PJ j).pa s Λ) H) - ry (jr j)
  rw [Env.sub, Env.const, Env.cmul, Env.sub, Env.const, ← c.X] at this; /-> this : -(ry (jr j) / 2 + ry (jr j) / 2) ≤ s * (Al (jp j) 1 s - jc j - (PJ j).X s Λ) - ry (jr j) -/ lc this / s
lemma xl (t : jt j / 2 = 2) : Al (jp j) 1 s + jc j ≤ (PJ j).X s Λ := by
  have R := c.R; have s0 := c.c.s0; have J := c.c.o.j
  --> R : ((PJ j).pa s Λ).Rg;  s0 : 0 < s;  J : Jt (EV (jp j) s).U
  have := (Eb.two fun _ v => (Z.xl c.l t v).eb c.c c.m).st R.lp (Rw.j (jr j)) (Rw1 _) (fun H => s * (((PJ j).pa s Λ).m H * (EV (jp j) s).D ((PJ j).pa s Λ) H - (Al (jp j) 1 s + jc j)) - ry (jr j)) fun g l x H X _ => c.mn X l fun t ⟨_, m⟩ e => by
    --> g : ℕ;  l : g < 2;  x H : ℝ;  X : Xg g x H;  x✝¹ : g = 0 ↔ H ≤ 7;  t : ℝ;  x✝ : t ∈ Set.Icc 0 1
    --> e : ((PJ j).pa s Λ).m H = ev j 0 g x + t * (ev j 1 g x - ev j 0 g x);  left✝ : 0 ≤ t;  m : t ≤ 1
    --> ⊢ (long)
    have := sub_nonneg.2 m; simp only [Env.D, e, X.S, X.el c.c, Pat.v_U, Pat.v_γ]; /-> this : 0 ≤ 1 - t  ⊢ (long) -/ lc s * t * (1 - t) * (ev j 1 g x - ev j 0 g x) ^ 2 * c.c.a.1
  --> this : -(ry (jr j) / 2 + ry (jr j) / 2) ≤ (EV (jp j) s).E ((PJ j).pa s Λ).e fun H => s * (((PJ j).pa s Λ).m H * (EV (jp j) s).D ((PJ j).pa s Λ) H - (Al (jp j) 1 s + jc j)) - ry (jr j)
  rw [Env.sub, Env.const, Env.cmul, Env.sub, Env.const, ← c.X] at this; /-> this : -(ry (jr j) / 2 + ry (jr j) / 2) ≤ s * ((PJ j).X s Λ - (Al (jp j) 1 s + jc j)) - ry (jr j) -/ lc this / s
lemma xs (t : jt j = 6) : jc j ≤ (EV (jp j) s).E ((PJ j).pa s Λ).e (((PJ j).pa s Λ).χ · ^ 2) := by
  have R := c.R; have s0 := c.c.s0; have J := c.c.o.j; have M {g x H a b z} := @c.mn _ _ _ g j s x H z a b; generalize (PJ j).pa s Λ = q at *; let r H := jv j + Rw (jr j + 1) 1 H; have : T1 r := by unfold r; /-> s0 : 0 < s;  J : Jt (EV (jp j) s).U;  q : Pa;  R : q.Rg;  M : ∀ {g : ℕ} {x H a b z : ℝ}, Xg g x H → g < 2 → (∀ t ∈ Set.Icc 0 1, q.m H = ev j 0 g x + t * (ev j 1 g x - ev j 0 g x) → a + t * (b - a) ≤ z) → min a b ≤ z  ⊢ T1 fun H => jv j + Rw (jr j + 1) 1 H -/ tm []
  --> s0 : 0 < s;  J : Jt (EV (jp j) s).U;  q : Pa;  R : q.Rg
  --> M : ∀ {g : ℕ} {x H a b z : ℝ}, Xg g x H → g < 2 → (∀ t ∈ Set.Icc 0 1, q.m H = ev j 0 g x + t * (ev j 1 g x - ev j 0 g x) → a + t * (b - a) ≤ z) → min a b ≤ z
  --> ⊢ jc j ≤ (EV (jp j) s).E q.e fun x => q.χ x ^ 2
  have := (Eb.two fun _ v => (Z.xs c.l t v).eb c.c c.m).st R.lp (Rw.j (jr j)) (Rw1 _) (fun H => s * (q.χ H ^ 2 - jc j + 2 * (q.m H * r H ^ 2 * (EV (jp j) s).D q H - (q.χ H * r H ^ 2 + 2 * q.m H * r H * Rw (jr j + 1) 2 H))) - ry (jr j)) fun g l x H X _ => M X l fun t ⟨_, m⟩ e => by
    --> g : ℕ;  l : g < 2;  x H : ℝ;  X : Xg g x H;  x✝¹ : g = 0 ↔ H ≤ 7;  t : ℝ;  x✝ : t ∈ Set.Icc 0 1
    --> e : q.m H = ev j 0 g x + t * (ev j 1 g x - ev j 0 g x);  left✝ : 0 ≤ t;  m : t ≤ 1  ⊢ (long)
    have := sub_nonneg.2 m; simp only [Env.D, e, X.S, X.el c.c, Pat.v_U, Pat.v_γ, show jv j + _ = r H from rfl]; lc 2 * r H ^ 2 * s * t * (1 - t) * (ev j 1 g x - ev j 0 g x) ^ 2 * c.c.a.1 + s * sq_nonneg (q.χ H - r H ^ 2)
  --> this : -(ry (jr j) / 2 + ry (jr j) / 2) ≤ (EV (jp j) s).E q.e fun H => s * (q.χ H ^ 2 - jc j + 2 * (q.m H * r H ^ 2 * (EV (jp j) s).D q H - (q.χ H * r H ^ 2 + 2 * q.m H * r H * Rw (jr j + 1) 2 H))) - ry (jr j)
  rw [Env.sub, Env.const, Env.cmul, Env.add, Env.cmul, Env.sub, Env.sub, Env.const, sub_eq_zero.2 (c.c.o.stein R.lp (fun H _ => .cg (by unfold r; hd [R.dm H, (Rw.j _).d]) (by simp [r]; ring)) (by simp [R.m0]))] at this; /-> this : -(ry (jr j) / 2 + ry (jr j) / 2) ≤ s * (((EV (jp j) s).E q.e fun H => q.χ H ^ 2) - jc j + 2 * 0) - ry (jr j) -/ lc this / s
lemma yy (t : jt j = 1 ∨ jt j = 2 ∨ jt j = 6) (H) : ((PJ j).pa s Λ).y H ≤ jy j := by
  have := χ₀_pos.trans_le c.N.y; have := ((PJ j).pa s Λ).y0 H; refine (le_div_iff₀' (sub_pos.2 (m0 c.l t).1)).2 (le_trans ?_ (χ₀_bar c.A.2.1 c.N.D.p c.N.y (((PJ j).pa s Λ).hs H))); unfold Pa.y at *; gcongr; /-> this✝ : 0 < ly (jN j);  this : 0 < χ₀ ((PJ j).pa s Λ).Λ (((PJ j).pa s Λ).hs H)  ⊢ ov Λ (Lb (lt (jN j))) ≤ j0 j - jl j -/ linarith [c.n, c.al.2]
lemma m4 (t : jt j = 1 ∨ jt j = 2) : (PJ j).M4 (jA j) s Λ := by
  have y := c.yy (by omega); obtain ⟨-, a, A, -⟩ := m0 c.l (by omega); have s0 := c.c.s0
  --> y : ∀ (H : ℝ), ((PJ j).pa s Λ).y H ≤ jy j;  a : jy j ≤ 2.34;  A : 0 < jA j;  s0 : 0 < s
  refine ⟨⟨A, fun d H => Rw (jr j) (d + 1) H + jv j * if d = 0 then H else 0 ^ (d - 1), fun d => ⟨by dsimp; split <;> tm [], fun H k => .fun_add (Rw.j _).d (.const_mul _ (by cases d <;> simp <;> hd []))⟩, by simp, fun H k => ?_⟩, fun H => (y H).trans a⟩
  --> H : ℝ;  k : H ≥ 0  ⊢ (long)
  obtain ⟨g, l, x, X⟩ := exX k; have u v k := And.intro (mc1 c.l t (v := v) k l c.m X) (mc2 c.l t k l c.m X); simp only [kf, X.S, X.el c.c, X.HL] at u; obtain ⟨⟨a1, a2⟩, a3⟩ := u 0 pos; obtain ⟨⟨b1, b2⟩, b3⟩ := u 1 one_lt_two
  --> g : ℕ;  l : g < 2;  x : ℝ;  X : Xg g x H
  --> a3 : 0 ≤ (Rw (jr j) (1 + 1) H + jv j * if 1 = 0 then H else 0 ^ (1 - 1)) * (s * UU (jp j) 0 s 1 H + s * Al (jp j) 2 s * ev j 0 g x) + ((Rw (jr j) (0 + 1) H + jv j * if True then H else 0 ^ (0 - 1)) - Al (jp j) 2 s * ev j 0 g x) * (s * UU (jp j) 0 s 2 H) + s * (2 * Al (jp j) 3 s * (Sh (jp j) 1 0 s 1 H - ev j 0 g x) - (Rw (jr j) (2 + 1) H + jv j * if 2 = 0 then H else 0 ^ (2 - 1)))
  --> a1 : 0 ≤ s * UU (jp j) 0 s 1 H + s * Al (jp j) 2 s * ev j 0 g x
  --> a2 : jy j * (s * UU (jp j) 0 s 1 H + s * Al (jp j) 2 s * ev j 0 g x) ≤ jA j * (s * UU (jp j) 0 s 1 H + s * Al (jp j) 2 s * (2 * ev j 0 g x) - s * (Rw (jr j) (0 + 1) H + jv j * if True then H else 0 ^ (0 - 1)))
  --> b3 : 0 ≤ (Rw (jr j) (1 + 1) H + jv j * if 1 = 0 then H else 0 ^ (1 - 1)) * (s * UU (jp j) 0 s 1 H + s * Al (jp j) 2 s * ev j 1 g x) + ((Rw (jr j) (0 + 1) H + jv j * if True then H else 0 ^ (0 - 1)) - Al (jp j) 2 s * ev j 1 g x) * (s * UU (jp j) 0 s 2 H) + s * (2 * Al (jp j) 3 s * (Sh (jp j) 1 0 s 1 H - ev j 1 g x) - (Rw (jr j) (2 + 1) H + jv j * if 2 = 0 then H else 0 ^ (2 - 1)))
  --> b1 : 0 ≤ s * UU (jp j) 0 s 1 H + s * Al (jp j) 2 s * ev j 1 g x
  --> b2 : jy j * (s * UU (jp j) 0 s 1 H + s * Al (jp j) 2 s * ev j 1 g x) ≤ jA j * (s * UU (jp j) 0 s 1 H + s * Al (jp j) 2 s * (2 * ev j 1 g x) - s * (Rw (jr j) (0 + 1) H + jv j * if True then H else 0 ^ (0 - 1)))
  --> ⊢ (long)
  have M {a b d e x y : ℝ} (u : a ≤ b) (v : d ≤ e) h : x ≤ y := sub_nonneg.1 (nonneg_of_mul_nonneg_right ((le_min (sub_nonneg.2 u) (sub_nonneg.2 v)).trans (c.mn X l h)) s0)
  refine (fun D => ⟨D, (mul_le_mul_of_nonneg_right (y H) D).trans (M a2 b2 ?_), M a3 b3 ?_⟩) (M a1 b1 ?_) <;> intro t _ e <;> simp only [Env.D, e, Pat.v_U, Pat.v_γ] <;> apply le_of_eq <;> ring
lemma x0 (t : jt j = 7) : 1 ≤ (PJ j).X s Λ := by
  have X : Xg 0 (-19 / 35) 0.25 := by norm_num [Xg, zz, abs_le]
  obtain ⟨a, b, d, e⟩ := x7 c.l t; rw [X.ro] at e; obtain ⟨u, v, -⟩ := c.N.low c.R X.i7 c.n (by simp [j1 c.l]); have := ann (c.N.a _ X.i7).χ
  --> a : 0.5 ≤ pc (jp j);  b : jb j ≤ 1e-4;  d : -Al (jp j) 2 (jb j) ≤ 1e-2
  --> e : 0.27 * (1 + (la (jN j) - jl j) * lx (jN j)) ≤ Rw (lr (jN j)) 1 0.25 - et1 (jN j)
  --> u : 0 < 1 + (la (jN j) - jl j) * lx (jN j)
  --> v : Rw (lr (jN j)) 1 0.25 - et1 (jN j) * 0.25 ≤ ((PJ j).pa s Λ).m 0.25 * (1 + (la (jN j) - jl j) * lx (jN j))
  --> this : 0 ≤ et1 (jN j)
  exact (c.c.ok (by linarith [c.m.2]) (by linarith [p1 c.c.l])).x0 (fun _ k => (c.c.u k).1.1) c.R ((neg_le_neg ((c.c.O (e := 0)).anti c.c.m (aj0 c.l).2.c.m c.m.2).2).trans d) (le_of_mul_le_mul_right lin u)
end Hy
abbrev EJ (j) := (EV (jp j) (ja j)).E (LP (jN j)).e
def ind (H : ℝ) : ℝ := if H ≤ 7 then 1 else 0
lemma ind.t : T1 ind := .of 1 0 ⟨.ite measurableSet_Iic measurable_const measurable_const, fun _ _ => by unfold ind; /-> ⊢ |if x✝¹ ≤ 7 then 1 else 0| ≤ 1 * (2 + x✝¹) ^ 0 -/ split <;> simp⟩
variable (h : j < NJ) (t : jt j = 8)
include h t
lemma sle : la (jN j) = Al (jp j) 1 (ja j) := by
  obtain ⟨-, -, a, b, c | ⟨c, d, e⟩, -⟩ := sl1 h t <;> rw [la, a, b, c, add_zero]; /-> a : ls (jN j) = ja j;  b : da (jN j) = 0;  c : Numerics.lp (jN j) = par (jp j);  d : 1 < pl (jp j);  e : ja j = s0 (jp j)  ⊢ Al (par (jp j)) 1 (ja j) = Al (jp j) 1 (ja j) -/ rw [e, Al.c (j1 h).1 d, (p2 (j1 h).1 pos).2.1]
lemma sli (i) (φ : ℝ → ℝ) (a : ∀ x H, Xg 0 x H → La (jN j) H → |φ H - itm j i 0 (ja j) x| ≤ e) (b : ∀ H > 7, |φ H| ≤ 99 * (1 + H) + max e 0) (l : i < lJ (jN j) + 4 := by omega) (u : T1 φ := by tm []) : |EJ j φ - rx (jr j + i)| ≤ ry (jr j + i) + e := ab2 fun v k => by
  --> ⊢ -(ry (jr j + i) + e) ≤ (-1) ^ v * (EJ j φ - rx (jr j + i))
  have c := (aj0 h).1; have a {x H} X := a x H X (c.N.a H X.i7); rw [max_eq_left (ann (a X0))] at b; have S {x e : ℝ} (h : |x| ≤ e) : -e ≤ (-1) ^ v * x := (abs_le.1 (by simpa)).1
  --> b : ∀ H > 7, |φ H| ≤ 99 * (1 + H) + e;  c : Aj j (ja j)
  --> a : ∀ {x H : ℝ}, Xg 0 x H → |φ H - itm j i 0 (ja j) x| ≤ e
  have := (Eb.two fun _ w => (sl3 h t l k w).eb c.c c.m).st c.N.R.lp (Jt.sm (Rw.j (jr j + i)) ((-1) ^ v)) (by simp) (fun H => 8 / 9 * ry (jr j + i) + e + (-1) ^ v * (φ H - rx (jr j + i))) fun g _ x H X o => ?_
  --> this : -(ry (jr j + i) / 18 + ry (jr j + i) / 18) ≤ (EV (jp j) (ja j)).E (LP (jN j)).e fun H => 8 / 9 * ry (jr j + i) + e + (-1) ^ v * (φ H - rx (jr j + i))
  · simp only [Env.add, Env.cmul, Env.sub, Env.const] at this; /-> this : … ≤ 8 / 9 * ry (jr j + i) + e + (-1) ^ v * ((EV (jp j) (ja j)).E (LP (jN j)).e φ - rx (jr j + i)) -/ linarith
  --> g : ℕ;  x✝ : g < 2;  x H : ℝ;  X : Xg g x H;  o : g = 0 ↔ H ≤ 7  ⊢ (long)
  simp only [X.S, X.el c.c]; split_ifs with z
  --> z : g = 0  ⊢ (long)
  · subst z; have ⟨u, w⟩ := abs_sub_le_iff.1 (c.N.a H X.i7).m; /-> x✝ : 0 < 2;  X : Xg 0 x H;  o : 0 = 0 ↔ H ≤ 7;  u : (LP (jN j)).m H - Rw (lr (jN j)) 1 H ≤ et0 (jN j);  w : Rw (lr (jN j)) 1 H - (LP (jN j)).m H ≤ et0 (jN j)  ⊢ (long) -/ exact mn2 (sub_le_comm.1 w) (sub_le_iff_le_add.1 u) fun t _ e => by rw [e]; /-> a✝ : ∀ (x H : ℝ), Xg 0 x H → La (jN j) H → |φ H - itm j i 0 (ja j) x| ≤ e✝;  b : ∀ H > 7, |φ H| ≤ 99 * (1 + H) + e✝;  a : ∀ {x H : ℝ}, Xg 0 x H → |φ H - itm j i 0 (ja j) x| ≤ e✝;  t : ℝ;  x✝ : t ∈ Set.Icc 0 1;  e : (LP (jN j)).m H = Rw (lr (jN j)) 1 H - et0 (jN j) + t * (et0 (jN j) + Rw (lr (jN j)) 1 H - (Rw (lr (jN j)) 1 H - et0 (jN j)))  ⊢ (long) -/ lc S (a X)
  --> z : ¬g = 0  ⊢ (long)
  exact mn2 (c.N.R.mnn X.2.1) (le_of_abs_le (Pa.m1 ..)) fun t _ e => by rw [e]; /-> a✝ : ∀ (x H : ℝ), Xg 0 x H → La (jN j) H → |φ H - itm j i 0 (ja j) x| ≤ e✝;  b : ∀ H > 7, |φ H| ≤ 99 * (1 + H) + e✝;  a : ∀ {x H : ℝ}, Xg 0 x H → |φ H - itm j i 0 (ja j) x| ≤ e✝;  t : ℝ;  x✝ : t ∈ Set.Icc 0 1;  e : (LP (jN j)).m H = 0 + t * (1 - 0)  ⊢ (long) -/ lc S (b H (by simpa [z] using o))
lemma slr : ms (fun t => |jv j * (PJ j).TT (ja j) (NN j) t - NN j t|) ≤ jR j := by
  have c := (aj0 h).1; have L := c.N; have R := L.R; have o := c.c.o; have I := ind.t; obtain ⟨G, _, g, k⟩ := c.c.tail R.lp; obtain ⟨u0, u1, -⟩ := sl1 h t; let C k := EJ j fun H => ind H * Rw (lr (jN j) + 2 + k) 0 H
  --> c : Aj j (ja j);  L : Lf (jN j);  R : (LP (jN j)).Rg;  o : (EV (jp j) (ja j)).Ok;  I : T1 ind
  --> G : ℝ → ℝ;  left✝ : T1 G;  g : (EV (jp j) (ja j)).E (LP (jN j)).e G ≤ tau (jp j) 0
  --> k : ∀ H ≥ 0, 0 ≤ G H ∧ (¬H ≤ 7 → 1 ≤ G H);  u0 : 0 < jv j;  u1 : jv j ≤ 1
  have a : ms (fun t => |EJ j ((LP (jN j)).C t) - trc (PV (jN j) · C) t|) ≤ etc (jN j) + 8 * tau (jp j) 0 := by
    have u t : T1 (CA (jN j) · t) := by simp only [trc_pv]; /-> ⊢ T1 fun x => ∑ j_1 ∈ range (lJ (jN j)), trc (fun x => ph (jN j) x j_1) t * Rw (lr (jN j) + 2 + j_1) 0 x -/ tm []
    have := o.mono R.lp (g := fun H => ms fun t => |(LP (jN j)).C t H - ind H * CA (jN j) H t|) (φ := (etc (jN j) + 8 * G ·)) (fun H p => ?_) (by tm [u])
    --> this : ((EV (jp j) (ja j)).E (LP (jN j)).e fun H => ms fun t => |(LP (jN j)).C t H - ind H * CA (jN j) H t|) ≤ (EV (jp j) (ja j)).E (LP (jN j)).e fun x => etc (jN j) + 8 * G x
    · simp at this; grw [← g, ← this]; /-> this : (ms fun t => (EV (jp j) (ja j)).E (LP (jN j)).e fun H => …) ≤ etc (jN j) + 8 * (EV (jp j) (ja j)).E (LP (jN j)).e G  ⊢ … ≤ ms fun t => (EV (jp j) (ja j)).E (LP (jN j)).e fun H => |(LP (jN j)).C t H - ind H * CA (jN j) H t| -/ exact ms_mono fun t => acg (o.ab R.lp (fun _ _ => le_rfl) (by tm [u]) (by tm [u])) (by simp [trc_pv, mul_sum, mul_left_comm (ind _), C]) le_rfl
    --> H : ℝ;  p : H ≥ 0  ⊢ (ms fun t => |(LP (jN j)).C t H - ind H * CA (jN j) H t|) ≤ etc (jN j) + 8 * G H
    have ⟨a, b⟩ := k H p; unfold ind; split_ifs with l <;> simp [abs_of_nonneg (R.C0 ..)]; linarith [(L.a H ⟨p, l⟩).C]; /-> a : 0 ≤ G H;  b : ¬H ≤ 7 → 1 ≤ G H;  l : ¬H ≤ 7  ⊢ (LP (jN j)).y H ≤ etc (jN j) + 8 * G H -/ exact (L.D.y _).trans (by linarith [b l, ann (L.a _ X0.i7).y])
  have b : ms (fun t => |trc (PV (jN j) · C) t - trc (PV (jN j) · fun i => rx (jr j + (i + 4))) t|) ≤ 2 * (3.05 * √(∑ i ∈ range (lJ (jN j)), ry (jr j + (i + 4)) ^ 2)) := by
    simp only [trc_sub]; grw [trc_le]; gcongr; /-> ⊢ (Sg ⌈1e15 / ε⌉₊ fun x => |PV (jN j) x fun j_1 => C j_1 - rx (jr j + (j_1 + 4))|) ≤ 3.05 * … -/ exact L.L.ab pos (sq_sqrt pos).ge fun i l => (sli h t (e := 0) (i + 4) _ (fun x H X _ => by simp [ind, X.i7.2, itm, X.S]) fun H l => by simp [ind, l.not_ge]; linarith).trans lin
  have d := wcs (N := ⌈1e15 / ε⌉₊) (c := (|PV (jN j) · fun i => lG (jN j) i - jv j * rx (jr j + (i + 4))|)) (sqrt_nonneg (Qd _ (Gm (jN j) 2) (vec (lJ (jN j)) fun i => lG (jN j) i - jv j * rx (jr j + (i + 4))))) (by simp [sq_sqrt', L.L.w])
  --> d : (Sg ⌈1e15 / ε⌉₊ fun x => |PV (jN j) x fun i => lG (jN j) i - jv j * rx (jr j + (i + 4))|) ≤ 3.05 * √(Qd (lJ (jN j)) (Gm (jN j) 2) (vec (lJ (jN j)) fun i => lG (jN j) i - jv j * rx (jr j + (i + 4))))
  have e := ms_tri a b; grw [jR, ← (by rfl : (6e-15 : ℝ) = 6e-15).le.trans (c := 1e-14) lin, ← L.t]; simp only [Qd, mul_assoc, ← mul_sum, sum_range] at d e ⊢
  --> d : … ≤ 3.05 * √(∑ x, (lG (jN j) ↑x - jv j * rx (jr j + (↑x + 4))) * ∑ i, Gm (jN j) 2 ↑x ↑i * (lG (jN j) ↑i - jv j * rx (jr j + (↑i + 4))))
  --> e : (ms fun t => |EJ j ((LP (jN j)).C t) - trc (fun x => PV (jN j) x fun i => rx (jr j + (i + 4))) t|) ≤ etc (jN j) + 8 * tau (jp j) 0 + 2 * (3.05 * √(∑ i, ry (jr j + (↑i + 4)) ^ 2))
  --> ⊢ … ≤ (ms fun t => |Lb (lt (jN j)) t - trc (SB (lt (jN j)) 0 0 0).la t|) + etc (jN j) + 8 * tau (jp j) 0 + 6.1 * (√(∑ i, ry (jr j + (↑i + 4)) ^ 2) + √(∑ i, (lG (jN j) ↑i - jv j * rx (jr j + (↑i + 4))) * ∑ i_1, Gm (jN j) 2 ↑i ↑i_1 * (lG (jN j) ↑i_1 - jv j * rx (jr j + (↑i_1 + 4)))))
  refine le_trans ?_ (le_trans (add_le_add (add_le_add e (trc_le (PV (jN j) · fun i => lG (jN j) i - jv j * rx (jr j + (i + 4))))) (le_refl (ms fun t => |NN j t - trc (SB (lt (jN j)) 0 0 0).la t|))) lin)
  --> ⊢ … ≤ ((ms fun t => |EJ j ((LP (jN j)).C t) - trc (fun x => PV (jN j) x fun i => rx (jr j + (i + 4))) t|) + ms fun x => |trc (fun x => PV (jN j) x fun i => lG (jN j) i - jv j * rx (jr j + (i + 4))) x|) + ms fun t => |NN j t - trc (SB (lt (jN j)) 0 0 0).la t|
  simp only [← ms_add]; refine ms_mono fun r => acg (asub (asub (amul ((abs_of_pos u0).trans_le u1) le_rfl) le_rfl) le_rfl) ?_ (by rw [one_mul])
  --> r : T
  --> ⊢ jv j * (PJ j).TT (ja j) (NN j) r - NN j r = jv j * (EJ j ((LP (jN j)).C r) - trc … r) - trc … r - (NN j r - trc (SB (lt (jN j)) 0 0 0).la r)
  rw [← funext (g := Sb.la _) fun n => PVg (n := n) L.L.l', ← trc_sub, Pat.TT, Pat.pa]; simp only [← sle h t, trc_pv, mul_left_comm _ (jv j), ← mul_sum]; ring
lemma sln : (PJ j).Sl (ja j) (jv j) (NN j) (jR j) (jS j) := by
  have c := (aj0 h).1; have L := c.N; have R := L.R; have χ H := (abs_of_pos (R.χ0 H)).trans_le (L.χ H)
  --> c : Aj j (ja j);  L : Lf (jN j);  R : (LP (jN j)).Rg;  χ : ∀ (H : ℝ), |(LP (jN j)).χ H| ≤ lx (jN j)
  refine ⟨⟨c.c.m, R.1, (sub_pos.1 L.θ.1).le.trans (sle h t).le⟩, (ov_le fun _ => ⟨le_abs_self _, pos⟩).trans (slr h t), (ov_le fun _ => ⟨(le_abs_self _).trans (abs_sub_comm ..).le, pos⟩).trans (slr h t), ?_⟩
  --> ⊢ (PJ j).S (ja j) (NN j) ≤ jS j
  have := sli h t (e := ly (jN j) * et1 (jN j) + (lx (jN j) + et1 (jN j)) * etc (jN j)) 0 (fun H => (LP (jN j)).χ H * (LP (jN j)).y H)
    (fun x H X a => acg (aadd (amul ((abs_of_pos ((LP (jN j)).y0 H)).trans_le ((χ₀_max R.1 _).trans L.y)) a.χ) (amul (asub (χ H) a.χ) a.y)) (by simp [itm, X.S, X.yh]; /-> x H : ℝ;  X : Xg 0 x H;  a : La (jN j) H  ⊢ (LP (jN j)).χ H * (LP (jN j)).y H - Rw (lr (jN j)) 2 H * Yh (jN j) H = (LP (jN j)).y H * ((LP (jN j)).χ H - Rw (lr (jN j)) 2 H) + Rw (lr (jN j)) 2 H * ((LP (jN j)).y H - Yh (jN j) H) -/ ring))
    fun H _ => acg (amul (χ H) ((abs_of_pos χ₀_pos).trans_le (L.D.y _))) rfl (le_add_of_le_of_nonneg (by linarith [l1 L.L.l']) pos)
  --> this : |(EJ j fun H => (LP (jN j)).χ H * (LP (jN j)).y H) - rx (jr j + 0)| ≤ ry (jr j + 0) + (ly (jN j) * et1 (jN j) + (lx (jN j) + et1 (jN j)) * etc (jN j))
  simp only [Pat.S, Pat.pa, ← sle h t, jS, jU]; /-> ⊢ (((PJ j).v (ja j)).E { Λ := NN j, a := la (jN j) }.e fun H => { Λ := NN j, a := la (jN j) }.χ H * { Λ := NN j, a := la (jN j) }.y H) ≤ rx (jr j + 0) + ry (jr j + 0) + ly (jN j) * et1 (jN j) + (lx (jN j) + et1 (jN j)) * etc (jN j) -/ linarith [le_of_abs_le this]
lemma slv : (EV (jp j) (ja j)).E ((PJ j).pa (ja j) (NN j)).e (UU (jp j) 0 (ja j) 1) - (PJ j).X (ja j) (NN j) ≤ jU j 1 / ja j + et1 (jN j) := by
  have c := (aj0 h).1.c; have L := (aj0 h).1.N; have R := L.R; have s0 := c.s0
  --> c : At (jp j) (ja j);  L : Lf (jN j);  R : (LP (jN j)).Rg;  s0 : 0 < ja j
  have := le_of_abs_le <| sli h t (e := ja j * et1 (jN j)) 1 (fun H => ja j * (UU (jp j) 0 (ja j) 1 H - (LP (jN j)).χ H)) (fun x H X a => acg (amul (abs_of_pos s0).le (aneg a.χ)) (by simp [itm, X.S, X.el c]; /-> x H : ℝ;  X : Xg 0 x H;  a : La (jN j) H  ⊢ ja j * (UU (jp j) 0 (ja j) 1 H - (LP (jN j)).χ H) - (ja j * UU (jp j) 0 (ja j) 1 H - ja j * Rw (lr (jN j)) 2 H) = ja j * (Rw (lr (jN j)) 2 H - (LP (jN j)).χ H) -/ ring))
    fun H k => le_add_of_le_of_nonneg nl[(c.u (H := H) lin).1, R.χ0 H, (L.χ H).trans (c := 10) (by simp [l1 L.L.l']), c.m.2.trans (p1 c.l).2.2.1] pos
  --> this : (EJ j fun H => ja j * (UU (jp j) 0 (ja j) 1 H - (LP (jN j)).χ H)) - rx (jr j + 1) ≤ ry (jr j + 1) + ja j * et1 (jN j)
  simp only [Pat.X, Pat.pa, ← sle h t, jU, Env.cmul, Env.sub] at this ⊢; /-> this : ja j * ((EV (jp j) (ja j)).E (LP (jN j)).e (UU (jp j) 0 (ja j) 1) - (EV (jp j) (ja j)).E (LP (jN j)).e (LP (jN j)).χ) - rx (jr j + 1) ≤ ry (jr j + 1) + ja j * et1 (jN j)  ⊢ (EV (jp j) (ja j)).E { Λ := NN j, a := la (jN j) }.e (UU (jp j) 0 (ja j) 1) - ((PJ j).v (ja j)).E { Λ := NN j, a := la (jN j) }.e { Λ := NN j, a := la (jN j) }.χ ≤ (rx (jr j + 1) + ry (jr j + 1)) / ja j + et1 (jN j) -/ lc this / ja j
lemma slE : |EJ j (LP (jN j)).e - EJ j (Rw (jh j) 0) - rx (jr j + 2)| ≤ ry (jr j + 2) + (ld (jN j) ^ 2 / 30 + 9 * et0 (jN j) ^ 2) := by
  have c := (aj0 h).1; have R := c.N.R; rw [EJ, ← Env.sub]; refine sli h t 2 _ (fun x H X a => acg a.e (by simp [itm, X.S])) fun H k => ?_
  --> c : Aj j (ja j);  R : (LP (jN j)).Rg;  H : ℝ;  k : H > 7
  --> ⊢ |(LP (jN j)).e H - Rw (jh j) 0 H| ≤ 99 * (1 + H) + max (ld (jN j) ^ 2 / 30 + 9 * et0 (jN j) ^ 2) 0
  obtain ⟨g, l, x, X⟩ := exX (H := H) lin; have a := sl2 h t l c.m X; have b := (sl1 h t).2.2.2.2.2; simp only [X.S, X0.S] at a b
  --> g : ℕ;  l : g < 2;  x : ℝ;  X : Xg g x H;  a : |Rw (jh j) 0 H| ≤ 9 * (1 + H)
  --> b : |Rw (lr (jN j) + 1) 0 0| ≤ 9
  exact acg (asub (aadd (aadd (R.lp.gr X.2.1) (c.N.a _ X0.i7).e) b) a) lin (by grw [← le_max_left]; /-> ⊢ 2 * H + … + 9 + 9 * (1 + H) ≤ 99 * (1 + H) + (ld (jN j) ^ 2 / 30 + 9 * et0 (jN j) ^ 2) -/ linarith)
end Z
end Q
end
end

section -- Q.Jc
noncomputable section
open Finset Real Filter Topology
set_option autoImplicit false
set_option maxHeartbeats 400000
namespace Q open Pr
namespace Z open Numerics
variable [Fc] [Ch] [Good] {p n i j l f : ℕ} {s x y z : ℝ} {Λ M : T → ℝ} {F : Fam}
def Rf (j i l y) := 0 ≤ y ∧ (bK (lt l) = 0 ∨ i < j ∧ jt i = 0 ∧ jp i = jp j ∧ lt (jN i) = lt l ∧ ja i ≤ ja j ∧ jb j ≤ jb i ∧ jw i ≤ y ∧ jf j ≤ jf i)
abbrev TJ (j Λ r) := jv j * (PJ j).TT (ja j) Λ r
lemma Lb0 (h : bK i = 0) (p : 0 ≤ Λ) (k : 0 ≤ y) : ov (Lb i) Λ ≤ y := have : IsEmpty (Fin (bK i)) := h ▸ inferInstance; (ov_zero fun t => by simpa [Lb, Sb.Λ, Sb.la, ipV] using p t).trans_le k
lemma Aj.tA (c : Aj j z) (t : jt j = 0) (A : (PJ j).Ad z Λ) (k : ov (KK j) Λ ≤ jW j) : (PJ (jh j)).Ad (ja (jh j)) Λ ∧ TJ (jh j) Λ ≤ (PJ j).TT z Λ := by
  obtain ⟨⟨h, s, e⟩, a, -, -, -, b, -⟩ := t1 c.l t; rw [← e, sle h s] at b; have b := c.al.2.trans b; have d := (aj0 h).1.c; obtain ⟨u0, u1, -⟩ := sl1 h s; have u1 := sub_nonneg.2 u1; have : T1 fun H => (1 + H)⁻¹ := .of 1 0 ⟨by fun_prop, by clear * -; /-> ⊢ ∀ H ≥ 0, |(1 + H)⁻¹| ≤ 1 * (2 + H) ^ 0 -/ nl⟩
  --> h : jh j < NJ;  s : jt (jh j) = 8;  e : jN (jh j) = jN j;  a : an (jp (jh j)) ≤ 2
  --> b✝ : j0 j ≤ Al (jp (jh j)) 1 (ja (jh j));  b : Al (jp j) 1 z ≤ Al (jp (jh j)) 1 (ja (jh j))
  --> d : At (jp (jh j)) (ja (jh j));  u0 : 0 < jv (jh j);  u1✝ : jv (jh j) ≤ 1;  u1 : 0 ≤ 1 - jv (jh j)
  have B : (PJ (jh j)).Ad _ Λ := ⟨d.m, A.2.1, A.2.2.trans b⟩
  --> B : (PJ (jh j)).Ad (ja (jh j)) Λ
  refine ⟨B, Pat.jobA (g := fun H => jv (jh j) + (1 - jv (jh j)) * (1 + H)⁻¹ ^ 5) (g' := fun H => -5 * (1 - jv (jh j)) * (1 + H)⁻¹ ^ 6) c.c.O d.O u0 (by simp [Al.z a]) tme A B b fun H p =>
    ⟨.cg (by hd [((hasDerivAt_id' H).const_add 1).fun_inv pos]) (by simp; fld), le_add_of_nonneg_right pos, by grw [← p.le]; simp, ?_⟩⟩
  --> H : ℝ;  p : H ≥ 0
  --> ⊢ (jv (jh j) + (1 - jv (jh j)) * (1 + H)⁻¹ ^ 5) * (PJ (jh j)).U 0 (ja (jh j)) 1 H + -5 * (1 - jv (jh j)) * (1 + H)⁻¹ ^ 6 ≤ (jv (jh j) + (1 - jv (jh j)) * (1 + H)⁻¹ ^ 5) * ((PJ j).v z).D ((PJ j).pa z Λ) H
  obtain ⟨g, l, x, X⟩ := exX p; have a := t2 c.l t l c.m X; simp only [X.S, X.el c.c, X.el d] at a; have z0 := c.c.s0; have := z0.trans_le c.m.2; have := d.s0; grw [a, ← mul_add]; gcongr
  --> g : ℕ;  l : g < 2;  x : ℝ;  X : Xg g x H
  --> a : -5 * (1 - jv (jh j)) * (1 + H)⁻¹ ^ 6 ≤ (jv (jh j) + (1 - jv (jh j)) * (1 + H)⁻¹ ^ 5) * (z * UU (jp j) 0 z 1 H / jb j + Al (jp j) 2 z * ev j 1 g x - ja (jh j) * UU (jp (jh j)) 0 (ja (jh j)) 1 H / ja (jh j))
  --> z0 : 0 < z;  this✝ : 0 < jb j;  this : 0 < ja (jh j)
  --> ⊢ (PJ (jh j)).U 0 (ja (jh j)) 1 H + (z * UU (jp j) 0 z 1 H / jb j + Al (jp j) 2 z * ev j 1 g x - ja (jh j) * UU (jp (jh j)) 0 (ja (jh j)) 1 H / ja (jh j)) ≤ ((PJ j).v z).D ((PJ j).pa z Λ) H
  dsimp [Env.D]; /-> ⊢ UU (jp (jh j)) 0 (ja (jh j)) 1 H + … ≤ UU (jp j) 0 z 1 H - -Al (jp j) 2 z * ((PJ j).pa z Λ).m H -/ lc mul_le_mul_of_nonneg_left c.m.2 (c.c.u p).1.1 / jb j + mul_le_mul_of_nonpos_left (c.up A k X l) c.c.a.1
lemma Aj.tB (c : Aj j z) (t : jt j = 0) : (PJ (jh j)).Ad (ja (jh j)) Λ → ov (TJ (jh j) Λ) Λ ≤ jf j → ov (NN j) Λ ≤ jw j := by
  obtain ⟨⟨h, s, e⟩, a, c0, c1, W0, -, W1, w0, θ, w1⟩ := t1 c.l t; have d := (aj0 h).1; simp only [NN, ← e] at c1 θ w1 ⊢; have y := χ₀_pos.trans_le d.N.y
  --> h : jh j < NJ;  s : jt (jh j) = 8;  e : jN (jh j) = jN j;  a : an (jp (jh j)) ≤ 2;  c0 : 0 ≤ jc j
  --> W0 : 0 < jw j;  W1 : jf j + jR (jh j) < jw j * (1 - jv (jh j) * jS (jh j));  w0 : 0 < jA j
  --> d : Aj (jh j) (ja (jh j))
  --> c1 : ly (jN (jh j)) * la (jN (jh j)) - 1 ≤ jc j * (bm (lt (jN (jh j))) - 1e-20)
  --> θ : ly (jN (jh j)) * (th (jN (jh j)) + jA j) ≤ 1
  --> w1 : jf j + jR (jh j) < jA j * (1 - jv (jh j) * (jS (jh j) + (jU (jh j) 1 / ja (jh j) + et1 (jN (jh j))) * jc j))
  --> y : 0 < ly (jN (jh j))
  --> ⊢ (PJ (jh j)).Ad (ja (jh j)) Λ → ov (TJ (jh j) Λ) Λ ≤ jf j → ov (Lb (lt (jN (jh j)))) Λ ≤ jw j
  refine Pat.jobT d.c.O (sln h s) (sl1 h s).1 (by simp [Al.z a]) d.N.y (fun _ k => (d.c.u k).1.1) (slv h s) ?_ c0 ?_ w0 w1 W0 W1 <;> simp only [← sle h s]
  --> ⊢ ly (jN (jh j)) * (la (jN (jh j)) - ms (Lb (lt (jN (jh j)))) + jA j) ≤ 1
  · grw [← θ, ← d.N.θ.2]; /-> ⊢ … ≤ ly (jN (jh j)) * ((LP (jN (jh j))).θ + jA j) -/ rfl
  --> ⊢ ly (jN (jh j)) * la (jN (jh j)) - 1 ≤ jc j * ms (Lb (lt (jN (jh j))))
  lc c1 + jc j * (abs_le.1 d.N.m).1
lemma ge' (A : (PT p).Ad z Λ) (C : ℕ → Prop) (h : ∀ j, Aj j z → jt j = 0 → C j → (bK (lt (jK j)) = 0 ∨ C (jg j)) ∧ (TJ (jh j) Λ ≤ (PT p).TT z Λ → TJ (jh j) Λ ≤ M))
    (c : Aj j z) (e : jp j = p) (f : ov M Λ ≤ jf j) (r : Rf j i l y) (k : bK (lt l) = 0 ∨ C i) : ov (Lb (lt l)) Λ ≤ y := by
  induction' j using Nat.strong_induction_on with j I generalizing i l y; by_cases o : bK (lt l) = 0; /-> I : ∀ m < j, ∀ {i l : ℕ} {y : ℝ}, Aj m z → jp m = p → ov M Λ ≤ jf m → Rf m i l y → bK (lt l) = 0 ∨ C i → ov (Lb (lt l)) Λ ≤ y;  o : bK (lt l) = 0 -/ exact Lb0 o A.2.1 r.1
  --> I : ∀ m < j, ∀ {i l : ℕ} {y : ℝ}, Aj m z → jp m = p → ov M Λ ≤ jf m → Rf m i l y → bK (lt l) = 0 ∨ C i → ov (Lb (lt l)) Λ ≤ y
  --> o : ¬bK (lt l) = 0
  obtain ⟨n, t, p, q, a, b, w, g⟩ := r.2.resolve_left o; have d : Aj i z := ⟨n.trans c.l, a.trans c.m.1, c.m.2.trans b⟩; obtain rfl := p.trans e; have ⟨u, v⟩ := h i d t (k.resolve_left o)
  --> n : i < j;  t : jt i = 0;  p : jp i = jp j;  q : lt (jN i) = lt l;  a : ja i ≤ ja j;  b : jb j ≤ jb i
  --> w : jw i ≤ y;  g : jf j ≤ jf i;  A : (PT (jp i)).Ad z Λ
  --> h : ∀ (j : ℕ), Aj j z → jt j = 0 → C j → (bK (lt (jK j)) = 0 ∨ C (jg j)) ∧ (TJ (jh j) Λ ≤ (PT (jp i)).TT z Λ → TJ (jh j) Λ ≤ M)
  --> I : ∀ m < j, ∀ {i_1 l : ℕ} {y : ℝ}, Aj m z → jp m = jp i → ov M Λ ≤ jf m → Rf m i_1 l y → bK (lt l) = 0 ∨ C i_1 → ov (Lb (lt l)) Λ ≤ y
  --> e : jp j = jp i;  u : bK (lt (jK i)) = 0 ∨ C (jg i)
  --> v : TJ (jh i) Λ ≤ (PT (jp i)).TT z Λ → TJ (jh i) Λ ≤ M
  have ⟨B, m⟩ := d.tA t A (I i n d rfl (f.trans g) (j2 d.l) u); /-> B : (PJ (jh i)).Ad (ja (jh i)) Λ;  m : TJ (jh i) Λ ≤ (PJ i).TT z Λ -/ exact q ▸ (d.tB t B (by grw [ov_mono (v m) le_rfl, f, g])).trans w
lemma Aj.ge (c : Aj j z) (A : (PJ j).Ad z Λ) (f : ov ((PJ j).TT z Λ) Λ ≤ jf j) (r : Rf j i l y) : ov (Lb (lt l)) Λ ≤ y := ge' A ⊤ (by simp) c rfl f r (by simp)
abbrev PM' (j) := PE (jp j) (pe (jp j))
lemma mj (h : j < NJ) (t : jt j = 2) : (PM' j).MJ (ja j) (jb j) (KK j) (jW j) (NN j) (jl j) (jA j) ∧ (PM' j).Sl (ja j) 1 (NN j) (jR (jh j)) (jS (jh j)) ∧ jR (jh j) + (jb j - ja j) * pe (jp j) ≤ 9e-5 ∧ jl j ≤ ms (KK j) - jW j := by
  obtain ⟨⟨l, s, e⟩, e1, e2, e3, a, f, θ, r, b⟩ := b1 h t; have ⟨n1, n2, n3, n4⟩ := sln l s; simp only [NN, PJ, e, e1, e2, e3] at n1 n2 n3 n4; have c := (aj0 h).1.c; have ⟨A0, A1⟩ := (m0 h (by omega)).2.2
  --> l : jh j < NJ;  s : jt (jh j) = 8;  e : jN (jh j) = jN j;  e1 : jp (jh j) = jp j
  --> e2 : ja (jh j) = ja j;  e3 : jv (jh j) = 1;  a : an (jp j) ≤ 3;  f : 1e-4 ≤ jf j
  --> θ : jA j * (j0 j - jl j) ≤ 0.9;  r : jR (jh j) + (jb j - ja j) * pe (jp j) ≤ 9e-5
  --> b : jl j ≤ bm (lt (jK j)) - 1e-20 - jW j;  n1 : (PT (jp j)).Ad (ja j) (Lb (lt (jN j)))
  --> n2 : ov (fun x => 1 * (PT (jp j)).TT (ja j) (Lb (lt (jN j))) x) (Lb (lt (jN j))) ≤ jR (jh j)
  --> n3 : (ov (Lb (lt (jN j))) fun x => 1 * (PT (jp j)).TT (ja j) (Lb (lt (jN j))) x) ≤ jR (jh j)
  --> n4 : (PT (jp j)).S (ja j) (Lb (lt (jN j))) ≤ jS (jh j);  c : At (jp j) (ja j);  A0 : 0 < jA j
  --> A1 : jA j ≤ 10
  refine ⟨⟨c.O, fun _ m => At.res ⟨c.l, m⟩ le_rfl, fun _ m _ A k => Aj.ge ⟨h, m⟩ A (k.trans f) (j2 h), fun _ m Λ A k n => ?_, A0, A1⟩, ⟨n1, n2, n3, n4⟩, r, by linarith [abs_le.1 (Good.L (j1 h).2.1).m]⟩
  --> x✝ : ℝ;  m : x✝ ∈ Set.Icc (ja j) (jb j);  Λ : T → ℝ;  A : (PM' j).Ad x✝ Λ;  k : ov (KK j) Λ ≤ jW j
  --> n : jl j + ov Λ (NN j) ≤ (PM' j).α 1 x✝
  --> ⊢ (fun s Λ => (PM' j).α 3 s = 0 ∧ (PM' j).M4 (jA j) s Λ ∧ jA j * ((PM' j).α 1 s - ms Λ) ≤ 0.9) x✝ Λ
  have c := Hy.mk ⟨h, m⟩ A k n; refine ⟨Al.z a, c.m4 (.inr t), θ.trans' ?_⟩; gcongr; exact c.al.2; /-> c : Hy j x✝ Λ  ⊢ jl j ≤ ms Λ -/ linarith [abs_le.1 (Good.L (j1 h).2.1).m, ov_sub (KK j) Λ, ov.nl Λ (KK j)]
lemma link (h : f < NF + 1) (p) (a : f0 f ≤ p := by omega) (b : p < f1 f := by omega) : s0 (p + 1) = s1 p ∧ EV (p + 1) (s0 (p + 1)) = EV p (s1 p) ∧ (fq f ≤ p + 1 ∨ r0 (p + 1) 1 = r1 p 1) := by
  have ⟨u, v, w, z⟩ := h4 h b a; have l : p + 1 < NP := (h1 h).2.2.2.1.trans_le' b; have e := (p2 l (by omega)).2.1; have k {i} := Al.c (i := i) l; simp [par, u, v] at e k
  --> u : pl (p + 1) = 3;  v : pv (p + 1) = 0;  w : r0 (p + 1) 0 = r1 p 0
  --> z : fq f ≤ p + 1 ∨ r0 (p + 1) 1 = r1 p 1;  e : s1 p = s0 (p + 1)
  --> k : ∀ {i : ℕ}, i < 3 → Al (p + 1) i (s0 (p + 1)) = Al p i (s1 p)
  refine ⟨e.symm, ?_, z⟩; simp [Pat.v, k]; ext; simp [UU, w, Sh.r (Nat.lt_of_succ_lt l)]; /-> x✝ : ℝ  ⊢ (s0 (p + 1))⁻¹ * (df 2 x✝¹ * x✝ ^ (2 - x✝¹)) / 2 + s0 (p + 1) * Rw (r1 p 0) x✝¹ x✝ = (s1 p)⁻¹ * (df 2 x✝¹ * x✝ ^ (2 - x✝¹)) / 2 + s1 p * Rw (r1 p 0) x✝¹ x✝ -/ rw [e]
lemma move (a : fm 0 ≤ p) (b : p < fq 0) (A : (PT p).Ad z Λ) (f : ov ((PT p).TT z Λ) Λ ≤ 0) : ov (NN (fr 0)) Λ ≤ jw (fr 0) := by
  have := On.mk (w5 b a).1; have h := NF.succ_pos; obtain ⟨-, -, l1, l2, -, l3, l4, t, e, -⟩ := h0 h; have c := (aj0 (l3.trans l4)).1; have ⟨J, N, r, al⟩ := mj c.l t; have e' := (h2 h).2.1; have f0 := w1.2.1; have E : 1e-15 ≤ EP := by simp [w1]
  --> this : On 0;  h : 0 < NF.succ;  l1 : fq 0 ≤ f1 0;  l2 : f1 0 < NP;  l3 : fr 0 < fe 0;  l4 : fe 0 < NJ
  --> t : jt (fr 0) = 2;  e : jp (fr 0) = fq 0;  c : Aj (fr 0) (ja (fr 0))
  --> J : (PM' (fr 0)).MJ (ja (fr 0)) (jb (fr 0)) (KK (fr 0)) (jW (fr 0)) (NN (fr 0)) (jl (fr 0)) (jA (fr 0))
  --> N : (PM' (fr 0)).Sl (ja (fr 0)) 1 (NN (fr 0)) (jR (jh (fr 0))) (jS (jh (fr 0)))
  --> r : jR (jh (fr 0)) + (jb (fr 0) - ja (fr 0)) * pe (jp (fr 0)) ≤ 9e-5
  --> al : jl (fr 0) ≤ ms (KK (fr 0)) - jW (fr 0);  e' : ja (fr 0) = s0 (fq 0);  f0 : Numerics.f0 0 = 0
  have L0 := le_inf A.2.1 N.a.2.1; have r0 := ov_nn.trans N.l; have ⟨S, w⟩ := h3 h
  --> L0 : 0 ≤ Λ ⊓ NN (fr 0);  r0 : 0 ≤ jR (jh (fr 0));  S : jS (jh (fr 0)) + 100 * jR (jh (fr 0)) < 1
  --> w : jR (jh (fr 0)) + EP / 2 ≤ jw (fr 0) * (1 - jS (jh (fr 0)) - 100 * jR (jh (fr 0)))
  have u : ov ((PJ (fr 0)).TT (ja (fr 0)) (NN (fr 0))) (NN (fr 0)) ≤ 9e-5 := le_trans (by simpa using! N.u') (le_of_add_le_of_nonneg_left r (mul_nonneg (sub_nonneg.2 c.m.2) (by linarith [p1 c.c.l])))
  have st {n z} (a : fm 0 ≤ n) (b : n < fq 0) (m : z ∈ (PT n).I) (k : ov ((PT n).TT z (Λ ⊓ NN (fr 0))) Λ ≤ z * EP) : ov ((PT (n + 1)).TT (s0 (n + 1)) (Λ ⊓ NN (fr 0))) Λ ≤ s0 (n + 1) * EP := by
    obtain ⟨-, l, t, p, ea, eb, x, f, al, eN, al'⟩ := w5 b a; generalize pm n = j at *; subst p; have d {z} (m : z ∈ (PJ j).I) : Aj j z := ⟨l, ea ▸ eb ▸ m⟩; obtain ⟨s1, e1, e2, -⟩ := i1 b
    --> j : ℕ;  l : j < NJ;  t : jt j = 1;  x : jx (jg j) ≠ 0;  f : 1e-4 ≤ jf j;  eN : jN j = jN (fr 0)
    --> al' : bm (lt (jN (fr 0))) + 1e-20 ≤ jl j;  a : fm 0 ≤ jp j;  b : jp j < fq 0;  m : z ∈ (PT (jp j)).I
    --> k : ov ((PT (jp j)).TT z (Λ ⊓ NN (fr 0))) Λ ≤ z * EP;  ea : ja j = s0 (jp j);  eb : jb j = s1 (jp j)
    --> al : jl j ≤ Al (jp j) 1 (s1 (jp j));  s1 : Numerics.s1 (jp j) ≤ 0.35;  e1 : pe (jp j) ≤ EP
    --> e2 : EP ≤ 1e-8  ⊢ ov ((PT (jp j + 1)).TT (s0 (jp j + 1)) (Λ ⊓ NN (fr 0))) Λ ≤ s0 (jp j + 1) * EP
    have al {z} m := (eb ▸ al).trans (@d z m).al.1; have B {z} m : (PJ j).Ad z _ := ⟨m, L0, (ms_mono (inf_le_right (a := Λ))).trans (by linarith [al m, le_of_abs_le c.N.m])⟩
    --> al : ∀ {z : ℝ}, z ∈ (PJ j).I → jl j ≤ Al (jp j) 1 z
    --> B : ∀ {z : ℝ}, z ∈ (PJ j).I → (PJ j).Ad z (Λ ⊓ NN (fr 0))
    have K := ge' (B m) (jx · ≠ 0) (M := (PJ j).TT z (Λ ⊓ NN (fr 0)) ⊓ (PJ (fr 0)).TT (ja (fr 0)) (NN (fr 0))) (fun i d t x => ?_) (d m) rfl
      (by grw [Pat.ov_inf, ov_mono inf_le_left (le_refl Λ), ov_mono inf_le_right le_rfl, k, u]; linarith [mul_le_mul (m.2.trans s1) e2 lin pos]) (j2 l) (.inr x)
    --> K : ov (Lb (lt (jK j))) (Λ ⊓ NN (fr 0)) ≤ jW j
    · have n := (at0 (d m).c.l).2.m; obtain ⟨u, v, -⟩ := link h (jp j); have w := congrArg Env.a v; simp only [Pat.v_a] at w; unfold Pat.TT; simp only [Pat.pa, v, w]
      --> n : Numerics.s1 (jp j) ∈ Set.Icc (s0 (jp j)) (Numerics.s1 (jp j))
      --> u : s0 (jp j + 1) = Numerics.s1 (jp j)
      --> v : EV (jp j + 1) (s0 (jp j + 1)) = EV (jp j) (Numerics.s1 (jp j))
      --> w : Al (jp j + 1) 1 (s0 (jp j + 1)) = Al (jp j) 1 (Numerics.s1 (jp j))
      --> ⊢ ov (fun t => (EV (jp j) (Numerics.s1 (jp j))).E { Λ := Λ ⊓ NN (fr 0), a := Al (jp j) 1 (Numerics.s1 (jp j)) }.e ({ Λ := Λ ⊓ NN (fr 0), a := Al (jp j) 1 (Numerics.s1 (jp j)) }.C t)) Λ ≤ s0 (jp j + 1) * EP
      have := (((d m).c.O (e := pe (jp j))).m4 (fun _ m => (d m).c.res le_rfl) (B m) (B n) m.2 fun _ _ A => (Hy.mk (d A.1) A K (by simpa [NN, eN, ov_zero] using al A.1)).m4 (.inl t)).1
      --> this : ov ((PE (jp j) (pe (jp j))).TT (Numerics.s1 (jp j)) (Λ ⊓ NN (fr 0))) ((PE (jp j) (pe (jp j))).TT z (Λ ⊓ NN (fr 0))) ≤ (Numerics.s1 (jp j) - z) * (PE (jp j) (pe (jp j))).ε
      exact (ov_tri ..).trans ((add_le_add this k).trans (by rw [u]; /-> ⊢ (Numerics.s1 (jp j) - z) * (PE (jp j) (pe (jp j))).ε + z * EP ≤ Numerics.s1 (jp j) * EP -/ linarith [mul_le_mul_of_nonneg_left e1 (sub_nonneg.2 m.2)]))
    --> i : ℕ;  d : Aj i z;  t : jt i = 0;  x : jx i ≠ 0
    --> ⊢ (bK (lt (jK i)) = 0 ∨ jx (jg i) ≠ 0) ∧ (TJ (jh i) (Λ ⊓ NN (fr 0)) ≤ (PT (jp j)).TT z (Λ ⊓ NN (fr 0)) → TJ (jh i) (Λ ⊓ NN (fr 0)) ≤ (PJ j).TT z (Λ ⊓ NN (fr 0)) ⊓ (PJ (fr 0)).TT (ja (fr 0)) (NN (fr 0)))
    obtain ⟨l, s, a, b, g, f, k⟩ := t3 d.l t x; have c := (aj0 l).1; have G := fun A f => c.tA (Λ := NN (fr 0)) s A (c.ge A f (j2 l)); simp only [PJ, a, b.trans e.symm, g.trans e'.symm] at G
    --> l : jx i < NJ;  s : jt (jx i) = 0;  a : jh (jx i) = jh i;  b : jp (jx i) = fq 0
    --> g : ja (jx i) = s0 (fq 0);  f : 1e-4 ≤ jf (jx i);  k : bK (lt (jK i)) = 0 ∨ jx (jg i) ≠ 0
    --> c : Aj (jx i) (ja (jx i))
    --> G : (PT (jp (fr 0))).Ad (ja (fr 0)) (NN (fr 0)) → ov ((PT (jp (fr 0))).TT (ja (fr 0)) (NN (fr 0))) (NN (fr 0)) ≤ jf (jx i) → (PT (jp (jh i))).Ad (ja (jh i)) (NN (fr 0)) ∧ TJ (jh i) (NN (fr 0)) ≤ (PT (jp (fr 0))).TT (ja (fr 0)) (NN (fr 0))
    have ⟨A, m⟩ := G N.a (u.trans lin); obtain ⟨l, s, -⟩ := (t1 d.l t).1; /-> A : (PT (jp (jh i))).Ad (ja (jh i)) (NN (fr 0));  m : TJ (jh i) (NN (fr 0)) ≤ (PT (jp (fr 0))).TT (ja (fr 0)) (NN (fr 0));  l : jh i < NJ;  s : jt (jh i) = 8 -/ exact ⟨k, (le_inf · fun r => (mul_le_mul_of_nonneg_left (((aj0 l).1.c.O.m1 A L0 inf_le_right).2 r) (sl1 l s).1.le).trans (m r))⟩
  have k n (l : p < n) (k : n ≤ fq 0) : ov ((PT n).TT (s0 n) (Λ ⊓ NN (fr 0))) Λ ≤ s0 n * EP := by
    induction' l with n l i; exact st a b A.1 (((ov_mono ((At.mk (b.trans (l1.trans_lt l2)) A.1).O.m1 A L0 inf_le_left).2 le_rfl).trans f).trans (mul_nonneg (At.mk (b.trans (l1.trans_lt l2)) A.1).s0.le (E.trans' pos))); simp at l; /-> i : n ≤ fq 0 → ov ((PT n).TT (s0 n) (Λ ⊓ NN (fr 0))) Λ ≤ s0 n * EP;  k : n.succ ≤ fq 0  ⊢ ov ((PT n.succ).TT (s0 n.succ) (Λ ⊓ NN (fr 0))) Λ ≤ s0 n.succ * EP -/ exact @st n _ (by omega) k (at0 (p := n) (by omega)).1.m (i (by omega))
  have k := k _ b le_rfl; have s : s0 (fq 0) ≤ 0.35 := by obtain ⟨n, e⟩ := Nat.exists_eq_add_of_lt b; rw [e, (link h (p + n)).1]; /-> k : ov ((PT (fq 0)).TT (s0 (fq 0)) (Λ ⊓ NN (fr 0))) Λ ≤ s0 (fq 0) * EP;  n : ℕ;  e : fq 0 = p + n + 1  ⊢ s1 (p + n) ≤ 0.35 -/ exact (i1 (by omega)).1
  --> k : ov ((PT (fq 0)).TT (s0 (fq 0)) (Λ ⊓ NN (fr 0))) Λ ≤ s0 (fq 0) * EP
  rw [← e'] at k s; rw [← e] at k; have := (J.left N r al c.m.2 lin A.2.1 (k.trans (mul_le_mul_of_nonneg_right s lin)) (by linarith [i1 b])).1
  --> k : ov ((PT (jp (fr 0))).TT (ja (fr 0)) (Λ ⊓ NN (fr 0))) Λ ≤ ja (fr 0) * EP;  s : ja (fr 0) ≤ 0.35
  --> this : ov (NN (fr 0)) Λ * (1 - jS (jh (fr 0))) ≤ 0.35 * EP + jR (jh (fr 0))
  exact le_of_mul_le_mul_right (w.trans' (by linarith [mul_nonneg r0 (ov.nl (NN (fr 0)) Λ)])) lin
lemma Aj.hy' (c : Aj j z) (A : (PJ j).Ad z Λ) (t : jt j = 3 ∨ 5 ≤ jt j ∧ jt j < 8) (k : ov (KK j) Λ ≤ jW j) (n : ov (NN j) Λ ≤ jw j) : Hy j z Λ ∧ jl j ≤ ms Λ := by
  refine ⟨⟨c, A, k, ?_⟩, ?_⟩ <;> linarith [(x1 c.l t).1, ov_sub Λ (NN j), ov.nl Λ (NN j), A.2.2, abs_le.1 c.N.m]
lemma Aj.hy (c : Aj j z) (A : (PJ j).Ad z Λ) (f : ov ((PJ j).TT z Λ) Λ ≤ jf j) (t : jt j = 3 ∨ 5 ≤ jt j ∧ jt j < 8 := by omega) : Hy j z Λ ∧ jl j ≤ ms Λ :=
  c.hy' A t (c.ge A f (j2 c.l)) ((x1 c.l t).2.elim (c.ge A f) fun ⟨a, b, w, e, n⟩ => by grw [NN, n, move a b A (e ▸ f), w])
lemma Aj.fix (c : Aj j z) (f : M = Λ) : ov M Λ ≤ jf j := by simp [f, ov_zero, j1 c.l]
lemma Aj.left (c : Aj j z) (A : (PJ j).Ad z Λ) (f : (PJ j).TT z Λ = Λ) (t : 5 ≤ jt j ∧ jt j < 8) : Al (jp j) 1 z - 2 * pE (jp j) < (PJ j).X z Λ := by
  have ⟨h, m⟩ := c.hy A (c.fix f); obtain t | t | t : jt j = 5 ∨ jt j = 7 ∨ jt j = 6 := by omega
  --> h : Hy j z Λ;  m : jl j ≤ ms Λ
  linarith [h.xl (by omega), x5 c.l t]; /-> h : Hy j z Λ;  m : jl j ≤ ms Λ -/ linarith [h.x0 t, c.c.a, p1 c.c.l]
  --> h : Hy j z Λ;  m : jl j ≤ ms Λ
  obtain ⟨c1, c0, a, b⟩ := x6 c.l t; have R := h.R; have e := c.c.O.msT A; rw [f] at e; have y := h.yy (by omega); have y0 := χ₀_pos.trans_le (y 0)
  --> c1 : jc j ≤ 1;  c0 : 0 ≤ jc j;  a : (j0 j - jl j) * jy j ≤ 1
  --> b : (j0 j - jl j) * (1 - jc j * (1 - (j0 j - jl j) * jy j)) < 2 * pE (jp j);  R : ((PJ j).pa z Λ).Rg
  --> e : ms Λ = (PE (jp j) (pE (jp j))).X z Λ - ((PE (jp j) (pE (jp j))).α 1 z - ms Λ) * (PE (jp j) (pE (jp j))).S z Λ
  --> y : ∀ (H : ℝ), ((PJ j).pa z Λ).y H ≤ jy j;  y0 : 0 < jy j
  have θ0 : 0 ≤ ((PJ j).pa z Λ).θ := sub_nonneg.2 A.2.2; have θ : ((PJ j).pa z Λ).θ ≤ j0 j - jl j := sub_le_sub c.al.2 m; generalize j0 j - jl j = d at *; have d0 := θ0.trans θ; have a := sub_nonneg.2 a
  --> d : ℝ;  a✝ : d * jy j ≤ 1;  b : d * (1 - jc j * (1 - d * jy j)) < 2 * pE (jp j)
  --> θ : ((PJ j).pa z Λ).θ ≤ d;  d0 : 0 ≤ d;  a : 0 ≤ 1 - d * jy j
  have : _ ≤ (PJ j).S z Λ := c.c.o.mono R.lp (g := ((1 - d * jy j) * ((PJ j).pa z Λ).χ · ^ 2)) fun H _ => by lc ((PJ j).pa z Λ).χ H ^ 2 * mul_le_mul θ (y H) χ₀_pos.le d0 - ((PJ j).pa z Λ).χ H * R.yχ H
  --> this : ((EV (jp j) z).E ((PJ j).pa z Λ).e fun x => (1 - d * jy j) * ((PJ j).pa z Λ).χ x ^ 2) ≤ (PJ j).S z Λ
  grw [Env.cmul, ← h.xs t] at this; grw [← mul_le_mul_of_nonneg_right θ (by lc c1 + d * jy j * c0)] at b; have := mul_le_mul_of_nonneg_left this θ0; unfold Pa.θ at *; /-> θ0 : 0 ≤ ((PJ j).pa z Λ).a - ms ((PJ j).pa z Λ).Λ;  b : (((PJ j).pa z Λ).a - ms ((PJ j).pa z Λ).Λ) * (1 - jc j * (1 - d * jy j)) < 2 * pE (jp j);  θ : ((PJ j).pa z Λ).a - ms ((PJ j).pa z Λ).Λ ≤ d;  this✝ : (1 - d * jy j) * jc j ≤ (PJ j).S z Λ;  this : (((PJ j).pa z Λ).a - ms ((PJ j).pa z Λ).Λ) * ((1 - d * jy j) * jc j) ≤ (((PJ j).pa z Λ).a - ms ((PJ j).pa z Λ).Λ) * (PJ j).S z Λ -/ linarith
lemma rend (h : j < NJ) (t : jt j = 3) (v : 0 < jv j) (A : (PJ j).Ad (jb j) Λ) (f : ov ((PJ j).TT (jb j) Λ) Λ ≤ max ((PJ j).X (jb j) Λ - Al (jp j) 1 (jb j)) 0) : (PJ j).X (jb j) Λ ≤ Al (jp j) 1 (jb j) - jc j := by
  induction' j using Nat.strong_induction_on with j I; have c := (aj0 h).2; obtain ⟨w, k | ⟨l, s, v, p, b, k⟩⟩ := x3 h t v; /-> I : ∀ m < j, m < NJ → jt m = 3 → 0 < jv m → (PJ m).Ad (jb m) Λ → ov ((PJ m).TT (jb m) Λ) Λ ≤ max ((PJ m).X (jb m) Λ - Al (jp m) 1 (jb m)) 0 → (PJ m).X (jb m) Λ ≤ Al (jp m) 1 (jb m) - jc m;  c : Aj j (jb j);  w : 0 ≤ jw j;  k : bK (lt (jK j)) = 0 ∧ bK (lt (jN j)) = 0 -/ exact (c.hy' A (.inl t) (Lb0 k.1 A.2.1 (j2 h).1) (Lb0 k.2 A.2.1 w)).1.xu t
  --> I : ∀ m < j, m < NJ → jt m = 3 → 0 < jv m → (PJ m).Ad (jb m) Λ → ov ((PJ m).TT (jb m) Λ) Λ ≤ max ((PJ m).X (jb m) Λ - Al (jp m) 1 (jb m)) 0 → (PJ m).X (jb m) Λ ≤ Al (jp m) 1 (jb m) - jc m
  --> c : Aj j (jb j);  w : 0 ≤ jw j;  l : jh j < j;  s : jt (jh j) = 3;  v : 0 < jv (jh j)
  --> p : jp (jh j) = jp j;  b : jb (jh j) = jb j;  k : -jc (jh j) ≤ jf j
  have := I _ l (l.trans h) s v; simp only [PJ, p, b] at this; /-> this : (PT (jp j)).Ad (jb j) Λ → ov ((PT (jp j)).TT (jb j) Λ) Λ ≤ max ((PT (jp j)).X (jb j) Λ - Al (jp j) 1 (jb j)) 0 → (PT (jp j)).X (jb j) Λ ≤ Al (jp j) 1 (jb j) - jc (jh j) -/ exact (c.hy A (f.trans (max_le (by linarith [this A f]) (by simp [j1 h])))).1.xu t
lemma ivt (P : ℕ → Prop) (l : i ≤ n) (a : P i) : ∃ j, i ≤ j ∧ j ≤ n ∧ P j ∧ (j = n ∨ ¬P (j + 1)) := by
  classical exact ⟨_, Nat.le_findGreatest l a, Nat.findGreatest_le _, Nat.findGreatest_spec l a, (Nat.findGreatest_le _).eq_or_lt.imp_right (Nat.findGreatest_is_greatest (lt_add_one _))⟩
lemma smono (h : f < NF + 1) (p n) (a : f0 f ≤ p := by omega) (l : p ≤ n := by omega) (b : n ≤ f1 f := by omega) : s0 p ≤ s0 n ∧ s1 p ≤ s1 n := by
  induction' l with n l i; simp; simp at l; have k := (h1 h).2.2.2.1; /-> i : n ≤ f1 f → s0 p ≤ s0 n ∧ s1 p ≤ s1 n;  b : n.succ ≤ f1 f;  k : f1 f < NP  ⊢ s0 p ≤ s0 n.succ ∧ s1 p ≤ s1 n.succ -/ constructor <;> linarith [i (by omega), (link h n).1, (p1 (p := n) (by omega)).2.1, (p1 (b.trans_lt k)).2.1]
structure IsF (f) (F : Fam) : Prop where
  l : f < NF + 1
  a : F.a = s0 (f0 f)
  b : F.b = s1 (f1 f)
  S (P : _) : F.S P ↔ ∃ p, f0 f ≤ p ∧ p ≤ f1 f ∧ PT p = P
lemma exF (h : f < NF + 1) : ∃ F, IsF f F := by
  obtain ⟨a, b, c, d, -⟩ := h1 h; have l := a.trans (b.trans c)
  --> a : f0 f ≤ fx f;  b : fx f ≤ fq f;  c : fq f ≤ f1 f;  d : f1 f < NP;  l : f0 f ≤ f1 f
  have (n : ℕ) (l : f0 f ≤ n) (b : n ≤ f1 f) : ∃ (v : ℝ → Env) (k : ℝ → ℝ), ∀ p, f0 f ≤ p → p ≤ n → ∃ c, ∀ s ∈ (PT p).I, v s = EV p s ∧ k s = (PT p).k s + c := by
    induction' n, l using Nat.le_induction with n l i; exact ⟨EV (f0 f), (PT (f0 f)).k, fun p a b => ⟨0, by simp [a.antisymm b]⟩⟩; obtain ⟨v, k, i⟩ := i (by omega)
    --> i✝ : n ≤ f1 f → ∃ v k, ∀ (p : ℕ), f0 f ≤ p → p ≤ n → ∃ c, ∀ s ∈ (PT p).I, v s = EV p s ∧ k s = (PT p).k s + c
    --> b : n + 1 ≤ f1 f;  v : ℝ → Env;  k : ℝ → ℝ
    --> i : ∀ (p : ℕ), f0 f ≤ p → p ≤ n → ∃ c, ∀ s ∈ (PT p).I, v s = EV p s ∧ k s = (PT p).k s + c
    --> ⊢ ∃ v k, ∀ (p : ℕ), f0 f ≤ p → p ≤ n + 1 → ∃ c, ∀ s ∈ (PT p).I, v s = EV p s ∧ k s = (PT p).k s + c
    refine ⟨fun s => if s ≤ s1 n then v s else EV (n + 1) s, fun s => if s ≤ s1 n then k s else (PT (n + 1)).k s + (k (s1 n) - (PT (n + 1)).k (s1 n)), fun p a b => ?_⟩
    --> p : ℕ;  a : f0 f ≤ p;  b : p ≤ n + 1
    --> ⊢ ∃ c, ∀ s ∈ (PT p).I, (fun s => if s ≤ s1 n then v s else EV (n + 1) s) s = EV p s ∧ (fun s => if s ≤ s1 n then k s else (PT (n + 1)).k s + (k (s1 n) - (PT (n + 1)).k (s1 n))) s = (PT p).k s + c
    obtain b | rfl := Nat.le_add_one_iff.1 b; /-> b : p ≤ n -/ exact (i p a b).imp fun c k s m => by simp [k s m, m.2.trans (smono h p n).2]
    --> a : f0 f ≤ n + 1;  b : n + 1 ≤ n + 1
    --> ⊢ ∃ c, ∀ s ∈ (PT (n + 1)).I, … = EV (n + 1) s ∧ … = (PT (n + 1)).k s + c
    refine ⟨k (s1 n) - (PT (n + 1)).k (s1 n), fun s m => ?_⟩; dsimp only; split_ifs with q; swap; simp; obtain ⟨u, w, -⟩ := link h n; obtain ⟨c, i⟩ := i n l le_rfl
    --> s : ℝ;  m : s ∈ (PT (n + 1)).I;  q : s ≤ s1 n;  u : s0 (n + 1) = s1 n
    --> w : EV (n + 1) (s0 (n + 1)) = EV n (s1 n);  c : ℝ
    --> i : ∀ s ∈ (PT n).I, v s = EV n s ∧ k s = (PT n).k s + c
    --> ⊢ v s = EV (n + 1) s ∧ k s = (PT (n + 1)).k s + (k (s1 n) - (PT (n + 1)).k (s1 n))
    rw [q.antisymm (u ▸ m.1), (i _ (at0 (by omega)).2.m).1, ← w, u]; /-> ⊢ EV (n + 1) (s1 n) = EV (n + 1) (s1 n) ∧ k (s1 n) = (PT (n + 1)).k (s1 n) + (k (s1 n) - (PT (n + 1)).k (s1 n)) -/ simp
  obtain ⟨v, k, e⟩ := this _ l le_rfl
  --> v : ℝ → Env;  k : ℝ → ℝ
  --> e : ∀ (p : ℕ), f0 f ≤ p → p ≤ f1 f → ∃ c, ∀ s ∈ (PT p).I, v s = EV p s ∧ k s = (PT p).k s + c
  refine ⟨⟨_, _, v, k, _, (p1 (l.trans_lt d)).2.1.trans_le (smono h (f0 f) (f1 f)).2, fun s m => ?_, fun s m => ?_, ?_, ?_, ?_, ?_⟩, h, rfl, rfl, fun _ => .rfl⟩
  --> s : ℝ;  m : s ∈ Set.Ico (s0 (f0 f)) (s1 (f1 f))
  --> ⊢ ∃ P, (∃ p, f0 f ≤ p ∧ p ≤ f1 f ∧ PT p = P) ∧ s ∈ Set.Ico P.s₀ P.s₁
  · obtain ⟨p, a, b, c, d⟩ := ivt (s0 · ≤ s) l m.1; refine ⟨_, ⟨p, a, b, rfl⟩, c, ?_⟩; obtain rfl | b := b.eq_or_lt; exact m.2; /-> p : ℕ;  a : f0 f ≤ p;  b✝ : p ≤ f1 f;  c : s0 p ≤ s;  d : p = f1 f ∨ ¬s0 (p + 1) ≤ s;  b : p < f1 f  ⊢ s < (PT p).s₁ -/ simpa [b.ne, (link h p).1] using d
  --> s : ℝ;  m : s ∈ Set.Ioc (s0 (f0 f)) (s1 (f1 f))
  --> ⊢ ∃ P, (∃ p, f0 f ≤ p ∧ p ≤ f1 f ∧ PT p = P) ∧ s ∈ Set.Ioc P.s₀ P.s₁
  · obtain ⟨p, a, b, c, d⟩ := ivt (s0 · < s) l m.1; refine ⟨_, ⟨p, a, b, rfl⟩, c, ?_⟩; obtain rfl | b := b.eq_or_lt; exact m.2; /-> p : ℕ;  a : f0 f ≤ p;  b✝ : p ≤ f1 f;  c : s0 p < s;  d : p = f1 f ∨ ¬s0 (p + 1) < s;  b : p < f1 f  ⊢ s ≤ (PT p).s₁ -/ simpa [b.ne, (link h p).1] using d
  --> ⊢ ∀ {P : Pat}, (∃ p, f0 f ≤ p ∧ p ≤ f1 f ∧ PT p = P) → P.Ok
  all_goals first | rintro _ ⟨p, a, b, rfl⟩ | rintro _ s ⟨p, a, b, rfl⟩
  --> p : ℕ;  a : f0 f ≤ p;  b : p ≤ f1 f  ⊢ (PT p).Ok
  exacts [(at0 (b.trans_lt d)).1.O.1, fun _ m => At.res ⟨b.trans_lt d, m⟩ (by simp [p1 (b.trans_lt d)]), fun m => ((e p a b).choose_spec s m).1, (e p a b).imp fun _ k s m => (k s m).2]
lemma IsF.mem (I : IsF f F) (p) (a : f0 f ≤ p := by omega) (b : p ≤ f1 f := by omega) : F.S (PT p) := (I.S _).2 ⟨p, a, b, rfl⟩
lemma IsF.sub (I : IsF f F) (P) (h : F.S P) : P.I ⊆ F.I := by obtain ⟨p, a, b, rfl⟩ := (I.S _).1 h; /-> p : ℕ;  a : f0 f ≤ p;  b : p ≤ f1 f;  h : F.S (PT p)  ⊢ (PT p).I ⊆ F.I -/ exact Set.Icc_subset_Icc (I.a ▸ (smono I.l (f0 f) p).1) (I.b ▸ (smono I.l p (f1 f)).2)
lemma IsF.mx [On f] (I : IsF f F) : ∃ Λ, (PJ (fr f)).Ad (ja (fr f)) Λ ∧ (PJ (fr f)).TT (ja (fr f)) Λ = Λ ∧ (PJ (fr f)).X (ja (fr f)) Λ < Al (jp (fr f)) 1 (ja (fr f)) ∧ ∀ s Λ', s0 (fx f) ≤ s → F.Adm s Λ' → F.PP s Λ' ≤ F.PP (ja (fr f)) Λ := by
  obtain ⟨l1, l2, l3, l4, l5, l6, l7, -, -, t3, v⟩ := h0 I.l; obtain ⟨e1, e2, e3⟩ := h2 I.l; have q := e2 ▸ (smono I.l (fx f) (fq f)).1
  --> l1 : f0 f ≤ fx f;  l2 : fx f ≤ fq f;  l3 : fq f ≤ f1 f;  l4 : f1 f < NP;  l5 : Numerics.fl f ≤ fr f
  --> l6 : fr f < fe f;  l7 : fe f < NJ;  t3 : jt (fe f) = 3;  v : 0 < jv (fe f)
  --> e1 : ja (Numerics.fl f) = s0 (fx f);  e2 : ja (fr f) = s0 (fq f);  e3 : jb (fe f) = s1 (f1 f)
  --> q : s0 (fx f) ≤ ja (fr f)
  obtain ⟨z, Λ, ⟨x, A⟩, M⟩ := F.exmax (I.sub _ (I.mem (fx f)) (at0 (by omega)).1.m)
  --> z : ℝ;  Λ : T → ℝ;  M : ∀ (s : ℝ) (Λ' : T → ℝ), s0 (fx f) ≤ s → F.Adm s Λ' → F.PP s Λ' ≤ F.PP z Λ
  --> x : s0 (fx f) ≤ z;  A : F.Adm z Λ
  have K {p} (h : F.S (PT p)) (c : At p z) := And.intro (Fam.ad h c.m A) (Fam.kkt x A I.sub M (fun P h m => by obtain ⟨p, a, b, rfl⟩ := (I.S _).1 h; exact At.eta ⟨by omega, m⟩) h c.m); rw [I.b] at K
  --> K : ∀ {p : ℕ}, F.S (PT p) → At p z → (PT p).Ad z Λ ∧ ov ((PT p).TT z Λ) Λ ≤ max ((PT p).X z Λ - (PT p).α 1 z) 0 ∧ (z < s1 (f1 f) → (PT p).TT z Λ = Λ) ∧ (z < (PT p).s₁ → (PT p).X z Λ ≤ (PT p).α 1 z - 2 * (PT p).ε) ∧ ((PT p).s₀ < z → s0 (fx f) < z → (PT p).α 3 z = 0 → (PT p).α 1 z - 6 * (PT p).ε ≤ (PT p).X z Λ)
  obtain k | rfl | k := lt_trichotomy z (ja (fr f))
  --> k : z < ja (fr f)
  · obtain ⟨j, a, b, c, d⟩ := ivt (ja · ≤ z) l5 (e1.trans_le x); have b := b.lt_of_ne (by rintro rfl; linarith); obtain ⟨p0, p1, e, t, -⟩ := h5 I.l (by omega) a; have ⟨e, l⟩ := e.resolve_left (by omega); simp [b.ne, ← e] at d
    --> j : ℕ;  a : Numerics.fl f ≤ j;  b✝ : j ≤ fr f;  c : ja j ≤ z;  b : j < fr f;  p0 : f0 f ≤ jp j
    --> p1 : jp j ≤ f1 f;  e✝ : j = fe f ∨ jb j = ja (j + 1) ∧ jb j < s1 (f1 f)
    --> t : if j < fr f then 5 ≤ jt j ∧ jt j < 8 else jt j = 2 ∨ jt j = 3 ∧ 6 * pe (jp j) < jc j
    --> e : jb j = ja (j + 1);  l : jb j < s1 (f1 f);  d : z < jb j
    have c : Aj j z := ⟨by omega, c, d.le⟩; obtain ⟨A, -, f, X, -⟩ := K (I.mem _ p0 p1) c.c; cases (X (d.trans_le (aj0 c.l).2.c.m.2)).not_gt (c.left A (f (d.trans l)) (by simpa [b] using t))
  --> M : ∀ (s : ℝ) (Λ' : T → ℝ), s0 (fx f) ≤ s → F.Adm s Λ' → F.PP s Λ' ≤ F.PP (ja (fr f)) Λ
  --> x : s0 (fx f) ≤ ja (fr f);  A : F.Adm (ja (fr f)) Λ
  · have c := (aj0 (l6.trans l7)).1.c; have e : jp (fr f) = fq f := by simp [h0 I.l]
    --> c : At (jp (fr f)) (ja (fr f))
    obtain ⟨A, -, T, X, -⟩ := K (I.mem (jp (fr f))) c; have := p1 c.l; rw [← e] at e2; exact ⟨Λ, A, T (by linarith [smono I.l (jp (fr f)) (f1 f)]), by linarith [X lin], M⟩
  --> k : ja (fr f) < z
  obtain ⟨j, a, b, c, d⟩ := ivt (ja · < z) l6.le k; obtain ⟨p0, p1, e, t, n⟩ := h5 I.l (by omega) (l5.trans a); simp only [a.not_gt, if_false, false_or] at t n
  --> j : ℕ;  a : fr f ≤ j;  b : j ≤ fe f;  c : ja j < z;  d : j = fe f ∨ ¬ja (j + 1) < z;  p0 : f0 f ≤ jp j
  --> p1 : jp j ≤ f1 f;  e : j = fe f ∨ jb j = ja (j + 1) ∧ jb j < s1 (f1 f)
  --> t : jt j = 2 ∨ jt j = 3 ∧ 6 * pe (jp j) < jc j;  n : an (jp j) ≤ 3 ∧ pE (jp j) = pe (jp j)
  have w : z ≤ jb j ∧ (z < s1 (f1 f) ∨ j = fe f ∧ z = jb j) := by have := I.b ▸ A.1.2; clear * - this d e e3; /-> this : z ≤ s1 (f1 f) -/ grind only
  have d : Aj j z := ⟨by omega, c.le, w.1⟩; obtain ⟨A, o, T, -, X⟩ := K (I.mem _ p0 p1) d.c; have X := X ((aj0 d.l).1.c.m.1.trans_lt c) lin (Al.z n.1); have e := n.2; exfalso
  --> A : (PT (jp j)).Ad z Λ;  o : ov ((PT (jp j)).TT z Λ) Λ ≤ max ((PT (jp j)).X z Λ - (PT (jp j)).α 1 z) 0
  --> T : z < s1 (f1 f) → (PT (jp j)).TT z Λ = Λ
  --> X✝ : (PT (jp j)).s₀ < z → s0 (fx f) < z → (PT (jp j)).α 3 z = 0 → (PT (jp j)).α 1 z - 6 * (PT (jp j)).ε ≤ (PT (jp j)).X z Λ
  --> X : (PT (jp j)).α 1 z - 6 * (PT (jp j)).ε ≤ (PT (jp j)).X z Λ;  e : pE (jp j) = pe (jp j)  ⊢ False
  obtain ⟨rfl, rfl⟩ | l := w.2.symm; linarith [rend d.l t3 v A o, (t.resolve_left (by omega)).2]
  --> l : z < s1 (f1 f)
  obtain ⟨t, _⟩ | t := t.symm; /-> t : jt j = 3;  right✝ : 6 * pe (jp j) < jc j -/ linarith [(d.hy A (d.fix (T l))).1.xu t]
  --> t : jt j = 2
  have ⟨J, N, r, al⟩ := mj d.l t; obtain ⟨h, s, a1, a2, a3, a4, a5, a6⟩ := b2 d.l t; obtain ⟨θ, c0, c1, c2, W⟩ := b3 d.l t; have c1 := c1.trans d.al.1; have : 0 ≤ pe (jp j) := by linarith [Z.p1 d.c.l]
  --> J : (PM' j).MJ (ja j) (jb j) (KK j) (jW j) (NN j) (jl j) (jA j)
  --> N : (PM' j).Sl (ja j) 1 (NN j) (jR (jh j)) (jS (jh j))
  --> r : jR (jh j) + (jb j - ja j) * pe (jp j) ≤ 9e-5;  al : jl j ≤ ms (KK j) - jW j;  h : jh j + 1 < NJ
  --> s : jt (jh j + 1) = 4;  a1 : jp (jh j + 1) = jp j;  a2 : ja (jh j + 1) = ja j
  --> a3 : jb (jh j + 1) = jb j;  a4 : jK (jh j + 1) = jK j;  a5 : jW (jh j + 1) = jW j
  --> a6 : jN (jh j + 1) = jN j;  θ : th (jN j) ≤ 0.284;  c0 : 0 < jc j
  --> c1✝ : jl (jh j + 1) ≤ Al (jp j) 1 (jb j);  c2 : jc j + bm (lt (jN j)) + 1e-20 ≤ jl (jh j + 1)
  --> W : jR (jh j) + (jb j - ja j + 6) * pe (jp j) < jc j * (1 - jS (jh j) - (jb j - ja j) * pe (jp j) + jA j * jc (jh j + 1))
  --> c1 : jl (jh j + 1) ≤ Al (jp j) 1 z
  refine (J.right (V := jc (jh j + 1)) N r al d.m A (T l) ?_ c0 (by linarith [le_of_abs_le d.N.m]) (fun A k => ?_) (by dsimp only; grw [w.1]; exact W)).not_ge (X.trans' (by simp [e]))
  --> ⊢ (PM' j).α 1 (ja j) - ms (NN j) ≤ 0.284
  · obtain ⟨⟨l, s, e⟩, e1, e2, -⟩ := b1 d.l t; grw [← θ, ← d.N.θ.2, Pa.θ]; /-> l : jh j < NJ;  s : jt (jh j) = 8;  e : jN (jh j) = jN j;  e1 : jp (jh j) = jp j;  e2 : ja (jh j) = ja j  ⊢ (PM' j).α 1 (ja j) - ms (NN j) ≤ (LP (jN j)).a - ms (LP (jN j)).Λ -/ simp [e ▸ e1 ▸ e2 ▸ sle l s]
  --> A : (PM' j).Ad z (NN j);  k : ov (KK j) (NN j) ≤ jW j
  --> ⊢ jc (jh j + 1) ≤ (PM' j).X z (NN j) - (PM' j).α 1 z
  have := fun m A k n => (Hy.mk (s := z) (Λ := NN j) ⟨h, m⟩ A k n).xl (by omega); simp only [PJ, KK, NN, a1, a2, a3, a4, a5, a6] at this; /-> this : z ∈ Set.Icc (ja j) (jb j) → (PT (jp j)).Ad z (Lb (lt (jN j))) → ov (Lb (lt (jK j))) (Lb (lt (jN j))) ≤ jW j → jl (jh j + 1) + ov (Lb (lt (jN j))) (Lb (lt (jN j))) ≤ Al (jp j) 1 z → Al (jp j) 1 z + jc (jh j + 1) ≤ (PT (jp j)).X z (Lb (lt (jN j))) -/ exact le_sub_iff_add_le'.2 (this d.m A k (by simpa [ov_zero]))
end Z
end Q
end
end

section -- Q.Main
noncomputable section
open Finset Real Filter Topology
set_option autoImplicit false
set_option maxHeartbeats 400000
namespace Q open Pr
namespace Z open Numerics
open Fam (cut)
variable [Fc] {p n i j l f : ℕ} {s x c q E : ℝ} {F : Fam}
section
variable [Ch] [G : Good] {Λ : T → ℝ}
def FB (f) := 1 / ly (fK f) + bm (lt (fK f)) - 2 * fc f * (1 + log ((1 - fz (f + 1)) / fc f)) / Om (lt (fK f)) 0 0 - 1e-8
lemma la1 (h : i = 1) (O g n) : ⟪vec i g, Ev (mat i O) n (vec i g)⟫ = (∑ k ∈ range i, g k ^ 2) * (1 - ε * O 0 0) ^ n := by
  subst h; simp [ipV]; induction' n with n i; simp [sq]; simp [Ev1]; /-> i : g 0 * ((Ev (mat 1 O) n) (vec 1 g)).ofLp 0 = g 0 ^ 2 * (1 - ε * O 0 0) ^ n  ⊢ g 0 * (((Ev (mat 1 O) n) (vec 1 g)).ofLp 0 - ε * (O 0 0 * ((Ev (mat 1 O) n) (vec 1 g)).ofLp 0)) = g 0 ^ 2 * (1 - ε * O 0 0) ^ (n + 1) -/ lc (1 - ε * O 0 0) * i
lemma yb [On f] (h : f < NF - 1) (k : ∀ t, (1 - fz (f + 1)) * (1 - ε * Om (lt (fK f)) 0 0) ^ nd t ≤ Λ t) (c1 : c ≤ fc f) (H) : (FB f - ms (cut Λ c)) * χ₀ (cut Λ c) H ≤ 1 := by
  obtain ⟨l, b, g, z, c0, c2, w1, w2, -, -, z0⟩ := a1 h; have L := G.L l; have w0 : 0 < Om (lt (fK f)) 0 0 := pos_of_mul_pos_left (w1.trans_lt' lin) lin; have z : 0 < 1 - fz (f + 1) := lin
  --> l : fK f < NL;  b : bK (lt (fK f)) = 1;  g : gg (lt (fK f)) ≤ 1 - fz (f + 1);  c0 : 1e-3 ≤ fc f
  --> c2 : fc f ≤ 0.1;  w1 : 2.001 - fz (f + 1) ≤ Om (lt (fK f)) 0 0 * (1 - fz (f + 1))
  --> w2 : Om (lt (fK f)) 0 0 ≤ 99;  z0 : 0 ≤ fz (f + 1);  L : Lf (fK f)
  have : 0 ≤ 1 - ε * Om (lt (fK f)) 0 0 := by lc ε * w2 + 99 * G.F.1
  have := add_le_add L.t (ms_min (c := fc f) (z := 1 - fz (f + 1)) G.F lin lin lin w0 w2); rw [← ms_add] at this
  --> this : (ms fun t => |Lb (lt (fK f)) t - trc (SB (lt (fK f)) 0 0 0).la t| + min ((1 - fz (f + 1)) * (1 - ε * Om (lt (fK f)) 0 0) ^ nd t) (fc f)) ≤ 6e-15 + (2 * fc f * (1 + log ((1 - fz (f + 1)) / fc f)) / Om (lt (fK f)) 0 0 + 1e-9)
  have := (ov_le (Λ := Lb (lt (fK f))) (Λ' := cut Λ c) fun t => ⟨?_, have := c0.trans_lt' (c := 0) pos; pos⟩).trans this
  --> this : ov (Lb (lt (fK f))) (cut Λ c) ≤ …
  · have := χ₀_pos.trans_le L.y; have := χ₀.nl (cut Λ c) H; grw [show FB f - ms (cut Λ c) ≤ 1 / ly (fK f) - ov (cut Λ c) (Lb (lt (fK f))) by rw [FB]; /-> this✝ : 0 < ly (fK f);  this : 0 < χ₀ (cut Λ c) H  ⊢ 1 / ly (fK f) + bm (lt (fK f)) - 2 * fc f * (1 + log ((1 - fz (f + 1)) / fc f)) / Om (lt (fK f)) 0 0 - 1e-8 - ms (cut Λ c) ≤ … -/ linarith [abs_le.1 L.m, ov_sub (cut Λ c) (Lb (lt (fK f)))]]
    --> this✝ : 0 < ly (fK f);  this : 0 < χ₀ (cut Λ c) H
    --> ⊢ (1 / ly (fK f) - ov (cut Λ c) (Lb (lt (fK f)))) * χ₀ (cut Λ c) H ≤ 1
    lc χ₀_bar (Λ := cut Λ c) (fun _ => le_max_right ..) L.D.p L.y H / ly (fK f)
  --> t : T
  --> ⊢ Lb (lt (fK f)) t - cut Λ c t ≤ |Lb (lt (fK f)) t - trc (SB (lt (fK f)) 0 0 0).la t| + min ((1 - fz (f + 1)) * (1 - ε * Om (lt (fK f)) 0 0) ^ nd t) (fc f)
  have : trc (SB (lt (fK f)) 0 0 0).la t ≤ (1 - fz (f + 1)) * (1 - ε * Om (lt (fK f)) 0 0) ^ nd t := by unfold trc; split; grw [Sb.la, la1 b, ← gg, g]; /-> h✝ : ¬nd t < ⌈1e15 / ε⌉₊  ⊢ 0 ≤ (1 - fz (f + 1)) * (1 - ε * Om (lt (fK f)) 0 0) ^ nd t -/ positivity
  have k := k t; clear * - this k c1; generalize (1 - fz (f + 1)) * _ = x at *; unfold cut; /-> x : ℝ;  this : trc (SB (lt (fK f)) 0 0 0).la t ≤ x;  k : x ≤ Λ t  ⊢ Lb (lt (fK f)) t - max (Λ t - c) 0 ≤ |Lb (lt (fK f)) t - trc (SB (lt (fK f)) 0 0 0).la t| + min x (fc f) -/ grind only [abs, max_def, min_def]
lemma IsF.ex (I : IsF f F) (m : s ∈ F.I) : ∃ p, f0 f ≤ p ∧ p < f1 f + 1 ∧ At p s ∧ F.v s = EV p s := by
  obtain ⟨_, h, m⟩ := F.ex m; obtain ⟨p, a, b, rfl⟩ := (I.S _).1 h; /-> p : ℕ;  a : f0 f ≤ p;  b : p ≤ f1 f;  h : F.S (PT p);  m : s ∈ (PT p).I -/ exact ⟨p, a, by omega, ⟨b.trans_lt (h1 I.l).2.2.2.1, m⟩, F.ev h m⟩
lemma IsF.fro (I : IsF f F) (h : NF ≤ f + 1) (m : s ∈ F.I) : (F.v s).γ = 0 ∧ ∀ H ≥ 0, 0 ≤ (F.v s).U 1 H := by
  obtain ⟨p, a, b, c, e⟩ := I.ex m; rw [e]; /-> p : ℕ;  a : f0 f ≤ p;  b : p < f1 f + 1;  c : At p s;  e : F.v s = EV p s  ⊢ (EV p s).γ = 0 ∧ ∀ H ≥ 0, 0 ≤ (EV p s).U 1 H -/ exact ⟨by simp [Al.z (if_pos h ▸ h6 I.l b a)], fun _ k => (c.u k).1.1⟩
lemma IsF.cond [On f] (I : IsF f F) (l : f < NF) (P : Phys q Λ) (u : ∀ t, Λ t ≤ 2.01) (z : q ≤ fz (f + 1)) : F.CondA (F.a + q) Λ := by
  obtain ⟨-, x, -, -, o⟩ := u0 l; rw [← I.a] at x; have x0 := (I.ex F.aI).choose_spec.2.2.1.s0; have ⟨q0, q1⟩ := P.1; have b := I.b
  --> x : F.a ≤ 2e-40;  o : f + 1 < NF ∨ r0 (f0 f) 1 = 0 ∧ r1 (fq f - 1) 1 = 0 ∧ 3.05 ≤ s1 (f1 f)
  --> x0 : 0 < F.a;  q0 : 0 ≤ q;  q1 : q ≤ 1;  b : F.b = s1 (f1 f)
  have M {c} (h : 0 ≤ c) : ms (cut Λ c) ≤ 1.001 := (ms_mono fun t => max_le (sub_le_self _ h) (P.2.1 t)).trans P.2.2.2.2.2
  by_cases h : f < NF - 1; swap
  --> h : ¬f < NF - 1
  · have := (o.resolve_left (by omega)).2.2; refine ⟨F.a + q + 2.01, 2, lin, lin, by unfold cut; simpa [u] using (F.bd ⟨lin, lin⟩).2.1.trans' pos, fun s a b _ => ?_⟩; have m : s ∈ F.I := ⟨lin, lin⟩
    --> this : 3.05 ≤ s1 (f1 f);  s : ℝ;  a : F.a + q ≤ s;  b : s ≤ F.a + q + 2.01
    --> x✝ : (F.pa s (cut Λ (s - (F.a + q)))).θ ≤ 0
    --> ⊢ -2 ≤ (F.pa s (cut Λ (s - (F.a + q)))).θ ∧ ∀ H ≥ 0, (F.v s).γ * (F.pa s (cut Λ (s - (F.a + q)))).m H ≤ (F.v s).U 1 H ∧ 2 * (F.v s).γ * 2 * (F.a + q + 2.01 - s) * (F.pa s (cut Λ (s - (F.a + q)))).y H ^ 2 ≤ (F.pa s (cut Λ (s - (F.a + q)))).i H
    have ⟨g, k⟩ := I.fro (by omega) m; /-> g : (F.v s).γ = 0;  k : ∀ H ≥ 0, 0 ≤ (F.v s).U 1 H -/ exact ⟨by rw [Pa.θ]; linarith [F.bd m, M (sub_nonneg.2 a)], fun H p => by simpa [g, k H p] using! ((F.rg m fun _ => le_max_right ..).i0 H).le⟩
  --> h : f < NF - 1
  obtain ⟨-, -, -, z1, c0, c1, w1, w2, y, B, -⟩ := a1 h; rw [← FB] at B
  --> z1 : fz (f + 1) ≤ 0.9;  c0 : 1e-3 ≤ fc f;  c1 : fc f ≤ 0.1
  --> w1 : 2.001 - fz (f + 1) ≤ Om (lt (fK f)) 0 0 * (1 - fz (f + 1));  w2 : Om (lt (fK f)) 0 0 ≤ 99
  --> y : fz (f + 1) + fc f + 1e-9 ≤ s1 (f1 f);  B : 1.002 ≤ FB f
  have K {s} (a : F.a + q ≤ s) (b : s ≤ F.a + q + fc f) := (I.ex (s := s) ⟨lin, lin⟩).imp fun p ⟨a, b, c, e⟩ => have m : s ∈ Set.Icc _ (min _ (fz (f + 1) + fc f + 1e-9)) := ⟨c.m.1, le_min c.m.2 lin⟩; have n := m.1.trans (m.2.trans inf_le_right)
    And.intro (And.intro c e) (And.intro (a2 h b ⟨a, n⟩ one_pos m X0) fun g l x H => a3 (g := g) (x := x) (H := H) h b ⟨a, n⟩ l m)
  simp only [← FB.eq_1, X0.S] at K; obtain ⟨p, ⟨c, e⟩, ⟨k, -⟩, -⟩ := K lin le_rfl; obtain ⟨a0, a1⟩ := c.a.2.2.2; have r : Al p 1 (F.a + q + fc f) / 1.002 ∈ I1 := ⟨div_nonneg lin pos, div_le_one_of_le₀ lin pos⟩
  --> p : ℕ;  c : At p (F.a + q + fc f);  e : F.v (F.a + q + fc f) = EV p (F.a + q + fc f)
  --> k : (1.002 + fc f - (F.a + q + fc f)) * (1 - Al p 1 (F.a + q + fc f) / 1.002) + 1e-9 ≤ fc f * (1 + log ((1 - fz (f + 1)) / fc f))
  --> a0 : 0.6 ≤ Al p 1 (F.a + q + fc f);  a1 : Al p 1 (F.a + q + fc f) ≤ 1 - 1e-9
  have ⟨m, k⟩ := P.cut G.F z z1 c0 c1 r (k.trans' (by gcongr ?_ * _ + _; exact sub_nonneg.2 r.2; linarith)) w1 w2
  --> m : ms (cut Λ (fc f)) ≤ 1.001 * (Al p 1 (F.a + q + fc f) / 1.002) + 1e-9
  --> k : ∀ (t : T), (1 - fz (f + 1)) * (1 - ε * Om (lt (fK f)) 0 0) ^ nd t ≤ Λ t
  refine ⟨F.a + q + fc f, fT f, lin, lin, by rw [e, add_sub_cancel_left, Pat.v_a]; norm_num at m; linarith, fun s a b => ?_⟩; have R := F.rg (s := s) (Λ := cut Λ (s - (F.a + q))) ⟨lin, lin⟩ fun _ => le_max_right ..
  --> s : ℝ;  a : F.a + q ≤ s;  b : s ≤ F.a + q + fc f;  R : (F.pa s (cut Λ (s - (F.a + q)))).Rg
  --> ⊢ have p := F.pa s (cut Λ (s - (F.a + q))); p.θ ≤ 0 → -fT f ≤ p.θ ∧ ∀ H ≥ 0, (F.v s).γ * p.m H ≤ (F.v s).U 1 H ∧ 2 * (F.v s).γ * fT f * (F.a + q + fc f - s) * p.y H ^ 2 ≤ p.i H
  obtain ⟨p, ⟨c, e⟩, ⟨-, k1, k2⟩, k3⟩ := K a b; have y H := yb (c := s - (F.a + q)) h k lin ((F.pa s (cut Λ (s - (F.a + q)))).hs H); have M := M (sub_nonneg.2 a); have d : F.a + q + fc f - s ≤ fc f := lin
  --> c✝ : At p✝ (F.a + q + fc f);  e✝ : F.v (F.a + q + fc f) = EV p✝ (F.a + q + fc f)
  --> k✝ : (1.002 + fc f - (F.a + q + fc f)) * (1 - Al p✝ 1 (F.a + q + fc f) / 1.002) + 1e-9 ≤ fc f * (1 + log ((1 - fz (f + 1)) / fc f))
  --> a0 : 0.6 ≤ Al p✝ 1 (F.a + q + fc f);  a1 : Al p✝ 1 (F.a + q + fc f) ≤ 1 - 1e-9
  --> r : Al p✝ 1 (F.a + q + fc f) / 1.002 ∈ Set.Icc 0 1
  --> m : ms (cut Λ (fc f)) ≤ 1.001 * (Al p✝ 1 (F.a + q + fc f) / 1.002) + 1e-9;  c : At p s
  --> e : F.v s = EV p s
  --> k3 : ∀ g < 2, ∀ (x H : ℝ), Xg g x H → -s * alp p 2 g s * ((1 - (1 - zz g x) ^ 4) * HX g x + (1 - zz g x) ^ 4 * (FB f - alp p 1 g s)) ≤ (FB f - alp p 1 g s) * EL p 0 g s x
  --> k1 : 1.001 - Al p 1 s ≤ fT f
  --> k2 : -2 * Al p 2 s * fT f * fc f * (FB f - 1.001 + fT f) ≤ (FB f - 1.001) ^ 3
  --> y : ∀ (H : ℝ), (FB f - ms (cut Λ (s - (F.a + q)))) * χ₀ (cut Λ (s - (F.a + q))) ((F.pa s (cut Λ (s - (F.a + q)))).hs H) ≤ 1
  --> M : ms (cut Λ (s - (F.a + q))) ≤ 1.001
  simp only [Fam.pa, e, Pat.v_a, Pat.v_γ, Pat.v_U] at R y ⊢; have ⟨γ, _, _, _, α⟩ := c.a; have γ := neg_nonneg.2 γ; have s0 := c.s0; have B : 0 < FB f - 1.001 := lin; have T : 0 < fT f := lin; have C : 0 < fc f := lin; have A : 0 < FB f - Al p 1 s := lin
  --> R : { Λ := cut Λ (s - (F.a + q)), a := Al p 1 s }.Rg
  --> y : ∀ (H : ℝ), (FB f - ms (cut Λ (s - (F.a + q)))) * χ₀ (cut Λ (s - (F.a + q))) ({ Λ := cut Λ (s - (F.a + q)), a := Al p 1 s }.hs H) ≤ 1
  --> γ✝ : Al p 2 s ≤ 0;  left✝² : -Al p 2 s ≤ pg p;  left✝¹ : Al p 3 s ≤ 0;  left✝ : 0.6 ≤ Al p 1 s
  --> α : Al p 1 s ≤ 1 - 1e-9;  γ : 0 ≤ -Al p 2 s;  s0 : 0 < s
  --> ⊢ { Λ := cut Λ (s - (F.a + q)), a := Al p 1 s }.θ ≤ 0 → -fT f ≤ { Λ := cut Λ (s - (F.a + q)), a := Al p 1 s }.θ ∧ ∀ H ≥ 0, -Al p 2 s * { Λ := cut Λ (s - (F.a + q)), a := Al p 1 s }.m H ≤ UU p 0 s 1 H ∧ 2 * -Al p 2 s * fT f * (F.a + q + fc f - s) * { Λ := cut Λ (s - (F.a + q)), a := Al p 1 s }.y H ^ 2 ≤ { Λ := cut Λ (s - (F.a + q)), a := Al p 1 s }.i H
  generalize cut Λ _ = L at R y M ⊢; set r : Pa := ⟨L, Al p 1 s⟩; have e : r.θ = Al p 1 s - ms L := rfl; change ∀ H, _ * r.y H ≤ 1 at y; refine fun θ => ⟨lin, fun H k => ⟨?_, ?_⟩⟩
  --> L : Q.T → ℝ;  M : ms L ≤ 1.001;  y : ∀ (H : ℝ), (FB f - ms L) * r.y H ≤ 1;  θ : r.θ ≤ 0;  H : ℝ
  --> k : H ≥ 0  ⊢ -Al p 2 s * r.m H ≤ UU p 0 s 1 H
  · obtain ⟨g, l, x, X⟩ := exX k; have k3 := k3 g l x H X; simp only [X.S, X.el c] at k3; have t : (1 - (1 + H)⁻¹) ^ 4 ∈ I1 := ⟨pos, by clear * - k; /-> ⊢ (1 - (1 + H)⁻¹) ^ 4 ≤ 1 -/ apply pow_le_one₀ <;> nl⟩
    --> g : ℕ;  l : g < 2;  x : ℝ;  X : Xg g x H
    --> k3 : -s * Al p 2 s * ((1 - (1 - (1 + H)⁻¹) ^ 4) * H + (1 - (1 + H)⁻¹) ^ 4 * (FB f - Al p 1 s)) ≤ (FB f - Al p 1 s) * (s * UU p 0 s 1 H)
    generalize (1 - (1 + H)⁻¹) ^ 4 = x at t k3; have := t.1; have := sub_nonneg.2 t.2; have := R.i0 0
    --> X : Xg g x✝ H;  t : x ∈ Set.Icc 0 1
    --> k3 : -s * Al p 2 s * ((1 - x) * H + x * (FB f - Al p 1 s)) ≤ (FB f - Al p 1 s) * (s * UU p 0 s 1 H)
    --> this✝¹ : 0 ≤ x;  this✝ : 0 ≤ 1 - x;  this : 0 < r.i 0
    have χ : (FB f - Al p 1 s) * r.χ 0 ≤ 1 := by rw [Pa.χ]; /-> ⊢ (FB f - Al p 1 s) * (r.y 0 * r.i 0) ≤ 1 -/ lc r.i 0 * (y 0 + r.y 0 * e) + R.i1 0
    refine le_of_mul_le_mul_left ?_ (mul_pos s0 A); /-> ⊢ s * (FB f - Al p 1 s) * (-Al p 2 s * r.m H) ≤ s * (FB f - Al p 1 s) * UU p 0 s 1 H -/ lc k3 + s * -Al p 2 s * ((1 - x) * (H * χ + (FB f - Al p 1 s) * (R.m_tan le_rfl k + R.m0)) + x * (FB f - Al p 1 s) * le_of_abs_le (r.m1 H))
  --> L : Q.T → ℝ;  M : ms L ≤ 1.001;  y : ∀ (H : ℝ), (FB f - ms L) * r.y H ≤ 1;  θ : r.θ ≤ 0;  H : ℝ
  --> k : H ≥ 0  ⊢ 2 * -Al p 2 s * fT f * (F.a + q + fc f - s) * r.y H ^ 2 ≤ r.i H
  have y0 := r.y0 H; have i := R.i0 H; have y : r.y H ≤ 1 / (FB f - 1.001) := (le_div_iff₀ B).2 (by lc y H + r.y H * M)
  --> y0 : 0 < r.y H;  i : 0 < r.i H
  grw [d, ← (div_le_iff₀ (b := 1) (a := r.i H) (c := 1 + fT f * r.y H) pos).2 (by have : -fT f ≤ r.θ := lin; lc r.i H * r.y H * this - R.i1 H), y]
  --> ⊢ 2 * -Al p 2 s * fT f * fc f * (1 / (FB f - 1.001)) ^ 2 ≤ 1 / (1 + fT f * (1 / (FB f - 1.001)))
  generalize FB f - 1.001 = x at B k2; field_simp; /-> x : ℝ;  B : 0 < x;  k2 : -2 * Al p 2 s * fT f * fc f * (x + fT f) ≤ x ^ 3  ⊢ -(2 * Al p 2 s * fT f * fc f * (x + fT f)) ≤ x ^ 3 -/ linarith
lemma IsF.val [On f] (I : IsF f F) (e : fr f = j) : ∃ Λ, (F.S (PJ j) ∧ Aj j (ja j) ∧ ja j = s0 (fq f) ∧ jp j = fq f ∧ jt j = 2) ∧ ((PJ j).Ad (ja j) Λ ∧ (PJ j).TT (ja j) Λ = Λ ∧ ms Λ < Al (jp j) 1 (ja j) ∧ RP Λ) ∧
    (∀ s Λ', s0 (fx f) ≤ s → F.Adm s Λ' → F.PP s Λ' ≤ F.PP (ja j) Λ) ∧ ov (NN j) Λ ≤ jw j ∧ ov Λ (NN j) ≤ jw j ∧ ms (fun t => (NN j t - Λ t) ^ 2) ≤ jR (jh j) + 7.2 * jw j ^ 2 := by
  subst e; obtain ⟨Λ, A, T, X, M⟩ := I.mx; obtain ⟨l1, l2, l3, -, -, l6, l7, t, e, -⟩ := h0 I.l; have c := (aj0 (l6.trans l7)).1; have ⟨J, N, r, al⟩ := mj c.l t
  --> Λ : Q.T → ℝ;  A : (PJ (fr f)).Ad (ja (fr f)) Λ;  T : (PJ (fr f)).TT (ja (fr f)) Λ = Λ
  --> X : (PJ (fr f)).X (ja (fr f)) Λ < Al (jp (fr f)) 1 (ja (fr f))
  --> M : ∀ (s : ℝ) (Λ' : Q.T → ℝ), s0 (fx f) ≤ s → F.Adm s Λ' → F.PP s Λ' ≤ F.PP (ja (fr f)) Λ
  --> l1 : f0 f ≤ fx f;  l2 : fx f ≤ fq f;  l3 : fq f ≤ f1 f;  l6 : fr f < fe f;  l7 : fe f < NJ
  --> t : jt (fr f) = 2;  e : jp (fr f) = fq f;  c : Aj (fr f) (ja (fr f))
  --> J : (PM' (fr f)).MJ (ja (fr f)) (jb (fr f)) (KK (fr f)) (jW (fr f)) (NN (fr f)) (jl (fr f)) (jA (fr f))
  --> N : (PM' (fr f)).Sl (ja (fr f)) 1 (NN (fr f)) (jR (jh (fr f))) (jS (jh (fr f)))
  --> r : jR (jh (fr f)) + (jb (fr f) - ja (fr f)) * pe (jp (fr f)) ≤ 9e-5
  --> al : jl (fr f) ≤ ms (KK (fr f)) - jW (fr f)  ⊢ (long)
  obtain ⟨L, a, b, d, R⟩ := J.O.exrp A T; obtain ⟨θ, rfl⟩ := J.uniq N r al c.m.2 a b A d T X; obtain ⟨⟨l, s, e0⟩, e1, e2, e3, -⟩ := b1 c.l t
  --> L : Q.T → ℝ;  a : 0 ≤ L;  d : (PM' (fr f)).TT (ja (fr f)) L = L;  R : RP L
  --> A : (PJ (fr f)).Ad (ja (fr f)) L;  T : (PJ (fr f)).TT (ja (fr f)) L = L
  --> X : (PJ (fr f)).X (ja (fr f)) L < Al (jp (fr f)) 1 (ja (fr f))
  --> M : ∀ (s : ℝ) (Λ' : Q.T → ℝ), s0 (fx f) ≤ s → F.Adm s Λ' → F.PP s Λ' ≤ F.PP (ja (fr f)) L;  b : L ≤ L
  --> θ : ms L < (PM' (fr f)).α 1 (ja (fr f));  l : jh (fr f) < NJ;  s : jt (jh (fr f)) = 8
  --> e0 : jN (jh (fr f)) = jN (fr f);  e1 : jp (jh (fr f)) = jp (fr f);  e2 : ja (jh (fr f)) = ja (fr f)
  --> e3 : jv (jh (fr f)) = 1  ⊢ (long)
  exact ⟨L, ⟨I.mem _, c, (h2 I.l).2.1, e, t⟩, ⟨A, T, θ, R⟩, M, J.val N r al c.m.2 (h3 I.l).1 (by linarith [h3 I.l, w1]) c.N.u (by simpa [PJ, NN, e0, e1, e2, e3] using! slr l s) A T⟩
lemma IsF.bnd [On f] (I : IsF f F) (l : f < NF) (z : fz f ≤ q) (u : UB ≤ E) : ∃ f f', Lp f f' ∧ F.Bnd (F.a + q) (4 * (F.v F.a).E f (·) + f 0 - (F.v F.a).Ψ f - F.k F.a) (E - 1e-30) := by
  obtain ⟨Λ, ⟨S, c, ea, ep, t⟩, ⟨A, T, -⟩, M, -, -, v⟩ := I.val rfl; obtain ⟨l0, x, y, r, o⟩ := u0 l; obtain ⟨-, -, l1, l2, -⟩ := h1 I.l; obtain ⟨n, e⟩ := Nat.exists_eq_add_of_lt l0
  --> Λ : Q.T → ℝ;  S : F.S (PJ (fr f));  c : Aj (fr f) (ja (fr f));  ea : ja (fr f) = s0 (fq f)
  --> ep : jp (fr f) = fq f;  t : jt (fr f) = 2;  A : (PJ (fr f)).Ad (ja (fr f)) Λ
  --> T : (PJ (fr f)).TT (ja (fr f)) Λ = Λ
  --> M : ∀ (s : ℝ) (Λ' : Q.T → ℝ), s0 (fx f) ≤ s → F.Adm s Λ' → F.PP s Λ' ≤ F.PP (ja (fr f)) Λ
  --> v : (ms fun t => (NN (fr f) t - Λ t) ^ 2) ≤ jR (jh (fr f)) + 7.2 * jw (fr f) ^ 2;  l0 : f0 f < fq f
  --> x : s0 (f0 f) ≤ 2e-40;  y : s0 (fx f) - fz f ≤ s0 (f0 f);  r : jh (jh (fr f)) = r1 (fq f - 1) 1
  --> o : f + 1 < NF ∨ r0 (f0 f) 1 = 0 ∧ r1 (fq f - 1) 1 = 0 ∧ 3.05 ≤ s1 (f1 f);  l1 : fq f ≤ f1 f
  --> l2 : f1 f < NP;  n : ℕ;  e : fq f = f0 f + n + 1
  have L {p s} (c : At p s) : Lp (Sh p 1 0 s 0) (Sh p 1 0 s 1) := c.O.lp (fun _ m => At.res ⟨c.l, m⟩ le_rfl) c.m
  have c0 := (at0 (p := f0 f) (by omega)).1; have L0 := Sh.l ▸ L c0; have l3 : f0 f + n < NP := by omega
  --> c0 : At (f0 f) (s0 (f0 f));  L0 : Lp (Rw (r0 (f0 f) 1) 0) (Rw (r0 (f0 f) 1) 1)
  have L1 := Sh.r l3 ▸ L (at0 l3).2; let Z s r := log ((F.v s).Z (Rw r 0) fun _ => 1) / (F.v s).γ
  --> L1 : Lp (Rw (r1 (f0 f + n) 1) 0) (Rw (r1 (f0 f + n) 1) 1)
  have k n (l : f0 f + n < fq f) : F.k (s1 (f0 f + n)) + Z (s1 (f0 f + n)) (r1 (f0 f + n) 1) = F.k F.a + Z F.a (r0 (f0 f) 1) + ∑ p ∈ range (n + 1), 2 * pE (f0 f + p) * (s1 (f0 f + p) - s0 (f0 f + p)) := by
    have k p (a : f0 f ≤ p) (b : p < fq f) : F.k (s1 p) + Z (s1 p) (r1 p 1) = F.k (s0 p) + Z (s0 p) (r0 p 1) + 2 * pE p * (s1 p - s0 p) := by
      have S := I.mem p; have ⟨a, b⟩ := at0 (p := p) (by omega); have ⟨c, k⟩ := F.ek S; simp only [Z, k _ a.m, k _ b.m, F.ev S a.m, F.ev S b.m, Pat.k, Sh.l, Sh.r a.l]; ring
    induction' n with n i <;> rw [k _ (by omega) l]; simp [I.a]; obtain ⟨a, -, b⟩ := link I.l (f0 f + n); rw [sum_range_succ, ← add_assoc (f0 f), a, b.resolve_left (by omega), i (by omega)]; ring
  have ψ {s r} (m : s ∈ F.I) (k : NF ≤ f + 1 → r = 0) : Z s r = (F.v s).Ψ (Rw r 0) := by
    by_cases h : NF ≤ f + 1; simp [Z, Env.Ψ, I.fro h m, k h]; unfold Rw; /-> h : NF ≤ f + 1  ⊢ 0 = (F.v s).E (fun H => ∑ i ∈ range (rn 0 + 0), cf 0 0 i * (1 - 2 * (1 + H)⁻¹) ^ i + sl 0 * if 0 = 0 then H else 0 ^ (0 - 1)) fun H => ∑ i ∈ range (rn 0 + 0), cf 0 0 i * (1 - 2 * (1 + H)⁻¹) ^ i + sl 0 * if 0 = 0 then H else 0 ^ (0 - 1) -/ simp [sl]
    --> h : ¬NF ≤ f + 1
    obtain ⟨p, a, b, c, e⟩ := I.ex m; refine (Env.Ψ_eq _ fun z => ?_).symm; rw [e] at z; have := p7 c.l (by simpa only [if_neg h] using h6 I.l b a) one_pos c.m X0
    --> p : ℕ;  a : f0 f ≤ p;  b : p < f1 f + 1;  c : At p s;  e : F.v s = EV p s;  z : (EV p s).γ = 0
    --> this : 4 * pr p + 1e-30 ≤ pe p * -alp p 2 0 s  ⊢ False
    rw [show -alp p 2 0 s = 0 from z] at this; /-> this : 4 * pr p + 1e-30 ≤ pe p * 0 -/ linarith only [this, p1 c.l]
  have k := k n (by omega); have U := u2 l; obtain ⟨a, b, -⟩ := link I.l (f0 f + n); rw [← e, ← ea] at a b; rw [← ep] at b; have b := congrArg Env.α b
  --> k : F.k (s1 (f0 f + n)) + Z (s1 (f0 f + n)) (r1 (f0 f + n) 1) = F.k F.a + Z F.a (r0 (f0 f) 1) + ∑ p ∈ range (n + 1), 2 * pE (f0 f + p) * (s1 (f0 f + p) - s0 (f0 f + p))
  --> U : ro (r0 (f0 f) 1) 0 0 (-1) + (Al (f0 f) 0 (s0 (f0 f)) - Al (fq f - 1) 0 (s1 (fq f - 1))) / 2 + ∑ p ∈ range (fq f - f0 f), 2 * pE (f0 f + p) * (s1 (f0 f + p) - s0 (f0 f + p)) + jU (jh (fr f)) 2 + (ld (jN (fr f)) ^ 2 / 30 + 9 * et0 (jN (fr f)) ^ 2) + (bs2 (lt (jN (fr f))) 1 + jR (jh (fr f)) + 7.2 * jw (fr f) ^ 2) / 4 + 1e-17 ≤ UB
  --> a : ja (fr f) = s1 (f0 f + n);  b✝ : EV (jp (fr f)) (ja (fr f)) = EV (f0 f + n) (s1 (f0 f + n))
  --> b : (EV (jp (fr f)) (ja (fr f))).α = (EV (f0 f + n) (s1 (f0 f + n))).α
  simp only [e, Nat.add_sub_cancel, show f0 f + n + 1 - f0 f = n + 1 by omega, X0.S, jU, Pat.v_α] at r o U b; rw [← a, ψ (I.sub _ S A.1) (by omega), ψ F.aI (by omega), F.ev S A.1] at k
  --> k : F.k (ja (fr f)) + ((PJ (fr f)).v (ja (fr f))).Ψ (Rw (r1 (f0 f + n) 1) 0) = F.k F.a + (F.v F.a).Ψ (Rw (r0 (f0 f) 1) 0) + …
  --> b : Al (jp (fr f)) 0 (ja (fr f)) = Al (f0 f + n) 0 (s1 (f0 f + n))
  --> r : jh (jh (fr f)) = r1 (f0 f + n) 1
  --> o : f + 1 < NF ∨ r0 (f0 f) 1 = 0 ∧ r1 (f0 f + n) 1 = 0 ∧ 3.05 ≤ s1 (f1 f)
  --> U : Rw (r0 (f0 f) 1) 0 0 + (Al (f0 f) 0 (s0 (f0 f)) - Al (f0 f + n) 0 (s1 (f0 f + n))) / 2 + ∑ x ∈ range (n + 1), 2 * pE (f0 f + x) * (s1 (f0 f + x) - s0 (f0 f + x)) + (rx (jr (jh (fr f)) + 2) + ry (jr (jh (fr f)) + 2)) + … + … + 1e-17 ≤ UB
  obtain ⟨⟨l, s, e0⟩, e1, e2, -⟩ := b1 c.l t; have w := le_of_abs_le (slE l s); have g := sle l s; simp only [EJ, e0, e1, e2, r] at w g
  --> l : jh (fr f) < NJ;  s : jt (jh (fr f)) = 8;  e0 : jN (jh (fr f)) = jN (fr f)
  --> e1 : jp (jh (fr f)) = jp (fr f);  e2 : ja (jh (fr f)) = ja (fr f)
  --> w : (EV (jp (fr f)) (ja (fr f))).E (LP (jN (fr f))).e (LP (jN (fr f))).e - (EV (jp (fr f)) (ja (fr f))).E (LP (jN (fr f))).e (Rw (r1 (f0 f + n) 1) 0) - rx (jr (jh (fr f)) + 2) ≤ ry (jr (jh (fr f)) + 2) + (ld (jN (fr f)) ^ 2 / 30 + 9 * et0 (jN (fr f)) ^ 2)
  --> g : la (jN (fr f)) = Al (jp (fr f)) 1 (ja (fr f))
  refine ⟨_, _, L0, fun z L h B => ?_⟩; grw [M z L (by linarith [I.a]) B]; have d := Fam.quad S A.1 ⟨I.sub _ S A.1, A.2.1, F.ev S A.1 ▸ A.2.2⟩ c.N.D.p
  --> z : ℝ;  L : Q.T → ℝ;  h : F.a + q ≤ z;  B : F.Adm z L
  --> d : F.PP (ja (fr f)) Λ + (ms fun t => (Lb (lt (jN (fr f))) t - Λ t) * (2 * (PJ (fr f)).TT (ja (fr f)) Λ t - Λ t - Lb (lt (jN (fr f))) t)) / 4 ≤ F.PP (ja (fr f)) (Lb (lt (jN (fr f))))
  --> ⊢ F.PP (ja (fr f)) Λ + ((4 * (F.v F.a).E (Rw (r0 (f0 f) 1) 0) fun x => x) + Rw (r0 (f0 f) 1) 0 0 - (F.v F.a).Ψ (Rw (r0 (f0 f) 1) 0) - F.k F.a) + (F.v F.a).α / 2 ≤ E - 1e-30
  simp only [T, show ∀ a b : ℝ, (a - b) * (2 * b - b - a) = -(a - b) ^ 2 by intros; ring, ms_neg, Fam.PP.eq_1 _ _ (Lb _), Fam.pa, F.ev S A.1, Pat.v_a, Pat.v_α, ← g] at d
  --> d : F.PP (ja (fr f)) Λ + (-ms fun x => (Lb (lt (jN (fr f))) x - Λ x) ^ 2) / 4 ≤ ((PJ (fr f)).v (ja (fr f))).Ψ { Λ := Lb (lt (jN (fr f))), a := la (jN (fr f)) }.e + F.k (ja (fr f)) - Al (jp (fr f)) 0 (ja (fr f)) / 2 - (ms fun x => Lb (lt (jN (fr f))) x ^ 2) / 4
  have m := c0.tiny x L0; rw [EV, ← F.ev (I.mem (f0 f)) c0.m, ← I.a] at m; /-> m : ((F.v F.a).E (Rw (r0 (f0 f) 1) 0) fun x => x) ≤ 1e-19 -/ linarith [show (F.v F.a).α = Al (f0 f) 0 (s0 (f0 f)) by rw [I.a, F.ev (I.mem (f0 f)) c0.m]; rfl, c.c.o.tan c.N.R.lp L1, c.N.s 1 one_lt_two]
lemma iv [On NF] (h : ∀ᶠ n in atTop, F0 n ≤ E) (l : p < fq 0) : Iv (EV p (s1 p)) (Rw (r1 p 1)) (s1 p) EP 0 (Rw (r0 0 1) 0 0 + Al 0 0 (s0 0) / 2 - E - p * 1e-20 - 1e-20) := by
  obtain ⟨-, -, l1, l2, -⟩ := h1 NF.succ_pos; have e := w1.2.1; have E : 1e-15 ≤ EP := by simp [w1]
  --> l1 : fq 0 ≤ f1 0;  l2 : f1 0 < NP;  e : f0 0 = 0
  --> ⊢ Iv (EV p (s1 p)) (Rw (r1 p 1)) (s1 p) EP 0 (Rw (r0 0 1) 0 0 + Al 0 0 (s0 0) / 2 - E✝ - ↑p * 1e-20 - 1e-20)
  induction' p with p i <;> have k := l.trans (l1.trans_lt l2) <;> refine Sh.r k ▸ (itp l k).run ?_ <;> simp only [Sh.l]
  --> l : 0 < fq 0;  k : 0 < NP
  --> ⊢ Iv ((PE 0 (pe 0)).v (s0 0)) (Rw (r0 0 1)) (s0 0) EP 0 (Rw (r0 0 1) 0 0 + Al 0 0 (s0 0) / 2 - E✝ - ↑0 * 1e-20)
  · have c := (at0 k).1; have L := c.O.lp (fun _ m => At.res ⟨c.l, m⟩ le_rfl) c.m; simp only [Sh.l] at L; have s := c.s0; have E0 : 0 < EP := lin
    --> c : At 0 (s0 0);  L : Lp (Rw (r0 0 1) 0) (Rw (r0 0 1) 1);  s : 0 < s0 0
    obtain ⟨_, _, _, H, k, a, b⟩ := Iv.base (e := EP) h c.o L (Rw1 _) (c.a.2.2.2.2.trans lin) ((c.tiny (e ▸ (u1 w1.1.pos).2.1) L).trans lin)
    --> w✝² : Type;  w✝¹ : Fintype w✝²;  w✝ : Nonempty w✝²;  H : w✝² → ℝ;  k : ℕ
    --> a : Nr (EP * (1e-3 + 0.53 * 0 + 1.1 * 0 ^ 2 + 2.7 * 0 ^ 3)) H ((EV 0 (s0 0)).E (Rw (r0 0 1) 0))
    --> b : ∀ (c : w✝² → ℝ), (∀ (a : w✝²), |c a| ≤ 1) → ∃ c₀ x, Rch k c₀ c ((↑(unif w✝²) fun a => Fn (EV 0 (s0 0)).a (c a) (H a) (xt (Rw (r0 0 1)) 0 (H a)) (xt (Rw (r0 0 1)) 1 (H a))) - (EV 0 (s0 0)).α / 2 - 0 ^ 2 * ((EV 0 (s0 0)).a * x - x ^ 2 / 2) + (Rw (r0 0 1) 0 0 + (EV 0 (s0 0)).α / 2 - E✝) - 14e-9 * 0) ∧ |x| ≤ 1 ∧ (0 * (1 + x)) ^ 2 ≤ ↑(unif w✝²) fun a => (c a - c₀ a) ^ 2
    refine ⟨_, ‹_›, ‹_›, H, k, fun L l f p t e => by grw [a L l f p t e]; refine add_le_add le_rfl ?_; gcongr, fun c k => ?_⟩; obtain ⟨y, x, a, b⟩ := b c k; refine ⟨y, x, Rch.mono a ?_, b⟩; simp only [Pat.v_a, Pat.v_α, Nat.cast_zero]; linarith only [s]
  --> i : p < fq 0 → Iv (EV p (s1 p)) (Rw (r1 p 1)) (s1 p) EP 0 (Rw (r0 0 1) 0 0 + Al 0 0 (s0 0) / 2 - E✝ - ↑p * 1e-20 - 1e-20)
  --> l : p + 1 < fq 0;  k : p + 1 < NP
  --> ⊢ Iv ((PE (p + 1) (pe (p + 1))).v (s0 (p + 1))) (Rw (r0 (p + 1) 1)) (s0 (p + 1)) EP 0 (… - ↑(p + 1) * 1e-20)
  obtain ⟨a, b, c⟩ := link NF.succ_pos p; have := i (by omega); rw [← b, ← a, ← c.resolve_left (by omega)] at this; push_cast; /-> a : s0 (p + 1) = s1 p;  b : EV (p + 1) (s0 (p + 1)) = EV p (s1 p);  c : fq 0 ≤ p + 1 ∨ r0 (p + 1) 1 = r1 p 1;  this : Iv (EV (p + 1) (s0 (p + 1))) (Rw (r0 (p + 1) 1)) (s0 (p + 1)) EP 0 (Rw (r0 0 1) 0 0 + Al 0 0 (s0 0) / 2 - E✝ - ↑p * 1e-20 - 1e-20)  ⊢ Iv … (Rw (r0 (p + 1) 1)) (s0 (p + 1)) EP 0 (… - (↑p + 1) * 1e-20) -/ rwa [add_one_mul, ← sub_sub]
lemma IsF.low [On NF] (I : IsF NF F) (h : ∀ᶠ n in atTop, F0 n ≤ LB + 1e-32) : False := by
  obtain ⟨N, z, -, -, f, pa, pl, r1, r2, r3, r, b, w, et, E, n⟩ := w0; have W := w3; have W2 x H := w2 (x := x) (H := H) one_pos I0; generalize e : fr NF = j at *
  --> N : 1 < NF;  z : f0 0 = 0;  f : fq NF = f0 NF;  pa : par (f0 NF) = fq 0 - 1
  --> pl : Numerics.pl (f0 NF) = 2;  r1 : r0 (f0 NF) 0 = 1;  r2 : Numerics.r1 (fq 0 - 1) 0 = 2
  --> r3 : Numerics.r1 (fq 0 - 1) 1 = 3;  b : s0 (f0 NF) + 7 ≤ s1 (f1 NF);  E : 1e-15 ≤ EP;  n : fq 0 ≤ 99
  --> j : ℕ;  e : fr NF = j;  r : jh (jh j) = 3;  w : jw j ≤ 1e-3;  et : et0 (jN j) ≤ 1e-6
  --> W : LB ≤ ro (r0 (f0 0) 1) 0 0 (-1) + (Al (f0 0) 0 (s0 (f0 0)) - Al (fq 0 - 1) 0 (s1 (fq 0 - 1))) / 2 + rx (jr (jh j) + 2) - ry (jr (jh j) + 2) - (ld (jN j) ^ 2 / 30 + 9 * et0 (jN j) ^ 2) - bs2 (lt (jN j)) 0 / 4 - 1.8 * (jw j * lx (jN j)) ^ 2 * (jU (jh j) 3 + 1e-5) - 8 * tau (f0 NF) 0 - 6.3 * EP - 52e-10
  --> W2 : ∀ (x H : ℝ), Xg 0 x H → |ro (lr (jN j)) 1 0 x - ro 3 1 0 x| ≤ 1e-6
  obtain ⟨Λ, ⟨S, c, ea, ep, t⟩, ⟨A, T, θ, rp⟩, M, o1, o2, -⟩ := I.val e; have x : fx NF = f0 NF := by have := h1 I.l; omega
  --> Λ : Q.T → ℝ;  S : F.S (PJ j);  c : Aj j (ja j);  ea : ja j = s0 (fq NF);  ep : jp j = fq NF
  --> t : jt j = 2;  A : (PJ j).Ad (ja j) Λ;  T : (PJ j).TT (ja j) Λ = Λ;  θ : ms Λ < Al (jp j) 1 (ja j)
  --> rp : RP Λ;  M : ∀ (s : ℝ) (Λ' : Q.T → ℝ), s0 (fx NF) ≤ s → F.Adm s Λ' → F.PP s Λ' ≤ F.PP (ja j) Λ
  --> o1 : ov (NN j) Λ ≤ jw j;  o2 : ov Λ (NN j) ≤ jw j
  rw [f] at ea ep; rw [← I.a] at ea b; rw [x, ← I.a] at M; have l : fq 0 - 1 < fq 0 := Nat.sub_one_lt_of_lt (u1 N.pos).1; generalize fq 0 - 1 = p at *; have l' : p < NP := by have := h1 NF.succ_pos; omega
  --> b : F.a + 7 ≤ s1 (f1 NF);  ea : ja j = F.a;  ep : jp j = f0 NF
  --> M : ∀ (s : ℝ) (Λ' : Q.T → ℝ), F.a ≤ s → F.Adm s Λ' → F.PP s Λ' ≤ F.PP (ja j) Λ;  p : ℕ
  --> pa : par (f0 NF) = p;  r2 : Numerics.r1 p 0 = 2;  r3 : Numerics.r1 p 1 = 3
  --> W : LB ≤ ro (r0 (f0 0) 1) 0 0 (-1) + (Al (f0 0) 0 (s0 (f0 0)) - Al p 0 (s1 p)) / 2 + rx (jr (jh j) + 2) - ry (jr (jh j) + 2) - … - bs2 (lt (jN j)) 0 / 4 - … - 8 * tau (f0 NF) 0 - 6.3 * EP - 52e-10
  --> l : p < fq 0
  have e1 := (p2 c.c.l (by simp [ep, pl])).2.1; have e2 := Al.c (i := 1) c.c.l (by simp [ep, pl]); simp only [ep, pa, ← I.a, ← ea] at e1 e2; rw [← ep] at e2 r1 W
  --> r1 : r0 (jp j) 0 = 1;  W : LB ≤ … - 8 * tau (jp j) 0 - 6.3 * EP - 52e-10;  e1 : s1 p = ja j
  --> e2 : Al (jp j) 1 (ja j) = Al p 1 (s1 p)
  have R := c.c.O.rg A; have v := F.ev S A.1; have g {s} := I.fro (s := s) NF.le_succ; have d := (at0 l').2; have o := c.c.o; have L := c.N; have R' := L.R; set q := (PJ j).pa (ja j) Λ
  --> v : F.v (ja j) = (PJ j).v (ja j);  g : ∀ {s : ℝ}, s ∈ F.I → (F.v s).γ = 0 ∧ ∀ H ≥ 0, 0 ≤ (F.v s).U 1 H
  --> d : At p (s1 p);  o : (EV (jp j) (ja j)).Ok;  L : Lf (jN j);  R' : (LP (jN j)).Rg
  have γ := v ▸ (g (I.sub _ S A.1)).1; obtain ⟨⟨k, s, e0⟩, e3, e4, -⟩ := b1 c.l t; have a := sle k s; have u := (abs_le.1 (slE k s)).1; have J := ind.t
  --> γ : ((PJ j).v (ja j)).γ = 0;  k : jh j < NJ;  s : jt (jh j) = 8;  e0 : jN (jh j) = jN j
  --> e3 : jp (jh j) = jp j;  e4 : ja (jh j) = ja j;  a : la (jN (jh j)) = Al (jp (jh j)) 1 (ja (jh j))
  --> u : -(ry (jr (jh j) + 2) + (ld (jN (jh j)) ^ 2 / 30 + 9 * et0 (jN (jh j)) ^ 2)) ≤ EJ (jh j) (LP (jN (jh j))).e - EJ (jh j) (Rw (jh (jh j)) 0) - rx (jr (jh j) + 2)
  --> J : T1 ind
  have m := le_of_abs_le (sli k s (e := 0) 3 (fun H => ind H * Rw (lr (jN j)) 1 H ^ 2) (fun x H X _ => by simp [ind, X.i7.2, itm, X.S, e0]) fun H l => by simp [ind, l.not_ge]; linarith only [l]); simp only [EJ, e0, e3, e4, r] at a u m
  --> a : la (jN j) = Al (jp j) 1 (ja j)
  --> u : -(ry (jr (jh j) + 2) + (ld (jN j) ^ 2 / 30 + 9 * et0 (jN j) ^ 2)) ≤ (EV (jp j) (ja j)).E (LP (jN j)).e (LP (jN j)).e - (EV (jp j) (ja j)).E (LP (jN j)).e (Rw 3 0) - rx (jr (jh j) + 2)
  --> m : ((EV (jp j) (ja j)).E (LP (jN j)).e fun H => ind H * Rw (lr (jN j)) 1 H ^ 2) - rx (jr (jh j) + 3) ≤ ry (jr (jh j) + 3) + 0
  have Q' : (EV p (s1 p)).E (Rw 3 0) = (EV (jp j) (ja j)).E (LP (jN j)).e := by
    have (H : ℝ) : Rw 1 0 H = Rw 2 0 H + Al p 2 (s1 p) / s1 p * Rw 3 0 H := by
      obtain ⟨a, b⟩ := c0.2.2.2.2.2; have (k : ℕ) : cf 1 0 k = cf 2 0 k + Al p 2 (s1 p) / s1 p * cf 3 0 k := by rw [← pa, w0.2.2.2.2.2.1]; unfold cf; simp [a, b]; /-> a : rn 1 = rn 2;  b : rn 3 = rn 2  ⊢ (if rn 2 ≤ k then 0 else Numerics.rs 2 k + Al (fq 0 - 1) 2 (s1 (fq 0 - 1)) / s1 (fq 0 - 1) * Numerics.rs 3 k) = (if rn 2 ≤ k then 0 else Numerics.rs 2 k) + if rn 2 ≤ k then 0 else Al (fq 0 - 1) 2 (s1 (fq 0 - 1)) / s1 (fq 0 - 1) * Numerics.rs 3 k -/ split <;> simp
      --> a : rn 1 = rn 2;  b : rn 3 = rn 2
      simp only [Rw, sl, this, a, b, add_mul, mul_assoc (_ / _), sum_add_distrib, ← mul_sum]; ring
    have (g : ℝ → ℝ) : (EV p (s1 p)).Z (Rw 3 0) g = (EV (jp j) (ja j)).Z (LP (jN j)).e g := by have s := d.s0; unfold Env.Z; rw [γ]; congr! 4; simp [UU, Sh.r l', r2, show Sh (jp j) 0 0 (ja j) = Rw 1 by rw [ea, I.a, ← ep, Sh.l, r1], this]; rw [← e1]; /-> s : 0 < s1 p;  x✝ : ℝ  ⊢ -(Al p 2 (s1 p) * Rw 3 0 x✝) - ((s1 p)⁻¹ * (df 2 0 * x✝ ^ 2) / 2 + s1 p * Rw 2 0 x✝) = -(s1 p * (Rw 2 0 x✝ + Al p 2 (s1 p) / s1 p * Rw 3 0 x✝)) + -((s1 p)⁻¹ * (df 2 0 * x✝ ^ 2) / 2) -/ fld
    ext; /-> x✝ : ℝ → ℝ  ⊢ (EV p (s1 p)).E (Rw 3 0) x✝ = (EV (jp j) (ja j)).E (LP (jN j)).e x✝ -/ simp only [Env.E, this]
  have B H (k : H ≥ 0) := ((itp l l').b _ d.m H k).2.imp_right (·.1); simp only [Sh.r l', r3] at B
  --> B : ∀ H ≥ 0, |Rw 3 1 H| ≤ 1.1 ∧ |Rw 3 2 H| ≤ 1.8
  have f := (r3 ▸ iv h l).fin (F := F) (p := q) ⟨fun s m => ⟨(g m).1, by have := (F.inc le_rfl m.1 m.2).2.1; simp [g m, g F.aI, sub_eq_zero] at this; rw [← this, ← ea, v]; rfl⟩, fun s m => (g m).2, I.b ▸ b,
    fun t => ⟨A.2.1 t, (congrFun T t).ge.trans (o.le R.lp fun _ _ => le_of_abs_le Cv_bd)⟩, rp, sub_pos.2 θ, fun s L a => ea ▸ M s L a.1.1 a⟩ d.o (Rw.j _) (Rw1 _) B (by rw [Q', ← ea, v, Env.E0 γ]) e2.symm lin d.s0.le (i1 l).1
  --> f : (Rw (r0 0 1) 0 0 + Al 0 0 (s0 0) / 2 - (LB + 1e-32) - ↑p * 1e-20 - 1e-20 - (EV p (s1 p)).α / 2 + (EV p (s1 p)).E (Rw 3 0) fun H => q.e H - Rw 3 0 H - 1.6 * (q.m H - Rw 3 1 H) ^ 2) - (ms fun x => q.Λ x ^ 2) / 4 ≤ 5e-9 + 6.3 * EP
  have M := M _ (NN j) ea.ge ⟨I.sub _ S A.1, R'.1, v ▸ (mj c.l t).2.1.a.2.2⟩; simp only [Fam.PP, Fam.pa, v, Env.Ψ, γ, if_true, Pat.v_a, Env.E0 γ _ 0] at M
  --> M : ((PJ j).v (ja j)).E 0 { Λ := NN j, a := Al (jp j) 1 (ja j) }.e + F.k (ja j) - ((PJ j).v (ja j)).α / 2 - (ms fun x => NN j x ^ 2) / 4 ≤ ((PJ j).v (ja j)).E 0 { Λ := Λ, a := Al (jp j) 1 (ja j) }.e + F.k (ja j) - ((PJ j).v (ja j)).α / 2 - (ms fun x => Λ x ^ 2) / 4
  obtain ⟨K, _, k1, k2⟩ := c.c.tail R'.lp; have n : (p : ℝ) ≤ 99 := mod_cast l.le.trans n
  --> K : ℝ → ℝ;  left✝ : T1 K;  k1 : (EV (jp j) (ja j)).E (LP (jN j)).e K ≤ tau (jp j) 0
  --> k2 : ∀ H ≥ 0, 0 ≤ K H ∧ (¬H ≤ 7 → 1 ≤ K H)
  have := o.mono R'.lp (g := fun H => 1.6 * (q.m H - Rw 3 1 H) ^ 2) (φ := fun H => 1.8 * (jw j * lx (jN j)) ^ 2 * (ind H * Rw (lr (jN j)) 1 H ^ 2 + 1e-5) + 8 * K H + 19e-11) fun H k => ?_
  --> this : ((EV (jp j) (ja j)).E (LP (jN j)).e fun H => 1.6 * (q.m H - Rw 3 1 H) ^ 2) ≤ (EV (jp j) (ja j)).E (LP (jN j)).e fun H => 1.8 * (jw j * lx (jN j)) ^ 2 * (ind H * Rw (lr (jN j)) 1 H ^ 2 + 1e-5) + 8 * K H + 19e-11
  · have s := L.s 0 pos; simp only [Q', Env.add, Env.sub, Env.cmul, Env.const, Pat.v_α, z, X0.S, jU, Env.E0 γ _ 0, LP, a, q] at this f W k1 u m; linarith [mul_le_mul_of_nonneg_left m (sq_nonneg (jw j * lx (jN j)))]
  --> H : ℝ;  k : H ≥ 0
  --> ⊢ 1.6 * (q.m H - Rw 3 1 H) ^ 2 ≤ 1.8 * (jw j * lx (jN j)) ^ 2 * (ind H * Rw (lr (jN j)) 1 H ^ 2 + 1e-5) + 8 * K H + 19e-11
  have ⟨k0, k1⟩ := k2 H k; unfold ind; split_ifs with l; swap; /-> k0 : 0 ≤ K H;  k1 : ¬H ≤ 7 → 1 ≤ K H;  l : ¬H ≤ 7  ⊢ 1.6 * (q.m H - Rw 3 1 H) ^ 2 ≤ 1.8 * (jw j * lx (jN j)) ^ 2 * (0 * Rw (lr (jN j)) 1 H ^ 2 + 1e-5) + 8 * K H + 19e-11 -/ linarith [k1 l, asq (asub (q.m1 H) (B H k).1), sq_nonneg (jw j * lx (jN j))]
  --> k0 : 0 ≤ K H;  k1 : ¬H ≤ 7 → 1 ≤ K H;  l : H ≤ 7
  --> ⊢ 1.6 * (q.m H - Rw 3 1 H) ^ 2 ≤ 1.8 * (jw j * lx (jN j)) ^ 2 * (1 * Rw (lr (jN j)) 1 H ^ 2 + 1e-5) + 8 * K H + 19e-11
  obtain ⟨x, X⟩ := ex0 k l; have b := W2 x H X; simp only [X.S] at b; have d := (L.a H X.i7).m.trans et; have w0 := ov_nn.trans o1; have x0 := (R'.χ0 0).trans_le (L.χ 0); have m := R.mnn k
  --> x : ℝ;  X : Xg 0 x H;  b : |Rw (lr (jN j)) 1 H - Rw 3 1 H| ≤ 1e-6
  --> d : |(LP (jN j)).m H - Rw (lr (jN j)) 1 H| ≤ 1e-6;  w0 : 0 ≤ jw j;  x0 : 0 < lx (jN j);  m : 0 ≤ q.m H
  have u := R'.cmp R k w0 (by simpa [a, q]); grw [L.χ] at u; have v := R'.low (al := la (jN j) - jw j) R k (by simp only [q]; linarith) (sub_le_self _ w0) (L.χ 0); rw [sub_sub_cancel] at v
  --> u : q.m H ≤ (LP (jN j)).m H + jw j * lx (jN j) * q.m H
  --> v : (LP (jN j)).m H ≤ (1 + jw j * lx (jN j)) * q.m H
  have κ : jw j * lx (jN j) ∈ Set.Icc 0 (1e-3 * 10) := ⟨pos, by gcongr; simp [l1 L.L.l']⟩; clear * - k0 b d m u v κ; generalize jw j * lx (jN j) = y, Rw (lr (jN j)) 1 H = r at *; have y0 := κ.1
  --> y r : ℝ;  b : |r - Rw 3 1 H| ≤ 1e-6;  d : |(LP (jN j)).m H - r| ≤ 1e-6
  --> u : q.m H ≤ (LP (jN j)).m H + y * q.m H;  v : (LP (jN j)).m H ≤ (1 + y) * q.m H
  --> κ : y ∈ Set.Icc 0 (1e-3 * 10);  y0 : 0 ≤ y
  --> ⊢ 1.6 * (q.m H - Rw 3 1 H) ^ 2 ≤ 1.8 * y ^ 2 * (1 * r ^ 2 + 1e-5) + 8 * K H + 19e-11
  have : q.m H ≤ 1.011 * r + 2e-6 := by clear b k0 v; nl
  have : |q.m H - Rw 3 1 H| ≤ 1.011 * r * y + 2.02e-6 := by have := mul_le_mul_of_nonneg_left this y0; rw [abs_le] at b d ⊢; /-> b : -1e-6 ≤ r - Rw 3 1 H ∧ r - Rw 3 1 H ≤ 1e-6;  d : -1e-6 ≤ (LP (jN j)).m H - r ∧ (LP (jN j)).m H - r ≤ 1e-6;  this : y * q.m H ≤ y * (1.011 * r + 2e-6)  ⊢ -(1.011 * r * y + 202e-8) ≤ q.m H - Rw 3 1 H ∧ q.m H - Rw 3 1 H ≤ 1.011 * r * y + 202e-8 -/ constructor <;> linarith [κ.2]
  linarith [asq this, sq_nonneg (r * y - 2e-5), sq_nonneg y, sq_nonneg (r * y), sq_nonneg (r * y + 2e-5)]
end
theorem up (s : SIDE = 0) (h : UB ≤ E) (p : 0 ≤ E) : Upper E := have ⟨_, G⟩ := good; upper G.F p fun q Λ P u => by
  --> ⊢ ∃ F, F.CondA (F.a + q) Λ ∧ ∃ f f', Lp f f' ∧ F.Bnd (F.a + q) ((4 * (F.v F.a).E f fun x => x) + f 0 - (F.v F.a).Ψ f - F.k F.a) (E - 1e-30)
  obtain ⟨N, -, z, e, -⟩ := w1; obtain ⟨f, -, l, a, b⟩ := ivt (fz · ≤ q) (NF - 1).zero_le (z.trans_le P.1.1); have l : f < NF := by omega
  --> N : 1 < NF;  z : fz 0 = 0;  e : fz NF = 1;  f : ℕ;  a : fz f ≤ q;  b : f = NF - 1 ∨ ¬fz (f + 1) ≤ q
  have : On f := ⟨by rw [fo, if_pos l, s]⟩
  obtain ⟨F, I⟩ := exF l.step; /-> F : Fam;  I : IsF f F -/ exact ⟨F, I.cond l P u (b.elim (fun h => by rw [show f + 1 = NF by omega, e]; exact P.1.2) le_of_not_ge), I.bnd l a h⟩
theorem low [On NF] (h : E ≤ LB) : Lower E := have ⟨_, G⟩ := good; h.trans <| lower_of G.F fun k => (exF NF.lt_succ_self).choose_spec.low (k.mono fun _ => le_of_not_ge)
end Z
end Q
end
end

section -- Q.Fin
noncomputable section
open Finset Real Filter Topology
set_option autoImplicit false
set_option maxHeartbeats 400000
namespace Q open Pr
open Numerics
theorem upper' {E} (s : SIDE = 0) (e : UPPER = E) (p : 0 ≤ E) (h : Facts) : Upper E := have := Z.Fc.mk h; Z.up s (e ▸ Z.w4.1) p
theorem lower' {E} (s : SIDE = 1) (e : LOWER = E) (p : 0 ≤ E) (h : Facts) : Lower E := have := Z.Fc.mk h; have : Z.On NF := ⟨by rw [fo, if_neg NF.lt_irrefl, s]⟩; Z.low (e ▸ Z.w4.2)
end Q
end
end
```
